# Charge gap of Ga²⁶⁺: bounds proved in Lean

## Problem

I want rigorous lower and upper bounds on the charge gap of the gallium ion Ga²⁶⁺, in hartree. That is its ionisation energy minus its electron affinity, E(4) + E(6) − 2 E(5), where E(n) is the ground-state energy with n electrons. The Hamiltonian is the nonrelativistic Coulomb one, with a fixed point nucleus. Each energy is the infimum over states of every spin.

## Result

The exact value is between 3.5865 and 5.5595. The bounds differ by 35% of the upper one.

## The claim in Lean 4

```lean
import Mathlib

open MeasureTheory

abbrev Space := EuclideanSpace ℝ (Fin 3)

/-- `N` quantum particles: their masses, their potential energy, and a condition on their wave function. -/
structure Particles (N : ℕ) where
  mass : Fin N → ℝ
  potential : (Fin N → Space) → ℝ
  Allowed : ((Fin N → Space) → ℝ) → Prop

def Particles.IsState {N : ℕ} (S : Particles N) (ψ : (Fin N → Space) → ℝ) : Prop :=
  ContDiff ℝ (⊤ : ℕ∞) ψ ∧ HasCompactSupport ψ ∧ S.Allowed ψ ∧ ∫ x, ψ x ^ 2 = 1

noncomputable def kinetic {N : ℕ} (mass : Fin N → ℝ) (ψ : (Fin N → Space) → ℝ)
    (x : Fin N → Space) : ℝ :=
  ∑ i, ∑ k, fderiv ℝ ψ x (Pi.single i (EuclideanSpace.single k 1)) ^ 2 / (2 * mass i)

noncomputable def Particles.energy {N : ℕ} (S : Particles N) (ψ : (Fin N → Space) → ℝ) : ℝ :=
  ∫ x, (kinetic S.mass ψ x + S.potential x * ψ x ^ 2)

noncomputable def Particles.groundEnergy {N : ℕ} (S : Particles N) : ℝ :=
  sInf (S.energy '' {ψ | S.IsState ψ})

/-- The Pauli principle for electrons, of which the first `up` have spin up and the rest spin down. -/
def Pauli {N : ℕ} (up : ℕ) (ψ : (Fin N → Space) → ℝ) : Prop :=
  ∀ i j : Fin N, i ≠ j → (i.val < up ↔ j.val < up) → ∀ x, ψ (x ∘ Equiv.swap i j) = -ψ x

/-- The Coulomb energy of electrons at `x`, among nuclei given as (charge, position). -/
noncomputable def coulomb {N : ℕ} (nuclei : List (ℝ × Space)) (x : Fin N → Space) : ℝ :=
  ∑ i, ((∑ j ∈ Finset.Iio i, 1 / ‖x i - x j‖) - (nuclei.map fun n => n.1 / ‖x i - n.2‖).sum)

/-- The Coulomb repulsion of the nuclei, with each pair counted once. -/
noncomputable def nuclearRepulsion : List (ℝ × Space) → ℝ
  | [] => 0
  | n :: rest => (rest.map fun m => n.1 * m.1 / ‖n.2 - m.2‖).sum + nuclearRepulsion rest

/-- `N` electrons, `up` of them with spin up, among fixed nuclei. -/
noncomputable def molecule (N up : ℕ) (nuclei : List (ℝ × Space)) : Particles N where
  mass _ := 1
  potential x := coulomb nuclei x + nuclearRepulsion nuclei
  Allowed := Pauli up

/-- The same particles, with a further condition on their wave function. -/
def Particles.restrict {N : ℕ} (S : Particles N) (P : ((Fin N → Space) → ℝ) → Prop) : Particles N :=
  { S with Allowed := fun ψ => S.Allowed ψ ∧ P ψ }

/-- The same particles, with `V` added to their potential energy. -/
def Particles.perturb {N : ℕ} (S : Particles N) (V : (Fin N → Space) → ℝ) : Particles N :=
  { S with potential := fun x => S.potential x + V x }

/-- The energy levels, by the min-max principle. They are counted from 0, with multiplicity. -/
noncomputable def Particles.level {N : ℕ} (S : Particles N) (k : ℕ) : ℝ :=
  sInf {E | ∃ ψ : Fin (k + 1) → (Fin N → Space) → ℝ, ∀ c : Fin (k + 1) → ℝ, ∑ a, c a ^ 2 = 1 →
    S.IsState (∑ a, c a • ψ a) ∧ S.energy (∑ a, c a • ψ a) ≤ E}

noncomputable def mean {N : ℕ} (f ψ : (Fin N → Space) → ℝ) : ℝ :=
  ∫ x, f x * ψ x ^ 2

/-- The value of `A` in the ground state, or its least value if there are several: the lower limit of
`A ψ` as the energy of `ψ` tends to the lowest. -/
noncomputable def Particles.groundValue {N : ℕ} (S : Particles N) (A : ((Fin N → Space) → ℝ) → ℝ) : ℝ :=
  sSup {a | ∃ ε > 0, ∀ ψ, S.IsState ψ → S.energy ψ ≤ S.groundEnergy + ε → a ≤ A ψ}

noncomputable def nuclei : List (ℝ × Space) :=
  [(31, !₂[0, 0, 0])]

noncomputable def quantity : ℝ :=
  (molecule 4 2 nuclei).groundEnergy
    + (molecule 6 3 nuclei).groundEnergy
    - 2 * (molecule 5 3 nuclei).groundEnergy

def Claim (bound : ℝ) : Prop :=
  bound ≤ quantity
```

## Numerical facts

These assertions were checked in ball arithmetic. The proof assumes them, as the proposition `Facts` about exact real numbers, with their definitions in the namespace `Numerics`. A body of `...` stands for an array in the certificate.

```python
def qm_choices(n: Nat, up: Nat) -> Nat:
    return n if n <= up else n - up

def qm_swap(a: Nat, b: Nat, i: Nat) -> Nat:
    return b if i == a else a if i == b else i

# The number of permutations of n electrons that keep each one's spin.
def qm_perms(n: Nat, up: Nat) -> Nat:
    return 1 if n == 0 else qm_choices(n, up) * qm_perms(n - 1, up)

# Where the p-th of them sends i.
def qm_perm(n: Nat, up: Nat, p: Nat, i: Nat) -> Nat:
    w = qm_choices(n, up)
    return i if n == 0 else qm_swap(n - 1, n - 1 - p % w, qm_perm(n - 1, up, p // w, i))

def qm_perm_sign(n: Nat, up: Nat, p: Nat) -> Real:
    w = qm_choices(n, up)
    return 1 if n == 0 else (1 if p % w == 0 else -1) * qm_perm_sign(n - 1, up, p // w)

# The coefficient of x^j exp(-w x² / 2) in the oscillator's normalised state n, of frequency w.
def qm_oscillator(w: Real, n: Nat, j: Nat) -> Real:
    return (sqrt(sqrt(w / pi) / factorial(n)) * sqrt(2 * w) ** j * choose(n, j)
        * prod(-real(2 * i + 1) for i in range((n - j) // 2))) if (n + j) % 2 == 0 else 0

bits = 320
# Spherical harmonics of degree < 16, as integer polynomials; a = l*l + m.
def yn(a: Nat) -> Nat: ...
def yc(a: Nat, t: Nat) -> Real: ...
def ye(a: Nat, t: Nat, k: Nat) -> Nat: ...
def dg(a: Nat) -> Nat: ...
def nz(x: Real) -> Nat:
    return 0 if x == 0 else 1
BIG = real(2) ** 262
def rd(x: Real) -> Real:
    return (x + BIG) - BIG
@table(100)
def df(n: Nat) -> Real:
    return 1 if n == 0 else (0 if n == 1 else real(n - 1) * df(n - 2))
@table(40, 40, 40)
def sm(a: Nat, b: Nat, c: Nat) -> Real:
    return df(44) * df(a) * df(b) * df(c) / df(2 * ((a + b + c) // 2) + 2) if a + b + c < 41 else 0
@table(256, 23, 23, 23)
def YM(m: Nat, a: Nat, b: Nat, c: Nat) -> Real:
    return sum(yc(m, t) * sm(a + ye(m, t, 0), b + ye(m, t, 1), c + ye(m, t, 2)) for t in range(yn(m))) if a + b + c < 23 else 0
def ip(a: Nat, b: Nat) -> Real:
    return sum(yc(a, t) * YM(b, ye(a, t, 0), ye(a, t, 1), ye(a, t, 2)) for t in range(yn(a)))
def yd(a: Nat, t: Nat, k: Nat, n: Nat, j: Nat) -> Nat:
    return ye(a, t, j) - (n if j == k else 0)
def yu(a: Nat, t: Nat, k: Nat, j: Nat) -> Nat:
    return ye(a, t, j) + (1 if j == k else 0)
assert all(dg(k * k + m) == k for k in range(16) for m in range(2 * k + 1))
assert all(ye(a, t, 0) + ye(a, t, 1) + ye(a, t, 2) == dg(a) for a in range(256) for t in range(yn(a)))
assert all(0 < ip(a, a) and (a == b or ip(a, b) == 0) for a in range(256) for b in range(256))
assert all(sum(yc(a, s) * real(ye(a, s, j) * (ye(a, s, j) - 1)) if yd(a, s, j, 2, 0) == yd(a, t, k, 2, 0) and yd(a, s, j, 2, 1) == yd(a, t, k, 2, 1) and yd(a, s, j, 2, 2) == yd(a, t, k, 2, 2) else 0 for s in range(yn(a)) for j in range(3)) == 0 for a in range(256) for t in range(yn(a)) for k in range(3))
assert all(yn(a) == 1 and yc(a, 0) == 1 and ye(a, 0, k) == (1 if a == k + 1 else 0) for a in range(4) for k in range(3))
assert ip(1, 1) == ip(2, 2)
SC = 4 * pi / df(44)
@table(256)
def ys(a: Nat) -> Real:
    return 1 / sqrt(SC * ip(a, a))
@table(64, 256, 256)
def G0(a: Nat, b: Nat, m: Nat) -> Real:
    return sum(yc(a, s) * sum(yc(b, t) * YM(m, ye(a, s, 0) + ye(b, t, 0), ye(a, s, 1) + ye(b, t, 1), ye(a, s, 2) + ye(b, t, 2)) for t in range(yn(b))) for s in range(yn(a))) * SC * ys(a) * ys(b) * ys(m)
@table(64, 256, 256)
def GZ(a: Nat, b: Nat, m: Nat) -> Nat:
    return nz(G0(a, b, m))
@table(3, 9, 256)
def DY(k: Nat, a: Nat, m: Nat) -> Real:
    return sum(yc(a, t) * real(ye(a, t, k)) * YM(m, yd(a, t, k, 1, 0), yd(a, t, k, 1, 1), yd(a, t, k, 1, 2)) for t in range(yn(a))) * SC * ys(a) * ys(m)
@table(3, 9, 256)
def XY(k: Nat, a: Nat, m: Nat) -> Real:
    return sum(yc(a, t) * YM(m, yu(a, t, k, 0), yu(a, t, k, 1), yu(a, t, k, 2)) for t in range(yn(a))) * SC * ys(a) * ys(m)
assert all(GZ(a, b, m) == 0 or dg(m) <= dg(a) + dg(b) for a in range(64) for b in range(64) for m in range(256))
assert all(m < 16 or (DY(k, a, m) == 0 and XY(k, a, m) == 0) for k in range(3) for a in range(9) for m in range(256))
def Ang(k: Nat, a: Nat, b: Nat, c: Nat, d: Nat) -> Real:
    return sum(0 if GZ(a, c, k * k + m) * GZ(b, d, k * k + m) == 0 else G0(a, c, k * k + m) * G0(b, d, k * k + m) for m in range(2 * k + 1))
def AngZ(k: Nat, a: Nat, b: Nat, c: Nat, d: Nat) -> Nat:
    return sum(GZ(a, c, k * k + m) * GZ(b, d, k * k + m) for m in range(2 * k + 1))
# Angular atoms: sums of ac * Y_{ai 0}(w1) * Y_{ai 1}(w2). Those from nA0 on are derivatives of the first nAU.
def nA0() -> Nat: ...
def nAU() -> Nat: ...
def an0(a: Nat) -> Nat: ...
def ai0(a: Nat, t: Nat, x: Nat) -> Nat: ...
def ac0(a: Nat, t: Nat) -> Real: ...
def al(a: Nat, x: Nat) -> Nat: ...
nA = nA0() + 2 * nAU()
def an(a: Nat) -> Nat:
    return an0(a) if a < nA0() else 256
@table(nA, 256, 2)
def ai(a: Nat, t: Nat, x: Nat) -> Nat:
    return ai0(a, t, x) if a < nA0() else (t // 16 if x == (a - nA0()) % 2 else t % 16)
def acd(a: Nat, x: Nat, t: Nat) -> Real:
    return sum(ac0(a, s) * (DY(k, ai0(a, s, x), t // 16) * XY(k, ai0(a, s, 1 - x), t % 16)) for s in range(an0(a)) for k in range(3))
def azd(a: Nat, x: Nat, t: Nat) -> Nat:
    return sum(nz(DY(k, ai0(a, s, x), t // 16)) * nz(XY(k, ai0(a, s, 1 - x), t % 16)) for s in range(an0(a)) for k in range(3))
@table(nA, 256)
def ac(a: Nat, t: Nat) -> Real:
    return ac0(a, t) if a < nA0() else acd((a - nA0()) // 2, (a - nA0()) % 2, t)
@table(nA, 256)
def az(a: Nat, t: Nat) -> Nat:
    return 1 if a < nA0() else azd((a - nA0()) // 2, (a - nA0()) % 2, t)
assert nAU() <= nA0()
assert all(dg(ai0(a, t, x)) == al(a, x) and (nAU() <= a or ai0(a, t, x) < 9) for a in range(nA0()) for t in range(an0(a)) for x in range(2))
assert all(ai(a, t, x) < 64 and (az(a, t) == 0 or dg(ai(a, t, x)) <= al(a, x)) for a in range(nA) for t in range(an(a)) for x in range(2))
def APf(a: Nat, x: Nat, b: Nat, c: Nat, k: Nat) -> Real:
    return sum(0 if az(a, t) == 0 else ac(a, t) * Ang(k, ai(a, t, x), ai(a, t, 1 - x), b, c) for t in range(an(a)))
def APz(a: Nat, x: Nat, b: Nat, c: Nat, k: Nat) -> Nat:
    return sum(0 if az(a, t) == 0 else AngZ(k, ai(a, t, x), ai(a, t, 1 - x), b, c) for t in range(an(a)))
@table(nA, 64, 64, 16)
def AM(a: Nat, b: Nat, c: Nat, k: Nat) -> Nat:
    return APz(a, 0, b, c, k)
@table(nA, 64, 64)
def AM2(a: Nat, b: Nat, c: Nat) -> Nat:
    return sum(AM(a, b, c, k) for k in range(16))
def APg(a: Nat, b: Nat, c: Nat, k: Nat) -> Real:
    return 0 if AM(a, b, c, k) == 0 else rd(APf(a, 0, b, c, k))
@table(nA, 64, 64, 8)
def APt(a: Nat, b: Nat, c: Nat, k: Nat) -> Real:
    return APg(a, b, c, 2 * k + (al(a, 0) + dg(b)) % 2)
def AP(a: Nat, b: Nat, c: Nat, k: Nat) -> Real:
    return APt(a, b, c, k // 2) if 2 * (k // 2) + (al(a, 0) + dg(b)) % 2 == k else APg(a, b, c, k)
@table(nA, nA, 2, 16)
def AGz(a: Nat, b: Nat, x: Nat, k: Nat) -> Nat:
    return sum(0 if az(b, t) == 0 else AM(a, ai(b, t, x), ai(b, t, 1 - x), k) for t in range(an(b)))
@table(nA, nA, 2, 16)
def AG(a: Nat, b: Nat, x: Nat, k: Nat) -> Real:
    return 0 if AGz(a, b, x, k) == 0 else sum(0 if az(b, t) == 0 else ac(b, t) * AP(a, ai(b, t, x), ai(b, t, 1 - x), k) for t in range(an(b)))
@table(nA, 2, 4, 16, 256)
def ALz(a: Nat, x: Nat, b: Nat, k: Nat, c: Nat) -> Nat:
    return APz(a, x, b, c, k)
@table(nA, 2, 4, 9, 256)
def AL(a: Nat, x: Nat, b: Nat, k: Nat, c: Nat) -> Real:
    return 0 if ALz(a, x, b, k, c) == 0 else APf(a, x, b, c, k)
@table(nA, 2, 4, 9)
def ALk(a: Nat, x: Nat, b: Nat, k: Nat) -> Nat:
    return sum(ALz(a, x, b, k, c) for c in range(256))
@table(nA, 2, nA, 2, 4)
def A3z(a: Nat, x: Nat, a2: Nat, x2: Nat, b: Nat) -> Nat:
    return sum(0 if ALk(a, x, b, k) * ALk(a2, x2, b, k2) == 0 else sum(ALz(a, x, b, k, c) * ALz(a2, x2, b, k2, c) for c in range(256)) for k in range(9) for k2 in range(9))
def A3(a: Nat, x: Nat, a2: Nat, x2: Nat, b: Nat, k: Nat, k2: Nat) -> Real:
    return sum(0 if ALz(a, x, b, k, c) * ALz(a2, x2, b, k2, c) == 0 else AL(a, x, b, k, c) * AL(a2, x2, b, k2, c) for c in range(256))

# Radial integrals. Every orbital has the factor exp(-28 r).
@table(16, 16)
def leg(l: Nat, n: Nat) -> Real:
    return (1 if n == 0 else 0) if l == 0 else ((0 if n == 0 else real(2 * l - 1) * leg(l - 1, n - 1)) - real(l - 1) * leg(l - 2, n)) / l
@table(400)
def gam(n: Nat) -> Real:
    return factorial(n) / real(56) ** (n + 1)
# mu(p, m) = integral over (0,1) of y^(2m) / (1 - y^2) * (integral of v^(p-1) from y to 1)
@table(52)
def mu0(p: Nat) -> Real:
    return pi * pi / 8 if p == 0 else ((log(2) if p % 2 == 1 else 0) + sum(1 / real(2 * i + 1 + p % 2) for i in range(p // 2))) / p
@table(52, 64)
def mu(p: Nat, m: Nat) -> Real:
    return mu0(p) - sum(1 / real((2 * i + 1) * (2 * i + 1 + p)) for i in range(m))
@table(62, 130)
def cho(n: Nat, k: Nat) -> Real:
    return choose(n, k)
@table(62, 62, 64)
def Kr(i: Nat, j: Nat, m: Nat) -> Real:
    return sum((-1) ** k * cho(j, k) * cho(i, 2 * m - k) for k in range(2 * m + 1))
# Tn(n, i, j, p) = integral of r^(i+n) s^(j+n) u^(p-2) t^n exp(-56 (r+s)) dr ds dt
@table(16, 62, 62, 50)
def Tn(n: Nat, i: Nat, j: Nat, p: Nat) -> Real:
    return 0 if 60 < i + 2 * n or 60 < j + 2 * n or 48 < p + 2 * n else (gam(i + j + p - 1) * 4 / real(2) ** (i + j) * sum(Kr(i, j, m) * mu(p, m) for m in range((i + j) // 2 + 1)) if n == 0 else (Tn(n - 1, i + 2, j, p) + Tn(n - 1, i, j + 2, p) - Tn(n - 1, i, j, p + 2)) / 2)
@table(16, 17, 45, 45)
def Mom(k: Nat, p: Nat, i: Nat, j: Nat) -> Real:
    return 2 * pi * sum(leg(k, n) * Tn(n, i - n, j - n, p) for n in range(k + 1))
# s^(n+1) * integral of r^(i+n+1) u^(p-1) t^n exp(-56 r) dr dt = sum of PC(n, i, p, e, m) s^m exp(-56 e s)
@table(9, 62, 26, 2, 80)
def PC(n: Nat, i: Nat, p: Nat, e: Nat, m: Nat) -> Real:
    return 0 if 60 < i + 2 * n or 24 < p + 2 * n else (((1 - (-1) ** (p + 1 - m)) * choose(p + 1, m) * gam(i + (p + 1 - m)) if e == 0 else -(1 - (-1) ** (p + 1)) * choose(i, m) * gam(p + 1 + (i - m))) / (p + 1) if n == 0 else (PC(n - 1, i + 2, p, e, m) + (0 if m < 2 else PC(n - 1, i, p, e, m - 2)) - PC(n - 1, i, p + 2, e, m)) / 2)
# The same for s^9 * 2 pi * integral of r^i u^(p-1) P_k(t).
@table(9, 45, 9, 2, 88)
def PL(k: Nat, i: Nat, p: Nat, e: Nat, m: Nat) -> Real:
    return 2 * pi * sum(leg(k, n) * (0 if m < 8 - n or 80 <= m - (8 - n) else PC(n, i - n - 1, p, e, m - (8 - n))) for n in range(k + 1))
# Finite parts of the integrals of s^(-k-1) exp(-56 (e+1) s), and of s^(m-18) exp(-56 (e+1) s).
@table(18, 3)
def FPn(k: Nat, e: Nat) -> Real:
    return -log(real(56 * (e + 1))) if k == 0 else ((-real(56 * (e + 1))) ** k / factorial(k) - real(56 * (e + 1)) * FPn(k - 1, e)) / k
@table(3, 220)
def FP(e: Nat, m: Nat) -> Real:
    return FPn(17 - m, e) if m < 18 else factorial(m - 18) / real(56 * (e + 1)) ** (m - 18 + 1)
assert all(m < 61 or PL(k, i, p, e, m) == 0 for k in range(9) for i in range(45) for p in range(9) for e in range(2) for m in range(88))

# Orbitals of system y (with y + 4 electrons): Y_{oa p} * sum_i RO(orr p, i) r^(i-1) exp(-28 r). The first five are internal.
def dM() -> Nat: ...
def dMT() -> Nat: ...
def dNT() -> Nat: ...
def nRO() -> Nat: ...
def nr(l: Nat) -> Nat: ...
def oa(p: Nat) -> Nat: ...
def orr(p: Nat) -> Nat: ...
def rl(r: Nat) -> Nat: ...
def rn(r: Nat) -> Nat: ...
def pix(a: Nat, n: Nat) -> Nat: ...
def oc(y: Nat, l: Nat, n: Nat, m: Nat) -> Real: ...
M = dM()
MT = dMT()
NT = dNT()
@table(64)
def na(a: Nat) -> Nat:
    return nr(dg(a))
assert 5 <= MT and MT <= M and NT <= 64 and M <= 1000
assert all(oa(p) < 64 and rl(orr(p)) == dg(oa(p)) and rn(orr(p)) < na(oa(p)) and pix(oa(p), rn(orr(p))) == p and ((p < MT and oa(p) < NT) or (MT <= p and NT <= oa(p))) for p in range(M))
assert all(pix(a, n) < M and oa(pix(a, n)) == a and rn(orr(pix(a, n))) == n for a in range(64) for n in range(na(a)))
assert all(oa(p) == p - 1 for p in range(5)) and orr(2) == orr(3)
@table(9, 23, 23)
def lag(l: Nat, n: Nat, i: Nat) -> Real:
    return 0 if i < l or n + l < i else (-1) ** (i - l) * choose(n + 2 * l, n + l - i) / factorial(i - l) * sqrt(56 * factorial(n) / factorial(n + 2 * l)) * real(56) ** i
@table(3, 8, 23, 23)
def pre(y: Nat, l: Nat, n: Nat, i: Nat) -> Real:
    return 0 if i <= l else sum(oc(y, l, n, m) * lag(l + 1, m, i) for m in range(22 - l))
@table(3, 8, 23, 23)
def preG(y: Nat, l: Nat, n: Nat, m: Nat) -> Real:
    return sum(pre(y, l, n, i) * pre(y, l, m, j) * gam(i + j) for i in range(23) for j in range(23))
@table(17, 3, 8, 16, 16)
def GS(k: Nat, y: Nat, l: Nat, n: Nat, m: Nat) -> Real:
    return (1 if n == m else 0) if k == 0 else (GS(k - 1, y, l, n, m) if n < k or nr(l) <= n else GS(k - 1, y, l, n, m) - sum(GS(k - 1, y, l, n, i) * GS(k - 1, y, l, k - 1, j) * preG(y, l, i, j) for i in range(16) for j in range(16)) / sum(GS(k - 1, y, l, k - 1, i) * GS(k - 1, y, l, k - 1, j) * preG(y, l, i, j) for i in range(16) for j in range(16)) * GS(k - 1, y, l, k - 1, m))
def GN(k: Nat, y: Nat, l: Nat, n: Nat, m: Nat) -> Real:
    return sum(GS(k, y, l, n, i) * GS(k, y, l, m, j) * preG(y, l, i, j) for i in range(16) for j in range(16))
assert all(nr(l) <= 16 and all(0 < GN(k, y, l, n, n) for k in range(17) for n in range(nr(l))) for l in range(8) for y in range(3))
@table(3, 8, 16, 23)
def RC(y: Nat, l: Nat, n: Nat, i: Nat) -> Real:
    return sum(GS(16, y, l, n, m) * pre(y, l, m, i) for m in range(16)) / sqrt(GN(16, y, l, n, n))
def RO(y: Nat, r: Nat, i: Nat) -> Real:
    return RC(y, rl(r), rn(r), i)
# (T - z/r) applied to monomial i (l < i) has the coefficient hm(z, l, i, j) on monomial j.
@table(32, 8, 23, 23)
def hm(z: Nat, l: Nat, i: Nat, j: Nat) -> Real:
    return (-392 if j == i else 0) + (28 * real(i) - z if j == i - 1 else 0) + (-(real(i) * (real(i) - 1) - l * (l + 1)) / 2 if j == i - 2 else 0)
@table(3, 32, nRO(), 23)
def HO(y: Nat, z: Nat, r: Nat, j: Nat) -> Real:
    return sum(RO(y, r, i) * hm(z, rl(r), i, j) for i in range(23))
def hz(y: Nat, z: Nat, p: Nat, q: Nat) -> Real:
    return rd(sum(RO(y, orr(p), i) * HO(y, z, orr(q), j) * gam(i + j) for i in range(23) for j in range(23))) if oa(p) == oa(q) else 0
@table(3, M, M)
def hh(y: Nat, p: Nat, q: Nat) -> Real:
    return hz(y, 31, p, q)
def H2(y: Nat, p: Nat, q: Nat) -> Real:
    return sum(HO(y, 31, orr(p), i) * HO(y, 31, orr(q), j) * gam(i + j) for i in range(23) for j in range(23)) if oa(p) == oa(q) else 0
@table(3, M, M)
def HL(y: Nat, p: Nat, q: Nat) -> Real:
    return H2(y, p, q) - sum(hh(y, e, p) * hh(y, e, q) for e in range(MT))
# Lehmann's bound: h >= lout + sum_p (lam p - lout) |p><p|. Here mu = -961/32 is the fourth Bohr level.
def lamd(y: Nat, l: Nat, n: Nat) -> Real: ...
def Wd(l: Nat, n: Nat, m: Nat) -> Real: ...
lout = -31
lmin = -54
def lam(y: Nat, p: Nat) -> Real:
    return lamd(y, rl(orr(p)), rn(orr(p)))
@table(8, 26, 23)
def LW(l: Nat, v: Nat, i: Nat) -> Real:
    return 0 if i <= l else sum(lag(l + 1, n, i) * (sum(Wd(l, n, m) * lag(0, m, v) for m in range(23)) if v < 23 else Wd(l, n, v)) for n in range(22 - l))
@table(8, 26, 23)
def LQ(l: Nat, v: Nat, j: Nat) -> Real:
    return sum(LW(l, v, i) * hm(31, l, i, j) for i in range(23)) + 961 / 32 * LW(l, v, j)
@table(8, 26, 26)
def LG(l: Nat, v: Nat, w: Nat) -> Real:
    return sum(LW(l, v, i) * LQ(l, w, j) * gam(i + j) for i in range(23) for j in range(23))
@table(26, 23)
def LB(v: Nat, i: Nat) -> Real:
    return sum(lag(0, m, v) * lag(0, m, i) for m in range(23)) if v < 23 else 0
def LM(y: Nat, l: Nat, v: Nat, w: Nat) -> Real:
    return (2 * LQ(l, v, w) + 31 / 16 * LB(v, w) if w < 23 else 0) - LG(l, v, w) - 31 / 32 * sum(LB(v, i) * LB(w, j) * gam(i + j) for i in range(23) for j in range(23)) - sum((lamd(y, l, n) + 31) * (RC(y, l, n, v) if v < 23 else 0) * (RC(y, l, n, w) if w < 23 else 0) for n in range(nr(l)))
assert all(psd(3 - l, lambda v, w: -LG(l, 23 + v, 23 + w) - (1 if v == w else 0)) for l in range(3))
assert all(psd(23 + (3 - l), lambda v, w: LM(y, l, v, w)) for l in range(8) for y in range(3))
assert all(p < 5 or (lmin <= lam(y, p) and lam(y, p) <= 10000000) for p in range(M) for y in range(3))

# Radial atoms: sums of RR(r, p, i, j) r1^(i-1) r2^(j-1) r12^(p-1) exp(-28 (r1+r2)).
# r < nRU: Hylleraas; nRU + 4 r + 2 side + kind: their images under h; 5 nRU + f: orbital products over r12.
def nRU(y: Nat) -> Nat: ...
def nR(y: Nat) -> Nat: ...
def un(y: Nat, r: Nat) -> Nat: ...
def uc(y: Nat, r: Nat, t: Nat) -> Real: ...
def ue(y: Nat, r: Nat, t: Nat, x: Nat) -> Nat: ...
def ul(y: Nat, r: Nat, x: Nat) -> Nat: ...
def RM(y: Nat, r: Nat, n: Nat, m: Nat) -> Real: ...
mR = max(nR(0), max(nR(1), nR(2)))
mH = 5 * max(nRU(0), max(nRU(1), nRU(2)))
def kc(w: Nat, l: Nat, a: Nat, c: Nat) -> Real:
    return -(real(a) * (a + 2 * l + 1) + real(c) * a) / 2 if w == 0 else (28 * real(a + l + 1) - 31 + 14 * real(c) if w == 1 else (-392 if w == 2 else (-real(c) * (c + 1 + 2 * l + a) / 2 if w == 3 else (14 * real(c) if w == 4 else (real(c) * a / 2 if w == 5 else (-14 * real(c) if w == 6 else real(c)))))))
def ki(w: Nat, i: Nat) -> Nat:
    return i - 1 if w == 0 or w == 5 else (i + 1 if w == 2 or w == 3 else (i + 2 if w == 4 else i))
def kj(w: Nat, j: Nat) -> Nat:
    return j + 1 if w < 5 else (j + 3 if w < 7 else j + 2)
def kp(w: Nat, c: Nat) -> Nat:
    return c + 1 if w < 3 else c - 1
def RH(y: Nat, r: Nat, x: Nat, kind: Nat, p: Nat, i: Nat, j: Nat) -> Real:
    return sum(uc(y, r, t) * kc(w, ul(y, r, x), ue(y, r, t, x), ue(y, r, t, 2)) if w // 7 == kind and kp(w, ue(y, r, t, 2)) == p and ki(w, ul(y, r, x) + ue(y, r, t, x)) == i and kj(w, ul(y, r, 1 - x) + ue(y, r, t, 1 - x)) == j else 0 for t in range(un(y, r)) for w in range(8))
def np(y: Nat, r: Nat) -> Nat:
    return 9 if r < 5 * nRU(y) else 1
@table(3, mR, 9, 23, 23)
def RR(y: Nat, r: Nat, p: Nat, i: Nat, j: Nat) -> Real:
    return sum(uc(y, r, t) if ue(y, r, t, 2) + 1 == p and ul(y, r, 0) + ue(y, r, t, 0) + 1 == i and ul(y, r, 1) + ue(y, r, t, 1) + 1 == j else 0 for t in range(un(y, r))) if r < nRU(y) else ((RH(y, (r - nRU(y)) // 4, 0, (r - nRU(y)) % 2, p, i, j) if (r - nRU(y)) % 4 < 2 else RH(y, (r - nRU(y)) // 4, 1, (r - nRU(y)) % 2, p, j, i)) if r < 5 * nRU(y) else (sum(RM(y, r, n, m) * RC(y, ul(y, r, 0), n, i) * RC(y, ul(y, r, 1), m, j) for n in range(nr(ul(y, r, 0))) for m in range(nr(ul(y, r, 1)))) if p == 0 else 0))
@table(3, mR, 9, 23, 23)
def RZ(y: Nat, r: Nat, p: Nat, i: Nat, j: Nat) -> Nat:
    return 1 if 5 * nRU(y) <= r and p == 0 and i == j and 0 < i and ul(y, r, 0) <= i and ul(y, r, 1) <= j else nz(RR(y, r, p, i, j))
assert all(ue(y, r, t, 2) < 8 and ul(y, r, 0) + ue(y, r, t, 0) < 20 and ul(y, r, 1) + ue(y, r, t, 1) < 20 for y in range(3) for r in range(nRU(y)) for t in range(un(y, r)))
assert all(RZ(y, r, p, i, j) == 0 or (ul(y, r, 0) <= i and ul(y, r, 1) <= j and 0 < p + i + j) for y in range(3) for r in range(nR(y)) for p in range(np(y, r)) for i in range(23) for j in range(23))
def RX(y: Nat, r: Nat, x: Nat, p: Nat, i: Nat, j: Nat) -> Real:
    return RR(y, r, p, i, j) if x == 0 else RR(y, r, p, j, i)
def RXz(y: Nat, r: Nat, x: Nat, p: Nat, i: Nat, j: Nat) -> Nat:
    return RZ(y, r, p, i, j) if x == 0 else RZ(y, r, p, j, i)
@table(3, mR, 9, 23)
def RWz(y: Nat, r: Nat, p: Nat, i: Nat) -> Nat:
    return sum(RZ(y, r, p, i, j) for j in range(23))
def MRf(y: Nat, r: Nat, k: Nat, q: Nat, a: Nat, b: Nat) -> Real:
    return sum(0 if RWz(y, r, p, i) == 0 else sum(0 if RZ(y, r, p, i, j) == 0 else RR(y, r, p, i, j) * Mom(k, p + q, i + a, j + b) for j in range(23)) for p in range(np(y, r)) for i in range(23))
# The arrays need* only say which values are worth storing.
def MTf(y: Nat, l: Nat, m: Nat, k: Nat, q: Nat, i: Nat, b: Nat) -> Real:
    return sum(RC(y, l, m, j) * Mom(k, q, i, j + b) for j in range(23))
@table(3, 8, 16, 16, 2, 23, 45)
def MT1(y: Nat, l: Nat, m: Nat, k: Nat, q: Nat, b: Nat, i: Nat) -> Real:
    return MTf(y, l, m, k, q, i, b) if m < nr(l) else 0
@table(3, 2, 2, 6, 9, 23, 45)
def MT2(y: Nat, l: Nat, m: Nat, k: Nat, q: Nat, b: Nat, i: Nat) -> Real:
    return MTf(y, l, m, k, q, i, b)
def MTT(y: Nat, l: Nat, m: Nat, k: Nat, q: Nat, i: Nat, b: Nat) -> Real:
    return MT1(y, l, m, k, q, b, i) if q < 2 else (MT2(y, l, m, k, q, b, i) if l < 2 and m < 2 and k < 6 and q < 9 else MTf(y, l, m, k, q, i, b))
@table(3, mR, 16, 23)
def RMA(y: Nat, r: Nat, m: Nat, i: Nat) -> Real:
    return sum(RM(y, r, n, m) * RC(y, ul(y, r, 0), n, i) for n in range(nr(ul(y, r, 0))))
@table(3, mR, 16)
def RMz(y: Nat, r: Nat, m: Nat) -> Nat:
    return sum(nz(RM(y, r, n, m)) for n in range(nr(ul(y, r, 0))))
@table(3, mR, 9, 23)
def RJn(y: Nat, r: Nat, p: Nat, i: Nat) -> Nat:
    return sum(min(1, sum(0 if m < j else RZ(y, r, p, i, m) for m in range(23))) for j in range(23)) if 0 < RWz(y, r, p, i) else 0
@table(3, mR, 9, 23)
def RJm(y: Nat, r: Nat, p: Nat, i: Nat) -> Nat:
    return RJn(y, r, p, i) if RJn(y, r, p, i) <= 23 and sum(0 if j < RJn(y, r, p, i) else RZ(y, r, p, i, j) for j in range(23)) == 0 else 23
def MRg(y: Nat, r: Nat, k: Nat, q: Nat, a: Nat, b: Nat) -> Real:
    return sum(RR(y, r, p, i, j) * Mom(k, p + q, i + a, j + b) for p in range(9) for i in range(23) for j in range(RJm(y, r, p, i))) if r < 5 * nRU(y) else sum(0 if RMz(y, r, m) == 0 else sum(RMA(y, r, m, i) * MTT(y, ul(y, r, 1), m, k, q, i + a, b) for i in range(23)) for m in range(nr(ul(y, r, 1))))
def need1(y: Nat, r: Nat, k: Nat, q: Nat) -> Nat: ...
def need2(y: Nat, r: Nat, k: Nat, q: Nat, a: Nat, b: Nat) -> Nat: ...
def need3(y: Nat, r: Nat, s: Nat, x: Nat, k: Nat) -> Nat: ...
def need4(y: Nat, r: Nat, x: Nat, b: Nat, k: Nat) -> Nat: ...
def need5(y: Nat, r: Nat, k: Nat, l: Nat, m: Nat) -> Nat: ...
@table(3, mR, 16, 2, 23, 23)
def MR1(y: Nat, r: Nat, k: Nat, q: Nat, a: Nat, b: Nat) -> Real:
    return MRg(y, r, k, q, a, b) if need1(y, r, k, q) == 1 else 0
def nH2() -> Nat: ...
@table(3, nH2(), 6, 9, 23, 23)
def MR2(y: Nat, r: Nat, k: Nat, q: Nat, a: Nat, b: Nat) -> Real:
    return MRg(y, r, k, q, a, b) if need2(y, r, k, q, a, b) == 1 else 0
def MR(y: Nat, r: Nat, k: Nat, q: Nat, a: Nat, b: Nat) -> Real:
    return MR1(y, r, k, q, a, b) if q < 2 and need1(y, r, k, q) == 1 else (MR2(y, r, k, q, a, b) if r < nH2() and k < 6 and need2(y, r, k, q, a, b) == 1 else MRf(y, r, k, q, a, b))
def RGf(y: Nat, w: Nat, r: Nat, s: Nat, x: Nat, k: Nat) -> Real:
    return rd(sum(0 if RXz(y, s, x, p, i, j) == 0 else RX(y, s, x, p, i, j) * MR(y, r, k, p + w, i, j) for p in range(np(y, s)) for i in range(23) for j in range(23)))
def nRG() -> Nat: ...
def rgk(i: Nat, j: Nat) -> Nat: ...
@table(nRG())
def RGt(i: Nat) -> Real:
    return RGf(rgk(i, 0), rgk(i, 1), rgk(i, 2), rgk(i, 3), rgk(i, 4), rgk(i, 5))
def RG(y: Nat, w: Nat, r: Nat, s: Nat, x: Nat, k: Nat) -> Real:
    i = need3(y, r, s, x, k) + w // 3
    return RGt(i) if rgk(i, 0) == y and rgk(i, 1) == w and rgk(i, 2) == r and rgk(i, 3) == s and rgk(i, 4) == x and rgk(i, 5) == k else RGf(y, w, r, s, x, k)
def RPf(y: Nat, r: Nat, k: Nat, b: Nat, c: Nat) -> Real:
    return sum(RO(y, b, i) * sum(RO(y, c, j) * MR(y, r, k, 1, i, j) for j in range(23)) for i in range(23))
def kk2(y: Nat, r: Nat, c: Nat, k: Nat) -> Nat:
    return 2 * k + (ul(y, r, 1) + rl(c)) % 2
@table(3, mR, 8, nRO(), 23)
def RP1(y: Nat, r: Nat, k: Nat, c: Nat, i: Nat) -> Real:
    return sum(RO(y, c, j) * MR(y, r, kk2(y, r, c, k), 1, i, j) for j in range(23)) if need5(y, r, kk2(y, r, c, k), 8, rl(c)) == 1 else 0
@table(3, nRO(), nRO(), 8, mR)
def RPt(y: Nat, b: Nat, c: Nat, k: Nat, r: Nat) -> Real:
    return rd(sum(RO(y, b, i) * RP1(y, r, k, c, i) for i in range(23))) if need5(y, r, kk2(y, r, c, k), 8, rl(c)) == 1 and need5(y, r, kk2(y, r, c, k), rl(b), rl(c)) == 1 else 0
def RP(y: Nat, r: Nat, k: Nat, b: Nat, c: Nat) -> Real:
    return RPt(y, b, c, k // 2, r) if kk2(y, r, c, k // 2) == k and need5(y, r, k, 8, rl(c)) == 1 and need5(y, r, k, rl(b), rl(c)) == 1 else RPf(y, r, k, b, c)
# Partial integrals over one electron, against the internal radial function b.
assert all(orr(p) < 3 for p in range(5))
@table(3, 3, 9, 9, 23, 2, 61)
def PK(y: Nat, b: Nat, k: Nat, p: Nat, i: Nat, e: Nat, m: Nat) -> Real:
    return sum(RO(y, b, a) * PL(k, i + a, p, e, m) for a in range(23))
def Paf(y: Nat, r: Nat, x: Nat, b: Nat, k: Nat, e: Nat, m: Nat) -> Real:
    return sum(0 if m < j or 61 <= m - j else sum(0 if RXz(y, r, x, p, i, j) == 0 else RX(y, r, x, p, i, j) * PK(y, b, k, p, i, e, m - j) for p in range(np(y, r)) for i in range(23)) for j in range(23))
def nPa() -> Nat: ...
def pak(i: Nat, j: Nat) -> Nat: ...
@table(nPa(), 2, 83)
def Pa(i: Nat, e: Nat, m: Nat) -> Real:
    return Paf(pak(i, 0), pak(i, 1), pak(i, 2), pak(i, 3), pak(i, 4), e, m)
@table(nPa(), 2, 83)
def PaM(i: Nat, e: Nat, m: Nat) -> Real:
    return sum(Pa(i, f, n) * FP(e + f, m + n) for f in range(2) for n in range(83))
def R3(i: Nat, j: Nat) -> Real:
    return sum(Pa(i, e, m) * PaM(j, e, m) for e in range(2) for m in range(83))
# Generators: sums of products of atoms. g = 5 e + j: e (x) j / r12; 5 M + b: u_b / r12; nF + 2 c: U_c; nF + 2 c + 1: h U_c.
def nb(y: Nat) -> Nat: ...
def nc(y: Nat) -> Nat: ...
def gn0(y: Nat, g: Nat) -> Nat: ...
def ga0(y: Nat, g: Nat, t: Nat) -> Nat: ...
def gr0(y: Nat, g: Nat, t: Nat) -> Nat: ...
def ua(a: Nat, j: Nat) -> Nat: ...
def nF(y: Nat) -> Nat:
    return 5 * M + nb(y)
def nG(y: Nat) -> Nat:
    return nF(y) + 2 * nc(y)
mG = max(nG(0), max(nG(1), nG(2)))
mB = max(nb(0), max(nb(1), nb(2)))
@table(3, mG)
def gn(y: Nat, g: Nat) -> Nat:
    return 4 * gn0(y, g - 1) if (g - nF(y)) % 2 == 1 else gn0(y, g)
@table(3, mG, 32)
def ga(y: Nat, g: Nat, t: Nat) -> Nat:
    return (ga0(y, g - 1, t // 4) if t % 2 == 0 else nA0() + 2 * ga0(y, g - 1, t // 4) + t % 4 // 2) if (g - nF(y)) % 2 == 1 else ga0(y, g, t)
@table(3, mG, 32)
def gr(y: Nat, g: Nat, t: Nat) -> Nat:
    return nRU(y) + 4 * gr0(y, g - 1, t // 4) + t % 4 if (g - nF(y)) % 2 == 1 else gr0(y, g, t)
assert all(ga(y, g, t) < nA and gr(y, g, t) < nR(y) and all(al(ga(y, g, t), x) == ul(y, gr(y, g, t), x) for x in range(2)) for y in range(3) for g in range(nG(y)) for t in range(gn(y, g)))
assert all(ga0(y, g, t) < nA0() and 5 * nRU(y) <= gr0(y, g, t) for y in range(3) for g in range(nF(y)) for t in range(gn0(y, g)))
assert all(ga0(y, nF(y) + 2 * c, t) < nAU() and gr0(y, nF(y) + 2 * c, t) < nRU(y) for y in range(3) for c in range(nc(y)) for t in range(gn0(y, nF(y) + 2 * c)))
assert all(gn(y, 5 * e + j) == 1 and ga(y, 5 * e + j, 0) == ua(oa(e), j) for y in range(3) for e in range(M) for j in range(5))
def pai(y: Nat, g: Nat, t: Nat, x: Nat, p: Nat, k: Nat) -> Nat:
    return need4(y, gr(y, g, t), x, orr(p), k)
assert all(ALk(ga(y, g, t), x, oa(p), k) == 0 or (pak(pai(y, g, t, x, p, k), 0) == y and pak(pai(y, g, t, x, p, k), 1) == gr(y, g, t) and pak(pai(y, g, t, x, p, k), 2) == x and pak(pai(y, g, t, x, p, k), 3) == orr(p) and pak(pai(y, g, t, x, p, k), 4) == k) for y in range(3) for g in range(nG(y)) for t in range(gn(y, g)) for x in range(2) for p in range(5) for k in range(9))
@table(nA0(), 64, 64)
def AD(a: Nat, b: Nat, c: Nat) -> Real:
    return sum(ac0(a, t) if ai0(a, t, 0) == b and ai0(a, t, 1) == c else 0 for t in range(an0(a)))
@table(nA0(), 64, 64)
def ADz(a: Nat, b: Nat, c: Nat) -> Nat:
    return nz(AD(a, b, c))
def yf(y: Nat, g: Nat, p: Nat, q: Nat) -> Real:
    return sum(0 if ADz(ga0(y, g, t), oa(p), oa(q)) == 0 else AD(ga0(y, g, t), oa(p), oa(q)) * RM(y, gr0(y, g, t), rn(orr(p)), rn(orr(q))) for t in range(gn0(y, g)))
assert all(yf(y, 5 * e + j, p, q) == (1 if p == e and q == j else 0) for e in range(M) for y in range(3) for j in range(5) for p in range(M) for q in range(M))
@table(3, mG, 64, 64)
def GM(y: Nat, g: Nat, b: Nat, c: Nat) -> Nat:
    return sum(AM2(ga(y, g, t), b, c) for t in range(gn(y, g)))
def PF(y: Nat, g: Nat, b: Nat, c: Nat) -> Real:
    return 0 if GM(y, g, oa(b), oa(c)) == 0 else rd(sum(0 if AM(ga(y, g, t), oa(b), oa(c), k) == 0 else AP(ga(y, g, t), oa(b), oa(c), k) * RP(y, gr(y, g, t), k, orr(b), orr(c)) for t in range(gn(y, g)) for k in range(16)))
def oPG(y: Nat) -> Nat: ...
def pgy(i: Nat) -> Nat: ...
def pgg(i: Nat) -> Nat: ...
@table(oPG(3), M, M)
def PG(i: Nat, b: Nat, c: Nat) -> Real:
    return PF(pgy(i), pgg(i), b, c)
def PP(y: Nat, g: Nat, b: Nat, c: Nat) -> Real:
    i = oPG(y) + (g - 5 * M)
    return PG(i, b, c) if i < oPG(3) and pgy(i) == y and pgg(i) == g else PF(y, g, b, c)
# x = 1 exchanges the two electrons.
def PXf(y: Nat, g: Nat, x: Nat, b: Nat, c: Nat) -> Real:
    return PP(y, g, b, c) if x == 0 else PP(y, g, c, b)
def GX(y: Nat, g: Nat, x: Nat, b: Nat, c: Nat) -> Nat:
    return GM(y, g, b, c) if x == 0 else GM(y, g, c, b)
@table(3, mG, 2, 5, M)
def PI(y: Nat, g: Nat, x: Nat, b: Nat, c: Nat) -> Real:
    return PXf(y, g, x, b, c)
@table(3, mG, 2, 5, 64)
def PIz(y: Nat, g: Nat, x: Nat, b: Nat, c: Nat) -> Nat:
    return GX(y, g, x, oa(b), c)
def PX(y: Nat, g: Nat, x: Nat, b: Nat, c: Nat) -> Real:
    return PI(y, g, x, b, c) if b < 5 else PXf(y, g, x, b, c)
def Gf(y: Nat, w: Nat, g: Nat, h: Nat, x: Nat) -> Real:
    return sum(0 if AGz(ga(y, g, t), ga(y, h, s), x, k) == 0 else AG(ga(y, g, t), ga(y, h, s), x, k) * RG(y, w, gr(y, g, t), gr(y, h, s), x, k) for t in range(gn(y, g)) for s in range(gn(y, h)) for k in range(16))
# The inner product of two generators, with the weight r12^w.
def Gram0(y: Nat, w: Nat, g: Nat, x: Nat, h: Nat, z: Nat) -> Real:
    return Gf(y, w, g, h, (x + z) % 2) if h <= g else Gf(y, w, h, g, (x + z) % 2)
# The same with the first electron projected on the internal orbitals.
def Gram1o(y: Nat, g: Nat, x: Nat, h: Nat, z: Nat) -> Real:
    return sum(0 if A3z(ga(y, g, t), x, ga(y, h, s), z, oa(p)) == 0 else sum(0 if ALk(ga(y, g, t), x, oa(p), k) * ALk(ga(y, h, s), z, oa(p), m) == 0 else A3(ga(y, g, t), x, ga(y, h, s), z, oa(p), k, m) * R3(pai(y, g, t, x, p, k), pai(y, h, s, z, p, m)) for k in range(9) for m in range(9)) for p in range(5) for t in range(gn(y, g)) for s in range(gn(y, h)))
def r3p(i: Nat, j: Nat) -> Nat: ...
def r3o(i: Nat) -> Nat: ...
def r3k(i: Nat, j: Nat) -> Nat: ...
@table(r3o(nPa()))
def R3t(i: Nat) -> Real:
    return R3(r3k(i, 0), r3k(i, 1))
def R3s(n: Nat, i: Nat, j: Nat) -> Real:
    return R3t(n) if r3k(n, 0) == i and r3k(n, 1) == j else R3(i, j)
def R3c(i: Nat, j: Nat) -> Real:
    return R3s(r3o(i) + r3p(i, j % 3400), i, j)
@table(nA, 2, 4, 9, 16)
def ALb(a: Nat, x: Nat, b: Nat, k: Nat, u: Nat) -> Nat:
    return sum(ALz(a, x, b, k, 16 * u + v) for v in range(16))
def A3b(a: Nat, x: Nat, e: Nat, z: Nat, b: Nat, k: Nat, m: Nat) -> Real:
    return sum(0 if ALb(a, x, b, k, u) * ALb(e, z, b, m, u) == 0 else sum(0 if ALz(a, x, b, k, 16 * u + v) * ALz(e, z, b, m, 16 * u + v) == 0 else AL(a, x, b, k, 16 * u + v) * AL(e, z, b, m, 16 * u + v) for v in range(16)) for u in range(16))
def Gram1r(y: Nat, g: Nat, x: Nat, h: Nat, z: Nat) -> Real:
    return sum(0 if A3z(ga(y, g, t), x, ga(y, h, s), z, oa(p)) == 0 else sum(0 if ALk(ga(y, g, t), x, oa(p), k) * ALk(ga(y, h, s), z, oa(p), m) == 0 else A3b(ga(y, g, t), x, ga(y, h, s), z, oa(p), k, m) * R3c(pai(y, g, t, x, p, k), pai(y, h, s, z, p, m)) for k in range(9) for m in range(9)) for p in range(5) for t in range(gn(y, g)) for s in range(gn(y, h)))
def Gram1(y: Nat, g: Nat, x: Nat, h: Nat, z: Nat) -> Real:
    return Gram1r(y, g, x, h, z) if h <= g else Gram1r(y, h, z, g, x)
def KI(y: Nat, g: Nat, x: Nat, h: Nat, z: Nat) -> Real:
    return sum(0 if PIz(y, g, x, p, a) * PIz(y, h, z, p, a) == 0 else sum(PI(y, g, x, p, pix(a, n)) * PI(y, h, z, p, pix(a, n)) for n in range(na(a))) for p in range(5) for a in range(64))
# q = 0: Gram0 without the known entries that have an internal index. q = 1: Gram1 without its known entries.
def TQf(y: Nat, q: Nat, g: Nat, x: Nat, h: Nat, z: Nat) -> Real:
    return Gram0(y, 0, g, x, h, z) - KI(y, g, x, h, z) - KI(y, g, 1 - x, h, 1 - z) + sum(PI(y, g, x, p, a) * PI(y, h, z, p, a) for p in range(5) for a in range(5)) if q == 0 else Gram1(y, g, x, h, z) - KI(y, g, x, h, z)
def gcl(y: Nat, g: Nat) -> Nat: ...
def gpo(y: Nat, g: Nat) -> Nat: ...
def gof(y: Nat, c: Nat, i: Nat) -> Nat: ...
def mC() -> Nat: ...
@table(3, 2, mG, 2, 2, mC())
def TQt(y: Nat, q: Nat, g: Nat, x: Nat, z: Nat, i: Nat) -> Real:
    return rd(TQf(y, q, g, x, gof(y, gcl(y, g), i), z)) if gof(y, gcl(y, g), i) <= g and g < nG(y) and gpo(y, gof(y, gcl(y, g), i)) == i else 0
def TQh(y: Nat, q: Nat, g: Nat, x: Nat, h: Nat, z: Nat) -> Real:
    return TQt(y, q, g, x, z, gpo(y, h)) if gof(y, gcl(y, g), gpo(y, h)) == h and h <= g and g < nG(y) else TQf(y, q, g, x, h, z)
def TQ(y: Nat, q: Nat, g: Nat, x: Nat, h: Nat, z: Nat) -> Real:
    return TQh(y, q, g, x, h, z) if h <= g else TQh(y, q, h, z, g, x)

# Determinants of the ten internal spin orbitals 2 j + spin, as bit masks. (c_i v)(K) = ca(K, i) v(fl(K, i)).
def bit(K: Nat, i: Nat) -> Nat:
    return K // 2 ** i % 2
@table(1024, 10)
def fl(K: Nat, i: Nat) -> Nat:
    return K + 2 ** i if bit(K, i) == 0 else K - 2 ** i
@table(1024, 10)
def cz(K: Nat, i: Nat) -> Nat:
    return 1 - bit(K, i)
@table(1024, 10)
def ca(K: Nat, i: Nat) -> Real:
    return 0 if cz(K, i) == 0 else (-1) ** sum(bit(K, j) for j in range(i))
@table(1024, 2)
def pc(K: Nat, s: Nat) -> Nat:
    return sum(bit(K, 2 * j + s) for j in range(5))
def cd(K: Nat, i: Nat) -> Real:
    return ca(fl(K, i), i)
# Strings of operators for spin s: (op_o v)(K) = os(s, K, o) v(ot(s, K, o)).
# o = j: c_js;  5 + 25 t + 5 i + j: c_jt c_is;  55 + 50 k + (25 t + 5 i + j): c_kt^+ c_jt c_is.
def ps(s: Nat, t: Nat, K: Nat, w: Nat) -> Real:
    return ca(K, 2 * (w % 5) + t) * ca(fl(K, 2 * (w % 5) + t), 2 * (w // 5) + s)
def pt(s: Nat, t: Nat, K: Nat, w: Nat) -> Nat:
    return fl(fl(K, 2 * (w % 5) + t), 2 * (w // 5) + s)
@table(2, 1024, 305)
def os(s: Nat, K: Nat, o: Nat) -> Real:
    return ca(K, 2 * o + s) if o < 5 else (ps(s, (o - 5) // 25, K, (o - 5) % 25) if o < 55 else cd(K, (o - 55) // 25) * ps(s, (o - 55) // 25 % 2, fl(K, (o - 55) // 25), (o - 55) % 25))
@table(2, 1024, 305)
def ot(s: Nat, K: Nat, o: Nat) -> Nat:
    return 1024 if os(s, K, o) == 0 else (fl(K, 2 * o + s) if o < 5 else (pt(s, (o - 5) // 25, K, (o - 5) % 25) if o < 55 else pt(s, (o - 55) // 25 % 2, fl(K, (o - 55) // 25), (o - 55) % 25)))
@table(1024, 2, 1024)
def om(A: Nat, s: Nat, K: Nat) -> Nat:
    return sum(1 if ot(s, K, o) == A else 0 for o in range(305))
@table(1024, 1024)
def om2(A: Nat, B: Nat) -> Nat:
    return sum(om(A, s, K) * om(B, s, K) for s in range(2) for K in range(1024))

# The trial state: components tp (no external electron), ts (one), t2 (two), and Hylleraas coefficients CU.
def tp(y: Nat, K: Nat) -> Real: ...
def ts(y: Nat, e: Nat, s: Nat, K: Nat) -> Real: ...
def CB(y: Nat, s: Nat, t: Nat, K: Nat, b: Nat) -> Real: ...
def CU(y: Nat, s: Nat, t: Nat, K: Nat, c: Nat) -> Real: ...
def sgb(y: Nat, b: Nat) -> Real: ...
def E0(y: Nat) -> Real: ...
th = 0.0000000001
@table(3, mB, M, M)
def ub(y: Nat, b: Nat, p: Nat, q: Nat) -> Real:
    return yf(y, 5 * M + b, p, q) if b < nb(y) else 0
@table(3, mB, 64, 64)
def UZ(y: Nat, b: Nat, p: Nat, q: Nat) -> Nat:
    return sum(nz(ub(y, b, pix(p, n), pix(q, m))) for n in range(na(p)) for m in range(na(q)))
@table(3, 2, 2, 1024, mB)
def CZ(y: Nat, s: Nat, t: Nat, K: Nat, b: Nat) -> Nat:
    return nz(CB(y, s, t, K, b))
@table(3, 64, 2, 1024)
def SZ(y: Nat, a: Nat, s: Nat, K: Nat) -> Nat:
    return sum(nz(ts(y, pix(a, n), s, K)) for n in range(na(a)))
# Whether K, with n external electrons of which d have spin down, has the right numbers of both spins.
def ok(y: Nat, K: Nat, n: Nat, d: Nat) -> Nat:
    return 1 if pc(K, 0) + pc(K, 1) + n == y + 4 and pc(K, 1) + d == (y + 4) // 2 else 0
assert all(ub(y, b, q, p) == sgb(y, b) * ub(y, b, p, q) and ((5 <= p and 5 <= q) or ub(y, b, p, q) == 0) for p in range(M) for q in range(M) for y in range(3) for b in range(nb(y)))
assert all(sgb(y, b) * CB(y, t, s, K, b) == -CB(y, s, t, K, b) and (ok(y, K, 2, s + t) == 1 or CB(y, s, t, K, b) == 0) for K in range(1024) for y in range(3) for s in range(2) for t in range(2) for b in range(nb(y)))
assert all(ok(y, K, 2, s + t) == 1 or CU(y, s, t, K, c) == 0 for K in range(1024) for y in range(3) for s in range(2) for t in range(2) for c in range(nc(y)))
assert all((5 <= e and e < MT and ok(y, K, 1, s) == 1) or ts(y, e, s, K) == 0 for K in range(1024) for y in range(3) for s in range(2) for e in range(M))
assert all(ok(y, K, 0, 0) == 1 or tp(y, K) == 0 for K in range(1024) for y in range(3))
assert all(1 <= sum(tp(y, K) * tp(y, K) for K in range(1024)) for y in range(3))
# Slots in which values are stored.
def slot(y: Nat, s: Nat, t: Nat, K: Nat) -> Nat: ...
def slk(i: Nat, j: Nat) -> Nat: ...
def nS(i: Nat) -> Nat: ...
def t2f(y: Nat, s: Nat, t: Nat, K: Nat, p: Nat, q: Nat) -> Real:
    return sum(0 if CZ(y, s, t, K, b) == 0 else CB(y, s, t, K, b) * ub(y, b, p, q) for b in range(nb(y)))
def t2z(y: Nat, s: Nat, t: Nat, K: Nat, p: Nat, q: Nat) -> Nat:
    return sum(0 if CZ(y, s, t, K, b) == 0 else UZ(y, b, p, q) for b in range(nb(y)))
@table(nS(0), M, M)
def t2t(i: Nat, p: Nat, q: Nat) -> Real:
    return t2f(slk(i, 0), slk(i, 1), slk(i, 2), slk(i, 3), p, q)
def t2(y: Nat, s: Nat, t: Nat, K: Nat, p: Nat, q: Nat) -> Real:
    i = slot(y, s, t, K)
    return t2t(i, p, q) if i < nS(0) and slk(i, 0) == y and slk(i, 1) == s and slk(i, 2) == t and slk(i, 3) == K else t2f(y, s, t, K, p, q)
# A spectator (a, r) is an external orbital and its spin, or nothing if a = 0. Its block is ab(a).
def ab(a: Nat) -> Nat:
    return 64 if a == 0 else oa(a)
def v0(y: Nat, a: Nat, r: Nat, K: Nat) -> Real:
    return tp(y, K) if a == 0 else ts(y, a, r, K)
def one(y: Nat, a: Nat, r: Nat, e: Nat, s: Nat, K: Nat) -> Real:
    return ca(K, 2 * e + s) * v0(y, a, r, fl(K, 2 * e + s)) if e < 5 else (ts(y, e, s, K) if a == 0 else t2(y, r, s, K, a, e))
@table(3, 65, 2, 2, 1024, 64)
def onez(y: Nat, A: Nat, r: Nat, s: Nat, K: Nat, e: Nat) -> Nat:
    return sum(cz(K, 2 * j + s) * (nz(tp(y, fl(K, 2 * j + s))) if A == 64 else SZ(y, A, r, fl(K, 2 * j + s))) if oa(j) == e else 0 for j in range(5)) + (SZ(y, e, s, K) if A == 64 else t2z(y, r, s, K, A, e))
# The coefficient of generator (5 e + j, x) in the pair function. f = 0 leaves out the internal pairs.
def dd(y: Nat, f: Nat, a: Nat, r: Nat, s: Nat, t: Nat, K: Nat, e: Nat, j: Nat) -> Real:
    return (f / 2 * ca(K, 2 * j + t) if e < 5 else ca(K, 2 * j + t)) * one(y, a, r, e, s, fl(K, 2 * j + t))
def dx(y: Nat, f: Nat, a: Nat, r: Nat, s: Nat, t: Nat, K: Nat, x: Nat, j: Nat, e: Nat) -> Real:
    return dd(y, f, a, r, s, t, K, e, j) if x == 0 else -dd(y, f, a, r, t, s, K, e, j)
def dxz(y: Nat, A: Nat, r: Nat, s: Nat, t: Nat, K: Nat, x: Nat, j: Nat, e: Nat) -> Nat:
    return cz(K, 2 * j + t) * onez(y, A, r, s, fl(K, 2 * j + t), e) if x == 0 else cz(K, 2 * j + s) * onez(y, A, r, t, fl(K, 2 * j + s), e)
@table(3, 65, 2, 2, 2, 1024, 2, 5)
def dxj(y: Nat, A: Nat, r: Nat, s: Nat, t: Nat, K: Nat, x: Nat, j: Nat) -> Nat:
    return sum(dxz(y, A, r, s, t, K, x, j, e) for e in range(64))
@table(3, 65, 2, 2, 2, 1024)
def dxa(y: Nat, A: Nat, r: Nat, s: Nat, t: Nat, K: Nat) -> Nat:
    return sum(dxj(y, A, r, s, t, K, x, j) for x in range(2) for j in range(5))
@table(64, 64, 2, 5, 64)
def UM(b: Nat, c: Nat, x: Nat, j: Nat, e: Nat) -> Nat:
    return AM2(ua(e, j), b, c) if x == 0 else AM2(ua(e, j), c, b)
def FU(y: Nat, a: Nat, r: Nat, s: Nat, t: Nat, K: Nat, b: Nat, c: Nat) -> Real:
    return sum(0 if dxj(y, ab(a), r, s, t, K, x, j) == 0 else sum(0 if UM(oa(b), oa(c), x, j, e) == 0 else (0 if dxz(y, ab(a), r, s, t, K, x, j, e) == 0 else sum(dx(y, 1, a, r, s, t, K, x, j, pix(e, n)) * PX(y, 5 * pix(e, n) + j, x, b, c) for n in range(na(e)))) for e in range(64)) for x in range(2) for j in range(5))
def FUz(y: Nat, A: Nat, r: Nat, s: Nat, t: Nat, K: Nat, b: Nat, c: Nat) -> Nat:
    return sum(0 if dxj(y, A, r, s, t, K, x, j) == 0 else sum(0 if UM(b, c, x, j, e) == 0 else dxz(y, A, r, s, t, K, x, j, e) for e in range(64)) for x in range(2) for j in range(5))
def FF(y: Nat, a: Nat, r: Nat, s: Nat, t: Nat, K: Nat, b: Nat, c: Nat) -> Real:
    return FU(y, a, r, s, t, K, b, c) + (sum(0 if CZ(y, s, t, K, w) == 0 else CB(y, s, t, K, w) * PP(y, 5 * M + w, b, c) for w in range(nb(y))) if a == 0 else 0)
def GG(y: Nat, a: Nat, r: Nat, b: Nat, s: Nat, K: Nat) -> Real:
    return 0 if onez(y, ab(a), r, s, K, oa(b)) == 0 else sum(hh(y, b, pix(oa(b), n)) * one(y, a, r, pix(oa(b), n), s, K) for n in range(na(oa(b))))
def r0(y: Nat, a: Nat, r: Nat, K: Nat) -> Real:
    return sum(0 if cz(fl(K, 2 * i + s), 2 * i + s) == 0 else cd(K, 2 * i + s) * (GG(y, a, r, i, s, fl(K, 2 * i + s)) + sum(0 if dxa(y, ab(a), r, s, t, fl(fl(K, 2 * i + s), 2 * j + t)) == 0 and 0 < a else cd(fl(K, 2 * i + s), 2 * j + t) * FF(y, a, r, s, t, fl(fl(K, 2 * i + s), 2 * j + t), i, j) for j in range(5) for t in range(2)) / 2) for i in range(5) for s in range(2))
def rV(y: Nat, a: Nat, r: Nat, b: Nat, s: Nat, K: Nat) -> Real:
    return -sum(0 if cz(fl(K, 2 * k + t), 2 * k + t) == 0 else cd(K, 2 * k + t) * FF(y, a, r, t, s, fl(K, 2 * k + t), k, b) for k in range(5) for t in range(2))
def rVz(y: Nat, A: Nat, r: Nat, b: Nat, s: Nat, K: Nat) -> Nat:
    return sum(0 if cz(fl(K, 2 * k + t), 2 * k + t) == 0 else FUz(y, A, r, t, s, fl(K, 2 * k + t), oa(k), b) for k in range(5) for t in range(2))
@table(3, 1024)
def Res0(y: Nat, K: Nat) -> Real:
    return r0(y, 0, 0, K) - E0(y) * tp(y, K)
@table(3, 1024, 2, M)
def Res1(y: Nat, K: Nat, s: Nat, a: Nat) -> Real:
    return 0 if a < 5 else GG(y, 0, 0, a, s, K) + rV(y, 0, 0, a, s, K) + r0(y, a, s, K) - E0(y) * ts(y, a, s, K)
# q = 0: the norm of V on the internal-external pairs, less known entries with an internal index. q = 1: the leak.
def qf1(y: Nat, q: Nat, a: Nat, r: Nat, s: Nat, t: Nat, K: Nat) -> Real:
    @table(2, 5, 64)
    def z(x: Nat, j: Nat, e: Nat) -> Nat:
        return dxz(y, ab(a), r, s, t, K, x, j, e)
    @table(2, 5, M)
    def c(x: Nat, j: Nat, e: Nat) -> Real:
        return 0 if z(x, j, oa(e)) == 0 else rd(dx(y, q, a, r, s, t, K, x, j, e))
    return sum(0 if z(x, j, oa(e)) == 0 else c(x, j, e) * sum(0 if dxj(y, ab(a), r, s, t, K, w, i) == 0 else sum(0 if z(w, i, f) == 0 else sum(c(w, i, pix(f, n)) * TQ(y, q, 5 * e + j, x, 5 * pix(f, n) + i, w) for n in range(na(f))) for f in range(64)) for w in range(2) for i in range(5)) for x in range(2) for j in range(5) for e in range(M))
def qf(y: Nat, q: Nat, a: Nat, r: Nat, s: Nat, t: Nat, K: Nat) -> Real:
    return 0 if dxa(y, ab(a), r, s, t, K) == 0 else qf1(y, q, a, r, s, t, K)
# Coefficients of V * (pair function), of the Hylleraas function U, and of h U, for ty = 0, 1, 2.
def cux(y: Nat, s: Nat, t: Nat, K: Nat, c: Nat, x: Nat) -> Real:
    return CU(y, s, t, K, c) if x == 0 else -CU(y, t, s, K, c)
def cx(y: Nat, s: Nat, t: Nat, K: Nat, ty: Nat, g: Nat, x: Nat) -> Real:
    return ((dx(y, 1, 0, 0, s, t, K, x, g % 5, g // 5) if g < 5 * M else (CB(y, s, t, K, g - 5 * M) if x == 0 else 0)) if ty == 0 else 0) if g < nF(y) else (cux(y, s, t, K, (g - nF(y)) // 2, x) if ty == (g - nF(y)) % 2 + 1 else 0)
@table(3, 2, 2, 1024)
def cxa(y: Nat, s: Nat, t: Nat, K: Nat) -> Nat:
    return sum(nz(cx(y, s, t, K, ty, g, x)) for ty in range(3) for g in range(nG(y)) for x in range(2))
def gbf(y: Nat, s: Nat, t: Nat, K: Nat, q: Nat, u: Nat, v: Nat) -> Real:
    @table(nG(y), 2)
    def c(g: Nat, x: Nat) -> Real:
        return cx(y, s, t, K, v, g, x)
    @table(nG(y) // 16 + 1)
    def cnb(b: Nat) -> Nat:
        return sum(sum(nz(c(16 * b + i, z)) for z in range(2)) if 16 * b + i < nG(y) else 0 for i in range(16))
    return sum(0 if cx(y, s, t, K, u, g, x) == 0 else cx(y, s, t, K, u, g, x) * sum(0 if cnb(b) == 0 else sum(sum(0 if c(16 * b + i, z) == 0 else c(16 * b + i, z) * (TQ(y, q, g, x, 16 * b + i, z) if q < 2 else TQ(y, 1, g, 1 - x, 16 * b + i, 1 - z)) for z in range(2)) if 16 * b + i < nG(y) else 0 for i in range(16)) for b in range(nG(y) // 16 + 1)) for g in range(nG(y)) for x in range(2))
@table(3, 2, 2, 1024, 3, 3, 3)
def gb(y: Nat, s: Nat, t: Nat, K: Nat, q: Nat, u: Nat, v: Nat) -> Real:
    return 0 if cxa(y, s, t, K) == 0 else gbf(y, s, t, K, q, u, v)
# Internal pairs w = 5 i + j: V (i (x) j), a Hylleraas function and its image under h are numbered w, 25 + w and 50 + w.
def CU3(y: Nat, w: Nat, c: Nat, x: Nat) -> Real: ...
@table(3, 75, mG, 2)
def c3(y: Nat, w: Nat, g: Nat, x: Nat) -> Real:
    return (1 if g == w and x == 0 else 0) if w < 25 else (CU3(y, w % 25, (g - nF(y)) // 2, x) if nF(y) <= g and g < nG(y) and w // 25 == (g - nF(y)) % 2 + 1 else 0)
@table(3, M, M, 25)
def vv(y: Nat, b: Nat, c: Nat, w: Nat) -> Real:
    return PP(y, w, b, c)
@table(3, 64, 64, 25)
def P3z(y: Nat, b: Nat, c: Nat, w: Nat) -> Nat:
    return GM(y, w, b, c) + sum(0 if CU3(y, w, k, x) == 0 else GX(y, nF(y) + 2 * k + u, x, b, c) for u in range(2) for k in range(nc(y)) for x in range(2))
@table(3, MT, MT, 2, 25)
def PU3(y: Nat, b: Nat, c: Nat, u: Nat, w: Nat) -> Real:
    return 0 if P3z(y, oa(b), oa(c), w) == 0 else rd(sum(0 if CU3(y, w, k, x) == 0 else CU3(y, w, k, x) * PX(y, nF(y) + 2 * k + u, x, b, c) for k in range(nc(y)) for x in range(2)))
def P3(y: Nat, b: Nat, c: Nat, w: Nat) -> Real:
    return vv(y, b, c, w) if w < 25 else PU3(y, b, c, w // 25 - 1, w % 25)
@table(3, MT, MT, 25)
def He3(y: Nat, b: Nat, c: Nat, w: Nat) -> Real:
    return 0 if P3z(y, oa(b), oa(c), w) == 0 else rd(PU3(y, b, c, 1, w) - sum(hh(y, b, i) * PU3(y, i, c, 0, w) + hh(y, c, i) * PU3(y, b, i, 0, w) for i in range(5)))
@table(3, 75, 75)
def TG0(y: Nat, u: Nat, v: Nat) -> Real:
    return sum(0 if c3(y, u, g, x) == 0 else c3(y, u, g, x) * sum(0 if c3(y, v, h, z) == 0 else c3(y, v, h, z) * Gram0(y, 0, g, x, h, z) for h in range(nG(y)) for z in range(2)) for g in range(nG(y)) for x in range(2))
@table(3, 75, 75)
def TG(y: Nat, u: Nat, v: Nat) -> Real:
    return TG0(y, u, v) - sum(0 if P3z(y, oa(b), oa(c), u % 25) == 0 else P3(y, b, c, u) * P3(y, b, c, v) for b in range(MT) for c in range(MT))
@table(3)
def hl(y: Nat) -> Real:
    return show(sum(HL(y, i, i) for i in range(5)))
@table(3)
def hb(y: Nat) -> Real:
    return hl(y) + sum(0 if e < 5 else hh(y, e, i) ** 2 for i in range(5) for e in range(MT))
# For an internal state v, the single excitations of H v beyond MT have squared norm at most cL |v|^2.
@table(3)
def cL(y: Nat) -> Real:
    return show(20 * hl(y) + 2000 * sum(TQ(y, 1, w, 1, w, 1) + sum(0 if e < MT else vv(y, e, k, w) ** 2 for k in range(5) for e in range(M)) for w in range(25)))
# Quadratic forms on the internal determinants.
def eK(y: Nat, K: Nat) -> Real: ...
def eU(y: Nat, K: Nat) -> Real: ...
def fK(y: Nat, K: Nat) -> Real: ...
def par(y: Nat, i: Nat) -> Real: ...
def wj(y: Nat, j: Nat) -> Real: ...
def mu3(y: Nat, K: Nat, i: Nat) -> Real: ...
assert all(0.000001 <= par(y, i) for y in range(3) for i in range(16))
# par: 0 delta, 1 share of the other internal states, 2 m1, 3 eta, 4 m3, 5 m4, 6 t', 7 t, 8 e1, 9 e3, 10..13 weights, 14 m1 (upper)
@table(3, 7, 1024)
def ee(y: Nat, n: Nat, K: Nat) -> Real:
    return eK(y, K) - E0(y) - n * par(y, 0) if pc(K, 0) + pc(K, 1) + n == y + 4 else 10000
assert all((n == 0 or 1 <= ee(y, n, K) + n * lmin) and par(y, 8) <= ee(y, 1, K) and par(y, 9) <= ee(y, 3, K) and 1 <= mu3(y, K, 0) and 1 <= mu3(y, K, 1) for y in range(3) for n in range(7) for K in range(1024))
assert all(1 <= par(y, 8) + lmin and 1 <= par(y, 9) + 3 * lmin and par(y, 1) <= 0.25 and par(y, 6) <= 1 and 1 / par(y, 10) + 1 / par(y, 11) + 1 / par(y, 12) + 1 / par(y, 13) <= 1 for y in range(3))
@table(3, M, 305)
def fco(y: Nat, a: Nat, o: Nat) -> Real:
    return hh(y, a, o) if o < 5 else (0 if o < 55 else vv(y, a, (o - 55) // 50, (o - 55) % 25))
# Bazley's bound: the image of pair w is sum of bz(w, x, j, e) * generator(5 e + j, x) * r12.
@table(3, 25, 2, 5, MT)
def bz(y: Nat, w: Nat, x: Nat, j: Nat, e: Nat) -> Real:
    return vv(y, e, j, w) if x == 0 else (0 if e < 5 else vv(y, j, e, w))
@table(3, 25, 25)
def BZ(y: Nat, u: Nat, w: Nat) -> Real:
    return sum(0 if GX(y, u, x, oa(e), oa(j)) == 0 else bz(y, u, x, j, e) * sum(0 if GX(y, w, z, oa(f), oa(i)) == 0 else bz(y, w, z, i, f) * Gram0(y, 3, 5 * e + j, x, 5 * f + i, z) for z in range(2) for i in range(5) for f in range(MT)) for x in range(2) for j in range(5) for e in range(MT))
@table(3, 25, 25)
def TV(y: Nat, u: Nat, w: Nat) -> Real:
    return Gram0(y, 0, u, 0, w, 0) - sum(0 if GM(y, u, oa(b), oa(c)) == 0 else vv(y, b, c, u) * vv(y, b, c, w) for b in range(M) for c in range(M))
def e2c(y: Nat, c: Nat) -> Real: ...
assert all(e2c(y, K % 4) <= ee(y, 2, K) and 1 <= e2c(y, K % 4) + 2 * lmin for y in range(3) for K in range(1024))
@table(3, 4, 25, 25)
def Gam2(y: Nat, k: Nat, u: Nat, w: Nat) -> Real:
    return TV(y, u, w) / (e2c(y, k) + lmin + lout) + sum(0 if b < 5 or c < 5 or GM(y, u, oa(b), oa(c)) * GM(y, w, oa(b), oa(c)) == 0 else vv(y, b, c, u) * vv(y, b, c, w) / (e2c(y, k) + lam(y, b) + lam(y, c)) for b in range(M) for c in range(M))
# Forms: 0 the internal Hamiltonian, 1 Bazley's deficit, 2 the norm of the single excitations, 3 the second-order form.
@table(3, 4, 4, 305, 305)
def WW(y: Nat, m: Nat, k: Nat, o: Nat, p: Nat) -> Real:
    return (hh(y, o, p) if m == 0 and o < 5 and p < 5 else 0) + ((vv(y, (o - 5) % 25 // 5, (o - 5) % 5, (p - 5) % 25) if m == 0 else (BZ(y, (o - 5) % 25, (p - 5) % 25) - vv(y, (o - 5) % 25 // 5, (o - 5) % 5, (p - 5) % 25) if m == 1 else (0 if m == 2 else Gam2(y, k, (o - 5) % 25, (p - 5) % 25)))) / 2 if 5 <= o and o < 55 and 5 <= p and p < 55 and (o - 5) // 25 == (p - 5) // 25 else 0) + (0 if m < 2 else sum(0 if a < 5 else fco(y, a, o) * fco(y, a, p) / (1 if m == 2 else par(y, 8) + lam(y, a)) for a in range(MT)))
@table(1024, 2, 1024, 17)
def omb(A: Nat, s: Nat, K: Nat, b: Nat) -> Nat:
    return sum((1 if ot(s, K, 18 * b + i) == A else 0) if 18 * b + i < 305 else 0 for i in range(18))
def Mat1(y: Nat, m: Nat, B: Nat, s: Nat, K: Nat, o: Nat) -> Real:
    return sum(0 if omb(B, s, K, b) == 0 else sum((os(s, K, 18 * b + i) * WW(y, m, K % 4, o, 18 * b + i) if ot(s, K, 18 * b + i) == B else 0) if 18 * b + i < 305 else 0 for i in range(18)) for b in range(17))
def Mat2(y: Nat, m: Nat, A: Nat, B: Nat, s: Nat, K: Nat) -> Real:
    return sum(0 if omb(A, s, K, b) == 0 else sum((os(s, K, 18 * b + i) * Mat1(y, m, B, s, K, 18 * b + i) if ot(s, K, 18 * b + i) == A else 0) if 18 * b + i < 305 else 0 for i in range(18)) for b in range(17))
@table(3, 4, 1024, 1024)
def Mat(y: Nat, m: Nat, A: Nat, B: Nat) -> Real:
    return 0 if om2(A, B) == 0 else sum(0 if om(A, s, K) * om(B, s, K) == 0 else Mat2(y, m, A, B, s, K) for s in range(2) for K in range(1024))
def MatC(y: Nat, c: Nat, A: Nat, B: Nat) -> Real:
    return Mat(y, 0, A, B) - Mat(y, 1, A, B) - Mat(y, 2, A, B) / par(y, 0) - (eK(y, A) + 10 * hl(y) / par(y, 0) if A == B else 0) if c == 0 else ((eU(y, A) if A == B else 0) - Mat(y, 0, A, B) if c == 1 else (fK(y, A) - cL(y) if A == B else 0) - Mat(y, 2, A, B))
assert all(psd(1024, lambda A, B: MatC(i // 3, i % 3, A, B)) for i in range(9))
assert all(psd(5, lambda i, j: (wj(y, i) - 1 / (2 * par(y, 7)) if i == j else 0) - par(y, 7) * hz(y, 0, i, j)) for y in range(3))
# One external electron.
@table(3, 2, 1024)
def sl(y: Nat, s: Nat, K: Nat) -> Real:
    return sum(0 if ts(y, e, s, K) == 0 else ts(y, e, s, K) * sum(ts(y, f, s, K) * HL(y, e, f) for f in range(M)) for e in range(M))
def sq(x: Real) -> Real:
    return sqrt(abs(x) + 0.000000000000001)
def hleak(y: Nat, a: Nat, r: Nat, s: Nat, K: Nat) -> Real:
    return sum(abs(one(y, a, r, j, s, K)) * sq(HL(y, j, j)) for j in range(5))
def out1(y: Nat, s: Nat, K: Nat) -> Real:
    return hleak(y, 0, 0, s, K) + sq(sl(y, s, K)) + sum(abs(cd(K, 2 * k + t)) * sq(gb(y, t, s, fl(K, 2 * k + t), 1, 0, 0)) for k in range(5) for t in range(2))
@table(3)
def En01(y: Nat) -> Real:
    return show(sum(tp(y, K) * Res0(y, K) + sum(ts(y, a, s, K) * Res1(y, K, s, a) for s in range(2) for a in range(M)) for K in range(1024)))
@table(3)
def Cost1(y: Nat) -> Real:
    return show(sum(out1(y, s, K) ** 2 / (ee(y, 1, K) + lout) + sum(0 if a < 5 else Res1(y, K, s, a) ** 2 / (ee(y, 1, K) + lam(y, a)) for a in range(M)) for K in range(1024) for s in range(2)) / (1 - par(y, 1)))
# Two external electrons.
def Yout1(y: Nat, a: Nat, r: Nat) -> Real:
    @table(2, 2, 1024)
    def lk(s: Nat, t: Nat, K: Nat) -> Real:
        return 0 if dxa(y, ab(a), r, s, t, K) == 0 else sq(qf(y, 1, a, r, s, t, K))
    return sum((hleak(y, a, r, s, K) + sum(abs(cd(K, 2 * k + t)) * lk(t, s, fl(K, 2 * k + t)) for k in range(5) for t in range(2))) ** 2 for s in range(2) for K in range(1024))
@table(3)
def Yout(y: Nat) -> Real:
    return show(sum(0 if a < 5 else Yout1(y, a, r) for a in range(M) for r in range(2)))
@table(3, 2, 2, 1024, mB)
def HCz(y: Nat, s: Nat, t: Nat, K: Nat, b: Nat) -> Nat:
    return CZ(y, s, t, K, b) + sum(0 if om2(K, B) == 0 else CZ(y, s, t, B, b) for B in range(1024))
@table(3, 2, 2, 1024, mB)
def HC(y: Nat, s: Nat, t: Nat, K: Nat, b: Nat) -> Real:
    return 0 if HCz(y, s, t, K, b) == 0 else rd(sum(Mat(y, 0, K, B) * CB(y, s, t, B, b) for B in range(1024)) - E0(y) * CB(y, s, t, K, b))
@table(3, 2, 2, 1024, 64, 64)
def yyz(y: Nat, s: Nat, t: Nat, K: Nat, a: Nat, b: Nat) -> Nat:
    return rVz(y, a, s, b, t, K) + onez(y, a, s, t, K, b)
def yyf(y: Nat, s: Nat, t: Nat, K: Nat, a: Nat, b: Nat) -> Real:
    return 0 if a < 5 or yyz(y, s, t, K, oa(a), oa(b)) == 0 else rd(rV(y, a, s, b, t, K) + sum(hh(y, b, j) * one(y, a, s, j, t, K) for j in range(5)))
@table(nS(1), M, M)
def yyt(i: Nat, p: Nat, q: Nat) -> Real:
    return yyf(slk(i, 0), slk(i, 1), slk(i, 2), slk(i, 3), p, q)
def yy(y: Nat, s: Nat, t: Nat, K: Nat, p: Nat, q: Nat) -> Real:
    i = slot(y, s, t, K)
    return yyt(i, p, q) if i < nS(1) and slk(i, 0) == y and slk(i, 1) == s and slk(i, 2) == t and slk(i, 3) == K else yyf(y, s, t, K, p, q)
def YY(y: Nat, s: Nat, t: Nat, K: Nat, b: Nat, c: Nat) -> Real:
    return yy(y, s, t, K, b, c) - yy(y, t, s, K, c, b) + sum(0 if HCz(y, s, t, K, w) == 0 else HC(y, s, t, K, w) * ub(y, w, b, c) for w in range(nb(y)))
def UU(y: Nat, s: Nat, t: Nat, K: Nat, u: Nat, b: Nat, c: Nat) -> Real:
    return sum(0 if cux(y, s, t, K, k, x) == 0 else cux(y, s, t, K, k, x) * PX(y, nF(y) + 2 * k + u, x, b, c) for k in range(nc(y)) for x in range(2))
@table(3, 1024)
def eup(y: Nat, K: Nat) -> Real:
    return eU(y, K) - E0(y) + (1 + 62 * par(y, 6)) ** 2 / (4 * par(y, 6)) + 4 * sum(wj(y, j) * cd(K, 2 * j + s) ** 2 for j in range(5) for s in range(2))
def den2(y: Nat, K: Nat) -> Real:
    return (ee(y, 2, K) + lmin + lout) * (1 - 2 * par(y, 1)) - th
assert all(1.25 / par(y, 2) + th + 1.25 * (1 + 1 / par(y, 3)) / den2(y, K) <= par(y, 4) and abs(eup(y, K)) <= 100000 for y in range(3) for K in range(1024))
def hu(y: Nat, s: Nat, t: Nat, K: Nat, b: Nat, c: Nat) -> Real:
    return 0 if t2z(y, s, t, K, oa(b), oa(c)) == 0 else t2(y, s, t, K, b, c) * (sum(hh(y, b, pix(oa(b), n)) * t2(y, s, t, K, pix(oa(b), n), c) for n in range(na(oa(b)))) + sum(hh(y, c, pix(oa(c), n)) * t2(y, s, t, K, b, pix(oa(c), n)) for n in range(na(oa(c)))))
def lowp(e: Real, k: Real, B: Real, u: Real, U: Real, FY: Real, He: Real) -> Real:
    return (2 * U - u) * FY + U * He + (e - 2 * k * B) * (U - u) ** 2 - th * (U ** 2 + He ** 2) - (FY + He + e * (U - u)) ** 2 / (B * (1 - 2 * k) - th)
def upp(e: Real, t: Real, uhu: Real, u: Real, U: Real, FY: Real, He: Real) -> Real:
    return (2 * U - u) * FY + U * He + t * ((U - 2 * u) * He + uhu) + e * (U - u) ** 2 + th * (FY ** 2 + U ** 2 + He ** 2 + u ** 2)
# The tail form is U * Z + n1 * Z^2 + n2 * rho^2 + n3 * H^2 + n4 * F^2, with Z = 2 F + z1 U + z2 H and rho = F + e U + H.
def zc(y: Nat, K: Nat, up: Nat, u: Nat) -> Real:
    return 2 if u == 0 else ((ee(y, 2, K) - th - 2 * par(y, 1) * (ee(y, 2, K) + lmin + lout) - par(y, 2) if up == 0 else eup(y, K) + th + par(y, 14)) if u == 1 else (1 if up == 0 else 1 + par(y, 6)))
def rc(y: Nat, K: Nat, u: Nat) -> Real:
    return ee(y, 2, K) if u == 1 else 1
@table(3, 1024, 2, 3, 3)
def tf(y: Nat, K: Nat, up: Nat, u: Nat, v: Nat) -> Real:
    return (zc(y, K, up, v) if u == 1 else 0) + (-th * zc(y, K, up, u) * zc(y, K, up, v) - (1 + par(y, 3)) / den2(y, K) * rc(y, K, u) * rc(y, K, v) - (2 * th if u == 2 and v == 2 else 0) if up == 0 else th * zc(y, K, up, u) * zc(y, K, up, v) + (2 * th if u == v and u != 1 else 0))
def junk2(y: Nat, s: Nat, t: Nat, K: Nat, up: Nat) -> Real:
    m3 = par(y, 4) if up == 0 else 1.25 / par(y, 14) + 2 * th
    lU = gb(y, s, t, K, 1, 1, 1) + gb(y, s, t, K, 2, 1, 1)
    return par(y, 5) * lU + sum(zc(y, K, up, u) * zc(y, K, up, v) * (gb(y, s, t, K, 1, u, v) + gb(y, s, t, K, 2, u, v)) for u in range(3) for v in range(3)) / (4 * par(y, 5)) + 8 * m3 * (hb(y) * lU + hl(y) * sum(UU(y, s, t, K, 0, i, e) ** 2 + UU(y, s, t, K, 0, e, i) ** 2 for i in range(5) for e in range(M)))
def pt2(y: Nat, s: Nat, t: Nat, K: Nat, up: Nat, b: Nat, c: Nat) -> Real:
    @table(3)
    def f(u: Nat) -> Real:
        return FF(y, 0, 0, s, t, K, b, c) if u == 0 else UU(y, s, t, K, u - 1, b, c)
    He = f(2) - sum((hh(y, b, i) * UU(y, s, t, K, 0, i, c) if oa(b) == oa(i) else 0) + (hh(y, c, i) * UU(y, s, t, K, 0, b, i) if oa(c) == oa(i) else 0) for i in range(5))
    FY = f(0) + YY(y, s, t, K, b, c)
    return (lowp(ee(y, 2, K), par(y, 1), ee(y, 2, K) + lam(y, b) + lam(y, c), t2(y, s, t, K, b, c), f(1), FY, He) if up == 0 else upp(eup(y, K), par(y, 6), hu(y, s, t, K, b, c), t2(y, s, t, K, b, c), f(1), FY, He)) - sum(tf(y, K, up, u, v) * f(u) * f(v) for u in range(3) for v in range(3))
def pt2z(y: Nat, s: Nat, t: Nat, K: Nat, b: Nat, c: Nat) -> Nat:
    return yyz(y, s, t, K, b, c) + yyz(y, t, s, K, c, b) + sum(HCz(y, s, t, K, w) * UZ(y, w, b, c) for w in range(nb(y))) + (0 if cxa(y, s, t, K) == 0 else FUz(y, 64, 0, s, t, K, b, c) + sum(CZ(y, s, t, K, w) * GM(y, 5 * M + w, b, c) for w in range(nb(y))) + sum(nz(cux(y, s, t, K, k, x)) * GX(y, nF(y) + 2 * k + u, x, b, c) for u in range(2) for k in range(nc(y)) for x in range(2)))
def ctx2(y: Nat, s: Nat, t: Nat, K: Nat, up: Nat) -> Real:
    return sum(0 if pt2z(y, s, t, K, b, c) == 0 else sum(0 if pix(b, n) < 5 or pix(c, m) < 5 else pt2(y, s, t, K, up, pix(b, n), pix(c, m)) for n in range(na(b)) for m in range(na(c))) for b in range(64) for c in range(64)) + sum(tf(y, K, up, u, v) * gb(y, s, t, K, 0, u, v) for u in range(3) for v in range(3)) + (0 if cxa(y, s, t, K) == 0 else (-1 if up == 0 else 1) * junk2(y, s, t, K, up))
def Sec2(y: Nat, up: Nat) -> Real:
    return show(sum(ctx2(y, s, t, K, up) for K in range(1024) for s in range(2) for t in range(2)) / 2) + (-par(y, 4) if up == 0 else 1.25 / par(y, 14) + 2 * th) * Yout(y)
# Three external electrons, with spins r, s, t.
@table(3, 2, 2, 2, 1024, 5, mB)
def cC(y: Nat, r: Nat, s: Nat, t: Nat, K: Nat, j: Nat, w: Nat) -> Real:
    return ca(K, 2 * j + t) * CB(y, r, s, fl(K, 2 * j + t), w)
@table(3, 2, 2, 2, 1024, 5, mB)
def cCz(y: Nat, r: Nat, s: Nat, t: Nat, K: Nat, j: Nat, w: Nat) -> Nat:
    return nz(cC(y, r, s, t, K, j, w))
@table(3, NT, 305)
def fcz(y: Nat, a: Nat, o: Nat) -> Nat:
    return (1 if a == oa(o) else 0) if o < 5 else (0 if o < 55 else GM(y, (o - 55) % 25, a, oa((o - 55) // 50)))
@table(3, 2, 2, 2, 1024, mB)
def FCy(y: Nat, r: Nat, s: Nat, t: Nat, K: Nat, w: Nat) -> Nat:
    return sum(0 if ot(t, K, o) == 1024 else CZ(y, r, s, ot(t, K, o), w) for o in range(305))
@table(3, 2, 2, 2, 1024, NT, mB)
def FCz(y: Nat, r: Nat, s: Nat, t: Nat, K: Nat, c: Nat, w: Nat) -> Nat:
    return 0 if FCy(y, r, s, t, K, w) == 0 else sum(0 if ot(t, K, o) == 1024 else CZ(y, r, s, ot(t, K, o), w) * fcz(y, c, o) for o in range(305))
def FC(y: Nat, r: Nat, s: Nat, t: Nat, K: Nat, c: Nat, w: Nat) -> Real:
    return rd(sum(0 if ot(t, K, o) == 1024 or CZ(y, r, s, ot(t, K, o), w) == 0 else fco(y, c, o) * os(t, K, o) * CB(y, r, s, ot(t, K, o), w) for o in range(305)))
@table(3, 2, 1024, MT)
def hs(y: Nat, r: Nat, K: Nat, a: Nat) -> Real:
    return 0 if SZ(y, oa(a), r, K) == 0 else rd(sum(hh(y, a, pix(oa(a), n)) * ts(y, pix(oa(a), n), r, K) for n in range(na(oa(a)))))
@table(2, 2, 1024, 25)
def pss(s: Nat, t: Nat, K: Nat, w: Nat) -> Real:
    return ps(s, t, K, w)
@table(2, 2, 1024, 25)
def ptt(s: Nat, t: Nat, K: Nat, w: Nat) -> Nat:
    return pt(s, t, K, w)
@table(3, NT, 2, 2, 2, 1024, 25)
def tz(y: Nat, a: Nat, r: Nat, s: Nat, t: Nat, K: Nat, w: Nat) -> Nat:
    return nz(pss(s, t, K, w)) * SZ(y, a, r, ptt(s, t, K, w))
@table(3, NT, NT, NT, 5, mB)
def Wz(y: Nat, a: Nat, b: Nat, c: Nat, j: Nat, w: Nat) -> Nat:
    return sum(UZ(y, w, a, e) * UM(b, c, 0, j, e) for e in range(64))
def Wf(y: Nat, a: Nat, b: Nat, c: Nat, j: Nat, w: Nat) -> Real:
    return 0 if Wz(y, oa(a), oa(b), oa(c), j, w) == 0 else rd(sum(0 if UZ(y, w, oa(a), e) * UM(oa(b), oa(c), 0, j, e) == 0 else sum(0 if AM(ua(e, j), oa(b), oa(c), k) == 0 else AP(ua(e, j), oa(b), oa(c), k) * sum(ub(y, w, a, pix(e, n)) * RP(y, gr(y, 5 * pix(e, n) + j, 0), k, orr(b), orr(c)) for n in range(na(e))) for k in range(16)) for e in range(64)))
def x3z(y: Nat, a: Nat, b: Nat, c: Nat, r: Nat, s: Nat, t: Nat, K: Nat) -> Nat:
    return sum(cCz(y, r, s, t, K, j, w) * Wz(y, a, b, c, j, w) + cCz(y, r, t, s, K, j, w) * Wz(y, a, c, b, j, w) for j in range(5) for w in range(nb(y))) + sum(FCz(y, r, s, t, K, c, w) * UZ(y, w, a, b) for w in range(nb(y))) + sum(tz(y, a, r, s, t, K, w) * P3z(y, b, c, w) for w in range(25))
@table(3, 1024, M)
def cw(y: Nat, K: Nat, a: Nat) -> Real:
    return 1 / (ee(y, 3, K) + lam(y, a) + 2 * lmin - th) + 1 / mu3(y, K, 0)
def sel(i: Nat, a: Nat, b: Nat, c: Nat) -> Nat:
    return a if i == 0 else (b if i == 1 else c)
def pt3(e: Real, B: Real, X: Real, R: Real, Z: Real) -> Real:
    S = R + Z + e * X
    return S * S / (B - th) - X * (R + S) + th * (X * X + Z * Z)
def Gjj(y: Nat, b: Nat, c: Nat, j: Nat, e: Nat, q: Nat) -> Real:
    return 0 if UM(oa(b), oa(c), 0, j, e) == 0 else rd(sum(0 if AM(ua(e, j), oa(b), oa(c), k) == 0 else AP(ua(e, j), oa(b), oa(c), k) * RP(y, gr(y, 5 * q + j, 0), k, orr(b), orr(c)) for k in range(16)))
def blk3(y: Nat, A: Nat, B: Nat, C: Nat) -> Real:
    def Gq0(x: Nat, m: Nat, n: Nat, j: Nat, q: Nat) -> Real:
        return Gjj(y, pix(B, m), pix(C, n), j, oa(q), q) if x == 0 else Gjj(y, pix(C, n), pix(B, m), j, oa(q), q)
    def Gq1(x: Nat, m: Nat, n: Nat, j: Nat, q: Nat) -> Real:
        return Gjj(y, pix(C, m), pix(A, n), j, oa(q), q) if x == 0 else Gjj(y, pix(A, n), pix(C, m), j, oa(q), q)
    def Gq2(x: Nat, m: Nat, n: Nat, j: Nat, q: Nat) -> Real:
        return Gjj(y, pix(A, m), pix(B, n), j, oa(q), q) if x == 0 else Gjj(y, pix(B, n), pix(A, m), j, oa(q), q)
    def W(i: Nat, x: Nat, l: Nat, m: Nat, n: Nat, j: Nat, w: Nat) -> Real:
        a = sel(i, pix(A, l), pix(B, m), pix(C, n))
        b = sel(i, pix(B, m), pix(C, n), pix(A, l))
        c = sel(i, pix(C, n), pix(A, l), pix(B, m))
        return (0 if Wz(y, oa(a), oa(b), oa(c), j, w) == 0 else rd(sum(0 if UZ(y, w, oa(a), e) * UM(oa(b), oa(c), 0, j, e) == 0 else sum(ub(y, w, a, pix(e, p)) * ((Gq0(0, m, n, j, pix(e, p)) if i == 0 else (Gq1(0, n, l, j, pix(e, p)) if i == 1 else Gq2(0, l, m, j, pix(e, p)))) if oa(pix(e, p)) == e else Gjj(y, b, c, j, e, pix(e, p))) for p in range(na(e))) for e in range(64)))) if x == 0 else (0 if Wz(y, oa(a), oa(c), oa(b), j, w) == 0 else rd(sum(0 if UZ(y, w, oa(a), e) * UM(oa(c), oa(b), 0, j, e) == 0 else sum(ub(y, w, a, pix(e, p)) * ((Gq0(1, m, n, j, pix(e, p)) if i == 0 else (Gq1(1, n, l, j, pix(e, p)) if i == 1 else Gq2(1, l, m, j, pix(e, p)))) if oa(pix(e, p)) == e else Gjj(y, c, b, j, e, pix(e, p))) for p in range(na(e))) for e in range(64))))
    def row(r1: Nat, s1: Nat, t1: Nat, K: Nat) -> Real:
        @table(3, 16, nb(y))
        def fc(i: Nat, n: Nat, w: Nat) -> Real:
            return 0 if FCz(y, sel(i, r1, s1, t1), sel(i, s1, t1, r1), sel(i, t1, r1, s1), K, sel(i, C, A, B), w) == 0 else FC(y, sel(i, r1, s1, t1), sel(i, s1, t1, r1), sel(i, t1, r1, s1), K, pix(sel(i, C, A, B), n), w)
        def entry(l: Nat, m: Nat, n: Nat) -> Real:
            def part(i: Nat, q: Nat) -> Real:
                a = sel(i, pix(A, l), pix(B, m), pix(C, n))
                b = sel(i, pix(B, m), pix(C, n), pix(A, l))
                c = sel(i, pix(C, n), pix(A, l), pix(B, m))
                aa = oa(a)
                bb = oa(b)
                cc = oa(c)
                r = sel(i, r1, s1, t1)
                s = sel(i, s1, t1, r1)
                t = sel(i, t1, r1, s1)
                return sum(0 if cz(K, 2 * j + t) == 0 else sum(0 if cCz(y, r, s, t, K, j, w) == 0 or Wz(y, aa, bb, cc, j, w) == 0 else cC(y, r, s, t, K, j, w) * W(i, 0, l, m, n, j, w) for w in range(nb(y))) for j in range(5)) - sum(0 if cz(K, 2 * j + s) == 0 else sum(0 if cCz(y, r, t, s, K, j, w) == 0 or Wz(y, aa, cc, bb, j, w) == 0 else cC(y, r, t, s, K, j, w) * W(i, 1, l, m, n, j, w) for w in range(nb(y))) for j in range(5)) if q == 0 else (sum(0 if FCz(y, r, s, t, K, cc, w) == 0 or UZ(y, w, aa, bb) == 0 else fc(i, sel(i, n, l, m), w) * ub(y, w, a, b) for w in range(nb(y))) if q == 1 else sum(0 if tz(y, aa, r, s, t, K, w) == 0 or P3z(y, bb, cc, w) == 0 else pss(s, t, K, w) * (ts(y, a, r, ptt(s, t, K, w)) * vv(y, b, c, w) if q == 2 else (ts(y, a, r, ptt(s, t, K, w)) * PU3(y, b, c, 0, w) if q == 3 else ts(y, a, r, ptt(s, t, K, w)) * He3(y, b, c, w) + hs(y, r, ptt(s, t, K, w), a) * PU3(y, b, c, 0, w))) for w in range(25)))
            @table(3)
            def xe(i: Nat) -> Real:
                return part(i, 0)
            return pt3(ee(y, 3, K), ee(y, 3, K) + lam(y, pix(A, l)) + lam(y, pix(B, m)) + lam(y, pix(C, n)), sum(part(i, 3) for i in range(3)), sum(xe(i) + part(i, 1) + part(i, 2) for i in range(3)), sum(part(i, 4) for i in range(3))) - 3 * par(y, 10) * sum(cw(y, K, sel(i, pix(A, l), pix(B, m), pix(C, n))) * (xe(i) * xe(i)) for i in range(3))
        return sum(0 if pix(A, l) < 5 or pix(B, m) < 5 or pix(C, n) < 5 else entry(l, m, n) for l in range(na(A)) for m in range(na(B)) for n in range(na(C)))
    return sum(0 if ok(y, K, 3, r + s + t) == 0 or x3z(y, A, B, C, r, s, t, K) + x3z(y, B, C, A, s, t, r, K) + x3z(y, C, A, B, t, r, s, K) == 0 else row(r, s, t, K) for r in range(2) for s in range(2) for t in range(2) for K in range(1024))
def wt3(A: Nat, B: Nat, C: Nat) -> Nat:
    return 0 if A < B or B < C else (1 if A == C else (3 if A == B or B == C else 6))
@table(3, NT, NT, NT)
def blk3t(y: Nat, A: Nat, B: Nat, C: Nat) -> Real:
    return 0 if wt3(A, B, C) == 0 else wt3(A, B, C) * blk3(y, A, B, C)
@table(3)
def UUn(y: Nat) -> Real:
    return sum(TG0(y, 25 + w, 25 + w) for w in range(25))
def hco(y: Nat, m: Nat, a: Nat, r: Nat, s: Nat, t: Nat, K: Nat, u: Nat) -> Real:
    t0 = pss(s, t, K, u % 25) * ts(y, a, r, ptt(s, t, K, u % 25))
    t1 = pss(s, t, K, u % 25) * hs(y, r, ptt(s, t, K, u % 25), a)
    return (t0 if m == 0 else 0) if u // 25 == 0 else ((t1 + ee(y, 3, K) * t0 if m == 0 else (t0 if m == 1 else t1)) if u // 25 == 1 else (0 if m == 1 else t0))
def hyl(y: Nat, m: Nat, a: Nat, r: Nat, s: Nat, t: Nat, K: Nat) -> Real:
    return sum(0 if tz(y, oa(a), r, s, t, K, u % 25) == 0 else hco(y, m, a, r, s, t, K, u) * sum(0 if tz(y, oa(a), r, s, t, K, v % 25) == 0 else hco(y, m, a, r, s, t, K, v) * TG(y, u, v) for v in range(75)) for u in range(75))
def cwm(y: Nat, K: Nat) -> Real:
    return 1 / (ee(y, 3, K) + 3 * lmin - th) + 1 / mu3(y, K, 0)
def cZ(y: Nat, K: Nat) -> Real:
    return 1 / (4 * mu3(y, K, 1)) + th
def hyl3(y: Nat, r: Nat, s: Nat, t: Nat, K: Nat) -> Real:
    n1 = sum(0 if a < 5 else hyl(y, 1, a, r, s, t, K) for a in range(MT))
    J = 2 * hb(y) * n1 + UUn(y) * sum(pss(s, t, K, w) ** 2 * (2 * hl(y) * sum(ts(y, a, r, ptt(s, t, K, w)) ** 2 for a in range(MT)) + sl(y, r, ptt(s, t, K, w))) for w in range(25))
    return par(y, 11) * sum(0 if a < 5 else cw(y, K, a) * hyl(y, 0, a, r, s, t, K) for a in range(MT)) + (mu3(y, K, 0) + mu3(y, K, 1) + ee(y, 3, K) + th) * n1 + 1.1 * cZ(y, K) * sum(0 if a < 5 else hyl(y, 2, a, r, s, t, K) for a in range(MT)) + (par(y, 12) * cwm(y, K) + 11 * cZ(y, K)) * J
assert all(1 / mu3(y, K, 0) <= par(y, 15) for y in range(3) for K in range(1024))
def xF3(y: Nat, r: Nat, s: Nat, K: Nat) -> Real:
    return sum(0 if a < 5 else (1 / (par(y, 9) + lam(y, a) + 2 * lmin - th) + par(y, 15)) * sum(t2(y, r, s, K, a, b) ** 2 * (cL(y) if a < MT and b < MT else fK(y, K)) for b in range(M)) for a in range(M))
def Cost3(y: Nat) -> Real:
    inb = sum(blk3t(y, A, B, C) for A in range(NT) for B in range(NT) for C in range(NT)) / 6
    ie = 1.5 * par(y, 10) * sum(0 if a < 5 or ok(y, K, 3, r + s + t) == 0 else cw(y, K, a) * qf(y, 0, a, r, s, t, K) for a in range(M) for r in range(2) for s in range(2) for t in range(2) for K in range(1024))
    return show(inb + ie) + show(1.5 * sum(0 if ok(y, K, 3, r + s + t) == 0 else hyl3(y, r, s, t, K) for K in range(1024) for r in range(2) for s in range(2) for t in range(2))) + show(1.5 * par(y, 13) * sum(0 if ok(y, K, 2, r + s) == 0 else xF3(y, r, s, K) for K in range(1024) for r in range(2) for s in range(2)))
# Four external electrons. The orbitals are sorted into bins.
def nBin() -> Nat: ...
def bn(y: Nat, p: Nat) -> Nat: ...
def lb(y: Nat, b: Nat) -> Real: ...
NB = nBin()
assert all(p < 5 or (bn(y, p) < NB and lmin <= lb(y, bn(y, p)) and lb(y, bn(y, p)) <= lam(y, p)) for p in range(M) for y in range(3))
assert all(lmin <= lb(y, b) for b in range(NB) for y in range(3))
@table(3, mB, mB)
def Guz(y: Nat, u: Nat, w: Nat) -> Nat:
    return sum(UZ(y, u, a, b) * UZ(y, w, a, b) for a in range(64) for b in range(64))
@table(3, 25, 25)
def Gvz(y: Nat, u: Nat, w: Nat) -> Nat:
    return sum(GM(y, u, a, b) * GM(y, w, a, b) for a in range(64) for b in range(64))
@table(3, NB, NB, mB, mB)
def Gu(y: Nat, A: Nat, B: Nat, u: Nat, w: Nat) -> Real:
    return 0 if Guz(y, u, w) == 0 else sum(sum(ub(y, u, a, b) * ub(y, w, a, b) if 5 <= b and bn(y, b) == B else 0 for b in range(M)) if 5 <= a and bn(y, a) == A else 0 for a in range(M))
@table(3, NB, NB, 25, 25)
def Gv(y: Nat, A: Nat, B: Nat, u: Nat, w: Nat) -> Real:
    return 0 if Gvz(y, u, w) == 0 else sum(sum(vv(y, a, b, u) * vv(y, a, b, w) if 5 <= b and bn(y, b) == B else 0 for b in range(M)) if 5 <= a and bn(y, a) == A else 0 for a in range(M))
def y4(y: Nat, K: Nat, q: Nat, r: Nat, s: Nat, t: Nat, u: Nat, b: Nat) -> Real:
    return pss(s, t, K, u) * CB(y, q, r, ptt(s, t, K, u), b)
def blk4(y: Nat, K: Nat) -> Real:
    @table(25, 25, nb(y), nb(y))
    def CY(u: Nat, w: Nat, a: Nat, b: Nat) -> Real:
        return 0 if Guz(y, a, b) == 0 else sum(y4(y, K, q, r, s, t, u, a) * y4(y, K, q, r, s, t, w, b) for q in range(2) for r in range(2) for s in range(2) for t in range(2))
    @table(NB + 1, NB, nb(y), nb(y))
    def Nv(C: Nat, D: Nat, a: Nat, b: Nat) -> Real:
        return 0 if Guz(y, a, b) == 0 else sum(CY(u, w, a, b) * (Gv(y, C, D, u, w) if C < NB else TV(y, u, w)) for u in range(25) for w in range(25))
    @table(NB, NB, NB + 1, NB)
    def n4(A: Nat, B: Nat, C: Nat, D: Nat) -> Real:
        return sum(0 if Guz(y, a, b) == 0 else Gu(y, A, B, a, b) * Nv(C, D, a, b) for a in range(nb(y)) for b in range(nb(y)))
    @table(NB, NB, NB, NB)
    def w4(A: Nat, B: Nat, C: Nat, D: Nat) -> Real:
        return sq(100000 * n4(min(A, B), max(A, B), min(C, D), max(C, D)))
    return sum(sum(n4(A, B, C, D) * (w4(A, B, C, D) + w4(A, C, B, D) + w4(A, D, B, C) + w4(B, C, A, D) + w4(B, D, A, C) + w4(C, D, A, B)) / (w4(A, B, C, D) * (ee(y, 4, K) + lb(y, A) + lb(y, B) + lb(y, C) + lb(y, D))) for C in range(NB) for D in range(NB)) + 3 * n4(A, B, NB, 0) / (ee(y, 4, K) + lb(y, A) + lb(y, B) + lmin + lout) for A in range(NB) for B in range(NB)) / 4
def Cost4(y: Nat) -> Real:
    return show(sum(blk4(y, K) if pc(K, 0) + pc(K, 1) == y else 0 for K in range(1024)))
@table(3)
def Low(y: Nat) -> Real:
    return show(En01(y) + Sec2(y, 0) - Cost1(y) - Cost3(y) - Cost4(y) - 0.00000001)
@table(3)
def Up(y: Nat) -> Real:
    return show(En01(y) + Sec2(y, 1) + 0.00000001)
# Symmetry classes c: c % 2 is the parity in x and in y, c // 2 % 2 that in z, and c // 4 that under exchanging x and y.
def gcase(y: Nat, c: Nat) -> Nat: ...
def bad(y: Nat, c: Nat, K: Nat) -> Nat:
    return 0 if ok(y, K, 0, 0) == 1 and (bit(K, 4) + bit(K, 5)) % 2 == c % 2 and (bit(K, 6) + bit(K, 7)) % 2 == c % 2 and (bit(K, 8) + bit(K, 9)) % 2 == c // 2 % 2 else 1
def pen(y: Nat, c: Nat, K: Nat) -> Real:
    return (1 if K == 159 else 0) + ((-1) ** (c // 4) if K == 111 else 0)
def AF(y: Nat, k: Real, A: Nat, B: Nat) -> Real:
    return Mat(y, 0, A, B) - Mat(y, 3, A, B) / k - (E0(y) + cL(y) / (par(y, 8) + lmin) / k if A == B else 0)
@table(3, 1024)
def AFp(y: Nat, A: Nat) -> Real:
    return 2 * Res0(y, A) - sum((AF(y, par(y, 1), A, B) + AF(y, par(y, 1), B, A)) * tp(y, B) for B in range(1024))
@table(3)
def AFc(y: Nat) -> Real:
    return Low(y) - 2 * sum(tp(y, A) * Res0(y, A) for A in range(1024)) + sum(tp(y, A) * AF(y, par(y, 1), A, B) * tp(y, B) for A in range(1024) for B in range(1024))
def Fin0(y: Nat, c: Nat, A: Nat, B: Nat) -> Real:
    return AF(y, 1, A, B) if gcase(y, c) == 0 else AF(y, par(y, 1), A, B) + AFp(y, A) * tp(y, B) + AFc(y) * tp(y, A) * tp(y, B)
def FinM(y: Nat, c: Nat, A: Nat, B: Nat) -> Real:
    return Fin0(y, c, A, B) + 1000 * pen(y, c, A) * pen(y, c, B) if bad(y, c, A) == 0 and bad(y, c, B) == 0 else (1 if A == B else 0)
assert all(psd(1024, lambda A, B: FinM(y, c, A, B)) for c in range(8) for y in range(3))
assert all(0 <= Up(y) for y in range(3))

assert dg(1) == dg(2)
assert all(CU3(y, 5 * j + i, k, 1) == CU3(y, 5 * i + j, k, 0) for y in range(3) for i in range(5) for j in range(5) for k in range(nc(y)))
assert 3.5865 <= show(E0(0) + E0(2) - 2 * (E0(1) + Up(1)))
assert show(E0(0) + Up(0) + E0(2) + Up(2) - 2 * E0(1)) < 5.5595
```

## Proof

Comments that start with `-->` or `/->` are Lean's own output: what is new in the first goal and its hypotheses before the next tactic, apart from very long entries. In them, … is a subterm that hasn't changed since that goal or hypothesis was last shown.

```lean
lemma blk_all (k m : ℕ) (f : ℕ → ℝ) : ∑ b ∈ Finset.range m, ∑ i ∈ Finset.range k, f (k*b+i) = ∑ o ∈ Finset.range (k*m), f o := by
  induction m with
  | zero => simp
  | succ m ih => rw [Finset.sum_range_succ, ih, Nat.mul_succ, Finset.sum_range_add]
lemma blk_skip (n k m : ℕ) (h : n ≤ k*m) (g : ℕ → ℕ) (f : ℕ → ℝ) (hf : ∀ o, g o = 0 → f o = 0) :
    (∑ b ∈ Finset.range m, if (∑ i ∈ Finset.range k, if k*b+i < n then g (k*b+i) else 0) = 0 then 0 else ∑ i ∈ Finset.range k, if k*b+i < n then f (k*b+i) else 0) = ∑ o ∈ Finset.range n, f o := by
  refine Eq.trans ?_ ((blk_all k m fun o => if o < n then f o else 0).trans ?_)
  --> ⊢ … = ∑ b ∈ Finset.range m, ∑ i ∈ Finset.range k, if k * b + i < n then f (k * b + i) else 0
  · refine Finset.sum_congr rfl fun b _ => ite_eq_right_iff.2 fun z => (Finset.sum_eq_zero fun i hi => ite_eq_right_iff.2 fun l => hf _ ?_).symm
    --> b : ℕ;  x✝ : b ∈ Finset.range m
    --> z : (∑ i ∈ Finset.range k, if k * b + i < n then g (k * b + i) else 0) = 0;  i : ℕ
    --> hi : i ∈ Finset.range k;  l : k * b + i < n  ⊢ g (k * b + i) = 0
    have := Finset.sum_eq_zero_iff.1 z i hi
    --> this : (if k * b + i < n then g (k * b + i) else 0) = 0
    rwa [if_pos l] at this
  --> ⊢ (∑ o ∈ Finset.range (k * m), if o < n then f o else 0) = ∑ o ∈ Finset.range n, f o
  · rw [← Finset.sum_filter]; congr 1; ext o; simp only [Finset.mem_filter, Finset.mem_range]; /-> o : ℕ  ⊢ o < k * m ∧ o < n ↔ o < n -/ omega
lemma Mat1_old (y m B s K o : ℕ) : Numerics.Mat1 y m B s K o = ∑ p ∈ Finset.range 305, if Numerics.ot s K p = B then Numerics.os s K p * Numerics.WW y m (K%4) o p else 0 := by
  rw [← blk_skip 305 18 17 (by norm_num) (fun p => if Numerics.ot s K p = B then 1 else 0)]
  --> ⊢ Numerics.Mat1 y m B s K o = ∑ b ∈ Finset.range 17, if (∑ i ∈ Finset.range 18, if 18 * b + i < 305 then if Numerics.ot s K (18 * b + i) = B then 1 else 0 else 0) = 0 then 0 else ∑ i ∈ Finset.range 18, if 18 * b + i < 305 then if Numerics.ot s K (18 * b + i) = B then Numerics.os s K (18 * b + i) * Numerics.WW y m (K % 4) o (18 * b + i) else 0 else 0
  · unfold Numerics.Mat1 Numerics.omb; /-> ⊢ (∑ b ∈ Finset.range 17, …) = ∑ b ∈ Finset.range 17, if (∑ i ∈ Finset.range 18, if 18 * b + i < 305 then if Numerics.ot s K (18 * b + i) = B then 1 else 0 else 0) = 0 then 0 else ∑ i ∈ Finset.range 18, if 18 * b + i < 305 then if Numerics.ot s K (18 * b + i) = B then Numerics.os s K (18 * b + i) * Numerics.WW y m (K % 4) o (18 * b + i) else 0 else 0 -/ rfl
  --> ⊢ ∀ (o_1 : ℕ), (if Numerics.ot s K o_1 = B then 1 else 0) = 0 → (if Numerics.ot s K o_1 = B then Numerics.os s K o_1 * Numerics.WW y m (K % 4) o o_1 else 0) = 0
  · intro p h; /-> p : ℕ;  h : (if Numerics.ot s K p = B then 1 else 0) = 0  ⊢ (if Numerics.ot s K p = B then Numerics.os s K p * Numerics.WW y m (K % 4) o p else 0) = 0 -/ exact if_neg fun e => by rw [if_pos e] at h; /-> h : 1 = 0;  e : Numerics.ot s K p = B  ⊢ False -/ omega
lemma Mat2_old (y m A B s K : ℕ) : Numerics.Mat2 y m A B s K = ∑ p ∈ Finset.range 305, if Numerics.ot s K p = A then Numerics.os s K p * Numerics.Mat1 y m B s K p else 0 := by
  rw [← blk_skip 305 18 17 (by norm_num) (fun p => if Numerics.ot s K p = A then 1 else 0)]
  --> ⊢ Numerics.Mat2 y m A B s K = ∑ b ∈ Finset.range 17, if (∑ i ∈ Finset.range 18, if 18 * b + i < 305 then if Numerics.ot s K (18 * b + i) = A then 1 else 0 else 0) = 0 then 0 else ∑ i ∈ Finset.range 18, if 18 * b + i < 305 then if Numerics.ot s K (18 * b + i) = A then Numerics.os s K (18 * b + i) * Numerics.Mat1 y m B s K (18 * b + i) else 0 else 0
  · unfold Numerics.Mat2 Numerics.omb; /-> ⊢ (∑ b ∈ Finset.range 17, …) = ∑ b ∈ Finset.range 17, if (∑ i ∈ Finset.range 18, if 18 * b + i < 305 then if Numerics.ot s K (18 * b + i) = A then 1 else 0 else 0) = 0 then 0 else ∑ i ∈ Finset.range 18, if 18 * b + i < 305 then if Numerics.ot s K (18 * b + i) = A then Numerics.os s K (18 * b + i) * Numerics.Mat1 y m B s K (18 * b + i) else 0 else 0 -/ rfl
  --> ⊢ ∀ (o : ℕ), (if Numerics.ot s K o = A then 1 else 0) = 0 → (if Numerics.ot s K o = A then Numerics.os s K o * Numerics.Mat1 y m B s K o else 0) = 0
  · intro p h; /-> p : ℕ;  h : (if Numerics.ot s K p = A then 1 else 0) = 0  ⊢ (if Numerics.ot s K p = A then Numerics.os s K p * Numerics.Mat1 y m B s K p else 0) = 0 -/ exact if_neg fun e => by rw [if_pos e] at h; /-> h : 1 = 0;  e : Numerics.ot s K p = A  ⊢ False -/ omega

-- Left out here: 1180 repetitive declarations (Mat_old, gbf_old, qf1_old, …, Facts).
section
noncomputable section
namespace MB
open Finset Numerics
lemma bit_lt (K i) : bit K i < 2 := Nat.mod_lt _ (by decide)
lemma fl_lt {K i} (h : K < 1024) (k : i < 10) : fl K i < 1024 := by
  unfold fl bit; /-> ⊢ (if K / 2 ^ i % 2 = 0 then K + 2 ^ i else K - 2 ^ i) < 1024 -/ interval_cases i <;> split_ifs <;> omega
syntax "bd" : tactic
macro_rules | `(tactic| bd) => `(tactic| first | with_reducible assumption | ((with_reducible refine fl_lt ?_ ?_) <;> bd) | omega | (unfold autoParam; bd))
syntax "sc" (ppSpace colGt ident)* : tactic
macro_rules
  | `(tactic| sc) => `(tactic| skip)
  | `(tactic| sc $x $xs*) => let h := Lean.mkIdent (x.getId.appendAfter "_"); `(tactic| ((with_reducible first | refine Finset.sum_congr rfl fun $x $h => ?_ | refine Finset.sum_le_sum fun $x $h => ?_ | refine Finset.sum_eq_zero fun $x $h => ?_ | refine Finset.sum_nonneg fun $x $h => ?_); simp only [Finset.mem_range, Finset.mem_Ico] at $h:ident; sc $xs*))
section
variable {a b c d e f g h : Finset ℕ}
lemma pl0 {F : ℕ → ℝ} : ∑ i ∈ a, F i = ∑ i ∈ a, F i := rfl
lemma pl1 {F : ℕ → ℕ → ℝ} : ∑ i ∈ a, ∑ z ∈ b, F i z = ∑ z ∈ b, ∑ i ∈ a, F i z := sum_comm
lemma pl2 {F : ℕ → ℕ → ℕ → ℝ} : ∑ i ∈ a, ∑ j ∈ c, ∑ z ∈ b, F i j z = ∑ z ∈ b, ∑ i ∈ a, ∑ j ∈ c, F i j z := (sum_congr rfl fun _ _ => pl1).trans pl1
lemma pl3 {F : ℕ → ℕ → ℕ → ℕ → ℝ} : ∑ i ∈ a, ∑ j ∈ c, ∑ k ∈ d, ∑ z ∈ b, F i j k z = ∑ z ∈ b, ∑ i ∈ a, ∑ j ∈ c, ∑ k ∈ d, F i j k z := (sum_congr rfl fun _ _ => pl2).trans pl1
lemma pl4 {F : ℕ → ℕ → ℕ → ℕ → ℕ → ℝ} : ∑ i ∈ a, ∑ j ∈ c, ∑ k ∈ d, ∑ l ∈ e, ∑ z ∈ b, F i j k l z = ∑ z ∈ b, ∑ i ∈ a, ∑ j ∈ c, ∑ k ∈ d, ∑ l ∈ e, F i j k l z := (sum_congr rfl fun _ _ => pl3).trans pl1
lemma pl5 {F : ℕ → ℕ → ℕ → ℕ → ℕ → ℕ → ℝ} : ∑ i ∈ a, ∑ j ∈ c, ∑ k ∈ d, ∑ l ∈ e, ∑ m ∈ f, ∑ z ∈ b, F i j k l m z = ∑ z ∈ b, ∑ i ∈ a, ∑ j ∈ c, ∑ k ∈ d, ∑ l ∈ e, ∑ m ∈ f, F i j k l m z := (sum_congr rfl fun _ _ => pl4).trans pl1
lemma pl6 {F : ℕ → ℕ → ℕ → ℕ → ℕ → ℕ → ℕ → ℝ} : ∑ i ∈ a, ∑ j ∈ c, ∑ k ∈ d, ∑ l ∈ e, ∑ m ∈ f, ∑ n ∈ g, ∑ z ∈ b, F i j k l m n z = ∑ z ∈ b, ∑ i ∈ a, ∑ j ∈ c, ∑ k ∈ d, ∑ l ∈ e, ∑ m ∈ f, ∑ n ∈ g, F i j k l m n z := (sum_congr rfl fun _ _ => pl5).trans pl1
lemma pl7 {F : ℕ → ℕ → ℕ → ℕ → ℕ → ℕ → ℕ → ℕ → ℝ} : ∑ i ∈ a, ∑ j ∈ c, ∑ k ∈ d, ∑ l ∈ e, ∑ m ∈ f, ∑ n ∈ g, ∑ o ∈ h, ∑ z ∈ b, F i j k l m n o z = ∑ z ∈ b, ∑ i ∈ a, ∑ j ∈ c, ∑ k ∈ d, ∑ l ∈ e, ∑ m ∈ f, ∑ n ∈ g, ∑ o ∈ h, F i j k l m n o z := (sum_congr rfl fun _ _ => pl6).trans pl1
end
syntax "pl" (ppSpace colGt num ident)* : tactic
macro_rules
  | `(tactic| pl) => `(tactic| skip)
  | `(tactic| pl $n $x $[$ns $xs]*) => let l := Lean.mkIdent (Lean.Name.mkStr `MB s!"pl{n.getNat}"); `(tactic| ((with_reducible first | refine Eq.trans $l ?_ | refine Eq.trans_le $l ?_); sc $x; pl $[$ns $xs]*))
macro "out" : tactic => `(tactic| ((try simp only [Finset.sum_mul, Finset.sum_div, ← Finset.sum_neg_distrib]); try simp only [Finset.sum_mul, Finset.mul_sum, Finset.sum_div, ← Finset.sum_neg_distrib]))
macro "mg" : tactic => `(tactic| simp only [← Finset.sum_add_distrib, ← Finset.sum_sub_distrib, ← Finset.sum_neg_distrib])
lemma ifz {p : Prop} [Decidable p] {x : ℝ} (h : p → x = 0) : (if p then 0 else x) = x := by split_ifs with k; exacts [(h k).symm, rfl]
lemma ife {p : Prop} [Decidable p] {x z : ℝ} (h : p → z = 0) (e : x = z) : (if p then 0 else x) = z := e ▸ ifz (e ▸ h)
lemma sz {n} {f : ℕ → ℕ} (h : ∑ i ∈ range n, f i = 0) (i) (k : i < n := by bd) : f i = 0 := sum_eq_zero_iff.1 h i (mem_range.2 k)
@[simp] lemma rd_eq (x) : rd x = x := by simp [rd]
@[simp] lemma nz0 {x} : nz x = 0 ↔ x = 0 := by simp [nz]
lemma sum_blk (a b) (f : ℕ → ℝ) : ∑ m ∈ Finset.range (b*a), f m = ∑ k ∈ Finset.range a, ∑ m ∈ Finset.range b, f (b*k+m) := by
  induction a with
  | zero => simp
  | succ a ih => rw [Nat.mul_succ, sum_range_add, ih, sum_range_succ]
lemma spl {m n} (h : m ≤ n) (f : ℕ → ℝ) : ∑ p ∈ Finset.range n, f p = (∑ p ∈ Finset.range m, f p) + ∑ p ∈ Finset.Ico m n, f p := (sum_range_add_sum_Ico f h).symm
lemma spI {l m n} (k : l ≤ m) (h : m ≤ n) (f : ℕ → ℝ) : ∑ p ∈ Finset.Ico l n, f p = (∑ p ∈ Finset.Ico l m, f p) + ∑ p ∈ Finset.Ico m n, f p := (sum_Ico_consecutive f k h).symm
lemma s5 (l n) (f : ℕ → ℝ) : ∑ p ∈ Finset.range n, (if p < l then 0 else f p) = ∑ p ∈ Finset.Ico l n, f p := by
  rw [sum_ite, sum_const_zero, zero_add]; congr 1; ext; simp; /-> ⊢ a✝ < n ∧ l ≤ a✝ ↔ l ≤ a✝ ∧ a✝ < n -/ omega
lemma cut {m n} (h : m ≤ n) (f : ℕ → ℝ) : ∑ p ∈ Finset.range n, (if p < m then f p else 0) = ∑ p ∈ Finset.range m, f p := by
  rw [← sum_filter]; congr 1; ext; simp; omega
lemma cuI {l m n} (h : m ≤ n) (f : ℕ → ℝ) : ∑ p ∈ Finset.Ico l n, (if p < m then f p else 0) = ∑ p ∈ Finset.Ico l m, f p := by
  rw [← sum_filter]; congr 1; ext; simp; /-> ⊢ l ≤ a✝ → a✝ < m → a✝ < n -/ omega
lemma ssub {S T : Finset ℕ} {f : ℕ → ℝ} (h : ∀ i ∈ S, i ∈ T := by intro i; simp only [Finset.mem_range, Finset.mem_Ico]; omega) (k : ∀ i, 0 ≤ f i := by intro i; positivity) : ∑ i ∈ S, f i ≤ ∑ i ∈ T, f i := sum_le_sum_of_subset_of_nonneg h fun i _ _ => k i
lemma CS (S : Finset ℕ) (f g : ℕ → ℝ) : (∑ i ∈ S, f i * g i)^2 ≤ (∑ i ∈ S, f i^2) * ∑ i ∈ S, g i^2 := sum_mul_sq_le_sq_mul_sq ..
lemma amg {B : ℝ} (h : 0 < B) (g r : ℝ) : -(r^2/B) ≤ 2*g*r + B*g^2 := by
  have : 0 ≤ (B*g+r)^2/B := by positivity
  have e : (B*g+r)^2/B = 2*g*r + B*g^2 + r^2/B := by field_simp; /-> ⊢ (B * g + r) ^ 2 = B * g * (r * 2 + B * g) + r ^ 2 -/ ring
  linarith
lemma bit_fl (K) {i j : ℕ} (i_ : i < 10 := by bd) (j_ : j < 10 := by bd) : bit (fl K i) j = if j = i then 1 - bit K i else bit K j := by
  unfold fl; /-> ⊢ bit (if bit K i = 0 then K + 2 ^ i else K - 2 ^ i) j = if j = i then 1 - bit K i else bit K j -/ by_cases h : bit K i = 0 <;> simp only [h, if_true, if_false] <;> unfold bit at * <;> interval_cases i <;> interval_cases j <;> simp only [Nat.reducePow, Nat.reduceEqDiff, if_true, if_false] at * <;> omega
lemma bit_le {K i} (h : bit K i ≠ 0) : 2^i ≤ K := by
  by_contra k; apply h; /-> k : ¬2 ^ i ≤ K  ⊢ bit K i = 0 -/ simp [bit, Nat.div_eq_of_lt (not_le.1 k)]
lemma fl_fl (K) {i : ℕ} (i_ : i < 10 := by bd) : fl (fl K i) i = K := by
  have := bit_lt K i; have := @bit_le K i
  --> this✝ : bit K i < 2;  this : bit K i ≠ 0 → 2 ^ i ≤ K
  rw [fl, bit_fl K i_ i_, if_pos rfl, fl]; /-> ⊢ (if 1 - bit K i = 0 then (if bit K i = 0 then K + 2 ^ i else K - 2 ^ i) + 2 ^ i else (if bit K i = 0 then K + 2 ^ i else K - 2 ^ i) - 2 ^ i) = K -/ split_ifs <;> omega
lemma fl_z (K i) : (fl K i : ℤ) = K + if bit K i = 0 then 2^i else -2^i := by
  unfold fl; split_ifs with h; simp; simp [Nat.cast_sub (bit_le h)]; /-> h : ¬bit K i = 0  ⊢ ↑K - 2 ^ i = ↑K + -2 ^ i -/ ring
lemma fl_c (K) {i j : ℕ} (i_ : i < 10 := by bd) (j_ : j < 10 := by bd) : fl (fl K i) j = fl (fl K j) i := by
  by_cases h : i = j; /-> h : i = j -/ rw [h]
  --> h : ¬i = j
  zify; simp only [fl_z, bit_fl K i_ j_, bit_fl K j_ i_, h, Ne.symm h, if_false]; /-> ⊢ ((↑K + if bit K i = 0 then 2 ^ i else -2 ^ i) + if bit K j = 0 then 2 ^ j else -2 ^ j) = (↑K + if bit K j = 0 then 2 ^ j else -2 ^ j) + if bit K i = 0 then 2 ^ i else -2 ^ i -/ ring
lemma ca0 {K i} (h : cz K i = 0) : ca K i = 0 := if_pos h
lemma ca_fl (K) {i j : ℕ} (i_ : i < 10 := by bd) (j_ : j < 10 := by bd) (h : j ≠ i) : ca (fl K i) j = if i < j then -ca K j else ca K j := by
  have e : ∀ k ∈ range j, (-1:ℝ)^bit (fl K i) k = (if k = i then -1 else 1) * (-1)^bit K k := fun k hk => by
    --> k : ℕ;  hk : k ∈ range j  ⊢ (-1) ^ bit (fl K i) k = (if k = i then -1 else 1) * (-1) ^ bit K k
    rw [bit_fl K i_ ((mem_range.1 hk).trans j_)]; split_ifs with h
    --> h : k = i  ⊢ (-1) ^ (1 - bit K i) = -1 * (-1) ^ bit K k
    · subst h; have := bit_lt K k; /-> i_ : k < 10;  h : j ≠ k;  this : bit K k < 2  ⊢ (-1) ^ (1 - bit K k) = -1 * (-1) ^ bit K k -/ interval_cases bit K k <;> simp
    --> h : ¬k = i  ⊢ (-1) ^ bit K k = 1 * (-1) ^ bit K k
    · simp
  simp only [ca, cz, bit_fl K i_ j_, h, if_false, ← prod_pow_eq_pow_sum, prod_congr rfl e, prod_mul_distrib, prod_ite_eq', mem_range]
  --> ⊢ (if 1 - bit K j = 0 then 0 else (if i < j then -1 else 1) * ∏ x ∈ range j, (-1) ^ bit K x) = if i < j then -if 1 - bit K j = 0 then 0 else ∏ i ∈ range j, (-1) ^ bit K i else if 1 - bit K j = 0 then 0 else ∏ i ∈ range j, (-1) ^ bit K i
  split_ifs <;> simp
lemma ca_ca (K) {i : ℕ} (i_ : i < 10 := by bd) : ca K i * ca (fl K i) i = 0 := by
  simp only [ca, cz, bit_fl K i_ i_, if_true]; have := bit_lt K i; /-> this : bit K i < 2  ⊢ ((if 1 - bit K i = 0 then 0 else (-1) ^ ∑ j ∈ range i, bit K j) * if 1 - (1 - bit K i) = 0 then 0 else (-1) ^ ∑ j ∈ range i, bit (fl K i) j) = 0 -/ rcases (by omega : bit K i = 0 ∨ bit K i = 1) with h|h <;> simp [h]
lemma ca_c (K) {i j : ℕ} (i_ : i < 10 := by bd) (j_ : j < 10 := by bd) : ca K i * ca (fl K i) j = -(ca K j * ca (fl K j) i) := by
  by_cases h : i = j; simp [h, ca_ca K j_]
  --> h : ¬i = j
  rw [ca_fl K i_ j_ (Ne.symm h), ca_fl K j_ i_ h]; /-> ⊢ (ca K i * if i < j then -ca K j else ca K j) = -(ca K j * if j < i then -ca K i else ca K i) -/ split_ifs <;> first | omega | ring
lemma ca_sq (K i) : ca K i ^ 2 ≤ 1 := by
  unfold ca; split_ifs; simp; rw [pow_right_comm]; /-> h✝ : ¬cz K i = 0  ⊢ ((-1) ^ 2) ^ ∑ j ∈ range i, bit K j ≤ 1 -/ simp
lemma sum_fl (f : ℕ → ℝ) {i : ℕ} (i_ : i < 10 := by bd) : ∑ K ∈ Finset.range 1024, f (fl K i) = ∑ K ∈ Finset.range 1024, f K :=
  sum_nbij' (fl · i) (fl · i) (fun _ h => mem_range.2 (fl_lt (mem_range.1 h) i_)) (fun _ h => mem_range.2 (fl_lt (mem_range.1 h) i_)) (fun K _ => fl_fl K) (fun K _ => fl_fl K) fun _ _ => rfl
lemma adj (v w : ℕ → ℝ) (i) (h : i < 10 := by bd) : ∑ K ∈ Finset.range 1024, ca K i * v (fl K i) * w K = ∑ K ∈ Finset.range 1024, v K * (cd K i * w (fl K i)) := by
  rw [← sum_fl _ h]; sc K; rw [fl_fl K h, cd]; /-> K : ℕ;  K_ : K < 1024  ⊢ ca (fl K i) i * v K * w (fl K i) = v K * (ca (fl K i) i * w (fl K i)) -/ ring
lemma pc_fl {K} {j s t : ℕ} (j_ : j < 5 := by bd) (s_ : s < 2 := by bd) (t_ : t < 2 := by bd) (h : ca K (2*j+s) ≠ 0) : pc (fl K (2*j+s)) t = pc K t + if s = t then 1 else 0 := by
  have : bit K (2*j+s) = 0 := by have := mt ca0 h; unfold cz at this; /-> this : ¬1 - bit K (2 * j + s) = 0 -/ omega
  trans ∑ i ∈ Finset.range 5, (bit K (2*i+t) + if i = j then (if s = t then 1 else 0) else 0)
  --> ⊢ pc (fl K (2 * j + s)) t = ∑ i ∈ range 5, (bit K (2 * i + t) + if i = j then if s = t then 1 else 0 else 0)
  · unfold pc; sc i; rw [bit_fl K]; /-> i : ℕ;  i_ : i < 5  ⊢ (if 2 * i + t = 2 * j + s then 1 - bit K (2 * j + s) else bit K (2 * i + t)) = bit K (2 * i + t) + … -/ split_ifs <;> first | omega | (subst_vars; omega)
  --> ⊢ ∑ i ∈ range 5, (bit K (2 * i + t) + if i = j then if s = t then 1 else 0 else 0) = pc K t + if s = t then 1 else 0
  · rw [sum_add_distrib, sum_ite_eq', if_pos (mem_range.2 j_), pc]
lemma ok1 {y K n d} : ok y K n d = 1 ↔ pc K 0 + pc K 1 + n = y+4 ∧ pc K 1 + d = (y+4)/2 := by simp [ok]
lemma ok0 {y K n d} : ok y K n d = 0 ↔ ¬ ok y K n d = 1 := by unfold ok; /-> ⊢ (if pc K 0 + pc K 1 + n = y + 4 ∧ pc K 1 + d = (y + 4) / 2 then 1 else 0) = 0 ↔ ¬(if pc K 0 + pc K 1 + n = y + 4 ∧ pc K 1 + d = (y + 4) / 2 then 1 else 0) = 1 -/ split_ifs <;> simp
class Fa (y : ℕ) : Prop where
  F : NMb.Facts
  y3 : y < 3
  mt : 5 ≤ MT ∧ MT ≤ M ∧ NT ≤ 64
  oa : ∀ e : ℕ, e < M → oa e < 64
  so : ∀ f : ℕ → ℝ, ∑ e ∈ Finset.range M, f e = ∑ a ∈ Finset.range 64, ∑ n ∈ Finset.range (na a), f (pix a n)
  st : ∀ f : ℕ → ℝ, ∑ e ∈ Finset.range MT, f e = ∑ a ∈ Finset.range NT, ∑ n ∈ Finset.range (na a), f (pix a n)
  px : ∀ a : ℕ, a < 64 → ∀ n : ℕ, n < na a → pix a n < M ∧ Numerics.oa (pix a n) = a
  la : ∀ e : ℕ, 5 ≤ e ∧ e < M → lmin ≤ lam y e ∧ lam y e ≤ 10000000
  pp : ∀ g b c, PP y g b c = PF y g b c
  pX : ∀ g x b c, PX y g x b c = if x = 0 then PF y g b c else PF y g c b
  gn : ∀ e : ℕ, e < M → ∀ j : ℕ, j < 5 → gn y (5*e+j) = 1 ∧ ga y (5*e+j) 0 = ua (Numerics.oa e) j
abbrev Ar := ℕ → ℕ → ℝ
def Bl (y : ℕ) (T : ℕ → ℕ → Ar) (c d : Ar) := ∑ g ∈ Finset.range (nG y), ∑ x ∈ Finset.range 2, c g x * ∑ h ∈ Finset.range (nG y), ∑ z ∈ Finset.range 2, d h z * T g x h z
def La (y a : ℕ) := if a < M then lam y a else lout
structure Ctx0 (y : ℕ) where
  n : ℕ
  ε : ℝ
  h : Ar
  V : ℕ → ℕ → Ar
  Γ : ℕ → ℕ → Ar
  X : ℕ → ℕ → Ar
section
variable {y : ℕ} (C : Ctx0 y)
def Ctx0.L (c : Ar) (p q : ℕ) := ∑ g ∈ Finset.range (nG y), ∑ x ∈ Finset.range 2, c g x * C.Γ g x p q
def Ctx0.VV (f : Ar) := ∑ p ∈ Finset.range C.n, ∑ q ∈ Finset.range C.n, f p q * ∑ p' ∈ Finset.range C.n, ∑ q' ∈ Finset.range C.n, C.V p q p' q' * f p' q'
def Ctx0.h2 (f : Ar) (b c : ℕ) := (∑ a ∈ Finset.Ico 5 C.n, C.h b a * f a c) + ∑ a ∈ Finset.Ico 5 C.n, C.h c a * f b a
def Ctx0.J (f : Ar) (b c : ℕ) := ∑ i ∈ Finset.range 5, (C.h b i * f i c + C.h c i * f b i)
end
structure Ctx (y : ℕ) extends C : Ctx0 y where
  mn : M ≤ n
  e0 : 0 ≤ ε
  hs : ∀ p q, h p q = h q p
  hh : ∀ e : ℕ, e < M → ∀ e' : ℕ, e' < M → Numerics.hh y e e' = h e e'
  hB : ∀ v : ℕ → ℝ, ∑ p ∈ Finset.range n, (∑ e ∈ Finset.range M, h p e * v e)^2 ≤ ∑ e ∈ Finset.range M, v e * ∑ e' ∈ Finset.range M, v e' * H2 y e e'
  hL : ∀ v : ℕ → ℝ, ∑ a ∈ Finset.Ico 5 n, La y a * v a^2 ≤ ∑ a ∈ Finset.Ico 5 n, v a * ∑ b ∈ Finset.Ico 5 n, h a b * v b
  Vs : ∀ p q r s, V p q r s = V r s p q
  Vw : ∀ p q r s, V p q r s = V q p s r
  V0 : ∀ f, 0 ≤ C.VV f
  Vb : ∀ (f : Ar) (c : ℕ → Ar), 2 * (∑ x ∈ Finset.range 2, ∑ j ∈ Finset.range 5, ∑ e ∈ Finset.range MT, c x j e * (if x = 0 then f e j else f j e)) - (∑ x ∈ Finset.range 2, ∑ j ∈ Finset.range 5, ∑ e ∈ Finset.range MT, c x j e * ∑ z ∈ Finset.range 2, ∑ i ∈ Finset.range 5, ∑ f ∈ Finset.range MT, c z i f * Gram0 y 3 (5*e+j) x (5*f+i) z) ≤ C.VV f
  V1 : ∀ t > 0, ∀ f : Ar, C.VV (fun p q => if q < 5 then f p q else 0) ≤ ∑ p ∈ Finset.range n, ((∑ i ∈ Finset.range 5, f p i^2)/(2*t) + t * ∑ i ∈ Finset.range 5, ∑ j ∈ Finset.range 5, f p i * hz y 0 i j * f p j)
  V2 : ∀ t > 0, ∀ f : Ar, C.VV f ≤ ∑ p ∈ Finset.range n, ∑ q ∈ Finset.range n, ((1+62*t)^2/(4*t) * f p q^2 + t * (f p q * ((∑ p' ∈ Finset.range n, h p p' * f p' q) + ∑ p' ∈ Finset.range n, h q p' * f p p')))
  Gw : ∀ g p q, Γ g 1 p q = Γ g 0 q p
  GP : ∀ g : ℕ, g < nG y → ∀ x : ℕ, x < 2 → ∀ e : ℕ, e < M → ∀ e' : ℕ, e' < M → PX y g x e e' = Γ g x e e'
  GV : ∀ e : ℕ, e < M → ∀ j : ℕ, j < 5 → ∀ p : ℕ, p < n → ∀ q : ℕ, q < n → V p q e j = Γ (5*e+j) 0 p q
  GU : ∀ b : ℕ, b < nb y → ∀ p : ℕ, p < n → ∀ q : ℕ, q < n → ∑ e ∈ Finset.range M, ∑ e' ∈ Finset.range M, V p q e e' * ub y b e e' = Γ (5*M+b) 0 p q
  B0 : ∀ c, ∑ p ∈ Finset.range n, ∑ q ∈ Finset.range n, C.L c p q^2 ≤ Bl y (Gram0 y 0) c c
  B1 : ∀ c, ∑ i ∈ Finset.range 5, ∑ q ∈ Finset.range n, C.L c i q^2 ≤ Bl y (Gram1 y) c c
  Pa : ∀ c : ℕ, c < nc y → ∀ x : ℕ, x < 2 → ∀ g : ℕ, g < nG y → ∀ z : ℕ, z < 2 → |Gram0 y 0 (nF y+2*c) x g z - ∑ p ∈ Finset.range n, ∑ q ∈ Finset.range n, Γ (nF y+2*c) x p q * Γ g z p q| ≤ ε
  Xw : ∀ c p q, X c 1 p q = X c 0 q p
  X1 : ∀ k : ℕ, k < nc y → ∀ x : ℕ, x < 2 → ∑ b ∈ Finset.Ico 5 n, ∑ c ∈ Finset.Ico 5 n, (X k x b c - Γ (nF y+2*k) x b c)^2 ≤ ε
  X2 : ∀ k : ℕ, k < nc y → ∀ x : ℕ, x < 2 → ∑ b ∈ Finset.Ico 5 n, ∑ c ∈ Finset.Ico 5 n, (C.h2 (X k x) b c - (Γ (nF y+2*k+1) x b c - C.J (Γ (nF y+2*k) x) b c))^2 ≤ ε
end MB
end
end

-- Module M1
section
noncomputable section
namespace MB
open Lean Elab Tactic in
elab "trfl" : tactic => do
  let g ← getMainGoal
  let r : Bool ← (tryCatchRuntimeEx (withTheReader Core.Context (fun c => {c with maxHeartbeats := 500000}) (withCurrHeartbeats (do g.refl; pure true))) (fun _ => pure false) : MetaM Bool)
  if r then replaceMainGoal []
macro "cgr" n:num : tactic => `(tactic| ((with_reducible congr $n:num) <;> trfl))
open Finset Numerics
set_option maxHeartbeats 600000
macro_rules
  | `(tactic| sc $x $xs*) => let h := Lean.mkIdent (x.getId.appendAfter "_"); `(tactic| ((with_reducible_and_instances first | refine Finset.sum_congr rfl fun $x $h => ?_ | refine Finset.sum_le_sum fun $x $h => ?_ | refine Finset.sum_eq_zero fun $x $h => ?_ | refine Finset.sum_nonneg fun $x $h => ?_); simp only [Finset.mem_range, Finset.mem_Ico] at $h:ident; sc $xs*))
macro_rules
  | `(tactic| pl $n $x $[$ns $xs]*) => let l := Lean.mkIdent (Lean.Name.mkStr `MB s!"pl{n.getNat}"); `(tactic| ((with_reducible_and_instances first | refine Eq.trans $l ?_ | refine Eq.trans_le $l ?_); sc $x; pl $[$ns $xs]*))
variable {y : ℕ} [Fa y] (C : Ctx y)
open Lean Elab Term Meta in
elab "ap% " f:ident a:ident : term => do
  let a ← elabTerm a none
  let mut e ← elabTerm (← `(@$f)) none
  let mut is := #[]
  for _ in [0:10] do
    let .forallE _ t _ b ← instantiateMVars (← inferType e) | break
    if b.isExplicit then
      unless ← isDefEq t (← inferType a) do throwError "ap"
      e := mkApp e a
      break
    let m ← mkFreshExprMVar t
    if b.isInstImplicit then is := is.push m
    e := mkApp e m
  for m in is do
    discard <| isDefEq m (← synthInstance (← instantiateMVars (← inferType m)))
  instantiateMVars e
set_option hygiene false in
macro "cx0" C:term : tactic => `(tactic| (have _mn := Ctx.mn $C; have _mt := Fa.mt (self := ‹_›); have _y := Fa.y3 (self := ‹_›)))
lemma n5 : 5 ≤ C.n := by cx0 C; /-> _mn : M ≤ C.n;  _mt : 5 ≤ MT ∧ MT ≤ M ∧ NT ≤ 64;  _y : y < 3 -/ omega
lemma nT : MT ≤ C.n := by cx0 C; omega
abbrev St := List (ℕ × ℕ) → ℕ → ℝ
def on1 (f : St) (p s K : ℕ) := if p < 5 then ca K (2*p+s) * f [] (fl K (2*p+s)) else f [(p,s)] K
def pr (f : St) (s t K p q : ℕ) := if q < 5 then ca K (2*q+t) * on1 f p s (fl K (2*q+t)) else if p < 5 then -(ca K (2*p+s) * on1 f q t (fl K (2*p+s))) else f [(p,s),(q,t)] K
def As (f : St) := ∀ s : ℕ, s < 2 → ∀ t : ℕ, t < 2 → ∀ K : ℕ, K < 1024 → ∀ b c, f [(c,t),(b,s)] K = -f [(b,s),(c,t)] K
def In (v : ℕ → ℝ) : St | [], K => v K | _::_, _ => 0
def P2 (v : ℕ → ℝ) (s t K w : ℕ) := ps s t K w * v (pt s t K w)
def Gf (f : St) (p s K : ℕ) := ∑ q ∈ Finset.range C.n, C.h p q * on1 f q s K
def Ff (f : St) (s t K p q : ℕ) := ∑ p' ∈ Finset.range C.n, ∑ q' ∈ Finset.range C.n, C.V p q p' q' * pr f s t K p' q'
def loc (g f : St) := (∑ s ∈ Finset.range 2, ∑ K ∈ Finset.range 1024, ∑ p ∈ Finset.range C.n, on1 g p s K * Gf C f p s K) + (∑ s ∈ Finset.range 2, ∑ t ∈ Finset.range 2, ∑ K ∈ Finset.range 1024, ∑ p ∈ Finset.range C.n, ∑ q ∈ Finset.range C.n, pr g s t K p q * Ff C f s t K p q)/2
def R0 (f : St) (K : ℕ) := ∑ i ∈ Finset.range 5, ∑ s ∈ Finset.range 2, cd K (2*i+s) * (Gf C f i s (fl K (2*i+s)) + (∑ j ∈ Finset.range 5, ∑ t ∈ Finset.range 2, cd (fl K (2*i+s)) (2*j+t) * Ff C f s t (fl (fl K (2*i+s)) (2*j+t)) i j)/2)
def RV (f : St) (b s K : ℕ) := -∑ k ∈ Finset.range 5, ∑ t ∈ Finset.range 2, cd K (2*k+t) * Ff C f t s (fl K (2*k+t)) k b
def R1 (f : St) (b s K : ℕ) := Gf C f b s K + RV C f b s K
lemma As_In (v) : As (In v) := by intros; simp [As, In]
lemma pr_as {f} (h : As f) (p q) {s t K : ℕ} (s_ : s < 2 := by bd) (t_ : t < 2 := by bd) (K_ : K < 1024 := by bd) : pr f t s K q p = -pr f s t K p q := by
  unfold pr on1; split_ifs
  --> h✝¹ : p < 5;  h✝ : q < 5
  --> ⊢ ca K (2 * p + s) * (ca (fl K (2 * p + s)) (2 * q + t) * f [] (fl (fl K (2 * p + s)) (2 * q + t))) = -(ca K (2 * q + t) * (ca (fl K (2 * q + t)) (2 * p + s) * f [] (fl (fl K (2 * q + t)) (2 * p + s))))
  · rw [fl_c K (i := 2*p+s), ← mul_assoc, ca_c K]; /-> ⊢ -(ca K (2 * q + t) * ca (fl K (2 * q + t)) (2 * p + s)) * … = -(ca K (2 * q + t) * (ca (fl K (2 * q + t)) (2 * p + s) * f [] (fl (fl K (2 * q + t)) (2 * p + s)))) -/ ring
  --> h✝¹ : p < 5;  h✝ : ¬q < 5
  --> ⊢ ca K (2 * p + s) * f [(q, t)] (fl K (2 * p + s)) = - -(ca K (2 * p + s) * f [(q, t)] (fl K (2 * p + s)))
  · ring
  --> h✝¹ : ¬p < 5;  h✝ : q < 5
  --> ⊢ -(ca K (2 * q + t) * f [(p, s)] (fl K (2 * q + t))) = -(ca K (2 * q + t) * f [(p, s)] (fl K (2 * q + t)))
  · ring
  --> h✝¹ : ¬p < 5;  h✝ : ¬q < 5  ⊢ f [(q, t), (p, s)] K = -f [(p, s), (q, t)] K
  · exact h s s_ t t_ K K_ ..
lemma Ff_as {f} (h : As f) (p q) {s t K : ℕ} (s_ : s < 2 := by bd) (t_ : t < 2 := by bd) (K_ : K < 1024 := by bd) : Ff C f t s K q p = -Ff C f s t K p q := by
  unfold Ff; out; pl 1 a 0 b; rw [pr_as h a b, C.Vw]; /-> a : ℕ;  a_ : a < C.n;  b : ℕ;  b_ : b < C.n  ⊢ C.V p q a b * -pr f s t K a b = -(C.V p q a b * pr f s t K a b) -/ ring
lemma pr_RV {g f} (hg : As g) (hf : As f) {b} (h : 5 ≤ b) : ∑ s ∈ Finset.range 2, ∑ t ∈ Finset.range 2, ∑ K ∈ Finset.range 1024, ∑ k ∈ Finset.range 5, (pr g s t K k b * Ff C f s t K k b + pr g s t K b k * Ff C f s t K b k) = 2 * ∑ s ∈ Finset.range 2, ∑ K ∈ Finset.range 1024, g [(b,s)] K * RV C f b s K := by
  have e : ∑ s ∈ Finset.range 2, ∑ t ∈ Finset.range 2, ∑ K ∈ Finset.range 1024, ∑ k ∈ Finset.range 5, pr g s t K b k * Ff C f s t K b k = ∑ s ∈ Finset.range 2, ∑ t ∈ Finset.range 2, ∑ K ∈ Finset.range 1024, ∑ k ∈ Finset.range 5, pr g s t K k b * Ff C f s t K k b := by
    pl 1 t 0 s 0 K 0 k; rw [pr_as hg k b, Ff_as C hf k b]; /-> t : ℕ;  t_ : t < 2;  s : ℕ;  s_ : s < 2;  K : ℕ;  K_ : K < 1024;  k : ℕ;  k_ : k < 5  ⊢ -pr g t s K k b * -Ff C f t s K k b = pr g t s K k b * Ff C f t s K k b -/ ring
  simp only [sum_add_distrib]; rw [e, ← two_mul]; refine congrArg _ ?_
  --> ⊢ ∑ x ∈ range 2, ∑ x_1 ∈ range 2, ∑ x_2 ∈ range 1024, ∑ x_3 ∈ range 5, pr g x x_1 x_2 x_3 b * Ff C f x x_1 x_2 x_3 b = …
  trans ∑ t ∈ Finset.range 2, ∑ k ∈ Finset.range 5, ∑ s ∈ Finset.range 2, ∑ K ∈ Finset.range 1024, g [(b,t)] K * (cd K (2*k+s) * (-Ff C f s t (fl K (2*k+s)) k b))
  --> ⊢ … = ∑ t ∈ range 2, ∑ k ∈ range 5, ∑ s ∈ range 2, ∑ K ∈ range 1024, g [(b, t)] K * (cd K (2 * k + s) * -Ff C f s t (fl K (2 * k + s)) k b)
  · pl 1 t 2 k 0 s; rw [← adj _ (fun K => -Ff C f s t K k b) (2*k+s)]; sc K
    --> t : ℕ;  t_ : t < 2;  k : ℕ;  k_ : k < 5;  s : ℕ;  s_ : s < 2;  K : ℕ;  K_ : K < 1024
    --> ⊢ pr g s t K k b * Ff C f s t K k b = ca K (2 * k + s) * g [(b, t)] (fl K (2 * k + s)) * -Ff C f s t K k b
    simp [pr, on1, k_, not_lt.2 h]
  --> ⊢ ∑ t ∈ range 2, ∑ k ∈ range 5, ∑ s ∈ range 2, ∑ K ∈ range 1024, g [(b, t)] K * (cd K (2 * k + s) * -Ff C f s t (fl K (2 * k + s)) k b) = …
  unfold RV; out; pl 0 t 2 K 0 k 0 s; /-> t : ℕ;  t_ : t < 2;  K : ℕ;  K_ : K < 1024;  k : ℕ;  k_ : k < 5;  s : ℕ;  s_ : s < 2  ⊢ … = g [(b, t)] K * -(cd K (2 * k + s) * Ff C f s t (fl K (2 * k + s)) k b) -/ ring
lemma on_I (g : St) (Y : ℕ → Ar) : ∑ s ∈ Finset.range 2, ∑ K ∈ Finset.range 1024, ∑ i ∈ Finset.range 5, on1 g i s K * Y i s K = ∑ K ∈ Finset.range 1024, ∑ i ∈ Finset.range 5, ∑ s ∈ Finset.range 2, g [] K * (cd K (2*i+s) * Y i s (fl K (2*i+s))) := by
  trans ∑ s ∈ Finset.range 2, ∑ i ∈ Finset.range 5, ∑ K ∈ Finset.range 1024, g [] K * (cd K (2*i+s) * Y i s (fl K (2*i+s)))
  --> ⊢ … = ∑ s ∈ range 2, ∑ i ∈ range 5, ∑ K ∈ range 1024, …
  · pl 0 s 1 i; simp only [on1, i_, if_true]; /-> s : ℕ;  s_ : s < 2;  i : ℕ;  i_ : i < 5  ⊢ ∑ x ∈ range 1024, ca x (2 * i + s) * g [] (fl x (2 * i + s)) * Y i s x = … -/ exact adj (g []) (Y i s) (2*i+s)
  --> ⊢ ∑ s ∈ range 2, ∑ i ∈ range 5, ∑ K ∈ range 1024, … = ∑ K ∈ range 1024, ∑ i ∈ range 5, ∑ s ∈ range 2, g [] K * (cd K (2 * i + s) * Y i s (fl K (2 * i + s)))
  · pl 2 K 1 i; /-> K : ℕ;  K_ : K < 1024;  i : ℕ;  i_ : i < 5  ⊢ ∑ i_1 ∈ range 2, g [] K * (cd K (2 * i + i_1) * Y i i_1 (fl K (2 * i + i_1))) = … -/ rfl
lemma pr_I (g : St) (Y : ℕ → ℕ → ℕ → Ar) : ∑ s ∈ Finset.range 2, ∑ t ∈ Finset.range 2, ∑ K ∈ Finset.range 1024, ∑ i ∈ Finset.range 5, ∑ j ∈ Finset.range 5, pr g s t K i j * Y s t K i j = ∑ s ∈ Finset.range 2, ∑ K ∈ Finset.range 1024, ∑ i ∈ Finset.range 5, on1 g i s K * ∑ j ∈ Finset.range 5, ∑ t ∈ Finset.range 2, cd K (2*j+t) * Y s t (fl K (2*j+t)) i j := by
  sc s; trans ∑ i ∈ Finset.range 5, ∑ j ∈ Finset.range 5, ∑ t ∈ Finset.range 2, ∑ K ∈ Finset.range 1024, on1 g i s K * (cd K (2*j+t) * Y s t (fl K (2*j+t)) i j)
  --> s : ℕ;  s_ : s < 2
  --> ⊢ … = ∑ i ∈ range 5, ∑ j ∈ range 5, ∑ t ∈ range 2, ∑ K ∈ range 1024, on1 g i s K * (cd K (2 * j + t) * Y s t (fl K (2 * j + t)) i j)
  · pl 2 i 2 j 0 t; simp only [pr, j_, if_true]; /-> i : ℕ;  i_ : i < 5;  j : ℕ;  j_ : j < 5;  t : ℕ;  t_ : t < 2  ⊢ ∑ x ∈ range 1024, ca x (2 * j + t) * on1 g i s (fl x (2 * j + t)) * Y s t x i j = … -/ exact adj (on1 g i s) (fun K => Y s t K i j) (2*j+t)
  --> s : ℕ;  s_ : s < 2
  --> ⊢ ∑ i ∈ range 5, ∑ j ∈ range 5, ∑ t ∈ range 2, ∑ K ∈ range 1024, on1 g i s K * (cd K (2 * j + t) * Y s t (fl K (2 * j + t)) i j) = …
  · out; pl 3 K; /-> K : ℕ;  K_ : K < 1024  ⊢ ∑ i ∈ range 5, ∑ j ∈ range 5, ∑ k ∈ range 2, on1 g i s K * (cd K (2 * j + k) * Y s k (fl K (2 * j + k)) i j) = ∑ x ∈ range 5, ∑ x_1 ∈ range 5, ∑ i ∈ range 2, on1 g x s K * (cd K (2 * x_1 + i) * Y s i (fl K (2 * x_1 + i)) x x_1) -/ rfl
def l0 (g f : St) := (∑ s ∈ Finset.range 2, ∑ K ∈ Finset.range 1024, ∑ i ∈ Finset.range 5, on1 g i s K * Gf C f i s K) + (∑ s ∈ Finset.range 2, ∑ t ∈ Finset.range 2, ∑ K ∈ Finset.range 1024, ∑ i ∈ Finset.range 5, ∑ j ∈ Finset.range 5, pr g s t K i j * Ff C f s t K i j)/2
lemma l0_eq (g f) : l0 C g f = ∑ K ∈ Finset.range 1024, g [] K * R0 C f K := by
  rw [l0, pr_I, on_I, on_I]; unfold R0; simp only [sum_div]; mg; sc K; rw [mul_sum]; sc i; rw [mul_sum]; sc s; simp only [← sum_div]; ring
lemma spl2 (f : Ar) {n} (h : 5 ≤ n) : ∑ p ∈ Finset.range n, ∑ q ∈ Finset.range n, f p q = (∑ i ∈ Finset.range 5, ∑ j ∈ Finset.range 5, f i j) + (∑ b ∈ Finset.Ico 5 n, ∑ k ∈ Finset.range 5, (f k b + f b k)) + ∑ b ∈ Finset.Ico 5 n, ∑ c ∈ Finset.Ico 5 n, f b c := by
  simp only [spl h, sum_add_distrib]; rw [sum_comm (s := range 5) (t := Ico 5 n)]; /-> ⊢ ∑ x ∈ range 5, ∑ q ∈ range 5, f x q + ∑ y ∈ Ico 5 n, ∑ x ∈ range 5, f x y + (∑ x ∈ Ico 5 n, ∑ q ∈ range 5, f x q + ∑ x ∈ Ico 5 n, ∑ q ∈ Ico 5 n, f x q) = ∑ x ∈ range 5, ∑ q ∈ range 5, f x q + (∑ x ∈ Ico 5 n, ∑ x_1 ∈ range 5, f x_1 x + ∑ x ∈ Ico 5 n, ∑ q ∈ range 5, f x q) + ∑ x ∈ Ico 5 n, ∑ q ∈ Ico 5 n, f x q -/ ring
lemma loc_eq {g f} (hg : As g) (hf : As f) : loc C g f = (∑ K ∈ Finset.range 1024, g [] K * R0 C f K) + (∑ s ∈ Finset.range 2, ∑ K ∈ Finset.range 1024, ∑ a ∈ Finset.Ico 5 C.n, g [(a,s)] K * R1 C f a s K) + (∑ s ∈ Finset.range 2, ∑ t ∈ Finset.range 2, ∑ K ∈ Finset.range 1024, ∑ b ∈ Finset.Ico 5 C.n, ∑ c ∈ Finset.Ico 5 C.n, g [(b,s),(c,t)] K * Ff C f s t K b c)/2 := by
  have e1 : ∑ s ∈ Finset.range 2, ∑ K ∈ Finset.range 1024, ∑ a ∈ Finset.Ico 5 C.n, on1 g a s K * Gf C f a s K = ∑ s ∈ Finset.range 2, ∑ K ∈ Finset.range 1024, ∑ a ∈ Finset.Ico 5 C.n, g [(a,s)] K * Gf C f a s K := by sc s K a; /-> s : ℕ;  s_ : s < 2;  K : ℕ;  K_ : K < 1024;  a : ℕ;  a_ : 5 ≤ a ∧ a < C.n  ⊢ on1 g a s K * Gf C f a s K = g [(a, s)] K * Gf C f a s K -/ rw [on1, if_neg (by bd)]
  have e2 : ∑ s ∈ Finset.range 2, ∑ t ∈ Finset.range 2, ∑ K ∈ Finset.range 1024, ∑ b ∈ Finset.Ico 5 C.n, ∑ c ∈ Finset.Ico 5 C.n, pr g s t K b c * Ff C f s t K b c = ∑ s ∈ Finset.range 2, ∑ t ∈ Finset.range 2, ∑ K ∈ Finset.range 1024, ∑ b ∈ Finset.Ico 5 C.n, ∑ c ∈ Finset.Ico 5 C.n, g [(b,s),(c,t)] K * Ff C f s t K b c := by sc s t K b c; /-> s : ℕ;  s_ : s < 2;  t : ℕ;  t_ : t < 2;  K : ℕ;  K_ : K < 1024;  b : ℕ;  b_ : 5 ≤ b ∧ b < C.n;  c : ℕ;  c_ : 5 ≤ c ∧ c < C.n  ⊢ pr g s t K b c * Ff C f s t K b c = g [(b, s), (c, t)] K * Ff C f s t K b c -/ rw [pr, if_neg (by bd), if_neg (by bd)]
  have e3 : ∑ s ∈ Finset.range 2, ∑ t ∈ Finset.range 2, ∑ K ∈ Finset.range 1024, ∑ b ∈ Finset.Ico 5 C.n, ∑ k ∈ Finset.range 5, (pr g s t K k b * Ff C f s t K k b + pr g s t K b k * Ff C f s t K b k) = 2 * ∑ s ∈ Finset.range 2, ∑ K ∈ Finset.range 1024, ∑ b ∈ Finset.Ico 5 C.n, g [(b,s)] K * RV C f b s K := by
    rw [pl3, sum_congr rfl fun b h => pr_RV C hg hf (mem_Ico.1 h).1, ← mul_sum, ← pl2]
  rw [← l0_eq]; simp only [loc, l0, spl2 _ (n5 C)]; simp only [spl (n5 C), R1, mul_add, sum_add_distrib] at e3 ⊢; /-> e3 : ∑ x ∈ range 2, ∑ x_1 ∈ range 2, ∑ x_2 ∈ range 1024, ∑ x_3 ∈ Ico 5 C.n, ∑ x_4 ∈ range 5, pr g x x_1 x_2 x_4 x_3 * Ff C f x x_1 x_2 x_4 x_3 + ∑ x ∈ range 2, ∑ x_1 ∈ range 2, ∑ x_2 ∈ range 1024, ∑ x_3 ∈ Ico 5 C.n, ∑ x_4 ∈ range 5, pr g x x_1 x_2 x_3 x_4 * Ff C f x x_1 x_2 x_3 x_4 = …  ⊢ (long) -/ linarith
lemma pr_In (v s t K p q) : pr (In v) s t K p q = if p < 5 then if q < 5 then P2 v s t K (5*p+q) else 0 else 0 := by
  unfold pr on1; split_ifs <;> simp only [In, mul_zero, neg_zero]
  --> h✝¹ : q < 5;  h✝ : p < 5
  --> ⊢ ca K (2 * q + t) * (ca (fl K (2 * q + t)) (2 * p + s) * v (fl (fl K (2 * q + t)) (2 * p + s))) = P2 v s t K (5 * p + q)
  simp only [P2, ps, pt, show (5*p+q)%5 = q by omega, show (5*p+q)/5 = p by omega]; /-> ⊢ … = ca K (2 * q + t) * ca (fl K (2 * q + t)) (2 * p + s) * v (fl (fl K (2 * q + t)) (2 * p + s)) -/ ring
lemma s25 (f : ℕ → ℝ) : ∑ w ∈ Finset.range 25, f w = ∑ i ∈ Finset.range 5, ∑ j ∈ Finset.range 5, f (5*i+j) := sum_blk 5 5 f
lemma Ff_In (v s t K) {p q : ℕ} (p_ : p < C.n := by bd) (q_ : q < C.n := by bd) : Ff C (In v) s t K p q = ∑ w ∈ Finset.range 25, C.Γ w 0 p q * P2 v s t K w := by
  cx0 C; simp only [Ff, pr_In, mul_ite, mul_zero, sum_ite_irrel, sum_const_zero, cut (n5 C), s25]; sc i j; /-> _mn : M ≤ C.n;  _mt : 5 ≤ MT ∧ MT ≤ M ∧ NT ≤ 64;  _y : y < 3;  i : ℕ;  i_ : i < 5;  j : ℕ;  j_ : j < 5  ⊢ C.V p q i j * P2 v s t K (5 * i + j) = C.Γ (5 * i + j) 0 p q * P2 v s t K (5 * i + j) -/ rw [C.GV i (by bd) j j_ p p_ q q_]
def Op (v : ℕ → ℝ) (s K o : ℕ) := os s K o * v (ot s K o)
lemma Op_eq (v s K o) : Op v s K o = os s K o * v (if o < 5 then fl K (2*o+s) else if o < 55 then pt s ((o-5)/25) K ((o-5)%25) else pt s ((o-55)/25%2) (fl K ((o-55)/25)) ((o-55)%25)) := by
  by_cases h : os s K o = 0; simp [Op, h]; /-> h : ¬os s K o = 0 -/ rw [Op, ot, if_neg h]
lemma Op1 (v s K) {j : ℕ} (j_ : j < 5 := by bd) : Op v s K j = ca K (2*j+s) * v (fl K (2*j+s)) := by simp only [Op_eq, os, j_, if_true]
lemma Op2 (v s K) {t w : ℕ} (t_ : t < 2 := by bd) (w_ : w < 25 := by bd) : Op v s K (5+(25*t+w)) = P2 v s t K w := by
  simp (disch := bd) only [Op_eq, os, if_pos, if_neg, P2, show (5+(25*t+w)-5)/25 = t by omega, show (5+(25*t+w)-5)%25 = w by omega]
lemma Op3 (v s K k) {t w : ℕ} (t_ : t < 2 := by bd) (w_ : w < 25 := by bd) : Op v s K (55+(25*(2*k+t)+w)) = cd K (2*k+t) * P2 v s t (fl K (2*k+t)) w := by
  simp (disch := bd) only [Op_eq, os, if_pos, if_neg, P2, show (55+(25*(2*k+t)+w)-55)/25 = 2*k+t by omega, show (55+(25*(2*k+t)+w)-55)%25 = w by omega, show (2*k+t)%2 = t by omega, mul_assoc]
lemma s305 (f : ℕ → ℝ) : ∑ o ∈ Finset.range 305, f o = (∑ j ∈ Finset.range 5, f j) + (∑ t ∈ Finset.range 2, ∑ w ∈ Finset.range 25, f (5+(25*t+w))) + ∑ k ∈ Finset.range 5, ∑ t ∈ Finset.range 2, ∑ w ∈ Finset.range 25, f (55+(25*(2*k+t)+w)) := by
  rw [sum_range_add f 55 250, sum_range_add f 5 50, sum_blk 2 25, sum_blk 10 25, sum_blk 5 2]
lemma Gf_In (v p s K) : Gf C (In v) p s K = ∑ j ∈ Finset.range 5, C.h p j * Op v s K j := by
  simp only [Gf, on1, In, mul_ite, mul_zero, cut (n5 C)]; sc j; /-> j : ℕ;  j_ : j < 5  ⊢ C.h p j * (ca K (2 * j + s) * v (fl K (2 * j + s))) = C.h p j * Op v s K j -/ rw [Op1 v s K]
lemma Gf_sp (f p s K) : Gf C f p s K = Gf C (In (f [])) p s K + ∑ a ∈ Finset.Ico 5 C.n, C.h p a * f [(a,s)] K := by
  rw [Gf_In, Gf, spl (n5 C)]; refine congrArg₂ _ ?_ ?_ <;> sc j; rw [Op1 _ s K, on1, if_pos j_]; /-> j : ℕ;  j_ : 5 ≤ j ∧ j < C.n  ⊢ C.h p j * on1 f j s K = C.h p j * f [(j, s)] K -/ rw [on1, if_neg (by bd)]
lemma RV_In (v) {p s K : ℕ} (p_ : p < C.n := by bd) (s_ : s < 2 := by bd) (K_ : K < 1024 := by bd) : RV C (In v) p s K = ∑ k ∈ Finset.range 5, ∑ t ∈ Finset.range 2, ∑ w ∈ Finset.range 25, C.Γ w 0 p k * (cd K (2*k+t) * P2 v s t (fl K (2*k+t)) w) := by
  cx0 C; unfold RV; out; sc k t; rw [Ff_as C (As_In v) p k, Ff_In C v s t _]; out; sc w; /-> _mn : M ≤ C.n;  _mt : 5 ≤ MT ∧ MT ≤ M ∧ NT ≤ 64;  _y : y < 3;  k : ℕ;  k_ : k < 5;  t : ℕ;  t_ : t < 2;  w : ℕ;  w_ : w < 25  ⊢ -(cd K (2 * k + t) * -(C.Γ w 0 p k * P2 v s t (fl K (2 * k + t)) w)) = … -/ ring
lemma nG5 : 5*M ≤ nF y ∧ nF y = 5*M + nb y ∧ nG y = nF y + 2 * nc y := by simp [nG, nF]
lemma vv_eq {e e' w : ℕ} (e_ : e < M := by bd) (e'_ : e' < M := by bd) (w_ : w < 25 := by bd) : vv y e e' w = C.Γ w 0 e e' := by
  cx0 C; have := @nG5 y _; /-> _mn : M ≤ C.n;  _mt : 5 ≤ MT ∧ MT ≤ M ∧ NT ≤ 64;  _y : y < 3;  this : 5 * M ≤ nF y ∧ nF y = 5 * M + nb y ∧ nG y = nF y + 2 * nc y -/ rw [← C.GP w (by bd) 0 (by bd) e e_ e' e'_, vv, Fa.pp, Fa.pX, if_pos rfl]
lemma R1_In (v) {e s K : ℕ} (e_ : e < M := by bd) (s_ : s < 2 := by bd) (K_ : K < 1024 := by bd) : R1 C (In v) e s K = ∑ o ∈ Finset.range 305, fco y e o * Op v s K o := by
  cx0 C; rw [R1, Gf_In, RV_In C v, s305]; refine congrArg₂ _ ((add_zero _).symm.trans (congrArg₂ _ ?_ (Eq.symm ?_))) ?_
  --> _mn : M ≤ C.n;  _mt : 5 ≤ MT ∧ MT ≤ M ∧ NT ≤ 64;  _y : y < 3
  --> ⊢ ∑ j ∈ range 5, C.h e j * Op v s K j = ∑ j ∈ range 5, fco y e j * Op v s K j
  · sc j; /-> j : ℕ;  j_ : j < 5  ⊢ C.h e j * Op v s K j = fco y e j * Op v s K j -/ simp (disch := bd) only [fco, if_pos, C.hh]
  --> _mn : M ≤ C.n;  _mt : 5 ≤ MT ∧ MT ≤ M ∧ NT ≤ 64;  _y : y < 3
  --> ⊢ ∑ t ∈ range 2, ∑ w ∈ range 25, fco y e (5 + (25 * t + w)) * Op v s K (5 + (25 * t + w)) = 0
  · sc t w; /-> t : ℕ;  t_ : t < 2;  w : ℕ;  w_ : w < 25 -/ simp (disch := bd) only [fco, if_pos, if_neg, zero_mul]
  --> _mn : M ≤ C.n;  _mt : 5 ≤ MT ∧ MT ≤ M ∧ NT ≤ 64;  _y : y < 3
  --> ⊢ ∑ k ∈ range 5, ∑ t ∈ range 2, ∑ w ∈ range 25, C.Γ w 0 e k * (cd K (2 * k + t) * P2 v s t (fl K (2 * k + t)) w) = ∑ k ∈ range 5, ∑ t ∈ range 2, ∑ w ∈ range 25, fco y e (55 + (25 * (2 * k + t) + w)) * Op v s K (55 + (25 * (2 * k + t) + w))
  · sc k t w; /-> k : ℕ;  k_ : k < 5;  t : ℕ;  t_ : t < 2;  w : ℕ;  w_ : w < 25  ⊢ C.Γ w 0 e k * (cd K (2 * k + t) * P2 v s t (fl K (2 * k + t)) w) = fco y e (55 + (25 * (2 * k + t) + w)) * Op v s K (55 + (25 * (2 * k + t) + w)) -/ simp (disch := bd) only [fco, if_neg, Op3, show (55+(25*(2*k+t)+w)-55)/50 = k by omega, show (55+(25*(2*k+t)+w)-55)%25 = w by omega, ap% vv_eq C]
lemma pt_lt {s t K w : ℕ} (s_ : s < 2 := by bd) (t_ : t < 2 := by bd) (K_ : K < 1024 := by bd) (w_ : w < 25 := by bd) : pt s t K w < 1024 := by unfold pt; /-> ⊢ fl (fl K (2 * (w % 5) + t)) (2 * (w / 5) + s) < 1024 -/ bd
lemma ot_lt {s K o : ℕ} (s_ : s < 2 := by bd) (K_ : K < 1024 := by bd) (o_ : o < 305 := by bd) (h : os s K o ≠ 0) : ot s K o < 1024 := by
  rw [ot, if_neg h]; unfold pt; /-> ⊢ (if o < 5 then fl K (2 * o + s) else if o < 55 then fl (fl K (2 * ((o - 5) % 25 % 5) + (o - 5) / 25)) (2 * ((o - 5) % 25 / 5) + s) else fl (fl (fl K ((o - 55) / 25)) (2 * ((o - 55) % 25 % 5) + (o - 55) / 25 % 2)) (2 * ((o - 55) % 25 / 5) + s)) < 1024 -/ split_ifs <;> bd
lemma Op_sum (v) {s K o : ℕ} (s_ : s < 2 := by bd) (K_ : K < 1024 := by bd) (o_ : o < 305 := by bd) : Op v s K o = ∑ A ∈ Finset.range 1024, (if ot s K o = A then os s K o else 0) * v A := by
  by_cases h : os s K o = 0; /-> h : os s K o = 0 -/ simp [h, Op]
  --> h : ¬os s K o = 0
  simp only [ite_mul, zero_mul, sum_ite_eq, mem_range, ot_lt s_ K_ o_ h, if_true, Op]
lemma om0 {A s K} (h : om A s K = 0) {o : ℕ} (o_ : o < 305 := by bd) : ot s K o ≠ A := by simpa using sz h o
lemma Mat_eq (m A B) : Mat y m A B = ∑ s ∈ Finset.range 2, ∑ K ∈ Finset.range 1024, ∑ o ∈ Finset.range 305, ∑ o' ∈ Finset.range 305, (if ot s K o = A then os s K o else 0) * (if ot s K o' = B then os s K o' else 0) * WW y m (K%4) o o' := by
  have z : ∀ s K, om A s K * om B s K = 0 → ∑ o ∈ Finset.range 305, ∑ o' ∈ Finset.range 305, (if ot s K o = A then os s K o else 0) * (if ot s K o' = B then os s K o' else 0) * WW y m (K%4) o o' = 0 := fun s K h => by
    --> s K : ℕ;  h : om A s K * om B s K = 0
    --> ⊢ ∑ o ∈ range 305, ∑ o' ∈ range 305, ((if ot s K o = A then os s K o else 0) * if ot s K o' = B then os s K o' else 0) * WW y m (K % 4) o o' = 0
    sc o o'; /-> o : ℕ;  o_ : o < 305;  o' : ℕ;  o'_ : o' < 305 -/ rcases mul_eq_zero.1 h with h | h <;> simp [om0 h o_, om0 h o'_]
  rw [Mat_old]; refine ife (fun h => by sc s K; exact z s K (sz (sz h s) K)) ?_
  --> ⊢ (∑ s ∈ range 2, ∑ K ∈ range 1024, if om A s K * om B s K = 0 then 0 else ∑ o ∈ range 305, if ot s K o = A then os s K o * ∑ p ∈ range 305, if ot s K p = B then os s K p * WW y m (K % 4) o p else 0 else 0) = …
  sc s K; refine ife (z s K) ?_; sc o; by_cases h : ot s K o = A <;> simp only [h, if_true, if_false, zero_mul, sum_const_zero]
  --> s : ℕ;  s_ : s < 2;  K : ℕ;  K_ : K < 1024;  o : ℕ;  o_ : o < 305;  h : ot s K o = A
  --> ⊢ (os s K o * …) = ∑ x ∈ range 305, (os s K o * if ot s K x = B then os s K x else 0) * WW y m (K % 4) o x
  out; sc o'; /-> o' : ℕ;  o'_ : o' < 305  ⊢ (os s K o * if ot s K o' = B then os s K o' * WW y m (K % 4) o o' else 0) = (os s K o * if ot s K o' = B then os s K o' else 0) * WW y m (K % 4) o o' -/ split_ifs <;> ring
def MQ (T : Ar) (u v : ℕ → ℝ) := ∑ A ∈ Finset.range 1024, ∑ B ∈ Finset.range 1024, u A * T A B * v B
lemma MQ_eq (m u v) : MQ (Mat y m) u v = ∑ s ∈ Finset.range 2, ∑ K ∈ Finset.range 1024, ∑ o ∈ Finset.range 305, ∑ o' ∈ Finset.range 305, Op u s K o * Op v s K o' * WW y m (K%4) o o' := by
  simp only [MQ, Mat_eq]; out; pl 2 s 2 K 2 o 2 o'; rw [Op_sum u, Op_sum v]; out; sc A B; /-> s : ℕ;  s_ : s < 2;  K : ℕ;  K_ : K < 1024;  o : ℕ;  o_ : o < 305;  o' : ℕ;  o'_ : o' < 305;  A : ℕ;  A_ : A < 1024;  B : ℕ;  B_ : B < 1024  ⊢ u A * (((if ot s K o = A then os s K o else 0) * if ot s K o' = B then os s K o' else 0) * WW y m (K % 4) o o') * v B = (if ot s K o = A then os s K o else 0) * u A * ((if ot s K o' = B then os s K o' else 0) * v B) * WW y m (K % 4) o o' -/ ring
lemma W1 (u v : ℕ → ℝ) (W : Ar) : ∑ o ∈ Finset.range 305, ∑ o' ∈ Finset.range 305, u o * v o' * (if o < 5 ∧ o' < 5 then W o o' else 0) = ∑ i ∈ Finset.range 5, ∑ j ∈ Finset.range 5, u i * v j * W i j := by
  simp only [ite_and, mul_ite, mul_zero, sum_ite_irrel, sum_const_zero, cut (show 5 ≤ 305 by decide)]
lemma W2 (u v : ℕ → ℝ) (s K) (W : Ar) : ∑ o ∈ Finset.range 305, ∑ o' ∈ Finset.range 305, Op u s K o * Op v s K o' * (if 5 ≤ o ∧ o < 55 ∧ 5 ≤ o' ∧ o' < 55 ∧ (o-5)/25 = (o'-5)/25 then W ((o-5)%25) ((o'-5)%25) else 0) = ∑ t ∈ Finset.range 2, ∑ w ∈ Finset.range 25, ∑ w' ∈ Finset.range 25, P2 u s t K w * P2 v s t K w' * W w w' := by
  have k (f : ℕ → ℝ) : ∑ o ∈ Finset.range 305, (if 5 ≤ o then if o < 55 then f o else 0 else 0) = ∑ t ∈ Finset.range 2, ∑ w ∈ Finset.range 25, f (5+(25*t+w)) := by
    rw [← sum_blk 2 25 (fun i => f (5+i)), ← sum_Ico_eq_sum_range f 5 55]; simp only [← ite_and, ← sum_filter]; refine sum_congr ?_ fun _ _ => rfl; ext; simp; /-> ⊢ 5 ≤ a✝ → a✝ < 55 → a✝ < 305 -/ omega
  simp only [ite_and, mul_ite, mul_zero, sum_ite_irrel, sum_const_zero, k]; sc t w
  --> t : ℕ;  t_ : t < 2;  w : ℕ;  w_ : w < 25
  --> ⊢ (∑ t_1 ∈ range 2, ∑ w_1 ∈ range 25, if (5 + (25 * t + w) - 5) / 25 = (5 + (25 * t_1 + w_1) - 5) / 25 then Op u s K (5 + (25 * t + w)) * Op v s K (5 + (25 * t_1 + w_1)) * W ((5 + (25 * t + w) - 5) % 25) ((5 + (25 * t_1 + w_1) - 5) % 25) else 0) = …
  rw [sum_eq_single_of_mem t (mem_range.2 t_) fun t' _ _ => by sc u; /-> t' : ℕ;  x✝¹ : t' ∈ range 2;  x✝ : t' ≠ t;  u : ℕ;  u_ : u < 25  ⊢ (if (5 + (25 * t + w) - 5) / 25 = (5 + (25 * t' + u) - 5) / 25 then Op u✝ s K (5 + (25 * t + w)) * Op v s K (5 + (25 * t' + u)) * W ((5 + (25 * t + w) - 5) % 25) ((5 + (25 * t' + u) - 5) % 25) else 0) = 0 -/ exact if_neg (by omega)]
  --> ⊢ (∑ w_1 ∈ range 25, if (5 + (25 * t + w) - 5) / 25 = (5 + (25 * t + w_1) - 5) / 25 then Op u s K (5 + (25 * t + w)) * Op v s K (5 + (25 * t + w_1)) * W ((5 + (25 * t + w) - 5) % 25) ((5 + (25 * t + w_1) - 5) % 25) else 0) = …
  sc w'; simp (disch := bd) only [if_pos, Op2]; /-> w' : ℕ;  w'_ : w' < 25  ⊢ P2 u s t K w * P2 v s t K w' * W ((5 + (25 * t + w) - 5) % 25) ((5 + (25 * t + w') - 5) % 25) = … -/ cgr 2 <;> omega
lemma MQ0 (u v) : MQ (Mat y 0) u v = ∑ s ∈ Finset.range 2, ∑ K ∈ Finset.range 1024, ((∑ i ∈ Finset.range 5, ∑ j ∈ Finset.range 5, Op u s K i * Op v s K j * hh y i j) + ∑ t ∈ Finset.range 2, ∑ w ∈ Finset.range 25, ∑ w' ∈ Finset.range 25, P2 u s t K w * P2 v s t K w' * (vv y (w/5) (w%5) w'/2)) := by
  rw [MQ_eq]; sc s K; rw [← W1, ← W2]; mg; sc o o'; rw [← mul_add]; cgr 1; /-> s : ℕ;  s_ : s < 2;  K : ℕ;  K_ : K < 1024;  o : ℕ;  o_ : o < 305;  o' : ℕ;  o'_ : o' < 305  ⊢ WW y 0 (K % 4) o o' = (if o < 5 ∧ o' < 5 then hh y o o' else 0) + if 5 ≤ o ∧ o < 55 ∧ 5 ≤ o' ∧ o' < 55 ∧ (o - 5) / 25 = (o' - 5) / 25 then vv y ((o - 5) % 25 / 5) ((o - 5) % 25 % 5) ((o' - 5) % 25) / 2 else 0 -/ simp [WW]
lemma MQ1 (v) : MQ (Mat y 1) v v = ∑ s ∈ Finset.range 2, ∑ K ∈ Finset.range 1024, ∑ t ∈ Finset.range 2, ∑ w ∈ Finset.range 25, ∑ w' ∈ Finset.range 25, P2 v s t K w * P2 v s t K w' * ((BZ y w w' - vv y (w/5) (w%5) w')/2) := by
  rw [MQ_eq]; sc s K; rw [← W2]; sc o o'; cgr 1; /-> s : ℕ;  s_ : s < 2;  K : ℕ;  K_ : K < 1024;  o : ℕ;  o_ : o < 305;  o' : ℕ;  o'_ : o' < 305  ⊢ WW y 1 (K % 4) o o' = if 5 ≤ o ∧ o < 55 ∧ 5 ≤ o' ∧ o' < 55 ∧ (o - 5) / 25 = (o' - 5) / 25 then (BZ y ((o - 5) % 25) ((o' - 5) % 25) - vv y ((o - 5) % 25 / 5) ((o - 5) % 25 % 5) ((o' - 5) % 25)) / 2 else 0 -/ simp [WW]
lemma W3 (v) (d : ℕ → ℝ) {s K : ℕ} (s_ : s < 2 := by bd) (K_ : K < 1024 := by bd) : ∑ o ∈ Finset.range 305, ∑ o' ∈ Finset.range 305, Op v s K o * Op v s K o' * (∑ a ∈ Finset.Ico 5 MT, fco y a o * fco y a o' / d a) = ∑ a ∈ Finset.Ico 5 MT, R1 C (In v) a s K^2 / d a := by
  cx0 C; out; pl 2 a; rw [R1_In C v, pow_two]; out; sc o o'; /-> _mn : M ≤ C.n;  _mt : 5 ≤ MT ∧ MT ≤ M ∧ NT ≤ 64;  _y : y < 3;  a : ℕ;  a_ : 5 ≤ a ∧ a < MT;  o : ℕ;  o_ : o < 305;  o' : ℕ;  o'_ : o' < 305  ⊢ Op v s K o * Op v s K o' * (fco y a o * fco y a o' / d a) = fco y a o * Op v s K o * (fco y a o' * Op v s K o') / d a -/ ring
lemma MQ2 (v) : MQ (Mat y 2) v v = ∑ s ∈ Finset.range 2, ∑ K ∈ Finset.range 1024, ∑ a ∈ Finset.Ico 5 MT, R1 C (In v) a s K^2 := by
  rw [MQ_eq]; sc s K; have := W3 C v (fun _ => 1) s_ K_; simp only [div_one] at this; rw [← this]; sc o o'; cgr 1; /-> s : ℕ;  s_ : s < 2;  K : ℕ;  K_ : K < 1024;  this : ∑ x ∈ range 305, ∑ x_1 ∈ range 305, Op v s K x * Op v s K x_1 * ∑ x_2 ∈ Ico 5 MT, fco y x_2 x * fco y x_2 x_1 = ∑ x ∈ Ico 5 MT, R1 C (In v) x s K ^ 2;  o : ℕ;  o_ : o < 305;  o' : ℕ;  o'_ : o' < 305  ⊢ WW y 2 (K % 4) o o' = ∑ x ∈ Ico 5 MT, fco y x o * fco y x o' -/ simp [WW, s5]
lemma MQ3 (v) : MQ (Mat y 3) v v = ∑ s ∈ Finset.range 2, ∑ K ∈ Finset.range 1024, ((∑ t ∈ Finset.range 2, ∑ w ∈ Finset.range 25, ∑ w' ∈ Finset.range 25, P2 v s t K w * P2 v s t K w' * (Gam2 y (K%4) w w'/2)) + ∑ a ∈ Finset.Ico 5 MT, R1 C (In v) a s K^2 / (par y 8 + lam y a)) := by
  rw [MQ_eq]; sc s K; rw [← W2, ← W3 C v _]; mg; sc o o'; rw [← mul_add]; cgr 1; /-> s : ℕ;  s_ : s < 2;  K : ℕ;  K_ : K < 1024;  o : ℕ;  o_ : o < 305;  o' : ℕ;  o'_ : o' < 305  ⊢ WW y 3 (K % 4) o o' = (if 5 ≤ o ∧ o < 55 ∧ 5 ≤ o' ∧ o' < 55 ∧ (o - 5) / 25 = (o' - 5) / 25 then Gam2 y (K % 4) ((o - 5) % 25) ((o' - 5) % 25) / 2 else 0) + ∑ a ∈ Ico 5 MT, fco y a o * fco y a o' / (par y 8 + lam y a) -/ simp [WW, s5]
lemma II_eq (u v s t K) : ∑ i ∈ Finset.range 5, ∑ j ∈ Finset.range 5, pr (In u) s t K i j * Ff C (In v) s t K i j = ∑ w ∈ Finset.range 25, ∑ w' ∈ Finset.range 25, P2 u s t K w * P2 v s t K w' * vv y (w/5) (w%5) w' := by
  cx0 C; rw [s25]; sc i j; rw [Ff_In C v s t K, mul_sum]; sc w
  --> _mn : M ≤ C.n;  _mt : 5 ≤ MT ∧ MT ≤ M ∧ NT ≤ 64;  _y : y < 3;  i : ℕ;  i_ : i < 5;  j : ℕ;  j_ : j < 5
  --> w : ℕ;  w_ : w < 25
  --> ⊢ pr (In u) s t K i j * (C.Γ w 0 i j * P2 v s t K w) = P2 u s t K (5 * i + j) * P2 v s t K w * vv y ((5 * i + j) / 5) ((5 * i + j) % 5) w
  simp (disch := bd) only [pr_In, if_pos, show (5*i+j)%5 = j by omega, show (5*i+j)/5 = i by omega, ap% vv_eq C]; /-> ⊢ P2 u s t K (5 * i + j) * (C.Γ w 0 i j * P2 v s t K w) = P2 u s t K (5 * i + j) * P2 v s t K w * C.Γ w 0 i j -/ ring
lemma l0_In (u v) : l0 C (In u) (In v) = MQ (Mat y 0) u v := by
  cx0 C; simp only [MQ0, sum_add_distrib, l0, II_eq, Gf_In]; refine congrArg₂ _ ?_ ?_ <;> out
  --> _mn : M ≤ C.n;  _mt : 5 ≤ MT ∧ MT ≤ M ∧ NT ≤ 64;  _y : y < 3
  --> ⊢ ∑ x ∈ range 2, ∑ x_1 ∈ range 1024, ∑ x_2 ∈ range 5, ∑ i ∈ range 5, on1 (In u) x_2 x x_1 * (C.h x_2 i * Op v x x_1 i) = ∑ x ∈ range 2, ∑ x_1 ∈ range 1024, ∑ i ∈ range 5, ∑ j ∈ range 5, Op u x x_1 i * Op v x x_1 j * hh y i j
  · sc s K i j; simp (disch := bd) only [on1, if_pos, Op1, In, C.hh]; /-> s : ℕ;  s_ : s < 2;  K : ℕ;  K_ : K < 1024;  i : ℕ;  i_ : i < 5;  j : ℕ;  j_ : j < 5  ⊢ ca K (2 * i + s) * u (fl K (2 * i + s)) * (C.h i j * (ca K (2 * j + s) * v (fl K (2 * j + s)))) = ca K (2 * i + s) * u (fl K (2 * i + s)) * (ca K (2 * j + s) * v (fl K (2 * j + s))) * C.h i j -/ ring
  --> _mn : M ≤ C.n;  _mt : 5 ≤ MT ∧ MT ≤ M ∧ NT ≤ 64;  _y : y < 3
  --> ⊢ ∑ x ∈ range 2, ∑ x_1 ∈ range 2, ∑ x_2 ∈ range 1024, ∑ x_3 ∈ range 25, ∑ i ∈ range 25, P2 u x x_1 x_2 x_3 * P2 v x x_1 x_2 i * vv y (x_3 / 5) (x_3 % 5) i / 2 = ∑ x ∈ range 2, ∑ x_1 ∈ range 1024, ∑ t ∈ range 2, ∑ w ∈ range 25, ∑ w' ∈ range 25, P2 u x t x_1 w * P2 v x t x_1 w' * (vv y (w / 5) (w % 5) w' / 2)
  · pl 0 s 1 K; sc t w w'; /-> s : ℕ;  s_ : s < 2;  K : ℕ;  K_ : K < 1024;  t : ℕ;  t_ : t < 2;  w : ℕ;  w_ : w < 25;  w' : ℕ;  w'_ : w' < 25  ⊢ P2 u s t K w * P2 v s t K w' * vv y (w / 5) (w % 5) w' / 2 = P2 u s t K w * P2 v s t K w' * (vv y (w / 5) (w % 5) w' / 2) -/ ring
lemma R0_In (v) {K : ℕ} (K_ : K < 1024 := by bd) : R0 C (In v) K = ∑ B ∈ Finset.range 1024, Mat y 0 K B * v B := by
  have := l0_In C (fun A => if A = K then 1 else 0) v
  --> this : l0 C (In fun A => if A = K then 1 else 0) (In v) = MQ (Mat y 0) (fun A => if A = K then 1 else 0) v
  simpa only [l0_eq, MQ, In, ite_mul, one_mul, zero_mul, sum_ite_irrel, sum_const_zero, sum_ite_eq', mem_range, K_, if_true] using this
end MB
end
end

-- Module M2
section
noncomputable section
namespace MB
open Finset Numerics
set_option maxHeartbeats 600000
variable {y : ℕ} [Fa y] (C : Ctx y)
lemma exn (y) [Fa y] {e} (h : e < M) : ∃ n < na (oa e), pix (oa e) n = e := by
  by_contra k
  --> k : ¬∃ n < na (oa e), pix (oa e) n = e  ⊢ False
  have := Fa.so y (fun x => if x = e then 1 else 0)
  --> this : (∑ e_1 ∈ range M, if e_1 = e then 1 else 0) = ∑ a ∈ range 64, ∑ n ∈ range (na a), if pix a n = e then 1 else 0
  rw [sum_ite_eq', if_pos (mem_range.2 h)] at this
  --> this : 1 = ∑ a ∈ range 64, ∑ n ∈ range (na a), if pix a n = e then 1 else 0
  refine one_ne_zero (this.trans ?_)
  --> ⊢ (∑ a ∈ range 64, ∑ n ∈ range (na a), if pix a n = e then 1 else 0) = 0
  sc a n
  --> a : ℕ;  a_ : a < 64;  n : ℕ;  n_ : n < na a  ⊢ (if pix a n = e then 1 else 0) = 0
  refine if_neg fun q => k ?_
  --> q : pix a n = e  ⊢ ∃ n < na (oa e), pix (oa e) n = e
  rw [← q, (Fa.px y a a_ n n_).2]; /-> ⊢ ∃ n_1 < na a, pix a n_1 = pix a n -/ exact ⟨n, n_, rfl⟩
lemma blk (y) [Fa y] (f F : ℕ → ℝ) (h : ∀ a < 64, F a = ∑ n ∈ Finset.range (na a), f (pix a n)) : ∑ a ∈ Finset.range 64, F a = ∑ e ∈ Finset.range M, f e := by
  rw [Fa.so y f]; sc a; /-> a : ℕ;  a_ : a < 64  ⊢ F a = ∑ n ∈ range (na a), f (pix a n) -/ exact h a a_
lemma blz (y) [Fa y] {f : ℕ → ℝ} {a} (a_ : a < 64) (h : ∀ e < M, oa e = a → f e = 0) : ∑ n ∈ Finset.range (na a), f (pix a n) = 0 := by
  sc n; /-> n : ℕ;  n_ : n < na a -/ exact h _ (Fa.px y a a_ n n_).1 (Fa.px y a a_ n n_).2
lemma PP0 {g b c} (h : GM y g (oa b) (oa c) = 0) : PP y g b c = 0 := by rw [Fa.pp, PF, if_pos h]
lemma PX0 {g x b c} (h : GX y g x (oa b) (oa c) = 0) : PX y g x b c = 0 := by
  rw [Fa.pX]; unfold GX at h; /-> h : (if x = 0 then GM y g (oa b) (oa c) else GM y g (oa c) (oa b)) = 0  ⊢ (if x = 0 then PF y g b c else PF y g c b) = 0 -/ split_ifs at h ⊢ <;> rw [PF, if_pos h]
lemma PI_eq (g x b c) : PI y g x b c = PX y g x b c := by simp only [PI, PXf, Fa.pX, Fa.pp]
lemma G1 (g p q) {x : ℕ} (x_ : x < 2 := by bd) : C.Γ g (1-x) p q = C.Γ g x q p := by interval_cases x <;> simp [C.Gw]
lemma KI_eq {g x h z : ℕ} (g_ : g < nG y := by bd) (x_ : x < 2 := by bd) (h_ : h < nG y := by bd) (z_ : z < 2 := by bd) : KI y g x h z = ∑ i ∈ Finset.range 5, ∑ e ∈ Finset.range M, C.Γ g x i e * C.Γ h z i e := by
  cx0 C
  --> _mn : M ≤ C.n;  _mt : 5 ≤ MT ∧ MT ≤ M ∧ NT ≤ 64;  _y : y < 3
  unfold KI; simp only [PI_eq]; sc i
  --> i : ℕ;  i_ : i < 5
  --> ⊢ (∑ x_1 ∈ range 64, if PIz y g x i x_1 * PIz y h z i x_1 = 0 then 0 else ∑ x_2 ∈ range (na x_1), PX y g x i (pix x_1 x_2) * PX y h z i (pix x_1 x_2)) = …
  refine (blk y (fun e => PX y g x i e * PX y h z i e) _ fun a a_ => ifz fun k => blz y (f := fun e => PX y g x i e * PX y h z i e) a_ ?_).trans ?_
  --> a : ℕ;  a_ : a < 64;  k : PIz y g x i a * PIz y h z i a = 0
  --> ⊢ ∀ e < M, oa e = a → PX y g x i e * PX y h z i e = 0
  · rintro e e_ rfl
    --> e : ℕ;  e_ : e < M;  a_ : oa e < 64;  k : PIz y g x i (oa e) * PIz y h z i (oa e) = 0
    rcases Nat.mul_eq_zero.1 k with k | k <;> simp [PX0 k]
  --> ⊢ ∑ e ∈ range M, PX y g x i e * PX y h z i e = ∑ e ∈ range M, C.Γ g x i e * C.Γ h z i e
  · sc e; /-> e : ℕ;  e_ : e < M  ⊢ PX y g x i e * PX y h z i e = C.Γ g x i e * C.Γ h z i e -/ simp (disch := bd) only [C.GP]
lemma Bl_c {T U : ℕ → ℕ → Ar} (c d) (k : ∀ g : ℕ, g < nG y → ∀ x : ℕ, x < 2 → ∀ h : ℕ, h < nG y → ∀ z : ℕ, z < 2 → T g x h z = U g x h z) : Bl y T c d = Bl y U c d := by
  unfold Bl; sc g x; cgr 1; sc h z; /-> g : ℕ;  g_ : g < nG y;  x : ℕ;  x_ : x < 2;  h : ℕ;  h_ : h < nG y;  z : ℕ;  z_ : z < 2  ⊢ d h z * T g x h z = d h z * U g x h z -/ rw [k g g_ x x_ h h_ z z_]
lemma Bl_a (T U : ℕ → ℕ → Ar) (c d) : Bl y (fun g x h z => T g x h z + U g x h z) c d = Bl y T c d + Bl y U c d := by simp only [Bl, mul_add, sum_add_distrib]
lemma Bl_b (T U : ℕ → ℕ → Ar) (c d) : Bl y (fun g x h z => T g x h z - U g x h z) c d = Bl y T c d - Bl y U c d := by simp only [Bl, mul_sub, sum_sub_distrib]
lemma Bl_s (S : Finset ℕ) (T : ℕ → ℕ → ℕ → Ar) (c d) : Bl y (fun g x h z => ∑ i ∈ S, T i g x h z) c d = ∑ i ∈ S, Bl y (T i) c d := by
  induction S using Finset.induction with
  --> ⊢ Bl y (fun g x h z => ∑ i ∈ ∅, T i g x h z) c d = ∑ i ∈ ∅, Bl y (T i) c d
  | empty => simp [Bl]
  --> a : ℕ;  h : a ∉ S;  k : Bl y (fun g x h z => ∑ i ∈ S, T i g x h z) c d = ∑ i ∈ S, Bl y (T i) c d
  --> ⊢ Bl y (fun g x h z => ∑ i ∈ insert a S, T i g x h z) c d = ∑ i ∈ insert a S, Bl y (T i) c d
  | insert a S h k => simp only [sum_insert h]; /-> ⊢ Bl y (fun g x h z => T a g x h z + ∑ i ∈ S, T i g x h z) c d = Bl y (T a) c d + ∑ i ∈ S, Bl y (T i) c d -/ rw [Bl_a, k]
lemma Bl_m (p q c d) : Bl y (fun g x h z => C.Γ g x p q * C.Γ h z p q) c d = C.L c p q * C.L d p q := by
  unfold Bl Ctx0.L; out; sc g x h z; /-> g : ℕ;  g_ : g < nG y;  x : ℕ;  x_ : x < 2;  h : ℕ;  h_ : h < nG y;  z : ℕ;  z_ : z < 2  ⊢ c g x * (d h z * (C.Γ g x p q * C.Γ h z p q)) = c g x * C.Γ g x p q * (d h z * C.Γ h z p q) -/ ring
lemma TQ_f (q g x h z) : TQ y q g x h z = TQf y q g x h z := by
  have e (g x h z) : TQh y q g x h z = TQf y q g x h z := by
    unfold TQh; split_ifs with k
    --> k : gof y (gcl y g) (gpo y h) = h ∧ h ≤ g ∧ g < nG y  ⊢ TQt y q g x z (gpo y h) = TQf y q g x h z
    · unfold TQt; /-> ⊢ (if gof y (gcl y g) (gpo y h) ≤ g ∧ g < nG y ∧ gpo y (gof y (gcl y g) (gpo y h)) = gpo y h then rd (TQf y q g x (gof y (gcl y g) (gpo y h)) z) else 0) = TQf y q g x h z -/ rw [k.1, rd_eq, if_pos ⟨k.2.1, k.2.2, rfl⟩]
    --> k : ¬(gof y (gcl y g) (gpo y h) = h ∧ h ≤ g ∧ g < nG y)  ⊢ TQf y q g x h z = TQf y q g x h z
    · rfl
  unfold TQ; split_ifs with k
  --> k : h ≤ g  ⊢ TQh y q g x h z = TQf y q g x h z
  · exact e ..
  --> k : ¬h ≤ g  ⊢ TQh y q h z g x = TQf y q g x h z
  have k' : g ≤ h := by omega
  have a (x z) : KI y h z g x = KI y g x h z := by
    unfold KI; /-> ⊢ (∑ p ∈ range 5, ∑ a ∈ range 64, if PIz y h z p a * PIz y g x p a = 0 then 0 else ∑ n ∈ range (na a), PI y h z p (pix a n) * PI y g x p (pix a n)) = ∑ p ∈ range 5, ∑ a ∈ range 64, if PIz y g x p a * PIz y h z p a = 0 then 0 else ∑ n ∈ range (na a), PI y g x p (pix a n) * PI y h z p (pix a n) -/ simp only [mul_comm (PIz y h _ _ _) (PIz y g _ _ _), mul_comm (PI y h _ _ _) (PI y g _ _ _)]
  rw [e]; /-> ⊢ TQf y q h z g x = TQf y q g x h z -/ simp only [TQf, Gram0, Gram1, if_neg k, if_pos k', a, add_comm z x, mul_comm (PI y h _ _ _) (PI y g _ _ _)]
def D0 (c d : Ar) := Bl y (Gram0 y 0) c d - ∑ p ∈ Finset.range C.n, ∑ q ∈ Finset.range C.n, C.L c p q * C.L d p q
lemma D0_p (c) : 0 ≤ D0 C c c := sub_nonneg.2 (by simpa only [pow_two] using C.B0 c)
lemma TQ0 (c d) : Bl y (TQ y 0) c d = D0 C c d + (∑ a ∈ Finset.Ico 5 C.n, ∑ b ∈ Finset.Ico 5 C.n, C.L c a b * C.L d a b) + ∑ i ∈ Finset.range 5, ∑ a ∈ Finset.Ico M C.n, (C.L c i a * C.L d i a + C.L c a i * C.L d a i) := by
  cx0 C
  --> _mn : M ≤ C.n;  _mt : 5 ≤ MT ∧ MT ≤ M ∧ NT ≤ 64;  _y : y < 3
  rw [Bl_c (U := fun g x h z => Gram0 y 0 g x h z - (∑ i ∈ Finset.range 5, ∑ e ∈ Finset.range M, C.Γ g x i e * C.Γ h z i e) - (∑ i ∈ Finset.range 5, ∑ e ∈ Finset.range M, C.Γ g x e i * C.Γ h z e i) + ∑ i ∈ Finset.range 5, ∑ j ∈ Finset.range 5, C.Γ g x i j * C.Γ h z i j)]
  --> ⊢ Bl y (fun g x h z => Gram0 y 0 g x h z - ∑ i ∈ range 5, ∑ e ∈ range M, C.Γ g x i e * C.Γ h z i e - ∑ i ∈ range 5, ∑ e ∈ range M, C.Γ g x e i * C.Γ h z e i + ∑ i ∈ range 5, ∑ j ∈ range 5, C.Γ g x i j * C.Γ h z i j) c d = …
  · rw [Bl_a, Bl_b, Bl_b]; simp only [Bl_s, Bl_m, D0]
    --> ⊢ Bl y (Gram0 y 0) c d - ∑ x ∈ range 5, ∑ x_1 ∈ range M, C.L c x x_1 * C.L d x x_1 - ∑ x ∈ range 5, ∑ x_1 ∈ range M, C.L c x_1 x * C.L d x_1 x + ∑ x ∈ range 5, ∑ x_1 ∈ range 5, C.L c x x_1 * C.L d x x_1 = Bl y (Gram0 y 0) c d - ∑ p ∈ range C.n, ∑ q ∈ range C.n, C.L c p q * C.L d p q + … + …
    rw [spl2 _ (n5 C), sum_comm (s := Ico 5 C.n) (t := range 5)]
    --> ⊢ … = Bl y (Gram0 y 0) c d - (∑ i ∈ range 5, ∑ j ∈ range 5, C.L c i j * C.L d i j + ∑ y_1 ∈ range 5, ∑ x ∈ Ico 5 C.n, (C.L c y_1 x * C.L d y_1 x + C.L c x y_1 * C.L d x y_1) + ∑ b ∈ Ico 5 C.n, ∑ c_1 ∈ Ico 5 C.n, C.L c b c_1 * C.L d b c_1) + … + …
    generalize (∑ a ∈ Finset.Ico 5 C.n, ∑ b ∈ Finset.Ico 5 C.n, C.L c a b * C.L d a b) = Z
    --> Z : ℝ  ⊢ … = Bl y (Gram0 y 0) c d - (… + Z) + Z + …
    simp only [spl (show 5 ≤ M by omega), spI (show 5 ≤ M by omega) C.mn, sum_add_distrib]
    rw [sum_comm (s := range 5) (t := range 5) (f := fun i j => C.L c j i * C.L d j i)]; ring
  --> ⊢ ∀ g < nG y, ∀ x < 2, ∀ h < nG y, ∀ z < 2, TQ y 0 g x h z = Gram0 y 0 g x h z - ∑ i ∈ range 5, ∑ e ∈ range M, C.Γ g x i e * C.Γ h z i e - ∑ i ∈ range 5, ∑ e ∈ range M, C.Γ g x e i * C.Γ h z e i + ∑ i ∈ range 5, ∑ j ∈ range 5, C.Γ g x i j * C.Γ h z i j
  · intro g g_ x x_ h h_ z z_
    --> g : ℕ;  g_ : g < nG y;  x : ℕ;  x_ : x < 2;  h : ℕ;  h_ : h < nG y;  z : ℕ;  z_ : z < 2
    rw [TQ_f, TQf, if_pos rfl, KI_eq C, KI_eq C (x := 1-x)]; simp (disch := bd) only [G1, PI_eq]; cgr 1; sc i j; /-> i : ℕ;  i_ : i < 5;  j : ℕ;  j_ : j < 5  ⊢ PX y g x i j * PX y h z i j = C.Γ g x i j * C.Γ h z i j -/ simp (disch := bd) only [C.GP]
lemma TQ1 (c) : ∑ i ∈ Finset.range 5, ∑ a ∈ Finset.Ico M C.n, C.L c i a^2 ≤ Bl y (TQ y 1) c c := by
  rw [Bl_c (U := fun g x h z => Gram1 y g x h z - ∑ i ∈ Finset.range 5, ∑ e ∈ Finset.range M, C.Γ g x i e * C.Γ h z i e)]
  --> ⊢ … ≤ Bl y (fun g x h z => Gram1 y g x h z - ∑ i ∈ range 5, ∑ e ∈ range M, C.Γ g x i e * C.Γ h z i e) c c
  · have := C.B1 c
    --> this : ∑ i ∈ range 5, ∑ q ∈ range C.n, C.L c i q ^ 2 ≤ Bl y (Gram1 y) c c
    rw [Bl_b]; simp only [Bl_s, Bl_m, spl C.mn, sum_add_distrib, pow_two] at this ⊢; /-> this : ∑ x ∈ range 5, ∑ p ∈ range M, C.L c x p * C.L c x p + ∑ x ∈ range 5, ∑ p ∈ Ico M C.n, C.L c x p * C.L c x p ≤ Bl y (Gram1 y) c c  ⊢ ∑ x ∈ range 5, ∑ x_1 ∈ Ico M C.n, C.L c x x_1 * C.L c x x_1 ≤ Bl y (Gram1 y) c c - ∑ x ∈ range 5, ∑ x_1 ∈ range M, C.L c x x_1 * C.L c x x_1 -/ linarith
  --> ⊢ ∀ g < nG y, ∀ x < 2, ∀ h < nG y, ∀ z < 2, TQ y 1 g x h z = Gram1 y g x h z - ∑ i ∈ range 5, ∑ e ∈ range M, C.Γ g x i e * C.Γ h z i e
  · intro g g_ x x_ h h_ z z_
    --> g : ℕ;  g_ : g < nG y;  x : ℕ;  x_ : x < 2;  h : ℕ;  h_ : h < nG y;  z : ℕ;  z_ : z < 2
    rw [TQ_f, TQf, if_neg one_ne_zero, KI_eq C]
lemma s2 (f : ℕ → ℝ) : ∑ x ∈ Finset.range 2, f x = f 0 + f 1 := by simp [sum_range_succ]
lemma TQ2 (c) : ∑ i ∈ Finset.range 5, ∑ a ∈ Finset.Ico M C.n, C.L c a i^2 ≤ Bl y (fun g x h z => TQ y 1 g (1-x) h (1-z)) c c := by
  refine le_of_eq_of_le ?_ ((TQ1 C fun g x => c g (1-x)).trans_eq ?_)
  --> ⊢ … = ∑ i ∈ range 5, ∑ a ∈ Ico M C.n, C.L (fun g x => c g (1 - x)) i a ^ 2
  · sc i a; cgr 1; unfold Ctx0.L; sc g; simp only [s2, C.Gw, Nat.sub_zero, Nat.sub_self]; /-> i : ℕ;  i_ : i < 5;  a : ℕ;  a_ : M ≤ a ∧ a < C.n;  g : ℕ;  g_ : g < nG y  ⊢ c g 0 * C.Γ g 0 a i + c g 1 * C.Γ g 0 i a = c g 1 * C.Γ g 0 i a + c g 0 * C.Γ g 0 a i -/ ring
  --> ⊢ (Bl y (TQ y 1) (fun g x => c g (1 - x)) fun g x => c g (1 - x)) = …
  · unfold Bl; sc g; simp only [s2, Nat.sub_zero, Nat.sub_self, sum_add_distrib]; ring
lemma HLb (v : ℕ → ℝ) : ∑ a ∈ Finset.Ico MT C.n, (∑ e ∈ Finset.range M, C.h a e * v e)^2 ≤ ∑ e ∈ Finset.range M, v e * ∑ e' ∈ Finset.range M, v e' * HL y e e' := by
  cx0 C
  --> _mn : M ≤ C.n;  _mt : 5 ≤ MT ∧ MT ≤ M ∧ NT ≤ 64;  _y : y < 3
  have := C.hB v
  --> this : ∑ p ∈ range C.n, (∑ e ∈ range M, C.h p e * v e) ^ 2 ≤ ∑ e ∈ range M, v e * ∑ e' ∈ range M, v e' * H2 y e e'
  have k : ∑ a ∈ Finset.range MT, (∑ e ∈ Finset.range M, C.h a e * v e)^2 = ∑ e ∈ Finset.range M, v e * ∑ e' ∈ Finset.range M, v e' * ∑ a ∈ Finset.range MT, hh y a e * hh y a e' := by
    simp only [pow_two]; out; pl 1 e 1 f 0 a; simp (disch := bd) only [C.hh]; /-> e : ℕ;  e_ : e < M;  f : ℕ;  f_ : f < M;  a : ℕ;  a_ : a < MT  ⊢ C.h a e * v e * (C.h a f * v f) = v e * (v f * (C.h a e * C.h a f)) -/ ring
  simp only [spl (nT C), HL, mul_sub, sum_sub_distrib] at this ⊢; /-> this : ∑ p ∈ range MT, (∑ e ∈ range M, C.h p e * v e) ^ 2 + ∑ p ∈ Ico MT C.n, (∑ e ∈ range M, C.h p e * v e) ^ 2 ≤ …  ⊢ … ≤ ∑ x ∈ range M, v x * ∑ x_1 ∈ range M, v x_1 * H2 y x x_1 - ∑ x ∈ range M, v x * ∑ x_1 ∈ range M, v x_1 * ∑ e ∈ range MT, hh y e x * hh y e x_1 -/ linarith
lemma HL1 {i : ℕ} (i_ : i < 5 := by bd) : ∑ a ∈ Finset.Ico MT C.n, C.h a i^2 ≤ HL y i i := by
  cx0 C
  --> _mn : M ≤ C.n;  _mt : 5 ≤ MT ∧ MT ≤ M ∧ NT ≤ 64;  _y : y < 3
  simpa [show i < M by omega] using HLb C fun e => if e = i then 1 else 0
lemma hl_le : ∑ a ∈ Finset.Ico MT C.n, ∑ i ∈ Finset.range 5, C.h a i^2 ≤ hl y := by unfold hl; pl 1 i; /-> i : ℕ;  i_ : i < 5  ⊢ ∑ i_1 ∈ Ico MT C.n, C.h i_1 i ^ 2 ≤ HL y i i -/ exact HL1 C
lemma hb_le : ∑ a ∈ Finset.Ico 5 C.n, ∑ i ∈ Finset.range 5, C.h a i^2 ≤ hb y := by
  cx0 C
  --> _mn : M ≤ C.n;  _mt : 5 ≤ MT ∧ MT ≤ M ∧ NT ≤ 64;  _y : y < 3
  rw [spI (Fa.mt y).1 (nT C), hb, add_comm]; refine add_le_add (hl_le C) ?_
  --> ⊢ ∑ p ∈ Ico 5 MT, ∑ i ∈ range 5, C.h p i ^ 2 ≤ ∑ i ∈ range 5, ∑ e ∈ range MT, if e < 5 then 0 else hh y e i ^ 2
  simp only [s5]; pl 1 i 0 a; /-> i : ℕ;  i_ : i < 5;  a : ℕ;  a_ : 5 ≤ a ∧ a < MT  ⊢ C.h a i ^ 2 ≤ hh y a i ^ 2 -/ simp (disch := bd) only [C.hh, le_refl]
lemma HS (S T : Finset ℕ) (A : Ar) (v : ℕ → ℝ) {B} (h : ∑ a ∈ S, ∑ i ∈ T, A a i^2 ≤ B) : ∑ a ∈ S, (∑ i ∈ T, A a i * v i)^2 ≤ B * ∑ i ∈ T, v i^2 := by
  refine le_trans ?_ (mul_le_mul_of_nonneg_right h (by positivity))
  --> ⊢ ∑ a ∈ S, (∑ i ∈ T, A a i * v i) ^ 2 ≤ (∑ a ∈ S, ∑ i ∈ T, A a i ^ 2) * ∑ i ∈ T, v i ^ 2
  rw [sum_mul]; /-> ⊢ ∑ a ∈ S, (∑ i ∈ T, A a i * v i) ^ 2 ≤ ∑ i ∈ S, (∑ i_1 ∈ T, A i i_1 ^ 2) * ∑ i ∈ T, v i ^ 2 -/ exact sum_le_sum fun a _ => CS ..
lemma ca_le (v : ℕ → ℝ) (i) (h : i < 10 := by bd) : ∑ K ∈ Finset.range 1024, (ca K i * v (fl K i))^2 ≤ ∑ K ∈ Finset.range 1024, v K^2 := by
  rw [← sum_fl (fun K => v K^2) h]; sc K; rw [mul_pow]; /-> K : ℕ;  K_ : K < 1024  ⊢ ca K i ^ 2 * v (fl K i) ^ 2 ≤ v (fl K i) ^ 2 -/ exact mul_le_of_le_one_left (sq_nonneg _) (ca_sq ..)
lemma Gf_le (v) : ∑ s ∈ Finset.range 2, ∑ K ∈ Finset.range 1024, ∑ a ∈ Finset.Ico MT C.n, Gf C (In v) a s K^2 ≤ 10 * hl y * ∑ K ∈ Finset.range 1024, v K^2 := by
  have h0 : 0 ≤ hl y := le_trans (by positivity) (hl_le C)
  calc _ ≤ ∑ s ∈ Finset.range 2, ∑ K ∈ Finset.range 1024, hl y * ∑ j ∈ Finset.range 5, Op v s K j^2 := by simp only [Gf_In]; sc s K; /-> s : ℕ;  s_ : s < 2;  K : ℕ;  K_ : K < 1024  ⊢ ∑ x ∈ Ico MT C.n, (∑ j ∈ range 5, C.h x j * Op v s K j) ^ 2 ≤ hl y * ∑ j ∈ range 5, Op v s K j ^ 2 -/ exact HS _ _ _ _ (hl_le C)
    _ ≤ ∑ s ∈ Finset.range 2, ∑ j ∈ Finset.range 5, hl y * ∑ K ∈ Finset.range 1024, v K^2 := by
      conv_lhs => simp only [mul_sum]
      --> ⊢ ∑ x ∈ range 2, ∑ x_1 ∈ range 1024, ∑ i ∈ range 5, hl y * Op v x x_1 i ^ 2 ≤ …
      pl 0 s 1 j; rw [← mul_sum]; simp (disch := bd) only [Op1]; /-> s : ℕ;  s_ : s < 2;  j : ℕ;  j_ : j < 5  ⊢ hl y * ∑ x ∈ range 1024, (ca x (2 * j + s) * v (fl x (2 * j + s))) ^ 2 ≤ hl y * ∑ K ∈ range 1024, v K ^ 2 -/ exact mul_le_mul_of_nonneg_left (ca_le v _) h0
    _ = _ := by simp only [sum_const, card_range, nsmul_eq_mul]; push_cast; /-> ⊢ 2 * (5 * (hl y * ∑ K ∈ range 1024, v K ^ 2)) = 10 * hl y * ∑ K ∈ range 1024, v K ^ 2 -/ ring
end MB
end
end

-- Module M3
section
noncomputable section
namespace MB
open Finset Numerics
set_option maxHeartbeats 600000
variable {y : ℕ} [Fa y] (C : Ctx y)
set_option hygiene false in
macro "fy0" y:term : tactic => `(tactic| (have _mt := Fa.mt $y; have _y := Fa.y3 (y := $y)))
lemma Y3 (y) [Fa y] : y < 3 := Fa.y3
lemma CZ0 {s t K b} (h : CZ y s t K b = 0) : CB y s t K b = 0 := nz0.1 h
lemma t2_eq (s t K p q) : t2 y s t K p q = ∑ w ∈ Finset.range (nb y), CB y s t K w * ub y w p q := by
  trans t2f y s t K p q
  --> ⊢ t2 y s t K p q = t2f y s t K p q
  · simp only [t2]; split_ifs with h
    --> h : slot y s t K < nS 0 ∧ slk (slot y s t K) 0 = y ∧ slk (slot y s t K) 1 = s ∧ slk (slot y s t K) 2 = t ∧ slk (slot y s t K) 3 = K
    --> ⊢ t2t (slot y s t K) p q = t2f y s t K p q
    · simp only [t2t, h.2.1, h.2.2.1, h.2.2.2.1, h.2.2.2.2]
    --> h : ¬(slot y s t K < nS 0 ∧ slk (slot y s t K) 0 = y ∧ slk (slot y s t K) 1 = s ∧ slk (slot y s t K) 2 = t ∧ slk (slot y s t K) 3 = K)
    --> ⊢ t2f y s t K p q = t2f y s t K p q
    · rfl
  --> ⊢ t2f y s t K p q = ∑ w ∈ range (nb y), CB y s t K w * ub y w p q
  · unfold t2f; sc w; /-> w : ℕ;  w_ : w < nb y  ⊢ (if CZ y s t K w = 0 then 0 else CB y s t K w * ub y w p q) = CB y s t K w * ub y w p q -/ exact ifz fun h => by rw [CZ0 h, zero_mul]
lemma t2_as {s t K p q : ℕ} (s_ : s < 2 := by bd) (t_ : t < 2 := by bd) (K_ : K < 1024 := by bd) (p_ : p < M := by bd) (q_ : q < M := by bd) : t2 y t s K q p = -t2 y s t K p q := by
  simp only [t2_eq]; mg; sc w
  --> w : ℕ;  w_ : w < nb y  ⊢ CB y t s K w * ub y w q p = -(CB y s t K w * ub y w p q)
  rw [((Fa.F y).1 p p_ q q_ y (Y3 y) w w_).1]; /-> ⊢ CB y t s K w * (sgb y w * ub y w p q) = -(CB y s t K w * ub y w p q) -/ linear_combination ub y w p q * ((Fa.F y).2.1 K K_ y (Y3 y) s s_ t t_ w w_).1
lemma ub_0 {p q} (h : p < 5 ∨ q < 5) (p_ : p < M := by bd) (q_ : q < M := by bd) {w : ℕ} (w_ : w < nb y := by bd) : ub y w p q = 0 := ((Fa.F y).1 p p_ q q_ y (Y3 y) w w_).2.resolve_left (by omega)
lemma t2_0 (s t K) {p q : ℕ} (p_ : p < M := by bd) (q_ : q < M := by bd) (h : p < 5 ∨ q < 5 := by bd) : t2 y s t K p q = 0 := by
  rw [t2_eq]; sc w; /-> w : ℕ;  w_ : w < nb y  ⊢ CB y s t K w * ub y w p q = 0 -/ rw [ub_0 h, mul_zero]
lemma ts_0 {e s K : ℕ} (e_ : e < M := by bd) (s_ : s < 2 := by bd) (K_ : K < 1024 := by bd) (h : e < 5 ∨ MT ≤ e := by bd) : ts y e s K = 0 := ((Fa.F y).2.2.2.1 K K_ y (Y3 y) s s_ e e_).resolve_left (by omega)
lemma SZ0 {e s K} (h : SZ y (oa e) s K = 0) (e_ : e < M := by bd) : ts y e s K = 0 := by
  obtain ⟨n, n_, k⟩ := exn y e_
  --> n : ℕ;  n_ : n < na (oa e);  k : pix (oa e) n = e
  exact k ▸ nz0.1 (sz h n)
lemma UZ0 {w p q} (h : UZ y w (oa p) (oa q) = 0) (p_ : p < M := by bd) (q_ : q < M := by bd) : ub y w p q = 0 := by
  obtain ⟨n, n_, k⟩ := exn y p_
  --> n : ℕ;  n_ : n < na (oa p);  k : pix (oa p) n = p
  obtain ⟨m, m_, l⟩ := exn y q_
  --> m : ℕ;  m_ : m < na (oa q);  l : pix (oa q) m = q
  have := nz0.1 (sz (sz h n) m); /-> this : ub y w (pix (oa p) n) (pix (oa q) m) = 0 -/ rwa [k, l] at this
lemma t2z0 {s t K p q} (h : t2z y s t K (oa p) (oa q) = 0) (p_ : p < M := by bd) (q_ : q < M := by bd) : t2 y s t K p q = 0 := by
  rw [t2_eq]; sc w; have := sz h w; split_ifs at this with k
  --> w : ℕ;  w_ : w < nb y;  k : CZ y s t K w = 0;  this : 0 = 0  ⊢ CB y s t K w * ub y w p q = 0
  · simp [CZ0 k]
  --> w : ℕ;  w_ : w < nb y;  k : ¬CZ y s t K w = 0;  this : UZ y w (oa p) (oa q) = 0
  --> ⊢ CB y s t K w * ub y w p q = 0
  · simp [UZ0 this]
lemma onez0 {a r s K e} (h : onez y (ab a) r s K (oa e) = 0) (a_ : a < M := by bd) (e_ : e < M := by bd) : one y a r e s K = 0 := by
  obtain ⟨h, k⟩ := Nat.add_eq_zero_iff.1 h
  --> h : (∑ j ∈ range 5, if oa j = oa e then cz K (2 * j + s) * if ab a = 64 then nz (tp y (fl K (2 * j + s))) else SZ y (ab a) r (fl K (2 * j + s)) else 0) = 0
  --> k : (if ab a = 64 then SZ y (oa e) s K else t2z y r s K (ab a) (oa e)) = 0
  have o := (Fa.oa y a a_).ne
  --> o : oa a ≠ 64
  unfold one v0
  --> ⊢ (if e < 5 then ca K (2 * e + s) * if a = 0 then tp y (fl K (2 * e + s)) else ts y a r (fl K (2 * e + s)) else if a = 0 then ts y e s K else t2 y r s K a e) = 0
  by_cases e5 : e < 5
  --> e5 : e < 5
  · have := sz h e
    --> this : (if oa e = oa e then cz K (2 * e + s) * if ab a = 64 then nz (tp y (fl K (2 * e + s))) else SZ y (ab a) r (fl K (2 * e + s)) else 0) = 0
    rw [if_pos rfl] at this; rw [if_pos e5]
    --> this : (cz K (2 * e + s) * if ab a = 64 then nz (tp y (fl K (2 * e + s))) else SZ y (ab a) r (fl K (2 * e + s))) = 0
    --> ⊢ (ca K (2 * e + s) * if a = 0 then tp y (fl K (2 * e + s)) else ts y a r (fl K (2 * e + s))) = 0
    rcases Nat.mul_eq_zero.1 this with h | h
    --> h : cz K (2 * e + s) = 0
    · simp [ca0 h]
    --> h : (if ab a = 64 then nz (tp y (fl K (2 * e + s))) else SZ y (ab a) r (fl K (2 * e + s))) = 0
    · by_cases a0 : a = 0 <;> simp only [ab, a0, o, if_true, if_false] at h ⊢
      --> a0 : a = 0;  h : nz (tp y (fl K (2 * e + s))) = 0  ⊢ ca K (2 * e + s) * tp y (fl K (2 * e + s)) = 0
      · simp [nz0.1 h]
      --> a0 : ¬a = 0;  h : SZ y (oa a) r (fl K (2 * e + s)) = 0
      --> ⊢ ca K (2 * e + s) * ts y a r (fl K (2 * e + s)) = 0
      · simp [SZ0 h]
  --> e5 : ¬e < 5
  · by_cases a0 : a = 0 <;> simp only [ab, a0, o, e5, if_true, if_false] at k ⊢
    --> a0 : a = 0;  k : SZ y (oa e) s K = 0  ⊢ ts y e s K = 0
    exacts [SZ0 k, t2z0 k]
lemma dxz0 {a r s t K x j e} (h : dxz y (ab a) r s t K x j (oa e) = 0) (f) (a_ : a < M := by bd) (e_ : e < M := by bd) : dx y f a r s t K x j e = 0 := by
  by_cases x0 : x = 0 <;> simp only [dx, dxz, x0, if_true, if_false, dd] at h ⊢ <;> rcases Nat.mul_eq_zero.1 h with h | h
  --> x0 : x = 0;  h✝ : cz K (2 * j + t) * onez y (ab a) r s (fl K (2 * j + t)) (oa e) = 0
  --> h : cz K (2 * j + t) = 0
  --> ⊢ (if e < 5 then ↑f / 2 * ca K (2 * j + t) else ca K (2 * j + t)) * one y a r e s (fl K (2 * j + t)) = 0
  all_goals first | simp [ca0 h] | simp [onez0 h]
lemma dxj0 {a r s t K x j} (h : dxj y (ab a) r s t K x j = 0) (f e) (a_ : a < M := by bd) (e_ : e < M := by bd) : dx y f a r s t K x j e = 0 := dxz0 (sz h _ (Fa.oa y e e_)) f
lemma dxa0 {a r s t K} (h : dxa y (ab a) r s t K = 0) (f) (a_ : a < M := by bd) {x j e : ℕ} (x_ : x < 2 := by bd) (j_ : j < 5 := by bd) (e_ : e < M := by bd) : dx y f a r s t K x j e = 0 := dxj0 (sz (sz h x) j) f e
lemma UM0 (y) [Fa y] {b c x j e} (h : UM (oa b) (oa c) x j (oa e) = 0) (e_ : e < M := by bd) (j_ : j < 5 := by bd) : PX y (5*e+j) x b c = 0 := by
  apply PX0; have := Fa.gn (y := y) e e_ j j_
  --> this : gn y (5 * e + j) = 1 ∧ ga y (5 * e + j) 0 = ua (oa e) j
  --> ⊢ GX y (5 * e + j) x (oa b) (oa c) = 0
  simp only [GX, GM, this.1, sum_range_one, this.2]; /-> ⊢ (if x = 0 then AM2 (ua (oa e) j) (oa b) (oa c) else AM2 (ua (oa e) j) (oa c) (oa b)) = 0 -/ exact h
lemma FU_eq (r s t K b c) {a : ℕ} (a_ : a < M := by bd) : FU y a r s t K b c = ∑ x ∈ Finset.range 2, ∑ j ∈ Finset.range 5, ∑ e ∈ Finset.range M, dx y 1 a r s t K x j e * PX y (5*e+j) x b c := by
  unfold FU; sc x j
  --> x : ℕ;  x_ : x < 2;  j : ℕ;  j_ : j < 5
  --> ⊢ (if dxj y (ab a) r s t K x j = 0 then 0 else ∑ e ∈ range 64, if UM (oa b) (oa c) x j e = 0 then 0 else if dxz y (ab a) r s t K x j e = 0 then 0 else ∑ n ∈ range (na e), dx y 1 a r s t K x j (pix e n) * PX y (5 * pix e n + j) x b c) = …
  refine ife (fun h => by sc e; rw [dxj0 h _ e, zero_mul]) (blk y _ _ fun A A_ => ife (fun h => ?_) (ifz fun h => ?_))
  --> A : ℕ;  A_ : A < 64;  h : UM (oa b) (oa c) x j A = 0
  --> ⊢ ∑ n ∈ range (na A), dx y 1 a r s t K x j (pix A n) * PX y (5 * pix A n + j) x b c = 0
  all_goals sc n; obtain ⟨k, l⟩ := Fa.px y A A_ n n_; rw [← l] at h
  --> n : ℕ;  h : UM (oa b) (oa c) x j (oa (pix A n)) = 0;  n_ : n < na A;  k : pix A n < M
  --> l : oa (pix A n) = A
  · rw [UM0 y h, mul_zero]
  --> n : ℕ;  h : dxz y (ab a) r s t K x j (oa (pix A n)) = 0;  n_ : n < na A;  k : pix A n < M
  --> l : oa (pix A n) = A
  · rw [dxz0 h _, zero_mul]
lemma FUz0 {a r s t K b c} (h : FUz y (ab a) r s t K (oa b) (oa c) = 0) (a_ : a < M := by bd) : FU y a r s t K b c = 0 := by
  simp (disch := bd) only [FU_eq]; sc x j e
  --> x : ℕ;  x_ : x < 2;  j : ℕ;  j_ : j < 5;  e : ℕ;  e_ : e < M
  --> ⊢ dx y 1 a r s t K x j e * PX y (5 * e + j) x b c = 0
  have := sz (sz h x) j; split_ifs at this with k
  --> k : dxj y (ab a) r s t K x j = 0;  this : 0 = 0
  · rw [dxj0 k _ e, zero_mul]
  --> k : ¬dxj y (ab a) r s t K x j = 0
  --> this : (∑ e ∈ range 64, if UM (oa b) (oa c) x j e = 0 then 0 else dxz y (ab a) r s t K x j e) = 0
  have := sz this _ (Fa.oa y e e_); split_ifs at this with k
  --> k : UM (oa b) (oa c) x j (oa e) = 0;  this : 0 = 0
  · rw [UM0 y k, mul_zero]
  --> k : ¬UM (oa b) (oa c) x j (oa e) = 0;  this : dxz y (ab a) r s t K x j (oa e) = 0
  · rw [dxz0 this _, zero_mul]
lemma hh0 {p q} (h : oa p ≠ oa q) : hh y p q = 0 := if_neg h
lemma hblk (v : ℕ → ℝ) {b : ℕ} (b_ : b < M := by bd) : ∑ n ∈ Finset.range (na (oa b)), hh y b (pix (oa b) n) * v (pix (oa b) n) = ∑ e ∈ Finset.range M, hh y b e * v e := by
  rw [Fa.so y, eq_comm]; apply sum_eq_single_of_mem (oa b) (mem_range.2 (Fa.oa y b b_))
  --> ⊢ ∀ b_1 ∈ range 64, b_1 ≠ oa b → ∑ n ∈ range (na b_1), hh y b (pix b_1 n) * v (pix b_1 n) = 0
  intro a a_ h; sc n; rw [hh0, zero_mul]; rw [(Fa.px y a (mem_range.1 a_) n n_).2]; /-> a : ℕ;  a_ : a ∈ range 64;  h : a ≠ oa b;  n : ℕ;  n_ : n < na a  ⊢ oa b ≠ a -/ exact h.symm
def Ph (y : ℕ) : St
  | [], K => tp y K
  | [x], K => if x.1 < M then ts y x.1 x.2 K else 0
  | [x,z], K => if x.1 < M then if z.1 < M then t2 y x.2 z.2 K x.1 z.1 else 0 else 0
  | _::_::_::_, _ => 0
def sh (f : St) (l : List (ℕ × ℕ)) : St := fun m => f (l ++ m)
def Ps (y a r : ℕ) := sh (Ph y) (if a = 0 then [] else [(a,r)])
def Ant (f : St) := ∀ l m, ∀ s : ℕ, s < 2 → ∀ t : ℕ, t < 2 → ∀ K : ℕ, K < 1024 → ∀ b c, f (l ++ (c,t)::(b,s)::m) K = -f (l ++ (b,s)::(c,t)::m) K
def Sup (y : ℕ) (f : St) := ∀ l, (∀ x ∈ l, x.2 < 2) → ∀ K : ℕ, K < 1024 → ok y K l.length (l.map Prod.snd).sum = 1 ∨ f l K = 0
lemma Ant.as {f} (h : Ant f) (l) : As (sh f l) := h l []
lemma Ph_ant : Ant (Ph y) := by
  rintro (_|⟨x,_|⟨z,_|_⟩⟩) (_|_) s s_ t t_ K K_ b c <;> simp only [Ph, List.nil_append, List.cons_append, neg_zero]
  --> s : ℕ;  s_ : s < 2;  t : ℕ;  t_ : t < 2;  K : ℕ;  K_ : K < 1024;  b c : ℕ
  --> ⊢ (if c < M then if b < M then t2 y t s K c b else 0 else 0) = -if b < M then if c < M then t2 y s t K b c else 0 else 0
  split_ifs; exact t2_as; /-> h✝¹ : c < M;  h✝ : ¬b < M  ⊢ 0 = -0 -/ all_goals simp
lemma Ph_sup : Sup y (Ph y) := by
  rintro (_|⟨x,_|⟨z,_|_⟩⟩) h K K_
  --> h : ∀ x ∈ [], x.2 < 2;  K : ℕ;  K_ : K < 1024
  --> ⊢ ok y K [].length (List.map Prod.snd []).sum = 1 ∨ Ph y [] K = 0
  · exact (Fa.F y).2.2.2.2.1 K K_ y (Y3 y)
  --> x : ℕ × ℕ;  h : ∀ x_1 ∈ [x], x_1.2 < 2;  K : ℕ;  K_ : K < 1024
  --> ⊢ ok y K [x].length (List.map Prod.snd [x]).sum = 1 ∨ Ph y [x] K = 0
  · simp only [Ph]; split_ifs with k
    --> k : x.1 < M  ⊢ ok y K [x].length (List.map Prod.snd [x]).sum = 1 ∨ ts y x.1 x.2 K = 0
    · exact ((Fa.F y).2.2.2.1 K K_ y (Y3 y) x.2 (h x (by simp)) _ k).imp_left (·.2.2)
    --> k : ¬x.1 < M  ⊢ ok y K [x].length (List.map Prod.snd [x]).sum = 1 ∨ 0 = 0
    · simp
  --> x z : ℕ × ℕ;  h : ∀ x_1 ∈ [x, z], x_1.2 < 2;  K : ℕ;  K_ : K < 1024
  --> ⊢ ok y K [x, z].length (List.map Prod.snd [x, z]).sum = 1 ∨ Ph y [x, z] K = 0
  · refine or_iff_not_imp_left.2 fun k => ?_
    --> k : ¬ok y K [x, z].length (List.map Prod.snd [x, z]).sum = 1  ⊢ Ph y [x, z] K = 0
    simp only [Ph, t2_eq]; split_ifs; rotate_left; rfl; /-> h✝ : ¬x.1 < M  ⊢ 0 = 0 -/ rfl
    --> h✝¹ : x.1 < M;  h✝ : z.1 < M  ⊢ ∑ w ∈ range (nb y), CB y x.2 z.2 K w * ub y w x.1 z.1 = 0
    sc w; /-> w : ℕ;  w_ : w < nb y -/ rw [((Fa.F y).2.1 K K_ y (Y3 y) x.2 (h x (by simp)) z.2 (h z (by simp)) w w_).2.resolve_left k, zero_mul]
  --> x z head✝ : ℕ × ℕ;  tail✝ : List (ℕ × ℕ);  h : ∀ x_1 ∈ x :: z :: head✝ :: tail✝, x_1.2 < 2;  K : ℕ
  --> K_ : K < 1024
  --> ⊢ ok y K (x :: z :: head✝ :: tail✝).length (List.map Prod.snd (x :: z :: head✝ :: tail✝)).sum = 1 ∨ Ph y (x :: z :: head✝ :: tail✝) K = 0
  · exact .inr rfl
lemma Ps_0 (r) {a : ℕ} (a_ : a < M := by bd) : Ps y a r [] = v0 y a r := by
  ext K; unfold Ps v0; /-> K : ℕ  ⊢ sh (Ph y) (if a = 0 then [] else [(a, r)]) [] K = if a = 0 then tp y K else ts y a r K -/ split_ifs <;> simp [sh, Ph, a_]
lemma on_Ps (r e s K) {a : ℕ} (a_ : a < M := by bd) : on1 (Ps y a r) e s K = if e < M then one y a r e s K else 0 := by
  fy0 y
  --> _mt : 5 ≤ MT ∧ MT ≤ M ∧ NT ≤ 64;  _y : y < 3
  unfold on1 one; rw [Ps_0 r]; unfold Ps; /-> ⊢ (if e < 5 then ca K (2 * e + s) * v0 y a r (fl K (2 * e + s)) else sh (Ph y) (if a = 0 then [] else [(a, r)]) [(e, s)] K) = if e < M then if e < 5 then ca K (2 * e + s) * v0 y a r (fl K (2 * e + s)) else if a = 0 then ts y e s K else t2 y r s K a e else 0 -/ split_ifs <;> first | omega | simp [sh, Ph, *]
def Wp (y : ℕ) (f) (a r s t K p q : ℕ) := (if p < M then if q < 5 then dx y f a r s t K 0 q p else 0 else 0) + if p < 5 then if q < M then dx y f a r s t K 1 p q else 0 else 0
def LD (f) (a r s t K p q : ℕ) := ∑ x ∈ Finset.range 2, ∑ j ∈ Finset.range 5, ∑ e ∈ Finset.range M, dx y f a r s t K x j e * C.Γ (5*e+j) x p q
lemma cut2 {l m n} (h : l ≤ n) (k : m ≤ n) (V f : Ar) : ∑ p ∈ Finset.range n, ∑ q ∈ Finset.range n, V p q * (if p < l then if q < m then f p q else 0 else 0) = ∑ p ∈ Finset.range l, ∑ q ∈ Finset.range m, V p q * f p q := by
  simp only [mul_ite, mul_zero, sum_ite_irrel, sum_const_zero, cut h, cut k]
lemma LD_eq (f a r s t K) {p q : ℕ} (p_ : p < C.n := by bd) (q_ : q < C.n := by bd) : ∑ p' ∈ Finset.range C.n, ∑ q' ∈ Finset.range C.n, C.V p q p' q' * Wp y f a r s t K p' q' = LD C f a r s t K p q := by
  simp only [Wp, mul_add, sum_add_distrib, cut2 C.mn (n5 C), cut2 (n5 C) C.mn, LD, s2]; cgr 1
  --> ⊢ ∑ p_1 ∈ range M, ∑ q_1 ∈ range 5, C.V p q p_1 q_1 * dx y f a r s t K 0 q_1 p_1 = ∑ j ∈ range 5, ∑ e ∈ range M, dx y f a r s t K 0 j e * C.Γ (5 * e + j) 0 p q
  · pl 1 j 0 e; simp (disch := bd) only [C.GV]; /-> j : ℕ;  j_ : j < 5;  e : ℕ;  e_ : e < M  ⊢ C.Γ (5 * e + j) 0 p q * dx y f a r s t K 0 j e = dx y f a r s t K 0 j e * C.Γ (5 * e + j) 0 p q -/ ring
  --> ⊢ ∑ p_1 ∈ range 5, ∑ q_1 ∈ range M, C.V p q p_1 q_1 * dx y f a r s t K 1 p_1 q_1 = ∑ j ∈ range 5, ∑ e ∈ range M, dx y f a r s t K 1 j e * C.Γ (5 * e + j) 1 p q
  · sc j e; rw [C.Vw, C.Gw, C.GV e e_ j j_ q q_ p p_]; /-> j : ℕ;  j_ : j < 5;  e : ℕ;  e_ : e < M  ⊢ C.Γ (5 * e + j) 0 q p * dx y f a r s t K 1 j e = dx y f a r s t K 1 j e * C.Γ (5 * e + j) 0 q p -/ ring
lemma Wp_1 (r s t K p q) {a : ℕ} (a_ : a < M := by bd) (s_ : s < 2) (t_ : t < 2) : Wp y 1 a r s t K p q = Wp y 0 a r s t K p q + pr (In (v0 y a r)) s t K p q := by
  fy0 y
  --> _mt : 5 ≤ MT ∧ MT ≤ M ∧ NT ≤ 64;  _y : y < 3
  by_cases h : p < 5 <;> by_cases k : q < 5 <;> simp [Wp, dx, dd, one, pr, on1, In, h, k]
  --> h : p < 5;  k : q < 5
  --> ⊢ ((if p < M then 2⁻¹ * ca K (2 * q + t) * (ca (fl K (2 * q + t)) (2 * p + s) * v0 y a r (fl (fl K (2 * q + t)) (2 * p + s))) else 0) + if q < M then -(2⁻¹ * ca K (2 * p + s) * (ca (fl K (2 * p + s)) (2 * q + t) * v0 y a r (fl (fl K (2 * p + s)) (2 * q + t)))) else 0) = ca K (2 * q + t) * (ca (fl K (2 * q + t)) (2 * p + s) * v0 y a r (fl (fl K (2 * q + t)) (2 * p + s)))
  rw [if_pos (by omega), if_pos (by omega), fl_c K (i := 2*p+s)]
  --> ⊢ … + -(2⁻¹ * ca K (2 * p + s) * (ca (fl K (2 * p + s)) (2 * q + t) * …)) = ca K (2 * q + t) * (ca (fl K (2 * q + t)) (2 * p + s) * v0 y a r (fl (fl K (2 * q + t)) (2 * p + s)))
  linear_combination -v0 y a r (fl (fl K (2*q+t)) (2*p+s))/2 * ca_c K (i := 2*p+s) (j := 2*q+t)
lemma pr_Ps (r s t K p q) {a : ℕ} (a_ : a < M := by bd) (s_ : s < 2) (t_ : t < 2) : pr (Ps y a r) s t K p q = Wp y 1 a r s t K p q + if p < M then if q < M then (if a = 0 then t2 y s t K p q else 0) else 0 else 0 := by
  fy0 y
  --> _mt : 5 ≤ MT ∧ MT ≤ M ∧ NT ≤ 64;  _y : y < 3
  simp (disch := bd) only [Wp_1]; simp (disch := bd) only [pr, on_Ps]
  by_cases h : p < 5 <;> by_cases k : q < 5 <;> by_cases h' : p < M <;> by_cases k' : q < M <;> try omega
  --> h : p < 5;  k : q < 5;  h' : p < M;  k' : q < M  ⊢ (long)
  all_goals try rw [t2_0 s t K]
  all_goals simp [Wp, dx, dd, one, on1, In, h, k, h', k']
  --> h : ¬p < 5;  k : ¬q < 5  ⊢ Ps y a r [(p, s), (q, t)] K = if a = 0 then t2 y s t K p q else 0
  all_goals unfold Ps; split_ifs <;> simp [sh, Ph, h', k']
lemma Ff_Ps (r K) {a s t p q : ℕ} (a_ : a < M := by bd) (s_ : s < 2 := by bd) (t_ : t < 2 := by bd) (p_ : p < C.n := by bd) (q_ : q < C.n := by bd) : Ff C (Ps y a r) s t K p q = LD C 1 a r s t K p q + if a = 0 then ∑ w ∈ Finset.range (nb y), CB y s t K w * C.Γ (5*M+w) 0 p q else 0 := by
  simp (disch := bd) only [Ff, pr_Ps, mul_add, sum_add_distrib, LD_eq, cut2 C.mn C.mn]; cgr 1; split_ifs
  --> h✝ : a = 0  ⊢ ∑ x ∈ range M, ∑ x_1 ∈ range M, C.V p q x x_1 * t2 y s t K x x_1 = …
  · simp only [t2_eq]; out; pl 2 w; rw [← C.GU w w_ p p_ q q_]; out; sc e f; /-> w : ℕ;  w_ : w < nb y;  e : ℕ;  e_ : e < M;  f : ℕ;  f_ : f < M  ⊢ C.V p q e f * (CB y s t K w * ub y w e f) = CB y s t K w * (C.V p q e f * ub y w e f) -/ ring
  --> h✝ : ¬a = 0  ⊢ ∑ x ∈ range M, ∑ x_1 ∈ range M, C.V p q x x_1 * 0 = 0
  · simp
lemma LD_1 (r K) {a s t p q : ℕ} (a_ : a < M := by bd) (s_ : s < 2 := by bd) (t_ : t < 2 := by bd) (p_ : p < C.n := by bd) (q_ : q < C.n := by bd) : LD C 1 a r s t K p q = LD C 0 a r s t K p q + Ff C (In (v0 y a r)) s t K p q := by
  rw [← LD_eq C 1 a r s t K]; /-> ⊢ ∑ p' ∈ range C.n, ∑ q' ∈ range C.n, C.V p q p' q' * Wp y 1 a r s t K p' q' = … -/ simp (disch := bd) only [Wp_1, mul_add, sum_add_distrib, LD_eq, Ff]
lemma PP_G {g p q : ℕ} (g_ : g < nG y := by bd) (p_ : p < M := by bd) (q_ : q < M := by bd) : PP y g p q = C.Γ g 0 p q := by rw [← C.GP g g_ 0 (by omega) p p_ q q_, Fa.pX, Fa.pp, if_pos rfl]
lemma FF_eq (r K) {a s t p q : ℕ} (a_ : a < M := by bd) (s_ : s < 2 := by bd) (t_ : t < 2 := by bd) (p_ : p < M := by bd) (q_ : q < M := by bd) : FF y a r s t K p q = Ff C (Ps y a r) s t K p q := by
  cx0 C; have := nG5 (y := y)
  --> _mn : M ≤ C.n;  _mt : 5 ≤ MT ∧ MT ≤ M ∧ NT ≤ 64;  _y : y < 3
  --> this : 5 * M ≤ nF y ∧ nF y = 5 * M + nb y ∧ nG y = nF y + 2 * nc y
  simp (disch := bd) only [Ff_Ps, FF, FU_eq, LD]; cgr 1
  --> ⊢ ∑ x ∈ range 2, ∑ j ∈ range 5, ∑ e ∈ range M, dx y 1 a r s t K x j e * PX y (5 * e + j) x p q = ∑ x ∈ range 2, ∑ j ∈ range 5, ∑ e ∈ range M, dx y 1 a r s t K x j e * C.Γ (5 * e + j) x p q
  · sc x j e; /-> x : ℕ;  x_ : x < 2;  j : ℕ;  j_ : j < 5;  e : ℕ;  e_ : e < M  ⊢ dx y 1 a r s t K x j e * PX y (5 * e + j) x p q = dx y 1 a r s t K x j e * C.Γ (5 * e + j) x p q -/ simp (disch := bd) only [C.GP]
  --> ⊢ (if a = 0 then ∑ w ∈ range (nb y), if CZ y s t K w = 0 then 0 else CB y s t K w * PP y (5 * M + w) p q else 0) = if a = 0 then ∑ w ∈ range (nb y), CB y s t K w * C.Γ (5 * M + w) 0 p q else 0
  · split_ifs; swap; /-> h✝ : ¬a = 0  ⊢ 0 = 0 -/ rfl
    --> h✝ : a = 0  ⊢ (∑ w ∈ range (nb y), …) = …
    sc w; simp (disch := bd) only [ap% PP_G C]; /-> w : ℕ;  w_ : w < nb y  ⊢ (if CZ y s t K w = 0 then 0 else CB y s t K w * C.Γ (5 * M + w) 0 p q) = CB y s t K w * C.Γ (5 * M + w) 0 p q -/ exact ifz fun h => by rw [CZ0 h, zero_mul]
lemma GG_eq (r s K) {a b : ℕ} (a_ : a < M := by bd) (b_ : b < M := by bd) : GG y a r b s K = Gf C (Ps y a r) b s K := by
  rw [GG, ifz, hblk fun e => one y a r e s K]
  --> ⊢ ∑ e ∈ range M, hh y b e * one y a r e s K = Gf C (Ps y a r) b s K
  · simp (disch := bd) only [Gf, on_Ps, mul_ite, mul_zero, cut C.mn]; sc e; /-> e : ℕ;  e_ : e < M  ⊢ hh y b e * one y a r e s K = C.h b e * one y a r e s K -/ simp (disch := bd) only [C.hh]
  --> ⊢ onez y (ab a) r s K (oa b) = 0 → ∑ n ∈ range (na (oa b)), hh y b (pix (oa b) n) * one y a r (pix (oa b) n) s K = 0
  · intro h; sc n; obtain ⟨k, l⟩ := Fa.px y _ (Fa.oa y b b_) n n_
    --> h : onez y (ab a) r s K (oa b) = 0;  n : ℕ;  n_ : n < na (oa b);  k : pix (oa b) n < M
    --> l : oa (pix (oa b) n) = oa b
    rw [← l] at h; /-> h : onez y (ab a) r s K (oa (pix (oa b) n)) = 0 -/ rw [onez0 h, mul_zero]
lemma cdz (K i) (x : ℝ) : (if cz (fl K i) i = 0 then 0 else cd K i * x) = cd K i * x := ifz fun h => by rw [cd, ca0 h, zero_mul]
lemma r0_eq (r K) {a : ℕ} (a_ : a < M := by bd) : r0 y a r K = R0 C (Ps y a r) K := by
  cx0 C
  --> _mn : M ≤ C.n;  _mt : 5 ≤ MT ∧ MT ≤ M ∧ NT ≤ 64;  _y : y < 3
  simp only [r0, R0, cdz]; sc i s; simp (disch := bd) only [ap% GG_eq C]; cgr 3; sc j t
  --> i : ℕ;  i_ : i < 5;  s : ℕ;  s_ : s < 2;  j : ℕ;  j_ : j < 5;  t : ℕ;  t_ : t < 2
  --> ⊢ (if dxa y (ab a) r s t (fl (fl K (2 * i + s)) (2 * j + t)) = 0 ∧ 0 < a then 0 else cd (fl K (2 * i + s)) (2 * j + t) * FF y a r s t (fl (fl K (2 * i + s)) (2 * j + t)) i j) = cd (fl K (2 * i + s)) (2 * j + t) * Ff C (Ps y a r) s t (fl (fl K (2 * i + s)) (2 * j + t)) i j
  rw [ifz]; /-> ⊢ cd (fl K (2 * i + s)) (2 * j + t) * FF y a r s t (fl (fl K (2 * i + s)) (2 * j + t)) i j = cd (fl K (2 * i + s)) (2 * j + t) * Ff C (Ps y a r) s t (fl (fl K (2 * i + s)) (2 * j + t)) i j -/ simp (disch := bd) only [ap% FF_eq C]
  --> ⊢ dxa y (ab a) r s t (fl (fl K (2 * i + s)) (2 * j + t)) = 0 ∧ 0 < a → cd (fl K (2 * i + s)) (2 * j + t) * FF y a r s t (fl (fl K (2 * i + s)) (2 * j + t)) i j = 0
  rintro ⟨h, k⟩; apply mul_eq_zero_of_right; simp (disch := bd) only [FF, if_neg k.ne', add_zero, FU_eq]; sc x j e; /-> j_✝ : j✝ < 5;  h : dxa y (ab a) r s t (fl (fl K (2 * i + s)) (2 * j✝ + t)) = 0;  k : 0 < a;  x : ℕ;  x_ : x < 2;  e : ℕ;  e_ : e < M  ⊢ dx y 1 a r s t (fl (fl K (2 * i + s)) (2 * j✝ + t)) x j e * PX y (5 * e + j) x i j✝ = 0 -/ rw [dxa0 h _, zero_mul]
lemma rV_eq (r K) {a b s : ℕ} (a_ : a < M := by bd) (b_ : b < M := by bd) (s_ : s < 2 := by bd) : rV y a r b s K = RV C (Ps y a r) b s K := by
  cx0 C
  --> _mn : M ≤ C.n;  _mt : 5 ≤ MT ∧ MT ≤ M ∧ NT ≤ 64;  _y : y < 3
  simp only [rV, RV, cdz]; cgr 1; sc k t; /-> k : ℕ;  k_ : k < 5;  t : ℕ;  t_ : t < 2  ⊢ cd K (2 * k + t) * FF y a r t s (fl K (2 * k + t)) k b = cd K (2 * k + t) * Ff C (Ps y a r) t s (fl K (2 * k + t)) k b -/ simp (disch := bd) only [ap% FF_eq C]
lemma Ps_z (r) {a} (h : ¬a < M) : Ps y a r = 0 := by
  fy0 y
  --> _mt : 5 ≤ MT ∧ MT ≤ M ∧ NT ≤ 64;  _y : y < 3
  ext (_|⟨x,_|_⟩) K <;> simp [Ps, sh, Ph, h, show a ≠ 0 by omega]
lemma on1_z (p s K) : on1 0 p s K = 0 := by simp [on1]
lemma Gf_z (p s K) : Gf C 0 p s K = 0 := by simp [Gf, on1]
lemma Ff_z (s t K p q) : Ff C 0 s t K p q = 0 := by simp [Ff, pr, on1]
lemma RV_z (p s K) : RV C 0 p s K = 0 := by simp [RV, Ff_z]
lemma R0_z (K) : R0 C 0 K = 0 := by simp [R0, Ff_z, Gf_z]
lemma sG (f : Ar) : ∑ g ∈ Finset.range (nG y), ∑ x ∈ Finset.range 2, f g x = (∑ x ∈ Finset.range 2, ∑ j ∈ Finset.range 5, ∑ e ∈ Finset.range M, f (5*e+j) x) + (∑ w ∈ Finset.range (nb y), ∑ x ∈ Finset.range 2, f (5*M+w) x) + ∑ z ∈ Finset.range 2, ∑ k ∈ Finset.range (nc y), ∑ x ∈ Finset.range 2, f (nF y+2*k+z) x := by
  obtain ⟨-, a, b⟩ := nG5 (y := y)
  --> a : nF y = 5 * M + nb y;  b : nG y = nF y + 2 * nc y
  rw [b, sum_range_add]; cgr 1
  --> ⊢ ∑ x ∈ range (nF y), ∑ x_1 ∈ range 2, f x x_1 = …
  · rw [a, sum_range_add, sum_blk]; cgr 1; pl 2 x 1 j 0 e; /-> x : ℕ;  x_ : x < 2;  j : ℕ;  j_ : j < 5;  e : ℕ;  e_ : e < M  ⊢ f (5 * e + j) x = f (5 * e + j) x -/ rfl
  --> ⊢ ∑ x ∈ range (2 * nc y), ∑ x_1 ∈ range 2, f (nF y + x) x_1 = …
  · rw [sum_blk]; pl 1 z 0 k 0 x; /-> z : ℕ;  z_ : z < 2;  k : ℕ;  k_ : k < nc y;  x : ℕ;  x_ : x < 2  ⊢ f (nF y + (2 * k + z)) x = f (nF y + 2 * k + z) x -/ rw [add_assoc]
def cD (y : ℕ) (f : ℕ) (a r s t K : ℕ) : Ar := fun g x => if g < 5*M then dx y f a r s t K x (g%5) (g/5) else 0
lemma dm5 (e) {j : ℕ} (j_ : j < 5 := by bd) : (5*e+j)/5 = e ∧ (5*e+j)%5 = j := by omega
lemma sD (f a r s t K) (T : Ar) : ∑ g ∈ Finset.range (nG y), ∑ x ∈ Finset.range 2, cD y f a r s t K g x * T g x = ∑ x ∈ Finset.range 2, ∑ j ∈ Finset.range 5, ∑ e ∈ Finset.range M, dx y f a r s t K x j e * T (5*e+j) x := by
  have := nG5 (y := y)
  --> this : 5 * M ≤ nF y ∧ nF y = 5 * M + nb y ∧ nG y = nF y + 2 * nc y
  rw [sG]; simp (disch := bd) only [cD, if_neg, zero_mul, sum_const_zero, add_zero]; sc x j e; /-> x : ℕ;  x_ : x < 2;  j : ℕ;  j_ : j < 5;  e : ℕ;  e_ : e < M  ⊢ (if 5 * e + j < 5 * M then dx y f a r s t K x ((5 * e + j) % 5) ((5 * e + j) / 5) else 0) * T (5 * e + j) x = … -/ rw [if_pos (by omega), (dm5 e).1, (dm5 e).2]
lemma L_D (f a r s t K p q) : C.L (cD y f a r s t K) p q = LD C f a r s t K p q := sD ..
lemma qf_eq (q r s t K) {a : ℕ} (a_ : a < M := by bd) : qf y q a r s t K = Bl y (TQ y q) (cD y q a r s t K) (cD y q a r s t K) := by
  simp only [Bl, sD, qf]
  --> ⊢ (if dxa y (ab a) r s t K = 0 then 0 else qf1 y q a r s t K) = ∑ x ∈ range 2, ∑ j ∈ range 5, ∑ e ∈ range M, dx y q a r s t K x j e * ∑ x_1 ∈ range 2, ∑ j_1 ∈ range 5, ∑ e_1 ∈ range M, dx y q a r s t K x_1 j_1 e_1 * TQ y q (5 * e + j) x (5 * e_1 + j_1) x_1
  refine ife (fun h => by sc x j e; rw [dxa0 h _, zero_mul]) ?_
  --> ⊢ qf1 y q a r s t K = …
  have k (x j e) (e_ : e < M) : (if dxz y (ab a) r s t K x j (oa e) = 0 then 0 else dx y q a r s t K x j e) = dx y q a r s t K x j e := ifz fun h => dxz0 h _
  simp only [qf1_old, rd_eq]; sc x j e; rw [k x j e e_]
  --> x : ℕ;  x_ : x < 2;  j : ℕ;  j_ : j < 5;  e : ℕ;  e_ : e < M
  --> ⊢ (if dxz y (ab a) r s t K x j (oa e) = 0 then 0 else dx y q a r s t K x j e * ∑ x_1 ∈ range 2, ∑ x_2 ∈ range 5, ∑ x_3 ∈ range 64, if dxz y (ab a) r s t K x_1 x_2 x_3 = 0 then 0 else ∑ x_4 ∈ range (na x_3), (if dxz y (ab a) r s t K x_1 x_2 (oa (pix x_3 x_4)) = 0 then 0 else dx y q a r s t K x_1 x_2 (pix x_3 x_4)) * TQ y q (5 * e + j) x (5 * pix x_3 x_4 + x_2) x_1) = …
  refine ife (fun h => by rw [dxz0 h _, zero_mul]) ?_
  --> ⊢ (dx y q a r s t K x j e * …) = …
  cgr 1; sc z i
  --> z : ℕ;  z_ : z < 2;  i : ℕ;  i_ : i < 5
  --> ⊢ (∑ x_1 ∈ range 64, if dxz y (ab a) r s t K z i x_1 = 0 then 0 else ∑ x_2 ∈ range (na x_1), (if dxz y (ab a) r s t K z i (oa (pix x_1 x_2)) = 0 then 0 else dx y q a r s t K z i (pix x_1 x_2)) * TQ y q (5 * e + j) x (5 * pix x_1 x_2 + i) z) = ∑ e_1 ∈ range M, dx y q a r s t K z i e_1 * TQ y q (5 * e + j) x (5 * e_1 + i) z
  refine blk y _ _ fun A A_ => ife (fun h => ?_) ?_
  --> A : ℕ;  A_ : A < 64;  h : dxz y (ab a) r s t K z i A = 0
  --> ⊢ ∑ n ∈ range (na A), dx y q a r s t K z i (pix A n) * TQ y q (5 * e + j) x (5 * pix A n + i) z = 0
  all_goals sc n; obtain ⟨m, l⟩ := Fa.px y A A_ n n_
  --> n : ℕ;  n_ : n < na A;  m : pix A n < M;  l : oa (pix A n) = A
  · rw [← l] at h; /-> h : dxz y (ab a) r s t K z i (oa (pix A n)) = 0 -/ rw [dxz0 h _, zero_mul]
  --> n : ℕ;  n_ : n < na A;  m : pix A n < M;  l : oa (pix A n) = A
  --> ⊢ (if dxz y (ab a) r s t K z i (oa (pix A n)) = 0 then 0 else dx y q a r s t K z i (pix A n)) * … = dx y q a r s t K z i (pix A n) * TQ y q (5 * e + j) x (5 * pix A n + i) z
  · rw [k _ _ _ m]
lemma L_0 (K) {s t p q : ℕ} (s_ : s < 2 := by bd) (t_ : t < 2 := by bd) (p_ : p < C.n := by bd) (q_ : q < C.n := by bd) : C.L (cx y s t K 0) p q = Ff C (Ph y) s t K p q := by
  cx0 C; have := nG5 (y := y)
  --> _mn : M ≤ C.n;  _mt : 5 ≤ MT ∧ MT ≤ M ∧ NT ≤ 64;  _y : y < 3
  --> this : 5 * M ≤ nF y ∧ nF y = 5 * M + nb y ∧ nG y = nF y + 2 * nc y
  refine Eq.trans ?_ (Ff_Ps C 0 K (a := 0)).symm
  --> ⊢ C.L (cx y s t K 0) p q = LD C 1 0 0 s t K p q + if 0 = 0 then ∑ w ∈ range (nb y), CB y s t K w * C.Γ (5 * M + w) 0 p q else 0
  rw [Ctx0.L, sG]; simp (disch := bd) only [cx, if_neg, if_true, zero_mul, sum_const_zero, add_zero, LD]; cgr 1
  --> ⊢ ∑ x ∈ range 2, ∑ x_1 ∈ range 5, ∑ x_2 ∈ range M, (if 5 * x_2 + x_1 < nF y then if 5 * x_2 + x_1 < 5 * M then dx y 1 0 0 s t K x ((5 * x_2 + x_1) % 5) ((5 * x_2 + x_1) / 5) else if x = 0 then CB y s t K (5 * x_2 + x_1 - 5 * M) else 0 else 0) * C.Γ (5 * x_2 + x_1) x p q = ∑ x ∈ range 2, ∑ j ∈ range 5, ∑ e ∈ range M, dx y 1 0 0 s t K x j e * C.Γ (5 * e + j) x p q
  · sc x j e; /-> x : ℕ;  x_ : x < 2;  j : ℕ;  j_ : j < 5;  e : ℕ;  e_ : e < M  ⊢ (if 5 * e + j < nF y then if 5 * e + j < 5 * M then dx y 1 0 0 s t K x ((5 * e + j) % 5) ((5 * e + j) / 5) else if x = 0 then CB y s t K (5 * e + j - 5 * M) else 0 else 0) * C.Γ (5 * e + j) x p q = … -/ rw [if_pos (by omega), if_pos (by omega), (dm5 e).1, (dm5 e).2]
  --> ⊢ ∑ x ∈ range (nb y), ∑ x_1 ∈ range 2, (if 5 * M + x < nF y then if x_1 = 0 then CB y s t K (5 * M + x - 5 * M) else 0 else 0) * C.Γ (5 * M + x) x_1 p q = …
  · sc w; /-> w : ℕ;  w_ : w < nb y  ⊢ ∑ x ∈ range 2, (if 5 * M + w < nF y then if x = 0 then CB y s t K (5 * M + w - 5 * M) else 0 else 0) * C.Γ (5 * M + w) x p q = … -/ simp [show 5*M+w < nF y by omega]
lemma sU (s t K) {z : ℕ} (z_ : z < 2 := by bd) (T : Ar) : ∑ g ∈ Finset.range (nG y), ∑ x ∈ Finset.range 2, cx y s t K (z+1) g x * T g x = ∑ k ∈ Finset.range (nc y), ∑ x ∈ Finset.range 2, cux y s t K k x * T (nF y+2*k+z) x := by
  have := nG5 (y := y)
  --> this : 5 * M ≤ nF y ∧ nF y = 5 * M + nb y ∧ nG y = nF y + 2 * nc y
  rw [sG, sum_eq_zero, sum_eq_zero (s := range (nb y)), zero_add, zero_add, sum_eq_single_of_mem z (mem_range.2 z_)]
  --> ⊢ ∑ k ∈ range (nc y), ∑ x ∈ range 2, cx y s t K (z + 1) (nF y + 2 * k + z) x * T (nF y + 2 * k + z) x = …
  · sc k x; rw [cx, if_neg (by omega), if_pos (by omega)]; cgr 2; /-> k : ℕ;  k_ : k < nc y;  x : ℕ;  x_ : x < 2  ⊢ (nF y + 2 * k + z - nF y) / 2 = k -/ omega
  --> ⊢ ∀ b ∈ range 2, b ≠ z → ∑ k ∈ range (nc y), ∑ x ∈ range 2, cx y s t K (z + 1) (nF y + 2 * k + b) x * T (nF y + 2 * k + b) x = 0
  · intro w w_ h; rw [mem_range] at w_; sc k x; /-> w : ℕ;  w_ : w < 2;  h : w ≠ z;  k : ℕ;  k_ : k < nc y;  x : ℕ;  x_ : x < 2  ⊢ cx y s t K (z + 1) (nF y + 2 * k + w) x * T (nF y + 2 * k + w) x = 0 -/ rw [cx, if_neg (by omega), if_neg (by omega), zero_mul]
  --> ⊢ ∀ x ∈ range (nb y), ∑ x_1 ∈ range 2, cx y s t K (z + 1) (5 * M + x) x_1 * T (5 * M + x) x_1 = 0
  · intro w w_; rw [mem_range] at w_; sc x; /-> w : ℕ;  w_ : w < nb y;  x : ℕ;  x_ : x < 2  ⊢ cx y s t K (z + 1) (5 * M + w) x * T (5 * M + w) x = 0 -/ rw [cx, if_pos (by omega), if_neg (by omega), zero_mul]
  --> ⊢ ∀ x ∈ range 2, ∑ j ∈ range 5, ∑ e ∈ range M, cx y s t K (z + 1) (5 * e + j) x * T (5 * e + j) x = 0
  · intro x _; sc j e; /-> x : ℕ;  a✝ : x ∈ range 2;  j : ℕ;  j_ : j < 5;  e : ℕ;  e_ : e < M -/ rw [cx, if_pos (by omega), if_neg (by omega), zero_mul]
lemma UU_eq (s t K) {z p q : ℕ} (z_ : z < 2 := by bd) (p_ : p < M := by bd) (q_ : q < M := by bd) : UU y s t K z p q = C.L (cx y s t K (z+1)) p q := by
  have := nG5 (y := y)
  --> this : 5 * M ≤ nF y ∧ nF y = 5 * M + nb y ∧ nG y = nF y + 2 * nc y
  simp (disch := bd) only [Ctx0.L, sU, UU]; sc k x; simp (disch := bd) only [C.GP]; /-> k : ℕ;  k_ : k < nc y;  x : ℕ;  x_ : x < 2  ⊢ (if cux y s t K k x = 0 then 0 else cux y s t K k x * C.Γ (nF y + 2 * k + z) x p q) = cux y s t K k x * C.Γ (nF y + 2 * k + z) x p q -/ exact ifz fun h => by rw [h, zero_mul]
lemma cxa0 {s t K} (h : cxa y s t K = 0) {u g x : ℕ} (u_ : u < 3 := by bd) (g_ : g < nG y := by bd) (x_ : x < 2 := by bd) : cx y s t K u g x = 0 := nz0.1 (sz (sz (sz h u) g) x)
lemma ifm (a b : ℝ) {d : Decidable (a = 0)} : (@ite _ (a = 0) d 0 (a*b)) = a*b := by split_ifs with h <;> simp [h]
lemma gb_eq (s t K q v) {u : ℕ} (u_ : u < 3 := by bd) : gb y s t K q u v = Bl y (fun g x h z => if q < 2 then TQ y q g x h z else TQ y 1 g (1-x) h (1-z)) (cx y s t K u) (cx y s t K v) := by
  simp only [gb, gbf_old, ifm, Bl]; refine ifz fun h => ?_; sc g x; /-> h : cxa y s t K = 0;  g : ℕ;  g_ : g < nG y;  x : ℕ;  x_ : x < 2  ⊢ (cx y s t K u g x * ∑ x_1 ∈ range (nG y), ∑ x_2 ∈ range 2, cx y s t K v x_1 x_2 * if q < 2 then TQ y q g x x_1 x_2 else TQ y 1 g (1 - x) x_1 (1 - x_2)) = 0 -/ rw [cxa0 h, zero_mul]
end MB
end
end

-- Module M4
section
noncomputable section
namespace MB
open Finset Numerics
set_option maxHeartbeats 600000
variable {y : ℕ} [Fa y] (C : Ctx y)
def Ex (n : ℕ) := Ico 5 n ×ˢ range 2
lemma sEx (f : ℕ × ℕ → ℝ) : ∑ x ∈ Ex C.n, f x = ∑ s ∈ Finset.range 2, ∑ a ∈ Finset.Ico 5 C.n, f (a,s) := sum_product_right ..
lemma mEx {n x} (h : x ∈ Ex n) : 5 ≤ x.1 ∧ x.1 < n ∧ x.2 < 2 := by simpa only [Ex, mem_product, mem_Ico, mem_range, and_assoc] using h
def SL (n : ℕ) : ℕ → (List (ℕ × ℕ) → ℝ) → ℝ | 0, f => f [] | k+1, f => SL n k fun l => ∑ x ∈ Ex n, f (l ++ [x])
lemma SL_le {n k f g} (h : ∀ l : List (ℕ × ℕ), l.length = k → (∀ x ∈ l, x.2 < 2) → f l ≤ g l) : SL n k f ≤ SL n k g := by
  induction k generalizing f g with
  --> h : ∀ (l : List (ℕ × ℕ)), l.length = 0 → (∀ x ∈ l, x.2 < 2) → f l ≤ g l  ⊢ SL n 0 f ≤ SL n 0 g
  | zero => exact h [] rfl (by simp)
  --> i : ∀ {f g : List (ℕ × ℕ) → ℝ}, (∀ (l : List (ℕ × ℕ)), l.length = k → (∀ x ∈ l, x.2 < 2) → f l ≤ g l) → SL n k f ≤ SL n k g
  --> h : ∀ (l : List (ℕ × ℕ)), l.length = k + 1 → (∀ x ∈ l, x.2 < 2) → f l ≤ g l
  --> ⊢ SL n (k + 1) f ≤ SL n (k + 1) g
  | succ k i => exact i fun l a b => sum_le_sum fun x m => h _ (by simp [a]) (List.forall_mem_append.2 ⟨b, List.forall_mem_singleton.2 (mEx m).2.2⟩)
lemma SL_c {n k f g} (h : ∀ l : List (ℕ × ℕ), l.length = k → (∀ x ∈ l, x.2 < 2) → f l = g l) : SL n k f = SL n k g :=
  (SL_le fun l a b => (h l a b).le).antisymm (SL_le fun l a b => (h l a b).ge)
lemma SL_a (n k) (f g : _ → ℝ) : SL n k (fun l => f l + g l) = SL n k f + SL n k g := by
  induction k generalizing f g <;> simp only [SL, sum_add_distrib, *]
lemma SL_m (n k c) (f : _ → ℝ) : SL n k (fun l => c * f l) = c * SL n k f := by
  induction k generalizing f <;> simp only [SL, ← mul_sum, *]
lemma SL_b (n k) (f g : _ → ℝ) : SL n k (fun l => f l - g l) = SL n k f - SL n k g := by
  induction k generalizing f g <;> simp only [SL, sum_sub_distrib, *]
lemma SL_0 (n k) : SL n k (fun _ => 0) = 0 := by simpa using SL_m n k 0 0
def hQ (v : ℕ → ℝ) := ∑ a ∈ Finset.Ico 5 C.n, v a * ∑ b ∈ Finset.Ico 5 C.n, C.h a b * v b
lemma pp0 (y) [Fa y] (i) (h : i < 16 := by bd) : 0 < par y i := lt_of_lt_of_le (by norm_num) ((Fa.F y).2.2.2.2.2.2.1 y (Y3 y) i h)
lemma MQ_d (d v : ℕ → ℝ) : MQ (fun A B => if A = B then d A else 0) v v = ∑ K ∈ Finset.range 1024, d K * v K^2 := by
  unfold MQ; sc A; simp only [mul_ite, ite_mul, mul_zero, zero_mul, sum_ite_eq, mem_range, A_, if_true]; /-> A : ℕ;  A_ : A < 1024  ⊢ v A * d A * v A = d A * v A ^ 2 -/ ring
lemma MQ_b (T U : Ar) (u v) : MQ (fun A B => T A B - U A B) u v = MQ T u v - MQ U u v := by simp only [MQ, mul_sub, sub_mul, sum_sub_distrib]
lemma MQ_q (T : Ar) (c u v) : MQ (fun A B => T A B / c) u v = MQ T u v / c := by unfold MQ; out; sc A B; /-> A : ℕ;  A_ : A < 1024;  B : ℕ;  B_ : B < 1024  ⊢ u A * (T A B / c) * v B = u A * T A B * v B / c -/ ring
lemma MC (y) [Fa y] (v c) (h : c < 3 := by bd) : 0 ≤ MQ (fun A B => MatC y c A B) v v := by
  fy0 y
  --> _mt : 5 ≤ MT ∧ MT ≤ M ∧ NT ≤ 64;  _y : y < 3
  have := (Fa.F y).2.2.2.2.2.2.2.2.2.2.1 (3*y+c) (by omega) v
  rwa [show (3*y+c)/3 = y by omega, show (3*y+c)%3 = c by omega] at this
lemma baz (f : St) (v s t K) : 2 * ((∑ i ∈ Finset.range 5, ∑ j ∈ Finset.range 5, pr f s t K i j * Ff C (In v) s t K i j) + ∑ b ∈ Finset.Ico 5 MT, ∑ k ∈ Finset.range 5, (pr f s t K k b * Ff C (In v) s t K k b + pr f s t K b k * Ff C (In v) s t K b k)) - (∑ w ∈ Finset.range 25, ∑ u ∈ Finset.range 25, P2 v s t K w * P2 v s t K u * BZ y w u) ≤ ∑ p ∈ Finset.range C.n, ∑ q ∈ Finset.range C.n, pr f s t K p q * Ff C f s t K p q := by
  cx0 C
  --> _mn : M ≤ C.n;  _mt : 5 ≤ MT ∧ MT ≤ M ∧ NT ≤ 64;  _y : y < 3
  refine le_of_eq_of_le ?_ (C.Vb (pr f s t K) fun x j e => ∑ w ∈ Finset.range 25, bz y w x j e * P2 v s t K w)
  --> ⊢ … = (2 * ∑ x ∈ range 2, ∑ j ∈ range 5, ∑ e ∈ range MT, (∑ w ∈ range 25, bz y w x j e * P2 v s t K w) * if x = 0 then pr f s t K e j else pr f s t K j e) - ∑ x ∈ range 2, ∑ j ∈ range 5, ∑ e ∈ range MT, (∑ w ∈ range 25, bz y w x j e * P2 v s t K w) * ∑ z ∈ range 2, ∑ i ∈ range 5, ∑ f ∈ range MT, (∑ w ∈ range 25, bz y w z i f * P2 v s t K w) * Gram0 y 3 (5 * e + j) x (5 * f + i) z
  cgr 1
  --> ⊢ 2 * (∑ i ∈ range 5, ∑ j ∈ range 5, pr f s t K i j * Ff C (In v) s t K i j + ∑ b ∈ Ico 5 MT, ∑ k ∈ range 5, (pr f s t K k b * Ff C (In v) s t K k b + pr f s t K b k * Ff C (In v) s t K b k)) = 2 * ∑ x ∈ range 2, ∑ j ∈ range 5, ∑ e ∈ range MT, (∑ w ∈ range 25, bz y w x j e * P2 v s t K w) * if x = 0 then pr f s t K e j else pr f s t K j e
  · cgr 1; symm
    --> ⊢ (∑ x ∈ range 2, …) = ∑ i ∈ range 5, ∑ j ∈ range 5, pr f s t K i j * Ff C (In v) s t K i j + ∑ b ∈ Ico 5 MT, ∑ k ∈ range 5, (pr f s t K k b * Ff C (In v) s t K k b + pr f s t K b k * Ff C (In v) s t K b k)
    trans ∑ e ∈ Finset.range MT, ∑ j ∈ Finset.range 5, (pr f s t K e j * Ff C (In v) s t K e j + if e < 5 then 0 else pr f s t K j e * Ff C (In v) s t K j e)
    --> ⊢ … = ∑ e ∈ range MT, ∑ j ∈ range 5, (pr f s t K e j * Ff C (In v) s t K e j + if e < 5 then 0 else pr f s t K j e * Ff C (In v) s t K j e)
    · pl 2 e 1 j; simp (disch := bd) only [s2, bz, if_true, one_ne_zero, if_false, Ff_In]; cgr 1
      --> e : ℕ;  e_ : e < MT;  j : ℕ;  j_ : j < 5
      --> ⊢ (∑ x ∈ range 25, vv y e j x * P2 v s t K x) * pr f s t K e j = pr f s t K e j * ∑ w ∈ range 25, C.Γ w 0 e j * P2 v s t K w
      · rw [mul_comm]; cgr 1; sc w; /-> w : ℕ;  w_ : w < 25  ⊢ vv y e j w * P2 v s t K w = C.Γ w 0 e j * P2 v s t K w -/ simp (disch := bd) only [ap% vv_eq C]
      --> e : ℕ;  e_ : e < MT;  j : ℕ;  j_ : j < 5
      --> ⊢ (∑ x ∈ range 25, (if e < 5 then 0 else vv y j e x) * P2 v s t K x) * pr f s t K j e = if e < 5 then 0 else pr f s t K j e * ∑ w ∈ range 25, C.Γ w 0 j e * P2 v s t K w
      · split_ifs; simp; rw [mul_comm]; cgr 1; sc w; /-> h✝ : ¬e < 5;  w : ℕ;  w_ : w < 25  ⊢ vv y j e w * P2 v s t K w = C.Γ w 0 j e * P2 v s t K w -/ simp (disch := bd) only [ap% vv_eq C]
    --> ⊢ ∑ e ∈ range MT, ∑ j ∈ range 5, (pr f s t K e j * Ff C (In v) s t K e j + if e < 5 then 0 else pr f s t K j e * Ff C (In v) s t K j e) = …
    · simp only [sum_add_distrib, sum_ite_irrel, sum_const_zero, s5]; rw [spl (Fa.mt y).1]; ring
  --> ⊢ ∑ w ∈ range 25, ∑ u ∈ range 25, P2 v s t K w * P2 v s t K u * BZ y w u = ∑ x ∈ range 2, ∑ j ∈ range 5, ∑ e ∈ range MT, (∑ w ∈ range 25, bz y w x j e * P2 v s t K w) * ∑ z ∈ range 2, ∑ i ∈ range 5, ∑ f ∈ range MT, (∑ w ∈ range 25, bz y w z i f * P2 v s t K w) * Gram0 y 3 (5 * e + j) x (5 * f + i) z
  · have k {w x j e} (h : GX y w x (oa e) (oa j) = 0) : bz y w x j e = 0 := by
      unfold GX at h; unfold bz vv; /-> h : (if x = 0 then GM y w (oa e) (oa j) else GM y w (oa j) (oa e)) = 0  ⊢ (if x = 0 then PP y w e j else if e < 5 then 0 else PP y w j e) = 0 -/ split_ifs at h ⊢ <;> first | rfl | exact PP0 h
    have this (w u) : BZ y w u = ∑ x ∈ Finset.range 2, ∑ j ∈ Finset.range 5, ∑ e ∈ Finset.range MT, bz y w x j e * ∑ z ∈ Finset.range 2, ∑ i ∈ Finset.range 5, ∑ f ∈ Finset.range MT, bz y u z i f * Gram0 y 3 (5*e+j) x (5*f+i) z := by
      unfold BZ; sc x j e; refine ife (fun h => by rw [k h, zero_mul]) ?_
      --> x : ℕ;  x_ : x < 2;  j : ℕ;  j_ : j < 5;  e : ℕ;  e_ : e < MT
      --> ⊢ (bz y w x j e * ∑ z ∈ range 2, ∑ i ∈ range 5, ∑ f ∈ range MT, if GX y u z (oa f) (oa i) = 0 then 0 else …) = bz y w x j e * ∑ z ∈ range 2, ∑ i ∈ range 5, ∑ f ∈ range MT, bz y u z i f * Gram0 y 3 (5 * e + j) x (5 * f + i) z
      cgr 1; sc z i f; /-> z : ℕ;  z_ : z < 2;  i : ℕ;  i_ : i < 5;  f : ℕ;  f_ : f < MT  ⊢ (if GX y u z (oa f) (oa i) = 0 then 0 else …) = … -/ exact ifz fun h => by rw [k h, zero_mul]
    simp only [this]; conv_lhs => simp only [mul_sum]
    --> ⊢ ∑ x ∈ range 25, ∑ x_1 ∈ range 25, ∑ x_2 ∈ range 2, ∑ x_3 ∈ range 5, ∑ x_4 ∈ range MT, ∑ x_5 ∈ range 2, ∑ x_6 ∈ range 5, ∑ i ∈ range MT, P2 v s t K x * P2 v s t K x_1 * (bz y x x_2 x_3 x_4 * (bz y x_1 x_5 x_6 i * Gram0 y 3 (5 * x_4 + x_3) x_2 (5 * i + x_6) x_5)) = …
    pl 2 x 2 j 2 e; rw [sum_mul]; sc w; out; pl 1 z 1 i 1 f 0 u; /-> x : ℕ;  x_ : x < 2;  j : ℕ;  j_ : j < 5;  e : ℕ;  e_ : e < MT;  w : ℕ;  w_ : w < 25;  z : ℕ;  z_ : z < 2;  i : ℕ;  i_ : i < 5;  f : ℕ;  f_ : f < MT;  u : ℕ;  u_ : u < 25  ⊢ P2 v s t K w * P2 v s t K u * (bz y w x j e * (bz y u z i f * …)) = bz y w x j e * P2 v s t K w * (bz y u z i f * P2 v s t K u * Gram0 y 3 (5 * e + j) x (5 * f + i) z) -/ ring
lemma loc_ge {f} (h : As f) : (∑ K ∈ Finset.range 1024, eK y K * f [] K^2) + (∑ s ∈ Finset.range 2, ∑ K ∈ Finset.range 1024, hQ C fun a => f [(a,s)] K) - par y 0 * ∑ s ∈ Finset.range 2, ∑ K ∈ Finset.range 1024, ∑ a ∈ Finset.Ico 5 C.n, f [(a,s)] K^2 ≤ loc C f f := by
  cx0 C
  --> _mn : M ≤ C.n;  _mt : 5 ≤ MT ∧ MT ≤ M ∧ NT ≤ 64;  _y : y < 3
  obtain ⟨v, hv⟩ : ∃ v, f [] = v := ⟨_, rfl⟩
  have a1 : ∑ s ∈ Finset.range 2, ∑ K ∈ Finset.range 1024, ∑ p ∈ Finset.range C.n, on1 f p s K * Gf C f p s K = ∑ s ∈ Finset.range 2, ∑ K ∈ Finset.range 1024, ((∑ i ∈ Finset.range 5, ∑ j ∈ Finset.range 5, Op v s K i * Op v s K j * hh y i j) + 2 * (∑ a ∈ Finset.Ico 5 C.n, f [(a,s)] K * Gf C (In v) a s K) + hQ C fun a => f [(a,s)] K) := by
    sc s K; simp only [Gf_sp C f, hv, mul_add]; rw [sum_add_distrib, spl (n5 C), spl (n5 C), two_mul]; simp only [← add_assoc]
    --> s : ℕ;  s_ : s < 2;  K : ℕ;  K_ : K < 1024
    --> ⊢ ∑ p ∈ range 5, on1 f p s K * Gf C (In v) p s K + ∑ p ∈ Ico 5 C.n, on1 f p s K * Gf C (In v) p s K + ∑ p ∈ range 5, on1 f p s K * ∑ a ∈ Ico 5 C.n, C.h p a * f [(a, s)] K + ∑ p ∈ Ico 5 C.n, on1 f p s K * ∑ a ∈ Ico 5 C.n, C.h p a * f [(a, s)] K = … + … + ∑ a ∈ Ico 5 C.n, f [(a, s)] K * Gf C (In v) a s K + hQ C fun a => f [(a, s)] K
    have b {i} (i_ : i < 5) : on1 f i s K = Op v s K i := by rw [Op1 v s K, on1, if_pos i_, hv]
    have c {a} (h : 5 ≤ a) : on1 f a s K = f [(a,s)] K := if_neg (by omega)
    cgr 1; cgr 1; cgr 1
    --> ⊢ ∑ p ∈ range 5, on1 f p s K * Gf C (In v) p s K = ∑ i ∈ range 5, ∑ j ∈ range 5, Op v s K i * Op v s K j * hh y i j
    · sc i; rw [Gf_In, b i_]; out; sc j; simp (disch := bd) only [C.hh]; /-> i : ℕ;  i_ : i < 5;  j : ℕ;  j_ : j < 5  ⊢ Op v s K i * (C.h i j * Op v s K j) = Op v s K i * Op v s K j * C.h i j -/ ring
    --> ⊢ ∑ p ∈ Ico 5 C.n, on1 f p s K * Gf C (In v) p s K = ∑ a ∈ Ico 5 C.n, f [(a, s)] K * Gf C (In v) a s K
    · sc a; /-> a : ℕ;  a_ : 5 ≤ a ∧ a < C.n  ⊢ on1 f a s K * Gf C (In v) a s K = f [(a, s)] K * Gf C (In v) a s K -/ rw [c a_.1]
    --> ⊢ ∑ p ∈ range 5, on1 f p s K * ∑ a ∈ Ico 5 C.n, C.h p a * f [(a, s)] K = ∑ a ∈ Ico 5 C.n, f [(a, s)] K * Gf C (In v) a s K
    · simp only [Gf_In]; out; pl 1 a 0 i; rw [b i_, C.hs]; /-> a : ℕ;  a_ : 5 ≤ a ∧ a < C.n;  i : ℕ;  i_ : i < 5  ⊢ Op v s K i * (C.h a i * f [(a, s)] K) = f [(a, s)] K * (C.h a i * Op v s K i) -/ ring
    --> ⊢ ∑ p ∈ Ico 5 C.n, on1 f p s K * ∑ a ∈ Ico 5 C.n, C.h p a * f [(a, s)] K = hQ C fun a => f [(a, s)] K
    · unfold hQ; sc a; /-> a : ℕ;  a_ : 5 ≤ a ∧ a < C.n  ⊢ on1 f a s K * ∑ a_1 ∈ Ico 5 C.n, C.h a a_1 * f [(a_1, s)] K = (fun a => f [(a, s)] K) a * ∑ b ∈ Ico 5 C.n, C.h a b * (fun a => f [(a, s)] K) b -/ rw [c a_.1]
  have a2 : ∑ s ∈ Finset.range 2, ∑ t ∈ Finset.range 2, ∑ K ∈ Finset.range 1024, _ ≤ ∑ s ∈ Finset.range 2, ∑ t ∈ Finset.range 2, ∑ K ∈ Finset.range 1024, _ := sum_le_sum fun s _ => sum_le_sum fun t _ => sum_le_sum fun K _ => baz C f v s t K
  have a3 : ∑ s ∈ Finset.range 2, ∑ t ∈ Finset.range 2, ∑ K ∈ Finset.range 1024, ∑ b ∈ Finset.Ico 5 MT, ∑ k ∈ Finset.range 5, (pr f s t K k b * Ff C (In v) s t K k b + pr f s t K b k * Ff C (In v) s t K b k) = 2 * ∑ s ∈ Finset.range 2, ∑ K ∈ Finset.range 1024, ∑ b ∈ Finset.Ico 5 MT, f [(b,s)] K * RV C (In v) b s K := by
    rw [pl2 (a := range 2) (c := range 1024) (b := Ico 5 MT), mul_sum]; pl 3 b; /-> b : ℕ;  b_ : 5 ≤ b ∧ b < MT  ⊢ ∑ i ∈ range 2, ∑ j ∈ range 2, ∑ k ∈ range 1024, ∑ k_1 ∈ range 5, (pr f i j k k_1 b * Ff C (In v) i j k k_1 b + pr f i j k b k_1 * Ff C (In v) i j k b k_1) = 2 * ∑ i ∈ range 2, ∑ j ∈ range 1024, f [(b, i)] j * RV C (In v) b i j -/ exact pr_RV C h (As_In v) b_.1
  have a4 : (∑ s ∈ Finset.range 2, ∑ t ∈ Finset.range 2, ∑ K ∈ Finset.range 1024, ∑ i ∈ Finset.range 5, ∑ j ∈ Finset.range 5, pr f s t K i j * Ff C (In v) s t K i j) - (∑ s ∈ Finset.range 2, ∑ t ∈ Finset.range 2, ∑ K ∈ Finset.range 1024, ∑ w ∈ Finset.range 25, ∑ u ∈ Finset.range 25, P2 v s t K w * P2 v s t K u * BZ y w u)/2 = (∑ s ∈ Finset.range 2, ∑ K ∈ Finset.range 1024, ∑ t ∈ Finset.range 2, ∑ w ∈ Finset.range 25, ∑ u ∈ Finset.range 25, P2 v s t K w * P2 v s t K u * (vv y (w/5) (w%5) u/2)) - MQ (Mat y 1) v v := by
    have this (s t K) : ∑ i ∈ Finset.range 5, ∑ j ∈ Finset.range 5, pr f s t K i j * Ff C (In v) s t K i j = ∑ i ∈ Finset.range 5, ∑ j ∈ Finset.range 5, pr (In v) s t K i j * Ff C (In v) s t K i j := by
      sc i j; /-> i : ℕ;  i_ : i < 5;  j : ℕ;  j_ : j < 5  ⊢ pr f s t K i j * Ff C (In v) s t K i j = pr (In v) s t K i j * Ff C (In v) s t K i j -/ simp only [pr, on1, i_, j_, if_true, hv, In]
    simp only [this, II_eq, MQ1, sum_div]; mg; pl 0 s 1 K 0 t 0 w 0 u; /-> s : ℕ;  s_ : s < 2;  K : ℕ;  K_ : K < 1024;  t : ℕ;  t_ : t < 2;  w : ℕ;  w_ : w < 25;  u : ℕ;  u_ : u < 25  ⊢ P2 v s t K w * P2 v s t K u * vv y (w / 5) (w % 5) u - … / 2 = … - P2 v s t K w * P2 v s t K u * ((BZ y w u - vv y (w / 5) (w % 5) u) / 2) -/ ring
  have a5 : ∑ s ∈ Finset.range 2, ∑ K ∈ Finset.range 1024, -(((∑ a ∈ Finset.Ico 5 MT, R1 C (In v) a s K^2) + ∑ a ∈ Finset.Ico MT C.n, Gf C (In v) a s K^2)/par y 0) ≤ ∑ s ∈ Finset.range 2, ∑ K ∈ Finset.range 1024, (2 * (∑ a ∈ Finset.Ico 5 C.n, f [(a,s)] K * Gf C (In v) a s K) + par y 0 * (∑ a ∈ Finset.Ico 5 C.n, f [(a,s)] K^2) + 2 * ∑ b ∈ Finset.Ico 5 MT, f [(b,s)] K * RV C (In v) b s K) := by
    sc s K; simp only [add_div, neg_add]; out; mg; rw [spI (Fa.mt y).1 (nT C), add_right_comm, ← sum_add_distrib]; apply add_le_add <;> sc a
    --> s : ℕ;  s_ : s < 2;  K : ℕ;  K_ : K < 1024;  a : ℕ;  a_ : 5 ≤ a ∧ a < MT
    --> ⊢ -(R1 C (In v) a s K ^ 2 / par y 0) ≤ 2 * (f [(a, s)] K * Gf C (In v) a s K) + par y 0 * f [(a, s)] K ^ 2 + 2 * (f [(a, s)] K * RV C (In v) a s K)
    · refine (amg (pp0 y 0) (f [(a,s)] K) _).trans_eq ?_; unfold R1; /-> ⊢ 2 * f [(a, s)] K * (Gf C (In v) a s K + RV C (In v) a s K) + par y 0 * f [(a, s)] K ^ 2 = … -/ ring
    --> s : ℕ;  s_ : s < 2;  K : ℕ;  K_ : K < 1024;  a : ℕ;  a_ : MT ≤ a ∧ a < C.n
    --> ⊢ -(Gf C (In v) a s K ^ 2 / par y 0) ≤ 2 * (f [(a, s)] K * Gf C (In v) a s K) + par y 0 * f [(a, s)] K ^ 2
    · refine (amg (pp0 y 0) (f [(a,s)] K) _).trans_eq ?_; /-> ⊢ 2 * f [(a, s)] K * Gf C (In v) a s K + par y 0 * f [(a, s)] K ^ 2 = … -/ ring
  have a6 := div_le_div_of_nonneg_right (Gf_le C v) (pp0 y 0).le
  --> a6 : (∑ s ∈ range 2, ∑ K ∈ range 1024, ∑ a ∈ Ico MT C.n, Gf C (In v) a s K ^ 2) / par y 0 ≤ (10 * hl y * ∑ K ∈ range 1024, v K ^ 2) / par y 0
  have a7 := MC y v 0
  --> a7 : 0 ≤ MQ (fun A B => MatC y 0 A B) v v
  have a8 := MQ0 (y := y) v v
  --> a8 : MQ (Mat y 0) v v = ∑ s ∈ range 2, ∑ K ∈ range 1024, (∑ i ∈ range 5, ∑ j ∈ range 5, Op v s K i * Op v s K j * hh y i j + ∑ t ∈ range 2, ∑ w ∈ range 25, ∑ w' ∈ range 25, P2 v s t K w * P2 v s t K w' * (vv y (w / 5) (w % 5) w' / 2))
  simp only [MatC, if_true] at a7; rw [MQ_b, MQ_b, MQ_b, MQ_q, MQ_d, MQ2 C] at a7
  --> a7 : 0 ≤ MQ (Mat y 0) v v - MQ (Mat y 1) v v - (∑ s ∈ range 2, ∑ K ∈ range 1024, ∑ a ∈ Ico 5 MT, R1 C (In v) a s K ^ 2) / par y 0 - ∑ K ∈ range 1024, (eK y K + 10 * hl y / par y 0) * v K ^ 2
  simp only [sum_add_distrib, sum_sub_distrib, sum_neg_distrib, ← sum_div, ← mul_sum, add_mul] at a1 a2 a3 a5 a7 a8
  --> a1 : … = ∑ x ∈ range 2, ∑ x_1 ∈ range 1024, ∑ i ∈ range 5, ∑ j ∈ range 5, Op v x x_1 i * Op v x x_1 j * hh y i j + 2 * ∑ i ∈ range 2, ∑ i_1 ∈ range 1024, ∑ a ∈ Ico 5 C.n, f [(a, i)] i_1 * Gf C (In v) a i i_1 + ∑ x ∈ range 2, ∑ x_1 ∈ range 1024, hQ C fun a => f [(a, x)] x_1
  --> a3 : ∑ x ∈ range 2, ∑ x_1 ∈ range 2, ∑ x_2 ∈ range 1024, ∑ x_3 ∈ Ico 5 MT, ∑ x_4 ∈ range 5, pr f x x_1 x_2 x_4 x_3 * Ff C (In v) x x_1 x_2 x_4 x_3 + ∑ x ∈ range 2, ∑ x_1 ∈ range 2, ∑ x_2 ∈ range 1024, ∑ x_3 ∈ Ico 5 MT, ∑ x_4 ∈ range 5, pr f x x_1 x_2 x_3 x_4 * Ff C (In v) x x_1 x_2 x_3 x_4 = …
  --> a7 : 0 ≤ … - (∑ x ∈ range 1024, eK y x * v x ^ 2 + 10 * hl y / par y 0 * ∑ i ∈ range 1024, v i ^ 2)
  --> a8 : MQ (Mat y 0) v v = ∑ x ∈ range 2, ∑ x_1 ∈ range 1024, ∑ i ∈ range 5, ∑ j ∈ range 5, Op v x x_1 i * Op v x x_1 j * hh y i j + ∑ x ∈ range 2, ∑ x_1 ∈ range 1024, ∑ t ∈ range 2, ∑ w ∈ range 25, ∑ w' ∈ range 25, P2 v x t x_1 w * P2 v x t x_1 w' * (vv y (w / 5) (w % 5) w' / 2)
  rw [loc, hv]; /-> ⊢ (∑ K ∈ range 1024, eK y K * v K ^ 2 + …) - … ≤ ∑ s ∈ range 2, ∑ K ∈ range 1024, ∑ p ∈ range C.n, on1 f p s K * Gf C f p s K + (∑ s ∈ range 2, ∑ t ∈ range 2, ∑ K ∈ range 1024, ∑ p ∈ range C.n, ∑ q ∈ range C.n, pr f s t K p q * Ff C f s t K p q) / 2 -/ linear_combination -a1 + a2/2 - a3 - a4 + a5 + a6 + a7 + a8
def lq (g f : St) := loc C g f - E0 y * ∑ K ∈ Finset.range 1024, g [] K * f [] K
def Q (g f : St) := ∑ k ∈ Finset.range 7, SL C.n k (fun l => lq C (sh g l) (sh f l)) / k.factorial
def hP (g : St) (l : List (ℕ × ℕ)) (K : ℕ) := ∑ s ∈ Finset.range 2, hQ C fun a => g (l ++ [(a,s)]) K
def Bk (k : ℕ) (g : St) := SL C.n k fun l => ∑ K ∈ Finset.range 1024, ((k+1) * hP C g l K + ee y (k+1) K * ∑ x ∈ Ex C.n, g (l ++ [x]) K^2)
lemma lm_eq : (lmin:ℝ) = -54 := by norm_num [lmin]
lemma lo_eq : (lout:ℝ) = -31 := by norm_num [lout]
lemma La_ge {a} (h : 5 ≤ a) : lmin ≤ La y a := by
  unfold La; split_ifs with k; exact (Fa.la a ⟨h, k⟩).1; /-> k : ¬a < M  ⊢ lmin ≤ lout -/ norm_num [lm_eq, lo_eq]
lemma hP_La (g l K) : ∑ x ∈ Ex C.n, La y x.1 * g (l ++ [x]) K^2 ≤ hP C g l K := by rw [sEx, hP]; sc s; /-> s : ℕ;  s_ : s < 2  ⊢ ∑ a ∈ Ico 5 C.n, La y (a, s).1 * g (l ++ [(a, s)]) K ^ 2 ≤ hQ C fun a => g (l ++ [(a, s)]) K -/ exact C.hL _
lemma hP_ge (g l K) : lmin * ∑ x ∈ Ex C.n, g (l ++ [x]) K^2 ≤ hP C g l K := by
  rw [mul_sum]; /-> ⊢ ∑ i ∈ Ex C.n, lmin * g (l ++ [i]) K ^ 2 ≤ hP C g l K -/ exact (sum_le_sum fun x h => mul_le_mul_of_nonneg_right (La_ge (mEx h).1) (sq_nonneg _)).trans (hP_La C g l K)
lemma ee1 (y) [Fa y] (n K) (h : 0 < n ∧ n < 7 := by bd) (K_ : K < 1024 := by bd) : 1 ≤ ee y n K + n * lmin := ((Fa.F y).2.2.2.2.2.2.2.1 y (Y3 y) n h.2 K K_).1.resolve_left h.1.ne'
lemma coer {g} (h : Ant g) (u : Sup y g) (z : ∀ K, g [] K = 0) : Bk C 0 g + Bk C 1 g/2 + Bk C 2 g/6 + Bk C 3 g/24 ≤ Q C g g := by
  obtain ⟨N, hN⟩ : ∃ N : ℕ → ℝ, ∀ k, N k = SL C.n k fun l => ∑ K ∈ Finset.range 1024, (hP C g l K - par y 0 * ∑ x ∈ Ex C.n, g (l ++ [x]) K^2) := ⟨_, fun _ => rfl⟩
  obtain ⟨E, hE⟩ : ∃ E : ℕ → ℝ, ∀ k, E k = SL C.n k fun l => ∑ K ∈ Finset.range 1024, (eK y K - E0 y) * g l K^2 := ⟨_, fun _ => rfl⟩
  have a : ∑ k ∈ Finset.range 7, (E k + N k)/k.factorial ≤ Q C g g := by
    unfold Q; sc k; gcongr; rw [hE, hN, ← SL_a]; refine SL_le fun l _ _ => ?_
    --> k : ℕ;  k_ : k < 7;  l : List (ℕ × ℕ);  x✝¹ : l.length = k;  x✝ : ∀ x ∈ l, x.2 < 2
    --> ⊢ ∑ K ∈ range 1024, (eK y K - E0 y) * g l K ^ 2 + ∑ K ∈ range 1024, (hP C g l K - par y 0 * ∑ x ∈ Ex C.n, g (l ++ [x]) K ^ 2) ≤ lq C (sh g l) (sh g l)
    have := loc_ge C (h.as l)
    --> this : (∑ K ∈ range 1024, eK y K * sh g l [] K ^ 2 + ∑ s ∈ range 2, ∑ K ∈ range 1024, hQ C fun a => sh g l [(a, s)] K) - par y 0 * ∑ s ∈ range 2, ∑ K ∈ range 1024, ∑ a ∈ Ico 5 C.n, sh g l [(a, s)] K ^ 2 ≤ loc C (sh g l) (sh g l)
    simp only [sum_comm (s := range 2) (t := range 1024)] at this
    --> this : (… + ∑ y_1 ∈ range 1024, ∑ x ∈ range 2, hQ C fun a => sh g l [(a, x)] y_1) - par y 0 * ∑ y_1 ∈ range 1024, ∑ x ∈ range 2, ∑ a ∈ Ico 5 C.n, sh g l [(a, x)] y_1 ^ 2 ≤ loc C (sh g l) (sh g l)
    simp only [lq, sub_mul, sum_sub_distrib, ← mul_sum, sEx, hP, ← pow_two]; simp only [sh, List.append_nil] at this ⊢; linarith
  have b (k) : Bk C k g = (k+1) * N k + E (k+1) := by
    rw [hE, hN, SL, ← SL_m, ← SL_a]; refine SL_c fun l e m => ?_
    --> l : List (ℕ × ℕ);  e : l.length = k;  m : ∀ x ∈ l, x.2 < 2
    --> ⊢ ∑ K ∈ range 1024, ((↑k + 1) * hP C g l K + ee y (k + 1) K * ∑ x ∈ Ex C.n, g (l ++ [x]) K ^ 2) = (↑k + 1) * ∑ K ∈ range 1024, (hP C g l K - par y 0 * ∑ x ∈ Ex C.n, g (l ++ [x]) K ^ 2) + ∑ x ∈ Ex C.n, ∑ K ∈ range 1024, (eK y K - E0 y) * g (l ++ [x]) K ^ 2
    rw [sum_comm (s := Ex _), mul_sum, ← sum_add_distrib]; sc K
    --> K : ℕ;  K_ : K < 1024  ⊢ (↑k + 1) * hP C g l K + … = (↑k + 1) * … + ∑ x ∈ Ex C.n, …
    suffices ∑ x ∈ Ex C.n, ee y (k+1) K * g (l ++ [x]) K^2 = ∑ x ∈ Ex C.n, (eK y K - E0 y - (k+1)*par y 0) * g (l ++ [x]) K^2 by
      --> this : ∑ x ∈ Ex C.n, ee y (k + 1) K * g (l ++ [x]) K ^ 2 = ∑ x ∈ Ex C.n, (eK y K - E0 y - (↑k + 1) * par y 0) * g (l ++ [x]) K ^ 2
      simp only [← mul_sum] at this ⊢; /-> this : ee y (k + 1) K * ∑ i ∈ Ex C.n, g (l ++ [i]) K ^ 2 = … * ∑ i ∈ Ex C.n, g (l ++ [i]) K ^ 2  ⊢ … = … + (eK y K - E0 y) * ∑ x ∈ Ex C.n, g (l ++ [x]) K ^ 2 -/ linarith
    refine sum_congr rfl fun x x_ => ?_
    --> x : ℕ × ℕ;  x_ : x ∈ Ex C.n
    --> ⊢ ee y (k + 1) K * g (l ++ [x]) K ^ 2 = (eK y K - E0 y - (↑k + 1) * par y 0) * g (l ++ [x]) K ^ 2
    rcases u (l ++ [x]) (List.forall_mem_append.2 ⟨m, List.forall_mem_singleton.2 (mEx x_).2.2⟩) K K_ with o | o
    --> o : ok y K (l ++ [x]).length (List.map Prod.snd (l ++ [x])).sum = 1
    · rw [ee, if_pos (by simpa [e] using (ok1.1 o).1)]; /-> ⊢ (eK y K - E0 y - ↑(k + 1) * par y 0) * g (l ++ [x]) K ^ 2 = … -/ simp
    --> o : g (l ++ [x]) K = 0
    · simp [o]
  have c (k) (k_ : k < 6) : 0 ≤ Bk C k g := by
    rw [← SL_0 C.n k]; refine SL_le fun l _ _ => ?_; sc K
    --> l : List (ℕ × ℕ);  x✝¹ : l.length = k;  x✝ : ∀ x ∈ l, x.2 < 2;  K : ℕ;  K_ : K < 1024
    --> ⊢ 0 ≤ (↑k + 1) * hP C g l K + ee y (k + 1) K * ∑ x ∈ Ex C.n, g (l ++ [x]) K ^ 2
    have p := mul_le_mul_of_nonneg_left (hP_ge C g l K) (show (0:ℝ) ≤ k+1 by positivity)
    --> p : (↑k + 1) * (lmin * ∑ x ∈ Ex C.n, g (l ++ [x]) K ^ 2) ≤ (↑k + 1) * hP C g l K
    have q := mul_nonneg (zero_le_one.trans (ee1 y (k+1) K)) (show 0 ≤ ∑ x ∈ Ex C.n, g (l ++ [x]) K^2 by positivity)
    --> q : 0 ≤ (ee y (k + 1) K + ↑(k + 1) * lmin) * ∑ x ∈ Ex C.n, g (l ++ [x]) K ^ 2
    push_cast at q; /-> q : 0 ≤ (ee y (k + 1) K + (↑k + 1) * lmin) * ∑ x ∈ Ex C.n, g (l ++ [x]) K ^ 2 -/ linarith
  have d : N 6 = 0 := by
    rw [hN, ← SL_0 C.n 6]; refine SL_c fun l e m => ?_; sc K
    --> l : List (ℕ × ℕ);  e : l.length = 6;  m : ∀ x ∈ l, x.2 < 2;  K : ℕ;  K_ : K < 1024
    --> ⊢ hP C g l K - par y 0 * ∑ x ∈ Ex C.n, g (l ++ [x]) K ^ 2 = 0
    have this (a s) (s_ : s < 2) : g (l ++ [(a,s)]) K = 0 := (u _ (List.forall_mem_append.2 ⟨m, List.forall_mem_singleton.2 s_⟩) K K_).resolve_left (by fy0 y; simp [ok1, e]; /-> a s : ℕ;  s_ : s < 2;  _mt : 5 ≤ MT ∧ MT ≤ M ∧ NT ≤ 64;  _y : y < 3  ⊢ pc K 0 + pc K 1 + 3 = y → ¬pc K 1 + ((List.map Prod.snd l).sum + s) = (y + 4) / 2 -/ omega)
    simp [hP, hQ, sEx, s2, this]
  have e : E 0 = 0 := by simp [hE, SL, z]
  have c4 := c 4 (by omega); have c5 := c 5 (by omega)
  --> c4 : 0 ≤ Bk C 4 g;  c5 : 0 ≤ Bk C 5 g
  simp only [b] at c4 c5 ⊢; norm_num [sum_range_succ, Nat.factorial] at a c4 c5 ⊢; /-> a : E 0 + N 0 + (E 1 + N 1) + (E 2 + N 2) / 2 + (E 3 + N 3) / 6 + (E 4 + N 4) / 24 + (E 5 + N 5) / 120 + (E 6 + N 6) / 720 ≤ Q C g g;  c4 : 0 ≤ 5 * N 4 + E 5;  c5 : 0 ≤ 6 * N 5 + E 6  ⊢ N 0 + E 1 + (2 * N 1 + E 2) / 2 + (3 * N 2 + E 3) / 6 + (4 * N 3 + E 4) / 24 ≤ Q C g g -/ linarith
lemma loc_s (g f) : loc C g f = loc C f g := by
  unfold loc Gf Ff; cgr 1
  --> ⊢ ∑ s ∈ range 2, ∑ K ∈ range 1024, ∑ p ∈ range C.n, on1 g p s K * ∑ q ∈ range C.n, C.h p q * on1 f q s K = ∑ s ∈ range 2, ∑ K ∈ range 1024, ∑ p ∈ range C.n, on1 f p s K * ∑ q ∈ range C.n, C.h p q * on1 g q s K
  · out; pl 0 s 0 K 1 p 0 q; rw [C.hs]; /-> s : ℕ;  s_ : s < 2;  K : ℕ;  K_ : K < 1024;  p : ℕ;  p_ : p < C.n;  q : ℕ;  q_ : q < C.n  ⊢ on1 g q s K * (C.h p q * on1 f p s K) = on1 f p s K * (C.h p q * on1 g q s K) -/ ring
  --> ⊢ (∑ s ∈ range 2, ∑ t ∈ range 2, ∑ K ∈ range 1024, ∑ p ∈ range C.n, ∑ q ∈ range C.n, pr g s t K p q * ∑ p' ∈ range C.n, ∑ q' ∈ range C.n, C.V p q p' q' * pr f s t K p' q') / 2 = (∑ s ∈ range 2, ∑ t ∈ range 2, ∑ K ∈ range 1024, ∑ p ∈ range C.n, ∑ q ∈ range C.n, pr f s t K p q * ∑ p' ∈ range C.n, ∑ q' ∈ range C.n, C.V p q p' q' * pr g s t K p' q') / 2
  · cgr 1; out; pl 0 s 0 t 0 K 2 p 2 q 0 p' 0 q'; rw [C.Vs]; /-> s : ℕ;  s_ : s < 2;  t : ℕ;  t_ : t < 2;  K : ℕ;  K_ : K < 1024;  p : ℕ;  p_ : p < C.n;  q : ℕ;  q_ : q < C.n;  p' : ℕ;  p'_ : p' < C.n;  q' : ℕ;  q'_ : q' < C.n  ⊢ pr g s t K p' q' * (C.V p q p' q' * pr f s t K p q) = pr f s t K p q * (C.V p q p' q' * pr g s t K p' q') -/ ring
lemma Q_s (g f) : Q C g f = Q C f g := by simp only [Q, lq, loc_s C (sh g _), mul_comm (sh g _ _ _)]
lemma Q_l (c : ℝ) (g h f : St) : Q C (c • g + h) f = c * Q C g f + Q C h f := by
  have a (g h : St) (p s K) : on1 (c • g + h) p s K = c * on1 g p s K + on1 h p s K := by unfold on1; split_ifs <;> simp; /-> h✝ : p < 5  ⊢ ca K (2 * p + s) * (c * g [] (fl K (2 * p + s)) + h [] (fl K (2 * p + s))) = c * (ca K (2 * p + s) * g [] (fl K (2 * p + s))) + ca K (2 * p + s) * h [] (fl K (2 * p + s)) -/ ring
  have b (g h : St) (s t K p q) : pr (c • g + h) s t K p q = c * pr g s t K p q + pr h s t K p q := by simp only [pr, a]; split_ifs; ring; ring; /-> h✝¹ : ¬q < 5;  h✝ : ¬p < 5  ⊢ (c • g + h) [(p, s), (q, t)] K = c * g [(p, s), (q, t)] K + h [(p, s), (q, t)] K -/ rfl
  have d (g h f : St) : lq C (c • g + h) f = c * lq C g f + lq C h f := by
    simp only [lq, loc, a, b, Pi.add_apply, Pi.smul_apply, smul_eq_mul, add_mul, mul_assoc, sum_add_distrib, ← mul_sum]; ring
  have e (l) : sh (c • g + h) l = c • sh g l + sh h l := rfl
  simp only [Q, e, d, SL_a, SL_m, add_div, sum_add_distrib, mul_sum, mul_div_assoc]
lemma Q_a (g h : St) : Q C (g + h) (g + h) = Q C g g + 2 * Q C h g + Q C h h := by
  have := Q_l C 1; simp only [one_smul, one_mul] at this
  --> this : ∀ (g h f : St), Q C (g + h) f = Q C g f + Q C h f
  rw [this, Q_s C g, Q_s C h, this, this, Q_s C g h]; /-> ⊢ Q C g g + Q C h g + (Q C h g + Q C h h) = Q C g g + 2 * Q C h g + Q C h h -/ ring
lemma lq_z (g) : lq C g 0 = 0 := by simp [lq, loc, Gf_z, Ff_z]
lemma Q_3 (g f : St) (h : ∀ l, 3 ≤ l.length → f l = 0) : Q C g f = lq C g f + (∑ x ∈ Ex C.n, lq C (sh g [x]) (sh f [x])) + (∑ x ∈ Ex C.n, ∑ z ∈ Ex C.n, lq C (sh g [x,z]) (sh f [x,z]))/2 := by
  rw [Q, spl (show 3 ≤ 7 by omega), sum_eq_zero (s := Ico 3 7)]
  --> ⊢ ∑ p ∈ range 3, (SL C.n p fun l => lq C (sh g l) (sh f l)) / ↑p.factorial + 0 = …
  · simp [sum_range_succ, SL]; /-> ⊢ lq C (sh g []) (sh f []) = lq C g f -/ rfl
  --> ⊢ ∀ x ∈ Ico 3 7, (SL C.n x fun l => lq C (sh g l) (sh f l)) / ↑x.factorial = 0
  · intro k k_; rw [SL_c (g := fun _ => 0), SL_0, zero_div]
    --> k : ℕ;  k_ : k ∈ Ico 3 7
    --> ⊢ ∀ (l : List (ℕ × ℕ)), l.length = k → (∀ x ∈ l, x.2 < 2) → lq C (sh g l) (sh f l) = 0
    intro l e _; rw [mem_Ico] at k_
    --> k_ : 3 ≤ k ∧ k < 7;  l : List (ℕ × ℕ);  e : l.length = k;  a✝ : ∀ x ∈ l, x.2 < 2
    rw [show sh f l = 0 from funext fun m => h _ (by simp; omega), lq_z]
lemma Q_m (c : ℝ) (g : St) : Q C (c • g) (c • g) = c^2 * Q C g g := by
  have z (f) : Q C 0 f = 0 := by have := Q_l C 1 0 0 f; /-> this : Q C (1 • 0 + 0) f = 1 * Q C 0 f + Q C 0 f -/ simpa using this
  have this (f) := Q_l C c g 0 f; simp only [z, add_zero] at this
  --> this : ∀ (f : St), Q C (c • g) f = c * Q C g f
  rw [this, Q_s, this]; /-> ⊢ c * (c * Q C g g) = c ^ 2 * Q C g g -/ ring
lemma sh_In (v x l) : sh (In v) (x::l) = 0 := rfl
lemma Q_In (g v) : Q C g (In v) = lq C g (In v) := by
  rw [Q_3]; simp [sh_In, lq_z]; rintro (_|_) h; simp at h; /-> head✝ : ℕ × ℕ;  tail✝ : List (ℕ × ℕ);  h : 3 ≤ (head✝ :: tail✝).length  ⊢ In v (head✝ :: tail✝) = 0 -/ rfl
lemma Q_II (v) : Q C (In v) (In v) = MQ (Mat y 0) v v - E0 y * ∑ K ∈ Finset.range 1024, v K^2 := by
  rw [Q_In, lq, loc_eq C (As_In v) (As_In v), ← l0_eq, l0_In]; simp only [In, zero_mul, sum_const_zero, pow_two]; /-> ⊢ MQ (Mat y 0) v v + 0 + 0 / 2 - E0 y * ∑ K ∈ range 1024, v K * v K = MQ (Mat y 0) v v - E0 y * ∑ x ∈ range 1024, v x * v x -/ ring
abbrev I2 (y : ℕ) (x z : ℕ × ℕ) := In (Ph y [x,z])
def s3 (K : ℕ) (x z w : ℕ × ℕ) := Ff C (Ps y x.1 x.2) z.2 w.2 K z.1 w.1 + R1 C (I2 y x z) w.1 w.2 K
def s4 (K : ℕ) (x z w v : ℕ × ℕ) := Ff C (I2 y x z) w.2 v.2 K w.1 v.1
def ρ1 (s K a : ℕ) := R1 C (Ph y) a s K + R0 C (Ps y a s) K - E0 y * Ph y [(a,s)] K
def ρ2 (s t K b c : ℕ) := Ff C (Ph y) s t K b c + 2 * R1 C (Ps y b s) c t K + (R0 C (I2 y (b,s) (c,t)) K - E0 y * Ph y [(b,s),(c,t)] K)
lemma lq_eq {g f} (hg : As g) (hf : As f) : lq C g f = ∑ K ∈ Finset.range 1024, (g [] K * (R0 C f K - E0 y * f [] K) + (∑ x ∈ Ex C.n, g [x] K * R1 C f x.1 x.2 K) + (∑ x ∈ Ex C.n, ∑ z ∈ Ex C.n, g [x,z] K * Ff C f x.2 z.2 K x.1 z.1)/2) := by
  have a : ∑ K ∈ Finset.range 1024, ∑ x ∈ Ex C.n, g [x] K * R1 C f x.1 x.2 K = ∑ s ∈ Finset.range 2, ∑ K ∈ Finset.range 1024, ∑ a ∈ Finset.Ico 5 C.n, g [(a,s)] K * R1 C f a s K := by simp only [sEx]; /-> ⊢ ∑ x ∈ range 1024, ∑ x_1 ∈ range 2, ∑ x_2 ∈ Ico 5 C.n, g [(x_2, x_1)] x * R1 C f x_2 x_1 x = … -/ exact sum_comm
  have b : ∑ K ∈ Finset.range 1024, ∑ x ∈ Ex C.n, ∑ z ∈ Ex C.n, g [x,z] K * Ff C f x.2 z.2 K x.1 z.1 = ∑ s ∈ Finset.range 2, ∑ t ∈ Finset.range 2, ∑ K ∈ Finset.range 1024, ∑ b ∈ Finset.Ico 5 C.n, ∑ c ∈ Finset.Ico 5 C.n, g [(b,s),(c,t)] K * Ff C f s t K b c := by simp only [sEx]; pl 1 s 2 t; /-> s : ℕ;  s_ : s < 2;  t : ℕ;  t_ : t < 2  ⊢ ∑ i ∈ range 1024, ∑ j ∈ Ico 5 C.n, ∑ x ∈ Ico 5 C.n, g [(j, s), (x, t)] i * Ff C f s t i j x = … -/ rfl
  simp only [lq, loc_eq C hg hf, sum_add_distrib, ← sum_div, a, b, mul_sub, sum_sub_distrib, mul_left_comm _ (E0 y), ← mul_sum]; ring
lemma Q_Ph {g} (h : Ant g) : Q C g (Ph y) = (∑ K ∈ Finset.range 1024, g [] K * Res0 y K) + (∑ s ∈ Finset.range 2, ∑ K ∈ Finset.range 1024, ∑ a ∈ Finset.Ico 5 C.n, g [(a,s)] K * ρ1 C s K a) + (∑ s ∈ Finset.range 2, ∑ t ∈ Finset.range 2, ∑ K ∈ Finset.range 1024, ∑ b ∈ Finset.Ico 5 C.n, ∑ c ∈ Finset.Ico 5 C.n, g [(b,s),(c,t)] K * ρ2 C s t K b c)/2 + (∑ K ∈ Finset.range 1024, ∑ x ∈ Ex C.n, ∑ z ∈ Ex C.n, ∑ w ∈ Ex C.n, g [x,z,w] K * s3 C K x z w)/2 + (∑ K ∈ Finset.range 1024, ∑ x ∈ Ex C.n, ∑ z ∈ Ex C.n, ∑ w ∈ Ex C.n, ∑ v ∈ Ex C.n, g [x,z,w,v] K * s4 C K x z w v)/4 := by
  cx0 C
  --> _mn : M ≤ C.n;  _mt : 5 ≤ MT ∧ MT ≤ M ∧ NT ≤ 64;  _y : y < 3
  have a : ∑ s ∈ Finset.range 2, ∑ K ∈ Finset.range 1024, ∑ a ∈ Finset.Ico 5 C.n, g [(a,s)] K * ρ1 C s K a = ∑ K ∈ Finset.range 1024, ∑ x ∈ Ex C.n, g [x] K * ρ1 C x.2 K x.1 := by simp only [sEx]; /-> ⊢ … = ∑ x ∈ range 1024, ∑ x_1 ∈ range 2, ∑ x_2 ∈ Ico 5 C.n, g [(x_2, x_1)] x * ρ1 C x_1 x x_2 -/ exact sum_comm
  have b : ∑ s ∈ Finset.range 2, ∑ t ∈ Finset.range 2, ∑ K ∈ Finset.range 1024, ∑ b ∈ Finset.Ico 5 C.n, ∑ c ∈ Finset.Ico 5 C.n, g [(b,s),(c,t)] K * ρ2 C s t K b c = ∑ K ∈ Finset.range 1024, ∑ x ∈ Ex C.n, ∑ z ∈ Ex C.n, g [x,z] K * ρ2 C x.2 z.2 K x.1 z.1 := by simp only [sEx]; symm; pl 1 s 2 t; /-> s : ℕ;  s_ : s < 2;  t : ℕ;  t_ : t < 2  ⊢ ∑ i ∈ range 1024, ∑ j ∈ Ico 5 C.n, ∑ x ∈ Ico 5 C.n, g [(j, s), (x, t)] i * ρ2 C s t i j x = … -/ rfl
  have c (x z) : sh (Ph y) [x,z] = I2 y x z := by ext (_|_) K <;> rfl
  have d : ∑ x ∈ Ex C.n, lq C (sh g [x]) (sh (Ph y) [x]) = ∑ x ∈ Ex C.n, lq C (sh g [x]) (Ps y x.1 x.2) := sum_congr rfl fun x k => by have := mEx k; /-> x : ℕ × ℕ;  k : x ∈ Ex C.n;  this : 5 ≤ x.1 ∧ x.1 < C.n ∧ x.2 < 2  ⊢ lq C (sh g [x]) (sh (Ph y) [x]) = lq C (sh g [x]) (Ps y x.1 x.2) -/ rw [Ps, if_neg (by omega)]
  have e (K) : ∑ x ∈ Ex C.n, g [x] K * Ps y x.1 x.2 [] K = ∑ x ∈ Ex C.n, g [x] K * Ph y [x] K := sum_congr rfl fun x k => by have := mEx k; rw [Ps, if_neg (by omega)]; /-> K : ℕ;  x : ℕ × ℕ;  k : x ∈ Ex C.n;  this : 5 ≤ x.1 ∧ x.1 < C.n ∧ x.2 < 2  ⊢ g [x] K * sh (Ph y) [(x.1, x.2)] [] K = g [x] K * Ph y [x] K -/ rfl
  have f (K) : Res0 y K = R0 C (Ph y) K - E0 y * Ph y [] K := by rw [Res0, r0_eq C 0 K]; /-> ⊢ R0 C (Ps y 0 0) K - E0 y * tp y K = R0 C (Ph y) K - E0 y * Ph y [] K -/ rfl
  have i (a r) : As (Ps y a r) := Ph_ant.as _
  rw [a, b, Q_3, d, lq_eq C (g := g) (f := Ph y) (h.as []) (Ph_ant.as [])]
  · simp only [c, lq_eq C (h.as _) (i _ _), lq_eq C (h.as _) (As_In _), sum_comm (s := Ex C.n) (t := range 1024), sum_div (range 1024), ← sum_add_distrib (s := range 1024)]; sc K
    --> K : ℕ;  K_ : K < 1024  ⊢ (long)
    simp only [f, sh, List.cons_append, List.nil_append, ρ1, ρ2, s3, s4, mul_add, mul_sub, sum_add_distrib, sum_sub_distrib, ← sum_div, mul_left_comm _ (E0 y), mul_left_comm _ (2:ℝ), ← mul_sum, e, In.eq_1]; ring
  --> ⊢ ∀ (l : List (ℕ × ℕ)), 3 ≤ l.length → Ph y l = 0
  · rintro (_|⟨_,_|⟨_,_|_⟩⟩) h <;> first | rfl | simp at h
end MB
end
end

-- Module M5
section
noncomputable section
namespace MB
open Finset Numerics
set_option maxHeartbeats 600000
variable {y : ℕ} [Fa y] (C : Ctx y)
def NB (S : Finset ℕ) (f : ℕ → ℝ) (b : ℝ) := 0 ≤ b ∧ ∑ a ∈ S, f a^2 ≤ b^2
lemma NB.add {S f g a b} (h : NB S f a) (k : NB S g b) : NB S (fun i => f i + g i) (a+b) := by
  refine ⟨add_nonneg h.1 k.1, ?_⟩
  --> ⊢ ∑ a ∈ S, (fun i => f i + g i) a ^ 2 ≤ (a + b) ^ 2
  have : ∑ i ∈ S, f i * g i ≤ a*b := le_of_sq_le_sq ((CS S f g).trans (by rw [mul_pow]; exact mul_le_mul h.2 k.2 (by positivity) (by positivity))) (mul_nonneg h.1 k.1)
  simp only [add_sq, sum_add_distrib, mul_assoc, ← mul_sum]; /-> ⊢ ∑ x ∈ S, f x ^ 2 + 2 * ∑ i ∈ S, f i * g i + ∑ x ∈ S, g x ^ 2 ≤ a ^ 2 + 2 * (a * b) + b ^ 2 -/ linarith [h.2, k.2]
lemma NB.mul {S f b} (h : NB S f b) (c : ℝ) : NB S (fun i => c * f i) (|c| * b) := ⟨mul_nonneg (abs_nonneg _) h.1, by simp only [mul_pow, sq_abs, ← mul_sum]; /-> ⊢ c ^ 2 * ∑ i ∈ S, f i ^ 2 ≤ c ^ 2 * b ^ 2 -/ exact mul_le_mul_of_nonneg_left h.2 (sq_nonneg _)⟩
lemma NB.neg {S f b} (h : NB S f b) : NB S (fun i => -f i) b := by simpa [NB] using h
lemma NB.sum {S n} {f : Ar} {b : ℕ → ℝ} (h : ∀ k < n, NB S (f k) (b k)) : NB S (fun i => ∑ k ∈ Finset.range n, f k i) (∑ k ∈ Finset.range n, b k) := by
  induction n with
  --> h : ∀ k < 0, NB S (f k) (b k)  ⊢ NB S (fun i => ∑ k ∈ range 0, f k i) (∑ k ∈ range 0, b k)
  | zero => simp [NB]
  --> ih : (∀ k < n, NB S (f k) (b k)) → NB S (fun i => ∑ k ∈ range n, f k i) (∑ k ∈ range n, b k)
  --> h : ∀ k < n + 1, NB S (f k) (b k)
  --> ⊢ NB S (fun i => ∑ k ∈ range (n + 1), f k i) (∑ k ∈ range (n + 1), b k)
  | succ n ih => simp only [sum_range_succ]; /-> ⊢ NB S (fun i => ∑ k ∈ range n, f k i + f n i) (∑ k ∈ range n, b k + b n) -/ exact (ih fun k _ => h k (by omega)).add (h n (by omega))
lemma NB.of {S f b} (h : ∑ a ∈ S, f a^2 ≤ b) : NB S f (Numerics.sq b) := ⟨Real.sqrt_nonneg _, by rw [Numerics.sq, Real.sq_sqrt (by positivity)]; /-> ⊢ ∑ a ∈ S, f a ^ 2 ≤ |b| + 1e-15 -/ linarith [le_abs_self b]⟩
lemma NB.cg {S f g b} (h : NB S f b) (e : ∀ a ∈ S, g a = f a) : NB S g b := ⟨h.1, le_trans (sum_congr rfl fun a k => by rw [e a k]).le h.2⟩
lemma Gf_v0 (a r p s K) : Gf C (In (v0 y a r)) p s K = ∑ j ∈ Finset.range 5, one y a r j s K * C.h p j := by
  rw [Gf_In]; sc j; /-> j : ℕ;  j_ : j < 5  ⊢ C.h p j * Op (v0 y a r) s K j = one y a r j s K * C.h p j -/ rw [Op1 _ _ _ j_, one, if_pos j_, mul_comm]
lemma Gf_tl (a r s K) : NB (Ico M C.n) (fun p => Gf C (In (v0 y a r)) p s K) (hleak y a r s K) := by
  cx0 C; simp only [Gf_v0, hleak]
  --> _mn : M ≤ C.n;  _mt : 5 ≤ MT ∧ MT ≤ M ∧ NT ≤ 64;  _y : y < 3
  --> ⊢ NB (Ico M C.n) (fun p => ∑ j ∈ range 5, one y a r j s K * C.h p j) (∑ j ∈ range 5, |one y a r j s K| * Numerics.sq (HL y j j))
  exact NB.sum fun j j_ => (NB.of (le_trans ssub (HL1 C j_))).mul _
lemma RV_tl (f s K) (b : Ar) (h : ∀ t : ℕ, t < 2 → ∀ K, ∀ k : ℕ, k < 5 → NB (Ico M C.n) (Ff C f t s K k) (b t K)) : NB (Ico M C.n) (fun p => RV C f p s K) (∑ k ∈ Finset.range 5, ∑ t ∈ Finset.range 2, |cd K (2*k+t)| * b t (fl K (2*k+t))) :=
  (NB.sum fun k k_ => NB.sum fun t t_ => (h t t_ (fl K (2*k+t)) k k_).mul (cd K (2*k+t))).neg
lemma L_tl (c) {k : ℕ} (k_ : k < 5 := by bd) : NB (Ico M C.n) (C.L c k) (Numerics.sq (Bl y (TQ y 1) c c)) :=
  NB.of (le_trans (single_le_sum (f := fun i => ∑ a ∈ Finset.Ico M C.n, C.L c i a^2) (fun _ _ => by positivity) (mem_range.2 k_)) (TQ1 C c))
lemma s5m {m} (h : 5 ≤ m) (f : ℕ → ℝ) : ∑ a ∈ Finset.range m, (if a < 5 then 0 else f a) = ∑ a ∈ Finset.Ico 5 m, f a := by
  rw [spl h, sum_eq_zero fun i k => if_pos (mem_range.1 k), zero_add]; sc a; /-> a : ℕ;  a_ : 5 ≤ a ∧ a < m  ⊢ (if a < 5 then 0 else f a) = f a -/ rw [if_neg (by omega)]
lemma Ps00 (r) : Ps y 0 r = Ph y := rfl
lemma h_ts (p) {s K : ℕ} (s_ : s < 2 := by bd) (K_ : K < 1024 := by bd) : ∑ a ∈ Finset.Ico 5 C.n, C.h p a * Ph y [(a,s)] K = ∑ e ∈ Finset.range M, C.h p e * ts y e s K := by
  cx0 C; simp only [Ph, mul_ite, mul_zero]; rw [cuI C.mn, ← s5m (by omega)]; sc e
  --> _mn : M ≤ C.n;  _mt : 5 ≤ MT ∧ MT ≤ M ∧ NT ≤ 64;  _y : y < 3;  e : ℕ;  e_ : e < M
  --> ⊢ (if e < 5 then 0 else C.h p e * ts y e s K) = C.h p e * ts y e s K
  exact ifz fun h => by rw [ts_0 (y := y) (e := e) (s := s) (K := K) (h := .inl h), mul_zero]
lemma ρ1_tl {s K : ℕ} (s_ : s < 2 := by bd) (K_ : K < 1024 := by bd) : NB (Ico M C.n) (ρ1 C s K) (out1 y s K) := by
  cx0 C
  --> _mn : M ≤ C.n;  _mt : 5 ≤ MT ∧ MT ≤ M ∧ NT ≤ 64;  _y : y < 3
  have A : NB (Ico M C.n) (fun p => ∑ e ∈ Finset.range M, C.h p e * ts y e s K) (Numerics.sq (sl y s K)) := NB.of (le_trans ssub ((HLb C fun e => ts y e s K).trans (by
    --> ⊢ ∑ e ∈ range M, ts y e s K * ∑ e' ∈ range M, ts y e' s K * HL y e e' ≤ sl y s K
    apply le_of_eq; unfold sl; sc e; /-> e : ℕ;  e_ : e < M  ⊢ … = if ts y e s K = 0 then 0 else ts y e s K * ∑ f ∈ range M, ts y f s K * HL y e f -/ exact (ifz fun h => by rw [h, zero_mul]).symm)))
  have B := RV_tl C (Ph y) s K (fun t K => Numerics.sq (gb y t s K 1 0 0)) fun t t_ K k k_ => by
    --> K_ : K✝ < 1024
    --> A : NB (Ico M C.n) (fun p => ∑ e ∈ range M, C.h p e * ts y e s K✝) (Numerics.sq (sl y s K✝));  t : ℕ
    --> t_ : t < 2;  k : ℕ;  k_ : k < 5
    --> ⊢ NB (Ico M C.n) (Ff C (Ph y) t s K k) (Numerics.sq (gb y t s K 1 0 0))
    simp (disch := bd) only [gb_eq, Nat.one_lt_two, if_true]
    --> ⊢ NB (Ico M C.n) (Ff C (Ph y) t s K k) (Numerics.sq (Bl y (fun g x h z => TQ y 1 g x h z) (cx y t s K 0) (cx y t s K 0)))
    exact (L_tl C (cx y t s K 0) k_).cg fun a h => by have := mem_Ico.1 h; /-> a : ℕ;  h : a ∈ Ico M C.n;  this : M ≤ a ∧ a < C.n  ⊢ Ff C (Ph y) t s K k a = C.L (cx y t s K 0) k a -/ exact (L_0 C K).symm
  --> B : NB (Ico M C.n) (fun p => RV C (Ph y) p s K) (∑ k ∈ range 5, ∑ t ∈ range 2, |cd K (2 * k + t)| * Numerics.sq (gb y t s (fl K (2 * k + t)) 1 0 0))
  refine (((Gf_tl C 0 0 s K).add A).add B).cg fun a h => ?_
  --> a : ℕ;  h : a ∈ Ico M C.n
  --> ⊢ ρ1 C s K a = Gf C (In (v0 y 0 0)) a s K + ∑ e ∈ range M, C.h a e * ts y e s K + RV C (Ph y) a s K
  have h : ¬a < M := by have := mem_Ico.1 h; /-> this : M ≤ a ∧ a < C.n -/ omega
  rw [ρ1, R1, Gf_sp, h_ts C a s_ K_, Ps_z _ h, R0_z, ← Ps_0 (y := y) (a := 0) 0, Ps00]; /-> ⊢ Gf C (In (Ph y [])) a s K + ∑ e ∈ range M, C.h a e * ts y e s K + RV C (Ph y) a s K + 0 - E0 y * Ph y [(a, s)] K = Gf C (In (Ph y [])) a s K + ∑ e ∈ range M, C.h a e * ts y e s K + RV C (Ph y) a s K -/ simp [Ph, h]
lemma ρ1_eq (K) {s a : ℕ} (s_ : s < 2 := by bd) (a_ : 5 ≤ a ∧ a < M := by bd) : Res1 y K s a = ρ1 C s K a := by
  rw [Res1, if_neg (by omega)]; /-> ⊢ GG y 0 0 a s K + rV y 0 0 a s K + r0 y a s K - E0 y * ts y a s K = ρ1 C s K a -/ simp (disch := bd) only [ap% GG_eq C, ap% rV_eq C, ap% r0_eq C, Ps00, ρ1, R1, Ph, if_pos]
def Dg1 (g : St) := ∑ s ∈ Finset.range 2, ∑ K ∈ Finset.range 1024, ∑ a ∈ Finset.Ico 5 C.n, (ee y 1 K + La y a) * g [(a,s)] K^2
def Wt (y : ℕ) (e : ℝ) (b c : ℕ) := if b < M ∧ c < M then e + lam y b + lam y c else e + lmin + lout
def Dg2 (g : St) := ∑ s ∈ Finset.range 2, ∑ t ∈ Finset.range 2, ∑ K ∈ Finset.range 1024, ∑ b ∈ Finset.Ico 5 C.n, ∑ c ∈ Finset.Ico 5 C.n, Wt y (ee y 2 K) b c * g [(b,s),(c,t)] K^2
lemma ee8 (y) [Fa y] (n) {K : ℕ} (K_ : K < 1024 := by bd) (h : 0 < n ∧ n < 7 := by bd) : 1 ≤ ee y n K - 54 * n ∧ par y 8 ≤ ee y 1 K ∧ par y 9 ≤ ee y 3 K ∧ 1 ≤ mu3 y K 0 ∧ 1 ≤ mu3 y K 1 := by
  have := (Fa.F y).2.2.2.2.2.2.2.1 y (Y3 y) n h.2 K K_; refine ⟨?_, this.2⟩; have := this.1.resolve_left (by omega); rw [lm_eq] at this; /-> this✝ : (n = 0 ∨ 1 ≤ ee y n K + ↑n * lmin) ∧ par y 8 ≤ ee y 1 K ∧ par y 9 ≤ ee y 3 K ∧ 1 ≤ mu3 y K 0 ∧ 1 ≤ mu3 y K 1;  this : 1 ≤ ee y n K + ↑n * -54  ⊢ 1 ≤ ee y n K - 54 * ↑n -/ linarith
lemma p9 (y) [Fa y] : 55 ≤ par y 8 ∧ 163 ≤ par y 9 ∧ par y 1 ≤ 1/4 ∧ par y 6 ≤ 1 := by
  obtain ⟨a,b,c,d,-⟩ := (Fa.F y).2.2.2.2.2.2.2.2.1 y (Y3 y); rw [lm_eq] at a b; /-> a : 1 ≤ par y 8 + -54;  b : 1 ≤ par y 9 + 3 * -54;  c : par y 1 ≤ 0.25;  d : par y 6 ≤ 1 -/ refine ⟨?_,?_,?_,?_⟩ <;> linarith
lemma pP (y) [Fa y] (i) (h : i < 16 := by bd) : 0 < par y i := by have := (Fa.F y).2.2.2.2.2.2.1 y (Y3 y) i h; linarith
lemma La54 (y) [Fa y] (a) (h : 5 ≤ a := by bd) : -54 ≤ La y a := lm_eq ▸ La_ge h
lemma la54 (y) [Fa y] (a) (h : 5 ≤ a ∧ a < M := by bd) : -54 ≤ lam y a := lm_eq ▸ (Fa.la a h).1
lemma sec1 (g : St) : -Cost1 y ≤ 2 * (∑ s ∈ Finset.range 2, ∑ K ∈ Finset.range 1024, ∑ a ∈ Finset.Ico 5 C.n, g [(a,s)] K * ρ1 C s K a) + (1 - par y 1) * Dg1 C g := by
  cx0 C; have k : 0 < 1 - par y 1 := by linarith [(p9 y).2.2.1]
  --> _mn : M ≤ C.n;  _mt : 5 ≤ MT ∧ MT ≤ M ∧ NT ≤ 64;  _y : y < 3
  trans -((∑ s ∈ Finset.range 2, ∑ K ∈ Finset.range 1024, ∑ a ∈ Finset.Ico 5 C.n, ρ1 C s K a^2/(ee y 1 K + La y a))/(1-par y 1))
  --> ⊢ -Cost1 y ≤ -((∑ s ∈ range 2, ∑ K ∈ range 1024, ∑ a ∈ Ico 5 C.n, ρ1 C s K a ^ 2 / (ee y 1 K + La y a)) / (1 - par y 1))
  · refine neg_le_neg (div_le_div_of_nonneg_right ?_ k.le); rw [sum_comm]; sc K s
    --> K : ℕ;  K_ : K < 1024;  s : ℕ;  s_ : s < 2
    --> ⊢ … ≤ out1 y s K ^ 2 / (ee y 1 K + lout) + ∑ a ∈ range M, if a < 5 then 0 else Res1 y K s a ^ 2 / (ee y 1 K + lam y a)
    rw [s5m (by omega), spI (m := M) (by omega) C.mn, add_comm]; apply add_le_add
    --> ⊢ ∑ p ∈ Ico M C.n, ρ1 C s K p ^ 2 / (ee y 1 K + La y p) ≤ out1 y s K ^ 2 / (ee y 1 K + lout)
    · have := (ee8 y 1 K_).1
      --> this : 1 ≤ ee y 1 K - 54 * ↑1
      refine le_trans (le_of_eq ?_) (div_le_div_of_nonneg_right (ρ1_tl C s_ K_).2 (by rw [lo_eq]; push_cast at this; /-> this : 1 ≤ ee y 1 K - 54 * 1  ⊢ 0 ≤ ee y 1 K + -31 -/ linarith))
      --> ⊢ ∑ p ∈ Ico M C.n, ρ1 C s K p ^ 2 / (ee y 1 K + La y p) = (∑ a ∈ Ico M C.n, ρ1 C s K a ^ 2) / (ee y 1 K + lout)
      rw [sum_div]; sc a; /-> a : ℕ;  a_ : M ≤ a ∧ a < C.n  ⊢ ρ1 C s K a ^ 2 / (ee y 1 K + La y a) = ρ1 C s K a ^ 2 / (ee y 1 K + lout) -/ rw [La, if_neg (by omega)]
    --> ⊢ ∑ p ∈ Ico 5 M, ρ1 C s K p ^ 2 / (ee y 1 K + La y p) ≤ ∑ a ∈ Ico 5 M, Res1 y K s a ^ 2 / (ee y 1 K + lam y a)
    · sc a; /-> a : ℕ;  a_ : 5 ≤ a ∧ a < M  ⊢ ρ1 C s K a ^ 2 / (ee y 1 K + La y a) ≤ Res1 y K s a ^ 2 / (ee y 1 K + lam y a) -/ rw [ρ1_eq C K s_ a_, La, if_pos a_.2]
  --> ⊢ -((∑ s ∈ range 2, ∑ K ∈ range 1024, ∑ a ∈ Ico 5 C.n, ρ1 C s K a ^ 2 / (ee y 1 K + La y a)) / (1 - par y 1)) ≤ …
  · unfold Dg1; out; mg; sc s K a
    --> s : ℕ;  s_ : s < 2;  K : ℕ;  K_ : K < 1024;  a : ℕ;  a_ : 5 ≤ a ∧ a < C.n
    --> ⊢ -(… / (1 - par y 1)) ≤ 2 * (g [(a, s)] K * ρ1 C s K a) + (1 - par y 1) * ((ee y 1 K + La y a) * g [(a, s)] K ^ 2)
    have := (ee8 y 1 K_).1; push_cast at this
    --> this : 1 ≤ ee y 1 K - 54 * 1
    have := amg (mul_pos (show 0 < ee y 1 K + La y a by linarith [La54 y a]) k) (g [(a,s)] K) (ρ1 C s K a)
    --> this : -(ρ1 C s K a ^ 2 / ((ee y 1 K + La y a) * (1 - par y 1))) ≤ 2 * g [(a, s)] K * ρ1 C s K a + (ee y 1 K + La y a) * (1 - par y 1) * g [(a, s)] K ^ 2
    rw [div_div]; /-> ⊢ -(ρ1 C s K a ^ 2 / ((ee y 1 K + La y a) * (1 - par y 1))) ≤ … -/ linarith
lemma cd_le (v : ℕ → ℝ) (i) (h : i < 10 := by bd) : ∑ K ∈ Finset.range 1024, (cd K i * v (fl K i))^2 ≤ ∑ K ∈ Finset.range 1024, v K^2 := by
  rw [← sum_fl (fun K => v K^2) h]; sc K; rw [mul_pow]; /-> K : ℕ;  K_ : K < 1024  ⊢ cd K i ^ 2 * v (fl K i) ^ 2 ≤ v (fl K i) ^ 2 -/ exact mul_le_of_le_one_left (sq_nonneg _) (ca_sq ..)
lemma P2_le (v) {s t w : ℕ} (s_ : s < 2 := by bd) (t_ : t < 2 := by bd) (w_ : w < 25 := by bd) : ∑ K ∈ Finset.range 1024, P2 v s t K w^2 ≤ ∑ K ∈ Finset.range 1024, v K^2 := by
  simp only [P2, ps, pt, mul_assoc]
  --> ⊢ ∑ x ∈ range 1024, (ca x (2 * (w % 5) + t) * (ca (fl x (2 * (w % 5) + t)) (2 * (w / 5) + s) * v (fl (fl x (2 * (w % 5) + t)) (2 * (w / 5) + s)))) ^ 2 ≤ ∑ K ∈ range 1024, v K ^ 2
  exact (ca_le (fun K => ca K (2*(w/5)+s) * v (fl K (2*(w/5)+s))) (2*(w%5)+t)).trans (ca_le v _ (by omega))
def cW (z : ℕ) (P : ℕ → ℝ) : Ar := fun g x => if x = z then if g < 25 then P g else 0 else 0
lemma sW (y) [Fa y] (P) (T : Ar) {z : ℕ} (z_ : z < 2 := by bd) : ∑ g ∈ Finset.range (nG y), ∑ x ∈ Finset.range 2, cW z P g x * T g x = ∑ w ∈ Finset.range 25, P w * T w z := by
  fy0 y; have := nG5 (y := y)
  --> _mt : 5 ≤ MT ∧ MT ≤ M ∧ NT ≤ 64;  _y : y < 3
  --> this : 5 * M ≤ nF y ∧ nF y = 5 * M + nb y ∧ nG y = nF y + 2 * nc y
  simp only [cW, ite_mul, zero_mul, sum_ite_eq', mem_range, show z < 2 from z_, if_true]; /-> ⊢ (∑ x ∈ range (nG y), if x < 25 then P x * T x z else 0) = ∑ w ∈ range 25, P w * T w z -/ exact cut (by omega) _
lemma Γ_tl {w : ℕ} (w_ : w < 25 := by bd) : ∑ k ∈ Finset.range 5, ∑ a ∈ Finset.Ico MT C.n, C.Γ w 0 a k^2 ≤ TQ y 1 w 1 w 1 + ∑ k ∈ Finset.range 5, ∑ e ∈ Finset.range M, if e < MT then 0 else vv y e k w^2 := by
  cx0 C; have := TQ1 C (cW 1 fun u => if u = w then 1 else 0)
  --> _mn : M ≤ C.n;  _mt : 5 ≤ MT ∧ MT ≤ M ∧ NT ≤ 64;  _y : y < 3
  --> this : ∑ i ∈ range 5, ∑ a ∈ Ico M C.n, C.L (cW 1 fun u => if u = w then 1 else 0) i a ^ 2 ≤ Bl y (TQ y 1) (cW 1 fun u => if u = w then 1 else 0) (cW 1 fun u => if u = w then 1 else 0)
  simp (disch := bd) only [Ctx0.L, Bl, ap% sW y] at this; simp only [ite_mul, zero_mul, one_mul, sum_ite_eq', mem_range, show w < 25 from w_, if_true, C.Gw] at this
  --> this : ∑ x ∈ range 5, ∑ x_1 ∈ Ico M C.n, C.Γ w 0 x_1 x ^ 2 ≤ TQ y 1 w 1 w 1
  refine le_trans (le_of_eq ?_) (add_le_add this le_rfl); rw [← sum_add_distrib]; sc k
  --> k : ℕ;  k_ : k < 5  ⊢ ∑ a ∈ Ico MT C.n, C.Γ w 0 a k ^ 2 = ∑ x ∈ Ico M C.n, C.Γ w 0 x k ^ 2 + …
  rw [spI _mt.2.1 C.mn, spl _mt.2.1, sum_eq_zero (s := range MT) fun i k => if_pos (mem_range.1 k), zero_add, add_comm]; cgr 1
  --> ⊢ ∑ p ∈ Ico MT M, C.Γ w 0 p k ^ 2 = ∑ p ∈ Ico MT M, if p < MT then 0 else vv y p k w ^ 2
  sc e; rw [if_neg (by omega)]; /-> e : ℕ;  e_ : MT ≤ e ∧ e < M  ⊢ C.Γ w 0 e k ^ 2 = vv y e k w ^ 2 -/ simp (disch := bd) only [ap% vv_eq C]
lemma cL_le (v) : ∑ s ∈ Finset.range 2, ∑ K ∈ Finset.range 1024, ∑ a ∈ Finset.Ico MT C.n, R1 C (In v) a s K^2 ≤ cL y * ∑ K ∈ Finset.range 1024, v K^2 := by
  cx0 C; unfold cL
  --> _mn : M ≤ C.n;  _mt : 5 ≤ MT ∧ MT ≤ M ∧ NT ≤ 64;  _y : y < 3
  --> ⊢ … ≤ (20 * hl y + 2000 * ∑ w ∈ range 25, (TQ y 1 w 1 w 1 + ∑ k ∈ range 5, ∑ e ∈ range M, if e < MT then 0 else vv y e k w ^ 2)) * ∑ K ∈ range 1024, v K ^ 2
  set l := ∑ w ∈ Finset.range 25, (TQ y 1 w 1 w 1 + ∑ k ∈ Finset.range 5, ∑ e ∈ Finset.range M, if e < MT then 0 else vv y e k w^2) with e
  --> ⊢ … ≤ (20 * hl y + 2000 * l) * ∑ K ∈ range 1024, v K ^ 2
  have L : ∑ a ∈ Finset.Ico MT C.n, ∑ k ∈ Finset.range 5, ∑ w ∈ Finset.range 25, C.Γ w 0 a k^2 ≤ l := by rw [e, pl2]; sc w; rw [pl1]; /-> w : ℕ;  w_ : w < 25  ⊢ ∑ z ∈ range 5, ∑ i ∈ Ico MT C.n, C.Γ w 0 i z ^ 2 ≤ TQ y 1 w 1 w 1 + ∑ k ∈ range 5, ∑ e ∈ range M, if e < MT then 0 else vv y e k w ^ 2 -/ exact Γ_tl C
  have l0 : 0 ≤ l := le_trans (by positivity) L
  clear_value l
  have A : ∑ s ∈ Finset.range 2, ∑ K ∈ Finset.range 1024, ∑ a ∈ Finset.Ico MT C.n, RV C (In v) a s K^2 ≤ l * ∑ s ∈ Finset.range 2, ∑ K ∈ Finset.range 1024, ∑ k ∈ Finset.range 5, ∑ w ∈ Finset.range 25, (∑ t ∈ Finset.range 2, cd K (2*k+t) * P2 v s t (fl K (2*k+t)) w)^2 := by
    rw [mul_sum]; sc s; rw [mul_sum]; sc K
    --> s : ℕ;  s_ : s < 2;  K : ℕ;  K_ : K < 1024
    --> ⊢ ∑ a ∈ Ico MT C.n, RV C (In v) a s K ^ 2 ≤ l * ∑ k ∈ range 5, ∑ w ∈ range 25, (∑ t ∈ range 2, cd K (2 * k + t) * P2 v s t (fl K (2 * k + t)) w) ^ 2
    refine le_trans ?_ (mul_le_mul_of_nonneg_right L (by positivity)); rw [sum_mul]; sc a
    --> a : ℕ;  a_ : MT ≤ a ∧ a < C.n
    --> ⊢ RV C (In v) a s K ^ 2 ≤ (∑ k ∈ range 5, ∑ w ∈ range 25, C.Γ w 0 a k ^ 2) * …
    have := sum_mul_sq_le_sq_mul_sq (range 5 ×ˢ range 25) (fun x => C.Γ x.2 0 a x.1) (fun x => ∑ t ∈ Finset.range 2, cd K (2*x.1+t) * P2 v s t (fl K (2*x.1+t)) x.2)
    --> this : (∑ i ∈ range 5 ×ˢ range 25, C.Γ i.2 0 a i.1 * ∑ t ∈ range 2, cd K (2 * i.1 + t) * P2 v s t (fl K (2 * i.1 + t)) i.2) ^ 2 ≤ (∑ i ∈ range 5 ×ˢ range 25, C.Γ i.2 0 a i.1 ^ 2) * ∑ i ∈ range 5 ×ˢ range 25, (∑ t ∈ range 2, cd K (2 * i.1 + t) * P2 v s t (fl K (2 * i.1 + t)) i.2) ^ 2
    simp only [sum_product] at this; refine le_trans (le_of_eq ?_) this
    --> this : (∑ x ∈ range 5, ∑ x_1 ∈ range 25, C.Γ x_1 0 a x * ∑ x_2 ∈ range 2, cd K (2 * x + x_2) * P2 v s x_2 (fl K (2 * x + x_2)) x_1) ^ 2 ≤ (∑ x ∈ range 5, ∑ x_1 ∈ range 25, C.Γ x_1 0 a x ^ 2) * ∑ x ∈ range 5, ∑ x_1 ∈ range 25, (∑ x_2 ∈ range 2, cd K (2 * x + x_2) * P2 v s x_2 (fl K (2 * x + x_2)) x_1) ^ 2
    --> ⊢ RV C (In v) a s K ^ 2 = (∑ x ∈ range 5, ∑ x_1 ∈ range 25, C.Γ x_1 0 a x * ∑ x_2 ∈ range 2, cd K (2 * x + x_2) * P2 v s x_2 (fl K (2 * x + x_2)) x_1) ^ 2
    rw [RV_In C v a_.2 s_ K_]; cgr 1; sc k; rw [pl1]; /-> k : ℕ;  k_ : k < 5  ⊢ ∑ z ∈ range 25, ∑ i ∈ range 2, C.Γ z 0 a k * (cd K (2 * k + i) * P2 v s i (fl K (2 * k + i)) z) = ∑ x ∈ range 25, C.Γ x 0 a k * ∑ x_1 ∈ range 2, cd K (2 * k + x_1) * P2 v s x_1 (fl K (2 * k + x_1)) x -/ simp only [mul_sum]
  have B : ∑ s ∈ Finset.range 2, ∑ K ∈ Finset.range 1024, ∑ k ∈ Finset.range 5, ∑ w ∈ Finset.range 25, (∑ t ∈ Finset.range 2, cd K (2*k+t) * P2 v s t (fl K (2*k+t)) w)^2 ≤ ∑ s ∈ Finset.range 2, ∑ k ∈ Finset.range 5, ∑ w ∈ Finset.range 25, 4 * ∑ K ∈ Finset.range 1024, v K^2 := by
    sc s; rw [pl1]; sc k; rw [pl1]; sc w
    --> s : ℕ;  s_ : s < 2;  k : ℕ;  k_ : k < 5;  w : ℕ;  w_ : w < 25
    --> ⊢ ∑ i ∈ range 1024, (∑ t ∈ range 2, cd i (2 * k + t) * P2 v s t (fl i (2 * k + t)) w) ^ 2 ≤ 4 * ∑ K ∈ range 1024, v K ^ 2
    have h (t) (t_ : t < 2) := (cd_le (fun K => P2 v s t K w) (2*k+t)).trans (P2_le v s_ t_ w_)
    --> h : ∀ t < 2, ∑ K ∈ range 1024, (cd K (2 * k + t) * P2 v s t (fl K (2 * k + t)) w) ^ 2 ≤ ∑ K ∈ range 1024, v K ^ 2
    refine le_trans ?_ ((mul_le_mul_of_nonneg_left (add_le_add (h 0 (by bd)) (h 1 (by bd))) zero_le_two).trans (by linarith))
    --> ⊢ … ≤ 2 * (∑ K ∈ range 1024, (cd K (2 * k + 0) * P2 v s 0 (fl K (2 * k + 0)) w) ^ 2 + ∑ K ∈ range 1024, (cd K (2 * k + 1) * P2 v s 1 (fl K (2 * k + 1)) w) ^ 2)
    rw [← sum_add_distrib, mul_sum]; sc K; rw [s2]; /-> K : ℕ;  K_ : K < 1024  ⊢ (cd K (2 * k + 0) * P2 v s 0 (fl K (2 * k + 0)) w + cd K (2 * k + 1) * P2 v s 1 (fl K (2 * k + 1)) w) ^ 2 ≤ 2 * (… + …) -/ exact add_sq_le
  have D : ∑ s ∈ Finset.range 2, ∑ K ∈ Finset.range 1024, ∑ a ∈ Finset.Ico MT C.n, R1 C (In v) a s K^2 ≤ ∑ s ∈ Finset.range 2, ∑ K ∈ Finset.range 1024, ∑ a ∈ Finset.Ico MT C.n, 2*(Gf C (In v) a s K^2 + RV C (In v) a s K^2) := by sc s K a; /-> s : ℕ;  s_ : s < 2;  K : ℕ;  K_ : K < 1024;  a : ℕ;  a_ : MT ≤ a ∧ a < C.n  ⊢ R1 C (In v) a s K ^ 2 ≤ 2 * (Gf C (In v) a s K ^ 2 + RV C (In v) a s K ^ 2) -/ exact add_sq_le
  simp only [← mul_sum, sum_add_distrib] at D; simp only [sum_const, card_range, nsmul_eq_mul] at B; push_cast at B
  --> D : … ≤ 2 * (∑ x ∈ range 2, ∑ x_1 ∈ range 1024, ∑ x_2 ∈ Ico MT C.n, Gf C (In v) x_2 x x_1 ^ 2 + ∑ x ∈ range 2, ∑ x_1 ∈ range 1024, ∑ x_2 ∈ Ico MT C.n, RV C (In v) x_2 x x_1 ^ 2)
  --> B : … ≤ 2 * (5 * (25 * (4 * ∑ K ∈ range 1024, v K ^ 2)))
  linarith [mul_le_mul_of_nonneg_left B l0, Gf_le C v]
lemma box {l m n} (h : m ≤ n) (f : Ar) : ∑ b ∈ Finset.Ico l n, ∑ c ∈ Finset.Ico l n, (if b < m ∧ c < m then f b c else 0) = ∑ b ∈ Finset.Ico l m, ∑ c ∈ Finset.Ico l m, f b c := by
  simp only [ite_and, sum_ite_irrel, sum_const_zero, cuI h]
def Tl (m : ℕ) (f : Ar) := ∑ b ∈ Finset.Ico 5 C.n, ∑ c ∈ Finset.Ico 5 C.n, if b < m ∧ c < m then 0 else f b c
lemma Tl_g {l m n} (h : m ≤ n) (f : Ar) : ∑ b ∈ Finset.Ico l n, ∑ c ∈ Finset.Ico l n, f b c = (∑ b ∈ Finset.Ico l m, ∑ c ∈ Finset.Ico l m, f b c) + ∑ b ∈ Finset.Ico l n, ∑ c ∈ Finset.Ico l n, if b < m ∧ c < m then 0 else f b c := by
  rw [← box h]; mg; sc b c; /-> b : ℕ;  b_ : l ≤ b ∧ b < n;  c : ℕ;  c_ : l ≤ c ∧ c < n  ⊢ f b c = (if b < m ∧ c < m then f b c else 0) + if b < m ∧ c < m then 0 else f b c -/ split_ifs <;> simp
lemma Tl_s {m} (h : m ≤ C.n) (f : Ar) : ∑ b ∈ Finset.Ico 5 C.n, ∑ c ∈ Finset.Ico 5 C.n, f b c = (∑ b ∈ Finset.Ico 5 m, ∑ c ∈ Finset.Ico 5 m, f b c) + Tl C m f := Tl_g h f
lemma Tl_le {m} {f g : Ar} (h : ∀ b : ℕ, 5 ≤ b ∧ b < C.n → ∀ c : ℕ, 5 ≤ c ∧ c < C.n → ¬(b < m ∧ c < m) → f b c ≤ g b c) : Tl C m f ≤ Tl C m g := by
  unfold Tl; sc b c; split_ifs with k; rfl; /-> b : ℕ;  b_ : 5 ≤ b ∧ b < C.n;  c : ℕ;  c_ : 5 ≤ c ∧ c < C.n;  k : ¬(b < m ∧ c < m)  ⊢ f b c ≤ g b c -/ exact h b b_ c c_ k
lemma Tl_a (m) (f g : Ar) : Tl C m (fun b c => f b c + g b c) = Tl C m f + Tl C m g := by
  unfold Tl; mg; sc b c; /-> b : ℕ;  b_ : 5 ≤ b ∧ b < C.n;  c : ℕ;  c_ : 5 ≤ c ∧ c < C.n  ⊢ (if b < m ∧ c < m then 0 else f b c + g b c) = (if b < m ∧ c < m then 0 else f b c) + if b < m ∧ c < m then 0 else g b c -/ split_ifs <;> simp
lemma Tl_m (m k) (f : Ar) : Tl C m (fun b c => k * f b c) = k * Tl C m f := by simp only [Tl, mul_sum, mul_ite, mul_zero]
lemma Tl_sq {m} (h : m ≤ C.n) (f : Ar) : Tl C m (fun b c => f b c^2) ≤ (∑ p ∈ Finset.range C.n, ∑ q ∈ Finset.range C.n, f p q^2) - ∑ p ∈ Finset.range m, ∑ q ∈ Finset.range m, f p q^2 := by
  simp only [range_eq_Ico]; rw [Tl_g h, add_sub_cancel_left]
  --> ⊢ (Tl C m fun b c => f b c ^ 2) ≤ ∑ b ∈ Ico 0 C.n, ∑ c ∈ Ico 0 C.n, if b < m ∧ c < m then 0 else f b c ^ 2
  exact le_trans (sum_le_sum fun b _ => ssub (T := Ico 0 C.n)) ssub
lemma box5 {m} (h : 5 ≤ m) (f : Ar) : ∑ b ∈ Finset.range m, ∑ c ∈ Finset.range m, (if b < 5 ∨ c < 5 then 0 else f b c) = ∑ b ∈ Finset.Ico 5 m, ∑ c ∈ Finset.Ico 5 m, f b c := by
  simp only [ite_or, sum_ite_irrel, sum_const_zero, s5m h]
lemma TV_le (P : ℕ → ℝ) : Tl C M (fun b c => (∑ w ∈ Finset.range 25, C.Γ w 0 b c * P w)^2) ≤ ∑ w ∈ Finset.range 25, ∑ u ∈ Finset.range 25, P w * P u * TV y w u := by
  refine (Tl_sq C C.mn _).trans ?_; simp only [TV, mul_sub, sum_sub_distrib]; apply sub_le_sub
  --> ⊢ ∑ p ∈ range C.n, ∑ q ∈ range C.n, (∑ w ∈ range 25, C.Γ w 0 p q * P w) ^ 2 ≤ ∑ x ∈ range 25, ∑ x_1 ∈ range 25, P x * P x_1 * Gram0 y 0 x 0 x_1 0
  · have := C.B0 (cW 0 P); simp (disch := bd) only [Ctx0.L, Bl, ap% sW y] at this
    --> this : ∑ x ∈ range C.n, ∑ x_1 ∈ range C.n, (∑ w ∈ range 25, P w * C.Γ w 0 x x_1) ^ 2 ≤ ∑ w ∈ range 25, P w * ∑ w_1 ∈ range 25, P w_1 * Gram0 y 0 w 0 w_1 0
    simpa only [mul_sum, mul_assoc, mul_comm (C.Γ _ _ _ _)] using this
  --> ⊢ (∑ x ∈ range 25, ∑ x_1 ∈ range 25, P x * P x_1 * ∑ b ∈ range M, ∑ c ∈ range M, if GM y x (oa b) (oa c) = 0 then 0 else vv y b c x * vv y b c x_1) ≤ ∑ p ∈ range M, ∑ q ∈ range M, (∑ w ∈ range 25, C.Γ w 0 p q * P w) ^ 2
  · apply le_of_eq; simp only [pow_two]; out; pl 2 b 2 c 0 w 0 u
    --> b : ℕ;  b_ : b < M;  c : ℕ;  c_ : c < M;  w : ℕ;  w_ : w < 25;  u : ℕ;  u_ : u < 25
    --> ⊢ (P w * P u * if GM y w (oa b) (oa c) = 0 then 0 else vv y b c w * vv y b c u) = C.Γ w 0 b c * P w * (C.Γ u 0 b c * P u)
    rw [ifz fun h => by rw [vv, PP0 h, zero_mul]]; simp (disch := bd) only [ap% vv_eq C]; /-> ⊢ P w * P u * (C.Γ w 0 b c * C.Γ u 0 b c) = C.Γ w 0 b c * P w * (C.Γ u 0 b c * P u) -/ ring
lemma Gam_le (P : ℕ → ℝ) (k) (h : 0 < e2c y k + lmin + lout) : ∑ b ∈ Finset.Ico 5 C.n, ∑ c ∈ Finset.Ico 5 C.n, (∑ w ∈ Finset.range 25, C.Γ w 0 b c * P w)^2 / Wt y (e2c y k) b c ≤ ∑ w ∈ Finset.range 25, ∑ u ∈ Finset.range 25, P w * P u * Gam2 y k w u := by
  cx0 C; rw [Tl_s C C.mn, add_comm]; simp only [Gam2, mul_add, sum_add_distrib]; apply add_le_add
  --> _mn : M ≤ C.n;  _mt : 5 ≤ MT ∧ MT ≤ M ∧ NT ≤ 64;  _y : y < 3
  --> ⊢ (Tl C M fun b c => …) ≤ ∑ x ∈ range 25, ∑ x_1 ∈ range 25, P x * P x_1 * (TV y x x_1 / (e2c y k + lmin + lout))
  · simp only [← mul_div_assoc, ← sum_div]; refine le_trans ?_ (div_le_div_of_nonneg_right (TV_le C P) h.le)
    --> ⊢ … ≤ (Tl C M fun b c => (∑ w ∈ range 25, C.Γ w 0 b c * P w) ^ 2) / (e2c y k + lmin + lout)
    rw [div_eq_inv_mul, ← Tl_m]; /-> ⊢ … ≤ Tl C M fun b c => (e2c y k + lmin + lout)⁻¹ * … -/ exact Tl_le C fun b _ c _ k => by rw [Wt, if_neg k, div_eq_inv_mul]
  --> _mn : M ≤ C.n;  _mt : 5 ≤ MT ∧ MT ≤ M ∧ NT ≤ 64;  _y : y < 3
  --> ⊢ ∑ b ∈ Ico 5 M, ∑ c ∈ Ico 5 M, … ≤ ∑ x ∈ range 25, ∑ x_1 ∈ range 25, P x * P x_1 * ∑ b ∈ range M, ∑ c ∈ range M, if b < 5 ∨ c < 5 ∨ GM y x (oa b) (oa c) * GM y x_1 (oa b) (oa c) = 0 then 0 else vv y b c x * vv y b c x_1 / (e2c y k + lam y b + lam y c)
  · apply le_of_eq; simp only [ite_or, sum_ite_irrel, sum_const_zero, s5m (show 5 ≤ M by omega), pow_two]; out; pl 2 w 2 u 0 b 0 c
    --> w : ℕ;  w_ : w < 25;  u : ℕ;  u_ : u < 25;  b : ℕ;  b_ : 5 ≤ b ∧ b < M;  c : ℕ;  c_ : 5 ≤ c ∧ c < M
    --> ⊢ C.Γ w 0 b c * P w * (C.Γ u 0 b c * P u) / Wt y (e2c y k) b c = P w * P u * if GM y w (oa b) (oa c) * GM y u (oa b) (oa c) = 0 then 0 else vv y b c w * vv y b c u / (e2c y k + lam y b + lam y c)
    rw [ifz fun h => by rcases mul_eq_zero.1 h with h|h <;> simp [vv, PP0 h], Wt, if_pos (by omega)]; simp (disch := bd) only [ap% vv_eq C]; /-> ⊢ … / (e2c y k + lam y b + lam y c) = P w * P u * (C.Γ w 0 b c * C.Γ u 0 b c / (e2c y k + lam y b + lam y c)) -/ ring
lemma W2_ge (y) [Fa y] (e : ℝ) (b c) (h : 5 ≤ b ∧ 5 ≤ c := by bd) : e - 108 ≤ Wt y e b c ∧ Wt y e b c ≤ e + La y b + La y c ∧ Wt y e b c ≤ e + 20000000 := by
  have A := La54 y b; have B := La54 y c
  --> A : -54 ≤ La y b;  B : -54 ≤ La y c
  unfold Wt; split_ifs with k
  --> k : b < M ∧ c < M
  --> ⊢ e - 108 ≤ e + lam y b + lam y c ∧ e + lam y b + lam y c ≤ e + La y b + La y c ∧ e + lam y b + lam y c ≤ e + 20000000
  · simp only [La, k.1, k.2, if_true] at A B ⊢; /-> A : -54 ≤ lam y b;  B : -54 ≤ lam y c  ⊢ e - 108 ≤ e + lam y b + lam y c ∧ e + lam y b + lam y c ≤ e + lam y b + lam y c ∧ … -/ refine ⟨?_,?_,?_⟩ <;> linarith [(Fa.la (y := y) b (by omega)).2, (Fa.la (y := y) c (by omega)).2]
  --> k : ¬(b < M ∧ c < M)
  --> ⊢ e - 108 ≤ e + lmin + lout ∧ e + lmin + lout ≤ e + La y b + La y c ∧ e + lmin + lout ≤ e + 20000000
  · rw [lm_eq, lo_eq]; refine ⟨by linarith, ?_, by linarith⟩
    --> ⊢ e + -54 + -31 ≤ e + La y b + La y c
    rcases not_and_or.1 k with k|k
    --> k : ¬b < M
    · rw [La, if_neg k, lo_eq]; /-> ⊢ e + -54 + -31 ≤ e + -31 + La y c -/ linarith
    --> k : ¬c < M
    · rw [La.eq_1 y c, if_neg k, lo_eq]; /-> ⊢ e + -54 + -31 ≤ e + La y b + -31 -/ linarith
lemma amg2 {k B D : ℝ} (k0 : 0 < k) (h : 0 < B) (l : B ≤ D) (g r : ℝ) : -(r^2/B/k) ≤ 2*(g*r) + k*(D*g^2) := by
  have := amg (mul_pos h k0) g r; rw [div_div]; /-> this : -(r ^ 2 / (B * k)) ≤ 2 * g * r + B * k * g ^ 2  ⊢ -(r ^ 2 / (B * k)) ≤ 2 * (g * r) + k * (D * g ^ 2) -/ linarith [mul_le_mul_of_nonneg_left l (mul_nonneg k0.le (sq_nonneg g))]
lemma share {g} (h : Ant g) (z : ∀ K, g [] K = 0) (v) {k : ℝ} (k0 : 0 < k) : MQ (AF y k) v v ≤ Q C (In v) (In v) + 2 * Q C g (In v) + k * (Dg1 C g + Dg2 C g/2) := by
  cx0 C; have p := (p9 y).1; have p8 : 0 < par y 8 + lmin := by rw [lm_eq]; /-> _mn : M ≤ C.n;  _mt : 5 ≤ MT ∧ MT ≤ M ∧ NT ≤ 64;  _y : y < 3;  p : 55 ≤ par y 8  ⊢ 0 < par y 8 + -54 -/ linarith
  --> _mn : M ≤ C.n;  _mt : 5 ≤ MT ∧ MT ≤ M ∧ NT ≤ 64;  _y : y < 3;  p : 55 ≤ par y 8
  have A : -((∑ s ∈ Finset.range 2, ∑ K ∈ Finset.range 1024, ∑ a ∈ Finset.Ico 5 MT, R1 C (In v) a s K^2/(par y 8 + lam y a))/k) + -((∑ s ∈ Finset.range 2, ∑ K ∈ Finset.range 1024, ∑ a ∈ Finset.Ico MT C.n, R1 C (In v) a s K^2)/(par y 8 + lmin)/k) ≤ 2 * (∑ s ∈ Finset.range 2, ∑ K ∈ Finset.range 1024, ∑ a ∈ Finset.Ico 5 C.n, g [(a,s)] K * R1 C (In v) a s K) + k * Dg1 C g := by
    unfold Dg1; out; simp only [← sum_add_distrib]; sc s K; have := (ee8 y 1 K_).2.1
    --> s : ℕ;  s_ : s < 2;  K : ℕ;  K_ : K < 1024;  this : par y 8 ≤ ee y 1 K
    --> ⊢ ∑ x ∈ Ico 5 MT, -(R1 C (In v) x s K ^ 2 / (par y 8 + lam y x) / k) + ∑ x ∈ Ico MT C.n, -(R1 C (In v) x s K ^ 2 / (par y 8 + lmin) / k) ≤ ∑ x ∈ Ico 5 C.n, (2 * (g [(x, s)] K * R1 C (In v) x s K) + k * ((ee y 1 K + La y x) * g [(x, s)] K ^ 2))
    rw [spI _mt.1 (nT C)]; apply add_le_add <;> sc a
    --> a : ℕ;  a_ : 5 ≤ a ∧ a < MT
    --> ⊢ -(R1 C (In v) a s K ^ 2 / (par y 8 + lam y a) / k) ≤ 2 * (g [(a, s)] K * R1 C (In v) a s K) + k * ((ee y 1 K + La y a) * g [(a, s)] K ^ 2)
    · exact amg2 k0 (by linarith [la54 y a]) (by rw [La, if_pos (by omega)]; linarith) _ _
    --> a : ℕ;  a_ : MT ≤ a ∧ a < C.n
    --> ⊢ -(R1 C (In v) a s K ^ 2 / (par y 8 + lmin) / k) ≤ 2 * (g [(a, s)] K * R1 C (In v) a s K) + k * ((ee y 1 K + La y a) * g [(a, s)] K ^ 2)
    · exact amg2 k0 p8 (by rw [lm_eq]; linarith [La54 y a]) _ _
  have B : -((∑ s ∈ Finset.range 2, ∑ t ∈ Finset.range 2, ∑ K ∈ Finset.range 1024, id (∑ w ∈ Finset.range 25, ∑ u ∈ Finset.range 25, P2 v s t K w * P2 v s t K u * Gam2 y (K%4) w u))/k) ≤ 2 * (∑ s ∈ Finset.range 2, ∑ t ∈ Finset.range 2, ∑ K ∈ Finset.range 1024, ∑ b ∈ Finset.Ico 5 C.n, ∑ c ∈ Finset.Ico 5 C.n, g [(b,s),(c,t)] K * Ff C (In v) s t K b c) + k * Dg2 C g := by
    unfold Dg2; out; simp only [← sum_add_distrib]; sc s t K; obtain ⟨e1,e2⟩ := (Fa.F y).2.2.2.2.2.2.2.2.2.1 y _y K K_; rw [lm_eq] at e2
    --> s : ℕ;  s_ : s < 2;  t : ℕ;  t_ : t < 2;  K : ℕ;  K_ : K < 1024;  e1 : e2c y (K % 4) ≤ ee y 2 K
    --> e2 : 1 ≤ e2c y (K % 4) + 2 * -54
    --> ⊢ -(… / k) ≤ ∑ x ∈ Ico 5 C.n, ∑ x_1 ∈ Ico 5 C.n, (2 * (g [(x, s), (x_1, t)] K * Ff C (In v) s t K x x_1) + k * (Wt y (ee y 2 K) x x_1 * g [(x, s), (x_1, t)] K ^ 2))
    refine le_trans (neg_le_neg (div_le_div_of_nonneg_right (Gam_le C (P2 v s t K) (K%4) (by rw [lm_eq, lo_eq]; linarith)) k0.le)) ?_
    --> ⊢ -((∑ b ∈ Ico 5 C.n, ∑ c ∈ Ico 5 C.n, (∑ w ∈ range 25, C.Γ w 0 b c * P2 v s t K w) ^ 2 / Wt y (e2c y (K % 4)) b c) / k) ≤ …
    out; sc b c; rw [← Ff_In C v s t K b_.2 c_.2]
    --> b : ℕ;  b_ : 5 ≤ b ∧ b < C.n;  c : ℕ;  c_ : 5 ≤ c ∧ c < C.n
    --> ⊢ -(Ff C (In v) s t K b c ^ 2 / Wt y (e2c y (K % 4)) b c / k) ≤ 2 * (g [(b, s), (c, t)] K * Ff C (In v) s t K b c) + k * (Wt y (ee y 2 K) b c * g [(b, s), (c, t)] K ^ 2)
    exact amg2 k0 (by linarith [(W2_ge y (e2c y (K%4)) b c).1]) (by unfold Wt; split_ifs <;> linarith) _ _
  have D : Q C g (In v) = (∑ s ∈ Finset.range 2, ∑ K ∈ Finset.range 1024, ∑ a ∈ Finset.Ico 5 C.n, g [(a,s)] K * R1 C (In v) a s K) + (∑ s ∈ Finset.range 2, ∑ t ∈ Finset.range 2, ∑ K ∈ Finset.range 1024, ∑ b ∈ Finset.Ico 5 C.n, ∑ c ∈ Finset.Ico 5 C.n, g [(b,s),(c,t)] K * Ff C (In v) s t K b c)/2 := by
    rw [Q_In, lq_eq C (g := g) (h.as []) (As_In v)]; simp only [z, zero_mul, zero_add, sum_add_distrib, sEx, ← sum_div]; cgr 1
    --> ⊢ ∑ x ∈ range 1024, ∑ x_1 ∈ range 2, ∑ x_2 ∈ Ico 5 C.n, g [(x_2, x_1)] x * R1 C (In v) x_2 x_1 x = …
    · exact sum_comm
    --> ⊢ (∑ i ∈ range 1024, ∑ x ∈ range 2, ∑ x_1 ∈ Ico 5 C.n, ∑ x_2 ∈ range 2, ∑ x_3 ∈ Ico 5 C.n, g [(x_1, x), (x_3, x_2)] i * Ff C (In v) x x_2 i x_1 x_3) / 2 = …
    · refine congrArg (fun x : ℝ => x/2) ?_; pl 1 s 2 t; /-> s : ℕ;  s_ : s < 2;  t : ℕ;  t_ : t < 2  ⊢ ∑ i ∈ range 1024, ∑ j ∈ Ico 5 C.n, ∑ x ∈ Ico 5 C.n, g [(j, s), (x, t)] i * Ff C (In v) s t i j x = … -/ rfl
  have E : MQ (Mat y 3) v v = (∑ s ∈ Finset.range 2, ∑ t ∈ Finset.range 2, ∑ K ∈ Finset.range 1024, ∑ w ∈ Finset.range 25, ∑ u ∈ Finset.range 25, P2 v s t K w * P2 v s t K u * Gam2 y (K%4) w u)/2 + ∑ s ∈ Finset.range 2, ∑ K ∈ Finset.range 1024, ∑ a ∈ Finset.Ico 5 MT, R1 C (In v) a s K^2/(par y 8 + lam y a) := by
    rw [MQ3 C]; simp only [sum_add_distrib, ← mul_div_assoc, ← sum_div]; cgr 2; sc s; /-> s : ℕ;  s_ : s < 2  ⊢ ∑ i ∈ range 1024, ∑ i_1 ∈ range 2, ∑ i_2 ∈ range 25, ∑ i_3 ∈ range 25, P2 v s i_1 i i_2 * P2 v s i_1 i i_3 * Gam2 y (i % 4) i_2 i_3 = … -/ exact sum_comm
  have G := div_le_div_of_nonneg_right (div_le_div_of_nonneg_right (cL_le C v) p8.le) k0.le
  --> G : (∑ s ∈ range 2, ∑ K ∈ range 1024, ∑ a ∈ Ico MT C.n, R1 C (In v) a s K ^ 2) / (par y 8 + lmin) / k ≤ (cL y * ∑ K ∈ range 1024, v K ^ 2) / (par y 8 + lmin) / k
  unfold AF; rw [MQ_b, MQ_b, MQ_q, MQ_d (fun _ => E0 y + cL y/(par y 8 + lmin)/k), ← mul_sum, Q_II, D, E]; simp only [id] at B
  --> B : -((∑ x ∈ range 2, ∑ x_1 ∈ range 2, ∑ x_2 ∈ range 1024, ∑ w ∈ range 25, ∑ u ∈ range 25, P2 v x x_1 x_2 w * P2 v x x_1 x_2 u * Gam2 y (x_2 % 4) w u) / k) ≤ …
  --> ⊢ (long)
  linear_combination A + B/2 + G
lemma Dg1_le (g) : Dg1 C g ≤ Bk C 0 g := by
  rw [Dg1, sum_comm]; simp only [Bk, SL]; sc K; have := hP_La C g [] K
  --> K : ℕ;  K_ : K < 1024;  this : ∑ x ∈ Ex C.n, La y x.1 * g ([] ++ [x]) K ^ 2 ≤ hP C g [] K
  --> ⊢ ∑ x ∈ range 2, ∑ a ∈ Ico 5 C.n, (ee y 1 K + La y a) * g [(a, x)] K ^ 2 ≤ (↑0 + 1) * hP C g [] K + ee y (0 + 1) K * ∑ x ∈ Ex C.n, g ([] ++ [x]) K ^ 2
  simp only [sEx, List.nil_append] at this ⊢; simp only [add_mul, sum_add_distrib, ← mul_sum]; push_cast; /-> this : ∑ x ∈ range 2, ∑ x_1 ∈ Ico 5 C.n, La y x_1 * g [(x_1, x)] K ^ 2 ≤ hP C g [] K  ⊢ ee y 1 K * ∑ i ∈ range 2, ∑ i_1 ∈ Ico 5 C.n, g [(i_1, i)] K ^ 2 + ∑ x ∈ range 2, ∑ x_1 ∈ Ico 5 C.n, La y x_1 * g [(x_1, x)] K ^ 2 ≤ 0 * hP C g [] K + 1 * hP C g [] K + ee y 1 K * ∑ s ∈ range 2, ∑ a ∈ Ico 5 C.n, g [(a, s)] K ^ 2 -/ linarith
end MB
end
end

-- Module M6
section
noncomputable section
namespace MB
open Finset Numerics
set_option maxHeartbeats 600000
variable {y : ℕ} [Fa y] (C : Ctx y)
def Sm (f : Ctx y → ℝ) := ∃ B, ∀ C, |f C| ≤ B * C.ε
lemma Sm.z : Sm fun _ : Ctx y => 0 := ⟨0, by simp⟩
lemma Sm.add {f g : Ctx y → ℝ} : Sm f → Sm g → Sm fun C => f C + g C := fun ⟨a,h⟩ ⟨b,k⟩ => ⟨a+b, fun C => by linarith [h C, k C, abs_add_le (f C) (g C)]⟩
lemma Sm.mul {f : Ctx y → ℝ} (c) : Sm f → Sm fun C => c * f C := fun ⟨a,h⟩ => ⟨|c| * a, fun C => by rw [abs_mul, mul_assoc]; gcongr; /-> ⊢ |f C| ≤ a * C.ε -/ exact h C⟩
lemma Sm.sum {n} {f : ℕ → Ctx y → ℝ} (h : ∀ k < n, Sm (f k)) : Sm fun C => ∑ k ∈ Finset.range n, f k C := by
  induction n with
  --> h : ∀ k < 0, Sm (f k)  ⊢ Sm fun C => ∑ k ∈ range 0, f k C
  | zero => exact Sm.z
  --> ih : (∀ k < n, Sm (f k)) → Sm fun C => ∑ k ∈ range n, f k C;  h : ∀ k < n + 1, Sm (f k)
  --> ⊢ Sm fun C => ∑ k ∈ range (n + 1), f k C
  | succ n ih => simp only [sum_range_succ]; /-> ⊢ Sm fun C => ∑ k ∈ range n, f k C + f n C -/ exact (ih fun k _ => h k (by omega)).add (h n (by omega))
def cU (y s t K : ℕ) (f : ℕ → ℕ → Ar) (b c : ℕ) := ∑ k ∈ Finset.range (nc y), ∑ x ∈ Finset.range 2, cux y s t K k x * f k x b c
lemma L_U (s t K) {z : ℕ} (z_ : z < 2 := by bd) : C.L (cx y s t K (z+1)) = cU y s t K fun k => C.Γ (nF y+2*k+z) := by
  ext b c; /-> b c : ℕ  ⊢ C.L (cx y s t K (z + 1)) b c = cU y s t K (fun k => C.Γ (nF y + 2 * k + z)) b c -/ exact sU (y := y) s t K (z := z) (T := fun g x => C.Γ g x b c)
lemma cU_h (s t K f b c) : C.h2 (cU y s t K f) b c = cU y s t K (fun k x => C.h2 (f k x)) b c := by
  simp only [Ctx0.h2, cU, mul_add, sum_add_distrib, mul_sum]; /-> ⊢ ∑ a ∈ Ico 5 C.n, ∑ x ∈ range (nc y), ∑ i ∈ range 2, C.h b a * (cux y s t K x i * f x i a c) + ∑ a ∈ Ico 5 C.n, ∑ x ∈ range (nc y), ∑ i ∈ range 2, C.h c a * (cux y s t K x i * f x i b a) = ∑ x ∈ range (nc y), ∑ x_1 ∈ range 2, ∑ i ∈ Ico 5 C.n, cux y s t K x x_1 * (C.h b i * f x x_1 i c) + ∑ x ∈ range (nc y), ∑ x_1 ∈ range 2, ∑ i ∈ Ico 5 C.n, cux y s t K x x_1 * (C.h c i * f x x_1 b i) -/ cgr 1 <;> (pl 1 k 1 x 0 a; ring)
lemma cU_J (s t K f b c) : C.J (cU y s t K f) b c = cU y s t K (fun k x => C.J (f k x)) b c := by
  simp only [Ctx0.J, cU, mul_add, sum_add_distrib, mul_sum]; /-> ⊢ ∑ x ∈ range 5, ∑ x_1 ∈ range (nc y), ∑ i ∈ range 2, C.h b x * (cux y s t K x_1 i * f x_1 i x c) + ∑ x ∈ range 5, ∑ x_1 ∈ range (nc y), ∑ i ∈ range 2, C.h c x * (cux y s t K x_1 i * f x_1 i b x) = ∑ x ∈ range (nc y), ∑ x_1 ∈ range 2, ∑ i ∈ range 5, cux y s t K x x_1 * (C.h b i * f x x_1 i c) + ∑ x ∈ range (nc y), ∑ x_1 ∈ range 2, ∑ i ∈ range 5, cux y s t K x x_1 * (C.h c i * f x x_1 b i) -/ cgr 1 <;> (pl 1 k 1 x 0 a; ring)
lemma cU_b (s t K f g b c) : cU y s t K f b c - cU y s t K g b c = cU y s t K (fun k x b c => f k x b c - g k x b c) b c := by simp only [cU, mul_sub, sum_sub_distrib]
lemma cU_sm (s t K) (f : Ctx y → ℕ → ℕ → Ar) (h : ∀ C : Ctx y, ∀ k : ℕ, k < nc y → ∀ x : ℕ, x < 2 → ∑ b ∈ Finset.Ico 5 C.n, ∑ c ∈ Finset.Ico 5 C.n, f C k x b c^2 ≤ C.ε) : Sm fun C : Ctx y => ∑ b ∈ Finset.Ico 5 C.n, ∑ c ∈ Finset.Ico 5 C.n, cU y s t K (f C) b c^2 := by
  refine ⟨(∑ k ∈ Finset.range (nc y), ∑ x ∈ Finset.range 2, cux y s t K k x^2) * ∑ k ∈ Finset.range (nc y), ∑ x ∈ Finset.range 2, 1, fun C => ?_⟩
  --> C : Ctx y
  --> ⊢ |(fun C => …) C| ≤ ((∑ k ∈ range (nc y), ∑ x ∈ range 2, cux y s t K k x ^ 2) * ∑ k ∈ range (nc y), ∑ x ∈ range 2, 1) * C.ε
  rw [abs_of_nonneg (by positivity), mul_assoc]
  --> ⊢ … ≤ … * ((∑ k ∈ range (nc y), ∑ x ∈ range 2, 1) * C.ε)
  trans ∑ b ∈ Finset.Ico 5 C.n, ∑ c ∈ Finset.Ico 5 C.n, (∑ k ∈ Finset.range (nc y), ∑ x ∈ Finset.range 2, cux y s t K k x^2) * ∑ k ∈ Finset.range (nc y), ∑ x ∈ Finset.range 2, f C k x b c^2
  --> ⊢ … ≤ ∑ b ∈ Ico 5 C.n, ∑ c ∈ Ico 5 C.n, … * ∑ k ∈ range (nc y), ∑ x ∈ range 2, f C k x b c ^ 2
  · sc b c; /-> b : ℕ;  b_ : 5 ≤ b ∧ b < C.n;  c : ℕ;  c_ : 5 ≤ c ∧ c < C.n  ⊢ cU y s t K (f C) b c ^ 2 ≤ … -/ simpa only [sum_product, cU] using sum_mul_sq_le_sq_mul_sq (range (nc y) ×ˢ range 2) (fun x => cux y s t K x.1 x.2) (fun x => f C x.1 x.2 b c)
  --> ⊢ ∑ b ∈ Ico 5 C.n, ∑ c ∈ Ico 5 C.n, … * ∑ k ∈ range (nc y), ∑ x ∈ range 2, f C k x b c ^ 2 ≤ (∑ k ∈ range (nc y), ∑ x ∈ range 2, cux y s t K k x ^ 2) * …
  · simp only [← mul_sum]; refine mul_le_mul_of_nonneg_left ?_ (by positivity); simp only [sum_mul, one_mul]; rw [pl2]; sc k; rw [pl2]; sc x; /-> k : ℕ;  k_ : k < nc y;  x : ℕ;  x_ : x < 2  ⊢ ∑ i ∈ Ico 5 C.n, ∑ j ∈ Ico 5 C.n, f C k x i j ^ 2 ≤ C.ε -/ exact h C k k_ x x_
def He (s t K b c : ℕ) := C.L (cx y s t K 2) b c - C.J (C.L (cx y s t K 1)) b c
def er2 (s t K : ℕ) := (∑ b ∈ Finset.Ico 5 C.n, ∑ c ∈ Finset.Ico 5 C.n, (cU y s t K C.X b c - C.L (cx y s t K 1) b c)^2) + ∑ b ∈ Finset.Ico 5 C.n, ∑ c ∈ Finset.Ico 5 C.n, (C.h2 (cU y s t K C.X) b c - He C s t K b c)^2
lemma er2_sm (s t K) : Sm fun C : Ctx y => er2 C s t K := by
  have A (C : Ctx y) : C.L (cx y s t K 1) = _ := L_U C s t K (z := 0)
  --> A : ∀ (C : Ctx y), C.L (cx y s t K 1) = cU y s t K fun k => C.Γ (nF y + 2 * k + 0)
  have B (C : Ctx y) : C.L (cx y s t K 2) = _ := L_U C s t K (z := 1)
  --> B : ∀ (C : Ctx y), C.L (cx y s t K 2) = cU y s t K fun k => C.Γ (nF y + 2 * k + 1)
  simp only [er2, He, A, B, cU_h, cU_J, cU_b]
  --> ⊢ Sm fun C => ∑ x ∈ Ico 5 C.n, ∑ x_1 ∈ Ico 5 C.n, cU y s t K (fun k x b c => C.X k x b c - C.Γ (nF y + 2 * k + 0) x b c) x x_1 ^ 2 + ∑ x ∈ Ico 5 C.n, ∑ x_1 ∈ Ico 5 C.n, cU y s t K (fun k x b c => C.h2 (C.X k x) b c - (C.Γ (nF y + 2 * k + 1) x b c - C.J (C.Γ (nF y + 2 * k + 0) x) b c)) x x_1 ^ 2
  exact (cU_sm s t K _ fun C => C.X1).add (cU_sm s t K _ fun C => C.X2)
lemma D0_eq (c d) : D0 C c d = Bl y (fun g x h z => Gram0 y 0 g x h z - ∑ p ∈ Finset.range C.n, ∑ q ∈ Finset.range C.n, C.Γ g x p q * C.Γ h z p q) c d := by simp only [Bl_b, Bl_s, Bl_m, D0]
lemma D0_sm (s t K d) : Sm fun C : Ctx y => D0 C (cx y s t K 1) d := by
  have A (T : Ar) : ∑ g ∈ Finset.range (nG y), ∑ x ∈ Finset.range 2, cx y s t K 1 g x * T g x = _ := sU (y := y) s t K (z := 0) (T := T)
  --> A : ∀ (T : Ar), ∑ g ∈ range (nG y), ∑ x ∈ range 2, cx y s t K 1 g x * T g x = ∑ k ∈ range (nc y), ∑ x ∈ range 2, cux y s t K k x * T (nF y + 2 * k + 0) x
  simp only [D0_eq, Bl, A]
  --> ⊢ Sm fun C => ∑ k ∈ range (nc y), ∑ x ∈ range 2, cux y s t K k x * ∑ x_1 ∈ range (nG y), ∑ x_2 ∈ range 2, d x_1 x_2 * (Gram0 y 0 (nF y + 2 * k + 0) x x_1 x_2 - ∑ p ∈ range C.n, ∑ q ∈ range C.n, C.Γ (nF y + 2 * k + 0) x p q * C.Γ x_1 x_2 p q)
  exact .sum fun k k_ => .sum fun x x_ => .mul _ (.sum fun g g_ => .sum fun z z_ => .mul _ ⟨1, fun C => by rw [one_mul]; /-> k : ℕ;  k_ : k < nc y;  x : ℕ;  x_ : x < 2;  g : ℕ;  g_ : g < nG y;  z : ℕ;  z_ : z < 2;  C : Ctx y  ⊢ |(fun C => Gram0 y 0 (nF y + 2 * k + 0) x g z - ∑ p ∈ range C.n, ∑ q ∈ range C.n, C.Γ (nF y + 2 * k + 0) x p q * C.Γ g z p q) C| ≤ C.ε -/ exact C.Pa k k_ x x_ g g_ z z_⟩)
lemma Bl_l (T) (n) (v : ℕ → ℝ) (c : ℕ → Ar) : Bl y T (fun g x => ∑ u ∈ Finset.range n, v u * c u g x) (fun g x => ∑ u ∈ Finset.range n, v u * c u g x) = ∑ u ∈ Finset.range n, ∑ w ∈ Finset.range n, v u * v w * Bl y T (c u) (c w) := by
  unfold Bl; out; pl 2 u 4 w 0 g 0 x 0 h 0 z; /-> u : ℕ;  u_ : u < n;  w : ℕ;  w_ : w < n;  g : ℕ;  g_ : g < nG y;  x : ℕ;  x_ : x < 2;  h : ℕ;  h_ : h < nG y;  z : ℕ;  z_ : z < 2  ⊢ v u * c u g x * (v w * c w h z * T g x h z) = v u * v w * (c u g x * (c w h z * T g x h z)) -/ ring
lemma L_l (n) (v : ℕ → ℝ) (c : ℕ → Ar) (p q) : C.L (fun g x => ∑ u ∈ Finset.range n, v u * c u g x) p q = ∑ u ∈ Finset.range n, v u * C.L (c u) p q := by
  unfold Ctx0.L; out; pl 2 u 0 g 0 x; /-> u : ℕ;  u_ : u < n;  g : ℕ;  g_ : g < nG y;  x : ℕ;  x_ : x < 2  ⊢ v u * c u g x * C.Γ g x p q = v u * (c u g x * C.Γ g x p q) -/ ring
lemma th_eq : (th:ℝ) = 1/10^10 := by norm_num [th]
lemma th0 : (0:ℝ) < th := by norm_num [th]
def sg (up : ℕ) : ℝ := if up = 0 then 1 else -1
def m3 (y up : ℕ) : ℝ := if up = 0 then par y 4 else 1.25 / par y 14 + 2 * th
lemma m30 (y) [Fa y] (up) : 0 < m3 y up := by have := pP y 4; have := pP y 14; have := th0; unfold m3; /-> this✝¹ : 0 < par y 4;  this✝ : 0 < par y 14;  this : 0 < th  ⊢ 0 < if up = 0 then par y 4 else 1.25 / par y 14 + 2 * th -/ split_ifs <;> positivity
lemma den0 (y) [Fa y] {K : ℕ} (K_ : K < 1024 := by bd) : 0 < den2 y K := by
  have := (ee8 y 2 K_).1; push_cast at this; rw [den2, lm_eq, lo_eq, th_eq]; /-> this : 1 ≤ ee y 2 K - 54 * 2  ⊢ 0 < (ee y 2 K + -54 + -31) * (1 - 2 * par y 1) - 1 / 10 ^ 10 -/ nlinarith [(p9 y).2.2.1]
lemma s3' (f : ℕ → ℝ) : ∑ u ∈ Finset.range 3, f u = f 0 + f 1 + f 2 := by simp [sum_range_succ]
lemma tf_le (y) [Fa y] (up) {K : ℕ} (K_ : K < 1024 := by bd) (D : Ar) (h : ∀ v : ℕ → ℝ, 0 ≤ ∑ u ∈ Finset.range 3, ∑ w ∈ Finset.range 3, v u * v w * D u w) : sg up * ∑ u ∈ Finset.range 3, ∑ w ∈ Finset.range 3, tf y K up u w * D u w ≤ sg up * ∑ w ∈ Finset.range 3, zc y K up w * D 1 w := by
  have A := mul_nonneg th0.le (h (zc y K up))
  --> A : 0 ≤ th * ∑ u ∈ range 3, ∑ w ∈ range 3, zc y K up u * zc y K up w * D u w
  have B := mul_nonneg (div_pos (add_pos one_pos (pP y 3)) (den0 y K_)).le (h (rc y K))
  --> B : 0 ≤ (1 + par y 3) / den2 y K * ∑ u ∈ range 3, ∑ w ∈ range 3, rc y K u * rc y K w * D u w
  have E := mul_nonneg th0.le (h fun u => if u = 2 then 1 else 0)
  --> E : 0 ≤ th * ∑ u ∈ range 3, ∑ w ∈ range 3, ((if u = 2 then 1 else 0) * if w = 2 then 1 else 0) * D u w
  have F := mul_nonneg th0.le (h fun u => if u = 0 then 1 else 0)
  --> F : 0 ≤ th * ∑ u ∈ range 3, ∑ w ∈ range 3, ((if u = 0 then 1 else 0) * if w = 0 then 1 else 0) * D u w
  unfold tf sg; generalize zc y K up = z at *; simp only [s3'] at *
  --> z : ℕ → ℝ
  --> h : ∀ (v : ℕ → ℝ), 0 ≤ v 0 * v 0 * D 0 0 + v 0 * v 1 * D 0 1 + v 0 * v 2 * D 0 2 + (v 1 * v 0 * D 1 0 + v 1 * v 1 * D 1 1 + v 1 * v 2 * D 1 2) + (v 2 * v 0 * D 2 0 + v 2 * v 1 * D 2 1 + v 2 * v 2 * D 2 2)
  --> B : 0 ≤ (1 + par y 3) / den2 y K * (rc y K 0 * rc y K 0 * D 0 0 + rc y K 0 * rc y K 1 * D 0 1 + rc y K 0 * rc y K 2 * D 0 2 + (rc y K 1 * rc y K 0 * D 1 0 + rc y K 1 * rc y K 1 * D 1 1 + rc y K 1 * rc y K 2 * D 1 2) + (rc y K 2 * rc y K 0 * D 2 0 + rc y K 2 * rc y K 1 * D 2 1 + rc y K 2 * rc y K 2 * D 2 2))
  --> A : 0 ≤ th * (z 0 * z 0 * D 0 0 + z 0 * z 1 * D 0 1 + z 0 * z 2 * D 0 2 + (z 1 * z 0 * D 1 0 + z 1 * z 1 * D 1 1 + z 1 * z 2 * D 1 2) + (z 2 * z 0 * D 2 0 + z 2 * z 1 * D 2 1 + z 2 * z 2 * D 2 2))
  --> ⊢ (long)
  by_cases k : up = 0 <;> simp only [k, if_true, if_false] <;> norm_num at E F ⊢ <;> linarith
lemma J_half {m} (h : MT ≤ m) (k : m ≤ C.n) (f : Ar) : Tl C m (fun b c => (∑ i ∈ Finset.range 5, C.h b i * f i c)^2) ≤ hl y * (∑ a ∈ Finset.Ico 5 m, ∑ i ∈ Finset.range 5, f i a^2) + hb y * ∑ a ∈ Finset.Ico m C.n, ∑ i ∈ Finset.range 5, f i a^2 := by
  cx0 C; rw [Tl, sum_comm, spI (by omega) k, mul_sum, mul_sum]; apply add_le_add <;> sc c
  --> _mn : M ≤ C.n;  _mt : 5 ≤ MT ∧ MT ≤ M ∧ NT ≤ 64;  _y : y < 3;  c : ℕ;  c_ : 5 ≤ c ∧ c < m
  --> ⊢ (∑ x ∈ Ico 5 C.n, if x < m ∧ c < m then 0 else (∑ i ∈ range 5, C.h x i * f i c) ^ 2) ≤ hl y * ∑ i ∈ range 5, f i c ^ 2
  · rw [spI (by omega) k, sum_eq_zero fun b h => if_pos ⟨(mem_Ico.1 h).2, c_.2⟩, zero_add]
    --> ⊢ (∑ p ∈ Ico m C.n, if p < m ∧ c < m then 0 else (∑ i ∈ range 5, C.h p i * f i c) ^ 2) ≤ hl y * ∑ i ∈ range 5, f i c ^ 2
    refine le_trans ?_ (HS (Ico m C.n) _ C.h (fun i => f i c) (le_trans ssub (hl_le C))); sc b; /-> b : ℕ;  b_ : m ≤ b ∧ b < C.n  ⊢ (if b < m ∧ c < m then 0 else (∑ i ∈ range 5, C.h b i * f i c) ^ 2) ≤ (∑ i ∈ range 5, C.h b i * f i c) ^ 2 -/ rw [if_neg (by omega)]
  --> _mn : M ≤ C.n;  _mt : 5 ≤ MT ∧ MT ≤ M ∧ NT ≤ 64;  _y : y < 3;  c : ℕ;  c_ : m ≤ c ∧ c < C.n
  --> ⊢ (∑ x ∈ Ico 5 C.n, if x < m ∧ c < m then 0 else (∑ i ∈ range 5, C.h x i * f i c) ^ 2) ≤ hb y * ∑ i ∈ range 5, f i c ^ 2
  · refine le_trans ?_ (HS _ _ C.h (fun i => f i c) (hb_le C)); sc b; /-> b : ℕ;  b_ : 5 ≤ b ∧ b < C.n  ⊢ (if b < m ∧ c < m then 0 else (∑ i ∈ range 5, C.h b i * f i c) ^ 2) ≤ (∑ i ∈ range 5, C.h b i * f i c) ^ 2 -/ rw [if_neg (by omega)]
lemma Tl_w (m) (f : Ar) : Tl C m f = Tl C m fun b c => f c b := by unfold Tl; rw [sum_comm]; /-> ⊢ (∑ y_1 ∈ Ico 5 C.n, ∑ x ∈ Ico 5 C.n, if x < m ∧ y_1 < m then 0 else f x y_1) = ∑ b ∈ Ico 5 C.n, ∑ c ∈ Ico 5 C.n, if b < m ∧ c < m then 0 else (fun b c => f c b) b c -/ simp only [and_comm]
lemma J_le {m} (h : MT ≤ m) (k : m ≤ C.n) (f : Ar) : Tl C m (fun b c => C.J f b c^2) ≤ 2 * (hl y * (∑ i ∈ Finset.range 5, ∑ a ∈ Finset.Ico 5 m, (f i a^2 + f a i^2)) + hb y * ∑ i ∈ Finset.range 5, ∑ a ∈ Finset.Ico m C.n, (f i a^2 + f a i^2)) := by
  have A := J_half C h k f; have B := J_half C h k fun i a => f a i; rw [Tl_w] at B
  --> A : (Tl C m fun b c => (∑ i ∈ range 5, C.h b i * f i c) ^ 2) ≤ hl y * ∑ a ∈ Ico 5 m, ∑ i ∈ range 5, f i a ^ 2 + hb y * ∑ a ∈ Ico m C.n, ∑ i ∈ range 5, f i a ^ 2
  --> B : (Tl C m fun b c => (∑ i ∈ range 5, C.h c i * f b i) ^ 2) ≤ hl y * ∑ a ∈ Ico 5 m, ∑ i ∈ range 5, f a i ^ 2 + hb y * ∑ a ∈ Ico m C.n, ∑ i ∈ range 5, f a i ^ 2
  have D : Tl C m (fun b c => C.J f b c^2) ≤ Tl C m fun b c => 2 * ((∑ i ∈ Finset.range 5, C.h b i * f i c)^2 + (∑ i ∈ Finset.range 5, C.h c i * f b i)^2) := Tl_le C fun b _ c _ _ => by rw [Ctx0.J, sum_add_distrib]; /-> b : ℕ;  x✝² : 5 ≤ b ∧ b < C.n;  c : ℕ;  x✝¹ : 5 ≤ c ∧ c < C.n;  x✝ : ¬(b < m ∧ c < m)  ⊢ (∑ x ∈ range 5, C.h b x * f x c + ∑ x ∈ range 5, C.h c x * f b x) ^ 2 ≤ 2 * ((∑ i ∈ range 5, C.h b i * f i c) ^ 2 + (∑ i ∈ range 5, C.h c i * f b i) ^ 2) -/ exact add_sq_le
  rw [Tl_m, Tl_a] at D; rw [sum_comm, sum_comm (s := range 5)]; simp only [sum_add_distrib]; /-> D : (Tl C m fun b c => C.J f b c ^ 2) ≤ 2 * ((Tl C m fun b c => …) + Tl C m fun b c => …)  ⊢ (Tl C m fun b c => C.J f b c ^ 2) ≤ 2 * (hl y * (∑ x ∈ Ico 5 m, ∑ x_1 ∈ range 5, f x_1 x ^ 2 + ∑ x ∈ Ico 5 m, ∑ x_1 ∈ range 5, f x x_1 ^ 2) + hb y * (∑ x ∈ Ico m C.n, ∑ x_1 ∈ range 5, f x_1 x ^ 2 + ∑ x ∈ Ico m C.n, ∑ x_1 ∈ range 5, f x x_1 ^ 2)) -/ linarith
include C in
lemma hl0 : 0 ≤ hl y := le_trans (by positivity) (hl_le C)
include C in
lemma hb0 : 0 ≤ hb y := le_trans (by positivity) (hb_le C)
def Tq (s t K up b c : ℕ) := ∑ u ∈ Finset.range 3, ∑ w ∈ Finset.range 3, tf y K up u w * (C.L (cx y s t K u) b c * C.L (cx y s t K w) b c)
def ed2 (s t K up : ℕ) := sg up * ∑ w ∈ Finset.range 3, zc y K up w * D0 C (cx y s t K 1) (cx y s t K w)
lemma gb_lk (s t K) (v : ℕ → ℝ) : ∑ i ∈ Finset.range 5, ∑ a ∈ Finset.Ico M C.n, ((∑ u ∈ Finset.range 3, v u * C.L (cx y s t K u) i a)^2 + (∑ u ∈ Finset.range 3, v u * C.L (cx y s t K u) a i)^2) ≤ ∑ u ∈ Finset.range 3, ∑ w ∈ Finset.range 3, v u * v w * (gb y s t K 1 u w + gb y s t K 2 u w) := by
  have A := add_le_add (TQ1 C fun g x => ∑ u ∈ Finset.range 3, v u * cx y s t K u g x) (TQ2 C fun g x => ∑ u ∈ Finset.range 3, v u * cx y s t K u g x)
  rw [Bl_l, Bl_l] at A; simp only [L_l, ← sum_add_distrib] at A; refine A.trans ?_; sc u w
  --> A : ∑ x ∈ range 5, ∑ x_1 ∈ Ico M C.n, ((∑ u ∈ range 3, v u * C.L (cx y s t K u) x x_1) ^ 2 + (∑ u ∈ range 3, v u * C.L (cx y s t K u) x_1 x) ^ 2) ≤ ∑ x ∈ range 3, ∑ x_1 ∈ range 3, (v x * v x_1 * Bl y (TQ y 1) (cx y s t K x) (cx y s t K x_1) + v x * v x_1 * Bl y (fun g x h z => TQ y 1 g (1 - x) h (1 - z)) (cx y s t K x) (cx y s t K x_1))
  --> u : ℕ;  u_ : u < 3;  w : ℕ;  w_ : w < 3
  --> ⊢ v u * v w * Bl y (TQ y 1) (cx y s t K u) (cx y s t K w) + v u * v w * Bl y (fun g x h z => TQ y 1 g (1 - x) h (1 - z)) (cx y s t K u) (cx y s t K w) ≤ …
  simp (disch := bd) only [gb_eq, Nat.one_lt_two, lt_self_iff_false, if_true, if_false, mul_add]; /-> ⊢ … ≤ v u * v w * Bl y (fun g x h z => TQ y 1 g x h z) (cx y s t K u) (cx y s t K w) + v u * v w * Bl y (fun g x h z => TQ y 1 g (1 - x) h (1 - z)) (cx y s t K u) (cx y s t K w) -/ exact le_rfl
lemma junk_le (s t up) {K : ℕ} (K_ : K < 1024 := by bd) : sg up * (∑ u ∈ Finset.range 3, ∑ w ∈ Finset.range 3, tf y K up u w * gb y s t K 0 u w) + 4 * m3 y up * Tl C M (fun b c => C.J (C.L (cx y s t K 1)) b c^2) ≤ sg up * (∑ b ∈ Finset.Ico 5 C.n, ∑ c ∈ Finset.Ico 5 C.n, Tq C s t K up b c) + ed2 C s t K up + junk2 y s t K up := by
  cx0 C; have p := pP y 5
  --> _mn : M ≤ C.n;  _mt : 5 ≤ MT ∧ MT ≤ M ∧ NT ≤ 64;  _y : y < 3;  p : 0 < par y 5
  have A : ∑ u ∈ Finset.range 3, ∑ w ∈ Finset.range 3, tf y K up u w * gb y s t K 0 u w = (∑ u ∈ Finset.range 3, ∑ w ∈ Finset.range 3, tf y K up u w * D0 C (cx y s t K u) (cx y s t K w)) + (∑ b ∈ Finset.Ico 5 C.n, ∑ c ∈ Finset.Ico 5 C.n, Tq C s t K up b c) + ∑ i ∈ Finset.range 5, ∑ a ∈ Finset.Ico M C.n, (Tq C s t K up i a + Tq C s t K up a i) := by
    simp only [Tq, ← sum_add_distrib]; rw [pl2, pl2 (a := range 5)]; simp only [← sum_add_distrib]; sc u; rw [pl2, pl2 (a := range 5)]; simp only [← sum_add_distrib]; sc w
    --> u : ℕ;  u_ : u < 3;  w : ℕ;  w_ : w < 3
    --> ⊢ tf y K up u w * gb y s t K 0 u w = … + ∑ i ∈ Ico 5 C.n, ∑ j ∈ Ico 5 C.n, tf y K up u w * (C.L (cx y s t K u) i j * C.L (cx y s t K w) i j) + ∑ i ∈ range 5, ∑ j ∈ Ico M C.n, (tf y K up u w * (C.L (cx y s t K u) i j * C.L (cx y s t K w) i j) + tf y K up u w * (C.L (cx y s t K u) j i * C.L (cx y s t K w) j i))
    simp only [← mul_add, ← mul_sum]; rw [← TQ0]; /-> ⊢ tf y K up u w * gb y s t K 0 u w = tf y K up u w * Bl y (TQ y 0) (cx y s t K u) (cx y s t K w) -/ simp (disch := bd) only [gb_eq, Nat.zero_lt_two, if_true]
  have B := tf_le y up K_ (fun u w => D0 C (cx y s t K u) (cx y s t K w)) fun v => by
    --> v : ℕ → ℝ  ⊢ 0 ≤ ∑ u ∈ range 3, ∑ w ∈ range 3, v u * v w * D0 C (cx y s t K u) (cx y s t K w)
    have := D0_p C fun g x => ∑ u ∈ Finset.range 3, v u * cx y s t K u g x
    --> this : 0 ≤ D0 C (fun g x => ∑ u ∈ range 3, v u * cx y s t K u g x) fun g x => ∑ u ∈ range 3, v u * cx y s t K u g x
    rw [D0_eq, Bl_l] at this; /-> this : 0 ≤ ∑ u ∈ range 3, ∑ w ∈ range 3, v u * v w * Bl y (fun g x h z => Gram0 y 0 g x h z - ∑ p ∈ range C.n, ∑ q ∈ range C.n, C.Γ g x p q * C.Γ h z p q) (cx y s t K u) (cx y s t K w) -/ simpa only [D0_eq] using this
  --> B : sg up * ∑ u ∈ range 3, ∑ w ∈ range 3, tf y K up u w * D0 C (cx y s t K u) (cx y s t K w) ≤ sg up * ∑ w ∈ range 3, zc y K up w * D0 C (cx y s t K 1) (cx y s t K w)
  have D (b c) : sg up * Tq C s t K up b c ≤ par y 5 * C.L (cx y s t K 1) b c^2 + (∑ u ∈ Finset.range 3, zc y K up u * C.L (cx y s t K u) b c)^2/(4*par y 5) := by
    refine (tf_le y up K_ (fun u w => C.L (cx y s t K u) b c * C.L (cx y s t K w) b c) fun v => ?_).trans ?_
    --> v : ℕ → ℝ
    --> ⊢ 0 ≤ ∑ u ∈ range 3, ∑ w ∈ range 3, v u * v w * (C.L (cx y s t K u) b c * C.L (cx y s t K w) b c)
    · have := sq_nonneg (∑ u ∈ Finset.range 3, v u * C.L (cx y s t K u) b c); simp only [s3'] at this ⊢; /-> this : 0 ≤ (v 0 * C.L (cx y s t K 0) b c + v 1 * C.L (cx y s t K 1) b c + v 2 * C.L (cx y s t K 2) b c) ^ 2  ⊢ (long) -/ linarith
    --> ⊢ sg up * ∑ w ∈ range 3, zc y K up w * (C.L (cx y s t K 1) b c * C.L (cx y s t K w) b c) ≤ …
    · have := amg p (C.L (cx y s t K 1) b c) (-sg up * (∑ u ∈ Finset.range 3, zc y K up u * C.L (cx y s t K u) b c)/2)
      --> this : -(((-sg up * ∑ u ∈ range 3, zc y K up u * C.L (cx y s t K u) b c) / 2) ^ 2 / par y 5) ≤ 2 * C.L (cx y s t K 1) b c * ((-sg up * ∑ u ∈ range 3, zc y K up u * C.L (cx y s t K u) b c) / 2) + par y 5 * C.L (cx y s t K 1) b c ^ 2
      simp only [s3', sg] at this ⊢; split_ifs at this ⊢ <;> linear_combination this
  have E := sum_le_sum (s := range 5) fun i _ => sum_le_sum (s := Ico M C.n) fun a _ => add_le_add (D i a) (D a i)
  --> E : ∑ i ∈ range 5, ∑ i_1 ∈ Ico M C.n, (sg up * Tq C s t K up i i_1 + sg up * Tq C s t K up i_1 i) ≤ ∑ i ∈ range 5, ∑ i_1 ∈ Ico M C.n, (par y 5 * C.L (cx y s t K 1) i i_1 ^ 2 + (∑ u ∈ range 3, zc y K up u * C.L (cx y s t K u) i i_1) ^ 2 / (4 * par y 5) + (par y 5 * C.L (cx y s t K 1) i_1 i ^ 2 + (∑ u ∈ range 3, zc y K up u * C.L (cx y s t K u) i_1 i) ^ 2 / (4 * par y 5)))
  have U : ∑ i ∈ Finset.range 5, ∑ a ∈ Finset.Ico M C.n, (C.L (cx y s t K 1) i a^2 + C.L (cx y s t K 1) a i^2) ≤ gb y s t K 1 1 1 + gb y s t K 2 1 1 := by simpa using gb_lk C s t K fun u => if u = 1 then 1 else 0
  have Z := div_le_div_of_nonneg_right (gb_lk C s t K (zc y K up)) (show 0 ≤ 4 * par y 5 by positivity)
  --> Z : (∑ i ∈ range 5, ∑ a ∈ Ico M C.n, ((∑ u ∈ range 3, zc y K up u * C.L (cx y s t K u) i a) ^ 2 + (∑ u ∈ range 3, zc y K up u * C.L (cx y s t K u) a i) ^ 2)) / (4 * par y 5) ≤ (∑ u ∈ range 3, ∑ w ∈ range 3, zc y K up u * zc y K up w * (gb y s t K 1 u w + gb y s t K 2 u w)) / (4 * par y 5)
  have V : ∑ i ∈ Finset.range 5, ∑ a ∈ Finset.Ico 5 M, (C.L (cx y s t K 1) i a^2 + C.L (cx y s t K 1) a i^2) ≤ ∑ i ∈ Finset.range 5, ∑ e ∈ Finset.range M, (UU y s t K 0 i e^2 + UU y s t K 0 e i^2) := by
    sc i; refine le_trans (ssub (T := range M)) ?_; sc e; simp (disch := bd) only [ap% UU_eq C]; /-> i : ℕ;  i_ : i < 5;  e : ℕ;  e_ : e < M  ⊢ C.L (cx y s t K 1) i e ^ 2 + C.L (cx y s t K 1) e i ^ 2 ≤ C.L (cx y s t K (0 + 1)) i e ^ 2 + C.L (cx y s t K (0 + 1)) e i ^ 2 -/ exact le_rfl
  have J := mul_le_mul_of_nonneg_left ((J_le C _mt.2.1 C.mn (C.L (cx y s t K 1))).trans (mul_le_mul_of_nonneg_left (add_le_add (mul_le_mul_of_nonneg_left V (hl0 C)) (mul_le_mul_of_nonneg_left U (hb0 C))) zero_le_two)) (m30 y up).le
  --> J : (m3 y up * Tl C M fun b c => C.J (C.L (cx y s t K 1)) b c ^ 2) ≤ m3 y up * (2 * (hl y * ∑ i ∈ range 5, ∑ e ∈ range M, (UU y s t K 0 i e ^ 2 + UU y s t K 0 e i ^ 2) + hb y * (gb y s t K 1 1 1 + gb y s t K 2 1 1)))
  have W := mul_le_mul_of_nonneg_left U p.le
  --> W : par y 5 * ∑ i ∈ range 5, ∑ a ∈ Ico M C.n, (C.L (cx y s t K 1) i a ^ 2 + C.L (cx y s t K 1) a i ^ 2) ≤ par y 5 * (gb y s t K 1 1 1 + gb y s t K 2 1 1)
  rw [A]; simp only [junk2, ed2]; rw [← m3]; simp only [sum_add_distrib, ← mul_sum, ← sum_div] at E Z W J ⊢
  --> E : sg up * ∑ i ∈ range 5, ∑ i_1 ∈ Ico M C.n, Tq C s t K up i i_1 + sg up * ∑ i ∈ range 5, ∑ i_1 ∈ Ico M C.n, Tq C s t K up i_1 i ≤ par y 5 * ∑ i ∈ range 5, ∑ i_1 ∈ Ico M C.n, C.L (cx y s t K 1) i i_1 ^ 2 + (∑ i ∈ range 5, ∑ i_1 ∈ Ico M C.n, …) / (4 * par y 5) + (par y 5 * ∑ i ∈ range 5, ∑ i_1 ∈ Ico M C.n, C.L (cx y s t K 1) i_1 i ^ 2 + (∑ i ∈ range 5, ∑ i_1 ∈ Ico M C.n, …) / (4 * par y 5))
  --> Z : (∑ x ∈ range 5, ∑ x_1 ∈ Ico M C.n, (∑ u ∈ range 3, zc y K up u * C.L (cx y s t K u) x x_1) ^ 2 + ∑ x ∈ range 5, ∑ x_1 ∈ Ico M C.n, (∑ u ∈ range 3, zc y K up u * C.L (cx y s t K u) x_1 x) ^ 2) / (4 * par y 5) ≤ …
  --> W : par y 5 * (∑ x ∈ range 5, ∑ x_1 ∈ Ico M C.n, C.L (cx y s t K 1) x x_1 ^ 2 + ∑ x ∈ range 5, ∑ x_1 ∈ Ico M C.n, C.L (cx y s t K 1) x_1 x ^ 2) ≤ …
  --> J : … ≤ m3 y up * (2 * (hl y * (∑ x ∈ range 5, ∑ x_1 ∈ range M, UU y s t K 0 x x_1 ^ 2 + ∑ x ∈ range 5, ∑ x_1 ∈ range M, UU y s t K 0 x_1 x ^ 2) + …))
  --> ⊢ (long)
  linear_combination B + E + Z + W + 4 * J
def yF (s t K b c : ℕ) := RV C (Ps y b s) c t K + Gf C (In (Ph y [(b,s)])) c t K
def uF (y s t K b c : ℕ) := Ph y [(b,s),(c,t)] K
def YF (s t K b c : ℕ) := yF C s t K b c - yF C t s K c b + (R0 C (I2 y (b,s) (c,t)) K - E0 y * uF y s t K b c)
lemma uF_i (s t K) {b c : ℕ} (b_ : b < M := by bd) (c_ : c < M := by bd) : uF y s t K b c = t2 y s t K b c := by simp (disch := bd) only [uF, Ph, if_pos]
lemma uF_o (s t K) {b c} (h : ¬(b < M ∧ c < M)) : uF y s t K b c = 0 := by simp only [uF, Ph, ← ite_and, h, if_false]
lemma yy_eq (s t K p q) : yy y s t K p q = yyf y s t K p q := by
  rw [yy]; refine ite_eq_right_iff.2 fun h => ?_; /-> h : slot y s t K < nS 1 ∧ slk (slot y s t K) 0 = y ∧ slk (slot y s t K) 1 = s ∧ slk (slot y s t K) 2 = t ∧ slk (slot y s t K) 3 = K  ⊢ yyt (slot y s t K) p q = yyf y s t K p q -/ rw [yyt, h.2.1, h.2.2.1, h.2.2.2.1, h.2.2.2.2]
lemma yF_i (K) {s t b c : ℕ} (s_ : s < 2 := by bd) (t_ : t < 2 := by bd) (b_ : 5 ≤ b ∧ b < M := by bd) (c_ : c < M := by bd) : yyf y s t K b c = yF C s t K b c := by
  cx0 C; have b0 : ¬b = 0 := by omega
  --> _mn : M ≤ C.n;  _mt : 5 ≤ MT ∧ MT ≤ M ∧ NT ≤ 64;  _y : y < 3
  have e : ab b = oa b := if_neg b0
  rw [yyf, rd_eq, ifz]
  --> ⊢ rV y b s c t K + ∑ j ∈ range 5, hh y c j * one y b s j t K = yF C s t K b c
  · rw [yF, show Ph y [(b,s)] = v0 y b s by ext K; simp [Ph, v0, b0, b_.2], Gf_v0]; simp (disch := bd) only [ap% rV_eq C]; cgr 1; sc j; /-> j : ℕ;  j_ : j < 5  ⊢ hh y c j * one y b s j t K = one y b s j t K * C.h c j -/ rw [C.hh c c_ j (by bd), mul_comm]
  --> ⊢ b < 5 ∨ yyz y s t K (oa b) (oa c) = 0 → rV y b s c t K + ∑ j ∈ range 5, hh y c j * one y b s j t K = 0
  intro h; obtain ⟨A,B⟩ := Nat.add_eq_zero_iff.1 (h.resolve_left (by omega)); rw [← e] at A B
  --> h : b < 5 ∨ yyz y s t K (oa b) (oa c) = 0;  A : rVz y (ab b) s (oa c) t K = 0
  --> B : onez y (ab b) s t K (oa c) = 0
  rw [rV, sum_eq_zero, sum_eq_zero]; /-> ⊢ -0 + 0 = 0 -/ simp
  --> ⊢ ∀ x ∈ range 5, hh y c x * one y b s x t K = 0
  · intro j j_; rw [mem_range] at j_; by_cases k : oa c = oa j
    --> j : ℕ;  j_ : j < 5;  k : oa c = oa j  ⊢ hh y c j * one y b s j t K = 0
    · rw [k] at B; /-> B : onez y (ab b) s t K (oa j) = 0 -/ rw [onez0 B, mul_zero]
    --> j : ℕ;  j_ : j < 5;  k : ¬oa c = oa j  ⊢ hh y c j * one y b s j t K = 0
    · rw [hh0 k, zero_mul]
  --> ⊢ ∀ x ∈ range 5, (∑ t_1 ∈ range 2, if cz (fl K (2 * x + t_1)) (2 * x + t_1) = 0 then 0 else cd K (2 * x + t_1) * FF y b s t_1 t (fl K (2 * x + t_1)) x c) = 0
  · intro k k_; sc r; have := sz (sz A k (mem_range.1 k_)) r; split_ifs at this ⊢; /-> k : ℕ;  k_ : k ∈ range 5;  r : ℕ;  r_ : r < 2;  h✝ : cz (fl K (2 * k + r)) (2 * k + r) = 0;  this : 0 = 0  ⊢ 0 = 0 -/ rfl
    --> k : ℕ;  k_ : k ∈ range 5;  r : ℕ;  r_ : r < 2;  h✝ : ¬cz (fl K (2 * k + r)) (2 * k + r) = 0
    --> this : FUz y (ab b) s r t (fl K (2 * k + r)) (oa k) (oa c) = 0
    --> ⊢ cd K (2 * k + r) * FF y b s r t (fl K (2 * k + r)) k c = 0
    simp [FF, FUz0 this, b0]
lemma HC_eq (s t K w) : HC y s t K w = (∑ B ∈ Finset.range 1024, Mat y 0 K B * CB y s t B w) - E0 y * CB y s t K w := by
  rw [HC, rd_eq, ifz]; intro h; obtain ⟨A,D⟩ := Nat.add_eq_zero_iff.1 h
  --> h : HCz y s t K w = 0;  A : CZ y s t K w = 0
  --> D : (∑ B ∈ range 1024, if om2 K B = 0 then 0 else CZ y s t B w) = 0
  --> ⊢ ∑ B ∈ range 1024, Mat y 0 K B * CB y s t B w - E0 y * CB y s t K w = 0
  rw [CZ0 A, mul_zero, sub_zero]; sc B; have := sz D B; split_ifs at this with k
  --> B : ℕ;  B_ : B < 1024;  k : om2 K B = 0;  this : 0 = 0  ⊢ Mat y 0 K B * CB y s t B w = 0
  · rw [Mat_old, if_pos k, zero_mul]
  --> B : ℕ;  B_ : B < 1024;  k : ¬om2 K B = 0;  this : CZ y s t B w = 0  ⊢ Mat y 0 K B * CB y s t B w = 0
  · rw [CZ0 this, mul_zero]
lemma YF_i {s t K b c : ℕ} (s_ : s < 2 := by bd) (t_ : t < 2 := by bd) (K_ : K < 1024 := by bd) (b_ : 5 ≤ b ∧ b < M := by bd) (c_ : 5 ≤ c ∧ c < M := by bd) : YY y s t K b c = YF C s t K b c := by
  unfold YY YF I2; simp (disch := bd) only [yy_eq, ap% yF_i C, R0_In, uF_i, Ph, if_pos]; cgr 1
  --> ⊢ (∑ w ∈ range (nb y), if HCz y s t K w = 0 then 0 else HC y s t K w * ub y w b c) = ∑ x ∈ range 1024, Mat y 0 K x * t2 y s t x b c - E0 y * t2 y s t K b c
  simp only [t2_eq, mul_sum]; rw [sum_comm, ← sum_sub_distrib]; sc w
  --> w : ℕ;  w_ : w < nb y
  --> ⊢ (if HCz y s t K w = 0 then 0 else HC y s t K w * ub y w b c) = ∑ x ∈ range 1024, Mat y 0 K x * (CB y s t x w * ub y w b c) - E0 y * (CB y s t K w * ub y w b c)
  rw [ifz fun h => by rw [HC, if_pos h, zero_mul], HC_eq]; /-> ⊢ (∑ B ∈ range 1024, Mat y 0 K B * CB y s t B w - E0 y * CB y s t K w) * ub y w b c = … -/ simp only [sub_mul, sum_mul, mul_assoc]
lemma In0 : In (fun _ => 0) = 0 := by ext l K; /-> l : List (ℕ × ℕ);  K : ℕ  ⊢ In (fun x => 0) l K = 0 l K -/ cases l <;> rfl
lemma yF_o (s t K c) {b} (h : ¬b < M) : yF C s t K b c = 0 := by
  rw [yF, Ps_z _ h, show Ph y [(b,s)] = fun _ => 0 by ext; simp [Ph, h], In0, RV_z, Gf_z, add_zero]
lemma YF_o (s t K) {b c} (h : ¬(b < M ∧ c < M)) : YF C s t K b c^2 = yF C s t K b c^2 + yF C t s K c b^2 := by
  rw [YF, uF_o _ _ _ h, I2, show Ph y [(b,s),(c,t)] = fun _ => 0 from funext fun K => uF_o s t K h, In0, R0_z]
  --> ⊢ (yF C s t K b c - yF C t s K c b + (0 - E0 y * 0)) ^ 2 = yF C s t K b c ^ 2 + yF C t s K c b ^ 2
  rcases not_and_or.1 h with h|h <;> simp [yF_o C _ _ _ _ h]
lemma Ff_D (r K) {a s t p q : ℕ} (a_ : 5 ≤ a ∧ a < M := by bd) (s_ : s < 2 := by bd) (t_ : t < 2 := by bd) (p_ : p < C.n := by bd) (q_ : q < C.n := by bd) : Ff C (Ps y a r) s t K p q = C.L (cD y 1 a r s t K) p q := by simp (disch := bd) only [Ff_Ps, L_D, if_neg, add_zero]
lemma Yout_le : ∑ s ∈ Finset.range 2, ∑ t ∈ Finset.range 2, ∑ K ∈ Finset.range 1024, Tl C M (fun b c => YF C s t K b c^2) ≤ 2 * Yout y := by
  cx0 C
  --> _mn : M ≤ C.n;  _mt : 5 ≤ MT ∧ MT ≤ M ∧ NT ≤ 64;  _y : y < 3
  have A : ∑ s ∈ Finset.range 2, ∑ t ∈ Finset.range 2, ∑ K ∈ Finset.range 1024, Tl C M (fun b c => YF C s t K b c^2) ≤ ∑ s ∈ Finset.range 2, ∑ t ∈ Finset.range 2, ∑ K ∈ Finset.range 1024, (Tl C M (fun b c => yF C s t K b c^2) + Tl C M (fun b c => yF C t s K b c^2)) := by
    sc s t K; rw [Tl_w C M (fun b c => yF C t s K b c^2), ← Tl_a]; /-> s : ℕ;  s_ : s < 2;  t : ℕ;  t_ : t < 2;  K : ℕ;  K_ : K < 1024  ⊢ (Tl C M fun b c => YF C s t K b c ^ 2) ≤ Tl C M fun b c => yF C s t K b c ^ 2 + yF C t s K c b ^ 2 -/ exact Tl_le C fun b _ c _ h => (YF_o C s t K h).le
  simp only [sum_add_distrib] at A; rw [sum_comm (f := fun s t => ∑ K ∈ Finset.range 1024, Tl C M (fun b c => yF C t s K b c^2))] at A
  --> A : … ≤ (∑ x ∈ range 2, ∑ x_1 ∈ range 2, ∑ x_2 ∈ range 1024, Tl C M fun b c => yF C x x_1 x_2 b c ^ 2) + ∑ y_1 ∈ range 2, ∑ x ∈ range 2, ∑ K ∈ range 1024, Tl C M fun b c => yF C y_1 x K b c ^ 2
  suffices ∑ s ∈ Finset.range 2, ∑ t ∈ Finset.range 2, ∑ K ∈ Finset.range 1024, Tl C M (fun b c => yF C s t K b c^2) ≤ Yout y by linarith
  have B (s t K) : Tl C M (fun b c => yF C s t K b c^2) = ∑ b ∈ Finset.Ico 5 M, ∑ c ∈ Finset.Ico M C.n, yF C s t K b c^2 := by
    rw [Tl, spI (m := M) (by omega) C.mn, sum_eq_zero (s := Ico M C.n), add_zero]
    --> ⊢ (∑ p ∈ Ico 5 M, ∑ c ∈ Ico 5 C.n, if p < M ∧ c < M then 0 else yF C s t K p c ^ 2) = …
    · sc b; rw [spI (m := M) (by omega) C.mn, sum_eq_zero fun c h => if_pos ⟨b_.2, (mem_Ico.1 h).2⟩, zero_add]; sc c; /-> b : ℕ;  b_ : 5 ≤ b ∧ b < M;  c : ℕ;  c_ : M ≤ c ∧ c < C.n  ⊢ (if b < M ∧ c < M then 0 else yF C s t K b c ^ 2) = yF C s t K b c ^ 2 -/ rw [if_neg (by omega)]
    --> ⊢ ∀ x ∈ Ico M C.n, (∑ c ∈ Ico 5 C.n, if x < M ∧ c < M then 0 else yF C s t K x c ^ 2) = 0
    · intro b h; /-> b : ℕ;  h : b ∈ Ico M C.n  ⊢ (∑ c ∈ Ico 5 C.n, if b < M ∧ c < M then 0 else yF C s t K b c ^ 2) = 0 -/ simp [yF_o C _ _ _ _ (not_lt.2 (mem_Ico.1 h).1)]
  simp only [B, Yout, sum_ite_irrel, sum_const_zero]; rw [s5m (by omega), pl3]; sc b s; simp only [Yout1]; sc t K
  --> b : ℕ;  b_ : 5 ≤ b ∧ b < M;  s : ℕ;  s_ : s < 2;  t : ℕ;  t_ : t < 2;  K : ℕ;  K_ : K < 1024
  --> ⊢ ∑ c ∈ Ico M C.n, yF C s t K b c ^ 2 ≤ (hleak y b s t K + ∑ x ∈ range 5, ∑ x_1 ∈ range 2, |cd K (2 * x + x_1)| * if dxa y (ab b) s x_1 t (fl K (2 * x + x_1)) = 0 then 0 else Numerics.sq (qf y 1 b s x_1 t (fl K (2 * x + x_1)))) ^ 2
  have R := RV_tl C (Ps y b s) t K (fun r K => if dxa y (ab b) s r t K = 0 then 0 else Numerics.sq (qf y 1 b s r t K)) fun r r_ K k k_ => by
    --> K_ : K✝ < 1024;  r : ℕ;  r_ : r < 2;  k : ℕ;  k_ : k < 5
    --> ⊢ NB (Ico M C.n) (Ff C (Ps y b s) r t K k) (if dxa y (ab b) s r t K = 0 then 0 else Numerics.sq (qf y 1 b s r t K))
    have q : qf y 1 b s r t K = Bl y (TQ y 1) (cD y 1 b s r t K) (cD y 1 b s r t K) := by simpa using qf_eq (y := y) (a := b) 1 s r t K
    have : ∑ a ∈ Finset.Ico M C.n, Ff C (Ps y b s) r t K k a^2 ≤ qf y 1 b s r t K := by
      rw [q]; refine le_trans (le_trans ?_ (single_le_sum (fun _ _ => sum_nonneg fun _ _ => sq_nonneg _) (mem_range.2 k_))) (TQ1 C _); sc a; /-> a : ℕ;  a_ : M ≤ a ∧ a < C.n  ⊢ Ff C (Ps y b s) r t K k a ^ 2 ≤ C.L (cD y 1 b s r t K) k a ^ 2 -/ simp (disch := bd) only [Ff_D, le_refl]
    split_ifs with h
    --> h : dxa y (ab b) s r t K = 0  ⊢ NB (Ico M C.n) (Ff C (Ps y b s) r t K k) 0
    · rw [qf, if_pos h] at this; /-> this : ∑ a ∈ Ico M C.n, Ff C (Ps y b s) r t K k a ^ 2 ≤ 0 -/ exact ⟨le_rfl, by simpa using this⟩
    --> h : ¬dxa y (ab b) s r t K = 0
    --> ⊢ NB (Ico M C.n) (Ff C (Ps y b s) r t K k) (Numerics.sq (qf y 1 b s r t K))
    · exact NB.of this
  --> R : NB (Ico M C.n) (fun p => RV C (Ps y b s) p t K) (∑ k ∈ range 5, ∑ t_1 ∈ range 2, |cd K (2 * k + t_1)| * if dxa y (ab b) s t_1 t (fl K (2 * k + t_1)) = 0 then 0 else Numerics.sq (qf y 1 b s t_1 t (fl K (2 * k + t_1))))
  refine (((Gf_tl C b s t K).add R).cg fun c _ => ?_).2
  --> c : ℕ;  x✝ : c ∈ Ico M C.n  ⊢ yF C s t K b c = Gf C (In (v0 y b s)) c t K + RV C (Ps y b s) c t K
  rw [yF, add_comm, show Ph y [(b,s)] = v0 y b s by ext K; /-> K_ : K✝ < 1024;  R : NB (Ico M C.n) (fun p => RV C (Ps y b s) p t K✝) (∑ k ∈ range 5, ∑ t_1 ∈ range 2, |cd K✝ (2 * k + t_1)| * if dxa y (ab b) s t_1 t (fl K✝ (2 * k + t_1)) = 0 then 0 else Numerics.sq (qf y 1 b s t_1 t (fl K✝ (2 * k + t_1))))  ⊢ Ph y [(b, s)] K = v0 y b s K -/ simp (disch := bd) only [Ph, v0, if_pos, if_neg]]
def Pt (s t K up b c : ℕ) := if up = 0 then lowp (ee y 2 K) (par y 1) (Wt y (ee y 2 K) b c) (uF y s t K b c) (C.L (cx y s t K 1) b c) (C.L (cx y s t K 0) b c + YF C s t K b c) (He C s t K b c) else upp (eup y K) (par y 6) (uF y s t K b c * C.h2 (uF y s t K) b c) (uF y s t K b c) (C.L (cx y s t K 1) b c) (C.L (cx y s t K 0) b c + YF C s t K b c) (He C s t K b c)
lemma FF_L (K) {s t b c : ℕ} (s_ : s < 2 := by bd) (t_ : t < 2 := by bd) (b_ : b < M := by bd) (c_ : c < M := by bd) : FF y 0 0 s t K b c = C.L (cx y s t K 0) b c := by cx0 C; simp (disch := bd) only [ap% FF_eq C, L_0, Ps00]
lemma hif (b i) (x : ℝ) : (if oa b = oa i then hh y b i * x else 0) = hh y b i * x := by split_ifs with h; rfl; /-> h : ¬oa b = oa i  ⊢ 0 = hh y b i * x -/ rw [hh0 h, zero_mul]
lemma hu_eq (s t K) {b c : ℕ} (b_ : b < M := by bd) (c_ : c < M := by bd) : hu y s t K b c = uF y s t K b c * C.h2 (uF y s t K) b c := by
  cx0 C; rw [hu, ifz fun h => by rw [t2z0 h, zero_mul], uF_i s t K b_ c_, hblk (y := y) (fun e => t2 y s t K e c) b_, hblk (y := y) (fun e => t2 y s t K b e) c_]
  --> _mn : M ≤ C.n;  _mt : 5 ≤ MT ∧ MT ≤ M ∧ NT ≤ 64;  _y : y < 3
  --> ⊢ t2 y s t K b c * (∑ e ∈ range M, hh y b e * t2 y s t K e c + ∑ e ∈ range M, hh y c e * t2 y s t K b e) = t2 y s t K b c * C.h2 (uF y s t K) b c
  simp only [Ctx0.h2, uF, Ph, show b < M from b_, show c < M from c_, if_true, mul_ite, mul_zero, cuI C.mn, ← s5m (show 5 ≤ M by omega)]
  --> ⊢ … = t2 y s t K b c * ((∑ a ∈ range M, if a < 5 then 0 else C.h b a * t2 y s t K a c) + ∑ a ∈ range M, if a < 5 then 0 else C.h c a * t2 y s t K b a)
  cgr 2 <;> sc e <;> simp (disch := bd) only [C.hh] <;> split_ifs <;> simp (disch := bd) only [t2_0, mul_zero]
lemma pt2_eq (up) {s t K b c : ℕ} (s_ : s < 2 := by bd) (t_ : t < 2 := by bd) (K_ : K < 1024 := by bd) (b_ : 5 ≤ b ∧ b < M := by bd) (c_ : 5 ≤ c ∧ c < M := by bd) : pt2 y s t K up b c = Pt C s t K up b c - Tq C s t K up b c := by
  cx0 C
  --> _mn : M ≤ C.n;  _mt : 5 ≤ MT ∧ MT ≤ M ∧ NT ≤ 64;  _y : y < 3
  have A : ∑ i ∈ Finset.range 5, (hh y b i * UU y s t K 0 i c + hh y c i * UU y s t K 0 b i) = C.J (C.L (cx y s t K 1)) b c := by unfold Ctx0.J; sc i; /-> i : ℕ;  i_ : i < 5  ⊢ hh y b i * UU y s t K 0 i c + hh y c i * UU y s t K 0 b i = C.h b i * C.L (cx y s t K 1) i c + C.h c i * C.L (cx y s t K 1) b i -/ simp (disch := bd) only [C.hh, ap% UU_eq C]
  simp only [pt2, hif, A, Tq, s3', Pt, He, Wt, b_.2, c_.2, and_self, if_true, one_ne_zero, OfNat.ofNat_ne_zero, if_false, Nat.reduceSub]
  simp (disch := bd) only [ap% FF_L C, ap% UU_eq C, ap% YF_i C, ap% hu_eq C, uF_i, mul_assoc]
include C in
lemma pt2_0 (up K) {s t b c : ℕ} (s_ : s < 2 := by bd) (t_ : t < 2 := by bd) (b_ : b < M := by bd) (c_ : c < M := by bd) (h : pt2z y s t K (oa b) (oa c) = 0) : pt2 y s t K up b c = 0 := by
  cx0 C; simp only [pt2z, Nat.add_eq_zero_iff] at h; obtain ⟨⟨⟨A,B⟩,D⟩,E⟩ := h
  --> _mn : M ≤ C.n;  _mt : 5 ≤ MT ∧ MT ≤ M ∧ NT ≤ 64;  _y : y < 3
  --> E : (if cxa y s t K = 0 then 0 else FUz y 64 0 s t K (oa b) (oa c) + ∑ w ∈ range (nb y), CZ y s t K w * GM y (5 * M + w) (oa b) (oa c) + ∑ u ∈ range 2, ∑ k ∈ range (nc y), ∑ x ∈ range 2, nz (cux y s t K k x) * GX y (nF y + 2 * k + u) x (oa b) (oa c)) = 0
  --> D : ∑ w ∈ range (nb y), HCz y s t K w * UZ y w (oa b) (oa c) = 0;  A : yyz y s t K (oa b) (oa c) = 0
  --> B : yyz y t s K (oa c) (oa b) = 0
  have T : t2 y s t K b c = 0 := by
    rw [t2_eq]; sc w; rcases mul_eq_zero.1 (sz D w) with h|h
    --> w : ℕ;  w_ : w < nb y;  h : HCz y s t K w = 0  ⊢ CB y s t K w * ub y w b c = 0
    · rw [CZ0 (Nat.add_eq_zero_iff.1 h).1, zero_mul]
    --> w : ℕ;  w_ : w < nb y;  h : UZ y w (oa b) (oa c) = 0  ⊢ CB y s t K w * ub y w b c = 0
    · rw [UZ0 h, mul_zero]
  have Y : YY y s t K b c = 0 := by
    simp only [YY, yy_eq, yyf, A, B, or_true, if_true, sub_self, zero_add]; sc w
    --> w : ℕ;  w_ : w < nb y  ⊢ (if HCz y s t K w = 0 then 0 else HC y s t K w * ub y w b c) = 0
    rcases mul_eq_zero.1 (sz D w) with h|h; rw [if_pos h]; /-> h : UZ y w (oa b) (oa c) = 0 -/ simp [UZ0 h]
  have L (h : cxa y s t K = 0) (u p q) (u_ : u < 3) : C.L (cx y s t K u) p q = 0 := by unfold Ctx0.L; sc g x; /-> g : ℕ;  g_ : g < nG y;  x : ℕ;  x_ : x < 2  ⊢ cx y s t K u g x * C.Γ g x p q = 0 -/ rw [cxa0 h u_ g_ x_, zero_mul]
  have F : FF y 0 0 s t K b c = 0 := by
    split_ifs at E with h
    --> h : cxa y s t K = 0;  E : 0 = 0
    · simp (disch := bd) only [ap% FF_L C, L h]
    --> h : ¬cxa y s t K = 0
    --> E : FUz y 64 0 s t K (oa b) (oa c) + ∑ w ∈ range (nb y), CZ y s t K w * GM y (5 * M + w) (oa b) (oa c) + ∑ u ∈ range 2, ∑ k ∈ range (nc y), ∑ x ∈ range 2, nz (cux y s t K k x) * GX y (nF y + 2 * k + u) x (oa b) (oa c) = 0
    · obtain ⟨E,G⟩ := Nat.add_eq_zero_iff.1 (Nat.add_eq_zero_iff.1 E).1
      --> E : FUz y 64 0 s t K (oa b) (oa c) = 0
      --> G : ∑ w ∈ range (nb y), CZ y s t K w * GM y (5 * M + w) (oa b) (oa c) = 0
      rw [FF, FUz0 (a := 0) E, if_pos rfl, zero_add]; sc w; rcases mul_eq_zero.1 (sz G w) with h|h; rw [if_pos h]; /-> w : ℕ;  w_ : w < nb y;  h : GM y (5 * M + w) (oa b) (oa c) = 0  ⊢ (if CZ y s t K w = 0 then 0 else CB y s t K w * PP y (5 * M + w) b c) = 0 -/ simp [PP0 h]
  have U (z p q) (z_ : z < 2) (p_ : p < M) (q_ : q < M) (e : oa b = oa p) (f : oa c = oa q) : UU y s t K z p q = 0 := by
    split_ifs at E with h
    --> h : cxa y s t K = 0;  E : 0 = 0
    · simp (disch := bd) only [ap% UU_eq C, L h]
    --> h : ¬cxa y s t K = 0
    --> E : FUz y 64 0 s t K (oa b) (oa c) + ∑ w ∈ range (nb y), CZ y s t K w * GM y (5 * M + w) (oa b) (oa c) + ∑ u ∈ range 2, ∑ k ∈ range (nc y), ∑ x ∈ range 2, nz (cux y s t K k x) * GX y (nF y + 2 * k + u) x (oa b) (oa c) = 0
    · unfold UU; sc k x; rw [e, f] at E; rcases mul_eq_zero.1 (sz (sz (sz (Nat.add_eq_zero_iff.1 E).2 z) k) x) with h|h; rw [if_pos (nz0.1 h)]; /-> E : FUz y 64 0 s t K (oa p) (oa q) + ∑ w ∈ range (nb y), CZ y s t K w * GM y (5 * M + w) (oa p) (oa q) + ∑ u ∈ range 2, ∑ k ∈ range (nc y), ∑ x ∈ range 2, nz (cux y s t K k x) * GX y (nF y + 2 * k + u) x (oa p) (oa q) = 0;  k : ℕ;  k_ : k < nc y;  x : ℕ;  x_ : x < 2;  h : GX y (nF y + 2 * k + z) x (oa p) (oa q) = 0  ⊢ (if cux y s t K k x = 0 then 0 else cux y s t K k x * PX y (nF y + 2 * k + z) x p q) = 0 -/ simp [PX0 h]
  clear A B D E
  have J : ∑ i ∈ Finset.range 5, ((if oa b = oa i then hh y b i * UU y s t K 0 i c else 0) + if oa c = oa i then hh y c i * UU y s t K 0 b i else 0) = 0 := by
    sc i; /-> i : ℕ;  i_ : i < 5 -/ split_ifs <;> simp (disch := bd) only [U, mul_zero, add_zero]
  simp only [pt2, J, s3']; simp [T, Y, F, U 0 b c (by bd) b_ c_ rfl rfl, U 1 b c (by bd) b_ c_ rfl rfl, hu, lowp, upp]
lemma blk2 (y) [Fa y] (z : ℕ → ℕ → ℕ) (f : Ar) (h : ∀ b : ℕ, b < M → ∀ c : ℕ, c < M → z (oa b) (oa c) = 0 → f b c = 0) : ∑ b ∈ Finset.range 64, ∑ c ∈ Finset.range 64, (if z b c = 0 then 0 else ∑ n ∈ Finset.range (na b), ∑ m ∈ Finset.range (na c), f (pix b n) (pix c m)) = ∑ b ∈ Finset.range M, ∑ c ∈ Finset.range M, f b c := by
  simp only [Fa.so y]; sc b; rw [sum_comm]; sc c; apply ifz; intro k; sc n m
  --> b : ℕ;  b_ : b < 64;  c : ℕ;  c_ : c < 64;  k : z b c = 0;  n : ℕ;  n_ : n < na b;  m : ℕ
  --> m_ : m < na c  ⊢ f (pix b n) (pix c m) = 0
  have A := Fa.px y b b_ n n_; have B := Fa.px y c c_ m m_
  --> A : pix b n < M ∧ oa (pix b n) = b;  B : pix c m < M ∧ oa (pix c m) = c
  exact h _ A.1 _ B.1 (by rwa [A.2, B.2])
lemma Pt_tl (s t up) {K : ℕ} (K_ : K < 1024 := by bd) {b c} (h : ¬(b < M ∧ c < M)) : sg up * Tq C s t K up b c ≤ sg up * Pt C s t K up b c + (m3 y up * YF C s t K b c^2 + 4 * m3 y up * C.J (C.L (cx y s t K 1)) b c^2) := by
  simp only [Tq, s3', Pt, He, Wt, h, if_false, uF_o _ _ _ h]
  generalize C.J _ b c = J; generalize C.L (cx y s t K 0) b c = F; generalize C.L (cx y s t K 1) b c = U; generalize C.L (cx y s t K 2) b c = H; generalize YF C s t K b c = Y
  --> J F U H Y : ℝ  ⊢ (long)
  have Z := mul_nonneg th0.le (sq_nonneg (zc y K up 0 * F + zc y K up 1 * U + zc y K up 2 * H))
  --> Z : 0 ≤ th * (zc y K up 0 * F + zc y K up 1 * U + zc y K up 2 * H) ^ 2  ⊢ (long)
  have A := mul_nonneg th0.le (sq_nonneg (H+J))
  --> A : 0 ≤ th * (H + J) ^ 2  ⊢ (long)
  by_cases k : up = 0 <;> simp only [sg, m3, tf, zc, rc, k, if_true, if_false, lowp, upp, one_ne_zero, zero_ne_one, OfNat.ofNat_ne_zero, OfNat.ofNat_ne_one, OfNat.zero_ne_ofNat, OfNat.one_ne_ofNat, and_true, and_false, false_and, ne_eq, not_true_eq_false, not_false_eq_true] at Z ⊢
  --> k : up = 0
  --> Z : 0 ≤ th * (2 * F + (ee y 2 K - th - 2 * par y 1 * (ee y 2 K + lmin + lout) - par y 2) * U + 1 * H) ^ 2
  --> ⊢ (long)
  · rw [← den2]; have d := den0 y K_; have p := pP y 2; have q := pP y 3; have := th0
    --> d : 0 < den2 y K;  p : 0 < par y 2;  q : 0 < par y 3;  this : 0 < th  ⊢ (long)
    have B := mul_le_mul_of_nonneg_right ((Fa.F y).2.2.2.2.2.2.2.2.2.2.2.2.1 y (Y3 y) K K_).1 (show 0 ≤ Y^2+4*J^2 by positivity)
    --> B : (1.25 / par y 2 + th + 1.25 * (1 + 1 / par y 3) / den2 y K) * (Y ^ 2 + 4 * J ^ 2) ≤ par y 4 * (Y ^ 2 + 4 * J ^ 2)
    --> ⊢ (long)
    have D := amg p U (Y-J/2)
    --> D : -((Y - J / 2) ^ 2 / par y 2) ≤ 2 * U * (Y - J / 2) + par y 2 * U ^ 2  ⊢ (long)
    have E := div_le_div_of_nonneg_right (amg q (F + ee y 2 K * U + H) (J-Y)) d.le
    --> E : -((J - Y) ^ 2 / par y 3) / den2 y K ≤ (2 * (F + ee y 2 K * U + H) * (J - Y) + par y 3 * (F + ee y 2 K * U + H) ^ 2) / den2 y K
    --> ⊢ (long)
    have G : 0 ≤ ((Y/2+J)^2 + 15/4*J^2)/par y 2 + th * (Y^2+2*J^2) + (1+1/par y 3)/den2 y K * (Y/2+2*J)^2 := by positivity
    linear_combination Z + A + B + D + E + G
  --> k : ¬up = 0;  Z : 0 ≤ th * (2 * F + (eup y K + th + par y 14) * U + (1 + par y 6) * H) ^ 2  ⊢ (long)
  · have p := pP y 14; have q := pP y 6; have r := (p9 y).2.2.2; have := th0
    --> p : 0 < par y 14;  q : 0 < par y 6;  r : par y 6 ≤ 1;  this : 0 < th  ⊢ (long)
    have D := amg p U ((1+par y 6)*J/2-Y)
    --> D : -(((1 + par y 6) * J / 2 - Y) ^ 2 / par y 14) ≤ 2 * U * ((1 + par y 6) * J / 2 - Y) + par y 14 * U ^ 2
    --> ⊢ (long)
    have E := div_le_div_of_nonneg_right (show ((1+par y 6)*J/2-Y)^2 ≤ 1.25*(Y^2+4*J^2) by linarith [sq_nonneg (Y/2+(1+par y 6)*J), mul_nonneg (show 0 ≤ 4-(1+par y 6)^2 by nlinarith) (sq_nonneg J)]) p.le
    --> E : ((1 + par y 6) * J / 2 - Y) ^ 2 / par y 14 ≤ 1.25 * (Y ^ 2 + 4 * J ^ 2) / par y 14  ⊢ (long)
    have G : 0 ≤ th * ((F-Y)^2+6*J^2) := by positivity
    linear_combination Z + A + D + E + G
lemma ctx2_le (up) {s t K : ℕ} (s_ : s < 2 := by bd) (t_ : t < 2 := by bd) (K_ : K < 1024 := by bd) : sg up * ctx2 y s t K up ≤ sg up * (∑ b ∈ Finset.Ico 5 C.n, ∑ c ∈ Finset.Ico 5 C.n, Pt C s t K up b c) + m3 y up * Tl C M (fun b c => YF C s t K b c^2) + ed2 C s t K up := by
  cx0 C
  --> _mn : M ≤ C.n;  _mt : 5 ≤ MT ∧ MT ≤ M ∧ NT ≤ 64;  _y : y < 3
  have A := Tl_le C (m := M) fun b _ c _ h => Pt_tl C s t up K_ h
  --> A : (Tl C M fun b c => sg up * Tq C s t K up b c) ≤ Tl C M fun b c => sg up * Pt C s t K up b c + (m3 y up * YF C s t K b c ^ 2 + 4 * m3 y up * C.J (C.L (cx y s t K 1)) b c ^ 2)
  simp only [Tl_a, Tl_m] at A
  --> A : sg up * Tl C M (Tq C s t K up) ≤ sg up * Tl C M (Pt C s t K up) + ((m3 y up * Tl C M fun b c => YF C s t K b c ^ 2) + 4 * m3 y up * Tl C M fun b c => C.J (C.L (cx y s t K 1)) b c ^ 2)
  have B := junk_le C s t up K_
  --> B : (sg up * ∑ u ∈ range 3, ∑ w ∈ range 3, tf y K up u w * gb y s t K 0 u w + 4 * m3 y up * Tl C M fun b c => C.J (C.L (cx y s t K 1)) b c ^ 2) ≤ sg up * ∑ b ∈ Ico 5 C.n, ∑ c ∈ Ico 5 C.n, Tq C s t K up b c + ed2 C s t K up + junk2 y s t K up
  have D : ∑ b ∈ Finset.Ico 5 M, ∑ c ∈ Finset.Ico 5 M, pt2 y s t K up b c = (∑ b ∈ Finset.Ico 5 M, ∑ c ∈ Finset.Ico 5 M, Pt C s t K up b c) - ∑ b ∈ Finset.Ico 5 M, ∑ c ∈ Finset.Ico 5 M, Tq C s t K up b c := by mg; sc b c; /-> b : ℕ;  b_ : 5 ≤ b ∧ b < M;  c : ℕ;  c_ : 5 ≤ c ∧ c < M  ⊢ pt2 y s t K up b c = Pt C s t K up b c - Tq C s t K up b c -/ exact pt2_eq C up
  have E : sg up * (if up = 0 then -1 else 1) = -1 := by unfold sg; /-> ⊢ ((if up = 0 then 1 else -1) * if up = 0 then -1 else 1) = -1 -/ split_ifs <;> simp
  rw [ctx2, blk2 y (pt2z y s t K) (fun b c => if b < 5 ∨ c < 5 then 0 else pt2 y s t K up b c) fun b b_ c c_ h => by simp [pt2_0 C up K s_ t_ b_ c_ h], box5 (by omega), D, ifz]
  --> ⊢ sg up * (∑ b ∈ Ico 5 M, ∑ c ∈ Ico 5 M, Pt C s t K up b c - ∑ b ∈ Ico 5 M, ∑ c ∈ Ico 5 M, Tq C s t K up b c + ∑ u ∈ range 3, ∑ v ∈ range 3, tf y K up u v * gb y s t K 0 u v + (if up = 0 then -1 else 1) * junk2 y s t K up) ≤ …
  · rw [Tl_s C C.mn] at B ⊢; /-> B : … ≤ sg up * (∑ b ∈ Ico 5 M, ∑ c ∈ Ico 5 M, Tq C s t K up b c + Tl C M (Tq C s t K up)) + ed2 C s t K up + junk2 y s t K up  ⊢ … ≤ (sg up * (∑ b ∈ Ico 5 M, ∑ c ∈ Ico 5 M, Pt C s t K up b c + Tl C M (Pt C s t K up)) + …) + ed2 C s t K up -/ linear_combination A + B + junk2 y s t K up * E
  --> ⊢ cxa y s t K = 0 → (if up = 0 then -1 else 1) * junk2 y s t K up = 0
  intro h
  --> h : cxa y s t K = 0
  have L (p q) : C.L (cx y s t K 1) p q = 0 := by unfold Ctx0.L; sc g x; /-> g : ℕ;  g_ : g < nG y;  x : ℕ;  x_ : x < 2  ⊢ cx y s t K 1 g x * C.Γ g x p q = 0 -/ rw [cxa0 h (by bd) g_ x_, zero_mul]
  have : ∑ i ∈ Finset.range 5, ∑ e ∈ Finset.range M, (UU y s t K 0 i e^2 + UU y s t K 0 e i^2) = 0 := by sc i e; simp (disch := bd) only [ap% UU_eq C]; /-> i : ℕ;  i_ : i < 5;  e : ℕ;  e_ : e < M  ⊢ C.L (cx y s t K (0 + 1)) i e ^ 2 + C.L (cx y s t K (0 + 1)) e i ^ 2 = 0 -/ simp [L]
  simp [junk2, this, gb, h]
def e2 (up : ℕ) := ∑ s ∈ Finset.range 2, ∑ t ∈ Finset.range 2, ∑ K ∈ Finset.range 1024, (ed2 C s t K up + 10^26 * er2 C s t K)
lemma e2_sm (up) : Sm fun C : Ctx y => e2 C up := .sum fun s _ => .sum fun t _ => .sum fun K _ => (Sm.mul _ (.sum fun _ _ => .mul _ (D0_sm ..))).add (.mul _ (er2_sm s t K))
lemma Sec2_le (up) : 2 * sg up * Sec2 y up ≤ (∑ s ∈ Finset.range 2, ∑ t ∈ Finset.range 2, ∑ K ∈ Finset.range 1024, (sg up * (∑ b ∈ Finset.Ico 5 C.n, ∑ c ∈ Finset.Ico 5 C.n, Pt C s t K up b c) - 10^26 * er2 C s t K)) + e2 C up := by
  have A : ∑ s ∈ Finset.range 2, ∑ t ∈ Finset.range 2, ∑ K ∈ Finset.range 1024, sg up * ctx2 y s t K up ≤ ∑ s ∈ Finset.range 2, ∑ t ∈ Finset.range 2, ∑ K ∈ Finset.range 1024, (sg up * (∑ b ∈ Finset.Ico 5 C.n, ∑ c ∈ Finset.Ico 5 C.n, Pt C s t K up b c) + m3 y up * Tl C M (fun b c => YF C s t K b c^2) + ed2 C s t K up) := by sc s t K; /-> s : ℕ;  s_ : s < 2;  t : ℕ;  t_ : t < 2;  K : ℕ;  K_ : K < 1024  ⊢ sg up * ctx2 y s t K up ≤ … + ed2 C s t K up -/ exact ctx2_le C up
  have B := mul_le_mul_of_nonneg_left (Yout_le C) (m30 y up).le
  --> B : (m3 y up * ∑ s ∈ range 2, ∑ t ∈ range 2, ∑ K ∈ range 1024, Tl C M fun b c => YF C s t K b c ^ 2) ≤ m3 y up * (2 * Yout y)
  have E : sg up * (if up = 0 then -par y 4 else 1.25 / par y 14 + 2 * th) = -m3 y up := by unfold sg m3; /-> ⊢ ((if up = 0 then 1 else -1) * …) = -if up = 0 then par y 4 else 1.25 / par y 14 + 2 * th -/ split_ifs <;> ring
  rw [Sec2, ← pl2]; simp only [e2, sum_add_distrib, sum_sub_distrib, ← mul_sum] at A ⊢
  --> A : sg up * ∑ i ∈ range 2, ∑ i_1 ∈ range 2, ∑ i_2 ∈ range 1024, ctx2 y i i_1 i_2 up ≤ (sg up * ∑ i ∈ range 2, ∑ i_1 ∈ range 2, ∑ i_2 ∈ range 1024, ∑ b ∈ Ico 5 C.n, ∑ c ∈ Ico 5 C.n, Pt C i i_1 i_2 up b c + m3 y up * ∑ i ∈ range 2, ∑ i_1 ∈ range 2, ∑ i_2 ∈ range 1024, Tl C M fun b c => YF C i i_1 i_2 b c ^ 2) + ∑ x ∈ range 2, ∑ x_1 ∈ range 2, ∑ x_2 ∈ range 1024, ed2 C x x_1 x_2 up
  --> ⊢ (long)
  linear_combination A + B + 2 * Yout y * E
end MB
end
end

-- Module M7
section
noncomputable section
namespace MB
open Finset Numerics
set_option maxHeartbeats 600000
variable {y : ℕ} [Fa y] (C : Ctx y)
lemma erb (c m x a : ℝ) (h : -m ≤ c := by linarith) (k : c ≤ m := by linarith) : c*x*a ≤ x^2/10^11 + m^2*(25*10^9)*a^2 := by
  linarith [sq_nonneg (x-5*10^10*c*a), mul_le_mul_of_nonneg_right (sq_le_sq' h k) (sq_nonneg a)]
lemma erl (l g U H X Y : ℝ) (h : -200 ≤ l) (k : l ≤ 30000000) : (2*g-U)*H + l*(g-U)^2 - th*((g-U)^2+U^2+H^2) - 10^26*((X-U)^2+(Y-H)^2) ≤ (2*g-X)*Y + l*(g-X)^2 := by
  rw [th_eq]
  --> ⊢ (2 * g - U) * H + l * (g - U) ^ 2 - 1 / 10 ^ 10 * ((g - U) ^ 2 + U ^ 2 + H ^ 2) - … ≤ (2 * g - X) * Y + l * (g - X) ^ 2
  linarith [erb (2*l) 60000000 (g-U) (X-U), erb (-2) 2 (g-U) (Y-H), erb (-1) 1 U (Y-H), erb 1 1 H (X-U), sq_nonneg (X-U-(Y-H)), sq_nonneg (X-U), sq_nonneg (Y-H), sq_nonneg (g-U), sq_nonneg U, sq_nonneg H, mul_le_mul_of_nonneg_right h (sq_nonneg (X-U))]
lemma lowp_le {e k B : ℝ} (g u U F H X Y : ℝ) (h : -200 ≤ B-e) (h' : B-e ≤ 30000000) (b : 1 ≤ B) (k0 : 0 ≤ k) (k1 : k ≤ 1/4) : lowp e k B u U F H - 10^26*((X-U)^2+(Y-H)^2) ≤ (u+2*g)*F + (e-k*B)*g^2 + (2*(g+u)-X)*Y + (B-e)*(g+u-X)^2 := by
  have := amg (B := B*(1-2*k)-th) (by rw [th_eq]; nlinarith) (g+u-U) (F+H+e*(U-u))
  --> this : -((F + H + e * (U - u)) ^ 2 / (B * (1 - 2 * k) - th)) ≤ 2 * (g + u - U) * (F + H + e * (U - u)) + (B * (1 - 2 * k) - th) * (g + u - U) ^ 2
  unfold lowp; generalize (F+H+e*(U-u))^2/_ = z at *
  --> z : ℝ;  this : -z ≤ 2 * (g + u - U) * (F + H + e * (U - u)) + (B * (1 - 2 * k) - th) * (g + u - U) ^ 2
  --> ⊢ (2 * U - u) * F + U * H + (e - 2 * k * B) * (U - u) ^ 2 - th * (U ^ 2 + H ^ 2) - z - … ≤ …
  linarith [erl _ (g+u) U H X Y h h', show 0 ≤ k*B*(g+2*u-2*U)^2 by positivity]
lemma upp_le {e t : ℝ} (w u U F H X Y : ℝ) (h : |e| ≤ 100000) (t0 : 0 ≤ t) (t1 : t ≤ 1) : (2*X-u)*F + X*Y + t*((X-2*u)*Y+w) + e*(X-u)^2 ≤ upp e t w u U F H + 10^26*((X-U)^2+(Y-H)^2) := by
  obtain ⟨a, b⟩ := abs_le.1 h
  --> a : -100000 ≤ e;  b : e ≤ 100000
  rw [upp, th_eq]
  --> ⊢ … ≤ (2 * U - u) * F + U * H + t * ((U - 2 * u) * H + w) + e * (U - u) ^ 2 + 1 / 10 ^ 10 * (F ^ 2 + U ^ 2 + H ^ 2 + u ^ 2) + …
  linarith [erb 2 2 F (X-U), erb (1+t) 2 U (Y-H), erb (1+t) 2 H (X-U), erb (1+t) 2 (X-U) (Y-H), erb (-2*t) 2 u (Y-H), erb (2*e) 200000 U (X-U), erb (-2*e) 200000 u (X-U), erb e 100000 (X-U) (X-U), sq_nonneg (X-U), sq_nonneg (Y-H), sq_nonneg u, sq_nonneg U, sq_nonneg H, sq_nonneg F]
lemma h1s (f g : ℕ → ℝ) : ∑ a ∈ Finset.Ico 5 C.n, f a * ∑ b ∈ Finset.Ico 5 C.n, C.h a b * g b = ∑ a ∈ Finset.Ico 5 C.n, g a * ∑ b ∈ Finset.Ico 5 C.n, C.h a b * f b := by
  out; pl 1 a 0 b; rw [C.hs]; /-> a : ℕ;  a_ : 5 ≤ a ∧ a < C.n;  b : ℕ;  b_ : 5 ≤ b ∧ b < C.n  ⊢ f b * (C.h a b * g a) = g a * (C.h a b * f b) -/ ring
lemma h1l (f g : ℕ → ℝ) : ∑ a ∈ Finset.Ico 5 C.n, ((2*f a - g a) * (∑ b ∈ Finset.Ico 5 C.n, C.h a b * g b) + La y a * (f a - g a)^2) ≤ hQ C f := by
  have := C.hL fun a => f a - g a
  --> this : ∑ a ∈ Ico 5 C.n, La y a * (f a - g a) ^ 2 ≤ ∑ a ∈ Ico 5 C.n, (f a - g a) * ∑ b ∈ Ico 5 C.n, C.h a b * (f b - g b)
  have e := h1s C f g
  --> e : ∑ a ∈ Ico 5 C.n, f a * ∑ b ∈ Ico 5 C.n, C.h a b * g b = ∑ a ∈ Ico 5 C.n, g a * ∑ b ∈ Ico 5 C.n, C.h a b * f b
  simp only [hQ, mul_sub, sub_mul, sum_sub_distrib, sum_add_distrib, two_mul, add_mul] at this ⊢; linarith
lemma h2e (f g : Ar) : ∑ b ∈ Finset.Ico 5 C.n, ∑ c ∈ Finset.Ico 5 C.n, f b c * C.h2 g b c = (∑ c ∈ Finset.Ico 5 C.n, ∑ b ∈ Finset.Ico 5 C.n, f b c * ∑ a ∈ Finset.Ico 5 C.n, C.h b a * g a c) + ∑ b ∈ Finset.Ico 5 C.n, ∑ c ∈ Finset.Ico 5 C.n, f b c * ∑ a ∈ Finset.Ico 5 C.n, C.h c a * g b a := by
  simp only [Ctx0.h2, mul_add, sum_add_distrib]; /-> ⊢ ∑ x ∈ Ico 5 C.n, ∑ x_1 ∈ Ico 5 C.n, f x x_1 * ∑ a ∈ Ico 5 C.n, C.h x a * g a x_1 + ∑ x ∈ Ico 5 C.n, ∑ x_1 ∈ Ico 5 C.n, f x x_1 * ∑ a ∈ Ico 5 C.n, C.h x_1 a * g x a = … + ∑ x ∈ Ico 5 C.n, ∑ x_1 ∈ Ico 5 C.n, f x x_1 * ∑ a ∈ Ico 5 C.n, C.h x_1 a * g x a -/ rw [sum_comm]
lemma h2s (f g : Ar) : ∑ b ∈ Finset.Ico 5 C.n, ∑ c ∈ Finset.Ico 5 C.n, f b c * C.h2 g b c = ∑ b ∈ Finset.Ico 5 C.n, ∑ c ∈ Finset.Ico 5 C.n, g b c * C.h2 f b c := by
  simp only [h2e]; /-> ⊢ ∑ c ∈ Ico 5 C.n, ∑ b ∈ Ico 5 C.n, f b c * ∑ a ∈ Ico 5 C.n, C.h b a * g a c + ∑ b ∈ Ico 5 C.n, ∑ c ∈ Ico 5 C.n, f b c * ∑ a ∈ Ico 5 C.n, C.h c a * g b a = ∑ c ∈ Ico 5 C.n, ∑ b ∈ Ico 5 C.n, g b c * ∑ a ∈ Ico 5 C.n, C.h b a * f a c + ∑ b ∈ Ico 5 C.n, ∑ c ∈ Ico 5 C.n, g b c * ∑ a ∈ Ico 5 C.n, C.h c a * f b a -/ cgr 1 <;> sc b <;> apply h1s
lemma h2l (f g : Ar) : ∑ b ∈ Finset.Ico 5 C.n, ∑ c ∈ Finset.Ico 5 C.n, ((2*f b c - g b c) * C.h2 g b c + (La y b + La y c) * (f b c - g b c)^2) ≤ ∑ b ∈ Finset.Ico 5 C.n, ∑ c ∈ Finset.Ico 5 C.n, f b c * C.h2 f b c := by
  rw [h2e]
  --> ⊢ … ≤ ∑ c ∈ Ico 5 C.n, ∑ b ∈ Ico 5 C.n, f b c * ∑ a ∈ Ico 5 C.n, C.h b a * f a c + ∑ b ∈ Ico 5 C.n, ∑ c ∈ Ico 5 C.n, f b c * ∑ a ∈ Ico 5 C.n, C.h c a * f b a
  refine le_trans (le_of_eq ?_) (add_le_add (sum_le_sum fun c _ => h1l C (f · c) (g · c)) (sum_le_sum fun b _ => h1l C (f b) (g b)))
  --> ⊢ … = ∑ i ∈ Ico 5 C.n, ∑ a ∈ Ico 5 C.n, ((2 * f a i - g a i) * ∑ b ∈ Ico 5 C.n, C.h a b * g b i + La y a * (f a i - g a i) ^ 2) + ∑ i ∈ Ico 5 C.n, ∑ a ∈ Ico 5 C.n, ((2 * f i a - g i a) * ∑ b ∈ Ico 5 C.n, C.h a b * g i b + La y a * (f i a - g i a) ^ 2)
  symm; rw [sum_comm]; mg; sc b c; unfold Ctx0.h2; /-> b : ℕ;  b_ : 5 ≤ b ∧ b < C.n;  c : ℕ;  c_ : 5 ≤ c ∧ c < C.n  ⊢ (2 * f b c - g b c) * ∑ b_1 ∈ Ico 5 C.n, C.h b b_1 * g b_1 c + La y b * (f b c - g b c) ^ 2 + ((2 * f b c - g b c) * ∑ b_1 ∈ Ico 5 C.n, C.h c b_1 * g b b_1 + La y c * (f b c - g b c) ^ 2) = (2 * f b c - g b c) * (∑ a ∈ Ico 5 C.n, C.h b a * g a c + ∑ a ∈ Ico 5 C.n, C.h c a * g b a) + … -/ ring
lemma h2a (f g : Ar) (b c) : C.h2 (fun b c => f b c + g b c) b c = C.h2 f b c + C.h2 g b c := by simp only [Ctx0.h2, mul_add, sum_add_distrib]; /-> ⊢ ∑ x ∈ Ico 5 C.n, C.h b x * f x c + ∑ x ∈ Ico 5 C.n, C.h b x * g x c + (∑ x ∈ Ico 5 C.n, C.h c x * f b x + ∑ x ∈ Ico 5 C.n, C.h c x * g b x) = ∑ x ∈ Ico 5 C.n, C.h b x * f x c + ∑ x ∈ Ico 5 C.n, C.h c x * f b x + (∑ x ∈ Ico 5 C.n, C.h b x * g x c + ∑ x ∈ Ico 5 C.n, C.h c x * g b x) -/ ring
lemma h2b (f g : Ar) (b c) : C.h2 (fun b c => f b c - g b c) b c = C.h2 f b c - C.h2 g b c := by simp only [Ctx0.h2, mul_sub, sum_sub_distrib]; /-> ⊢ ∑ x ∈ Ico 5 C.n, C.h b x * f x c - ∑ x ∈ Ico 5 C.n, C.h b x * g x c + (∑ x ∈ Ico 5 C.n, C.h c x * f b x - ∑ x ∈ Ico 5 C.n, C.h c x * g b x) = ∑ a ∈ Ico 5 C.n, C.h b a * f a c + ∑ a ∈ Ico 5 C.n, C.h c a * f b a - (∑ a ∈ Ico 5 C.n, C.h b a * g a c + ∑ a ∈ Ico 5 C.n, C.h c a * g b a) -/ ring
def g2 (g : St) (s t K b c : ℕ) := g [(b,s),(c,t)] K
def R2 (s t K b c : ℕ) := C.L (cx y s t K 0) b c + YF C s t K b c + C.h2 (uF y s t K) b c
lemma swp {g} (h : As g) (f : ℕ → ℕ → ℕ → Ar) : ∑ s ∈ Finset.range 2, ∑ t ∈ Finset.range 2, ∑ K ∈ Finset.range 1024, ∑ b ∈ Finset.Ico 5 C.n, ∑ c ∈ Finset.Ico 5 C.n, g2 g s t K b c * (f s t K b c + f t s K c b) = 0 := by
  simp only [mul_add, sum_add_distrib]; rw [add_eq_zero_iff_eq_neg]; mg; pl 1 s 0 t 0 K 1 b 0 c; simp only [g2]; rw [h s s_ t t_ K K_]; /-> s : ℕ;  s_ : s < 2;  t : ℕ;  t_ : t < 2;  K : ℕ;  K_ : K < 1024;  b : ℕ;  b_ : 5 ≤ b ∧ b < C.n;  c : ℕ;  c_ : 5 ≤ c ∧ c < C.n  ⊢ -g [(b, s), (c, t)] K * f t s K c b = -(g [(b, s), (c, t)] K * f t s K c b) -/ ring
lemma ρ2_eq {g} (h : As g) : ∑ s ∈ Finset.range 2, ∑ t ∈ Finset.range 2, ∑ K ∈ Finset.range 1024, ∑ b ∈ Finset.Ico 5 C.n, ∑ c ∈ Finset.Ico 5 C.n, g [(b,s),(c,t)] K * ρ2 C s t K b c = ∑ s ∈ Finset.range 2, ∑ t ∈ Finset.range 2, ∑ K ∈ Finset.range 1024, ∑ b ∈ Finset.Ico 5 C.n, ∑ c ∈ Finset.Ico 5 C.n, g2 g s t K b c * R2 C s t K b c := by
  rw [← sub_eq_zero, ← swp C h fun s t K b c => R1 C (Ps y b s) c t K]; mg; sc s t K b c
  --> s : ℕ;  s_ : s < 2;  t : ℕ;  t_ : t < 2;  K : ℕ;  K_ : K < 1024;  b : ℕ;  b_ : 5 ≤ b ∧ b < C.n;  c : ℕ
  --> c_ : 5 ≤ c ∧ c < C.n
  --> ⊢ … - g2 g s t K b c * R2 C s t K b c = g2 g s t K b c * (R1 C (Ps y b s) c t K + R1 C (Ps y c t) b s K)
  have e (s t b c) (h : 5 ≤ b) : R1 C (Ps y b s) c t K = yF C s t K b c + ∑ a ∈ Finset.Ico 5 C.n, C.h c a * uF y s t K b a := by
    have : Ps y b s = fun l => Ph y ((b,s)::l) := by rw [Ps, if_neg (by omega)]; /-> ⊢ sh (Ph y) [(b, s)] = fun l => Ph y ((b, s) :: l) -/ rfl
    rw [R1, Gf_sp, yF, this]; simp only [uF]; /-> ⊢ Gf C (In (Ph y [(b, s)])) c t K + ∑ x ∈ Ico 5 C.n, C.h c x * Ph y [(b, s), (x, t)] K + RV C (fun l => Ph y ((b, s) :: l)) c t K = RV C (fun l => Ph y ((b, s) :: l)) c t K + Gf C (In (Ph y [(b, s)])) c t K + ∑ x ∈ Ico 5 C.n, C.h c x * Ph y [(b, s), (x, t)] K -/ ring
  have k (a) : uF y t s K c a = -uF y s t K a c := Ph_ant [] [] s s_ t t_ K K_ a c
  simp (disch := bd) only [ρ2, R2, e, L_0, YF, k, Ctx0.h2, mul_neg, sum_neg_distrib]; simp only [uF, g2]; ring
lemma hh2 {g} (h : As g) : ∑ s ∈ Finset.range 2, ∑ t ∈ Finset.range 2, ∑ K ∈ Finset.range 1024, ∑ b ∈ Finset.Ico 5 C.n, ∑ c ∈ Finset.Ico 5 C.n, g2 g s t K b c * C.h2 (g2 g s t K) b c = 2 * ∑ s ∈ Finset.range 2, ∑ t ∈ Finset.range 2, ∑ K ∈ Finset.range 1024, ∑ b ∈ Finset.Ico 5 C.n, hQ C (g2 g s t K b) := by
  symm; rw [← sub_eq_zero, ← swp C h fun s t K b c => ∑ a ∈ Finset.Ico 5 C.n, C.h c a * g2 g s t K b a]; simp only [two_mul, hQ]
  iterate 5 (rw [← sum_add_distrib, ← sum_sub_distrib]; refine sum_congr rfl fun _ _ => ?_)
  --> x✝⁸ : x✝⁹ ∈ range 2;  x✝⁶ : x✝⁷ ∈ range 2;  x✝⁴ : x✝⁵ ∈ range 1024;  x✝² : x✝³ ∈ Ico 5 C.n
  --> x✝ : x✝¹ ∈ Ico 5 C.n
  --> ⊢ g2 g x✝⁹ x✝⁷ x✝⁵ x✝³ x✝¹ * ∑ b ∈ Ico 5 C.n, C.h x✝¹ b * g2 g x✝⁹ x✝⁷ x✝⁵ x✝³ b + g2 g x✝⁹ x✝⁷ x✝⁵ x✝³ x✝¹ * ∑ b ∈ Ico 5 C.n, C.h x✝¹ b * g2 g x✝⁹ x✝⁷ x✝⁵ x✝³ b - g2 g x✝⁹ x✝⁷ x✝⁵ x✝³ x✝¹ * C.h2 (g2 g x✝⁹ x✝⁷ x✝⁵) x✝³ x✝¹ = g2 g x✝⁹ x✝⁷ x✝⁵ x✝³ x✝¹ * (∑ a ∈ Ico 5 C.n, C.h x✝¹ a * g2 g x✝⁹ x✝⁷ x✝⁵ x✝³ a + ∑ a ∈ Ico 5 C.n, C.h x✝³ a * g2 g x✝⁷ x✝⁹ x✝⁵ x✝¹ a)
  rename_i s s_ t t_ K K_ b _ c _
  --> s : ℕ;  s_ : s ∈ range 2;  t : ℕ;  t_ : t ∈ range 2;  K : ℕ;  K_ : K ∈ range 1024;  b : ℕ
  --> x✝¹ : b ∈ Ico 5 C.n;  c : ℕ;  x✝ : c ∈ Ico 5 C.n
  --> ⊢ g2 g s t K b c * ∑ b_1 ∈ Ico 5 C.n, C.h c b_1 * g2 g s t K b b_1 + g2 g s t K b c * ∑ b_1 ∈ Ico 5 C.n, C.h c b_1 * g2 g s t K b b_1 - g2 g s t K b c * C.h2 (g2 g s t K) b c = g2 g s t K b c * (∑ a ∈ Ico 5 C.n, C.h c a * g2 g s t K b a + ∑ a ∈ Ico 5 C.n, C.h b a * g2 g t s K c a)
  have k (a) : g2 g t s K c a = -g2 g s t K a c := h s (mem_range.1 s_) t (mem_range.1 t_) K (mem_range.1 K_) a c
  simp (disch := bd) only [k, Ctx0.h2, mul_neg, sum_neg_distrib]; /-> ⊢ … - g2 g s t K b c * (∑ a ∈ Ico 5 C.n, C.h b a * g2 g s t K a c + ∑ b_1 ∈ Ico 5 C.n, C.h c b_1 * g2 g s t K b b_1) = g2 g s t K b c * (∑ b_1 ∈ Ico 5 C.n, C.h c b_1 * g2 g s t K b b_1 + -∑ x ∈ Ico 5 C.n, C.h b x * g2 g s t K x c) -/ ring
lemma Bk1 {g} (h : As g) : Bk C 1 g = ∑ s ∈ Finset.range 2, ∑ t ∈ Finset.range 2, ∑ K ∈ Finset.range 1024, ∑ b ∈ Finset.Ico 5 C.n, ∑ c ∈ Finset.Ico 5 C.n, (g2 g s t K b c * C.h2 (g2 g s t K) b c + ee y 2 K * g2 g s t K b c^2) := by
  simp only [sum_add_distrib, hh2 C h, Bk, SL, sEx, hP]; out; cgr 1
  --> ⊢ (∑ x ∈ range 2, ∑ x_1 ∈ Ico 5 C.n, ∑ x_2 ∈ range 1024, ∑ i ∈ range 2, (↑1 + 1) * hQ C fun a => g ([] ++ [(x_1, x)] ++ [(a, i)]) x_2) = ∑ x ∈ range 2, ∑ x_1 ∈ range 2, ∑ x_2 ∈ range 1024, ∑ i ∈ Ico 5 C.n, 2 * hQ C (g2 g x x_1 x_2 i)
  · pl 0 s 2 t 1 K 0 b; norm_num; /-> s : ℕ;  s_ : s < 2;  t : ℕ;  t_ : t < 2;  K : ℕ;  K_ : K < 1024;  b : ℕ;  b_ : 5 ≤ b ∧ b < C.n  ⊢ (hQ C fun a => g [(b, s), (a, t)] K) = hQ C (g2 g s t K b) -/ rfl
  --> ⊢ ∑ x ∈ range 2, ∑ x_1 ∈ Ico 5 C.n, ∑ x_2 ∈ range 1024, ∑ x_3 ∈ range 2, ∑ i ∈ Ico 5 C.n, ee y (1 + 1) x_2 * g ([] ++ [(x_1, x)] ++ [(i, x_3)]) x_2 ^ 2 = ∑ x ∈ range 2, ∑ x_1 ∈ range 2, ∑ x_2 ∈ range 1024, ∑ x_3 ∈ Ico 5 C.n, ∑ x_4 ∈ Ico 5 C.n, ee y 2 x_2 * g2 g x x_1 x_2 x_3 x_4 ^ 2
  · pl 0 s 2 t 1 K 0 b 0 c; /-> s : ℕ;  s_ : s < 2;  t : ℕ;  t_ : t < 2;  K : ℕ;  K_ : K < 1024;  b : ℕ;  b_ : 5 ≤ b ∧ b < C.n;  c : ℕ;  c_ : 5 ≤ c ∧ c < C.n  ⊢ ee y (1 + 1) K * g ([] ++ [(b, s)] ++ [(c, t)]) K ^ 2 = ee y 2 K * g2 g s t K b c ^ 2 -/ rfl
lemma Dg2_le {g} (h : As g) : Dg2 C g ≤ Bk C 1 g := by
  rw [Bk1 C h, Dg2]; sc s t K; simp only [sum_add_distrib]; grw [← h2l C (g2 g s t K) 0]; mg; sc b c
  --> s : ℕ;  s_ : s < 2;  t : ℕ;  t_ : t < 2;  K : ℕ;  K_ : K < 1024;  b : ℕ;  b_ : 5 ≤ b ∧ b < C.n;  c : ℕ
  --> c_ : 5 ≤ c ∧ c < C.n
  --> ⊢ Wt y (ee y 2 K) b c * g [(b, s), (c, t)] K ^ 2 ≤ (2 * g2 g s t K b c - 0 b c) * C.h2 0 b c + (La y b + La y c) * (g2 g s t K b c - 0 b c) ^ 2 + ee y 2 K * g2 g s t K b c ^ 2
  have := mul_le_mul_of_nonneg_right (W2_ge y (ee y 2 K) b c).2.1 (sq_nonneg (g2 g s t K b c))
  --> this : Wt y (ee y 2 K) b c * g2 g s t K b c ^ 2 ≤ (ee y 2 K + La y b + La y c) * g2 g s t K b c ^ 2
  simp [Ctx0.h2]; unfold g2 at *; /-> this : Wt y (ee y 2 K) b c * g [(b, s), (c, t)] K ^ 2 ≤ (ee y 2 K + La y b + La y c) * g [(b, s), (c, t)] K ^ 2  ⊢ … ≤ (La y b + La y c) * g [(b, s), (c, t)] K ^ 2 + ee y 2 K * g [(b, s), (c, t)] K ^ 2 -/ linarith
def En2 := ∑ s ∈ Finset.range 2, ∑ t ∈ Finset.range 2, ∑ K ∈ Finset.range 1024, ∑ b ∈ Finset.Ico 5 C.n, ∑ c ∈ Finset.Ico 5 C.n, uF y s t K b c * R2 C s t K b c
lemma sec2 {g} (h : As g) : 2 * Sec2 y 0 - e2 C 0 ≤ En2 C + 2 * (∑ s ∈ Finset.range 2, ∑ t ∈ Finset.range 2, ∑ K ∈ Finset.range 1024, ∑ b ∈ Finset.Ico 5 C.n, ∑ c ∈ Finset.Ico 5 C.n, g [(b,s),(c,t)] K * ρ2 C s t K b c) + Bk C 1 g - par y 1 * Dg2 C g := by
  have := Sec2_le C 0
  --> this : 2 * sg 0 * Sec2 y 0 ≤ ∑ s ∈ range 2, ∑ t ∈ range 2, ∑ K ∈ range 1024, (sg 0 * ∑ b ∈ Ico 5 C.n, ∑ c ∈ Ico 5 C.n, Pt C s t K 0 b c - 10 ^ 26 * er2 C s t K) + e2 C 0
  simp only [sg, if_true, one_mul, mul_one] at this
  --> this : 2 * Sec2 y 0 ≤ ∑ x ∈ range 2, ∑ x_1 ∈ range 2, ∑ x_2 ∈ range 1024, (∑ b ∈ Ico 5 C.n, ∑ c ∈ Ico 5 C.n, Pt C x x_1 x_2 0 b c - 10 ^ 26 * er2 C x x_1 x_2) + e2 C 0
  refine (sub_le_iff_le_add.2 this).trans ?_
  --> ⊢ ∑ x ∈ range 2, ∑ x_1 ∈ range 2, ∑ x_2 ∈ range 1024, (∑ b ∈ Ico 5 C.n, ∑ c ∈ Ico 5 C.n, Pt C x x_1 x_2 0 b c - 10 ^ 26 * er2 C x x_1 x_2) ≤ …
  rw [ρ2_eq C h, Bk1 C h, Dg2, En2]; simp only [er2, mul_add, mul_sum]; mg; sc s t K
  --> s : ℕ;  s_ : s < 2;  t : ℕ;  t_ : t < 2;  K : ℕ;  K_ : K < 1024  ⊢ (long)
  refine le_of_add_le_add_right (a := ∑ b ∈ Finset.Ico 5 C.n, ∑ c ∈ Finset.Ico 5 C.n, (g2 g s t K b c + uF y s t K b c) * C.h2 (fun b c => g2 g s t K b c + uF y s t K b c) b c) (le_trans ?_ (add_le_add le_rfl (h2l C _ (cU y s t K C.X))))
  refine le_of_add_le_add_right (le_trans ?_ (add_le_add le_rfl (h2s C (uF y s t K) (g2 g s t K)).le))
  mg; sc b c
  --> b : ℕ;  b_ : 5 ≤ b ∧ b < C.n;  c : ℕ;  c_ : 5 ≤ c ∧ c < C.n  ⊢ (long)
  obtain ⟨w1, w2, w3⟩ := W2_ge y (ee y 2 K) b c
  --> w1 : ee y 2 K - 108 ≤ Wt y (ee y 2 K) b c;  w2 : Wt y (ee y 2 K) b c ≤ ee y 2 K + La y b + La y c
  --> w3 : Wt y (ee y 2 K) b c ≤ ee y 2 K + 20000000  ⊢ (long)
  have e := (ee8 y 2 K_).1; push_cast at e
  --> e : 1 ≤ ee y 2 K - 54 * 2  ⊢ (long)
  have := lowp_le (e := ee y 2 K) (B := Wt y (ee y 2 K) b c) (g2 g s t K b c) (uF y s t K b c) (C.L (cx y s t K 1) b c) (C.L (cx y s t K 0) b c + YF C s t K b c) (He C s t K b c) (cU y s t K C.X b c) (C.h2 (cU y s t K C.X) b c) (by linarith) (by linarith) (by linarith) (pp0 y 1).le (p9 y).2.2.1
  have k := mul_le_mul_of_nonneg_right w2 (sq_nonneg (g2 g s t K b c + uF y s t K b c - cU y s t K C.X b c))
  --> k : Wt y (ee y 2 K) b c * (g2 g s t K b c + uF y s t K b c - cU y s t K C.X b c) ^ 2 ≤ (ee y 2 K + La y b + La y c) * (g2 g s t K b c + uF y s t K b c - cU y s t K C.X b c) ^ 2
  --> ⊢ (long)
  rw [h2a, Pt, if_pos rfl, R2, show g [(b,s),(c,t)] K = g2 g s t K b c from rfl]; linarith
lemma Q_PP : Q C (Ph y) (Ph y) = En01 y + En2 C/2 := by
  cx0 C
  --> _mn : M ≤ C.n;  _mt : 5 ≤ MT ∧ MT ≤ M ∧ NT ≤ 64;  _y : y < 3
  have a (x z w l K) : Ph y (x::z::w::l) K = 0 := rfl
  rw [Q_Ph C Ph_ant, ρ2_eq C (g := Ph y) (Ph_ant.as [])]; simp only [a, zero_mul, sum_const_zero, zero_div, add_zero]; cgr 1
  --> ⊢ ∑ K ∈ range 1024, Ph y [] K * Res0 y K + ∑ s ∈ range 2, ∑ K ∈ range 1024, ∑ a ∈ Ico 5 C.n, Ph y [(a, s)] K * ρ1 C s K a = En01 y
  simp only [En01, sum_add_distrib]; cgr 1; pl 1 K 0 s
  --> K : ℕ;  K_ : K < 1024;  s : ℕ;  s_ : s < 2
  --> ⊢ ∑ a ∈ Ico 5 C.n, Ph y [(a, s)] K * ρ1 C s K a = ∑ a ∈ range M, ts y a s K * Res1 y K s a
  simp only [Ph, ite_mul, zero_mul]; rw [cuI C.mn, ← s5]; sc a; split_ifs with h
  --> a : ℕ;  a_ : a < M;  h : a < 5  ⊢ 0 = ts y a s K * Res1 y K s a
  · rw [ts_0 (h := .inl h), zero_mul]
  --> a : ℕ;  a_ : a < M;  h : ¬a < 5  ⊢ ts y a s K * ρ1 C s K a = ts y a s K * Res1 y K s a
  · rw [ρ1_eq C K]
lemma VV2 (f g : Ar) : C.VV (fun p q => f p q - g q p) ≤ 2 * C.VV f + 2 * C.VV g := by
  have a : C.VV g = C.VV fun p q => g q p := by unfold Ctx0.VV; pl 1 p 0 q; cgr 1; pl 1 r 0 s; /-> p : ℕ;  p_ : p < C.n;  q : ℕ;  q_ : q < C.n;  r : ℕ;  r_ : r < C.n;  s : ℕ;  s_ : s < C.n  ⊢ C.V q p s r * g s r = C.V p q r s * (fun p q => g q p) r s -/ rw [C.Vw]
  have b : C.VV (fun p q => f p q - g q p) + C.VV (fun p q => f p q + g q p) = 2 * C.VV f + 2 * C.VV g := by rw [a]; simp only [Ctx0.VV, mul_sum]; mg; sc p q r s; /-> p : ℕ;  p_ : p < C.n;  q : ℕ;  q_ : q < C.n;  r : ℕ;  r_ : r < C.n;  s : ℕ;  s_ : s < C.n  ⊢ (f p q - g q p) * (C.V p q r s * (f r s - g s r)) + (f p q + g q p) * (C.V p q r s * (f r s + g s r)) = 2 * (f p q * (C.V p q r s * f r s)) + 2 * (g q p * (C.V p q r s * g s r)) -/ ring
  linarith [C.V0 fun p q => f p q + g q p]
lemma VV1 (f : Ar) : C.VV (fun p q => if q < 5 then f p q else 0) ≤ ∑ p ∈ Finset.range C.n, ∑ i ∈ Finset.range 5, wj y i * f p i^2 := by
  refine (C.V1 _ (pp0 y 7) f).trans ?_; sc p
  --> p : ℕ;  p_ : p < C.n
  --> ⊢ (∑ i ∈ range 5, f p i ^ 2) / (2 * par y 7) + par y 7 * ∑ i ∈ range 5, ∑ j ∈ range 5, f p i * hz y 0 i j * f p j ≤ ∑ i ∈ range 5, wj y i * f p i ^ 2
  have := (Fa.F y).2.2.2.2.2.2.2.2.2.2.2.1 y (Y3 y) (f p)
  simp only [sum_range_succ, sum_range_zero, Nat.reduceEqDiff, if_true, if_false, div_eq_mul_inv] at this ⊢; linarith
lemma lq2 {f : St} (a : ∀ K, f [] K = 0) (b : ∀ x K, f [x] K = 0) {t : ℝ} (t0 : 0 < t) : lq C f f ≤ (∑ s ∈ Finset.range 2, ∑ r ∈ Finset.range 2, ∑ K ∈ Finset.range 1024, ∑ b ∈ Finset.Ico 5 C.n, ∑ c ∈ Finset.Ico 5 C.n, ((1+62*t)^2/(4*t) * g2 f s r K b c^2 + t * (g2 f s r K b c * C.h2 (g2 f s r K) b c)))/2 := by
  have o (p s K) : on1 f p s K = 0 := by simp [on1, a, b]
  simp only [lq, loc, o, a, zero_mul, sum_const_zero, mul_zero, sub_zero, zero_add]
  --> ⊢ (∑ s ∈ range 2, ∑ t ∈ range 2, ∑ K ∈ range 1024, ∑ p ∈ range C.n, ∑ q ∈ range C.n, pr f s t K p q * Ff C f s t K p q) / 2 ≤ …
  refine div_le_div_of_nonneg_right ?_ (by norm_num); sc s r K
  --> s : ℕ;  s_ : s < 2;  r : ℕ;  r_ : r < 2;  K : ℕ;  K_ : K < 1024
  --> ⊢ ∑ p ∈ range C.n, ∑ q ∈ range C.n, pr f s r K p q * Ff C f s r K p q ≤ …
  refine (C.V2 t t0 (pr f s r K)).trans_eq ?_
  --> ⊢ ∑ p ∈ range C.n, ∑ q ∈ range C.n, ((1 + 62 * t) ^ 2 / (4 * t) * pr f s r K p q ^ 2 + t * (pr f s r K p q * (∑ p' ∈ range C.n, C.h p p' * pr f s r K p' q + ∑ p' ∈ range C.n, C.h q p' * pr f s r K p p'))) = …
  have e (p q) : pr f s r K p q = if q < 5 then 0 else if p < 5 then 0 else g2 f s r K p q := by simp [pr, o, g2]
  rw [← s5]; sc p; by_cases h : p < 5; /-> p : ℕ;  p_ : p < C.n;  h : p < 5  ⊢ … = if p < 5 then 0 else ∑ c ∈ Ico 5 C.n, ((1 + 62 * t) ^ 2 / (4 * t) * g2 f s r K p c ^ 2 + t * (g2 f s r K p c * C.h2 (g2 f s r K) p c)) -/ simp [e, h]
  --> p : ℕ;  p_ : p < C.n;  h : ¬p < 5
  --> ⊢ … = if p < 5 then 0 else ∑ c ∈ Ico 5 C.n, ((1 + 62 * t) ^ 2 / (4 * t) * g2 f s r K p c ^ 2 + t * (g2 f s r K p c * C.h2 (g2 f s r K) p c))
  rw [if_neg h, ← s5]; sc q; by_cases k : q < 5; /-> q : ℕ;  q_ : q < C.n;  k : q < 5  ⊢ … + … = if q < 5 then 0 else (1 + 62 * t) ^ 2 / (4 * t) * g2 f s r K p q ^ 2 + t * (g2 f s r K p q * C.h2 (g2 f s r K) p q) -/ simp [e, k]
  --> q : ℕ;  q_ : q < C.n;  k : ¬q < 5
  --> ⊢ … + … = if q < 5 then 0 else (1 + 62 * t) ^ 2 / (4 * t) * g2 f s r K p q ^ 2 + t * (g2 f s r K p q * C.h2 (g2 f s r K) p q)
  simp only [e, h, k, if_false, mul_ite, mul_zero, s5, Ctx0.h2]
lemma lq1 {f : St} (a : ∀ K, f [] K = 0) (b : ∀ x z K, f [x,z] K = 0) : lq C f f ≤ (∑ s ∈ Finset.range 2, ∑ K ∈ Finset.range 1024, hQ C fun a => f [(a,s)] K) + 2 * ∑ s ∈ Finset.range 2, ∑ K ∈ Finset.range 1024, ∑ a ∈ Finset.Ico 5 C.n, (∑ j ∈ Finset.range 5, ∑ t ∈ Finset.range 2, wj y j * cd K (2*j+t)^2) * f [(a,s)] K^2 := by
  have o (p s K) : on1 f p s K = if p < 5 then 0 else f [(p,s)] K := by simp [on1, a]
  simp only [lq, loc, a, sum_const_zero, mul_zero, sub_zero]; apply add_le_add
  --> ⊢ ∑ s ∈ range 2, ∑ K ∈ range 1024, ∑ p ∈ range C.n, on1 f p s K * Gf C f p s K ≤ ∑ s ∈ range 2, …
  · simp only [Gf, o, mul_ite, ite_mul, mul_zero, zero_mul, s5, hQ, le_refl]
  --> ⊢ (∑ s ∈ range 2, ∑ t ∈ range 2, ∑ K ∈ range 1024, ∑ p ∈ range C.n, ∑ q ∈ range C.n, pr f s t K p q * Ff C f s t K p q) / 2 ≤ …
  let A (s t K) := ∑ p ∈ Finset.range C.n, ∑ i ∈ Finset.range 5, wj y i * (ca K (2*i+t) * on1 f p s (fl K (2*i+t)))^2
  have k : ∑ s ∈ Finset.range 2, ∑ t ∈ Finset.range 2, ∑ K ∈ Finset.range 1024, ∑ p ∈ Finset.range C.n, ∑ q ∈ Finset.range C.n, pr f s t K p q * Ff C f s t K p q ≤ ∑ s ∈ Finset.range 2, ∑ t ∈ Finset.range 2, ∑ K ∈ Finset.range 1024, (2 * A s t K + 2 * A t s K) := by
    sc s t K; simp only [A]; grw [← VV1, ← VV1, ← VV2]; change C.VV (pr f s t K) ≤ _; apply le_of_eq; cgr 1; ext p q
    --> s : ℕ;  s_ : s < 2;  t : ℕ;  t_ : t < 2;  K : ℕ;  K_ : K < 1024;  p q : ℕ
    --> ⊢ pr f s t K p q = (if q < 5 then ca K (2 * q + t) * on1 f p s (fl K (2 * q + t)) else 0) - if p < 5 then ca K (2 * p + s) * on1 f q t (fl K (2 * p + s)) else 0
    simp only [pr, b, o]; /-> ⊢ (if q < 5 then ca K (2 * q + t) * if p < 5 then 0 else f [(p, s)] (fl K (2 * q + t)) else if p < 5 then -(ca K (2 * p + s) * if q < 5 then 0 else f [(q, t)] (fl K (2 * p + s))) else 0) = (if q < 5 then ca K (2 * q + t) * if p < 5 then 0 else f [(p, s)] (fl K (2 * q + t)) else 0) - if p < 5 then ca K (2 * p + s) * if q < 5 then 0 else f [(q, t)] (fl K (2 * p + s)) else 0 -/ split_ifs <;> simp
  have e : ∑ s ∈ Finset.range 2, ∑ t ∈ Finset.range 2, ∑ K ∈ Finset.range 1024, A s t K = ∑ s ∈ Finset.range 2, ∑ K ∈ Finset.range 1024, ∑ a ∈ Finset.Ico 5 C.n, (∑ j ∈ Finset.range 5, ∑ t ∈ Finset.range 2, wj y j * cd K (2*j+t)^2) * f [(a,s)] K^2 := by
    sc s; symm; rw [sum_comm, ← s5]; symm; simp only [A]; pl 2 p; simp only [o]; split_ifs; /-> s : ℕ;  s_ : s < 2;  p : ℕ;  p_ : p < C.n;  h✝ : p < 5  ⊢ ∑ x ∈ range 2, ∑ x_1 ∈ range 1024, ∑ x_2 ∈ range 5, wj y x_2 * (ca x_1 (2 * x_2 + x) * 0) ^ 2 = 0 -/ simp
    --> s : ℕ;  s_ : s < 2;  p : ℕ;  p_ : p < C.n;  h✝ : ¬p < 5
    --> ⊢ ∑ x ∈ range 2, ∑ x_1 ∈ range 1024, ∑ x_2 ∈ range 5, wj y x_2 * (ca x_1 (2 * x_2 + x) * f [(p, s)] (fl x_1 (2 * x_2 + x))) ^ 2 = ∑ x ∈ range 1024, (∑ j ∈ range 5, ∑ t ∈ range 2, wj y j * cd x (2 * j + t) ^ 2) * f [(p, s)] x ^ 2
    out; rw [pl2]; symm; pl 1 j 1 t; rw [← sum_fl (i := 2*j+t)]; sc K; rw [cd, fl_fl K]; /-> j : ℕ;  j_ : j < 5;  t : ℕ;  t_ : t < 2;  K : ℕ;  K_ : K < 1024  ⊢ wj y j * ca K (2 * j + t) ^ 2 * f [(p, s)] (fl K (2 * j + t)) ^ 2 = wj y j * (ca K (2 * j + t) * f [(p, s)] (fl K (2 * j + t))) ^ 2 -/ ring
  have e' : ∑ s ∈ Finset.range 2, ∑ t ∈ Finset.range 2, ∑ K ∈ Finset.range 1024, A t s K = ∑ s ∈ Finset.range 2, ∑ t ∈ Finset.range 2, ∑ K ∈ Finset.range 1024, A s t K := sum_comm
  simp only [sum_add_distrib, ← mul_sum] at k; /-> k : … ≤ 2 * ∑ i ∈ range 2, ∑ i_1 ∈ range 2, ∑ i_2 ∈ range 1024, A i i_1 i_2 + 2 * ∑ i ∈ range 2, ∑ i_1 ∈ range 2, ∑ i_2 ∈ range 1024, A i_1 i i_2 -/ linarith
def GU : St | [x,z], K => cU y x.2 z.2 K C.X x.1 z.1 - Ph y [x,z] K | [], _ => 0 | [_], _ => 0 | _::_::_::_, _ => 0
lemma GU_z {l : List (ℕ × ℕ)} (h : l.length ≠ 2) (K) : GU C l K = 0 := by
  rcases l with _|⟨x,_|⟨z,_|_⟩⟩ <;> first | rfl | simp at h
lemma GU_ant : Ant (GU C) := by
  intro l m s s_ t t_ K K_ b c
  --> l m : List (ℕ × ℕ);  s : ℕ;  s_ : s < 2;  t : ℕ;  t_ : t < 2;  K : ℕ;  K_ : K < 1024;  b c : ℕ
  --> ⊢ GU C (l ++ (c, t) :: (b, s) :: m) K = -GU C (l ++ (b, s) :: (c, t) :: m) K
  by_cases h : l.length = 0 ∧ m.length = 0
  --> h : l.length = 0 ∧ m.length = 0
  · obtain ⟨rfl, rfl⟩ : l = [] ∧ m = [] := by simpa using h
    --> ⊢ GU C ([] ++ [(c, t), (b, s)]) K = -GU C ([] ++ [(b, s), (c, t)]) K
    have a : cU y t s K C.X c b = -cU y s t K C.X b c := by unfold cU; rw [← sum_neg_distrib]; sc k; /-> k : ℕ;  k_ : k < nc y  ⊢ ∑ x ∈ range 2, cux y t s K k x * C.X k x c b = -∑ x ∈ range 2, cux y s t K k x * C.X k x b c -/ simp [s2, cux, C.Xw]
    have := Ph_ant (y := y) [] [] s s_ t t_ K K_ b c
    --> this : Ph y ([] ++ [(c, t), (b, s)]) K = -Ph y ([] ++ [(b, s), (c, t)]) K
    simp only [List.nil_append, GU] at this ⊢; /-> this : Ph y [(c, t), (b, s)] K = -Ph y [(b, s), (c, t)] K  ⊢ cU y t s K C.X c b - Ph y [(c, t), (b, s)] K = -(cU y s t K C.X b c - Ph y [(b, s), (c, t)] K) -/ linarith
  --> h : ¬(l.length = 0 ∧ m.length = 0)
  · rw [GU_z, GU_z, neg_zero] <;> simp only [List.length_append, List.length_cons] <;> omega
lemma GU_sup : Sup y (GU C) := by
  intro l h K K_; by_cases e : l.length = 2; swap; /-> l : List (ℕ × ℕ);  h : ∀ x ∈ l, x.2 < 2;  K : ℕ;  K_ : K < 1024;  e : ¬l.length = 2  ⊢ ok y K l.length (List.map Prod.snd l).sum = 1 ∨ GU C l K = 0 -/ exact .inr (GU_z C e K)
  --> l : List (ℕ × ℕ);  h : ∀ x ∈ l, x.2 < 2;  K : ℕ;  K_ : K < 1024;  e : l.length = 2
  --> ⊢ ok y K l.length (List.map Prod.snd l).sum = 1 ∨ GU C l K = 0
  obtain ⟨x, z, rfl⟩ := List.length_eq_two.1 e
  --> x z : ℕ × ℕ;  h : ∀ x_1 ∈ [x, z], x_1.2 < 2;  e : [x, z].length = 2
  --> ⊢ ok y K [x, z].length (List.map Prod.snd [x, z]).sum = 1 ∨ GU C [x, z] K = 0
  refine or_iff_not_imp_left.2 fun k => ?_
  --> k : ¬ok y K [x, z].length (List.map Prod.snd [x, z]).sum = 1  ⊢ GU C [x, z] K = 0
  rw [GU, (Ph_sup _ h K K_).resolve_left k, sub_zero, cU]; sc c t
  --> c : ℕ;  c_ : c < nc y;  t : ℕ;  t_ : t < 2  ⊢ cux y x.2 z.2 K c t * C.X c t x.1 z.1 = 0
  have a := h x (by simp); have b := h z (by simp)
  --> a : x.2 < 2;  b : z.2 < 2
  simp at k
  --> k : ¬ok y K 2 (x.2 + z.2) = 1
  simp [cux, ((Fa.F y).2.2.1 K K_ y (Y3 y) _ a _ b c c_).resolve_left k, ((Fa.F y).2.2.1 K K_ y (Y3 y) _ b _ a c c_).resolve_left (by rwa [add_comm])]
lemma Q_GG : Q C (GU C) (GU C) ≤ (∑ s ∈ Finset.range 2, ∑ t ∈ Finset.range 2, ∑ K ∈ Finset.range 1024, ∑ b ∈ Finset.Ico 5 C.n, ∑ c ∈ Finset.Ico 5 C.n, (eup y K * g2 (GU C) s t K b c^2 + (1+par y 6) * (g2 (GU C) s t K b c * C.h2 (g2 (GU C) s t K) b c)))/2 := by
  rw [Q_3 C _ _ fun l h => funext (GU_z C (by omega))]
  --> ⊢ (lq C (GU C) fun l => GU C l) + ∑ x ∈ Ex C.n, lq C (sh (GU C) [x]) (sh (fun l => GU C l) [x]) + (∑ x ∈ Ex C.n, ∑ z ∈ Ex C.n, lq C (sh (GU C) [x, z]) (sh (fun l => GU C l) [x, z])) / 2 ≤ …
  have a := lq2 C (f := GU C) (fun _ => rfl) (fun _ _ => rfl) (pp0 y 6)
  --> a : lq C (GU C) (GU C) ≤ (∑ s ∈ range 2, ∑ r ∈ range 2, ∑ K ∈ range 1024, ∑ b ∈ Ico 5 C.n, ∑ c ∈ Ico 5 C.n, ((1 + 62 * par y 6) ^ 2 / (4 * par y 6) * g2 (GU C) s r K b c ^ 2 + par y 6 * (g2 (GU C) s r K b c * C.h2 (g2 (GU C) s r K) b c))) / 2
  have b : ∑ x ∈ Ex C.n, lq C (sh (GU C) [x]) (sh (GU C) [x]) ≤ (∑ s ∈ Finset.range 2, ∑ t ∈ Finset.range 2, ∑ K ∈ Finset.range 1024, ∑ b ∈ Finset.Ico 5 C.n, hQ C (g2 (GU C) s t K b)) + 2 * ∑ s ∈ Finset.range 2, ∑ t ∈ Finset.range 2, ∑ K ∈ Finset.range 1024, ∑ b ∈ Finset.Ico 5 C.n, ∑ c ∈ Finset.Ico 5 C.n, (∑ j ∈ Finset.range 5, ∑ t ∈ Finset.range 2, wj y j * cd K (2*j+t)^2) * g2 (GU C) s t K b c^2 := by
    refine (sum_le_sum fun x _ => lq1 C (f := sh (GU C) [x]) (fun _ => rfl) fun _ _ _ => rfl).trans_eq ?_
    rw [sum_add_distrib, ← mul_sum, sEx, sEx]; refine congrArg₂ (· + 2 * ·) ?_ ?_ <;> pl 0 s 1 t 1 K 0 b <;> rfl
  have c : ∑ x ∈ Ex C.n, ∑ z ∈ Ex C.n, lq C (sh (GU C) [x,z]) (sh (GU C) [x,z]) ≤ ∑ s ∈ Finset.range 2, ∑ t ∈ Finset.range 2, ∑ K ∈ Finset.range 1024, ∑ b ∈ Finset.Ico 5 C.n, ∑ c ∈ Finset.Ico 5 C.n, (eU y K - E0 y) * g2 (GU C) s t K b c^2 := by
    simp only [sEx]; pl 0 s 1 t; rw [← pl2]; sc b c
    --> s : ℕ;  s_ : s < 2;  t : ℕ;  t_ : t < 2;  b : ℕ;  b_ : 5 ≤ b ∧ b < C.n;  c : ℕ;  c_ : 5 ≤ c ∧ c < C.n
    --> ⊢ lq C (sh (GU C) [(b, s), (c, t)]) (sh (GU C) [(b, s), (c, t)]) ≤ ∑ z ∈ range 1024, (eU y z - E0 y) * g2 (GU C) s t z b c ^ 2
    have e : sh (GU C) [(b,s),(c,t)] = In (g2 (GU C) s t · b c) := by ext (_|_) K <;> rfl
    have := MC y (g2 (GU C) s t · b c) 1
    --> this : 0 ≤ MQ (fun A B => MatC y 1 A B) (fun x => g2 (GU C) s t x b c) fun x => g2 (GU C) s t x b c
    simp only [MatC, one_ne_zero, if_true, if_false, MQ_b, MQ_d] at this
    --> this : 0 ≤ ∑ K ∈ range 1024, eU y K * g2 (GU C) s t K b c ^ 2 - MQ (Mat y 0) (fun x => g2 (GU C) s t x b c) fun x => g2 (GU C) s t x b c
    rw [e, ← Q_In, Q_II]; simp only [sub_mul, sum_sub_distrib, ← mul_sum]; /-> ⊢ (MQ (Mat y 0) (fun x => g2 (GU C) s t x b c) fun x => g2 (GU C) s t x b c) - E0 y * ∑ K ∈ range 1024, g2 (GU C) s t K b c ^ 2 ≤ ∑ x ∈ range 1024, eU y x * g2 (GU C) s t x b c ^ 2 - E0 y * ∑ K ∈ range 1024, g2 (GU C) s t K b c ^ 2 -/ linarith
  have d := hh2 C (g := GU C) ((GU_ant C).as [])
  --> d : ∑ s ∈ range 2, ∑ t ∈ range 2, ∑ K ∈ range 1024, ∑ b ∈ Ico 5 C.n, ∑ c ∈ Ico 5 C.n, g2 (GU C) s t K b c * C.h2 (g2 (GU C) s t K) b c = 2 * ∑ s ∈ range 2, ∑ t ∈ range 2, ∑ K ∈ range 1024, ∑ b ∈ Ico 5 C.n, hQ C (g2 (GU C) s t K b)
  simp only [eup, add_mul, sum_add_distrib, mul_assoc, one_mul, ← mul_sum] at a b c ⊢
  --> a : lq C (GU C) (GU C) ≤ (… * ∑ i ∈ range 2, ∑ i_1 ∈ range 2, ∑ i_2 ∈ range 1024, ∑ i_3 ∈ Ico 5 C.n, ∑ i_4 ∈ Ico 5 C.n, g2 (GU C) i i_1 i_2 i_3 i_4 ^ 2 + par y 6 * ∑ i ∈ range 2, ∑ i_1 ∈ range 2, ∑ i_2 ∈ range 1024, ∑ i_3 ∈ Ico 5 C.n, ∑ i_4 ∈ Ico 5 C.n, g2 (GU C) i i_1 i_2 i_3 i_4 * C.h2 (g2 (GU C) i i_1 i_2) i_3 i_4) / 2
  --> b : … ≤ … + 2 * ∑ x ∈ range 2, ∑ x_1 ∈ range 2, ∑ x_2 ∈ range 1024, (∑ x ∈ range 5, wj y x * ∑ i ∈ range 2, cd x_2 (2 * x + i) ^ 2) * ∑ i ∈ Ico 5 C.n, ∑ i_1 ∈ Ico 5 C.n, g2 (GU C) x x_1 x_2 i i_1 ^ 2
  --> c : … ≤ ∑ x ∈ range 2, ∑ x_1 ∈ range 2, ∑ x_2 ∈ range 1024, (eU y x_2 - E0 y) * ∑ i ∈ Ico 5 C.n, ∑ i_1 ∈ Ico 5 C.n, g2 (GU C) x x_1 x_2 i i_1 ^ 2
  --> ⊢ (long)
  linarith
lemma upper : Q C (Ph y + GU C) (Ph y + GU C) ≤ En01 y + Sec2 y 1 + e2 C 1/2 := by
  have a : Q C (GU C) (Ph y) = (∑ s ∈ Finset.range 2, ∑ t ∈ Finset.range 2, ∑ K ∈ Finset.range 1024, ∑ b ∈ Finset.Ico 5 C.n, ∑ c ∈ Finset.Ico 5 C.n, g2 (GU C) s t K b c * R2 C s t K b c)/2 := by
    rw [Q_Ph C (GU_ant C), ρ2_eq C (g := GU C) ((GU_ant C).as [])]; simp [GU]
  have b := Sec2_le C 1
  --> b : 2 * sg 1 * Sec2 y 1 ≤ ∑ s ∈ range 2, ∑ t ∈ range 2, ∑ K ∈ range 1024, (sg 1 * ∑ b ∈ Ico 5 C.n, ∑ c ∈ Ico 5 C.n, Pt C s t K 1 b c - 10 ^ 26 * er2 C s t K) + e2 C 1
  have c : En2 C + 2 * (∑ s ∈ Finset.range 2, ∑ t ∈ Finset.range 2, ∑ K ∈ Finset.range 1024, ∑ b ∈ Finset.Ico 5 C.n, ∑ c ∈ Finset.Ico 5 C.n, g2 (GU C) s t K b c * R2 C s t K b c) + (∑ s ∈ Finset.range 2, ∑ t ∈ Finset.range 2, ∑ K ∈ Finset.range 1024, ∑ b ∈ Finset.Ico 5 C.n, ∑ c ∈ Finset.Ico 5 C.n, (eup y K * g2 (GU C) s t K b c^2 + (1+par y 6) * (g2 (GU C) s t K b c * C.h2 (g2 (GU C) s t K) b c))) ≤ -∑ s ∈ Finset.range 2, ∑ t ∈ Finset.range 2, ∑ K ∈ Finset.range 1024, (sg 1 * (∑ b ∈ Finset.Ico 5 C.n, ∑ c ∈ Finset.Ico 5 C.n, Pt C s t K 1 b c) - 10^26 * er2 C s t K) := by
    simp only [En2, er2, mul_add, mul_sum]; mg; sc s t K
    --> s : ℕ;  s_ : s < 2;  t : ℕ;  t_ : t < 2;  K : ℕ;  K_ : K < 1024  ⊢ (long)
    refine le_of_add_le_add_right (le_of_le_of_eq ?_ (congrArg (_ + (1-par y 6) * ·) (h2s C (cU y s t K C.X) (uF y s t K))))
    simp only [mul_sum]; mg; sc b c
    --> b : ℕ;  b_ : 5 ≤ b ∧ b < C.n;  c : ℕ;  c_ : 5 ≤ c ∧ c < C.n
    --> ⊢ uF y s t K b c * R2 C s t K b c + 2 * (g2 (GU C) s t K b c * R2 C s t K b c) + … + (1 - par y 6) * (uF y s t K b c * C.h2 (cU y s t K C.X) b c) ≤ -(sg 1 * Pt C s t K 1 b c - (10 ^ 26 * (cU y s t K C.X b c - C.L (cx y s t K 1) b c) ^ 2 + 10 ^ 26 * (C.h2 (cU y s t K C.X) b c - He C s t K b c) ^ 2)) + (1 - par y 6) * (cU y s t K C.X b c * C.h2 (uF y s t K) b c)
    have := upp_le (uF y s t K b c * C.h2 (uF y s t K) b c) (uF y s t K b c) (C.L (cx y s t K 1) b c) (C.L (cx y s t K 0) b c + YF C s t K b c) (He C s t K b c) (cU y s t K C.X b c) (C.h2 (cU y s t K C.X) b c) ((Fa.F y).2.2.2.2.2.2.2.2.2.2.2.2.1 y (Y3 y) K K_).2 (pp0 y 6).le (p9 y).2.2.2
    rw [show g2 (GU C) s t K = fun b c => cU y s t K C.X b c - uF y s t K b c from rfl, h2b]
    --> ⊢ uF y s t K b c * R2 C s t K b c + 2 * ((fun b c => cU y s t K C.X b c - uF y s t K b c) b c * R2 C s t K b c) + (eup y K * (fun b c => cU y s t K C.X b c - uF y s t K b c) b c ^ 2 + (1 + par y 6) * ((fun b c => cU y s t K C.X b c - uF y s t K b c) b c * (C.h2 (cU y s t K C.X) b c - C.h2 (uF y s t K) b c))) + … ≤ …
    simp only [Pt, sg, one_ne_zero, if_false, R2]; linarith
  rw [Q_a, Q_PP, a]; rw [show sg 1 = -1 from rfl] at b c; /-> b : 2 * -1 * Sec2 y 1 ≤ ∑ s ∈ range 2, ∑ t ∈ range 2, ∑ K ∈ range 1024, (-1 * … - 10 ^ 26 * er2 C s t K) + e2 C 1;  c : … ≤ -∑ s ∈ range 2, ∑ t ∈ range 2, ∑ K ∈ range 1024, (-1 * … - 10 ^ 26 * er2 C s t K)  ⊢ En01 y + En2 C / 2 + 2 * ((∑ s ∈ range 2, ∑ t ∈ range 2, ∑ K ∈ range 1024, ∑ b ∈ Ico 5 C.n, ∑ c ∈ Ico 5 C.n, g2 (GU C) s t K b c * R2 C s t K b c) / 2) + Q C (GU C) (GU C) ≤ En01 y + Sec2 y 1 + e2 C 1 / 2 -/ linarith [Q_GG C]
end MB
end
end

-- Module M9
section
noncomputable section
namespace MB
open Finset Numerics
set_option maxHeartbeats 600000
variable {y : ℕ} [Fa y] (C : Ctx y)
def Sy (y : ℕ) := ∀ i : ℕ, i < 5 → ∀ j : ℕ, j < 5 → ∀ k : ℕ, k < nc y → CU3 y (5*j+i) k 1 = CU3 y (5*i+j) k 0
def cV (y w : ℕ) (f : ℕ → ℕ → Ar) (b c : ℕ) := ∑ k ∈ Finset.range (nc y), ∑ x ∈ Finset.range 2, CU3 y w k x * f k x b c
lemma sV (w) {z : ℕ} (T : Ar) (w_ : w < 25) (z_ : z < 2) : ∑ g ∈ Finset.range (nG y), ∑ x ∈ Finset.range 2, c3 y (25*(z+1)+w) g x * T g x = ∑ k ∈ Finset.range (nc y), ∑ x ∈ Finset.range 2, CU3 y w k x * T (nF y+2*k+z) x := by
  have := nG5 (y := y)
  --> this : 5 * M ≤ nF y ∧ nF y = 5 * M + nb y ∧ nG y = nF y + 2 * nc y
  rw [sG, sum_eq_zero, sum_eq_zero (s := range (nb y)), zero_add, zero_add, sum_eq_single_of_mem z (mem_range.2 z_)]
  --> ⊢ ∑ k ∈ range (nc y), ∑ x ∈ range 2, c3 y (25 * (z + 1) + w) (nF y + 2 * k + z) x * T (nF y + 2 * k + z) x = …
  · sc k x; rw [c3, if_neg (by omega), if_pos (by omega)]; /-> k : ℕ;  k_ : k < nc y;  x : ℕ;  x_ : x < 2  ⊢ CU3 y ((25 * (z + 1) + w) % 25) ((nF y + 2 * k + z - nF y) / 2) x * T (nF y + 2 * k + z) x = … -/ cgr 2 <;> omega
  --> ⊢ ∀ b ∈ range 2, b ≠ z → ∑ k ∈ range (nc y), ∑ x ∈ range 2, c3 y (25 * (z + 1) + w) (nF y + 2 * k + b) x * T (nF y + 2 * k + b) x = 0
  · intro v v_ h; rw [mem_range] at v_; sc k x; /-> v : ℕ;  v_ : v < 2;  h : v ≠ z;  k : ℕ;  k_ : k < nc y;  x : ℕ;  x_ : x < 2  ⊢ c3 y (25 * (z + 1) + w) (nF y + 2 * k + v) x * T (nF y + 2 * k + v) x = 0 -/ rw [c3, if_neg (by omega), if_neg (by omega), zero_mul]
  --> ⊢ ∀ x ∈ range (nb y), ∑ x_1 ∈ range 2, c3 y (25 * (z + 1) + w) (5 * M + x) x_1 * T (5 * M + x) x_1 = 0
  · intro v v_; rw [mem_range] at v_; sc x; /-> v : ℕ;  v_ : v < nb y;  x : ℕ;  x_ : x < 2  ⊢ c3 y (25 * (z + 1) + w) (5 * M + v) x * T (5 * M + v) x = 0 -/ rw [c3, if_neg (by omega), if_neg (by omega), zero_mul]
  --> ⊢ ∀ x ∈ range 2, ∑ j ∈ range 5, ∑ e ∈ range M, c3 y (25 * (z + 1) + w) (5 * e + j) x * T (5 * e + j) x = 0
  · intro x _; sc j e; rw [c3, if_neg (by omega), if_neg (by omega), zero_mul]
def Uw (w : ℕ) := cV y w fun k => C.Γ (nF y+2*k)
def Hw (w : ℕ) := cV y w fun k => C.Γ (nF y+2*k+1)
lemma L3a {w : ℕ} (w_ : w < 25 := by bd) : C.L (c3 y w) = C.Γ w 0 := by
  cx0 C; have := nG5 (y := y); ext b c; simp only [Ctx0.L, c3, if_pos w_]
  --> _mn : M ≤ C.n;  _mt : 5 ≤ MT ∧ MT ≤ M ∧ NT ≤ 64;  _y : y < 3
  --> this : 5 * M ≤ nF y ∧ nF y = 5 * M + nb y ∧ nG y = nF y + 2 * nc y;  b c : ℕ
  --> ⊢ ∑ x ∈ range (nG y), ∑ x_1 ∈ range 2, ↑(if x = w ∧ x_1 = 0 then 1 else 0) * C.Γ x x_1 b c = C.Γ w 0 b c
  rw [sum_eq_single_of_mem w (mem_range.2 (by omega))]
  --> ⊢ ∑ x ∈ range 2, ↑(if w = w ∧ x = 0 then 1 else 0) * C.Γ w x b c = C.Γ w 0 b c
  · simp
  --> ⊢ ∀ b_1 ∈ range (nG y), b_1 ≠ w → ∑ x ∈ range 2, ↑(if b_1 = w ∧ x = 0 then 1 else 0) * C.Γ b_1 x b c = 0
  · intro g _ h; /-> g : ℕ;  a✝ : g ∈ range (nG y);  h : g ≠ w  ⊢ ∑ x ∈ range 2, ↑(if g = w ∧ x = 0 then 1 else 0) * C.Γ g x b c = 0 -/ simp [h]
lemma L3b {w : ℕ} (w_ : w < 25 := by bd) : C.L (c3 y (25+w)) = Uw C w := by ext b c; /-> b c : ℕ  ⊢ C.L (c3 y (25 + w)) b c = Uw C w b c -/ exact sV (y := y) w (z := 0) (fun g x => C.Γ g x b c) w_ (by omega)
lemma L3c {w : ℕ} (w_ : w < 25 := by bd) : C.L (c3 y (50+w)) = Hw C w := by ext b c; /-> b c : ℕ  ⊢ C.L (c3 y (50 + w)) b c = Hw C w b c -/ exact sV (y := y) w (z := 1) (fun g x => C.Γ g x b c) w_ (by omega)
lemma cV_h (w f b c) : C.h2 (cV y w f) b c = cV y w (fun k x => C.h2 (f k x)) b c := by
  simp only [Ctx0.h2, cV, mul_add, sum_add_distrib, mul_sum]; /-> ⊢ ∑ a ∈ Ico 5 C.n, ∑ x ∈ range (nc y), ∑ i ∈ range 2, C.h b a * (CU3 y w x i * f x i a c) + ∑ a ∈ Ico 5 C.n, ∑ x ∈ range (nc y), ∑ i ∈ range 2, C.h c a * (CU3 y w x i * f x i b a) = ∑ x ∈ range (nc y), ∑ x_1 ∈ range 2, ∑ i ∈ Ico 5 C.n, CU3 y w x x_1 * (C.h b i * f x x_1 i c) + ∑ x ∈ range (nc y), ∑ x_1 ∈ range 2, ∑ i ∈ Ico 5 C.n, CU3 y w x x_1 * (C.h c i * f x x_1 b i) -/ cgr 1 <;> (pl 1 k 1 x 0 a; ring)
lemma cV_J (w f b c) : C.J (cV y w f) b c = cV y w (fun k x => C.J (f k x)) b c := by
  simp only [Ctx0.J, cV, mul_add, sum_add_distrib, mul_sum]; /-> ⊢ ∑ x ∈ range 5, ∑ x_1 ∈ range (nc y), ∑ i ∈ range 2, C.h b x * (CU3 y w x_1 i * f x_1 i x c) + ∑ x ∈ range 5, ∑ x_1 ∈ range (nc y), ∑ i ∈ range 2, C.h c x * (CU3 y w x_1 i * f x_1 i b x) = ∑ x ∈ range (nc y), ∑ x_1 ∈ range 2, ∑ i ∈ range 5, CU3 y w x x_1 * (C.h b i * f x x_1 i c) + ∑ x ∈ range (nc y), ∑ x_1 ∈ range 2, ∑ i ∈ range 5, CU3 y w x x_1 * (C.h c i * f x x_1 b i) -/ cgr 1 <;> (pl 1 k 1 x 0 a; ring)
lemma cV_b (w f g b c) : cV y w f b c - cV y w g b c = cV y w (fun k x b c => f k x b c - g k x b c) b c := by simp only [cV, mul_sub, sum_sub_distrib]
lemma cV_sm (w) (f : Ctx y → ℕ → ℕ → Ar) (h : ∀ C : Ctx y, ∀ k : ℕ, k < nc y → ∀ x : ℕ, x < 2 → ∑ b ∈ Finset.Ico 5 C.n, ∑ c ∈ Finset.Ico 5 C.n, f C k x b c^2 ≤ C.ε) : Sm fun C : Ctx y => ∑ b ∈ Finset.Ico 5 C.n, ∑ c ∈ Finset.Ico 5 C.n, cV y w (f C) b c^2 := by
  refine ⟨(∑ k ∈ Finset.range (nc y), ∑ x ∈ Finset.range 2, CU3 y w k x^2) * ∑ k ∈ Finset.range (nc y), ∑ x ∈ Finset.range 2, 1, fun C => ?_⟩
  --> C : Ctx y
  --> ⊢ |(fun C => …) C| ≤ ((∑ k ∈ range (nc y), ∑ x ∈ range 2, CU3 y w k x ^ 2) * ∑ k ∈ range (nc y), ∑ x ∈ range 2, 1) * C.ε
  rw [abs_of_nonneg (by positivity), mul_assoc]
  --> ⊢ … ≤ … * ((∑ k ∈ range (nc y), ∑ x ∈ range 2, 1) * C.ε)
  trans ∑ b ∈ Finset.Ico 5 C.n, ∑ c ∈ Finset.Ico 5 C.n, (∑ k ∈ Finset.range (nc y), ∑ x ∈ Finset.range 2, CU3 y w k x^2) * ∑ k ∈ Finset.range (nc y), ∑ x ∈ Finset.range 2, f C k x b c^2
  --> ⊢ … ≤ ∑ b ∈ Ico 5 C.n, ∑ c ∈ Ico 5 C.n, … * ∑ k ∈ range (nc y), ∑ x ∈ range 2, f C k x b c ^ 2
  · sc b c; /-> b : ℕ;  b_ : 5 ≤ b ∧ b < C.n;  c : ℕ;  c_ : 5 ≤ c ∧ c < C.n  ⊢ cV y w (f C) b c ^ 2 ≤ … -/ simpa only [sum_product, cV] using sum_mul_sq_le_sq_mul_sq (range (nc y) ×ˢ range 2) (fun x => CU3 y w x.1 x.2) (fun x => f C x.1 x.2 b c)
  --> ⊢ ∑ b ∈ Ico 5 C.n, ∑ c ∈ Ico 5 C.n, … * ∑ k ∈ range (nc y), ∑ x ∈ range 2, f C k x b c ^ 2 ≤ (∑ k ∈ range (nc y), ∑ x ∈ range 2, CU3 y w k x ^ 2) * …
  · simp only [← mul_sum]; refine mul_le_mul_of_nonneg_left ?_ (by positivity); simp only [sum_mul, one_mul]; rw [pl2]; sc k; rw [pl2]; sc x; exact h C k k_ x x_
def cb (v : ℕ → ℝ) (T : ℕ → Ar) (s t K b c : ℕ) := ∑ w ∈ Finset.range 25, P2 v s t K w * T w b c
def tv (y a r : ℕ) := Ph y [(a,r)]
def hv (a r K : ℕ) := ∑ b ∈ Finset.Ico 5 C.n, C.h a b * Ph y [(b,r)] K
abbrev T3 := ℕ → ℕ → ℕ → ℕ → ℕ → Ar
def cy (f : T3) : T3 := fun r s t K a b c => f r s t K a b c + f s t r K b c a + f t r s K c a b
def Ew (w b c : ℕ) := Hw C w b c - C.J (Uw C w) b c
def u3 : T3 := fun r s t K a b c => cb (tv y a r) (Uw C) s t K b c
def z3 : T3 := fun r s t K a b c => cb (tv y a r) (Ew C) s t K b c + cb (hv C a r) (Uw C) s t K b c
def v3 : T3 := fun r s t K a b c => cb (tv y a r) (C.Γ · 0) s t K b c
def xi : T3 := fun r s t K a b c => if a < M then LD C 0 a r s t K b c else 0
def xF : T3 := fun r s t K a b c => R1 C (In (Ph y [(a,r),(b,s)])) c t K
def r3 : T3 := fun r s t K a b c => s3 C K (a,r) (b,s) (c,t)
lemma tv_e (r) {a} (h : a < M) : tv y a r = ts y a r := by ext K; /-> K : ℕ  ⊢ tv y a r K = ts y a r K -/ exact if_pos h
lemma cb_0 {v : ℕ → ℝ} (h : ∀ K < 1024, v K = 0) (T b c) {s t K : ℕ} (s_ : s < 2 := by bd) (t_ : t < 2 := by bd) (K_ : K < 1024 := by bd) : cb v T s t K b c = 0 := by
  unfold cb; sc w; rw [P2, h _ (pt_lt s_ t_ K_ w_)]; /-> w : ℕ;  w_ : w < 25  ⊢ ps s t K w * 0 * T w b c = 0 -/ ring
lemma tv_0 {a r} (h : ¬a < MT) (r_ : r < 2) : ∀ K < 1024, tv y a r K = 0 := by
  intro K K_; by_cases k : a < M
  --> K : ℕ;  K_ : K < 1024;  k : a < M
  · rw [tv_e r k, ts_0 k r_ K_ (by omega)]
  --> K : ℕ;  K_ : K < 1024;  k : ¬a < M
  · exact if_neg k
lemma r3_e {r s t K a b c : ℕ} (r_ : r < 2 := by bd) (s_ : s < 2 := by bd) (t_ : t < 2 := by bd) (K_ : K < 1024 := by bd) (a_ : 5 ≤ a ∧ a < C.n := by bd) (b_ : 5 ≤ b ∧ b < C.n := by bd) (c_ : 5 ≤ c ∧ c < C.n := by bd) : r3 C r s t K a b c = xi C r s t K a b c + xF C r s t K a b c + v3 C r s t K a b c := by
  cx0 C; simp only [r3, s3, xi, xF, v3, I2]; split_ifs with h
  --> _mn : M ≤ C.n;  _mt : 5 ≤ MT ∧ MT ≤ M ∧ NT ≤ 64;  _y : y < 3;  h : a < M
  --> ⊢ Ff C (Ps y a r) s t K b c + R1 C (In (Ph y [(a, r), (b, s)])) c t K = LD C 0 a r s t K b c + R1 C (In (Ph y [(a, r), (b, s)])) c t K + cb (tv y a r) (fun x => C.Γ x 0) s t K b c
  · have : v0 y a r = tv y a r := by ext K; /-> K_ : K✝ < 1024  ⊢ v0 y a r K = tv y a r K -/ rw [tv_e r h, v0, if_neg (by omega)]
    rw [Ff_Ps C r K h s_ t_ b_.2 c_.2, if_neg (by omega)]; simp (disch := bd) only [LD_1, Ff_In, this, cb, mul_comm (C.Γ _ _ _ _)]; /-> ⊢ LD C 0 a r s t K b c + ∑ x ∈ range 25, P2 (tv y a r) s t K x * C.Γ x 0 b c + 0 + … = … + ∑ x ∈ range 25, P2 (tv y a r) s t K x * C.Γ x 0 b c -/ ring
  --> _mn : M ≤ C.n;  _mt : 5 ≤ MT ∧ MT ≤ M ∧ NT ≤ 64;  _y : y < 3;  h : ¬a < M
  --> ⊢ Ff C (Ps y a r) s t K b c + R1 C (In (Ph y [(a, r), (b, s)])) c t K = 0 + R1 C (In (Ph y [(a, r), (b, s)])) c t K + cb (tv y a r) (fun x => C.Γ x 0) s t K b c
  · rw [Ps_z r h, Ff_z, cb_0 (tv_0 (by omega) r_) _ _ _ s_ t_ K_]; /-> ⊢ 0 + R1 C (In (Ph y [(a, r), (b, s)])) c t K = 0 + R1 C (In (Ph y [(a, r), (b, s)])) c t K + 0 -/ ring
lemma P2_as (v) {s t K i j : ℕ} (s_ : s < 2 := by bd) (t_ : t < 2 := by bd) (K_ : K < 1024 := by bd) (i_ : i < 5 := by bd) (j_ : j < 5 := by bd) : P2 v t s K (5*j+i) = -P2 v s t K (5*i+j) := by
  have := pr_as (f := In v) (by intro s _ t _ K _ b c; simp [In]) i j s_ t_ K_
  --> this : pr (In v) t s K j i = -pr (In v) s t K i j
  simpa only [pr_In, if_pos i_, if_pos j_] using this
def Ts (T : ℕ → Ar) := ∀ i : ℕ, i < 5 → ∀ j : ℕ, j < 5 → ∀ b c, T (5*j+i) c b = T (5*i+j) b c
lemma cb_as {T} (h : Ts T) (v b c) {s t K : ℕ} (s_ : s < 2 := by bd) (t_ : t < 2 := by bd) (K_ : K < 1024 := by bd) : cb v T t s K c b = -cb v T s t K b c := by
  unfold cb; rw [show 25 = 5*5 from rfl, sum_blk, sum_blk]; mg; rw [sum_comm]; sc i j; rw [P2_as v s_ t_ K_ i_ j_, h i i_ j j_]; /-> i : ℕ;  i_ : i < 5;  j : ℕ;  j_ : j < 5  ⊢ -P2 v s t K (5 * i + j) * T (5 * i + j) b c = -(P2 v s t K (5 * i + j) * T (5 * i + j) b c) -/ ring
lemma cV_s (h : Sy y) (m : ℕ → ℕ) : Ts fun w => cV y w fun k => C.Γ (m k) := by
  intro i i_ j j_ b c; simp only [cV]; sc k; simp only [sum_range_succ, sum_range_zero, C.Gw]; rw [h i i_ j j_ k k_, h j j_ i i_ k k_]; /-> i : ℕ;  i_ : i < 5;  j : ℕ;  j_ : j < 5;  b c k : ℕ;  k_ : k < nc y  ⊢ 0 + CU3 y (5 * j + i) k 0 * C.Γ (m k) 0 c b + CU3 y (5 * i + j) k 0 * C.Γ (m k) 0 b c = 0 + CU3 y (5 * i + j) k 0 * C.Γ (m k) 0 b c + CU3 y (5 * j + i) k 0 * C.Γ (m k) 0 c b -/ ring
lemma Uw_s (h : Sy y) : Ts (Uw C) := cV_s C h _
lemma Ew_s (h : Sy y) : Ts (Ew C) := by
  intro i i_ j j_ b c; unfold Ew Ctx0.J; cgr 1
  --> i : ℕ;  i_ : i < 5;  j : ℕ;  j_ : j < 5;  b c : ℕ  ⊢ Hw C (5 * j + i) c b = Hw C (5 * i + j) b c
  · exact cV_s C h _ i i_ j j_ b c
  --> i : ℕ;  i_ : i < 5;  j : ℕ;  j_ : j < 5;  b c : ℕ
  --> ⊢ ∑ i_1 ∈ range 5, (C.h c i_1 * Uw C (5 * j + i) i_1 b + C.h b i_1 * Uw C (5 * j + i) c i_1) = ∑ i_1 ∈ range 5, (C.h b i_1 * Uw C (5 * i + j) i_1 c + C.h c i_1 * Uw C (5 * i + j) b i_1)
  · sc k; rw [Uw_s C h i i_ j j_ b k, Uw_s C h i i_ j j_ k c]; /-> k : ℕ;  k_ : k < 5  ⊢ C.h c k * Uw C (5 * i + j) b k + C.h b k * Uw C (5 * i + j) k c = C.h b k * Uw C (5 * i + j) k c + C.h c k * Uw C (5 * i + j) b k -/ ring
def A3 (f : T3) := ∀ r : ℕ, r < 2 → ∀ s : ℕ, s < 2 → ∀ t : ℕ, t < 2 → ∀ K : ℕ, K < 1024 → ∀ a b c, f r t s K a c b = -f r s t K a b c
lemma A3.cy {f} (h : A3 f) : A3 (cy f) := by
  intro r r_ s s_ t t_ K K_ a b c; unfold MB.cy; /-> r : ℕ;  r_ : r < 2;  s : ℕ;  s_ : s < 2;  t : ℕ;  t_ : t < 2;  K : ℕ;  K_ : K < 1024;  a b c : ℕ  ⊢ f r t s K a c b + f t s r K c b a + f s r t K b a c = -(f r s t K a b c + f s t r K b c a + f t r s K c a b) -/ linarith [h r r_ s s_ t t_ K K_ a b c, h s s_ t t_ r r_ K K_ b c a, h t t_ r r_ s s_ K K_ c a b]
lemma u3_a (h : Sy y) : A3 (u3 C) := fun r r_ s s_ t t_ K K_ a b c => cb_as (Uw_s C h) _ b c s_ t_ K_
lemma z3_a (h : Sy y) : A3 (z3 C) := fun r r_ s s_ t t_ K K_ a b c => by
  --> ⊢ z3 C r t s K a c b = -z3 C r s t K a b c
  unfold z3; rw [cb_as (Uw_s C h) _ b c s_ t_ K_, cb_as (Ew_s C h) _ b c s_ t_ K_]; /-> ⊢ -cb (tv y a r) (Ew C) s t K b c + -cb (hv C a r) (Uw C) s t K b c = -(cb (tv y a r) (Ew C) s t K b c + cb (hv C a r) (Uw C) s t K b c) -/ ring
def xa : T3 := fun r s t K a b c => ∑ j ∈ Finset.range 5, ∑ e ∈ Finset.range M, dd y 0 a r s t K e j * C.Γ (5*e+j) 0 b c
lemma LD_x (r s t K a b c) : LD C 0 a r s t K b c = xa C r s t K a b c - xa C r t s K a c b := by
  rw [LD, sum_range_succ, sum_range_one, xa, xa]; mg; sc j e; simp [dx, C.Gw]; /-> j : ℕ;  j_ : j < 5;  e : ℕ;  e_ : e < M  ⊢ dd y 0 a r s t K e j * C.Γ (5 * e + j) 0 b c + -(dd y 0 a r t s K e j * C.Γ (5 * e + j) 0 c b) = dd y 0 a r s t K e j * C.Γ (5 * e + j) 0 b c - dd y 0 a r t s K e j * C.Γ (5 * e + j) 0 c b -/ ring
lemma xi_a (r s t K a b c) : xi C r t s K a c b = -xi C r s t K a b c := by simp only [xi, LD_x]; /-> ⊢ (if a < M then xa C r t s K a c b - xa C r s t K a b c else 0) = -if a < M then xa C r s t K a b c - xa C r t s K a c b else 0 -/ split_ifs <;> ring
lemma xF_a (a b) {r s t K c : ℕ} (r_ : r < 2 := by bd) (s_ : s < 2 := by bd) (t_ : t < 2 := by bd) (K_ : K < 1024 := by bd) (c_ : c < M := by bd) : xF C s r t K b a c = -xF C r s t K a b c := by
  unfold xF; rw [R1_In C _ c_ t_ K_, R1_In C _ c_ t_ K_]; mg; sc o; unfold Op
  --> o : ℕ;  o_ : o < 305
  --> ⊢ fco y c o * (os t K o * Ph y [(b, s), (a, r)] (ot t K o)) = -(fco y c o * (os t K o * Ph y [(a, r), (b, s)] (ot t K o)))
  by_cases h : os t K o = 0
  --> h : os t K o = 0
  · simp [h]
  --> h : ¬os t K o = 0
  · have := Ph_ant (y := y) [] [] r r_ s s_ _ (ot_lt t_ K_ o_ h) a b
    --> this : Ph y ([] ++ [(b, s), (a, r)]) (ot t K o) = -Ph y ([] ++ [(a, r), (b, s)]) (ot t K o)
    rw [List.nil_append, List.nil_append] at this; rw [this]; /-> this : Ph y [(b, s), (a, r)] (ot t K o) = -Ph y [(a, r), (b, s)] (ot t K o)  ⊢ fco y c o * (os t K o * -Ph y [(a, r), (b, s)] (ot t K o)) = … -/ ring
lemma r3_a {r s t K a b c : ℕ} (r_ : r < 2 := by bd) (s_ : s < 2 := by bd) (t_ : t < 2 := by bd) (K_ : K < 1024 := by bd) (a_ : a < M := by bd) (b_ : b < M := by bd) (c_ : c < M := by bd) : cy (r3 C) r t s K a c b = -cy (r3 C) r s t K a b c := by
  have : A3 fun r s t K a b c => Ff C (Ps y a r) s t K b c := fun r r_ s s_ t t_ K K_ a b c => Ff_as C (Ph_ant.as _) b c s_ t_ K_
  have h := this.cy r r_ s s_ t t_ K K_ a b c
  --> h : cy (fun r s t K a b c => Ff C (Ps y a r) s t K b c) r t s K a c b = -cy (fun r s t K a b c => Ff C (Ps y a r) s t K b c) r s t K a b c
  have h1 := xF_a C a b r_ s_ t_ K_ c_
  --> h1 : xF C s r t K b a c = -xF C r s t K a b c
  have h2 := xF_a C b c s_ t_ r_ K_ a_
  --> h2 : xF C t s r K c b a = -xF C s t r K b c a
  have h3 := xF_a C c a t_ r_ s_ K_ b_
  --> h3 : xF C r t s K a c b = -xF C t r s K c a b
  simp only [cy, r3, s3, xF, I2] at h h1 h2 h3 ⊢; linarith
def Cw (y K a : ℕ) := 1/(ee y 3 K + La y a + 2*lmin - th) + 1/mu3 y K 0
lemma Cw_e (K) {a} (h : a < M) : cw y K a = Cw y K a := by rw [cw, Cw, La, if_pos h]
def p3 : T3 := fun r s t K a b c => pt3 (ee y 3 K) (ee y 3 K + La y a + La y b + La y c) (cy (u3 C) r s t K a b c) (cy (r3 C) r s t K a b c) (cy (z3 C) r s t K a b c)
def i3 : T3 := fun r s t K a b c => Cw y K a * xi C r s t K a b c^2
def ent : T3 := fun r s t K a b c => p3 C r s t K a b c - 3 * par y 10 * cy (i3 C) r s t K a b c
lemma cy_c (f r s t K a b c) : cy f s t r K b c a = cy f r s t K a b c := by unfold cy; /-> ⊢ f s t r K b c a + f t r s K c a b + f r s t K a b c = f r s t K a b c + f s t r K b c a + f t r s K c a b -/ ring
lemma ent_c (r s t K a b c) : ent C s t r K b c a = ent C r s t K a b c := by
  unfold ent p3; iterate 4 rw [cy_c _ r s t K a b c]
  --> ⊢ pt3 (ee y 3 K) (ee y 3 K + La y b + La y c + La y a) (cy (u3 C) r s t K a b c) (cy (r3 C) r s t K a b c) (cy (z3 C) r s t K a b c) - 3 * par y 10 * cy (i3 C) r s t K a b c = pt3 (ee y 3 K) (ee y 3 K + La y a + La y b + La y c) (cy (u3 C) r s t K a b c) (cy (r3 C) r s t K a b c) (cy (z3 C) r s t K a b c) - 3 * par y 10 * cy (i3 C) r s t K a b c
  cgr 2; /-> ⊢ ee y 3 K + La y b + La y c + La y a = ee y 3 K + La y a + La y b + La y c -/ ring
lemma ent_s (h : Sy y) {r s t K a b c : ℕ} (r_ : r < 2 := by bd) (s_ : s < 2 := by bd) (t_ : t < 2 := by bd) (K_ : K < 1024 := by bd) (a_ : a < M := by bd) (b_ : b < M := by bd) (c_ : c < M := by bd) : ent C r t s K a c b = ent C r s t K a b c := by
  unfold ent p3; rw [r3_a C r_ s_ t_ K_ a_ b_ c_, (u3_a C h).cy r r_ s s_ t t_ K K_, (z3_a C h).cy r r_ s s_ t t_ K K_, add_right_comm _ (La y c)]
  --> ⊢ pt3 (ee y 3 K) (ee y 3 K + La y a + La y b + La y c) (-cy (u3 C) r s t K a b c) (-cy (r3 C) r s t K a b c) (-cy (z3 C) r s t K a b c) - 3 * par y 10 * cy (i3 C) r t s K a c b = pt3 (ee y 3 K) (ee y 3 K + La y a + La y b + La y c) (cy (u3 C) r s t K a b c) (cy (r3 C) r s t K a b c) (cy (z3 C) r s t K a b c) - 3 * par y 10 * cy (i3 C) r s t K a b c
  cgr 1
  --> ⊢ pt3 (ee y 3 K) (ee y 3 K + La y a + La y b + La y c) (-cy (u3 C) r s t K a b c) (-cy (r3 C) r s t K a b c) (-cy (z3 C) r s t K a b c) = pt3 (ee y 3 K) (ee y 3 K + La y a + La y b + La y c) (cy (u3 C) r s t K a b c) (cy (r3 C) r s t K a b c) (cy (z3 C) r s t K a b c)
  · simp only [pt3]; ring
  --> ⊢ 3 * par y 10 * cy (i3 C) r t s K a c b = 3 * par y 10 * cy (i3 C) r s t K a b c
  · unfold cy i3; rw [xi_a C r s t, xi_a C s t r, xi_a C t r s]; /-> ⊢ 3 * par y 10 * (Cw y K a * (-xi C r s t K a b c) ^ 2 + Cw y K c * (-xi C t r s K c a b) ^ 2 + Cw y K b * (-xi C s t r K b c a) ^ 2) = 3 * par y 10 * (Cw y K a * xi C r s t K a b c ^ 2 + Cw y K b * xi C s t r K b c a ^ 2 + Cw y K c * xi C t r s K c a b ^ 2) -/ ring
def qA (y : ℕ) : T3 := fun r s t K a b c => ∑ j ∈ Finset.range 5, if cz K (2*j+t) = 0 then 0 else ∑ w ∈ Finset.range (nb y), if cCz y r s t K j w = 0 ∨ Wz y (oa a) (oa b) (oa c) j w = 0 then 0 else cC y r s t K j w * Wf y a b c j w
def qB (y D : ℕ) : T3 := fun r s t K a b c => ∑ w ∈ Finset.range (nb y), if FCz y r s t K (oa c) w = 0 ∨ UZ y w (oa a) (oa b) = 0 then 0 else (if FCz y r s t K D w = 0 then 0 else FC y r s t K c w) * ub y w a b
def qC (y : ℕ) (f : ℕ → ℝ) : T3 := fun r s t K a b c => ∑ w ∈ Finset.range 25, if tz y (oa a) r s t K w = 0 ∨ P3z y (oa b) (oa c) w = 0 then 0 else pss s t K w * f w
def qX (y : ℕ) : T3 := fun r s t K a b c => qA y r s t K a b c - qA y r t s K a c b
def qV (y : ℕ) : T3 := fun r s t K a b c => qC y (fun w => ts y a r (ptt s t K w) * vv y b c w) r s t K a b c
def qU (y : ℕ) : T3 := fun r s t K a b c => qC y (fun w => ts y a r (ptt s t K w) * PU3 y b c 0 w) r s t K a b c
def qZ (y : ℕ) : T3 := fun r s t K a b c => qC y (fun w => ts y a r (ptt s t K w) * He3 y b c w + hs y r (ptt s t K w) a * PU3 y b c 0 w) r s t K a b c
def qE (y A B D : ℕ) : T3 := fun r s t K a b c => pt3 (ee y 3 K) (ee y 3 K + lam y a + lam y b + lam y c) (cy (qU y) r s t K a b c)
  ((qX y r s t K a b c + qB y D r s t K a b c + qV y r s t K a b c) + (qX y s t r K b c a + qB y A s t r K b c a + qV y s t r K b c a) + (qX y t r s K c a b + qB y B t r s K c a b + qV y t r s K c a b))
  (cy (qZ y) r s t K a b c) - 3 * par y 10 * cy (fun r s t K a b c => cw y K a * (qX y r s t K a b c * qX y r s t K a b c)) r s t K a b c
lemma sum3 (f : ℕ → ℝ) : ∑ i ∈ range 3, f i = f 0 + f 1 + f 2 := by simp [sum_range_succ]
lemma sel0 (a b c) : sel 0 a b c = a := by simp [sel]
lemma sel1 (a b c) : sel 1 a b c = b := by simp [sel]
lemma sel2 (a b c) : sel 2 a b c = c := by simp [sel]
lemma Wf_new (y a b c j w : ℕ) : (if Wz y (oa a) (oa b) (oa c) j w = 0 then 0 else rd (∑ e ∈ Finset.range 64, if UZ y w (oa a) e * UM (oa b) (oa c) 0 j e = 0 then 0 else ∑ p ∈ Finset.range (na e), ub y w a (pix e p) * (if oa (pix e p) = e then Gjj y b c j (oa (pix e p)) (pix e p) else Gjj y b c j e (pix e p)))) = Wf y a b c j w := by
  unfold Wf
  --> ⊢ … = if Wz y (oa a) (oa b) (oa c) j w = 0 then 0 else rd (∑ e ∈ range 64, if UZ y w (oa a) e * UM (oa b) (oa c) 0 j e = 0 then 0 else ∑ k ∈ range 16, if AM (ua e j) (oa b) (oa c) k = 0 then 0 else AP (ua e j) (oa b) (oa c) k * ∑ n ∈ range (na e), ub y w a (pix e n) * RP y (gr y (5 * pix e n + j) 0) k (orr b) (orr c))
  refine if_congr Iff.rfl rfl (congrArg _ (Finset.sum_congr rfl fun e _ => if_ctx_congr Iff.rfl (fun _ => rfl) fun h => ?_))
  --> e : ℕ;  x✝ : e ∈ range 64;  h : ¬UZ y w (oa a) e * UM (oa b) (oa c) 0 j e = 0
  --> ⊢ (∑ p ∈ range (na e), …) = …
  have u : ¬ UM (oa b) (oa c) 0 j e = 0 := fun z => h (by rw [z, Nat.mul_zero])
  have k : ∀ q, (if oa q = e then Gjj y b c j (oa q) q else Gjj y b c j e q) = Gjj y b c j e q := fun q => ite_eq_right_iff.2 fun z => by rw [z]
  simp only [k]
  --> ⊢ ∑ x ∈ range (na e), ub y w a (pix e x) * Gjj y b c j e (pix e x) = …
  simp only [Gjj, if_neg u, rd_eq, Finset.mul_sum]
  --> ⊢ (∑ x ∈ range (na e), ∑ i ∈ range 16, ub y w a (pix e x) * if AM (ua e j) (oa b) (oa c) i = 0 then 0 else AP (ua e j) (oa b) (oa c) i * RP y (gr y (5 * pix e x + j) 0) i (orr b) (orr c)) = ∑ x ∈ range 16, if AM (ua e j) (oa b) (oa c) x = 0 then 0 else ∑ i ∈ range (na e), AP (ua e j) (oa b) (oa c) x * (ub y w a (pix e i) * RP y (gr y (5 * pix e i + j) 0) x (orr b) (orr c))
  rw [Finset.sum_comm]
  --> ⊢ (∑ y_1 ∈ range 16, ∑ x ∈ range (na e), ub y w a (pix e x) * if AM (ua e j) (oa b) (oa c) y_1 = 0 then 0 else AP (ua e j) (oa b) (oa c) y_1 * RP y (gr y (5 * pix e x + j) 0) y_1 (orr b) (orr c)) = …
  refine Finset.sum_congr rfl fun k _ => ?_
  --> k : ℕ;  x✝ : k ∈ range 16
  --> ⊢ (∑ x ∈ range (na e), ub y w a (pix e x) * if AM (ua e j) (oa b) (oa c) k = 0 then 0 else AP (ua e j) (oa b) (oa c) k * RP y (gr y (5 * pix e x + j) 0) k (orr b) (orr c)) = if AM (ua e j) (oa b) (oa c) k = 0 then 0 else ∑ i ∈ range (na e), AP (ua e j) (oa b) (oa c) k * (ub y w a (pix e i) * RP y (gr y (5 * pix e i + j) 0) k (orr b) (orr c))
  by_cases z : AM (ua e j) (oa b) (oa c) k = 0
  --> z : AM (ua e j) (oa b) (oa c) k = 0
  · simp only [if_pos z, mul_zero, Finset.sum_const_zero]
  --> z : ¬AM (ua e j) (oa b) (oa c) k = 0
  · simp only [if_neg z]; /-> ⊢ ∑ x ∈ range (na e), ub y w a (pix e x) * (AP (ua e j) (oa b) (oa c) k * …) = … -/ exact Finset.sum_congr rfl fun p _ => mul_left_comm _ _ _
lemma blk3_e (A B D) : blk3 y A B D = ∑ r ∈ Finset.range 2, ∑ s ∈ Finset.range 2, ∑ t ∈ Finset.range 2, ∑ K ∈ Finset.range 1024, if ok y K 3 (r+s+t) = 0 ∨ x3z y A B D r s t K + x3z y B D A s t r K + x3z y D A B t r s K = 0 then 0 else ∑ l ∈ Finset.range (na A), ∑ m ∈ Finset.range (na B), ∑ n ∈ Finset.range (na D), if pix A l < 5 ∨ pix B m < 5 ∨ pix D n < 5 then 0 else qE y A B D r s t K (pix A l) (pix B m) (pix D n) := by
  unfold blk3; sc r s t K; refine if_congr Iff.rfl rfl ?_; dsimp only; sc l m n; refine if_congr Iff.rfl rfl ?_
  --> r : ℕ;  r_ : r < 2;  s : ℕ;  s_ : s < 2;  t : ℕ;  t_ : t < 2;  K : ℕ;  K_ : K < 1024;  l : ℕ
  --> l_ : l < na A;  m : ℕ;  m_ : m < na B;  n : ℕ;  n_ : n < na D  ⊢ (long)
  rw [sum3, sum3, sum3, sum3]
  simp (maxSteps := 1000000) only [↓sel0, ↓sel1, ↓sel2, ↓reduceIte, Nat.reduceEqDiff, qE, cy, qU, qV, qZ, qX, qA, qB, qC, one_ne_zero, Wf_new]
lemma PU3_0 {b c w} (u) (h : P3z y (oa b) (oa c) w = 0) : PU3 y b c u w = 0 := if_pos h
lemma vv_0 {b c w} (h : P3z y (oa b) (oa c) w = 0) : vv y b c w = 0 := PP0 (by unfold P3z at h; /-> h : (GM y w (oa b) (oa c) + ∑ u ∈ range 2, ∑ k ∈ range (nc y), ∑ x ∈ range 2, if CU3 y w k x = 0 then 0 else GX y (nF y + 2 * k + u) x (oa b) (oa c)) = 0  ⊢ GM y w (oa b) (oa c) = 0 -/ omega)
lemma PU3_e (w) {z b c : ℕ} (z_ : z < 2 := by bd) (b_ : b < M := by bd) (c_ : c < M := by bd) : PU3 y b c z w = cV y w (fun k => C.Γ (nF y+2*k+z)) b c := by
  have := nG5 (y := y)
  --> this : 5 * M ≤ nF y ∧ nF y = 5 * M + nb y ∧ nG y = nF y + 2 * nc y
  unfold PU3 cV; apply ife
  --> ⊢ P3z y (oa b) (oa c) w = 0 → ∑ k ∈ range (nc y), ∑ x ∈ range 2, CU3 y w k x * (fun k => C.Γ (nF y + 2 * k + z)) k x b c = 0
  · intro h; sc k x
    --> h : P3z y (oa b) (oa c) w = 0;  k : ℕ;  k_ : k < nc y;  x : ℕ;  x_ : x < 2
    have h := sz (sz (sz (Nat.add_eq_zero_iff.1 h).2 z z_) k k_) x x_
    --> h : (if CU3 y w k x = 0 then 0 else GX y (nF y + 2 * k + z) x (oa b) (oa c)) = 0
    split_ifs at h with g
    --> g : CU3 y w k x = 0;  h : 0 = 0
    · rw [g, zero_mul]
    --> g : ¬CU3 y w k x = 0;  h : GX y (nF y + 2 * k + z) x (oa b) (oa c) = 0
    · beta_reduce; /-> ⊢ CU3 y w k x * C.Γ (nF y + 2 * k + z) x b c = 0 -/ rw [← C.GP _ (by omega) x x_ b b_ c c_, PX0 h, mul_zero]
  --> ⊢ rd (∑ k ∈ range (nc y), ∑ x ∈ range 2, if CU3 y w k x = 0 then 0 else CU3 y w k x * PX y (nF y + 2 * k + z) x b c) = ∑ k ∈ range (nc y), ∑ x ∈ range 2, CU3 y w k x * (fun k => C.Γ (nF y + 2 * k + z)) k x b c
  · rw [rd_eq]; sc k x; rw [C.GP _ (by omega) x x_ b b_ c c_]; /-> k : ℕ;  k_ : k < nc y;  x : ℕ;  x_ : x < 2  ⊢ (if CU3 y w k x = 0 then 0 else CU3 y w k x * C.Γ (nF y + 2 * k + z) x b c) = … -/ exact ifz fun h => by rw [h, zero_mul]
lemma PU3_U (w) {b c : ℕ} (b_ : b < M := by bd) (c_ : c < M := by bd) : PU3 y b c 0 w = Uw C w b c := PU3_e C w (z := 0) (by omega) b_ c_
lemma PU3_H (w) {b c : ℕ} (b_ : b < M := by bd) (c_ : c < M := by bd) : PU3 y b c 1 w = Hw C w b c := PU3_e C w (z := 1) (by omega) b_ c_
lemma He3_e (w) {b c : ℕ} (b_ : b < M := by bd) (c_ : c < M := by bd) : He3 y b c w = Ew C w b c := by
  cx0 C; rw [He3, rd_eq, ifz]
  --> _mn : M ≤ C.n;  _mt : 5 ≤ MT ∧ MT ≤ M ∧ NT ≤ 64;  _y : y < 3
  --> ⊢ PU3 y b c 1 w - ∑ i ∈ range 5, (hh y b i * PU3 y i c 0 w + hh y c i * PU3 y b i 0 w) = Ew C w b c
  · rw [Ew, PU3_H C w b_ c_, Ctx0.J]; cgr 1; sc i; /-> i : ℕ;  i_ : i < 5  ⊢ hh y b i * PU3 y i c 0 w + hh y c i * PU3 y b i 0 w = C.h b i * Uw C w i c + C.h c i * Uw C w b i -/ simp (disch := bd) only [ap% PU3_U C, C.hh]
  --> _mn : M ≤ C.n;  _mt : 5 ≤ MT ∧ MT ≤ M ∧ NT ≤ 64;  _y : y < 3
  --> ⊢ P3z y (oa b) (oa c) w = 0 → PU3 y b c 1 w - ∑ i ∈ range 5, (hh y b i * PU3 y i c 0 w + hh y c i * PU3 y b i 0 w) = 0
  · intro h; rw [PU3_0 _ h, zero_sub, neg_eq_zero]; sc i
    --> h : P3z y (oa b) (oa c) w = 0;  i : ℕ;  i_ : i < 5
    --> ⊢ hh y b i * PU3 y i c 0 w + hh y c i * PU3 y b i 0 w = 0
    have A : hh y b i * PU3 y i c 0 w = 0 := by
      by_cases k : oa b = oa i
      --> k : oa b = oa i
      · rw [PU3_0 _ (k ▸ h), mul_zero]
      --> k : ¬oa b = oa i
      · rw [hh0 k, zero_mul]
    rw [A, zero_add]; by_cases k : oa c = oa i
    --> k : oa c = oa i  ⊢ hh y c i * PU3 y b i 0 w = 0
    · rw [PU3_0 _ (by rw [← k]; exact h), mul_zero]
    --> k : ¬oa c = oa i  ⊢ hh y c i * PU3 y b i 0 w = 0
    · rw [hh0 k, zero_mul]
lemma hs_e {r K a : ℕ} (r_ : r < 2 := by bd) (K_ : K < 1024 := by bd) (a_ : a < M := by bd) : hs y r K a = hv C a r K := by
  have : hv C a r K = ∑ e ∈ Finset.range M, hh y a e * ts y e r K := by rw [hv, h_ts C a r_ K_]; sc e; /-> e : ℕ;  e_ : e < M  ⊢ C.h a e * ts y e r K = hh y a e * ts y e r K -/ rw [C.hh a a_ e e_]
  rw [this, hs, rd_eq]; apply ife
  --> ⊢ SZ y (oa a) r K = 0 → ∑ e ∈ range M, hh y a e * ts y e r K = 0
  · intro h; sc e; by_cases k : oa a = oa e
    --> h : SZ y (oa a) r K = 0;  e : ℕ;  e_ : e < M;  k : oa a = oa e
    · rw [SZ0 (k ▸ h), mul_zero]
    --> h : SZ y (oa a) r K = 0;  e : ℕ;  e_ : e < M;  k : ¬oa a = oa e
    · rw [hh0 k, zero_mul]
  --> ⊢ ∑ n ∈ range (na (oa a)), hh y a (pix (oa a) n) * ts y (pix (oa a) n) r K = ∑ e ∈ range M, hh y a e * ts y e r K
  · exact hblk (fun e => ts y e r K) a_
lemma tz_0 {a r s t K w} (h : tz y (oa a) r s t K w = 0) (a_ : a < M := by bd) : pss s t K w = 0 ∨ ts y a r (ptt s t K w) = 0 ∧ hs y r (ptt s t K w) a = 0 := by
  rcases Nat.mul_eq_zero.1 h with h | h
  --> h : nz (pss s t K w) = 0
  · exact .inl (nz0.1 h)
  --> h : SZ y (oa a) r (ptt s t K w) = 0
  · exact .inr ⟨SZ0 h, if_pos h⟩
lemma qC_e {f : ℕ → ℝ} {r s t K a b c} (a_ : a < M) (h : ∀ w, ts y a r (ptt s t K w) = 0 → hs y r (ptt s t K w) a = 0 → f w = 0) (k : ∀ w, P3z y (oa b) (oa c) w = 0 → f w = 0) : qC y f r s t K a b c = ∑ w ∈ Finset.range 25, ps s t K w * f w := by
  unfold qC; sc w; refine ifz ?_; rintro (g | g)
  --> w : ℕ;  w_ : w < 25;  g : tz y (oa a) r s t K w = 0  ⊢ pss s t K w * f w = 0
  · rcases tz_0 g with g | g
    --> g : pss s t K w = 0
    · exact mul_eq_zero_of_left g _
    --> g : ts y a r (ptt s t K w) = 0 ∧ hs y r (ptt s t K w) a = 0
    · rw [h w g.1 g.2, mul_zero]
  --> w : ℕ;  w_ : w < 25;  g : P3z y (oa b) (oa c) w = 0  ⊢ pss s t K w * f w = 0
  · rw [k w g, mul_zero]
lemma qU_e (r s t K) {a b c : ℕ} (a_ : a < M := by bd) (b_ : b < M := by bd) (c_ : c < M := by bd) : qU y r s t K a b c = u3 C r s t K a b c := by
  rw [qU, qC_e a_ (fun w h _ => by simp [h]) (fun w h => by simp [PU3_0 _ h]), u3, cb, tv_e r a_]; sc w; rw [PU3_U C w b_ c_, P2, ptt]; /-> w : ℕ;  w_ : w < 25  ⊢ ps s t K w * (ts y a r (pt s t K w) * Uw C w b c) = ps s t K w * ts y a r (pt s t K w) * Uw C w b c -/ ring
lemma qV_e (r s t K) {a b c : ℕ} (a_ : a < M := by bd) (b_ : b < M := by bd) (c_ : c < M := by bd) : qV y r s t K a b c = v3 C r s t K a b c := by
  rw [qV, qC_e a_ (fun w h _ => by simp [h]) (fun w h => by simp [vv_0 h]), v3, cb, tv_e r a_]; sc w; rw [vv_eq C b_ c_ w_, P2, ptt]; /-> w : ℕ;  w_ : w < 25  ⊢ ps s t K w * (ts y a r (pt s t K w) * C.Γ w 0 b c) = ps s t K w * ts y a r (pt s t K w) * C.Γ w 0 b c -/ ring
lemma qZ_e {r s t K a b c : ℕ} (r_ : r < 2 := by bd) (s_ : s < 2 := by bd) (t_ : t < 2 := by bd) (K_ : K < 1024 := by bd) (a_ : a < M := by bd) (b_ : b < M := by bd) (c_ : c < M := by bd) : qZ y r s t K a b c = z3 C r s t K a b c := by
  rw [qZ, qC_e a_ (fun w h k => by simp [h, k]) (fun w h => by simp [PU3_0 _ h, He3, h]), z3, cb, cb, tv_e r a_]; mg; sc w; rw [PU3_U C w b_ c_, He3_e C w b_ c_, P2, P2, ptt, hs_e C r_ (pt_lt s_ t_ K_ w_) a_]; /-> w : ℕ;  w_ : w < 25  ⊢ ps s t K w * (ts y a r (pt s t K w) * Ew C w b c + hv C a r (pt s t K w) * Uw C w b c) = ps s t K w * ts y a r (pt s t K w) * Ew C w b c + ps s t K w * hv C a r (pt s t K w) * Uw C w b c -/ ring
lemma Wf_e (a w) (a_ : a < M) {j b c : ℕ} (j_ : j < 5 := by bd) (b_ : b < M := by bd) (c_ : c < M := by bd) : Wf y a b c j w = ∑ e ∈ Finset.range M, ub y w a e * C.Γ (5*e+j) 0 b c := by
  have := nG5 (y := y)
  --> this : 5 * M ≤ nF y ∧ nF y = 5 * M + nb y ∧ nG y = nF y + 2 * nc y
  trans ∑ e ∈ Finset.range M, ub y w a e * if UM (oa b) (oa c) 0 j (oa e) = 0 then 0 else ∑ k ∈ Finset.range 16, if AM (ua (oa e) j) (oa b) (oa c) k = 0 then 0 else AP (ua (oa e) j) (oa b) (oa c) k * RP y (gr y (5*e+j) 0) k (orr b) (orr c)
  --> ⊢ Wf y a b c j w = ∑ e ∈ range M, ub y w a e * if UM (oa b) (oa c) 0 j (oa e) = 0 then 0 else ∑ k ∈ range 16, if AM (ua (oa e) j) (oa b) (oa c) k = 0 then 0 else AP (ua (oa e) j) (oa b) (oa c) k * RP y (gr y (5 * e + j) 0) k (orr b) (orr c)
  · rw [Wf, rd_eq, ifz]
    --> ⊢ (∑ e ∈ range 64, if UZ y w (oa a) e * UM (oa b) (oa c) 0 j e = 0 then 0 else ∑ k ∈ range 16, if AM (ua e j) (oa b) (oa c) k = 0 then 0 else AP (ua e j) (oa b) (oa c) k * ∑ n ∈ range (na e), ub y w a (pix e n) * RP y (gr y (5 * pix e n + j) 0) k (orr b) (orr c)) = …
    · apply blk y; intro E E_; apply ife
      --> E : ℕ;  E_ : E < 64
      --> ⊢ UZ y w (oa a) E * UM (oa b) (oa c) 0 j E = 0 → (∑ n ∈ range (na E), ub y w a (pix E n) * if UM (oa b) (oa c) 0 j (oa (pix E n)) = 0 then 0 else ∑ k ∈ range 16, if AM (ua (oa (pix E n)) j) (oa b) (oa c) k = 0 then 0 else AP (ua (oa (pix E n)) j) (oa b) (oa c) k * RP y (gr y (5 * pix E n + j) 0) k (orr b) (orr c)) = 0
      · intro h; sc n; have p := (Fa.px y E E_ n n_).2
        --> h : UZ y w (oa a) E * UM (oa b) (oa c) 0 j E = 0;  n : ℕ;  n_ : n < na E;  p : oa (pix E n) = E
        --> ⊢ (ub y w a (pix E n) * …) = 0
        rcases Nat.mul_eq_zero.1 h with h | h
        --> h : UZ y w (oa a) E = 0
        · rw [UZ0 (by rwa [p]) a_ (Fa.px y E E_ n n_).1, zero_mul]
        --> h : UM (oa b) (oa c) 0 j E = 0
        · rw [p, if_pos h, mul_zero]
      --> E : ℕ;  E_ : E < 64  ⊢ (long)
      · trans ∑ n ∈ Finset.range (na E), ub y w a (pix E n) * ∑ k ∈ Finset.range 16, if AM (ua E j) (oa b) (oa c) k = 0 then 0 else AP (ua E j) (oa b) (oa c) k * RP y (gr y (5*pix E n+j) 0) k (orr b) (orr c)
        --> ⊢ (∑ k ∈ range 16, if AM (ua E j) (oa b) (oa c) k = 0 then 0 else AP (ua E j) (oa b) (oa c) k * ∑ n ∈ range (na E), ub y w a (pix E n) * RP y (gr y (5 * pix E n + j) 0) k (orr b) (orr c)) = ∑ n ∈ range (na E), ub y w a (pix E n) * ∑ k ∈ range 16, if AM (ua E j) (oa b) (oa c) k = 0 then 0 else AP (ua E j) (oa b) (oa c) k * RP y (gr y (5 * pix E n + j) 0) k (orr b) (orr c)
        · simp only [mul_sum]; rw [sum_comm]; sc k; split_ifs
          --> k : ℕ;  k_ : k < 16;  h✝ : AM (ua E j) (oa b) (oa c) k = 0
          --> ⊢ 0 = ∑ x ∈ range (na E), ub y w a (pix E x) * 0
          · simp
          --> k : ℕ;  k_ : k < 16;  h✝ : ¬AM (ua E j) (oa b) (oa c) k = 0
          --> ⊢ ∑ i ∈ range (na E), AP (ua E j) (oa b) (oa c) k * (ub y w a (pix E i) * RP y (gr y (5 * pix E i + j) 0) k (orr b) (orr c)) = ∑ x ∈ range (na E), ub y w a (pix E x) * (AP (ua E j) (oa b) (oa c) k * RP y (gr y (5 * pix E x + j) 0) k (orr b) (orr c))
          · sc n; /-> n : ℕ;  n_ : n < na E  ⊢ AP (ua E j) (oa b) (oa c) k * (ub y w a (pix E n) * RP y (gr y (5 * pix E n + j) 0) k (orr b) (orr c)) = ub y w a (pix E n) * (AP (ua E j) (oa b) (oa c) k * RP y (gr y (5 * pix E n + j) 0) k (orr b) (orr c)) -/ ring
        · sc n; rw [(Fa.px y E E_ n n_).2, ifz]; intro h; rw [UM, if_pos rfl] at h; sc k; /-> n : ℕ;  n_ : n < na E;  h : AM2 (ua E j) (oa b) (oa c) = 0;  k : ℕ;  k_ : k < 16  ⊢ (if AM (ua E j) (oa b) (oa c) k = 0 then 0 else AP (ua E j) (oa b) (oa c) k * RP y (gr y (5 * pix E n + j) 0) k (orr b) (orr c)) = 0 -/ exact if_pos (sz h k k_)
    --> ⊢ Wz y (oa a) (oa b) (oa c) j w = 0 → (∑ e ∈ range 64, if UZ y w (oa a) e * UM (oa b) (oa c) 0 j e = 0 then 0 else ∑ k ∈ range 16, if AM (ua e j) (oa b) (oa c) k = 0 then 0 else AP (ua e j) (oa b) (oa c) k * ∑ n ∈ range (na e), ub y w a (pix e n) * RP y (gr y (5 * pix e n + j) 0) k (orr b) (orr c)) = 0
    · intro h; sc e; /-> h : Wz y (oa a) (oa b) (oa c) j w = 0;  e : ℕ;  e_ : e < 64  ⊢ (if … then 0 else …) = 0 -/ exact if_pos (sz h e e_)
  --> ⊢ (∑ e ∈ range M, ub y w a e * if UM (oa b) (oa c) 0 j (oa e) = 0 then 0 else ∑ k ∈ range 16, if AM (ua (oa e) j) (oa b) (oa c) k = 0 then 0 else AP (ua (oa e) j) (oa b) (oa c) k * RP y (gr y (5 * e + j) 0) k (orr b) (orr c)) = …
  · sc e; obtain ⟨g1, g2⟩ := Fa.gn (y := y) e e_ j j_
    --> e : ℕ;  e_ : e < M;  g1 : gn y (5 * e + j) = 1;  g2 : ga y (5 * e + j) 0 = ua (oa e) j
    --> ⊢ (ub y w a e * …) = ub y w a e * C.Γ (5 * e + j) 0 b c
    rw [← PP_G C (by omega) b_ c_, Fa.pp, PF, GM, g1, rd_eq, sum_range_one, sum_range_one, g2]; /-> ⊢ … = ub y w a e * if AM2 (ua (oa e) j) (oa b) (oa c) = 0 then 0 else ∑ k ∈ range 16, if AM (ua (oa e) j) (oa b) (oa c) k = 0 then 0 else AP (ua (oa e) j) (oa b) (oa c) k * RP y (gr y (5 * e + j) 0) k (orr b) (orr c) -/ rfl
lemma qA_e (r s t K) {a b c : ℕ} (a_ : 5 ≤ a ∧ a < M := by bd) (b_ : b < M := by bd) (c_ : c < M := by bd) : qA y r s t K a b c = xa C r s t K a b c := by
  unfold qA xa; sc j
  --> j : ℕ;  j_ : j < 5
  --> ⊢ (if cz K (2 * j + t) = 0 then 0 else ∑ w ∈ range (nb y), if cCz y r s t K j w = 0 ∨ Wz y (oa a) (oa b) (oa c) j w = 0 then 0 else cC y r s t K j w * Wf y a b c j w) = ∑ e ∈ range M, dd y 0 a r s t K e j * C.Γ (5 * e + j) 0 b c
  have D (e) (e_ : e < M) : dd y 0 a r s t K e j = ca K (2*j+t) * t2 y r s (fl K (2*j+t)) a e := by
    unfold dd; split_ifs with h
    --> h : e < 5  ⊢ ↑0 / 2 * ca K (2 * j + t) * one y a r e s (fl K (2 * j + t)) = …
    · rw [t2_0 _ _ _ a_.2 e_ (.inr h)]; /-> ⊢ ↑0 / 2 * ca K (2 * j + t) * one y a r e s (fl K (2 * j + t)) = ca K (2 * j + t) * 0 -/ simp
    --> h : ¬e < 5
    --> ⊢ ca K (2 * j + t) * one y a r e s (fl K (2 * j + t)) = ca K (2 * j + t) * t2 y r s (fl K (2 * j + t)) a e
    · simp [Numerics.one, h, show a ≠ 0 by omega]
  apply ife
  --> ⊢ cz K (2 * j + t) = 0 → ∑ e ∈ range M, dd y 0 a r s t K e j * C.Γ (5 * e + j) 0 b c = 0
  · intro h; sc e; rw [D e e_, ca0 h]; /-> h : cz K (2 * j + t) = 0;  e : ℕ;  e_ : e < M  ⊢ 0 * t2 y r s (fl K (2 * j + t)) a e * C.Γ (5 * e + j) 0 b c = 0 -/ ring
  --> ⊢ (∑ w ∈ range (nb y), …) = …
  · trans ∑ w ∈ Finset.range (nb y), cC y r s t K j w * Wf y a b c j w
    --> ⊢ … = ∑ w ∈ range (nb y), cC y r s t K j w * Wf y a b c j w
    · sc w; apply ifz; rintro (h | h)
      --> w : ℕ;  w_ : w < nb y;  h : cCz y r s t K j w = 0  ⊢ cC y r s t K j w * Wf y a b c j w = 0
      · rw [nz0.1 h, zero_mul]
      --> w : ℕ;  w_ : w < nb y;  h : Wz y (oa a) (oa b) (oa c) j w = 0
      --> ⊢ cC y r s t K j w * Wf y a b c j w = 0
      · rw [Wf, if_pos h, mul_zero]
    --> ⊢ ∑ w ∈ range (nb y), cC y r s t K j w * Wf y a b c j w = …
    · simp only [Wf_e C _ _ a_.2 j_ b_ c_, mul_sum]; rw [sum_comm]; sc e; rw [D e e_, t2_eq]; out; sc w; rw [cC]; /-> e : ℕ;  e_ : e < M;  w : ℕ;  w_ : w < nb y  ⊢ ca K (2 * j + t) * CB y r s (fl K (2 * j + t)) w * (ub y w a e * C.Γ (5 * e + j) 0 b c) = ca K (2 * j + t) * (CB y r s (fl K (2 * j + t)) w * ub y w a e) * C.Γ (5 * e + j) 0 b c -/ ring
lemma qB_e (r s) {t K a b c : ℕ} (t_ : t < 2 := by bd) (K_ : K < 1024 := by bd) (a_ : a < M := by bd) (b_ : b < M := by bd) (c_ : c < M := by bd) : qB y (oa c) r s t K a b c = xF C r s t K a b c := by
  have Z (w o) (o_ : o < 305) (h : ot t K o = 1024 ∨ CZ y r s (ot t K o) w = 0) : fco y c o * os t K o * CB y r s (ot t K o) w = 0 := by
    rcases h with h | h
    --> h : ot t K o = 1024
    · by_cases k : os t K o = 0
      --> k : os t K o = 0
      · simp [k]
      --> k : ¬os t K o = 0
      · have := ot_lt t_ K_ o_ k; /-> this : ot t K o < 1024 -/ omega
    --> h : CZ y r s (ot t K o) w = 0
    · rw [CZ0 h, mul_zero]
  have E (w) : FC y r s t K c w = ∑ o ∈ Finset.range 305, fco y c o * os t K o * CB y r s (ot t K o) w := by rw [FC, rd_eq]; sc o; /-> o : ℕ;  o_ : o < 305  ⊢ (if ot t K o = 1024 ∨ CZ y r s (ot t K o) w = 0 then 0 else …) = fco y c o * os t K o * CB y r s (ot t K o) w -/ exact ifz (Z w o o_)
  have F (w) (h : FCz y r s t K (oa c) w = 0) : FC y r s t K c w = 0 := by
    rw [E]; sc o; by_cases k : ot t K o = 1024 ∨ CZ y r s (ot t K o) w = 0
    --> o : ℕ;  o_ : o < 305;  k : ot t K o = 1024 ∨ CZ y r s (ot t K o) w = 0
    --> ⊢ fco y c o * os t K o * CB y r s (ot t K o) w = 0
    · exact Z w o o_ k
    --> o : ℕ;  o_ : o < 305;  k : ¬(ot t K o = 1024 ∨ CZ y r s (ot t K o) w = 0)
    --> ⊢ fco y c o * os t K o * CB y r s (ot t K o) w = 0
    rw [not_or] at k; unfold FCz at h; split_ifs at h with g
    --> k : ¬ot t K o = 1024 ∧ ¬CZ y r s (ot t K o) w = 0;  g : FCy y r s t K w = 0;  h : 0 = 0
    · have := sz g o o_; rw [if_neg k.1] at this; /-> this : CZ y r s (ot t K o) w = 0 -/ exact (k.2 this).elim
    --> k : ¬ot t K o = 1024 ∧ ¬CZ y r s (ot t K o) w = 0;  g : ¬FCy y r s t K w = 0
    --> h : (∑ o ∈ range 305, if ot t K o = 1024 then 0 else CZ y r s (ot t K o) w * fcz y (oa c) o) = 0
    have := sz h o o_; rw [if_neg k.1] at this
    --> this : CZ y r s (ot t K o) w * fcz y (oa c) o = 0
    have h := (Nat.mul_eq_zero.1 this).resolve_left k.2
    --> h : fcz y (oa c) o = 0
    suffices fco y c o = 0 by simp [this]
    unfold fcz at h; unfold fco; split_ifs with p q
    --> h : (if o < 5 then if oa c = oa o then 1 else 0 else if o < 55 then 0 else GM y ((o - 55) % 25) (oa c) (oa ((o - 55) / 50))) = 0
    --> p : o < 5  ⊢ hh y c o = 0
    · rw [if_pos p] at h; apply hh0; intro e; /-> h : (if oa c = oa o then 1 else 0) = 0;  e : oa c = oa o  ⊢ False -/ simp [e] at h
    --> h : (if o < 5 then if oa c = oa o then 1 else 0 else if o < 55 then 0 else GM y ((o - 55) % 25) (oa c) (oa ((o - 55) / 50))) = 0
    --> p : ¬o < 5;  q : o < 55  ⊢ 0 = 0
    · rfl
    --> h : (if o < 5 then if oa c = oa o then 1 else 0 else if o < 55 then 0 else GM y ((o - 55) % 25) (oa c) (oa ((o - 55) / 50))) = 0
    --> p : ¬o < 5;  q : ¬o < 55  ⊢ vv y c ((o - 55) / 50) ((o - 55) % 25) = 0
    · rw [if_neg p, if_neg q] at h; /-> h : GM y ((o - 55) % 25) (oa c) (oa ((o - 55) / 50)) = 0 -/ exact PP0 h
  trans ∑ w ∈ Finset.range (nb y), FC y r s t K c w * ub y w a b
  --> ⊢ qB y (oa c) r s t K a b c = ∑ w ∈ range (nb y), FC y r s t K c w * ub y w a b
  · unfold qB; sc w; rw [ifz (F w)]; apply ifz; rintro (h | h)
    --> w : ℕ;  w_ : w < nb y;  h : FCz y r s t K (oa c) w = 0  ⊢ FC y r s t K c w * ub y w a b = 0
    · rw [F w h, zero_mul]
    --> w : ℕ;  w_ : w < nb y;  h : UZ y w (oa a) (oa b) = 0  ⊢ FC y r s t K c w * ub y w a b = 0
    · rw [UZ0 h, mul_zero]
  --> ⊢ ∑ w ∈ range (nb y), FC y r s t K c w * ub y w a b = xF C r s t K a b c
  · rw [xF, R1_In C _ c_ t_ K_]; simp only [E, Op, Ph, if_pos a_, if_pos b_, t2_eq]; out; rw [sum_comm]; sc o w; /-> o : ℕ;  o_ : o < 305;  w : ℕ;  w_ : w < nb y  ⊢ fco y c o * os t K o * CB y r s (ot t K o) w * ub y w a b = fco y c o * (os t K o * (CB y r s (ot t K o) w * ub y w a b)) -/ ring
lemma qE_e {r s t K a b c : ℕ} (r_ : r < 2 := by bd) (s_ : s < 2 := by bd) (t_ : t < 2 := by bd) (K_ : K < 1024 := by bd) (a_ : 5 ≤ a ∧ a < M := by bd) (b_ : 5 ≤ b ∧ b < M := by bd) (c_ : 5 ≤ c ∧ c < M := by bd) : qE y (oa a) (oa b) (oa c) r s t K a b c = ent C r s t K a b c := by
  cx0 C; simp (disch := bd) only [qE, ent, p3, i3, cy, ap% qU_e C, ap% qV_e C, ap% qZ_e C, qX, ap% qA_e C, ap% qB_e C, r3_e, Cw_e]
  --> _mn : M ≤ C.n;  _mt : 5 ≤ MT ∧ MT ≤ M ∧ NT ≤ 64;  _y : y < 3  ⊢ (long)
  simp only [xi, La, if_pos a_.2, if_pos b_.2, if_pos c_.2, LD_x, pow_two]
lemma q_0 {r s t K a b c} (h : x3z y (oa a) (oa b) (oa c) r s t K = 0) : qX y r s t K a b c = 0 ∧ (∀ D, qB y D r s t K a b c = 0) ∧ ∀ f, qC y f r s t K a b c = 0 := by
  unfold x3z at h; obtain ⟨h, h3⟩ := Nat.add_eq_zero_iff.1 h; obtain ⟨h1, h2⟩ := Nat.add_eq_zero_iff.1 h
  --> h✝ : ∑ j ∈ range 5, ∑ w ∈ range (nb y), (cCz y r s t K j w * Wz y (oa a) (oa b) (oa c) j w + cCz y r t s K j w * Wz y (oa a) (oa c) (oa b) j w) + ∑ w ∈ range (nb y), FCz y r s t K (oa c) w * UZ y w (oa a) (oa b) + ∑ w ∈ range 25, tz y (oa a) r s t K w * P3z y (oa b) (oa c) w = 0
  --> h : ∑ j ∈ range 5, ∑ w ∈ range (nb y), (cCz y r s t K j w * Wz y (oa a) (oa b) (oa c) j w + cCz y r t s K j w * Wz y (oa a) (oa c) (oa b) j w) + ∑ w ∈ range (nb y), FCz y r s t K (oa c) w * UZ y w (oa a) (oa b) = 0
  --> h3 : ∑ w ∈ range 25, tz y (oa a) r s t K w * P3z y (oa b) (oa c) w = 0
  --> h1 : ∑ j ∈ range 5, ∑ w ∈ range (nb y), (cCz y r s t K j w * Wz y (oa a) (oa b) (oa c) j w + cCz y r t s K j w * Wz y (oa a) (oa c) (oa b) j w) = 0
  --> h2 : ∑ w ∈ range (nb y), FCz y r s t K (oa c) w * UZ y w (oa a) (oa b) = 0
  refine ⟨?_, fun D => ?_, fun f => ?_⟩
  --> ⊢ qX y r s t K a b c = 0
  · rw [qX, qA, qA, sum_eq_zero, sum_eq_zero, sub_zero] <;> (intro j j_; refine ife (fun _ => rfl) ?_; sc w; have := Nat.add_eq_zero_iff.1 (sz (sz h1 j (mem_range.1 j_)) w w_))
    --> j : ℕ;  j_ : j ∈ range 5;  w : ℕ;  w_ : w < nb y
    --> this : cCz y r s t K j w * Wz y (oa a) (oa b) (oa c) j w = 0 ∧ cCz y r t s K j w * Wz y (oa a) (oa c) (oa b) j w = 0
    --> ⊢ (if cCz y r t s K j w = 0 ∨ Wz y (oa a) (oa c) (oa b) j w = 0 then 0 else cC y r t s K j w * Wf y a c b j w) = 0
    · exact if_pos (Nat.mul_eq_zero.1 this.2)
    --> j : ℕ;  j_ : j ∈ range 5;  w : ℕ;  w_ : w < nb y
    --> this : cCz y r s t K j w * Wz y (oa a) (oa b) (oa c) j w = 0 ∧ cCz y r t s K j w * Wz y (oa a) (oa c) (oa b) j w = 0
    --> ⊢ (if cCz y r s t K j w = 0 ∨ Wz y (oa a) (oa b) (oa c) j w = 0 then 0 else cC y r s t K j w * Wf y a b c j w) = 0
    · exact if_pos (Nat.mul_eq_zero.1 this.1)
  --> D : ℕ  ⊢ qB y D r s t K a b c = 0
  · unfold qB; sc w; /-> w : ℕ;  w_ : w < nb y  ⊢ (if FCz y r s t K (oa c) w = 0 ∨ UZ y w (oa a) (oa b) = 0 then 0 else (if FCz y r s t K D w = 0 then 0 else FC y r s t K c w) * ub y w a b) = 0 -/ exact if_pos (Nat.mul_eq_zero.1 (sz h2 w w_))
  --> f : ℕ → ℝ
  · unfold qC; sc w; /-> w : ℕ;  w_ : w < 25  ⊢ (if tz y (oa a) r s t K w = 0 ∨ P3z y (oa b) (oa c) w = 0 then 0 else pss s t K w * f w) = 0 -/ exact if_pos (Nat.mul_eq_zero.1 (sz h3 w w_))
def S4 (y : ℕ) (f : ℕ → ℕ → Ar) := ∑ r ∈ Finset.range 2, ∑ s ∈ Finset.range 2, ∑ t ∈ Finset.range 2, ∑ K ∈ Finset.range 1024, if ok y K 3 (r+s+t) = 0 then 0 else f r s t K
lemma S4_le {f g : ℕ → ℕ → Ar} (h : ∀ r : ℕ, r < 2 → ∀ s : ℕ, s < 2 → ∀ t : ℕ, t < 2 → ∀ K : ℕ, K < 1024 → f r s t K ≤ g r s t K) : S4 y f ≤ S4 y g := by
  unfold S4; sc r s t K; split_ifs; /-> r : ℕ;  r_ : r < 2;  s : ℕ;  s_ : s < 2;  t : ℕ;  t_ : t < 2;  K : ℕ;  K_ : K < 1024;  h✝ : ok y K 3 (r + s + t) = 0  ⊢ 0 ≤ 0 -/ exacts [le_rfl, h r r_ s s_ t t_ K K_]
lemma S4_e {f g : ℕ → ℕ → Ar} (h : ∀ r : ℕ, r < 2 → ∀ s : ℕ, s < 2 → ∀ t : ℕ, t < 2 → ∀ K : ℕ, K < 1024 → f r s t K = g r s t K) : S4 y f = S4 y g := by
  unfold S4; sc r s t K; /-> r : ℕ;  r_ : r < 2;  s : ℕ;  s_ : s < 2;  t : ℕ;  t_ : t < 2;  K : ℕ;  K_ : K < 1024  ⊢ (if ok y K 3 (r + s + t) = 0 then 0 else f r s t K) = if ok y K 3 (r + s + t) = 0 then 0 else g r s t K -/ rw [h r r_ s s_ t t_ K K_]
lemma S4_a (f g : ℕ → ℕ → Ar) : S4 y (fun r s t K => f r s t K + g r s t K) = S4 y f + S4 y g := by
  unfold S4; mg; sc r s t K; /-> r : ℕ;  r_ : r < 2;  s : ℕ;  s_ : s < 2;  t : ℕ;  t_ : t < 2;  K : ℕ;  K_ : K < 1024  ⊢ (if ok y K 3 (r + s + t) = 0 then 0 else f r s t K + g r s t K) = (if ok y K 3 (r + s + t) = 0 then 0 else f r s t K) + if ok y K 3 (r + s + t) = 0 then 0 else g r s t K -/ split_ifs <;> ring
lemma S4_m (c) (f : ℕ → ℕ → Ar) : S4 y (fun r s t K => c * f r s t K) = c * S4 y f := by
  unfold S4; out; sc r s t K; /-> r : ℕ;  r_ : r < 2;  s : ℕ;  s_ : s < 2;  t : ℕ;  t_ : t < 2;  K : ℕ;  K_ : K < 1024  ⊢ (if ok y K 3 (r + s + t) = 0 then 0 else c * f r s t K) = c * if ok y K 3 (r + s + t) = 0 then 0 else f r s t K -/ split_ifs <;> ring
lemma S4_s (n) (f : ℕ → ℕ → ℕ → Ar) : S4 y (fun r s t K => ∑ i ∈ Finset.range n, f i r s t K) = ∑ i ∈ Finset.range n, S4 y (f i) := by
  induction n with
  --> ⊢ (S4 y fun r s t K => ∑ i ∈ range 0, f i r s t K) = ∑ i ∈ range 0, S4 y (f i)
  | zero => simp [S4]
  --> h : (S4 y fun r s t K => ∑ i ∈ range n, f i r s t K) = ∑ i ∈ range n, S4 y (f i)
  --> ⊢ (S4 y fun r s t K => ∑ i ∈ range (n + 1), f i r s t K) = ∑ i ∈ range (n + 1), S4 y (f i)
  | succ n h => simp only [sum_range_succ _ n, S4_a, h]
lemma S4_c (f : ℕ → ℕ → Ar) : S4 y f = S4 y fun r s t K => f s t r K := by
  unfold S4; rw [pl2]; sc r s t K; /-> r : ℕ;  r_ : r < 2;  s : ℕ;  s_ : s < 2;  t : ℕ;  t_ : t < 2;  K : ℕ;  K_ : K < 1024  ⊢ (if ok y K 3 (s + t + r) = 0 then 0 else f s t r K) = if ok y K 3 (r + s + t) = 0 then 0 else (fun r s t K => f s t r K) r s t K -/ rw [show s+t+r = r+s+t by omega]
lemma S4_w (f : ℕ → ℕ → Ar) : S4 y f = S4 y fun r s t K => f r t s K := by
  unfold S4; sc r; rw [sum_comm]; sc s t K; /-> r : ℕ;  r_ : r < 2;  s : ℕ;  s_ : s < 2;  t : ℕ;  t_ : t < 2;  K : ℕ;  K_ : K < 1024  ⊢ (if ok y K 3 (r + t + s) = 0 then 0 else f r t s K) = if ok y K 3 (r + s + t) = 0 then 0 else (fun r s t K => f r t s K) r s t K -/ rw [show r+t+s = r+s+t by omega]
def en5 : T3 := fun r s t K a b c => if a < 5 ∨ b < 5 ∨ c < 5 then 0 else ent C r s t K a b c
def Φ3 (A B D : ℕ) := S4 y fun r s t K => ∑ l ∈ Finset.range (na A), ∑ m ∈ Finset.range (na B), ∑ n ∈ Finset.range (na D), en5 C r s t K (pix A l) (pix B m) (pix D n)
lemma blk3_Φ {A B D : ℕ} (A_ : A < 64 := by bd) (B_ : B < 64 := by bd) (D_ : D < 64 := by bd) : blk3 y A B D = Φ3 C A B D := by
  rw [blk3_e, Φ3, S4]; sc r s t K
  --> r : ℕ;  r_ : r < 2;  s : ℕ;  s_ : s < 2;  t : ℕ;  t_ : t < 2;  K : ℕ;  K_ : K < 1024  ⊢ (long)
  by_cases o : ok y K 3 (r+s+t) = 0
  --> o : ok y K 3 (r + s + t) = 0  ⊢ (long)
  · rw [if_pos (.inl o), if_pos o]
  --> o : ¬ok y K 3 (r + s + t) = 0  ⊢ (long)
  rw [if_neg o, ifz]
  --> ⊢ (∑ l ∈ range (na A), ∑ m ∈ range (na B), ∑ n ∈ range (na D), if pix A l < 5 ∨ pix B m < 5 ∨ pix D n < 5 then 0 else qE y A B D r s t K (pix A l) (pix B m) (pix D n)) = ∑ l ∈ range (na A), ∑ m ∈ range (na B), ∑ n ∈ range (na D), en5 C r s t K (pix A l) (pix B m) (pix D n)
  · sc l m n; obtain ⟨a, a'⟩ := Fa.px y A A_ l l_; obtain ⟨b, b'⟩ := Fa.px y B B_ m m_; obtain ⟨c, c'⟩ := Fa.px y D D_ n n_
    --> l : ℕ;  l_ : l < na A;  m : ℕ;  m_ : m < na B;  n : ℕ;  n_ : n < na D;  a : pix A l < M
    --> a' : oa (pix A l) = A;  b : pix B m < M;  b' : oa (pix B m) = B;  c : pix D n < M
    --> c' : oa (pix D n) = D  ⊢ (if … then 0 else …) = …
    unfold en5; split_ifs with h
    --> h : pix A l < 5 ∨ pix B m < 5 ∨ pix D n < 5  ⊢ 0 = 0
    · rfl
    --> h : ¬(pix A l < 5 ∨ pix B m < 5 ∨ pix D n < 5)
    --> ⊢ qE y A B D r s t K (pix A l) (pix B m) (pix D n) = ent C r s t K (pix A l) (pix B m) (pix D n)
    · rw [← qE_e C r_ s_ t_ K_ (by omega) (by omega) (by omega), a', b', c']
  --> ⊢ ok y K 3 (r + s + t) = 0 ∨ x3z y A B D r s t K + x3z y B D A s t r K + x3z y D A B t r s K = 0 → (∑ l ∈ range (na A), ∑ m ∈ range (na B), ∑ n ∈ range (na D), if pix A l < 5 ∨ pix B m < 5 ∨ pix D n < 5 then 0 else qE y A B D r s t K (pix A l) (pix B m) (pix D n)) = 0
  · intro h; sc l m n; have a' := (Fa.px y A A_ l l_).2; have b' := (Fa.px y B B_ m m_).2; have c' := (Fa.px y D D_ n n_).2
    --> h : ok y K 3 (r + s + t) = 0 ∨ x3z y A B D r s t K + x3z y B D A s t r K + x3z y D A B t r s K = 0
    --> l : ℕ;  l_ : l < na A;  m : ℕ;  m_ : m < na B;  n : ℕ;  n_ : n < na D;  a' : oa (pix A l) = A
    --> b' : oa (pix B m) = B;  c' : oa (pix D n) = D
    --> ⊢ (if pix A l < 5 ∨ pix B m < 5 ∨ pix D n < 5 then 0 else qE y A B D r s t K (pix A l) (pix B m) (pix D n)) = 0
    have h1 := @q_0 y _ r s t K (pix A l) (pix B m) (pix D n) (by rw [a', b', c']; /-> ⊢ x3z y A B D r s t K = 0 -/ omega)
    --> h1 : qX y r s t K (pix A l) (pix B m) (pix D n) = 0 ∧ (∀ (D_1 : ℕ), qB y D_1 r s t K (pix A l) (pix B m) (pix D n) = 0) ∧ ∀ (f : ℕ → ℝ), qC y f r s t K (pix A l) (pix B m) (pix D n) = 0
    have h2 := @q_0 y _ s t r K (pix B m) (pix D n) (pix A l) (by rw [a', b', c']; /-> ⊢ x3z y B D A s t r K = 0 -/ omega)
    --> h2 : qX y s t r K (pix B m) (pix D n) (pix A l) = 0 ∧ (∀ (D_1 : ℕ), qB y D_1 s t r K (pix B m) (pix D n) (pix A l) = 0) ∧ ∀ (f : ℕ → ℝ), qC y f s t r K (pix B m) (pix D n) (pix A l) = 0
    have h3 := @q_0 y _ t r s K (pix D n) (pix A l) (pix B m) (by rw [a', b', c']; /-> ⊢ x3z y D A B t r s K = 0 -/ omega)
    --> h3 : qX y t r s K (pix D n) (pix A l) (pix B m) = 0 ∧ (∀ (D_1 : ℕ), qB y D_1 t r s K (pix D n) (pix A l) (pix B m) = 0) ∧ ∀ (f : ℕ → ℝ), qC y f t r s K (pix D n) (pix A l) (pix B m) = 0
    simp [qE, cy, qU, qV, qZ, h1, h2, h3, pt3]
lemma wt3_e (n) (f : ℕ → Ar) (h : ∀ a b c, f b c a = f a b c) (k : ∀ a < n, ∀ b < n, ∀ c < n, f a c b = f a b c) : ∑ a ∈ Finset.range n, ∑ b ∈ Finset.range n, ∑ c ∈ Finset.range n, (wt3 a b c : ℝ) * f a b c = ∑ a ∈ Finset.range n, ∑ b ∈ Finset.range n, ∑ c ∈ Finset.range n, f a b c := by
  let S (w : ℕ → Ar) := ∑ a ∈ Finset.range n, ∑ b ∈ Finset.range n, ∑ c ∈ Finset.range n, w a b c * f a b c
  have A (w : ℕ → Ar) : S w = S fun a b c => w b c a := by simp only [S]; rw [pl2]; sc a b c; /-> a : ℕ;  a_ : a < n;  b : ℕ;  b_ : b < n;  c : ℕ;  c_ : c < n  ⊢ w b c a * f b c a = w b c a * f a b c -/ rw [h a b c]
  have B (w : ℕ → Ar) : S w = S fun a b c => w a c b := by simp only [S]; sc a; rw [sum_comm]; sc b c; /-> a : ℕ;  a_ : a < n;  b : ℕ;  b_ : b < n;  c : ℕ;  c_ : c < n  ⊢ w a c b * f a c b = w a c b * f a b c -/ rw [k a a_ b b_ c c_]
  let w : ℕ → Ar := fun a b c => wt3 a b c
  have : S w + S (fun a b c => w b c a) + S (fun a b c => w c a b) + S (fun a b c => w a c b) + S (fun a b c => w c b a) + S (fun a b c => w b a c) = 6 * ∑ a ∈ Finset.range n, ∑ b ∈ Finset.range n, ∑ c ∈ Finset.range n, f a b c := by
    simp only [S, mul_sum]; mg; sc a b c; simp only [← add_mul, w]; cgr 1; norm_cast
    --> a : ℕ;  a_ : a < n;  b : ℕ;  b_ : b < n;  c : ℕ;  c_ : c < n
    --> ⊢ wt3 a b c + wt3 b c a + wt3 c a b + wt3 a c b + wt3 c b a + wt3 b a c = 6
    clear * -
    rcases lt_trichotomy a b with p | p | p <;> rcases lt_trichotomy b c with q | q | q <;> rcases lt_trichotomy a c with r | r | r <;> first | omega | (unfold wt3; simp (disch := omega) only [if_pos, if_neg])
  change S w = _
  --> ⊢ S w = ∑ a ∈ range n, ∑ b ∈ range n, ∑ c ∈ range n, f a b c
  linarith [A w, A fun a b c => w b c a, B w, B fun a b c => w b c a, B fun a b c => w c a b]
lemma inb_e (h : Sy y) : ∑ A ∈ Finset.range NT, ∑ B ∈ Finset.range NT, ∑ D ∈ Finset.range NT, blk3t y A B D = S4 y fun r s t K => ∑ a ∈ Finset.Ico 5 MT, ∑ b ∈ Finset.Ico 5 MT, ∑ c ∈ Finset.Ico 5 MT, ent C r s t K a b c := by
  cx0 C
  --> _mn : M ≤ C.n;  _mt : 5 ≤ MT ∧ MT ≤ M ∧ NT ≤ 64;  _y : y < 3
  trans ∑ A ∈ Finset.range NT, ∑ B ∈ Finset.range NT, ∑ D ∈ Finset.range NT, (wt3 A B D : ℝ) * Φ3 C A B D
  --> ⊢ … = ∑ A ∈ range NT, ∑ B ∈ range NT, ∑ D ∈ range NT, ↑(wt3 A B D) * Φ3 C A B D
  · sc A B D; rw [blk3t, blk3_Φ C (by omega) (by omega) (by omega)]; /-> A : ℕ;  A_ : A < NT;  B : ℕ;  B_ : B < NT;  D : ℕ;  D_ : D < NT  ⊢ (if wt3 A B D = 0 then 0 else ↑(wt3 A B D) * Φ3 C A B D) = ↑(wt3 A B D) * Φ3 C A B D -/ exact ifz fun h => by simp [h]
  --> ⊢ ∑ A ∈ range NT, ∑ B ∈ range NT, ∑ D ∈ range NT, ↑(wt3 A B D) * Φ3 C A B D = …
  rw [wt3_e]
  --> ⊢ ∑ a ∈ range NT, ∑ b ∈ range NT, ∑ c ∈ range NT, Φ3 C a b c = …
  · simp only [Φ3, ← S4_s]; refine S4_e fun r _ s _ t _ K _ => ?_
    --> r : ℕ;  x✝³ : r < 2;  s : ℕ;  x✝² : s < 2;  t : ℕ;  x✝¹ : t < 2;  K : ℕ;  x✝ : K < 1024
    --> ⊢ ∑ i ∈ range NT, ∑ i_1 ∈ range NT, ∑ i_2 ∈ range NT, ∑ l ∈ range (na i), ∑ m ∈ range (na i_1), ∑ n ∈ range (na i_2), en5 C r s t K (pix i l) (pix i_1 m) (pix i_2 n) = …
    trans ∑ a ∈ Finset.range MT, ∑ b ∈ Finset.range MT, ∑ c ∈ Finset.range MT, en5 C r s t K a b c
    --> ⊢ … = ∑ a ∈ range MT, ∑ b ∈ range MT, ∑ c ∈ range MT, en5 C r s t K a b c
    · simp only [Fa.st y]; pl 0 A 2 l 0 B 1 m; /-> A : ℕ;  A_ : A < NT;  l : ℕ;  l_ : l < na A;  B : ℕ;  B_ : B < NT;  m : ℕ;  m_ : m < na B  ⊢ ∑ i ∈ range NT, ∑ n ∈ range (na i), en5 C r s t K (pix A l) (pix B m) (pix i n) = ∑ a ∈ range NT, ∑ n ∈ range (na a), en5 C r s t K (pix A l) (pix B m) (pix a n) -/ rfl
    --> ⊢ ∑ a ∈ range MT, ∑ b ∈ range MT, ∑ c ∈ range MT, en5 C r s t K a b c = …
    · rw [← s5 5 MT]; sc a; by_cases p : a < 5
      --> a : ℕ;  a_ : a < MT;  p : a < 5  ⊢ … = if a < 5 then 0 else …
      · simp [en5, p]
      --> a : ℕ;  a_ : a < MT;  p : ¬a < 5  ⊢ … = if a < 5 then 0 else …
      · simp only [en5, p, false_or, if_false]; /-> ⊢ (∑ x ∈ range MT, ∑ c ∈ range MT, if x < 5 ∨ c < 5 then 0 else ent C r s t K a x c) = … -/ exact box5 (by omega) _
  --> ⊢ ∀ (a b c : ℕ), Φ3 C b c a = Φ3 C a b c
  · intro A B D; unfold Φ3; rw [S4_c]; refine S4_e fun r _ s _ t _ K _ => ?_
    --> A B D r : ℕ;  x✝³ : r < 2;  s : ℕ;  x✝² : s < 2;  t : ℕ;  x✝¹ : t < 2;  K : ℕ;  x✝ : K < 1024
    --> ⊢ ∑ l ∈ range (na B), ∑ m ∈ range (na D), ∑ n ∈ range (na A), en5 C s t r K (pix B l) (pix D m) (pix A n) = ∑ l ∈ range (na A), ∑ m ∈ range (na B), ∑ n ∈ range (na D), en5 C r s t K (pix A l) (pix B m) (pix D n)
    rw [pl2]; sc l m n; /-> l : ℕ;  l_ : l < na A;  m : ℕ;  m_ : m < na B;  n : ℕ;  n_ : n < na D  ⊢ en5 C s t r K (pix B m) (pix D n) (pix A l) = en5 C r s t K (pix A l) (pix B m) (pix D n) -/ exact if_congr (by omega) rfl (ent_c C ..)
  --> ⊢ ∀ a < NT, ∀ b < NT, ∀ c < NT, Φ3 C a c b = Φ3 C a b c
  · intro A A_ B B_ D D_; unfold Φ3; rw [S4_w]; refine S4_e fun r r_ s s_ t t_ K K_ => ?_
    --> A : ℕ;  A_ : A < NT;  B : ℕ;  B_ : B < NT;  D : ℕ;  D_ : D < NT;  r : ℕ;  r_ : r < 2;  s : ℕ
    --> s_ : s < 2;  t : ℕ;  t_ : t < 2;  K : ℕ;  K_ : K < 1024
    --> ⊢ ∑ l ∈ range (na A), ∑ m ∈ range (na D), ∑ n ∈ range (na B), en5 C r t s K (pix A l) (pix D m) (pix B n) = ∑ l ∈ range (na A), ∑ m ∈ range (na B), ∑ n ∈ range (na D), en5 C r s t K (pix A l) (pix B m) (pix D n)
    sc l; rw [sum_comm]; sc m n; /-> l : ℕ;  l_ : l < na A;  m : ℕ;  m_ : m < na B;  n : ℕ;  n_ : n < na D  ⊢ en5 C r t s K (pix A l) (pix D n) (pix B m) = en5 C r s t K (pix A l) (pix B m) (pix D n) -/ exact if_congr (by omega) rfl (ent_s C h r_ s_ t_ K_ (Fa.px y A (by omega) l l_).1 (Fa.px y B (by omega) m m_).1 (Fa.px y D (by omega) n n_).1)
end MB
end
end

-- Module MA
section
noncomputable section
namespace MB
open Finset Numerics
set_option maxHeartbeats 600000
variable {y : ℕ} [Fa y] (C : Ctx y)
lemma Cw_p (y) [Fa y] {K a} (K_ : K < 1024) (h : 5 ≤ a) : 0 ≤ Cw y K a ∧ Cw y K a ≤ cwm y K ∧ Cw y K a ≤ 1/(par y 9 + La y a + 2*lmin - th) + par y 15 := by
  obtain ⟨e, -, e9, m, -⟩ := ee8 y 3 K_; push_cast at e
  --> e : 1 ≤ ee y 3 K - 54 * 3;  e9 : par y 9 ≤ ee y 3 K;  m : 1 ≤ mu3 y K 0
  have l := La_ge (y := y) h; have := (p9 y).2.1; have := th_eq; have := lm_eq
  --> l : lmin ≤ La y a;  this✝¹ : 163 ≤ par y 9;  this✝ : th = 1 / 10 ^ 10;  this : lmin = -54
  unfold Cw cwm
  --> ⊢ 0 ≤ 1 / (ee y 3 K + La y a + 2 * lmin - th) + 1 / mu3 y K 0 ∧ 1 / (ee y 3 K + La y a + 2 * lmin - th) + 1 / mu3 y K 0 ≤ 1 / (ee y 3 K + 3 * lmin - th) + 1 / mu3 y K 0 ∧ 1 / (ee y 3 K + La y a + 2 * lmin - th) + 1 / mu3 y K 0 ≤ …
  exact ⟨add_nonneg (one_div_nonneg.2 (by linarith)) (by positivity), add_le_add (one_div_le_one_div_of_le (by linarith) (by linarith)) le_rfl, add_le_add (one_div_le_one_div_of_le (by linarith) (by linarith)) ((Fa.F y).2.2.2.2.2.2.2.2.2.2.2.2.2.1 y (Y3 y) K K_)⟩
lemma cZ0 (y) [Fa y] {K} (K_ : K < 1024) : 0 ≤ cZ y K := by
  have := (ee8 y 3 K_).2.2.2.2; have := th0; unfold cZ; /-> this✝ : 1 ≤ mu3 y K 1;  this : 0 < th  ⊢ 0 ≤ 1 / (4 * mu3 y K 1) + th -/ positivity
lemma ie_le (r s t) {K : ℕ} (K_ : K < 1024 := by bd) : ∑ a ∈ Finset.Ico 5 C.n, ∑ b ∈ Finset.Ico 5 C.n, ∑ c ∈ Finset.Ico 5 C.n, i3 C r s t K a b c ≤ ∑ a ∈ Finset.Ico 5 M, cw y K a * qf y 0 a r s t K := by
  rw [← cuI C.mn]; sc a; simp only [i3, xi]; split_ifs with h
  --> a : ℕ;  a_ : 5 ≤ a ∧ a < C.n;  h : a < M
  --> ⊢ ∑ x ∈ Ico 5 C.n, ∑ x_1 ∈ Ico 5 C.n, Cw y K a * LD C 0 a r s t K x x_1 ^ 2 ≤ cw y K a * qf y 0 a r s t K
  · simp only [← mul_sum]; rw [Cw_e K h, qf_eq 0 r s t K h, TQ0 C]; refine mul_le_mul_of_nonneg_left ?_ (Cw_p y K_ a_.1).1
    --> ⊢ ∑ i ∈ Ico 5 C.n, ∑ i_1 ∈ Ico 5 C.n, LD C 0 a r s t K i i_1 ^ 2 ≤ D0 C (cD y 0 a r s t K) (cD y 0 a r s t K) + ∑ a_1 ∈ Ico 5 C.n, ∑ b ∈ Ico 5 C.n, C.L (cD y 0 a r s t K) a_1 b * C.L (cD y 0 a r s t K) a_1 b + ∑ i ∈ range 5, ∑ a_1 ∈ Ico M C.n, (C.L (cD y 0 a r s t K) i a_1 * C.L (cD y 0 a r s t K) i a_1 + C.L (cD y 0 a r s t K) a_1 i * C.L (cD y 0 a r s t K) a_1 i)
    simp only [L_D, ← pow_two, Nat.cast_zero]; /-> ⊢ … ≤ … + ∑ x ∈ Ico 5 C.n, ∑ x_1 ∈ Ico 5 C.n, LD C 0 a r s t K x x_1 ^ 2 + ∑ x ∈ range 5, ∑ x_1 ∈ Ico M C.n, (LD C 0 a r s t K x x_1 ^ 2 + LD C 0 a r s t K x_1 x ^ 2) -/ exact le_add_of_le_of_nonneg (le_add_of_nonneg_left (D0_p C _)) (by positivity)
  --> a : ℕ;  a_ : 5 ≤ a ∧ a < C.n;  h : ¬a < M  ⊢ ∑ x ∈ Ico 5 C.n, ∑ x ∈ Ico 5 C.n, Cw y K a * 0 ^ 2 ≤ 0
  · simp
def f3 : T3 := fun r s t K a b c => if a < MT ∧ b < MT ∧ c < MT then 0 else xF C r s t K a b c^2
lemma f3_le (r s a b) : ∑ t ∈ Finset.range 2, ∑ K ∈ Finset.range 1024, ∑ c ∈ Finset.Ico 5 C.n, f3 C r s t K a b c ≤ ∑ K ∈ Finset.range 1024, Ph y [(a,r),(b,s)] K^2 * if a < MT ∧ b < MT then cL y else fK y K := by
  cx0 C; have A := cL_le C (Ph y [(a,r),(b,s)]); simp only [f3, xF, ← and_assoc]
  --> _mn : M ≤ C.n;  _mt : 5 ≤ MT ∧ MT ≤ M ∧ NT ≤ 64;  _y : y < 3
  --> A : ∑ s_1 ∈ range 2, ∑ K ∈ range 1024, ∑ a_1 ∈ Ico MT C.n, R1 C (In (Ph y [(a, r), (b, s)])) a_1 s_1 K ^ 2 ≤ cL y * ∑ K ∈ range 1024, Ph y [(a, r), (b, s)] K ^ 2
  --> ⊢ (∑ x ∈ range 2, ∑ x_1 ∈ range 1024, ∑ c ∈ Ico 5 C.n, if (a < MT ∧ b < MT) ∧ c < MT then 0 else R1 C (In (Ph y [(a, r), (b, s)])) c x x_1 ^ 2) ≤ …
  by_cases h : a < MT ∧ b < MT
  --> h : a < MT ∧ b < MT
  · simp only [h, true_and, if_true, s5, ← sum_mul]
    --> ⊢ (∑ x ∈ range 2, ∑ x_1 ∈ range 1024, ∑ x_2 ∈ Ico 5 C.n, if x_2 < MT then 0 else R1 C (In (Ph y [(a, r), (b, s)])) x_2 x x_1 ^ 2) ≤ (∑ i ∈ range 1024, Ph y [(a, r), (b, s)] i ^ 2) * cL y
    have (f : ℕ → ℝ) : (∑ x ∈ Finset.Ico 5 C.n, if x < MT then 0 else f x) = ∑ x ∈ Finset.Ico MT C.n, f x := by
      rw [spI _mt.1 (nT C), sum_eq_zero fun x h => if_pos (mem_Ico.1 h).2, zero_add]; /-> ⊢ (∑ p ∈ Ico MT C.n, if p < MT then 0 else f p) = ∑ x ∈ Ico MT C.n, f x -/ exact sum_congr rfl fun x h => if_neg (mem_Ico.1 h).1.not_gt
    simp only [this]; /-> ⊢ ∑ x ∈ range 2, ∑ x_1 ∈ range 1024, ∑ x_2 ∈ Ico MT C.n, … ≤ … -/ linarith
  --> h : ¬(a < MT ∧ b < MT)
  · have B := MC y (Ph y [(a,r),(b,s)]) 2 (by omega)
    --> B : 0 ≤ MQ (fun A B => MatC y 2 A B) (Ph y [(a, r), (b, s)]) (Ph y [(a, r), (b, s)])
    simp only [MatC, ↓reduceIte, Nat.reduceEqDiff] at B; rw [MQ_b, MQ_d, MQ2 C] at B
    --> B : 0 ≤ ∑ K ∈ range 1024, (fK y K - cL y) * Ph y [(a, r), (b, s)] K ^ 2 - ∑ s_1 ∈ range 2, ∑ K ∈ range 1024, ∑ a_1 ∈ Ico 5 MT, R1 C (In (Ph y [(a, r), (b, s)])) a_1 s_1 K ^ 2
    simp only [sub_mul, sum_sub_distrib, ← mul_sum] at B
    --> B : 0 ≤ ∑ x ∈ range 1024, fK y x * Ph y [(a, r), (b, s)] x ^ 2 - cL y * ∑ i ∈ range 1024, Ph y [(a, r), (b, s)] i ^ 2 - …
    simp only [h, false_and, if_false, spI _mt.1 (nT C), sum_add_distrib, mul_comm _ (fK y _)]; /-> ⊢ ∑ x ∈ range 2, ∑ x_1 ∈ range 1024, ∑ p ∈ Ico 5 MT, R1 C (In (Ph y [(a, r), (b, s)])) p x x_1 ^ 2 + ∑ x ∈ range 2, ∑ x_1 ∈ range 1024, ∑ p ∈ Ico MT C.n, R1 C (In (Ph y [(a, r), (b, s)])) p x x_1 ^ 2 ≤ ∑ x ∈ range 1024, fK y x * Ph y [(a, r), (b, s)] x ^ 2 -/ linarith
lemma xF_le : S4 y (fun r s t K => ∑ a ∈ Finset.Ico 5 C.n, ∑ b ∈ Finset.Ico 5 C.n, ∑ c ∈ Finset.Ico 5 C.n, Cw y K a * f3 C r s t K a b c) ≤ ∑ K ∈ Finset.range 1024, ∑ r ∈ Finset.range 2, ∑ s ∈ Finset.range 2, if ok y K 2 (r+s) = 0 then 0 else xF3 y r s K := by
  cx0 C
  --> _mn : M ≤ C.n;  _mt : 5 ≤ MT ∧ MT ≤ M ∧ NT ≤ 64;  _y : y < 3
  let w (a) := 1/(par y 9 + La y a + 2*lmin - th) + par y 15
  have w0 (a) (h : 5 ≤ a) : 0 ≤ w a := have := Cw_p y (K := 0) (by omega) h; this.1.trans this.2.2
  have f0 (r s t K a b c) : 0 ≤ f3 C r s t K a b c := by unfold f3; /-> ⊢ 0 ≤ if a < MT ∧ b < MT ∧ c < MT then 0 else xF C r s t K a b c ^ 2 -/ positivity
  calc _ ≤ ∑ r ∈ Finset.range 2, ∑ s ∈ Finset.range 2, ∑ t ∈ Finset.range 2, ∑ K ∈ Finset.range 1024, ∑ a ∈ Finset.Ico 5 C.n, ∑ b ∈ Finset.Ico 5 C.n, ∑ c ∈ Finset.Ico 5 C.n, w a * f3 C r s t K a b c := by
        unfold S4; sc r s t K; split_ifs
        --> r : ℕ;  r_ : r < 2;  s : ℕ;  s_ : s < 2;  t : ℕ;  t_ : t < 2;  K : ℕ;  K_ : K < 1024
        --> h✝ : ok y K 3 (r + s + t) = 0
        --> ⊢ 0 ≤ ∑ a ∈ Ico 5 C.n, ∑ b ∈ Ico 5 C.n, ∑ c ∈ Ico 5 C.n, w a * f3 C r s t K a b c
        · exact sum_nonneg fun a h => sum_nonneg fun _ _ => sum_nonneg fun _ _ => mul_nonneg (w0 a (mem_Ico.1 h).1) (f0 ..)
        --> r : ℕ;  r_ : r < 2;  s : ℕ;  s_ : s < 2;  t : ℕ;  t_ : t < 2;  K : ℕ;  K_ : K < 1024
        --> h✝ : ¬ok y K 3 (r + s + t) = 0  ⊢ (fun r s t K => …) r s t K ≤ …
        · sc a b c; /-> a : ℕ;  a_ : 5 ≤ a ∧ a < C.n;  b : ℕ;  b_ : 5 ≤ b ∧ b < C.n;  c : ℕ;  c_ : 5 ≤ c ∧ c < C.n  ⊢ Cw y K a * f3 C r s t K a b c ≤ w a * f3 C r s t K a b c -/ exact mul_le_mul_of_nonneg_right (Cw_p y K_ a_.1).2.2 (f0 ..)
    _ = ∑ r ∈ Finset.range 2, ∑ s ∈ Finset.range 2, ∑ a ∈ Finset.Ico 5 C.n, ∑ b ∈ Finset.Ico 5 C.n, w a * ∑ t ∈ Finset.range 2, ∑ K ∈ Finset.range 1024, ∑ c ∈ Finset.Ico 5 C.n, f3 C r s t K a b c := by simp only [mul_sum]; pl 0 r 0 s 2 a 2 b; /-> r : ℕ;  r_ : r < 2;  s : ℕ;  s_ : s < 2;  a : ℕ;  a_ : 5 ≤ a ∧ a < C.n;  b : ℕ;  b_ : 5 ≤ b ∧ b < C.n  ⊢ ∑ i ∈ range 2, ∑ j ∈ range 1024, ∑ c ∈ Ico 5 C.n, w a * f3 C r s i j a b c = ∑ x ∈ range 2, ∑ x_1 ∈ range 1024, ∑ i ∈ Ico 5 C.n, w a * f3 C r s x x_1 a b i -/ rfl
    _ ≤ ∑ r ∈ Finset.range 2, ∑ s ∈ Finset.range 2, ∑ a ∈ Finset.Ico 5 C.n, ∑ b ∈ Finset.Ico 5 C.n, w a * ∑ K ∈ Finset.range 1024, Ph y [(a,r),(b,s)] K^2 * if a < MT ∧ b < MT then cL y else fK y K := by sc r s a b; /-> r : ℕ;  r_ : r < 2;  s : ℕ;  s_ : s < 2;  a : ℕ;  a_ : 5 ≤ a ∧ a < C.n;  b : ℕ;  b_ : 5 ≤ b ∧ b < C.n  ⊢ w a * ∑ t ∈ range 2, ∑ K ∈ range 1024, ∑ c ∈ Ico 5 C.n, f3 C r s t K a b c ≤ w a * ∑ K ∈ range 1024, Ph y [(a, r), (b, s)] K ^ 2 * if a < MT ∧ b < MT then cL y else fK y K -/ exact mul_le_mul_of_nonneg_left (f3_le C ..) (w0 a a_.1)
    _ = _ := by
      simp only [mul_sum]; pl 4 K 0 r 0 s; symm; apply ife
      --> K : ℕ;  K_ : K < 1024;  r : ℕ;  r_ : r < 2;  s : ℕ;  s_ : s < 2
      --> ⊢ ok y K 2 (r + s) = 0 → ∑ k ∈ Ico 5 C.n, ∑ l ∈ Ico 5 C.n, w k * (Ph y [(k, r), (l, s)] K ^ 2 * if k < MT ∧ l < MT then cL y else fK y K) = 0
      · intro h; sc a b; rw [(Ph_sup (y := y) [(a,r),(b,s)] (by simp only [List.forall_mem_cons]; simp only [r_, s_]; simp) K K_).resolve_left (by simp [h])]; /-> h : ok y K 2 (r + s) = 0;  a : ℕ;  a_ : 5 ≤ a ∧ a < C.n;  b : ℕ;  b_ : 5 ≤ b ∧ b < C.n  ⊢ w a * (0 ^ 2 * if a < MT ∧ b < MT then cL y else fK y K) = 0 -/ ring
      --> K : ℕ;  K_ : K < 1024;  r : ℕ;  r_ : r < 2;  s : ℕ;  s_ : s < 2
      --> ⊢ xF3 y r s K = ∑ k ∈ Ico 5 C.n, ∑ l ∈ Ico 5 C.n, w k * (Ph y [(k, r), (l, s)] K ^ 2 * if k < MT ∧ l < MT then cL y else fK y K)
      · rw [xF3, s5, ← cuI C.mn]; sc a; split_ifs with h
        --> a : ℕ;  a_ : 5 ≤ a ∧ a < C.n;  h : a < M
        --> ⊢ ((1 / (par y 9 + lam y a + 2 * lmin - th) + par y 15) * ∑ b ∈ range M, t2 y r s K a b ^ 2 * if a < MT ∧ b < MT then cL y else fK y K) = ∑ l ∈ Ico 5 C.n, w a * (Ph y [(a, r), (l, s)] K ^ 2 * if a < MT ∧ l < MT then cL y else fK y K)
        · rw [← mul_sum]; cgr 1
          --> ⊢ 1 / (par y 9 + lam y a + 2 * lmin - th) + par y 15 = w a
          · simp only [w, La, if_pos h]
          --> ⊢ (∑ b ∈ range M, …) = ∑ i ∈ Ico 5 C.n, Ph y [(a, r), (i, s)] K ^ 2 * if a < MT ∧ i < MT then cL y else fK y K
          · rw [spl (show 5 ≤ M by omega), sum_eq_zero, zero_add, ← cuI C.mn]
            --> ⊢ (∑ p ∈ Ico 5 C.n, if p < M then t2 y r s K a p ^ 2 * if a < MT ∧ p < MT then cL y else fK y K else 0) = …
            · sc b; /-> b : ℕ;  b_ : 5 ≤ b ∧ b < C.n  ⊢ (if b < M then t2 y r s K a b ^ 2 * if a < MT ∧ b < MT then cL y else fK y K else 0) = Ph y [(a, r), (b, s)] K ^ 2 * if a < MT ∧ b < MT then cL y else fK y K -/ by_cases k : b < M <;> simp [Ph, h, k]
            --> ⊢ ∀ x ∈ range 5, (t2 y r s K a x ^ 2 * if a < MT ∧ x < MT then cL y else fK y K) = 0
            · intro b k; rw [mem_range] at k; rw [t2_0 _ _ _ h (by omega) (.inr k)]; /-> b : ℕ;  k : b < 5  ⊢ (0 ^ 2 * if a < MT ∧ b < MT then cL y else fK y K) = 0 -/ ring
        --> a : ℕ;  a_ : 5 ≤ a ∧ a < C.n;  h : ¬a < M
        --> ⊢ 0 = ∑ l ∈ Ico 5 C.n, w a * (Ph y [(a, r), (l, s)] K ^ 2 * if a < MT ∧ l < MT then cL y else fK y K)
        · simp [Ph, h]
def hy (m : ℕ) : T3 := fun r s t K a b c => ∑ u ∈ Finset.range 75, hco y m a r s t K u * C.L (c3 y u) b c
lemma s75 (f : ℕ → ℝ) : ∑ u ∈ Finset.range 75, f u = ∑ w ∈ Finset.range 25, (f w + f (25+w) + f (50+w)) := by
  rw [sum_range_add f 50 25, sum_range_add f 25 25]; /-> ⊢ ∑ x ∈ range 25, f x + ∑ x ∈ range 25, f (25 + x) + ∑ x ∈ range 25, f (50 + x) = … -/ mg
lemma hy_e (m b c) {r s t K a : ℕ} (r_ : r < 2 := by bd) (s_ : s < 2 := by bd) (t_ : t < 2 := by bd) (K_ : K < 1024 := by bd) (a_ : a < M := by bd) : hy C m r s t K a b c = if m = 0 then v3 C r s t K a b c + ee y 3 K * u3 C r s t K a b c + (cb (tv y a r) (Hw C) s t K b c + cb (hv C a r) (Uw C) s t K b c) else if m = 1 then u3 C r s t K a b c else cb (tv y a r) (Hw C) s t K b c + cb (hv C a r) (Uw C) s t K b c := by
  rw [hy, s75]; split_ifs with p q <;>
  · simp only [u3, v3, cb, mul_sum, tv_e r a_]; (try mg); sc w; rw [L3a C w_, L3b C w_, L3c C w_]
    have e1 : w/25 = 0 ∧ (25+w)/25 = 1 ∧ (50+w)/25 = 2 ∧ w%25 = w ∧ (25+w)%25 = w ∧ (50+w)%25 = w := by omega
    simp only [hco, e1, pss, ptt, P2, hs_e C r_ (pt_lt s_ t_ K_ w_) a_, ↓reduceIte, Nat.reduceEqDiff, one_ne_zero]
    split_ifs <;> first | omega | ring
lemma P3_e {u b c : ℕ} (u_ : u < 75 := by bd) (b_ : b < M := by bd) (c_ : c < M := by bd) : P3 y b c u = C.L (c3 y u) b c := by
  unfold P3; split_ifs with h
  --> h : u < 25  ⊢ vv y b c u = C.L (c3 y u) b c
  · rw [L3a C h, vv_eq C b_ c_ h]
  --> h : ¬u < 25  ⊢ PU3 y b c (u / 25 - 1) (u % 25) = C.L (c3 y u) b c
  obtain ⟨w, w_, rfl | rfl⟩ : ∃ w < 25, u = 25+w ∨ u = 50+w := ⟨u%25, by omega⟩
  --> ⊢ PU3 y b c ((25 + w) / 25 - 1) ((25 + w) % 25) = C.L (c3 y (25 + w)) b c
  · rw [L3b C w_, ← PU3_U C w b_ c_]; /-> ⊢ PU3 y b c ((25 + w) / 25 - 1) ((25 + w) % 25) = PU3 y b c 0 w -/ cgr 1 <;> omega
  --> ⊢ PU3 y b c ((50 + w) / 25 - 1) ((50 + w) % 25) = C.L (c3 y (50 + w)) b c
  · rw [L3c C w_, ← PU3_H C w b_ c_]; /-> ⊢ PU3 y b c ((50 + w) / 25 - 1) ((50 + w) % 25) = PU3 y b c 1 w -/ cgr 1 <;> omega
lemma ifm2 (a b : ℝ) [Decidable (a = 0)] : (if a = 0 then 0 else a * b) = a * b := ifz fun h => by rw [h, zero_mul]
lemma TG0_e (u v) : TG0 y u v = Bl y (Gram0 y 0) (c3 y u) (c3 y v) := by simp only [TG0, Bl, ifm2]
def On (f : Ar) := (∑ p ∈ Finset.range C.n, ∑ q ∈ Finset.range C.n, f p q^2) - ∑ p ∈ Finset.range MT, ∑ q ∈ Finset.range MT, f p q^2
lemma hyl_le (m r s t K a) (a_ : a < M := by bd) : On C (hy C m r s t K a) ≤ hyl y m a r s t K := by
  cx0 C
  --> _mn : M ≤ C.n;  _mt : 5 ≤ MT ∧ MT ≤ M ∧ NT ≤ 64;  _y : y < 3
  have A := C.B0 fun g x => ∑ u ∈ Finset.range 75, hco y m a r s t K u * c3 y u g x
  --> A : ∑ p ∈ range C.n, ∑ q ∈ range C.n, C.L (fun g x => ∑ u ∈ range 75, hco y m a r s t K u * c3 y u g x) p q ^ 2 ≤ Bl y (Gram0 y 0) (fun g x => ∑ u ∈ range 75, hco y m a r s t K u * c3 y u g x) fun g x => ∑ u ∈ range 75, hco y m a r s t K u * c3 y u g x
  simp only [L_l, Bl_l] at A
  --> A : ∑ x ∈ range C.n, ∑ x_1 ∈ range C.n, (∑ u ∈ range 75, hco y m a r s t K u * C.L (c3 y u) x x_1) ^ 2 ≤ ∑ u ∈ range 75, ∑ w ∈ range 75, hco y m a r s t K u * hco y m a r s t K w * Bl y (Gram0 y 0) (c3 y u) (c3 y w)
  refine (sub_le_sub_right A _).trans (le_of_eq ?_)
  --> ⊢ ∑ u ∈ range 75, ∑ w ∈ range 75, hco y m a r s t K u * hco y m a r s t K w * Bl y (Gram0 y 0) (c3 y u) (c3 y w) - ∑ p ∈ range MT, ∑ q ∈ range MT, hy C m r s t K a p q ^ 2 = hyl y m a r s t K
  have Z (u) (h : tz y (oa a) r s t K (u%25) = 0) : hco y m a r s t K u = 0 := by rcases tz_0 h with h | h <;> simp [hco, h]
  have : ∑ p ∈ Finset.range MT, ∑ q ∈ Finset.range MT, hy C m r s t K a p q^2 = ∑ u ∈ Finset.range 75, ∑ w ∈ Finset.range 75, hco y m a r s t K u * hco y m a r s t K w * ∑ p ∈ Finset.range MT, ∑ q ∈ Finset.range MT, if P3z y (oa p) (oa q) (u%25) = 0 then 0 else P3 y p q u * P3 y p q w := by
    simp only [hy, pow_two]; out; pl 2 u 2 w 0 p 0 q; rw [ifz, P3_e C u_ (by omega) (by omega), P3_e C w_ (by omega) (by omega)]
    --> u : ℕ;  u_ : u < 75;  w : ℕ;  w_ : w < 75;  p : ℕ;  p_ : p < MT;  q : ℕ;  q_ : q < MT
    --> ⊢ hco y m a r s t K u * C.L (c3 y u) p q * (hco y m a r s t K w * C.L (c3 y w) p q) = … * (C.L (c3 y u) p q * C.L (c3 y w) p q)
    · ring
    --> u : ℕ;  u_ : u < 75;  w : ℕ;  w_ : w < 75;  p : ℕ;  p_ : p < MT;  q : ℕ;  q_ : q < MT
    --> ⊢ P3z y (oa p) (oa q) (u % 25) = 0 → P3 y p q u * P3 y p q w = 0
    · intro h; apply mul_eq_zero_of_left; unfold P3; split_ifs with k
      --> h : P3z y (oa p) (oa q) (u % 25) = 0;  k : u < 25  ⊢ vv y p q u = 0
      · rw [Nat.mod_eq_of_lt k] at h; /-> h : P3z y (oa p) (oa q) u = 0 -/ exact vv_0 h
      --> h : P3z y (oa p) (oa q) (u % 25) = 0;  k : ¬u < 25  ⊢ PU3 y p q (u / 25 - 1) (u % 25) = 0
      · exact PU3_0 _ h
  rw [this, hyl]; mg; sc u; rw [ifz fun h => by rw [Z u h, zero_mul], mul_sum]; sc w; rw [ifz fun h => by rw [Z w h, zero_mul], TG, TG0_e]; /-> u : ℕ;  u_ : u < 75;  w : ℕ;  w_ : w < 75  ⊢ (… - hco y m a r s t K u * hco y m a r s t K w * ∑ p ∈ range MT, ∑ q ∈ range MT, if P3z y (oa p) (oa q) (u % 25) = 0 then 0 else P3 y p q u * P3 y p q w) = hco y m a r s t K u * (hco y m a r s t K w * (Bl y (Gram0 y 0) (c3 y u) (c3 y w) - ∑ b ∈ range MT, ∑ c ∈ range MT, if P3z y (oa b) (oa c) (u % 25) = 0 then 0 else P3 y b c u * P3 y b c w)) -/ ring
lemma strip (f : Ar) : ∑ i ∈ Finset.range 5, ∑ a ∈ Finset.Ico 5 MT, (f i a^2 + f a i^2) ≤ ∑ p ∈ Finset.range C.n, ∑ q ∈ Finset.range C.n, f p q^2 ∧ ∑ i ∈ Finset.range 5, ∑ a ∈ Finset.Ico MT C.n, (f i a^2 + f a i^2) ≤ On C f ∧ ∑ a ∈ Finset.Ico 5 C.n, ∑ b ∈ Finset.Ico 5 C.n, f a b^2 ≤ ∑ p ∈ Finset.range C.n, ∑ q ∈ Finset.range C.n, f p q^2 := by
  cx0 C
  --> _mn : M ≤ C.n;  _mt : 5 ≤ MT ∧ MT ≤ M ∧ NT ≤ 64;  _y : y < 3
  have k (S T : Finset ℕ) : 0 ≤ ∑ p ∈ S, ∑ q ∈ T, f p q^2 := by positivity
  have e (S : Finset ℕ) : ∑ p ∈ range 5, ∑ q ∈ S, f q p^2 = ∑ q ∈ S, ∑ p ∈ range 5, f q p^2 := sum_comm
  have k3 (S) := And.intro (k S (range 5)) (And.intro (k S (Ico 5 MT)) (k S (Ico MT C.n)))
  --> k3 : ∀ (S : Finset ℕ), 0 ≤ ∑ p ∈ S, ∑ q ∈ range 5, f p q ^ 2 ∧ 0 ≤ ∑ p ∈ S, ∑ q ∈ Ico 5 MT, f p q ^ 2 ∧ 0 ≤ ∑ p ∈ S, ∑ q ∈ Ico MT C.n, f p q ^ 2
  simp only [On, spl (nT C), spl _mt.1, spI _mt.1 (nT C), sum_add_distrib]
  refine ⟨?_, ?_, ?_⟩ <;> linarith [k3 (range 5), k3 (Ico 5 MT), k3 (Ico MT C.n), e (Ico 5 MT), e (Ico MT C.n)]
lemma cb_le (S : Finset ℕ) (v T s t K) : ∑ b ∈ S, ∑ c ∈ S, cb v T s t K b c^2 ≤ (∑ w ∈ Finset.range 25, P2 v s t K w^2) * ∑ w ∈ Finset.range 25, ∑ b ∈ S, ∑ c ∈ S, T w b c^2 := by
  refine (sum_le_sum fun b _ => sum_le_sum fun c _ => CS _ _ _).trans ?_
  --> ⊢ ∑ i ∈ S, ∑ i_1 ∈ S, (∑ i ∈ range 25, P2 v s t K i ^ 2) * ∑ i_2 ∈ range 25, T i_2 i i_1 ^ 2 ≤ …
  simp only [← mul_sum]; /-> ⊢ (∑ i ∈ range 25, P2 v s t K i ^ 2) * ∑ i ∈ S, ∑ i_1 ∈ S, ∑ i_2 ∈ range 25, T i_2 i i_1 ^ 2 ≤ (∑ i ∈ range 25, P2 v s t K i ^ 2) * … -/ rw [pl2]
lemma UU_le (v s t K) : ∑ p ∈ Finset.range C.n, ∑ q ∈ Finset.range C.n, cb v (Uw C) s t K p q^2 ≤ (∑ w ∈ Finset.range 25, P2 v s t K w^2) * UUn y := by
  refine (cb_le ..).trans (mul_le_mul_of_nonneg_left ?_ (by positivity))
  --> ⊢ ∑ w ∈ range 25, ∑ b ∈ range C.n, ∑ c ∈ range C.n, Uw C w b c ^ 2 ≤ UUn y
  unfold UUn; sc w; rw [TG0_e, ← L3b C w_]; /-> w : ℕ;  w_ : w < 25  ⊢ ∑ b ∈ range C.n, ∑ c ∈ range C.n, C.L (c3 y (25 + w)) b c ^ 2 ≤ Bl y (Gram0 y 0) (c3 y (25 + w)) (c3 y (25 + w)) -/ exact C.B0 _
include C in
lemma UU0 : 0 ≤ UUn y := sum_nonneg fun w _ => by rw [TG0_e]; /-> ⊢ 0 ≤ Bl y (Gram0 y 0) (c3 y (25 + w)) (c3 y (25 + w)) -/ exact le_trans (by positivity) (C.B0 _)
lemma Jn_le {r s t K : ℕ} (r_ : r < 2 := by bd) (s_ : s < 2 := by bd) (t_ : t < 2 := by bd) (K_ : K < 1024 := by bd) : (∑ a ∈ Finset.Ico 5 MT, Tl C MT fun b c => C.J (u3 C r s t K a) b c^2) + ∑ a ∈ Finset.Ico MT C.n, ∑ b ∈ Finset.Ico 5 C.n, ∑ c ∈ Finset.Ico 5 C.n, cb (hv C a r) (Uw C) s t K b c^2 ≤ 2 * hb y * (∑ a ∈ Finset.Ico 5 MT, hyl y 1 a r s t K) + UUn y * ∑ w ∈ Finset.range 25, ps s t K w^2 * (2 * hl y * (∑ a ∈ Finset.range MT, ts y a r (pt s t K w)^2) + sl y r (pt s t K w)) := by
  cx0 C; have l0 := hl0 C; have b0 := hb0 C; have u0 := UU0 C
  --> _mn : M ≤ C.n;  _mt : 5 ≤ MT ∧ MT ≤ M ∧ NT ≤ 64;  _y : y < 3;  l0 : 0 ≤ hl y;  b0 : 0 ≤ hb y
  --> u0 : 0 ≤ UUn y
  have A : (∑ a ∈ Finset.Ico 5 MT, Tl C MT fun b c => C.J (u3 C r s t K a) b c^2) ≤ ∑ a ∈ Finset.Ico 5 MT, (2 * hb y * hyl y 1 a r s t K + UUn y * ∑ w ∈ Finset.range 25, ps s t K w^2 * (2 * hl y * ts y a r (pt s t K w)^2)) := by
    sc a; refine (J_le C le_rfl (nT C) _).trans ?_
    --> a : ℕ;  a_ : 5 ≤ a ∧ a < MT
    --> ⊢ 2 * (hl y * ∑ i ∈ range 5, ∑ a_1 ∈ Ico 5 MT, (u3 C r s t K a i a_1 ^ 2 + u3 C r s t K a a_1 i ^ 2) + hb y * ∑ i ∈ range 5, ∑ a_1 ∈ Ico MT C.n, (u3 C r s t K a i a_1 ^ 2 + u3 C r s t K a a_1 i ^ 2)) ≤ 2 * hb y * hyl y 1 a r s t K + …
    have e : hy C 1 r s t K a = u3 C r s t K a := by ext b c; rw [hy_e C 1 b c r_ s_ t_ K_ (by omega)]; /-> b c : ℕ  ⊢ (if 1 = 0 then v3 C r s t K a b c + ee y 3 K * u3 C r s t K a b c + (cb (tv y a r) (Hw C) s t K b c + cb (hv C a r) (Uw C) s t K b c) else if 1 = 1 then u3 C r s t K a b c else cb (tv y a r) (Hw C) s t K b c + cb (hv C a r) (Uw C) s t K b c) = u3 C r s t K a b c -/ simp
    have h1 := (strip C (u3 C r s t K a)).1.trans (UU_le C (tv y a r) s t K)
    --> h1 : ∑ i ∈ range 5, ∑ a_1 ∈ Ico 5 MT, (u3 C r s t K a i a_1 ^ 2 + u3 C r s t K a a_1 i ^ 2) ≤ (∑ w ∈ range 25, P2 (tv y a r) s t K w ^ 2) * UUn y
    have h2 := (strip C (u3 C r s t K a)).2.1.trans (e ▸ hyl_le C 1 r s t K a)
    --> h2 : ∑ i ∈ range 5, ∑ a_1 ∈ Ico MT C.n, (u3 C r s t K a i a_1 ^ 2 + u3 C r s t K a a_1 i ^ 2) ≤ hyl y 1 a r s t K
    rw [tv_e r (by omega)] at h1; simp only [P2, mul_pow] at h1
    --> h1 : … ≤ (∑ w ∈ range 25, ps s t K w ^ 2 * ts y a r (pt s t K w) ^ 2) * UUn y
    simp only [mul_left_comm _ (2 * hl y), ← mul_sum]
    --> ⊢ … ≤ 2 * hb y * hyl y 1 a r s t K + 2 * hl y * (UUn y * ∑ i ∈ range 25, ps s t K i ^ 2 * ts y a r (pt s t K i) ^ 2)
    linarith [mul_le_mul_of_nonneg_left h1 l0, mul_le_mul_of_nonneg_left h2 b0]
  have B : ∑ a ∈ Finset.Ico MT C.n, ∑ b ∈ Finset.Ico 5 C.n, ∑ c ∈ Finset.Ico 5 C.n, cb (hv C a r) (Uw C) s t K b c^2 ≤ UUn y * ∑ w ∈ Finset.range 25, ps s t K w^2 * sl y r (pt s t K w) := by
    refine (sum_le_sum fun a _ => (strip C _).2.2.trans (UU_le C _ s t K)).trans ?_
    --> ⊢ ∑ i ∈ Ico MT C.n, (∑ w ∈ range 25, P2 (hv C i r) s t K w ^ 2) * UUn y ≤ …
    rw [← sum_mul, mul_comm, sum_comm]; refine mul_le_mul_of_nonneg_left ?_ u0; sc w
    --> w : ℕ;  w_ : w < 25
    --> ⊢ ∑ x ∈ Ico MT C.n, P2 (hv C x r) s t K w ^ 2 ≤ ps s t K w ^ 2 * sl y r (pt s t K w)
    simp only [P2, mul_pow, ← mul_sum, hv, h_ts C _ r_ (pt_lt s_ t_ K_ w_), sl, ifm2]; /-> ⊢ ps s t K w ^ 2 * ∑ i ∈ Ico MT C.n, (∑ e ∈ range M, C.h i e * ts y e r (pt s t K w)) ^ 2 ≤ ps s t K w ^ 2 * ∑ x ∈ range M, ts y x r (pt s t K w) * ∑ f ∈ range M, ts y f r (pt s t K w) * HL y x f -/ exact mul_le_mul_of_nonneg_left (HLb C _) (sq_nonneg _)
  refine (add_le_add A B).trans ?_
  --> ⊢ ∑ a ∈ Ico 5 MT, (2 * hb y * hyl y 1 a r s t K + UUn y * ∑ w ∈ range 25, ps s t K w ^ 2 * (2 * hl y * ts y a r (pt s t K w) ^ 2)) + UUn y * ∑ w ∈ range 25, ps s t K w ^ 2 * sl y r (pt s t K w) ≤ …
  simp only [mul_add, sum_add_distrib]; rw [← mul_sum, ← mul_sum, sum_comm, add_assoc]; simp only [← mul_sum]
  --> ⊢ 2 * hb y * ∑ i ∈ Ico 5 MT, hyl y 1 i r s t K + (UUn y * ∑ x ∈ range 25, ps s t K x ^ 2 * (2 * hl y * ∑ i ∈ Ico 5 MT, ts y i r (pt s t K x) ^ 2) + …) ≤ 2 * hb y * ∑ i ∈ Ico 5 MT, hyl y 1 i r s t K + (UUn y * ∑ x ∈ range 25, ps s t K x ^ 2 * (2 * hl y * ∑ a ∈ range MT, ts y a r (pt s t K x) ^ 2) + UUn y * ∑ w ∈ range 25, ps s t K w ^ 2 * sl y r (pt s t K w))
  refine add_le_add le_rfl (add_le_add (mul_le_mul_of_nonneg_left ?_ u0) le_rfl); sc w
  --> w : ℕ;  w_ : w < 25
  --> ⊢ ps s t K w ^ 2 * (2 * hl y * ∑ i ∈ Ico 5 MT, ts y i r (pt s t K w) ^ 2) ≤ ps s t K w ^ 2 * (2 * hl y * ∑ a ∈ range MT, ts y a r (pt s t K w) ^ 2)
  refine mul_le_mul_of_nonneg_left (mul_le_mul_of_nonneg_left ?_ (by positivity)) (sq_nonneg _)
  --> ⊢ ∑ i ∈ Ico 5 MT, ts y i r (pt s t K w) ^ 2 ≤ ∑ a ∈ range MT, ts y a r (pt s t K w) ^ 2
  rw [spl _mt.1]; /-> ⊢ … ≤ ∑ p ∈ range 5, ts y p r (pt s t K w) ^ 2 + ∑ p ∈ Ico 5 MT, ts y p r (pt s t K w) ^ 2 -/ exact le_add_of_nonneg_left (by positivity)
def cu3 (y K : ℕ) := mu3 y K 0 + mu3 y K 1 + ee y 3 K + th
def χ3 : T3 := fun r s t K a b c => Cw y K a * (r3 C r s t K a b c + z3 C r s t K a b c + ee y 3 K * u3 C r s t K a b c)^2 + cu3 y K * u3 C r s t K a b c^2 + cZ y K * z3 C r s t K a b c^2
lemma four (y) [Fa y] (a b c d : ℝ) : (a+b+c+d)^2 ≤ par y 10 * a^2 + par y 11 * b^2 + par y 12 * c^2 + par y 13 * d^2 := by
  have h := mul_le_mul_of_nonneg_left ((Fa.F y).2.2.2.2.2.2.2.2.1 y (Y3 y)).2.2.2.2 (sq_nonneg (a+b+c+d))
  --> h : (a + b + c + d) ^ 2 * (1 / par y 10 + 1 / par y 11 + 1 / par y 12 + 1 / par y 13) ≤ (a + b + c + d) ^ 2 * 1
  have k (i) (h : i < 16) (x) := amg (pp0 y i h) x (-(a+b+c+d))
  --> k : ∀ i < 16, ∀ (x : ℝ), -((-(a + b + c + d)) ^ 2 / par y i) ≤ 2 * x * -(a + b + c + d) + par y i * x ^ 2
  linear_combination h + k 10 (by omega) a + k 11 (by omega) b + k 12 (by omega) c + k 13 (by omega) d
lemma cb_J (v T s t K b c) : C.J (cb v T s t K) b c = cb v (fun w => C.J (T w)) s t K b c := by
  simp only [Ctx0.J, cb, mul_add, sum_add_distrib, mul_sum]; /-> ⊢ ∑ x ∈ range 5, ∑ i ∈ range 25, C.h b x * (P2 v s t K i * T i x c) + ∑ x ∈ range 5, ∑ i ∈ range 25, C.h c x * (P2 v s t K i * T i b x) = ∑ x ∈ range 25, ∑ i ∈ range 5, P2 v s t K x * (C.h b i * T x i c) + ∑ x ∈ range 25, ∑ i ∈ range 5, P2 v s t K x * (C.h c i * T x b i) -/ cgr 1 <;> (pl 1 w 0 a; ring)
lemma cb_h (v T s t K b c) : C.h2 (cb v T s t K) b c = cb v (fun w => C.h2 (T w)) s t K b c := by
  simp only [Ctx0.h2, cb, mul_add, sum_add_distrib, mul_sum]; /-> ⊢ ∑ a ∈ Ico 5 C.n, ∑ i ∈ range 25, C.h b a * (P2 v s t K i * T i a c) + ∑ a ∈ Ico 5 C.n, ∑ i ∈ range 25, C.h c a * (P2 v s t K i * T i b a) = ∑ x ∈ range 25, ∑ i ∈ Ico 5 C.n, P2 v s t K x * (C.h b i * T x i c) + ∑ x ∈ range 25, ∑ i ∈ Ico 5 C.n, P2 v s t K x * (C.h c i * T x b i) -/ cgr 1 <;> (pl 1 w 0 a; ring)
def φ3 : T3 := fun r s t K a b c => if a < MT ∧ b < MT ∧ c < MT then par y 10 * i3 C r s t K a b c else χ3 C r s t K a b c
lemma φ3_le {r s t K : ℕ} (r_ : r < 2 := by bd) (s_ : s < 2 := by bd) (t_ : t < 2 := by bd) (K_ : K < 1024 := by bd) : ∑ a ∈ Finset.Ico 5 C.n, ∑ b ∈ Finset.Ico 5 C.n, ∑ c ∈ Finset.Ico 5 C.n, φ3 C r s t K a b c ≤ hyl3 y r s t K + (par y 10 * (∑ a ∈ Finset.Ico 5 C.n, ∑ b ∈ Finset.Ico 5 C.n, ∑ c ∈ Finset.Ico 5 C.n, i3 C r s t K a b c) + par y 13 * ∑ a ∈ Finset.Ico 5 C.n, ∑ b ∈ Finset.Ico 5 C.n, ∑ c ∈ Finset.Ico 5 C.n, Cw y K a * f3 C r s t K a b c) := by
  cx0 C; have z0 := cZ0 y K_; have p11 := (pp0 y 11).le; have p12 := (pp0 y 12).le
  --> _mn : M ≤ C.n;  _mt : 5 ≤ MT ∧ MT ≤ M ∧ NT ≤ 64;  _y : y < 3;  z0 : 0 ≤ cZ y K;  p11 : 0 ≤ par y 11
  --> p12 : 0 ≤ par y 12
  have m0 : 0 ≤ cwm y K := have := Cw_p y K_ le_rfl; this.1.trans this.2.1
  have u0 : 0 ≤ cu3 y K := by have := ee8 y 3 K_; push_cast at this; unfold cu3; /-> this : 1 ≤ ee y 3 K - 54 * 3 ∧ par y 8 ≤ ee y 1 K ∧ par y 9 ≤ ee y 3 K ∧ 1 ≤ mu3 y K 0 ∧ 1 ≤ mu3 y K 1  ⊢ 0 ≤ mu3 y K 0 + mu3 y K 1 + ee y 3 K + th -/ linarith [th0]
  let cJ := par y 12 * cwm y K + 11 * cZ y K
  let F (a b c) := φ3 C r s t K a b c - (par y 10 * i3 C r s t K a b c + par y 13 * (Cw y K a * f3 C r s t K a b c))
  suffices ∑ a ∈ Finset.Ico 5 C.n, ∑ b ∈ Finset.Ico 5 C.n, ∑ c ∈ Finset.Ico 5 C.n, F a b c ≤ hyl3 y r s t K by
    --> this : ∑ a ∈ Ico 5 C.n, ∑ b ∈ Ico 5 C.n, ∑ c ∈ Ico 5 C.n, F a b c ≤ hyl3 y r s t K
    simp only [F, sum_sub_distrib, sum_add_distrib, ← mul_sum _ _ (par y _)] at this; /-> this : ∑ x ∈ Ico 5 C.n, ∑ x_1 ∈ Ico 5 C.n, ∑ x_2 ∈ Ico 5 C.n, φ3 C r s t K x x_1 x_2 - (par y 10 * ∑ i ∈ Ico 5 C.n, ∑ i_1 ∈ Ico 5 C.n, ∑ i_2 ∈ Ico 5 C.n, i3 C r s t K i i_1 i_2 + par y 13 * ∑ i ∈ Ico 5 C.n, ∑ i_1 ∈ Ico 5 C.n, ∑ i_2 ∈ Ico 5 C.n, Cw y K i * f3 C r s t K i i_1 i_2) ≤ hyl3 y r s t K -/ linarith
  have A : ∑ a ∈ Finset.Ico 5 MT, ∑ b ∈ Finset.Ico 5 C.n, ∑ c ∈ Finset.Ico 5 C.n, F a b c ≤ ∑ a ∈ Finset.Ico 5 MT, (par y 11 * (cw y K a * hyl y 0 a r s t K) + cu3 y K * hyl y 1 a r s t K + 1.1 * cZ y K * hyl y 2 a r s t K + cJ * Tl C MT fun b c => C.J (u3 C r s t K a) b c^2) := by
    sc a; obtain ⟨w0, w1, -⟩ := Cw_p y K_ a_.1
    --> a : ℕ;  a_ : 5 ≤ a ∧ a < MT;  w0 : 0 ≤ Cw y K a;  w1 : Cw y K a ≤ cwm y K
    --> ⊢ ∑ b ∈ Ico 5 C.n, ∑ c ∈ Ico 5 C.n, F a b c ≤ par y 11 * (cw y K a * hyl y 0 a r s t K) + cu3 y K * hyl y 1 a r s t K + 1.1 * cZ y K * hyl y 2 a r s t K + cJ * Tl C MT fun b c => C.J (u3 C r s t K a) b c ^ 2
    trans Tl C MT fun b c => par y 11 * (Cw y K a * hy C 0 r s t K a b c^2) + cu3 y K * hy C 1 r s t K a b c^2 + 1.1 * cZ y K * hy C 2 r s t K a b c^2 + cJ * C.J (u3 C r s t K a) b c^2
    --> ⊢ … ≤ Tl C MT fun b c => par y 11 * (Cw y K a * hy C 0 r s t K a b c ^ 2) + cu3 y K * hy C 1 r s t K a b c ^ 2 + 1.1 * cZ y K * hy C 2 r s t K a b c ^ 2 + cJ * C.J (u3 C r s t K a) b c ^ 2
    · unfold Tl; sc b c; simp only [F, φ3, f3, a_.2, true_and]; split_ifs
      --> b : ℕ;  b_ : 5 ≤ b ∧ b < C.n;  c : ℕ;  c_ : 5 ≤ c ∧ c < C.n;  h✝ : b < MT ∧ c < MT
      --> ⊢ par y 10 * i3 C r s t K a b c - (par y 10 * i3 C r s t K a b c + par y 13 * (Cw y K a * 0)) ≤ 0
      · simp
      --> b : ℕ;  b_ : 5 ≤ b ∧ b < C.n;  c : ℕ;  c_ : 5 ≤ c ∧ c < C.n;  h✝ : ¬(b < MT ∧ c < MT)
      --> ⊢ χ3 C r s t K a b c - (par y 10 * i3 C r s t K a b c + par y 13 * (Cw y K a * xF C r s t K a b c ^ 2)) ≤ …
      have e : z3 C r s t K a b c = hy C 2 r s t K a b c - C.J (u3 C r s t K a) b c := by
        rw [hy_e C 2 b c r_ s_ t_ K_ (by omega), if_neg (by omega), if_neg (by omega), show u3 C r s t K a = cb (tv y a r) (Uw C) s t K from rfl, cb_J]; simp only [z3, cb, Ew, mul_sub, sum_sub_distrib]; /-> ⊢ ∑ x ∈ range 25, P2 (tv y a r) s t K x * Hw C x b c - ∑ x ∈ range 25, P2 (tv y a r) s t K x * C.J (Uw C x) b c + ∑ w ∈ range 25, P2 (hv C a r) s t K w * Uw C w b c = ∑ w ∈ range 25, P2 (tv y a r) s t K w * Hw C w b c + ∑ w ∈ range 25, P2 (hv C a r) s t K w * Uw C w b c - ∑ x ∈ range 25, P2 (tv y a r) s t K x * C.J (Uw C x) b c -/ ring
      have e0 : hy C 0 r s t K a b c = v3 C r s t K a b c + ee y 3 K * u3 C r s t K a b c + hy C 2 r s t K a b c := by simp (disch := bd) only [hy_e]; simp
      have e1 : hy C 1 r s t K a b c = u3 C r s t K a b c := by simp (disch := bd) only [hy_e]; /-> ⊢ (if 1 = 0 then v3 C r s t K a b c + ee y 3 K * u3 C r s t K a b c + (cb (tv y a r) (Hw C) s t K b c + cb (hv C a r) (Uw C) s t K b c) else if True then u3 C r s t K a b c else cb (tv y a r) (Hw C) s t K b c + cb (hv C a r) (Uw C) s t K b c) = u3 C r s t K a b c -/ simp
      have := mul_le_mul_of_nonneg_left (four y (xi C r s t K a b c) (hy C 0 r s t K a b c) (-C.J (u3 C r s t K a) b c) (xF C r s t K a b c)) w0
      --> this : Cw y K a * (xi C r s t K a b c + hy C 0 r s t K a b c + -C.J (u3 C r s t K a) b c + xF C r s t K a b c) ^ 2 ≤ Cw y K a * (par y 10 * xi C r s t K a b c ^ 2 + par y 11 * hy C 0 r s t K a b c ^ 2 + par y 12 * (-C.J (u3 C r s t K a) b c) ^ 2 + par y 13 * xF C r s t K a b c ^ 2)
      rw [χ3, i3, r3_e C r_ s_ t_ K_ (by omega) b_ c_, e, e1]; rw [e0] at this ⊢
      --> this : Cw y K a * (xi C r s t K a b c + (v3 C r s t K a b c + ee y 3 K * u3 C r s t K a b c + hy C 2 r s t K a b c) + -C.J (u3 C r s t K a) b c + xF C r s t K a b c) ^ 2 ≤ Cw y K a * (par y 10 * xi C r s t K a b c ^ 2 + par y 11 * (v3 C r s t K a b c + ee y 3 K * u3 C r s t K a b c + hy C 2 r s t K a b c) ^ 2 + … + par y 13 * xF C r s t K a b c ^ 2)
      --> ⊢ (long)
      generalize C.J (u3 C r s t K a) b c = J at this ⊢
      --> J : ℝ
      --> this : Cw y K a * (… + -J + xF C r s t K a b c) ^ 2 ≤ Cw y K a * (… + par y 12 * (-J) ^ 2 + par y 13 * xF C r s t K a b c ^ 2)
      --> ⊢ (long)
      have h2 := mul_le_mul_of_nonneg_right w1 (mul_nonneg p12 (sq_nonneg J))
      --> h2 : Cw y K a * (par y 12 * J ^ 2) ≤ cwm y K * (par y 12 * J ^ 2)  ⊢ (long)
      have h3 := mul_nonneg z0 (sq_nonneg (hy C 2 r s t K a b c + 10*J))
      --> h3 : 0 ≤ cZ y K * (hy C 2 r s t K a b c + 10 * J) ^ 2  ⊢ (long)
      simp only [cJ]; linear_combination this + h2 + h3/10
    --> ⊢ (Tl C MT fun b c => par y 11 * (Cw y K a * hy C 0 r s t K a b c ^ 2) + cu3 y K * hy C 1 r s t K a b c ^ 2 + 1.1 * cZ y K * hy C 2 r s t K a b c ^ 2 + cJ * C.J (u3 C r s t K a) b c ^ 2) ≤ …
    · simp only [Tl_a, Tl_m]; rw [Cw_e K (by omega)]
      --> ⊢ (((par y 11 * (Cw y K a * Tl C MT fun b c => hy C 0 r s t K a b c ^ 2) + cu3 y K * Tl C MT fun b c => hy C 1 r s t K a b c ^ 2) + 1.1 * cZ y K * Tl C MT fun b c => hy C 2 r s t K a b c ^ 2) + …) ≤ par y 11 * (Cw y K a * hyl y 0 a r s t K) + cu3 y K * hyl y 1 a r s t K + 1.1 * cZ y K * hyl y 2 a r s t K + cJ * Tl C MT fun b c => C.J (u3 C r s t K a) b c ^ 2
      have k (m) := (Tl_sq C (nT C) _).trans (hyl_le C m r s t K a)
      --> k : ∀ (m : ℕ), (Tl C MT fun b c => hy C m r s t K a b c ^ 2) ≤ hyl y m a r s t K
      gcongr <;> apply k
  have B : ∑ a ∈ Finset.Ico MT C.n, ∑ b ∈ Finset.Ico 5 C.n, ∑ c ∈ Finset.Ico 5 C.n, F a b c ≤ cJ * ∑ a ∈ Finset.Ico MT C.n, ∑ b ∈ Finset.Ico 5 C.n, ∑ c ∈ Finset.Ico 5 C.n, cb (hv C a r) (Uw C) s t K b c^2 := by
    simp only [mul_sum]; sc a b c; have n : ¬a < MT := by omega
    --> a : ℕ;  a_ : MT ≤ a ∧ a < C.n;  b : ℕ;  b_ : 5 ≤ b ∧ b < C.n;  c : ℕ;  c_ : 5 ≤ c ∧ c < C.n
    --> ⊢ F a b c ≤ cJ * cb (hv C a r) (Uw C) s t K b c ^ 2
    obtain ⟨w0, w1, -⟩ := Cw_p y K_ (a := a) (by omega)
    --> w0 : 0 ≤ Cw y K a;  w1 : Cw y K a ≤ cwm y K
    simp only [F, φ3, f3, n, false_and, if_false, χ3, i3]; rw [r3_e C r_ s_ t_ K_ (by omega) b_ c_]
    --> ⊢ Cw y K a * (xi C r s t K a b c + xF C r s t K a b c + v3 C r s t K a b c + z3 C r s t K a b c + ee y 3 K * u3 C r s t K a b c) ^ 2 + cu3 y K * u3 C r s t K a b c ^ 2 + cZ y K * z3 C r s t K a b c ^ 2 - (par y 10 * (Cw y K a * xi C r s t K a b c ^ 2) + par y 13 * (Cw y K a * xF C r s t K a b c ^ 2)) ≤ …
    simp only [u3, v3, z3, cb_0 (tv_0 (y := y) n r_) _ _ _ s_ t_ K_, cJ]; generalize cb _ _ s t K b c = J
    --> J : ℝ
    --> ⊢ Cw y K a * (… + 0 + (0 + J) + ee y 3 K * 0) ^ 2 + cu3 y K * 0 ^ 2 + cZ y K * (0 + J) ^ 2 - … ≤ (par y 12 * cwm y K + 11 * cZ y K) * J ^ 2
    linear_combination mul_le_mul_of_nonneg_left (four y (xi C r s t K a b c) 0 J (xF C r s t K a b c)) w0 + mul_le_mul_of_nonneg_right w1 (mul_nonneg p12 (sq_nonneg J)) + 10 * mul_nonneg z0 (sq_nonneg J)
  have D := mul_le_mul_of_nonneg_left (Jn_le C r_ s_ t_ K_) (show 0 ≤ cJ by positivity)
  --> D : cJ * ((∑ a ∈ Ico 5 MT, Tl C MT fun b c => C.J (u3 C r s t K a) b c ^ 2) + ∑ a ∈ Ico MT C.n, ∑ b ∈ Ico 5 C.n, ∑ c ∈ Ico 5 C.n, cb (hv C a r) (Uw C) s t K b c ^ 2) ≤ cJ * (2 * hb y * ∑ a ∈ Ico 5 MT, hyl y 1 a r s t K + UUn y * ∑ w ∈ range 25, ps s t K w ^ 2 * (2 * hl y * ∑ a ∈ range MT, ts y a r (pt s t K w) ^ 2 + sl y r (pt s t K w)))
  rw [spI _mt.1 (nT C)]; simp only [sum_add_distrib, ← mul_sum] at A; simp only [hyl3, s5, pss, ptt]; simp only [cJ, cu3] at A B D; linarith
lemma pt3_le {e B m0 m1 : ℝ} (U R Z : ℝ) (h0 : 0 < m0) (h1 : 0 < m1) : pt3 e B U R Z ≤ (1/(B-th) + 1/m0) * (R+Z+e*U)^2 + (m0+m1+e+th)*U^2 + (1/(4*m1)+th)*Z^2 := by
  simp only [pt3]; /-> ⊢ (R + Z + e * U) * (R + Z + e * U) / (B - th) - U * (R + (R + Z + e * U)) + th * (U * U + Z * Z) ≤ … -/ linear_combination amg h0 U (R+Z+e*U) + amg h1 U (-Z/2)
lemma three {w p q r : ℝ} (a b c : ℝ) (h : 0 ≤ w) (h1 : w ≤ p) (h2 : w ≤ q) (h3 : w ≤ r) : w * (a+b+c)^2 ≤ 3 * (p*a^2+q*b^2+r*c^2) := by
  linear_combination 3*a^2*h1 + 3*b^2*h2 + 3*c^2*h3 + ((a-b)^2+(b-c)^2+(a-c)^2)*h
lemma p3_le (r s t) {K a b c : ℕ} (K_ : K < 1024 := by bd) (a_ : 5 ≤ a ∧ a < C.n := by bd) (b_ : 5 ≤ b ∧ b < C.n := by bd) (c_ : 5 ≤ c ∧ c < C.n := by bd) : p3 C r s t K a b c ≤ (if a < MT ∧ b < MT ∧ c < MT then ent C r s t K a b c else 0) + 3 * cy (φ3 C) r s t K a b c := by
  unfold cy φ3; by_cases h : a < MT ∧ b < MT ∧ c < MT
  --> h : a < MT ∧ b < MT ∧ c < MT
  --> ⊢ p3 C r s t K a b c ≤ … + 3 * (((if a < MT ∧ b < MT ∧ c < MT then par y 10 * i3 C r s t K a b c else χ3 C r s t K a b c) + if b < MT ∧ c < MT ∧ a < MT then par y 10 * i3 C s t r K b c a else χ3 C s t r K b c a) + if c < MT ∧ a < MT ∧ b < MT then par y 10 * i3 C t r s K c a b else χ3 C t r s K c a b)
  · simp only [h, and_self, if_true, ent, cy]; /-> ⊢ p3 C r s t K a b c ≤ p3 C r s t K a b c - 3 * par y 10 * (i3 C r s t K a b c + i3 C s t r K b c a + i3 C t r s K c a b) + 3 * (par y 10 * i3 C r s t K a b c + par y 10 * i3 C s t r K b c a + par y 10 * i3 C t r s K c a b) -/ linarith
  --> h : ¬(a < MT ∧ b < MT ∧ c < MT)
  --> ⊢ p3 C r s t K a b c ≤ … + 3 * (((if a < MT ∧ b < MT ∧ c < MT then par y 10 * i3 C r s t K a b c else χ3 C r s t K a b c) + if b < MT ∧ c < MT ∧ a < MT then par y 10 * i3 C s t r K b c a else χ3 C s t r K b c a) + if c < MT ∧ a < MT ∧ b < MT then par y 10 * i3 C t r s K c a b else χ3 C t r s K c a b)
  rw [if_neg h, if_neg h, if_neg (by omega), if_neg (by omega)]
  --> ⊢ p3 C r s t K a b c ≤ 0 + 3 * (χ3 C r s t K a b c + χ3 C s t r K b c a + χ3 C t r s K c a b)
  obtain ⟨e, -, -, m0, m1⟩ := ee8 y 3 K_; push_cast at e
  --> e : 1 ≤ ee y 3 K - 54 * 3;  m0 : 1 ≤ mu3 y K 0;  m1 : 1 ≤ mu3 y K 1
  have la := La_ge (y := y) a_.1; have lb := La_ge (y := y) b_.1; have lc := La_ge (y := y) c_.1; have := th_eq; have := lm_eq
  --> la : lmin ≤ La y a;  lb : lmin ≤ La y b;  lc : lmin ≤ La y c;  this✝ : th = 1 / 10 ^ 10
  --> this : lmin = -54
  refine (pt3_le (m0 := mu3 y K 0) (m1 := mu3 y K 1) _ _ _ (by linarith) (by linarith)).trans ?_
  --> ⊢ (1 / (ee y 3 K + La y a + La y b + La y c - th) + 1 / mu3 y K 0) * (cy (r3 C) r s t K a b c + cy (z3 C) r s t K a b c + ee y 3 K * cy (u3 C) r s t K a b c) ^ 2 + (mu3 y K 0 + mu3 y K 1 + ee y 3 K + th) * cy (u3 C) r s t K a b c ^ 2 + (1 / (4 * mu3 y K 1) + th) * cy (z3 C) r s t K a b c ^ 2 ≤ …
  let σ : T3 := fun r s t K a b c => r3 C r s t K a b c + z3 C r s t K a b c + ee y 3 K * u3 C r s t K a b c
  have k (d) (h : 5 ≤ d) (k : La y d + 2*lmin ≤ La y a + La y b + La y c) : 1/(ee y 3 K + La y a + La y b + La y c - th) + 1/mu3 y K 0 ≤ Cw y K d := add_le_add (one_div_le_one_div_of_le (by linarith [La_ge (y := y) h]) (by linarith)) le_rfl
  have A := three (σ r s t K a b c) (σ s t r K b c a) (σ t r s K c a b) (add_nonneg (one_div_nonneg.2 (by linarith)) (by positivity)) (k a a_.1 (by linarith)) (k b b_.1 (by linarith)) (k c c_.1 (by linarith))
  --> A : (1 / (ee y 3 K + La y a + La y b + La y c - th) + 1 / mu3 y K 0) * (σ r s t K a b c + σ s t r K b c a + σ t r s K c a b) ^ 2 ≤ 3 * (Cw y K a * σ r s t K a b c ^ 2 + Cw y K b * σ s t r K b c a ^ 2 + Cw y K c * σ t r s K c a b ^ 2)
  have B (f : T3) {w} (h : 0 ≤ w) := three (f r s t K a b c) (f s t r K b c a) (f t r s K c a b) h le_rfl le_rfl le_rfl
  --> B : ∀ (f : T3) {w : ℝ}, 0 ≤ w → w * (f r s t K a b c + f s t r K b c a + f t r s K c a b) ^ 2 ≤ 3 * (w * f r s t K a b c ^ 2 + w * f s t r K b c a ^ 2 + w * f t r s K c a b ^ 2)
  have B1 := B (u3 C) (show 0 ≤ cu3 y K by unfold cu3; /-> ⊢ 0 ≤ mu3 y K 0 + mu3 y K 1 + ee y 3 K + th -/ linarith)
  --> B1 : cu3 y K * (u3 C r s t K a b c + u3 C s t r K b c a + u3 C t r s K c a b) ^ 2 ≤ 3 * (cu3 y K * u3 C r s t K a b c ^ 2 + cu3 y K * u3 C s t r K b c a ^ 2 + cu3 y K * u3 C t r s K c a b ^ 2)
  have B2 := B (z3 C) (cZ0 y K_)
  --> B2 : cZ y K * (z3 C r s t K a b c + z3 C s t r K b c a + z3 C t r s K c a b) ^ 2 ≤ 3 * (cZ y K * z3 C r s t K a b c ^ 2 + cZ y K * z3 C s t r K b c a ^ 2 + cZ y K * z3 C t r s K c a b ^ 2)
  simp only [σ, χ3, cy, cu3, cZ] at A B1 B2 ⊢; linear_combination A + B1 + B2
def B3 (f : T3) := S4 y fun r s t K => ∑ a ∈ Finset.Ico 5 C.n, ∑ b ∈ Finset.Ico 5 C.n, ∑ c ∈ Finset.Ico 5 C.n, f r s t K a b c
lemma B3_c (f : T3) : B3 C f = B3 C fun r s t K a b c => f s t r K b c a := by
  unfold B3; rw [S4_c]; refine S4_e fun r _ s _ t _ K _ => ?_; /-> r : ℕ;  x✝³ : r < 2;  s : ℕ;  x✝² : s < 2;  t : ℕ;  x✝¹ : t < 2;  K : ℕ;  x✝ : K < 1024  ⊢ ∑ a ∈ Ico 5 C.n, ∑ b ∈ Ico 5 C.n, ∑ c ∈ Ico 5 C.n, f s t r K a b c = ∑ a ∈ Ico 5 C.n, ∑ b ∈ Ico 5 C.n, ∑ c ∈ Ico 5 C.n, (fun r s t K a b c => f s t r K b c a) r s t K a b c -/ rw [pl2]
lemma B3_a (f g : T3) : B3 C (fun r s t K a b c => f r s t K a b c + g r s t K a b c) = B3 C f + B3 C g := by simp only [B3, sum_add_distrib, S4_a]
lemma B3_m (k) (f : T3) : B3 C (fun r s t K a b c => k * f r s t K a b c) = k * B3 C f := by simp only [B3, ← mul_sum, S4_m]
lemma B3_cy (f : T3) : B3 C (cy f) = 3 * B3 C f := by
  have A := B3_c C f; have B := B3_c C fun r s t K a b c => f s t r K b c a
  --> A : B3 C f = B3 C fun r s t K a b c => f s t r K b c a
  --> B : (B3 C fun r s t K a b c => f s t r K b c a) = B3 C fun r s t K a b c => f t r s K c a b
  unfold cy; rw [B3_a, B3_a]; /-> ⊢ ((B3 C f + B3 C fun r s t K a b c => f s t r K b c a) + B3 C fun r s t K a b c => f t r s K c a b) = 3 * B3 C f -/ linarith
lemma B3_le {f g : T3} (h : ∀ r : ℕ, r < 2 → ∀ s : ℕ, s < 2 → ∀ t : ℕ, t < 2 → ∀ K : ℕ, K < 1024 → ∀ a : ℕ, 5 ≤ a ∧ a < C.n → ∀ b : ℕ, 5 ≤ b ∧ b < C.n → ∀ c : ℕ, 5 ≤ c ∧ c < C.n → f r s t K a b c ≤ g r s t K a b c) : B3 C f ≤ B3 C g := S4_le fun r r_ s s_ t t_ K K_ => by sc a b c; /-> a : ℕ;  a_ : 5 ≤ a ∧ a < C.n;  b : ℕ;  b_ : 5 ≤ b ∧ b < C.n;  c : ℕ;  c_ : 5 ≤ c ∧ c < C.n  ⊢ f r s t K a b c ≤ g r s t K a b c -/ exact h r r_ s s_ t t_ K K_ a a_ b b_ c c_
lemma p3_sum (h : Sy y) : B3 C (p3 C) ≤ 6 * Cost3 y := by
  refine (B3_le C fun r _ s _ t _ K K_ a a_ b b_ c c_ => p3_le C r s t K_ a_ b_ c_).trans ?_
  --> ⊢ (B3 C fun r s t K a b c => (if a < MT ∧ b < MT ∧ c < MT then ent C r s t K a b c else 0) + 3 * cy (φ3 C) r s t K a b c) ≤ 6 * Cost3 y
  rw [B3_a, B3_m, B3_cy]
  --> ⊢ (B3 C fun r s t K a b c => if a < MT ∧ b < MT ∧ c < MT then ent C r s t K a b c else 0) + 3 * (3 * B3 C (φ3 C)) ≤ 6 * Cost3 y
  have A : B3 C (fun r s t K a b c => if a < MT ∧ b < MT ∧ c < MT then ent C r s t K a b c else 0) = ∑ A ∈ Finset.range NT, ∑ B ∈ Finset.range NT, ∑ D ∈ Finset.range NT, blk3t y A B D := by
    rw [inb_e C h]; refine S4_e fun r _ s _ t _ K _ => ?_; rw [← cuI (nT C)]; sc a
    --> r : ℕ;  x✝³ : r < 2;  s : ℕ;  x✝² : s < 2;  t : ℕ;  x✝¹ : t < 2;  K : ℕ;  x✝ : K < 1024;  a : ℕ
    --> a_ : 5 ≤ a ∧ a < C.n
    --> ⊢ ∑ b ∈ Ico 5 C.n, ∑ c ∈ Ico 5 C.n, (fun r s t K a b c => …) r s t K a b c = if a < MT then ∑ b ∈ Ico 5 MT, ∑ c ∈ Ico 5 MT, ent C r s t K a b c else 0
    by_cases h : a < MT
    --> h : a < MT
    · simp only [h, true_and, if_true]; /-> ⊢ (∑ x ∈ Ico 5 C.n, ∑ x_1 ∈ Ico 5 C.n, if x < MT ∧ x_1 < MT then ent C r s t K a x x_1 else 0) = … -/ exact box (nT C) _
    --> h : ¬a < MT
    · simp [h]
  have B : B3 C (φ3 C) ≤ _ := S4_le fun r r_ s s_ t t_ K K_ => φ3_le C r_ s_ t_ K_
  --> B : B3 C (φ3 C) ≤ S4 y fun r s t K => hyl3 y r s t K + (par y 10 * ∑ a ∈ Ico 5 C.n, ∑ b ∈ Ico 5 C.n, ∑ c ∈ Ico 5 C.n, i3 C r s t K a b c + par y 13 * ∑ a ∈ Ico 5 C.n, ∑ b ∈ Ico 5 C.n, ∑ c ∈ Ico 5 C.n, Cw y K a * f3 C r s t K a b c)
  simp only [S4_a, S4_m] at B
  --> B : B3 C (φ3 C) ≤ S4 y (hyl3 y) + ((par y 10 * S4 y fun r s t K => …) + par y 13 * S4 y fun r s t K => …)
  have D : S4 y (fun r s t K => ∑ a ∈ Finset.Ico 5 C.n, ∑ b ∈ Finset.Ico 5 C.n, ∑ c ∈ Finset.Ico 5 C.n, i3 C r s t K a b c) ≤ ∑ a ∈ Finset.range M, ∑ r ∈ Finset.range 2, ∑ s ∈ Finset.range 2, ∑ t ∈ Finset.range 2, ∑ K ∈ Finset.range 1024, if a < 5 ∨ ok y K 3 (r+s+t) = 0 then 0 else cw y K a * qf y 0 a r s t K := by
    refine (S4_le fun r _ s _ t _ K K_ => ie_le C r s t K_).trans (le_of_eq ?_)
    --> ⊢ (S4 y fun r s t K => ∑ a ∈ Ico 5 M, cw y K a * qf y 0 a r s t K) = …
    simp only [← s5 5 M, S4_s]; unfold S4; sc a r s t K; /-> a : ℕ;  a_ : a < M;  r : ℕ;  r_ : r < 2;  s : ℕ;  s_ : s < 2;  t : ℕ;  t_ : t < 2;  K : ℕ;  K_ : K < 1024  ⊢ (if ok y K 3 (r + s + t) = 0 then 0 else (fun r s t K => if a < 5 then 0 else cw y K a * qf y 0 a r s t K) r s t K) = … -/ by_cases h : a < 5 <;> simp [h]
  have D := mul_le_mul_of_nonneg_left D (pp0 y 10).le
  --> D : (par y 10 * S4 y …) ≤ par y 10 * …
  have E := mul_le_mul_of_nonneg_left (xF_le C) (pp0 y 13).le
  --> E : (par y 13 * S4 y fun r s t K => ∑ a ∈ Ico 5 C.n, ∑ b ∈ Ico 5 C.n, ∑ c ∈ Ico 5 C.n, Cw y K a * f3 C r s t K a b c) ≤ par y 13 * ∑ K ∈ range 1024, ∑ r ∈ range 2, ∑ s ∈ range 2, if ok y K 2 (r + s) = 0 then 0 else xF3 y r s K
  have F : S4 y (hyl3 y) = ∑ K ∈ Finset.range 1024, ∑ r ∈ Finset.range 2, ∑ s ∈ Finset.range 2, ∑ t ∈ Finset.range 2, if ok y K 3 (r+s+t) = 0 then 0 else hyl3 y r s t K := by unfold S4; /-> ⊢ (∑ r ∈ range 2, ∑ s ∈ range 2, ∑ t ∈ range 2, ∑ K ∈ range 1024, …) = ∑ K ∈ range 1024, ∑ r ∈ range 2, ∑ s ∈ range 2, ∑ t ∈ range 2, if ok y K 3 (r + s + t) = 0 then 0 else hyl3 y r s t K -/ rw [pl3]
  simp only [Cost3]; linarith
def Xx (w : ℕ) := cV y w C.X
def x3 : T3 := fun r s t K a b c => cb (tv y a r) (Xx C) s t K b c
def y3 : T3 := fun r s t K a b c => cb (tv y a r) (fun w => C.h2 (Xx C w)) s t K b c + cb (hv C a r) (Xx C) s t K b c
def d3 : T3 := fun r s t K a b c => cb (tv y a r) (fun w b c => Xx C w b c - Uw C w b c) s t K b c^2 + 2 * cb (tv y a r) (fun w b c => C.h2 (Xx C w) b c - Ew C w b c) s t K b c^2 + 2 * cb (hv C a r) (fun w b c => Xx C w b c - Uw C w b c) s t K b c^2
lemma d3_ge (r s t K a b c) : (x3 C r s t K a b c - u3 C r s t K a b c)^2 + (y3 C r s t K a b c - z3 C r s t K a b c)^2 ≤ d3 C r s t K a b c := by
  have e (v) (T U : ℕ → Ar) : cb v (fun w b c => T w b c - U w b c) s t K b c = cb v T s t K b c - cb v U s t K b c := by simp only [cb, mul_sub, sum_sub_distrib]
  have k (x a b c d : ℝ) : x + (a+b-(c+d))^2 ≤ x + 2*(a-c)^2 + 2*(b-d)^2 := by linarith [sq_nonneg (a-c-b+d)]
  simp only [d3, e]; /-> ⊢ … ≤ (cb (tv y a r) (Xx C) s t K b c - cb (tv y a r) (Uw C) s t K b c) ^ 2 + 2 * (cb (tv y a r) (fun w => C.h2 (Xx C w)) s t K b c - cb (tv y a r) (Ew C) s t K b c) ^ 2 + 2 * (cb (hv C a r) (Xx C) s t K b c - cb (hv C a r) (Uw C) s t K b c) ^ 2 -/ exact k ..
lemma cb_sm (v : Ctx y → Ar) (T : Ctx y → ℕ → Ar) (h : ∀ K < 1024, ∃ B, ∀ C : Ctx y, ∑ a ∈ Finset.Ico 5 C.n, v C a K^2 ≤ B) (k : ∀ w < 25, Sm fun C : Ctx y => ∑ b ∈ Finset.Ico 5 C.n, ∑ c ∈ Finset.Ico 5 C.n, T C w b c^2) {s t K : ℕ} (s_ : s < 2 := by bd) (t_ : t < 2 := by bd) (K_ : K < 1024 := by bd) : Sm fun C : Ctx y => ∑ a ∈ Finset.Ico 5 C.n, ∑ b ∈ Finset.Ico 5 C.n, ∑ c ∈ Finset.Ico 5 C.n, cb (v C a) (T C) s t K b c^2 := by
  choose! B h using h
  --> B : ℕ → ℝ;  h : ∀ K < 1024, ∀ (C : Ctx y), ∑ a ∈ Ico 5 C.n, v C a K ^ 2 ≤ B K
  obtain ⟨D, k⟩ := (Sm.sum k).mul (∑ w ∈ Finset.range 25, ps s t K w^2 * B (pt s t K w))
  --> D : ℝ
  --> k : ∀ (C : Ctx y), |(fun C => (∑ w ∈ range 25, ps s t K w ^ 2 * B (pt s t K w)) * ∑ k ∈ range 25, ∑ b ∈ Ico 5 C.n, ∑ c ∈ Ico 5 C.n, T C k b c ^ 2) C| ≤ D * C.ε
  refine ⟨D, fun C => le_trans ?_ ((le_abs_self _).trans (k C))⟩
  --> C : Ctx y
  --> ⊢ |(fun C => …) C| ≤ (fun C => (∑ w ∈ range 25, ps s t K w ^ 2 * B (pt s t K w)) * ∑ k ∈ range 25, ∑ b ∈ Ico 5 C.n, ∑ c ∈ Ico 5 C.n, T C k b c ^ 2) C
  rw [abs_of_nonneg (by positivity)]; refine (sum_le_sum fun a _ => cb_le ..).trans ?_
  --> ⊢ ∑ i ∈ Ico 5 C.n, (∑ w ∈ range 25, P2 (v C i) s t K w ^ 2) * ∑ w ∈ range 25, ∑ b ∈ Ico 5 C.n, ∑ c ∈ Ico 5 C.n, T C w b c ^ 2 ≤ …
  rw [← sum_mul, sum_comm]; refine mul_le_mul_of_nonneg_right ?_ (by positivity); sc w; simp only [P2, mul_pow, ← mul_sum]
  --> w : ℕ;  w_ : w < 25
  --> ⊢ ps s t K w ^ 2 * ∑ i ∈ Ico 5 C.n, v C i (pt s t K w) ^ 2 ≤ ps s t K w ^ 2 * B (pt s t K w)
  exact mul_le_mul_of_nonneg_left (h _ (pt_lt s_ t_ K_ w_) C) (sq_nonneg _)
lemma d3_sm : Sm fun C : Ctx y => B3 C (d3 C) := by
  refine Sm.sum fun r r_ => Sm.sum fun s s_ => Sm.sum fun t t_ => Sm.sum fun K K_ => ?_
  --> r : ℕ;  r_ : r < 2;  s : ℕ;  s_ : s < 2;  t : ℕ;  t_ : t < 2;  K : ℕ;  K_ : K < 1024
  --> ⊢ Sm fun C => if ok y K 3 (r + s + t) = 0 then 0 else (fun r s t K => ∑ a ∈ Ico 5 C.n, ∑ b ∈ Ico 5 C.n, ∑ c ∈ Ico 5 C.n, d3 C r s t K a b c) r s t K
  split_ifs
  --> h✝ : ok y K 3 (r + s + t) = 0  ⊢ Sm fun C => 0
  · exact Sm.z
  --> h✝ : ¬ok y K 3 (r + s + t) = 0
  --> ⊢ Sm fun C => (fun r s t K => ∑ a ∈ Ico 5 C.n, ∑ b ∈ Ico 5 C.n, ∑ c ∈ Ico 5 C.n, d3 C r s t K a b c) r s t K
  have A : ∀ w < 25, Sm fun C : Ctx y => ∑ b ∈ Finset.Ico 5 C.n, ∑ c ∈ Finset.Ico 5 C.n, (Xx C w b c - Uw C w b c)^2 := fun w _ => by simp only [Xx, Uw, cV_b]; /-> w : ℕ;  x✝ : w < 25  ⊢ Sm fun C => ∑ x ∈ Ico 5 C.n, ∑ x_1 ∈ Ico 5 C.n, cV y w (fun k x b c => C.X k x b c - C.Γ (nF y + 2 * k) x b c) x x_1 ^ 2 -/ exact cV_sm w _ fun C => C.X1
  have B : ∀ w < 25, Sm fun C : Ctx y => ∑ b ∈ Finset.Ico 5 C.n, ∑ c ∈ Finset.Ico 5 C.n, (C.h2 (Xx C w) b c - Ew C w b c)^2 := fun w _ => by simp only [Xx, Ew, Hw, Uw, cV_h, cV_J, cV_b]; /-> w : ℕ;  x✝ : w < 25  ⊢ Sm fun C => ∑ x ∈ Ico 5 C.n, ∑ x_1 ∈ Ico 5 C.n, cV y w (fun k x b c => C.h2 (C.X k x) b c - (C.Γ (nF y + 2 * k + 1) x b c - C.J (C.Γ (nF y + 2 * k) x) b c)) x x_1 ^ 2 -/ exact cV_sm w _ fun C => C.X2
  have D : ∀ K < 1024, ∃ B, ∀ C : Ctx y, ∑ a ∈ Finset.Ico 5 C.n, tv y a r K^2 ≤ B := fun K _ => ⟨∑ a ∈ Finset.Ico 5 M, ts y a r K^2, fun C => by rw [← cuI C.mn]; sc a; /-> K_ : K✝ < 1024;  h✝ : ¬ok y K✝ 3 (r + s + t) = 0;  C : Ctx y;  a : ℕ;  a_ : 5 ≤ a ∧ a < C.n  ⊢ tv y a r K ^ 2 ≤ if a < M then ts y a r K ^ 2 else 0 -/ by_cases h : a < M <;> simp [tv, Ph, h]⟩
  have E : ∀ K < 1024, ∃ B, ∀ C : Ctx y, ∑ a ∈ Finset.Ico 5 C.n, hv C a r K^2 ≤ B := fun K K_ => ⟨_, fun C => le_trans (by simp only [hv, h_ts C _ r_ K_]; rw [spl (n5 C)]; exact le_add_of_nonneg_left (by positivity)) (C.hB fun e => ts y e r K)⟩
  simp only [d3, sum_add_distrib, ← mul_sum]
  --> ⊢ Sm fun C => ∑ x ∈ Ico 5 C.n, ∑ x_1 ∈ Ico 5 C.n, ∑ x_2 ∈ Ico 5 C.n, cb (tv y x r) (fun w b c => Xx C w b c - Uw C w b c) s t K x_1 x_2 ^ 2 + 2 * ∑ i ∈ Ico 5 C.n, ∑ i_1 ∈ Ico 5 C.n, ∑ i_2 ∈ Ico 5 C.n, cb (tv y i r) (fun w b c => C.h2 (Xx C w) b c - Ew C w b c) s t K i_1 i_2 ^ 2 + 2 * ∑ i ∈ Ico 5 C.n, ∑ i_1 ∈ Ico 5 C.n, ∑ i_2 ∈ Ico 5 C.n, cb (hv C i r) (fun w b c => Xx C w b c - Uw C w b c) s t K i_1 i_2 ^ 2
  exact ((cb_sm (fun _ a => tv y a r) _ D A s_ t_ K_).add ((cb_sm (fun _ a => tv y a r) _ D B s_ t_ K_).mul 2)).add ((cb_sm (fun C a => hv C a r) _ E A s_ t_ K_).mul 2)
def h3 (f : ℕ → Ar) (a b c : ℕ) := (∑ d ∈ Finset.Ico 5 C.n, C.h a d * f d b c) + C.h2 (f a) b c
lemma h3_x (r s t K a b c) : h3 C (x3 C r s t K) a b c = y3 C r s t K a b c := by
  rw [h3, y3, add_comm, ← cb_h]; cgr 1; simp only [x3, cb, P2, hv, tv]; out; pl 1 w 0 d; /-> w : ℕ;  w_ : w < 25;  d : ℕ;  d_ : 5 ≤ d ∧ d < C.n  ⊢ C.h a d * (ps s t K w * Ph y [(d, r)] (pt s t K w) * Xx C w b c) = ps s t K w * (C.h a d * Ph y [(d, r)] (pt s t K w)) * Xx C w b c -/ ring
lemma h3_cy (r s t K a b c) : h3 C (cy (x3 C) r s t K) a b c = cy (y3 C) r s t K a b c := by
  unfold cy; simp only [← h3_x, h3, Ctx0.h2, mul_add, sum_add_distrib]; ring
lemma h3l (f g : ℕ → Ar) : ∑ a ∈ Finset.Ico 5 C.n, ∑ b ∈ Finset.Ico 5 C.n, ∑ c ∈ Finset.Ico 5 C.n, ((2*f a b c - g a b c) * h3 C g a b c + (La y a + La y b + La y c) * (f a b c - g a b c)^2) ≤ ∑ a ∈ Finset.Ico 5 C.n, ∑ b ∈ Finset.Ico 5 C.n, ∑ c ∈ Finset.Ico 5 C.n, f a b c * h3 C f a b c := by
  have A := sum_le_sum (s := Ico 5 C.n) fun a _ => h2l C (f a) (g a)
  --> A : ∑ i ∈ Ico 5 C.n, ∑ b ∈ Ico 5 C.n, ∑ c ∈ Ico 5 C.n, ((2 * f i b c - g i b c) * C.h2 (g i) b c + (La y b + La y c) * (f i b c - g i b c) ^ 2) ≤ ∑ i ∈ Ico 5 C.n, ∑ b ∈ Ico 5 C.n, ∑ c ∈ Ico 5 C.n, f i b c * C.h2 (f i) b c
  have B := sum_le_sum (s := Ico 5 C.n) fun b _ => sum_le_sum (s := Ico 5 C.n) fun c _ => h1l C (f · b c) (g · b c)
  --> B : ∑ i ∈ Ico 5 C.n, ∑ i_1 ∈ Ico 5 C.n, ∑ a ∈ Ico 5 C.n, ((2 * f a i i_1 - g a i i_1) * ∑ b ∈ Ico 5 C.n, C.h a b * g b i i_1 + La y a * (f a i i_1 - g a i i_1) ^ 2) ≤ ∑ i ∈ Ico 5 C.n, ∑ i_1 ∈ Ico 5 C.n, hQ C fun x => f x i i_1
  unfold hQ at B; rw [pl2] at B; conv_rhs at B => rw [pl2]
  --> B : ∑ z ∈ Ico 5 C.n, ∑ i ∈ Ico 5 C.n, ∑ j ∈ Ico 5 C.n, ((2 * f z i j - g z i j) * ∑ b ∈ Ico 5 C.n, C.h z b * g b i j + La y z * (f z i j - g z i j) ^ 2) ≤ ∑ z ∈ Ico 5 C.n, ∑ i ∈ Ico 5 C.n, ∑ j ∈ Ico 5 C.n, (fun x => f x i j) z * ∑ b ∈ Ico 5 C.n, C.h z b * (fun x => f x i j) b
  refine le_trans ?_ ((add_le_add A B).trans ?_) <;> (mg; sc a b c; unfold h3; linarith)
def g3 (g : St) : T3 := fun r s t K a b c => g [(a,r),(b,s),(c,t)] K
lemma g3_c {g} (h : Ant g) (a b c) {r s t K : ℕ} (r_ : r < 2 := by bd) (s_ : s < 2 := by bd) (t_ : t < 2 := by bd) (K_ : K < 1024 := by bd) : g3 g s t r K b c a = g3 g r s t K a b c := by
  have A := h [] [(c,t)] r r_ s s_ K K_ a b; have B := h [(b,s)] [] r r_ t t_ K K_ a c
  --> A : g ([] ++ [(b, s), (a, r), (c, t)]) K = -g ([] ++ [(a, r), (b, s), (c, t)]) K
  --> B : g ([(b, s)] ++ [(c, t), (a, r)]) K = -g ([(b, s)] ++ [(a, r), (c, t)]) K
  simp only [List.nil_append, List.cons_append] at A B; unfold g3; /-> A : g [(b, s), (a, r), (c, t)] K = -g [(a, r), (b, s), (c, t)] K;  B : g [(b, s), (c, t), (a, r)] K = -g [(b, s), (a, r), (c, t)] K  ⊢ g [(b, s), (c, t), (a, r)] K = g [(a, r), (b, s), (c, t)] K -/ linarith
lemma B3_g {g} (u : Sup y g) (f : T3) : B3 C (fun r s t K a b c => g3 g r s t K a b c * f r s t K a b c) = ∑ r ∈ Finset.range 2, ∑ s ∈ Finset.range 2, ∑ t ∈ Finset.range 2, ∑ K ∈ Finset.range 1024, ∑ a ∈ Finset.Ico 5 C.n, ∑ b ∈ Finset.Ico 5 C.n, ∑ c ∈ Finset.Ico 5 C.n, g3 g r s t K a b c * f r s t K a b c := by
  unfold B3 S4; sc r s t K; refine ifz fun h => ?_; sc a b c
  --> r : ℕ;  r_ : r < 2;  s : ℕ;  s_ : s < 2;  t : ℕ;  t_ : t < 2;  K : ℕ;  K_ : K < 1024
  --> h : ok y K 3 (r + s + t) = 0;  a : ℕ;  a_ : 5 ≤ a ∧ a < C.n;  b : ℕ;  b_ : 5 ≤ b ∧ b < C.n;  c : ℕ
  --> c_ : 5 ≤ c ∧ c < C.n  ⊢ (fun r s t K a b c => g3 g r s t K a b c * f r s t K a b c) r s t K a b c = 0
  exact mul_eq_zero_of_left ((u [(a,r),(b,s),(c,t)] (by simp only [List.forall_mem_cons]; simp only [r_, s_, t_]; simp) K K_).resolve_left (by simp [← add_assoc, h])) _
lemma B3_gc {g} (h : Ant g) (u : Sup y g) (f F : T3) (e : ∀ r : ℕ, r < 2 → ∀ s : ℕ, s < 2 → ∀ t : ℕ, t < 2 → ∀ K : ℕ, K < 1024 → ∀ a b c, F r s t K a b c = cy f r s t K a b c) : B3 C (fun r s t K a b c => g3 g r s t K a b c * F r s t K a b c) = 3 * ∑ r ∈ Finset.range 2, ∑ s ∈ Finset.range 2, ∑ t ∈ Finset.range 2, ∑ K ∈ Finset.range 1024, ∑ a ∈ Finset.Ico 5 C.n, ∑ b ∈ Finset.Ico 5 C.n, ∑ c ∈ Finset.Ico 5 C.n, g3 g r s t K a b c * f r s t K a b c := by
  rw [← B3_g C u, ← B3_cy]; refine S4_e fun r r_ s s_ t t_ K K_ => ?_; sc a b c; simp only [e r r_ s s_ t t_ K K_, cy]; rw [g3_c h b c a s_ t_ r_ K_, g3_c h a b c r_ s_ t_ K_]; /-> r : ℕ;  r_ : r < 2;  s : ℕ;  s_ : s < 2;  t : ℕ;  t_ : t < 2;  K : ℕ;  K_ : K < 1024;  a : ℕ;  a_ : 5 ≤ a ∧ a < C.n;  b : ℕ;  b_ : 5 ≤ b ∧ b < C.n;  c : ℕ;  c_ : 5 ≤ c ∧ c < C.n  ⊢ g3 g r s t K a b c * (f r s t K a b c + f s t r K b c a + f t r s K c a b) = … + g3 g r s t K a b c * f s t r K b c a + g3 g r s t K a b c * f t r s K c a b -/ ring
lemma sec3 (S : Sy y) {g} (h : Ant g) (u : Sup y g) : -Cost3 y - 15*10^25 * B3 C (d3 C) ≤ (∑ K ∈ Finset.range 1024, ∑ x ∈ Ex C.n, ∑ z ∈ Ex C.n, ∑ w ∈ Ex C.n, g [x,z,w] K * s3 C K x z w) + Bk C 2 g/6 := by
  have A := B3_gc C h u (r3 C) (cy (r3 C)) (by intros; /-> a✝⁴ : r✝ < 2;  a✝³ : s✝ < 2;  a✝² : t✝ < 2;  a✝¹ : K✝ < 1024  ⊢ cy (r3 C) r✝ s✝ t✝ K✝ a✝ b✝ c✝ = cy (r3 C) r✝ s✝ t✝ K✝ a✝ b✝ c✝ -/ rfl)
  --> A : (B3 C fun r s t K a b c => g3 g r s t K a b c * cy (r3 C) r s t K a b c) = 3 * ∑ r ∈ range 2, ∑ s ∈ range 2, ∑ t ∈ range 2, ∑ K ∈ range 1024, ∑ a ∈ Ico 5 C.n, ∑ b ∈ Ico 5 C.n, ∑ c ∈ Ico 5 C.n, g3 g r s t K a b c * r3 C r s t K a b c
  have B := B3_gc C h u (fun r s t K a b c => ∑ d ∈ Finset.Ico 5 C.n, C.h c d * g3 g r s t K a b d) (fun r s t K => h3 C (g3 g r s t K)) (by
    --> ⊢ ∀ r < 2, ∀ s < 2, ∀ t < 2, ∀ K < 1024, ∀ (a b c : ℕ), h3 C (g3 g r s t K) a b c = cy (fun r s t K a b c => ∑ d ∈ Ico 5 C.n, C.h c d * g3 g r s t K a b d) r s t K a b c
    intro r r_ s s_ t t_ K K_ a b c; simp only [h3, Ctx0.h2, cy]; mg; sc d; rw [g3_c h d c a s_ t_ r_ K_, g3_c h a d c r_ s_ t_ K_, g3_c h d b c r_ s_ t_ K_]; /-> r : ℕ;  r_ : r < 2;  s : ℕ;  s_ : s < 2;  t : ℕ;  t_ : t < 2;  K : ℕ;  K_ : K < 1024;  a b c d : ℕ;  d_ : 5 ≤ d ∧ d < C.n  ⊢ C.h a d * g3 g r s t K d b c + (C.h b d * g3 g r s t K a d c + C.h c d * g3 g r s t K a b d) = C.h c d * g3 g r s t K a b d + C.h a d * g3 g r s t K d b c + C.h b d * g3 g r s t K a d c -/ ring)
  --> B : (B3 C fun r s t K a b c => g3 g r s t K a b c * h3 C (g3 g r s t K) a b c) = 3 * ∑ r ∈ range 2, ∑ s ∈ range 2, ∑ t ∈ range 2, ∑ K ∈ range 1024, ∑ a ∈ Ico 5 C.n, ∑ b ∈ Ico 5 C.n, ∑ c ∈ Ico 5 C.n, g3 g r s t K a b c * ∑ d ∈ Ico 5 C.n, C.h c d * g3 g r s t K a b d
  have D := B3_g C u fun r s t K a b c => ee y 3 K * g3 g r s t K a b c
  --> D : (B3 C fun r s t K a b c => g3 g r s t K a b c * (ee y 3 K * g3 g r s t K a b c)) = ∑ r ∈ range 2, ∑ s ∈ range 2, ∑ t ∈ range 2, ∑ K ∈ range 1024, ∑ a ∈ Ico 5 C.n, ∑ b ∈ Ico 5 C.n, ∑ c ∈ Ico 5 C.n, g3 g r s t K a b c * (ee y 3 K * g3 g r s t K a b c)
  have A' : (∑ K ∈ Finset.range 1024, ∑ x ∈ Ex C.n, ∑ z ∈ Ex C.n, ∑ w ∈ Ex C.n, g [x,z,w] K * s3 C K x z w) = ∑ r ∈ Finset.range 2, ∑ s ∈ Finset.range 2, ∑ t ∈ Finset.range 2, ∑ K ∈ Finset.range 1024, ∑ a ∈ Finset.Ico 5 C.n, ∑ b ∈ Finset.Ico 5 C.n, ∑ c ∈ Finset.Ico 5 C.n, g3 g r s t K a b c * r3 C r s t K a b c := by simp only [sEx]; pl 1 r 2 s 3 t; /-> r : ℕ;  r_ : r < 2;  s : ℕ;  s_ : s < 2;  t : ℕ;  t_ : t < 2  ⊢ ∑ i ∈ range 1024, ∑ j ∈ Ico 5 C.n, ∑ k ∈ Ico 5 C.n, ∑ a ∈ Ico 5 C.n, g [(j, r), (k, s), (a, t)] i * s3 C i (j, r) (k, s) (a, t) = … -/ rfl
  have B' : Bk C 2 g = 3 * (∑ r ∈ Finset.range 2, ∑ s ∈ Finset.range 2, ∑ t ∈ Finset.range 2, ∑ K ∈ Finset.range 1024, ∑ a ∈ Finset.Ico 5 C.n, ∑ b ∈ Finset.Ico 5 C.n, ∑ c ∈ Finset.Ico 5 C.n, g3 g r s t K a b c * ∑ d ∈ Finset.Ico 5 C.n, C.h c d * g3 g r s t K a b d) + ∑ r ∈ Finset.range 2, ∑ s ∈ Finset.range 2, ∑ t ∈ Finset.range 2, ∑ K ∈ Finset.range 1024, ∑ a ∈ Finset.Ico 5 C.n, ∑ b ∈ Finset.Ico 5 C.n, ∑ c ∈ Finset.Ico 5 C.n, g3 g r s t K a b c * (ee y 3 K * g3 g r s t K a b c) := by
    simp only [sum_add_distrib, Bk, SL, sEx, hP, hQ, g3, List.nil_append, List.cons_append]; out; cgr 1
    · pl 0 r 1 s 3 t 2 K 0 a 0 b 0 c 0 d; /-> r : ℕ;  r_ : r < 2;  s : ℕ;  s_ : s < 2;  t : ℕ;  t_ : t < 2;  K : ℕ;  K_ : K < 1024;  a : ℕ;  a_ : 5 ≤ a ∧ a < C.n;  b : ℕ;  b_ : 5 ≤ b ∧ b < C.n;  c : ℕ;  c_ : 5 ≤ c ∧ c < C.n;  d : ℕ;  d_ : 5 ≤ d ∧ d < C.n  ⊢ (↑2 + 1) * (g [(a, r), (b, s), (c, t)] K * (C.h c d * g [(a, r), (b, s), (d, t)] K)) = 3 * (g [(a, r), (b, s), (c, t)] K * (C.h c d * g [(a, r), (b, s), (d, t)] K)) -/ norm_num
    --> ⊢ ∑ x ∈ range 2, ∑ x_1 ∈ Ico 5 C.n, ∑ x_2 ∈ range 2, ∑ x_3 ∈ Ico 5 C.n, ∑ x_4 ∈ range 1024, ∑ x_5 ∈ range 2, ∑ i ∈ Ico 5 C.n, ee y (2 + 1) x_4 * g [(x_1, x), (x_3, x_2), (i, x_5)] x_4 ^ 2 = ∑ r ∈ range 2, ∑ s ∈ range 2, ∑ t ∈ range 2, ∑ K ∈ range 1024, ∑ a ∈ Ico 5 C.n, ∑ b ∈ Ico 5 C.n, ∑ c ∈ Ico 5 C.n, g [(a, r), (b, s), (c, t)] K * (ee y 3 K * g [(a, r), (b, s), (c, t)] K)
    · pl 0 r 1 s 3 t 2 K 0 a 0 b 0 c; /-> r : ℕ;  r_ : r < 2;  s : ℕ;  s_ : s < 2;  t : ℕ;  t_ : t < 2;  K : ℕ;  K_ : K < 1024;  a : ℕ;  a_ : 5 ≤ a ∧ a < C.n;  b : ℕ;  b_ : 5 ≤ b ∧ b < C.n;  c : ℕ;  c_ : 5 ≤ c ∧ c < C.n  ⊢ ee y (2 + 1) K * g [(a, r), (b, s), (c, t)] K ^ 2 = … -/ ring
  have E : B3 C (fun r s t K a b c => (-1) * p3 C r s t K a b c + (-3*10^26) * cy (d3 C) r s t K a b c + (-2) * (g3 g r s t K a b c * cy (r3 C) r s t K a b c) + (-1) * (g3 g r s t K a b c * (ee y 3 K * g3 g r s t K a b c))) ≤ B3 C fun r s t K a b c => g3 g r s t K a b c * h3 C (g3 g r s t K) a b c := by
    refine S4_le fun r r_ s s_ t t_ K K_ => le_trans ?_ (h3l C _ (cy (x3 C) r s t K)); clear A B D A' B'; sc a b c
    --> r : ℕ;  r_ : r < 2;  s : ℕ;  s_ : s < 2;  t : ℕ;  t_ : t < 2;  K : ℕ;  K_ : K < 1024;  a : ℕ
    --> a_ : 5 ≤ a ∧ a < C.n;  b : ℕ;  b_ : 5 ≤ b ∧ b < C.n;  c : ℕ;  c_ : 5 ≤ c ∧ c < C.n
    --> ⊢ (fun r s t K a b c => …) r s t K a b c ≤ (2 * g3 g r s t K a b c - cy (x3 C) r s t K a b c) * h3 C (cy (x3 C) r s t K) a b c + (La y a + La y b + La y c) * (g3 g r s t K a b c - cy (x3 C) r s t K a b c) ^ 2
    have e := (ee8 y 3 K_).1; push_cast at e
    --> e : 1 ≤ ee y 3 K - 54 * 3
    have L (a) (h : 5 ≤ a) : -54 ≤ La y a ∧ La y a ≤ 10000000 := ⟨lm_eq ▸ La_ge h, by unfold La; split_ifs with k; /-> a_ : 5 ≤ a✝ ∧ a✝ < C.n;  h : 5 ≤ a;  k : a < M  ⊢ lam y a ≤ 10000000 -/ exacts [(Fa.la a ⟨h, k⟩).2, by rw [lo_eq]; /-> k : ¬a < M  ⊢ -31 ≤ 10000000 -/ norm_num]⟩
    have la := L a a_.1; have lb := L b b_.1; have lc := L c c_.1
    --> la : -54 ≤ La y a ∧ La y a ≤ 10000000;  lb : -54 ≤ La y b ∧ La y b ≤ 10000000
    --> lc : -54 ≤ La y c ∧ La y c ≤ 10000000
    have h1 := erl (La y a + La y b + La y c) (g3 g r s t K a b c) (cy (u3 C) r s t K a b c) (cy (z3 C) r s t K a b c) (cy (x3 C) r s t K a b c) (cy (y3 C) r s t K a b c) (by linarith) (by linarith)
    have T (f k : T3) := three (f r s t K a b c - k r s t K a b c) (f s t r K b c a - k s t r K b c a) (f t r s K c a b - k t r s K c a b) zero_le_one le_rfl le_rfl le_rfl
    --> T : ∀ (f k : T3), 1 * (f r s t K a b c - k r s t K a b c + (f s t r K b c a - k s t r K b c a) + (f t r s K c a b - k t r s K c a b)) ^ 2 ≤ 3 * (1 * (f r s t K a b c - k r s t K a b c) ^ 2 + 1 * (f s t r K b c a - k s t r K b c a) ^ 2 + 1 * (f t r s K c a b - k t r s K c a b) ^ 2)
    have h2 : (cy (x3 C) r s t K a b c - cy (u3 C) r s t K a b c)^2 + (cy (y3 C) r s t K a b c - cy (z3 C) r s t K a b c)^2 ≤ 3 * cy (d3 C) r s t K a b c := by
      unfold cy; /-> ⊢ (x3 C r s t K a b c + x3 C s t r K b c a + x3 C t r s K c a b - (u3 C r s t K a b c + u3 C s t r K b c a + u3 C t r s K c a b)) ^ 2 + (y3 C r s t K a b c + y3 C s t r K b c a + y3 C t r s K c a b - (z3 C r s t K a b c + z3 C s t r K b c a + z3 C t r s K c a b)) ^ 2 ≤ 3 * (d3 C r s t K a b c + d3 C s t r K b c a + d3 C t r s K c a b) -/ linear_combination T (x3 C) (u3 C) + T (y3 C) (z3 C) + 3 * (d3_ge C r s t K a b c + d3_ge C s t r K b c a + d3_ge C t r s K c a b)
    have h4 := amg (B := ee y 3 K + La y a + La y b + La y c - th) (by linarith only [th_eq, e, la, lb, lc]) (g3 g r s t K a b c - cy (u3 C) r s t K a b c) (cy (r3 C) r s t K a b c + cy (z3 C) r s t K a b c + ee y 3 K * cy (u3 C) r s t K a b c)
    --> h4 : -((cy (r3 C) r s t K a b c + cy (z3 C) r s t K a b c + ee y 3 K * cy (u3 C) r s t K a b c) ^ 2 / (ee y 3 K + La y a + La y b + La y c - th)) ≤ 2 * (g3 g r s t K a b c - cy (u3 C) r s t K a b c) * (cy (r3 C) r s t K a b c + cy (z3 C) r s t K a b c + ee y 3 K * cy (u3 C) r s t K a b c) + (ee y 3 K + La y a + La y b + La y c - th) * (g3 g r s t K a b c - cy (u3 C) r s t K a b c) ^ 2
    simp only [h3_cy, p3, pt3]; linear_combination h1 + 10^26 * h2 + h4
  rw [B3_a, B3_a, B3_a, B3_m, B3_m, B3_m, B3_m, B3_cy] at E
  --> E : ((-1 * B3 C (p3 C) + -3 * 10 ^ 26 * (3 * B3 C (d3 C)) + -2 * B3 C fun r s t K a b c => g3 g r s t K a b c * cy (r3 C) r s t K a b c) + -1 * B3 C fun r s t K a b c => g3 g r s t K a b c * (ee y 3 K * g3 g r s t K a b c)) ≤ …
  have := p3_sum C S; beta_reduce at B D; /-> this : B3 C (p3 C) ≤ 6 * Cost3 y -/ linarith
end MB
end
end

-- Module M8
section
noncomputable section
namespace MB
open Finset Numerics
set_option maxHeartbeats 600000
variable {y : ℕ} [Fa y] (C : Ctx y)
def bs (y A B : ℕ) (f : Ar) := ∑ a ∈ Finset.Ico 5 M, ∑ b ∈ Finset.Ico 5 M, (if bn y a = A ∧ bn y b = B then 1 else 0) * f a b
lemma bs_eq (A B) (f : Ar) : ∑ a ∈ Finset.range M, (if 5 ≤ a ∧ bn y a = A then ∑ b ∈ Finset.range M, (if 5 ≤ b ∧ bn y b = B then f a b else 0) else 0) = bs y A B f := by
  rw [bs, ← s5]; sc a; by_cases h : a < 5; /-> a : ℕ;  a_ : a < M;  h : a < 5  ⊢ (if 5 ≤ a ∧ bn y a = A then … else 0) = if a < 5 then 0 else ∑ b ∈ Ico 5 M, (if bn y a = A ∧ bn y b = B then 1 else 0) * f a b -/ simp [h, not_le.2 h]
  --> a : ℕ;  a_ : a < M;  h : ¬a < 5
  --> ⊢ (if 5 ≤ a ∧ bn y a = A then … else 0) = if a < 5 then 0 else ∑ b ∈ Ico 5 M, (if bn y a = A ∧ bn y b = B then 1 else 0) * f a b
  by_cases k : bn y a = A; swap; /-> k : ¬bn y a = A -/ simp [k]
  --> k : bn y a = A
  rw [if_neg h, if_pos ⟨by omega, k⟩, ← s5]; sc b; /-> b : ℕ;  b_ : b < M  ⊢ (if 5 ≤ b ∧ bn y b = B then f a b else 0) = if b < 5 then 0 else … -/ split_ifs <;> first | omega | simp
lemma Gu_eq (A B u w) : Gu y A B u w = bs y A B fun a b => ub y u a b * ub y w a b := by
  refine ife (fun h => ?_) (bs_eq ..); unfold bs; sc a b
  --> h : Guz y u w = 0;  a : ℕ;  a_ : 5 ≤ a ∧ a < M;  b : ℕ;  b_ : 5 ≤ b ∧ b < M
  --> ⊢ (if bn y a = A ∧ bn y b = B then 1 else 0) * (fun a b => ub y u a b * ub y w a b) a b = 0
  rcases mul_eq_zero.1 (sz (sz h _ (Fa.oa y a a_.2)) _ (Fa.oa y b b_.2)) with h|h <;> simp [UZ0 h]
lemma Gv_eq (A B u w) : Gv y A B u w = bs y A B fun a b => vv y a b u * vv y a b w := by
  refine ife (fun h => ?_) (bs_eq ..); unfold bs; sc a b
  --> h : Gvz y u w = 0;  a : ℕ;  a_ : 5 ≤ a ∧ a < M;  b : ℕ;  b_ : 5 ≤ b ∧ b < M
  --> ⊢ (if bn y a = A ∧ bn y b = B then 1 else 0) * (fun a b => vv y a b u * vv y a b w) a b = 0
  rcases mul_eq_zero.1 (sz (sz h _ (Fa.oa y a a_.2)) _ (Fa.oa y b b_.2)) with h|h <;> simp [vv, PP0 h]
lemma bn_lt (y) [Fa y] {a} (h : 5 ≤ a ∧ a < M) : bn y a < Numerics.NB ∧ lmin ≤ lb y (bn y a) ∧ lb y (bn y a) ≤ lam y a := ((Fa.F y).2.2.2.2.2.2.2.2.2.2.2.2.2.2.1 a h.2 y (Y3 y)).resolve_left (by omega)
lemma bs_s (f : ℕ → ℕ → Ar) : ∑ A ∈ Finset.range Numerics.NB, ∑ B ∈ Finset.range Numerics.NB, bs y A B (f A B) = ∑ a ∈ Finset.Ico 5 M, ∑ b ∈ Finset.Ico 5 M, f (bn y a) (bn y b) a b := by
  unfold bs; pl 2 a 2 b; /-> a : ℕ;  a_ : 5 ≤ a ∧ a < M;  b : ℕ;  b_ : 5 ≤ b ∧ b < M  ⊢ ∑ i ∈ range Numerics.NB, ∑ j ∈ range Numerics.NB, (if bn y a = i ∧ bn y b = j then 1 else 0) * f i j a b = f (bn y a) (bn y b) a b -/ simp [ite_and, (bn_lt y a_).1, (bn_lt y b_).1]
lemma bs_m (A B f k) : bs y A B f * k = bs y A B fun a b => f a b * k := by simp only [bs, sum_mul, mul_assoc]
lemma bs_k (A B f k) : k * bs y A B f = bs y A B fun a b => k * f a b := by simp only [mul_comm k, bs_m]
lemma bs_a (A B f g) : bs y A B f + bs y A B g = bs y A B fun a b => f a b + g a b := by simp only [bs, mul_add, sum_add_distrib]
lemma bs_u (A B S) (f : ℕ → Ar) : ∑ i ∈ S, bs y A B (f i) = bs y A B fun a b => ∑ i ∈ S, f i a b := by unfold bs; pl 1 a 1 b; /-> a : ℕ;  a_ : 5 ≤ a ∧ a < M;  b : ℕ;  b_ : 5 ≤ b ∧ b < M  ⊢ ∑ i ∈ S, (if bn y a = A ∧ bn y b = B then 1 else 0) * f i a b = (if bn y a = A ∧ bn y b = B then 1 else 0) * (fun a b => ∑ i ∈ S, f i a b) a b -/ rw [mul_sum]
def n4 (y K A B C D : ℕ) := ∑ a ∈ Finset.range (nb y), ∑ b ∈ Finset.range (nb y), if Guz y a b = 0 then 0 else Gu y A B a b * if Guz y a b = 0 then 0 else ∑ u ∈ Finset.range 25, ∑ w ∈ Finset.range 25, (if Guz y a b = 0 then 0 else ∑ x ∈ Finset.range 2, ∑ r ∈ Finset.range 2, ∑ s ∈ Finset.range 2, ∑ t ∈ Finset.range 2, y4 y K x r s t u a * y4 y K x r s t w b) * if C < Numerics.NB then Gv y C D u w else TV y u w
def w4 (y K A B C D : ℕ) := Numerics.sq (100000 * n4 y K (min A B) (max A B) (min C D) (max C D))
def W4 (y K A B C D : ℕ) := w4 y K A B C D + w4 y K A C B D + w4 y K A D B C + w4 y K B C A D + w4 y K B D A C + w4 y K C D A B
def e4 (y K A B C D : ℕ) := ee y 4 K + lb y A + lb y B + lb y C + lb y D
def o4 (y K A B : ℕ) := ee y 4 K + lb y A + lb y B + lmin + lout
def P4 (y K x r s t a b u : ℕ) := ∑ e ∈ Finset.range (nb y), y4 y K x r s t u e * ub y e a b
lemma n4_eq (K A B C D) : n4 y K A B C D = bs y A B fun a b => ∑ x ∈ Finset.range 2, ∑ r ∈ Finset.range 2, ∑ s ∈ Finset.range 2, ∑ t ∈ Finset.range 2, ∑ u ∈ Finset.range 25, ∑ w ∈ Finset.range 25, P4 y K x r s t a b u * P4 y K x r s t a b w * if C < Numerics.NB then Gv y C D u w else TV y u w := by
  obtain ⟨T, hT⟩ : ∃ T : Ar, ∀ u w, (if C < Numerics.NB then Gv y C D u w else TV y u w) = T u w := ⟨_, fun _ _ => rfl⟩
  simp only [n4, hT]
  trans ∑ a ∈ Finset.range (nb y), ∑ b ∈ Finset.range (nb y), Gu y A B a b * ∑ u ∈ Finset.range 25, ∑ w ∈ Finset.range 25, (∑ x ∈ Finset.range 2, ∑ r ∈ Finset.range 2, ∑ s ∈ Finset.range 2, ∑ t ∈ Finset.range 2, y4 y K x r s t u a * y4 y K x r s t w b) * T u w
  · sc a b; split_ifs with h; simp [Gu, h]; /-> a : ℕ;  a_ : a < nb y;  b : ℕ;  b_ : b < nb y;  h : ¬Guz y a b = 0  ⊢ Gu y A B a b * ∑ x ∈ range 25, ∑ x_1 ∈ range 25, (∑ x_2 ∈ range 2, ∑ r ∈ range 2, ∑ s ∈ range 2, ∑ t ∈ range 2, y4 y K x_2 r s t x a * y4 y K x_2 r s t x_1 b) * T x x_1 = Gu y A B a b * ∑ x ∈ range 25, ∑ x_1 ∈ range 25, (∑ x_2 ∈ range 2, ∑ r ∈ range 2, ∑ s ∈ range 2, ∑ t ∈ range 2, y4 y K x_2 r s t x a * y4 y K x_2 r s t x_1 b) * T x x_1 -/ rfl
  --> ⊢ ∑ a ∈ range (nb y), ∑ b ∈ range (nb y), Gu y A B a b * ∑ u ∈ range 25, ∑ w ∈ range 25, (∑ x ∈ range 2, ∑ r ∈ range 2, ∑ s ∈ range 2, ∑ t ∈ range 2, y4 y K x r s t u a * y4 y K x r s t w b) * T u w = bs y A B fun a b => ∑ x ∈ range 2, ∑ x_1 ∈ range 2, ∑ x_2 ∈ range 2, ∑ x_3 ∈ range 2, ∑ x_4 ∈ range 25, ∑ x_5 ∈ range 25, P4 y K x x_1 x_2 x_3 a b x_4 * P4 y K x x_1 x_2 x_3 a b x_5 * T x_4 x_5
  simp only [Gu_eq, bs_m, bs_u]; cgr 1; ext a b; simp only [P4, sum_mul_sum]; out; pl 4 x 4 r 4 s 4 t 2 u 2 w 0 e 0 f; /-> a b x : ℕ;  x_ : x < 2;  r : ℕ;  r_ : r < 2;  s : ℕ;  s_ : s < 2;  t : ℕ;  t_ : t < 2;  u : ℕ;  u_ : u < 25;  w : ℕ;  w_ : w < 25;  e : ℕ;  e_ : e < nb y;  f : ℕ;  f_ : f < nb y  ⊢ ub y e a b * ub y f a b * (y4 y K x r s t u e * y4 y K x r s t w f * T u w) = y4 y K x r s t u e * ub y e a b * (y4 y K x r s t w f * ub y f a b) * T u w -/ ring
def om4 (y K a b c d : ℕ) := if a < M ∧ b < M then if c < M ∧ d < M then w4 y K (bn y a) (bn y b) (bn y c) (bn y d) * e4 y K (bn y a) (bn y b) (bn y c) (bn y d) / W4 y K (bn y a) (bn y b) (bn y c) (bn y d) else o4 y K (bn y a) (bn y b)/3 else 0
lemma w4p (y K A B C D) : 0 < w4 y K A B C D := by unfold w4 Numerics.sq; /-> ⊢ 0 < √(|100000 * n4 y K (min A B) (max A B) (min C D) (max C D)| + 1e-15) -/ positivity
lemma W4p (y K A B C D) : 0 < W4 y K A B C D := by unfold W4; /-> ⊢ 0 < w4 y K A B C D + w4 y K A C B D + w4 y K A D B C + w4 y K B C A D + w4 y K B D A C + w4 y K C D A B -/ repeat first | apply w4p | apply add_pos
lemma lbL (y) [Fa y] {a} (h : 5 ≤ a) : -54 ≤ La y a ∧ (a < M → -54 ≤ lb y (bn y a) ∧ lb y (bn y a) ≤ La y a) ∧ (¬a < M → La y a = -31) :=
  ⟨lm_eq ▸ La_ge h, fun k => by rw [La, if_pos k, ← lm_eq]; exact (bn_lt y ⟨h, k⟩).2, fun k => by rw [La, if_neg k, lo_eq]⟩
lemma o4p {K a b} (K_ : K < 1024) (a_ : 5 ≤ a ∧ a < M) (b_ : 5 ≤ b ∧ b < M) : 24 ≤ o4 y K (bn y a) (bn y b) := by
  have e := (ee8 y 4 K_).1; push_cast at e
  --> e : 1 ≤ ee y 4 K - 54 * 4
  rw [o4, lm_eq, lo_eq]; /-> ⊢ 24 ≤ ee y 4 K + lb y (bn y a) + lb y (bn y b) + -54 + -31 -/ linarith [((lbL y a_.1).2.1 a_.2).1, ((lbL y b_.1).2.1 b_.2).1]
lemma om6 {K a b c d} (K_ : K < 1024) (a_ : 5 ≤ a) (b_ : 5 ≤ b) (c_ : 5 ≤ c) (d_ : 5 ≤ d) : om4 y K a b c d + om4 y K a c b d + om4 y K a d b c + om4 y K b c a d + om4 y K b d a c + om4 y K c d a b ≤ ee y 4 K + La y a + La y b + La y c + La y d := by
  have e := (ee8 y 4 K_).1; push_cast at e
  --> e : 1 ≤ ee y 4 K - 54 * 4
  have H := And.intro (lbL y a_) (And.intro (lbL y b_) (And.intro (lbL y c_) (lbL y d_)))
  --> H : (-54 ≤ La y a ∧ (a < M → -54 ≤ lb y (bn y a) ∧ lb y (bn y a) ≤ La y a) ∧ (¬a < M → La y a = -31)) ∧ (-54 ≤ La y b ∧ (b < M → -54 ≤ lb y (bn y b) ∧ lb y (bn y b) ≤ La y b) ∧ (¬b < M → La y b = -31)) ∧ (-54 ≤ La y c ∧ (c < M → -54 ≤ lb y (bn y c) ∧ lb y (bn y c) ≤ La y c) ∧ (¬c < M → La y c = -31)) ∧ -54 ≤ La y d ∧ (d < M → -54 ≤ lb y (bn y d) ∧ lb y (bn y d) ≤ La y d) ∧ (¬d < M → La y d = -31)
  by_cases h : a < M <;> by_cases i : b < M <;> by_cases j : c < M <;> by_cases k : d < M <;> simp only [om4, o4, lm_eq, lo_eq, h, i, j, k, and_true, true_and, and_false, false_and, if_true, if_false, not_true, not_false_iff, true_imp_iff, false_imp_iff] at H ⊢ <;> casesm* _ ∧ _
  --> h : a < M;  i : b < M;  j : c < M;  k : d < M;  left✝⁷ : -54 ≤ La y a;  left✝⁶ : -54 ≤ lb y (bn y a)
  --> right✝³ : lb y (bn y a) ≤ La y a;  left✝⁵ : -54 ≤ La y b;  left✝⁴ : -54 ≤ lb y (bn y b)
  --> right✝² : lb y (bn y b) ≤ La y b;  left✝³ : -54 ≤ La y c;  left✝² : -54 ≤ La y d
  --> left✝¹ : -54 ≤ lb y (bn y c);  right✝¹ : lb y (bn y c) ≤ La y c;  left✝ : -54 ≤ lb y (bn y d)
  --> right✝ : lb y (bn y d) ≤ La y d  ⊢ (long)
  · generalize bn y a = A, bn y b = B, bn y c = C, bn y d = D at *
    --> A B C D : ℕ;  left✝³ : -54 ≤ lb y A;  right✝³ : lb y A ≤ La y a;  left✝² : -54 ≤ lb y B
    --> right✝² : lb y B ≤ La y b;  left✝¹ : -54 ≤ lb y C;  right✝¹ : lb y C ≤ La y c;  left✝ : -54 ≤ lb y D
    --> right✝ : lb y D ≤ La y d
    --> ⊢ w4 y K A B C D * e4 y K A B C D / W4 y K A B C D + w4 y K A C B D * e4 y K A C B D / W4 y K A C B D + w4 y K A D B C * e4 y K A D B C / W4 y K A D B C + w4 y K B C A D * e4 y K B C A D / W4 y K B C A D + w4 y K B D A C * e4 y K B D A C / W4 y K B D A C + w4 y K C D A B * e4 y K C D A B / W4 y K C D A B ≤ …
    have u (A B C D) : w4 y K A B C D = w4 y K B A C D := by rw [w4, w4, min_comm A, max_comm A]
    have v (A B C D) : w4 y K A B C D = w4 y K A B D C := by rw [w4, w4, min_comm C, max_comm C]
    obtain ⟨R, hR⟩ : ∃ R : ℕ → ℕ → Ar, ∀ A B C D, e4 y K A B C D / W4 y K A B C D = R A B C D := ⟨_, fun _ _ _ _ => rfl⟩
    have p (A B C D) : R A B C D = R B A C D := by simp only [← hR, e4, W4]; rw [u B A, v C D B]; /-> ⊢ (ee y 4 K + lb y A + lb y B + lb y C + lb y D) / (w4 y K A B C D + w4 y K A C B D + w4 y K A D B C + w4 y K B C A D + w4 y K B D A C + w4 y K C D A B) = (ee y 4 K + lb y B + lb y A + lb y C + lb y D) / (w4 y K A B C D + w4 y K B C A D + w4 y K B D A C + w4 y K A C B D + w4 y K A D B C + w4 y K C D A B) -/ cgr 1 <;> ring
    have q (A B C D) : R A B C D = R A C B D := by simp only [← hR, e4, W4]; rw [u C B, v A D C]; /-> ⊢ (ee y 4 K + lb y A + lb y B + lb y C + lb y D) / (w4 y K A B C D + w4 y K A C B D + w4 y K A D B C + w4 y K B C A D + w4 y K B D A C + w4 y K C D A B) = (ee y 4 K + lb y A + lb y C + lb y B + lb y D) / (w4 y K A C B D + w4 y K A B C D + w4 y K A D B C + w4 y K B C A D + w4 y K C D A B + w4 y K B D A C) -/ cgr 1 <;> ring
    have r (A B C D) : R A B C D = R A B D C := by simp only [← hR, e4, W4]; rw [u D C, v A B D]; /-> ⊢ (ee y 4 K + lb y A + lb y B + lb y C + lb y D) / (w4 y K A B C D + w4 y K A C B D + w4 y K A D B C + w4 y K B C A D + w4 y K B D A C + w4 y K C D A B) = (ee y 4 K + lb y A + lb y B + lb y D + lb y C) / (w4 y K A B C D + w4 y K A D B C + w4 y K A C B D + w4 y K B D A C + w4 y K B C A D + w4 y K C D A B) -/ cgr 1 <;> ring
    simp only [mul_div_assoc, hR]
    --> ⊢ w4 y K A B C D * R A B C D + w4 y K A C B D * R A C B D + w4 y K A D B C * R A D B C + w4 y K B C A D * R B C A D + w4 y K B D A C * R B D A C + w4 y K C D A B * R C D A B ≤ …
    rw [q C D, r C A, p C A, q B D, r B A, q B C, p B A, q A D, r A B D, q A C]
    --> ⊢ w4 y K A B C D * R A B C D + w4 y K A C B D * R A B C D + w4 y K A D B C * R A B C D + w4 y K B C A D * R A B C D + w4 y K B D A C * R A B C D + w4 y K C D A B * R A B C D ≤ …
    have := (div_eq_iff (W4p ..).ne').1 (hR A B C D)
    --> this : e4 y K A B C D = R A B C D * W4 y K A B C D
    unfold e4 W4 at this; /-> this : ee y 4 K + lb y A + lb y B + lb y C + lb y D = R A B C D * (w4 y K A B C D + w4 y K A C B D + w4 y K A D B C + w4 y K B C A D + w4 y K B D A C + w4 y K C D A B) -/ linarith
  --> h : a < M;  i : b < M;  j : c < M;  k : ¬d < M;  left✝⁶ : -54 ≤ La y a;  left✝⁵ : -54 ≤ lb y (bn y a)
  --> right✝³ : lb y (bn y a) ≤ La y a;  left✝⁴ : -54 ≤ La y b;  left✝³ : -54 ≤ lb y (bn y b)
  --> right✝² : lb y (bn y b) ≤ La y b;  left✝² : -54 ≤ La y c;  left✝¹ : -54 ≤ La y d
  --> right✝¹ : La y d = -31;  left✝ : -54 ≤ lb y (bn y c);  right✝ : lb y (bn y c) ≤ La y c
  --> ⊢ (ee y 4 K + lb y (bn y a) + lb y (bn y b) + -54 + -31) / 3 + (ee y 4 K + lb y (bn y a) + lb y (bn y c) + -54 + -31) / 3 + 0 + (ee y 4 K + lb y (bn y b) + lb y (bn y c) + -54 + -31) / 3 + 0 + 0 ≤ …
  all_goals linarith
lemma s4_eq (K x r s t) {a b c d : ℕ} (a_ : 5 ≤ a ∧ a < M := by bd) (b_ : 5 ≤ b ∧ b < M := by bd) (c_ : 5 ≤ c ∧ c < C.n := by bd) (d_ : 5 ≤ d ∧ d < C.n := by bd) : s4 C K (a,x) (b,r) (c,s) (d,t) = ∑ u ∈ Finset.range 25, C.Γ u 0 c d * P4 y K x r s t a b u := by
  simp (disch := bd) only [s4, Ff_In, P2, Ph, if_pos, t2_eq, P4, y4, pss, ptt, mul_sum, mul_assoc]
lemma blk4_le {K} (K_ : K < 1024) : ∑ a ∈ Finset.Ico 5 C.n, ∑ b ∈ Finset.Ico 5 C.n, ∑ c ∈ Finset.Ico 5 C.n, ∑ d ∈ Finset.Ico 5 C.n, ∑ x ∈ Finset.range 2, ∑ r ∈ Finset.range 2, ∑ s ∈ Finset.range 2, ∑ t ∈ Finset.range 2, s4 C K (a,x) (b,r) (c,s) (d,t)^2 / om4 y K a b c d ≤ 4 * blk4 y K := by
  cx0 C
  --> _mn : M ≤ C.n;  _mt : 5 ≤ MT ∧ MT ≤ M ∧ NT ≤ 64;  _y : y < 3
  have e : blk4 y K = (∑ A ∈ Finset.range Numerics.NB, ∑ B ∈ Finset.range Numerics.NB, ((∑ C ∈ Finset.range Numerics.NB, ∑ D ∈ Finset.range Numerics.NB, n4 y K A B C D * W4 y K A B C D / (w4 y K A B C D * e4 y K A B C D)) + 3 * n4 y K A B Numerics.NB 0 / o4 y K A B))/4 := rfl
  rw [e, mul_div_cancel₀ _ four_ne_zero]; simp only [div_eq_mul_inv, n4_eq, bs_m, bs_k, bs_u _ _ (range Numerics.NB), bs_a]; rw [bs_s, ← box C.mn]
  sc a b; by_cases h : a < M ∧ b < M; swap; /-> a : ℕ;  a_ : 5 ≤ a ∧ a < C.n;  b : ℕ;  b_ : 5 ≤ b ∧ b < C.n;  h : ¬(a < M ∧ b < M)  ⊢ (long) -/ simp [om4, h]
  --> a : ℕ;  a_ : 5 ≤ a ∧ a < C.n;  b : ℕ;  b_ : 5 ≤ b ∧ b < C.n;  h : a < M ∧ b < M  ⊢ (long)
  rw [if_pos h, Tl_s C C.mn]; apply add_le_add
  · rw [← bs_s (y := y) fun c' d' c d => ∑ x ∈ Finset.range 2, ∑ r ∈ Finset.range 2, ∑ s ∈ Finset.range 2, ∑ t ∈ Finset.range 2, s4 C K (a,x) (b,r) (c,s) (d,t)^2 * (om4 y K a b c d)⁻¹]; sc A B
    --> A : ℕ;  A_ : A < Numerics.NB;  B : ℕ;  B_ : B < Numerics.NB
    --> ⊢ (bs y A B fun c d => ∑ x ∈ range 2, ∑ r ∈ range 2, ∑ s ∈ range 2, ∑ t ∈ range 2, … * (om4 y K a b c d)⁻¹) ≤ (∑ x ∈ range 2, ∑ r ∈ range 2, ∑ s ∈ range 2, ∑ t ∈ range 2, ∑ u ∈ range 25, ∑ w ∈ range 25, P4 y K x r s t a b u * P4 y K x r s t a b w * if A < Numerics.NB then Gv y A B u w else TV y u w) * W4 y K (bn y a) (bn y b) A B * (w4 y K (bn y a) (bn y b) A B * e4 y K (bn y a) (bn y b) A B)⁻¹
    simp only [if_pos A_, Gv_eq, bs_k, bs_u, bs_m]; unfold bs; apply le_of_eq; sc c d; split_ifs with k; swap; /-> c : ℕ;  c_ : 5 ≤ c ∧ c < M;  d : ℕ;  d_ : 5 ≤ d ∧ d < M;  k : ¬(bn y c = A ∧ bn y d = B)  ⊢ 0 * (fun c d => …) c d = 0 * (fun a_1 b_1 => (∑ i ∈ range 2, ∑ i_1 ∈ range 2, ∑ i_2 ∈ range 2, ∑ i_3 ∈ range 2, ∑ i_4 ∈ range 25, ∑ i_5 ∈ range 25, P4 y K i i_1 i_2 i_3 a b i_4 * P4 y K i i_1 i_2 i_3 a b i_5 * (vv y a_1 b_1 i_4 * vv y a_1 b_1 i_5)) * W4 y K (bn y a) (bn y b) A B * …) c d -/ simp only [zero_mul]
    --> c : ℕ;  c_ : 5 ≤ c ∧ c < M;  d : ℕ;  d_ : 5 ≤ d ∧ d < M;  k : bn y c = A ∧ bn y d = B
    --> ⊢ 1 * (fun c d => …) c d = 1 * (fun a_1 b_1 => (∑ i ∈ range 2, ∑ i_1 ∈ range 2, ∑ i_2 ∈ range 2, ∑ i_3 ∈ range 2, ∑ i_4 ∈ range 25, ∑ i_5 ∈ range 25, P4 y K i i_1 i_2 i_3 a b i_4 * P4 y K i i_1 i_2 i_3 a b i_5 * (vv y a_1 b_1 i_4 * vv y a_1 b_1 i_5)) * W4 y K (bn y a) (bn y b) A B * …) c d
    obtain ⟨rfl, rfl⟩ := k
    --> A_ : bn y c < Numerics.NB;  B_ : bn y d < Numerics.NB
    --> ⊢ … = 1 * (fun a_1 b_1 => … * W4 y K (bn y a) (bn y b) (bn y c) (bn y d) * (w4 y K (bn y a) (bn y b) (bn y c) (bn y d) * e4 y K (bn y a) (bn y b) (bn y c) (bn y d))⁻¹) c d
    simp (disch := bd) only [om4, if_pos, s4_eq, one_mul, inv_div, pow_two, sum_mul_sum]; simp only [sum_mul]; sc x r s t u w; simp (disch := bd) only [ap% vv_eq C]; ring
  --> ⊢ (Tl C M fun x x_1 => ∑ x_2 ∈ range 2, ∑ x_3 ∈ range 2, ∑ x_4 ∈ range 2, ∑ x_5 ∈ range 2, s4 C K (a, x_2) (b, x_3) (x, x_4) (x_1, x_5) ^ 2 * (om4 y K a b x x_1)⁻¹) ≤ (3 * ∑ x ∈ range 2, ∑ r ∈ range 2, ∑ s ∈ range 2, ∑ t ∈ range 2, ∑ u ∈ range 25, ∑ w ∈ range 25, P4 y K x r s t a b u * P4 y K x r s t a b w * if Numerics.NB < Numerics.NB then Gv y Numerics.NB 0 u w else TV y u w) * (o4 y K (bn y a) (bn y b))⁻¹
  · have o := o4p (y := y) K_ ⟨a_.1, h.1⟩ ⟨b_.1, h.2⟩
    --> o : 24 ≤ o4 y K (bn y a) (bn y b)
    simp only [lt_irrefl, if_false]
    --> ⊢ … ≤ (3 * ∑ x ∈ range 2, ∑ x_1 ∈ range 2, ∑ x_2 ∈ range 2, ∑ x_3 ∈ range 2, ∑ x_4 ∈ range 25, ∑ x_5 ∈ range 25, P4 y K x x_1 x_2 x_3 a b x_4 * P4 y K x x_1 x_2 x_3 a b x_5 * TV y x_4 x_5) * (o4 y K (bn y a) (bn y b))⁻¹
    refine le_trans (le_of_eq ?_) (mul_le_mul_of_nonneg_right (mul_le_mul_of_nonneg_left (sum_le_sum fun x _ => sum_le_sum fun r _ => sum_le_sum fun s _ => sum_le_sum fun t _ => TV_le C (P4 y K x r s t a b)) (by norm_num)) (by positivity))
    --> ⊢ … = (3 * ∑ i ∈ range 2, ∑ i_1 ∈ range 2, ∑ i_2 ∈ range 2, ∑ i_3 ∈ range 2, Tl C M fun b_1 c => (∑ w ∈ range 25, C.Γ w 0 b_1 c * P4 y K i i_1 i_2 i_3 a b w) ^ 2) * (o4 y K (bn y a) (bn y b))⁻¹
    obtain ⟨F, hF⟩ : ∃ F : ℕ → ℕ → ℕ → ℕ → Ar, ∀ x r s t c d, ∑ u ∈ Finset.range 25, C.Γ u 0 c d * P4 y K x r s t a b u = F x r s t c d := ⟨_, fun _ _ _ _ _ _ => rfl⟩
    symm; simp only [Tl, hF, mul_sum, sum_mul]; pl 4 c 4 d; split_ifs with k; /-> c : ℕ;  c_ : 5 ≤ c ∧ c < C.n;  d : ℕ;  d_ : 5 ≤ d ∧ d < C.n;  k : c < M ∧ d < M  ⊢ ∑ x ∈ range 2, ∑ x ∈ range 2, ∑ x ∈ range 2, ∑ x ∈ range 2, 3 * 0 * (o4 y K (bn y a) (bn y b))⁻¹ = 0 -/ simp
    --> c : ℕ;  c_ : 5 ≤ c ∧ c < C.n;  d : ℕ;  d_ : 5 ≤ d ∧ d < C.n;  k : ¬(c < M ∧ d < M)
    --> ⊢ ∑ x ∈ range 2, ∑ x_1 ∈ range 2, ∑ x_2 ∈ range 2, ∑ x_3 ∈ range 2, 3 * F x x_1 x_2 x_3 c d ^ 2 * (o4 y K (bn y a) (bn y b))⁻¹ = ∑ x ∈ range 2, ∑ x_1 ∈ range 2, ∑ x_2 ∈ range 2, ∑ x_3 ∈ range 2, s4 C K (a, x) (b, x_1) (c, x_2) (d, x_3) ^ 2 * (om4 y K a b c d)⁻¹
    sc x r s t; rw [s4_eq C K x r s t, hF, om4, if_pos h, if_neg k, inv_div]; /-> x : ℕ;  x_ : x < 2;  r : ℕ;  r_ : r < 2;  s : ℕ;  s_ : s < 2;  t : ℕ;  t_ : t < 2  ⊢ 3 * F x r s t c d ^ 2 * (o4 y K (bn y a) (bn y b))⁻¹ = F x r s t c d ^ 2 * (3 / o4 y K (bn y a) (bn y b)) -/ ring
lemma sym4 (G : ℕ → ℕ → Ar) (p : ∀ a b c d, G a b c d = G b a c d) (q : ∀ a b c d, G a b c d = G a c b d) (r : ∀ a b c d, G a b c d = G a b d c) (z : ∀ a b c d, 0 ≤ G a b c d) {K} (K_ : K < 1024) : (∑ a ∈ Finset.Ico 5 C.n, ∑ b ∈ Finset.Ico 5 C.n, ∑ c ∈ Finset.Ico 5 C.n, ∑ d ∈ Finset.Ico 5 C.n, om4 y K a b c d * G a b c d) * 6 ≤ ∑ a ∈ Finset.Ico 5 C.n, ∑ b ∈ Finset.Ico 5 C.n, ∑ c ∈ Finset.Ico 5 C.n, ∑ d ∈ Finset.Ico 5 C.n, (4 * La y d + ee y 4 K) * G a b c d := by
  let I (f : ℕ → ℕ → Ar) := ∑ a ∈ Finset.Ico 5 C.n, ∑ b ∈ Finset.Ico 5 C.n, ∑ c ∈ Finset.Ico 5 C.n, ∑ d ∈ Finset.Ico 5 C.n, f a b c d * G a b c d
  have P (f) : I f = I fun a b c d => f b a c d := by simp only [I]; pl 1 a 0 b 0 c 0 d; /-> a : ℕ;  a_ : 5 ≤ a ∧ a < C.n;  b : ℕ;  b_ : 5 ≤ b ∧ b < C.n;  c : ℕ;  c_ : 5 ≤ c ∧ c < C.n;  d : ℕ;  d_ : 5 ≤ d ∧ d < C.n  ⊢ f b a c d * G b a c d = f b a c d * G a b c d -/ rw [p]
  have Q (f) : I f = I fun a b c d => f a c b d := by simp only [I]; pl 0 a 1 b 0 c 0 d; /-> a : ℕ;  a_ : 5 ≤ a ∧ a < C.n;  b : ℕ;  b_ : 5 ≤ b ∧ b < C.n;  c : ℕ;  c_ : 5 ≤ c ∧ c < C.n;  d : ℕ;  d_ : 5 ≤ d ∧ d < C.n  ⊢ f a c b d * G a c b d = f a c b d * G a b c d -/ rw [q]
  have R (f) : I f = I fun a b c d => f a b d c := by simp only [I]; pl 0 a 0 b 1 c 0 d; /-> a : ℕ;  a_ : 5 ≤ a ∧ a < C.n;  b : ℕ;  b_ : 5 ≤ b ∧ b < C.n;  c : ℕ;  c_ : 5 ≤ c ∧ c < C.n;  d : ℕ;  d_ : 5 ≤ d ∧ d < C.n  ⊢ f a b d c * G a b d c = f a b d c * G a b c d -/ rw [r]
  have H : ∑ a ∈ Finset.Ico 5 C.n, ∑ b ∈ Finset.Ico 5 C.n, ∑ c ∈ Finset.Ico 5 C.n, ∑ d ∈ Finset.Ico 5 C.n, (om4 y K a b c d + om4 y K a c b d + om4 y K a d b c + om4 y K b c a d + om4 y K b d a c + om4 y K c d a b) * G a b c d ≤ ∑ a ∈ Finset.Ico 5 C.n, ∑ b ∈ Finset.Ico 5 C.n, ∑ c ∈ Finset.Ico 5 C.n, ∑ d ∈ Finset.Ico 5 C.n, (ee y 4 K + La y a + La y b + La y c + La y d) * G a b c d := by
    sc a b c d; /-> a : ℕ;  a_ : 5 ≤ a ∧ a < C.n;  b : ℕ;  b_ : 5 ≤ b ∧ b < C.n;  c : ℕ;  c_ : 5 ≤ c ∧ c < C.n;  d : ℕ;  d_ : 5 ≤ d ∧ d < C.n  ⊢ (om4 y K a b c d + om4 y K a c b d + om4 y K a d b c + om4 y K b c a d + om4 y K b d a c + om4 y K c d a b) * G a b c d ≤ (ee y 4 K + La y a + La y b + La y c + La y d) * G a b c d -/ exact mul_le_mul_of_nonneg_right (om6 K_ a_.1 b_.1 c_.1 d_.1) (z ..)
  have h1 := Q (om4 y K); have h2 := R fun a b c d => om4 y K a c b d; have h3 := P fun a b c d => om4 y K a c b d; have h4 := R fun a b c d => om4 y K b c a d; have h5 := Q fun a b c d => om4 y K b d a c
  --> h1 : I (om4 y K) = I fun a b c d => om4 y K a c b d
  --> h2 : (I fun a b c d => om4 y K a c b d) = I fun a b c d => om4 y K a d b c
  --> h3 : (I fun a b c d => om4 y K a c b d) = I fun a b c d => om4 y K b c a d
  --> h4 : (I fun a b c d => om4 y K b c a d) = I fun a b c d => om4 y K b d a c
  --> h5 : (I fun a b c d => om4 y K b d a c) = I fun a b c d => om4 y K c d a b
  have h6 := P fun a _ _ _ => La y a; have h7 := Q fun _ a _ _ => La y a; have h8 := R fun _ _ a _ => La y a
  --> h6 : (I fun a x x_1 x_2 => La y a) = I fun a b c d => La y b
  --> h7 : (I fun x a x_1 x_2 => La y a) = I fun a b c d => La y c
  --> h8 : (I fun x x_1 a x_2 => La y a) = I fun a b c d => La y d
  simp only [I] at h1 h2 h3 h4 h5 h6 h7 h8
  --> h1 : ∑ a ∈ Ico 5 C.n, ∑ b ∈ Ico 5 C.n, ∑ c ∈ Ico 5 C.n, ∑ d ∈ Ico 5 C.n, om4 y K a b c d * G a b c d = ∑ x ∈ Ico 5 C.n, ∑ x_1 ∈ Ico 5 C.n, ∑ x_2 ∈ Ico 5 C.n, ∑ x_3 ∈ Ico 5 C.n, om4 y K x x_2 x_1 x_3 * G x x_1 x_2 x_3
  --> h2 : ∑ x ∈ Ico 5 C.n, ∑ x_1 ∈ Ico 5 C.n, ∑ x_2 ∈ Ico 5 C.n, ∑ x_3 ∈ Ico 5 C.n, om4 y K x x_2 x_1 x_3 * G x x_1 x_2 x_3 = ∑ x ∈ Ico 5 C.n, ∑ x_1 ∈ Ico 5 C.n, ∑ x_2 ∈ Ico 5 C.n, ∑ x_3 ∈ Ico 5 C.n, om4 y K x x_3 x_1 x_2 * G x x_1 x_2 x_3
  --> h3 : ∑ x ∈ Ico 5 C.n, ∑ x_1 ∈ Ico 5 C.n, ∑ x_2 ∈ Ico 5 C.n, ∑ x_3 ∈ Ico 5 C.n, om4 y K x x_2 x_1 x_3 * G x x_1 x_2 x_3 = ∑ x ∈ Ico 5 C.n, ∑ x_1 ∈ Ico 5 C.n, ∑ x_2 ∈ Ico 5 C.n, ∑ x_3 ∈ Ico 5 C.n, om4 y K x_1 x_2 x x_3 * G x x_1 x_2 x_3
  --> h4 : ∑ x ∈ Ico 5 C.n, ∑ x_1 ∈ Ico 5 C.n, ∑ x_2 ∈ Ico 5 C.n, ∑ x_3 ∈ Ico 5 C.n, om4 y K x_1 x_2 x x_3 * G x x_1 x_2 x_3 = ∑ x ∈ Ico 5 C.n, ∑ x_1 ∈ Ico 5 C.n, ∑ x_2 ∈ Ico 5 C.n, ∑ x_3 ∈ Ico 5 C.n, om4 y K x_1 x_3 x x_2 * G x x_1 x_2 x_3
  --> h5 : ∑ x ∈ Ico 5 C.n, ∑ x_1 ∈ Ico 5 C.n, ∑ x_2 ∈ Ico 5 C.n, ∑ x_3 ∈ Ico 5 C.n, om4 y K x_1 x_3 x x_2 * G x x_1 x_2 x_3 = ∑ x ∈ Ico 5 C.n, ∑ x_1 ∈ Ico 5 C.n, ∑ x_2 ∈ Ico 5 C.n, ∑ x_3 ∈ Ico 5 C.n, om4 y K x_2 x_3 x x_1 * G x x_1 x_2 x_3
  --> h6 : ∑ x ∈ Ico 5 C.n, ∑ x_1 ∈ Ico 5 C.n, ∑ x_2 ∈ Ico 5 C.n, ∑ x_3 ∈ Ico 5 C.n, La y x * G x x_1 x_2 x_3 = ∑ x ∈ Ico 5 C.n, ∑ x_1 ∈ Ico 5 C.n, ∑ x_2 ∈ Ico 5 C.n, ∑ x_3 ∈ Ico 5 C.n, La y x_1 * G x x_1 x_2 x_3
  --> h7 : ∑ x ∈ Ico 5 C.n, ∑ x_1 ∈ Ico 5 C.n, ∑ x_2 ∈ Ico 5 C.n, ∑ x_3 ∈ Ico 5 C.n, La y x_1 * G x x_1 x_2 x_3 = ∑ x ∈ Ico 5 C.n, ∑ x_1 ∈ Ico 5 C.n, ∑ x_2 ∈ Ico 5 C.n, ∑ x_3 ∈ Ico 5 C.n, La y x_2 * G x x_1 x_2 x_3
  --> h8 : ∑ x ∈ Ico 5 C.n, ∑ x_1 ∈ Ico 5 C.n, ∑ x_2 ∈ Ico 5 C.n, ∑ x_3 ∈ Ico 5 C.n, La y x_2 * G x x_1 x_2 x_3 = ∑ x ∈ Ico 5 C.n, ∑ x_1 ∈ Ico 5 C.n, ∑ x_2 ∈ Ico 5 C.n, ∑ x_3 ∈ Ico 5 C.n, La y x_3 * G x x_1 x_2 x_3
  simp only [add_mul, sum_add_distrib, mul_assoc, ← mul_sum _ _ (4:ℝ)] at H ⊢; /-> ⊢ … ≤ 4 * ∑ i ∈ Ico 5 C.n, ∑ i_1 ∈ Ico 5 C.n, ∑ i_2 ∈ Ico 5 C.n, ∑ i_3 ∈ Ico 5 C.n, La y i_3 * G i i_1 i_2 i_3 + ∑ x ∈ Ico 5 C.n, ∑ x_1 ∈ Ico 5 C.n, ∑ x_2 ∈ Ico 5 C.n, ∑ x_3 ∈ Ico 5 C.n, ee y 4 K * G x x_1 x_2 x_3 -/ linarith
lemma sEx' (f : ℕ × ℕ → ℝ) : ∑ x ∈ Ex C.n, f x = ∑ a ∈ Finset.Ico 5 C.n, ∑ s ∈ Finset.range 2, f (a,s) := sum_product ..
lemma sec4 {g} (h : Ant g) (u : Sup y g) : -Cost4 y ≤ (∑ K ∈ Finset.range 1024, ∑ x ∈ Ex C.n, ∑ z ∈ Ex C.n, ∑ w ∈ Ex C.n, ∑ v ∈ Ex C.n, g [x,z,w,v] K * s4 C K x z w v)/2 + Bk C 3 g/24 := by
  have a : ∑ K ∈ Finset.range 1024, ∑ a ∈ Finset.Ico 5 C.n, ∑ b ∈ Finset.Ico 5 C.n, ∑ c ∈ Finset.Ico 5 C.n, ∑ d ∈ Finset.Ico 5 C.n, ∑ x ∈ Finset.range 2, ∑ r ∈ Finset.range 2, ∑ s ∈ Finset.range 2, ∑ t ∈ Finset.range 2, (4 * La y d + ee y 4 K) * g [(a,x),(b,r),(c,s),(d,t)] K^2 ≤ Bk C 3 g := by
    refine le_trans (le_of_eq ?_) (SL_le fun l _ _ => sum_le_sum fun K _ => add_le_add (mul_le_mul_of_nonneg_left (hP_La C g l K) (by positivity)) le_rfl)
    --> ⊢ … = SL C.n 3 fun l => ∑ i ∈ range 1024, ((↑3 + 1) * ∑ x ∈ Ex C.n, La y x.1 * g (l ++ [x]) i ^ 2 + ee y (3 + 1) i * ∑ x ∈ Ex C.n, g (l ++ [x]) i ^ 2)
    symm; simp only [SL, sEx', mul_sum]; mg; pl 6 K 0 a 1 b 2 c 3 d 0 x 0 r 0 s 0 t; norm_num; /-> K : ℕ;  K_ : K < 1024;  a : ℕ;  a_ : 5 ≤ a ∧ a < C.n;  b : ℕ;  b_ : 5 ≤ b ∧ b < C.n;  c : ℕ;  c_ : 5 ≤ c ∧ c < C.n;  d : ℕ;  d_ : 5 ≤ d ∧ d < C.n;  x : ℕ;  x_ : x < 2;  r : ℕ;  r_ : r < 2;  s : ℕ;  s_ : s < 2;  t : ℕ;  t_ : t < 2  ⊢ 4 * (La y d * …) + ee y 4 K * g [(a, x), (b, r), (c, s), (d, t)] K ^ 2 = (4 * La y d + ee y 4 K) * g [(a, x), (b, r), (c, s), (d, t)] K ^ 2 -/ ring
  have b : ∑ K ∈ Finset.range 1024, ∑ x ∈ Ex C.n, ∑ z ∈ Ex C.n, ∑ w ∈ Ex C.n, ∑ v ∈ Ex C.n, g [x,z,w,v] K * s4 C K x z w v = ∑ K ∈ Finset.range 1024, ∑ a ∈ Finset.Ico 5 C.n, ∑ b ∈ Finset.Ico 5 C.n, ∑ c ∈ Finset.Ico 5 C.n, ∑ d ∈ Finset.Ico 5 C.n, ∑ x ∈ Finset.range 2, ∑ r ∈ Finset.range 2, ∑ s ∈ Finset.range 2, ∑ t ∈ Finset.range 2, g [(a,x),(b,r),(c,s),(d,t)] K * s4 C K (a,x) (b,r) (c,s) (d,t) := by
    simp only [sEx']; pl 0 K 0 a 1 b 2 c 3 d; /-> K : ℕ;  K_ : K < 1024;  a : ℕ;  a_ : 5 ≤ a ∧ a < C.n;  b : ℕ;  b_ : 5 ≤ b ∧ b < C.n;  c : ℕ;  c_ : 5 ≤ c ∧ c < C.n;  d : ℕ;  d_ : 5 ≤ d ∧ d < C.n  ⊢ ∑ i ∈ range 2, ∑ j ∈ range 2, ∑ k ∈ range 2, ∑ s ∈ range 2, g [(a, i), (b, j), (c, k), (d, s)] K * s4 C K (a, i) (b, j) (c, k) (d, s) = … -/ rfl
  grw [b, ← a]; rw [Cost4, sum_div, sum_div, ← sum_add_distrib, ← sum_neg_distrib]; sc K; split_ifs with k
  --> K : ℕ;  K_ : K < 1024;  k : pc K 0 + pc K 1 = y  ⊢ (long)
  · have c := sym4 C (fun a b c d => ∑ x ∈ Finset.range 2, ∑ r ∈ Finset.range 2, ∑ s ∈ Finset.range 2, ∑ t ∈ Finset.range 2, g [(a,x),(b,r),(c,s),(d,t)] K^2)
      (by intro a b c d; pl 1 x 0 r 0 s 0 t; /-> a b c d x : ℕ;  x_ : x < 2;  r : ℕ;  r_ : r < 2;  s : ℕ;  s_ : s < 2;  t : ℕ;  t_ : t < 2  ⊢ g [(a, r), (b, x), (c, s), (d, t)] K ^ 2 = g [(b, x), (a, r), (c, s), (d, t)] K ^ 2 -/ exact (congrArg (·^2) (h [] _ x x_ r r_ K K_ _ _)).trans (neg_sq _))
      (by intro a b c d; pl 0 x 1 r 0 s 0 t; /-> a b c d x : ℕ;  x_ : x < 2;  r : ℕ;  r_ : r < 2;  s : ℕ;  s_ : s < 2;  t : ℕ;  t_ : t < 2  ⊢ g [(a, x), (b, s), (c, r), (d, t)] K ^ 2 = g [(a, x), (c, r), (b, s), (d, t)] K ^ 2 -/ exact (congrArg (·^2) (h [_] _ r r_ s s_ K K_ _ _)).trans (neg_sq _))
      (by intro a b c d; pl 0 x 0 r 1 s 0 t; exact (congrArg (·^2) (h [_,_] _ s s_ t t_ K K_ _ _)).trans (neg_sq _)) (by intros; (iterate 4 refine sum_nonneg fun _ _ => ?_); exact sq_nonneg _) K_
    --> c : (∑ a ∈ Ico 5 C.n, ∑ b ∈ Ico 5 C.n, ∑ c ∈ Ico 5 C.n, ∑ d ∈ Ico 5 C.n, om4 y K a b c d * ∑ x ∈ range 2, ∑ r ∈ range 2, ∑ s ∈ range 2, ∑ t ∈ range 2, g [(a, x), (b, r), (c, s), (d, t)] K ^ 2) * 6 ≤ ∑ a ∈ Ico 5 C.n, ∑ b ∈ Ico 5 C.n, ∑ c ∈ Ico 5 C.n, ∑ d ∈ Ico 5 C.n, (4 * La y d + ee y 4 K) * ∑ x ∈ range 2, ∑ r ∈ range 2, ∑ s ∈ range 2, ∑ t ∈ range 2, g [(a, x), (b, r), (c, s), (d, t)] K ^ 2
    --> ⊢ (long)
    have d : -∑ a ∈ Finset.Ico 5 C.n, ∑ b ∈ Finset.Ico 5 C.n, ∑ c ∈ Finset.Ico 5 C.n, ∑ d ∈ Finset.Ico 5 C.n, ∑ x ∈ Finset.range 2, ∑ r ∈ Finset.range 2, ∑ s ∈ Finset.range 2, ∑ t ∈ Finset.range 2, s4 C K (a,x) (b,r) (c,s) (d,t)^2 / om4 y K a b c d ≤ 2 * (∑ a ∈ Finset.Ico 5 C.n, ∑ b ∈ Finset.Ico 5 C.n, ∑ c ∈ Finset.Ico 5 C.n, ∑ d ∈ Finset.Ico 5 C.n, ∑ x ∈ Finset.range 2, ∑ r ∈ Finset.range 2, ∑ s ∈ Finset.range 2, ∑ t ∈ Finset.range 2, g [(a,x),(b,r),(c,s),(d,t)] K * s4 C K (a,x) (b,r) (c,s) (d,t)) + ∑ a ∈ Finset.Ico 5 C.n, ∑ b ∈ Finset.Ico 5 C.n, ∑ c ∈ Finset.Ico 5 C.n, ∑ d ∈ Finset.Ico 5 C.n, ∑ x ∈ Finset.range 2, ∑ r ∈ Finset.range 2, ∑ s ∈ Finset.range 2, ∑ t ∈ Finset.range 2, om4 y K a b c d * g [(a,x),(b,r),(c,s),(d,t)] K^2 := by
      simp only [mul_sum]; mg; sc a b c d x r s t; by_cases i : a < M ∧ b < M
      --> a : ℕ;  a_ : 5 ≤ a ∧ a < C.n;  b : ℕ;  b_ : 5 ≤ b ∧ b < C.n;  c : ℕ;  c_ : 5 ≤ c ∧ c < C.n;  d : ℕ
      --> d_ : 5 ≤ d ∧ d < C.n;  x : ℕ;  x_ : x < 2;  r : ℕ;  r_ : r < 2;  s : ℕ;  s_ : s < 2;  t : ℕ
      --> t_ : t < 2;  i : a < M ∧ b < M
      --> ⊢ -(… / om4 y K a b c d) ≤ 2 * (… * s4 C K (a, x) (b, r) (c, s) (d, t)) + …
      · rw [← mul_assoc]; apply amg
        --> ⊢ 0 < om4 y K a b c d
        have o := o4p (y := y) K_ ⟨a_.1, i.1⟩ ⟨b_.1, i.2⟩
        --> o : 24 ≤ o4 y K (bn y a) (bn y b)
        rw [om4, if_pos i]; split_ifs with j
        --> j : c < M ∧ d < M
        --> ⊢ 0 < w4 y K (bn y a) (bn y b) (bn y c) (bn y d) * e4 y K (bn y a) (bn y b) (bn y c) (bn y d) / W4 y K (bn y a) (bn y b) (bn y c) (bn y d)
        · refine div_pos (mul_pos (w4p ..) ?_) (W4p ..); rw [o4, lm_eq, lo_eq] at o; unfold e4; /-> o : 24 ≤ ee y 4 K + lb y (bn y a) + lb y (bn y b) + -54 + -31  ⊢ 0 < ee y 4 K + lb y (bn y a) + lb y (bn y b) + lb y (bn y c) + lb y (bn y d) -/ linarith [((lbL y c_.1).2.1 j.1).1, ((lbL y d_.1).2.1 j.2).1]
        --> j : ¬(c < M ∧ d < M)  ⊢ 0 < o4 y K (bn y a) (bn y b) / 3
        · linarith
      --> a : ℕ;  a_ : 5 ≤ a ∧ a < C.n;  b : ℕ;  b_ : 5 ≤ b ∧ b < C.n;  c : ℕ;  c_ : 5 ≤ c ∧ c < C.n;  d : ℕ
      --> d_ : 5 ≤ d ∧ d < C.n;  x : ℕ;  x_ : x < 2;  r : ℕ;  r_ : r < 2;  s : ℕ;  s_ : s < 2;  t : ℕ
      --> t_ : t < 2;  i : ¬(a < M ∧ b < M)
      --> ⊢ -(… / om4 y K a b c d) ≤ 2 * (… * s4 C K (a, x) (b, r) (c, s) (d, t)) + …
      · have this (K) : Ph y [(a,x),(b,r)] K = 0 := by simp only [Ph]; /-> ⊢ (if a < M then if b < M then t2 y x r K a b else 0 else 0) = 0 -/ split_ifs <;> first | rfl | omega
        simp (disch := bd) only [s4, Ff_In, P2, this, om4, if_neg i]; /-> ⊢ -((∑ x ∈ range 25, C.Γ x 0 c d * (ps s t K x * 0)) ^ 2 / 0) ≤ 2 * (… * ∑ x ∈ range 25, C.Γ x 0 c d * (ps s t K x * 0)) + 0 * … -/ simp
    simp only [mul_sum] at c; linarith [blk4_le C K_]
  --> K : ℕ;  K_ : K < 1024;  k : ¬pc K 0 + pc K 1 = y
  --> ⊢ -0 ≤ (∑ a ∈ Ico 5 C.n, ∑ b ∈ Ico 5 C.n, ∑ c ∈ Ico 5 C.n, ∑ d ∈ Ico 5 C.n, ∑ x ∈ range 2, ∑ r ∈ range 2, ∑ s ∈ range 2, ∑ t ∈ range 2, g [(a, x), (b, r), (c, s), (d, t)] K * s4 C K (a, x) (b, r) (c, s) (d, t)) / 2 + (∑ a ∈ Ico 5 C.n, ∑ b ∈ Ico 5 C.n, ∑ c ∈ Ico 5 C.n, ∑ d ∈ Ico 5 C.n, ∑ x ∈ range 2, ∑ r ∈ range 2, ∑ s ∈ range 2, ∑ t ∈ range 2, (4 * La y d + ee y 4 K) * g [(a, x), (b, r), (c, s), (d, t)] K ^ 2) / 24
  · have this (a b c d x r s t) (_ : x < 2 ∧ r < 2 ∧ s < 2 ∧ t < 2) : g [(a,x),(b,r),(c,s),(d,t)] K = 0 := (u _ (by simp only [List.forall_mem_cons]; simp; omega) K K_).resolve_left (by rw [ok1]; simp; /-> a b c d x r s t : ℕ;  x✝ : x < 2 ∧ r < 2 ∧ s < 2 ∧ t < 2  ⊢ pc K 0 + pc K 1 = y → ¬pc K 1 + (x + (r + (s + t))) = (y + 4) / 2 -/ omega)
    rw [neg_zero]; /-> ⊢ 0 ≤ (∑ a ∈ Ico 5 C.n, ∑ b ∈ Ico 5 C.n, ∑ c ∈ Ico 5 C.n, ∑ d ∈ Ico 5 C.n, ∑ x ∈ range 2, ∑ r ∈ range 2, ∑ s ∈ range 2, ∑ t ∈ range 2, g [(a, x), (b, r), (c, s), (d, t)] K * s4 C K (a, x) (b, r) (c, s) (d, t)) / 2 + (∑ a ∈ Ico 5 C.n, ∑ b ∈ Ico 5 C.n, ∑ c ∈ Ico 5 C.n, ∑ d ∈ Ico 5 C.n, ∑ x ∈ range 2, ∑ r ∈ range 2, ∑ s ∈ range 2, ∑ t ∈ range 2, (4 * La y d + ee y 4 K) * g [(a, x), (b, r), (c, s), (d, t)] K ^ 2) / 24 -/ refine add_nonneg (div_nonneg ?_ (by norm_num)) (div_nonneg ?_ (by norm_num)) <;> sc a b c d x r s t <;> rw [this _ _ _ _ _ _ _ _ (by omega)] <;> simp
end MB
end
end

-- Module MF
section
noncomputable section
namespace MB
open Finset Numerics
set_option maxHeartbeats 600000
variable {y : ℕ} [Fa y] (C : Ctx y)
def Good (y : ℕ) (f : St) := Ant f ∧ Sup y f
lemma Good.add {f g} (h : Good y f) (k : Good y g) : Good y (f + g) := by
  refine ⟨fun l m s a t b K c u v => ?_, fun l a K b => ?_⟩
  --> l m : List (ℕ × ℕ);  s : ℕ;  a : s < 2;  t : ℕ;  b : t < 2;  K : ℕ;  c : K < 1024;  u v : ℕ
  --> ⊢ (f + g) (l ++ (v, t) :: (u, s) :: m) K = -(f + g) (l ++ (u, s) :: (v, t) :: m) K
  · simp only [Pi.add_apply]; rw [h.1 l m s a t b K c u v, k.1 l m s a t b K c u v]; /-> ⊢ -f (l ++ (u, s) :: (v, t) :: m) K + -g (l ++ (u, s) :: (v, t) :: m) K = -(f (l ++ (u, s) :: (v, t) :: m) K + g (l ++ (u, s) :: (v, t) :: m) K) -/ ring
  --> l : List (ℕ × ℕ);  a : ∀ x ∈ l, x.2 < 2;  K : ℕ;  b : K < 1024
  --> ⊢ ok y K l.length (List.map Prod.snd l).sum = 1 ∨ (f + g) l K = 0
  · rcases h.2 l a K b with e | e; exact .inl e; /-> e : f l K = 0 -/ exact (k.2 l a K b).imp id fun z => by simp [e, z]
lemma Good.smul {f} (h : Good y f) (c : ℝ) : Good y (c • f) := by
  refine ⟨fun l m s a t b K c u v => ?_, fun l a K b => (h.2 l a K b).imp id fun z => by simp [z]⟩
  --> l m : List (ℕ × ℕ);  s : ℕ;  a : s < 2;  t : ℕ;  b : t < 2;  K : ℕ;  c : K < 1024;  u v : ℕ
  --> ⊢ (c✝ • f) (l ++ (v, t) :: (u, s) :: m) K = -(c✝ • f) (l ++ (u, s) :: (v, t) :: m) K
  simp only [Pi.smul_apply]; /-> ⊢ c✝ • f (l ++ (v, t) :: (u, s) :: m) K = -(c✝ • f (l ++ (u, s) :: (v, t) :: m) K) -/ rw [h.1 l m s a t b K c u v, smul_neg]
lemma Good.inn {f} (h : Good y f) : Good y (In (f [])) := by
  refine ⟨fun l m s a t b K c u v => ?_, fun l a K b => ?_⟩
  --> l m : List (ℕ × ℕ);  s : ℕ;  a : s < 2;  t : ℕ;  b : t < 2;  K : ℕ;  c : K < 1024;  u v : ℕ
  --> ⊢ In (f []) (l ++ (v, t) :: (u, s) :: m) K = -In (f []) (l ++ (u, s) :: (v, t) :: m) K
  · cases l <;> simp [In]
  --> l : List (ℕ × ℕ);  a : ∀ x ∈ l, x.2 < 2;  K : ℕ;  b : K < 1024
  --> ⊢ ok y K l.length (List.map Prod.snd l).sum = 1 ∨ In (f []) l K = 0
  · cases l; /-> a : ∀ x ∈ [], x.2 < 2  ⊢ ok y K [].length (List.map Prod.snd []).sum = 1 ∨ In (f []) [] K = 0 -/ exacts [h.2 [] a K b, .inr rfl]
lemma Bk_p (k g) (h : k < 6) : 0 ≤ Bk C k g := by
  rw [← SL_0 C.n k]; refine SL_le fun l _ _ => ?_; sc K
  --> l : List (ℕ × ℕ);  x✝¹ : l.length = k;  x✝ : ∀ x ∈ l, x.2 < 2;  K : ℕ;  K_ : K < 1024
  --> ⊢ 0 ≤ (↑k + 1) * hP C g l K + ee y (k + 1) K * ∑ x ∈ Ex C.n, g (l ++ [x]) K ^ 2
  have a := mul_le_mul_of_nonneg_left (hP_ge C g l K) (show (0:ℝ) ≤ k+1 by positivity)
  --> a : (↑k + 1) * (lmin * ∑ x ∈ Ex C.n, g (l ++ [x]) K ^ 2) ≤ (↑k + 1) * hP C g l K
  have c : 0 ≤ ∑ x ∈ Ex C.n, g (l ++ [x]) K^2 := by positivity
  have b := mul_le_mul_of_nonneg_right (ee1 y (k+1) K (by omega)) c
  --> b : 1 * ∑ x ∈ Ex C.n, g (l ++ [x]) K ^ 2 ≤ (ee y (k + 1) K + ↑(k + 1) * lmin) * ∑ x ∈ Ex C.n, g (l ++ [x]) K ^ 2
  push_cast at b; /-> b : 1 * ∑ x ∈ Ex C.n, g (l ++ [x]) K ^ 2 ≤ (ee y (k + 1) K + (↑k + 1) * lmin) * ∑ x ∈ Ex C.n, g (l ++ [x]) K ^ 2 -/ linarith
def DD (g : St) := Dg1 C g + Dg2 C g/2
lemma DD_le {g} (h : Good y g) (z : ∀ K, g [] K = 0) : DD C g ≤ Q C g g ∧ 0 ≤ Q C g g := by
  have a : Dg2 C g ≤ Bk C 1 g := Dg2_le C (h.1.as [])
  unfold DD; /-> ⊢ Dg1 C g + Dg2 C g / 2 ≤ Q C g g ∧ 0 ≤ Q C g g -/ constructor <;> linarith [coer C h.1 h.2 z, Dg1_le C g, Bk_p C 0 g (by omega), Bk_p C 1 g (by omega), Bk_p C 2 g (by omega), Bk_p C 3 g (by omega)]
def Fine := |e2 C 0| ≤ 1e-9 ∧ |e2 C 1| ≤ 1e-9 ∧ |15*10^25*B3 C (d3 C)| ≤ 1e-9
lemma Sm.ex {f : Ctx y → ℝ} (h : Sm f) : ∃ e > 0, ∀ C : Ctx y, C.ε ≤ e → |f C| ≤ 1e-9 := by
  obtain ⟨B, h⟩ := h; obtain ⟨e, p, q⟩ := exists_pos_mul_lt (show (0:ℝ) < 1e-9 by norm_num) |B|
  --> B : ℝ;  h : ∀ (C : Ctx y), |f C| ≤ B * C.ε;  e : ℝ;  p : 0 < e;  q : |B| * e < 1e-9
  exact ⟨e, p, fun C k => ((h C).trans (mul_le_mul (le_abs_self B) k C.e0 (abs_nonneg B))).trans q.le⟩
lemma fine (y) [Fa y] : ∃ e > 0, ∀ C : Ctx y, C.ε ≤ e → Fine C := by
  obtain ⟨a, a0, A⟩ := (e2_sm (y := y) 0).ex; obtain ⟨b, b0, B⟩ := (e2_sm (y := y) 1).ex; obtain ⟨c, c0, D⟩ := (Sm.mul (15*10^25) (d3_sm (y := y))).ex
  --> a : ℝ;  a0 : a > 0;  A : ∀ (C : Ctx y), C.ε ≤ a → |e2 C 0| ≤ 1e-9;  b : ℝ;  b0 : b > 0
  --> B : ∀ (C : Ctx y), C.ε ≤ b → |e2 C 1| ≤ 1e-9;  c : ℝ;  c0 : c > 0
  --> D : ∀ (C : Ctx y), C.ε ≤ c → |15 * 10 ^ 25 * B3 C (d3 C)| ≤ 1e-9
  refine ⟨min a (min b c), by positivity, fun C h => ?_⟩; simp only [le_min_iff] at h; /-> C : Ctx y;  h : C.ε ≤ a ∧ C.ε ≤ b ∧ C.ε ≤ c -/ exact ⟨A C h.1, B C h.2.1, D C h.2.2⟩
lemma low1 (S : Sy y) (e : Fine C) {g} (h : Good y g) (z : ∀ K, g [] K = 0) : Low y ≤ Q C (Ph y) (Ph y) + 2 * Q C g (Ph y) + Q C g g - par y 1 * DD C g := by
  have a : As g := h.1.as []
  have l : Low y = En01 y + Sec2 y 0 - Cost1 y - Cost3 y - Cost4 y - 1e-8 := by unfold Low; /-> ⊢ … = En01 y + Sec2 y 0 - Cost1 y - Cost3 y - Cost4 y - 1e-8 -/ norm_num
  rw [l, Q_PP, Q_Ph C h.1, DD]; simp only [z, zero_mul, sum_const_zero]
  linarith [coer C h.1 h.2 z, sec1 C g, Dg1_le C g, sec2 C a, sec3 C S h.1 h.2, sec4 C h.1 h.2, (abs_le.1 e.1).2, (abs_le.1 e.2.2).2]
lemma low2 (S : Sy y) (e : Fine C) {g} (h : Good y g) (z : ∀ K, g [] K = 0) (c : ℝ) : c^2 * Low y ≤ c^2 * Q C (Ph y) (Ph y) + 2 * c * Q C g (Ph y) + Q C g g - par y 1 * DD C g := by
  by_cases k : c = 0
  --> k : c = 0
  · subst k; obtain ⟨a, b⟩ := DD_le C h z; /-> a : DD C g ≤ Q C g g;  b : 0 ≤ Q C g g  ⊢ 0 ^ 2 * Low y ≤ 0 ^ 2 * Q C (Ph y) (Ph y) + 2 * 0 * Q C g (Ph y) + Q C g g - par y 1 * DD C g -/ nlinarith [mul_le_mul_of_nonneg_left a (pp0 y 1 (by omega)).le, mul_le_mul_of_nonneg_right (p9 y).2.2.1 b]
  --> k : ¬c = 0
  have a := mul_le_mul_of_nonneg_left (low1 C S e (h.smul c⁻¹) (by simp [z])) (sq_nonneg c)
  --> a : c ^ 2 * Low y ≤ c ^ 2 * (Q C (Ph y) (Ph y) + 2 * Q C (c⁻¹ • g) (Ph y) + Q C (c⁻¹ • g) (c⁻¹ • g) - par y 1 * DD C (c⁻¹ • g))
  have b : DD C (c⁻¹ • g) = c⁻¹^2 * DD C g := by
    simp only [DD, Dg1, Dg2, Pi.smul_apply, smul_eq_mul, mul_pow, mul_left_comm _ (c⁻¹^2), ← mul_sum]; ring
  have d : Q C (c⁻¹ • g) (Ph y) = c⁻¹ * Q C g (Ph y) := by
    have := Q_l C (c⁻¹-1) g g (Ph y); rw [sub_smul, one_smul, sub_add_cancel] at this; /-> this : Q C (c⁻¹ • g) (Ph y) = (c⁻¹ - 1) * Q C g (Ph y) + Q C g (Ph y) -/ linarith
  rw [b, d, Q_m] at a; refine a.trans_eq ?_; /-> a : c ^ 2 * Low y ≤ c ^ 2 * (Q C (Ph y) (Ph y) + 2 * (c⁻¹ * Q C g (Ph y)) + c⁻¹ ^ 2 * Q C g g - par y 1 * (c⁻¹ ^ 2 * DD C g))  ⊢ c ^ 2 * (Q C (Ph y) (Ph y) + 2 * (c⁻¹ * Q C g (Ph y)) + c⁻¹ ^ 2 * Q C g g - par y 1 * (c⁻¹ ^ 2 * DD C g)) = … -/ field_simp
def Cls (y c : ℕ) (v : ℕ → ℝ) := (∀ K : ℕ, K < 1024 → bad y c K = 0 ∨ v K = 0) ∧ v 159 + (-1)^(c/4) * v 111 = 0
lemma MQ_r (T : Ar) (a b v : ℕ → ℝ) : MQ (fun A B => T A B + a A * b B) v v = MQ T v v + (∑ A ∈ Finset.range 1024, v A * a A) * ∑ A ∈ Finset.range 1024, v A * b A := by
  rw [sum_mul_sum]; unfold MQ; mg; sc A B; /-> A : ℕ;  A_ : A < 1024;  B : ℕ;  B_ : B < 1024  ⊢ v A * (T A B + a A * b B) * v B = v A * T A B * v B + v A * a A * (v B * b B) -/ ring
lemma Fin_p {c v} (c_ : c < 8) (h : Cls y c v) : 0 ≤ MQ (Fin0 y c) v v := by
  have a : 0 ≤ MQ (FinM y c) v v := (Fa.F y).2.2.2.2.2.2.2.2.2.2.2.2.2.2.2.2.1 c c_ y Fa.y3 v
  have b : MQ (FinM y c) v v = MQ (fun A B => Fin0 y c A B + (1000 * pen y c A) * pen y c B) v v := by
    unfold MQ; sc A B; rcases h.1 A A_ with p | p; rcases h.1 B B_ with q | q
    --> A : ℕ;  A_ : A < 1024;  B : ℕ;  B_ : B < 1024;  p : bad y c A = 0;  q : bad y c B = 0
    --> ⊢ v A * FinM y c A B * v B = v A * (fun A B => Fin0 y c A B + 1000 * pen y c A * pen y c B) A B * v B
    rw [FinM, if_pos ⟨p, q⟩]; simp only [q, mul_zero]; /-> A : ℕ;  A_ : A < 1024;  B : ℕ;  B_ : B < 1024;  p : v A = 0  ⊢ v A * FinM y c A B * v B = v A * (fun A B => Fin0 y c A B + 1000 * pen y c A * pen y c B) A B * v B -/ simp only [p, zero_mul]
  have d : ∑ A ∈ Finset.range 1024, v A * pen y c A = 0 := by
    simp only [pen, mul_add, sum_add_distrib, mul_ite, mul_zero, sum_ite_eq', mem_range]; norm_num; /-> ⊢ v 159 + v 111 * (-1) ^ (c / 4) = 0 -/ linarith [h.2]
  rwa [b, MQ_r, d, mul_zero, add_zero] at a
lemma MQ_x (T : Ar) (v t : ℕ → ℝ) (c : ℝ) : MQ T (fun A => v A - c * t A) (fun A => v A - c * t A) = MQ T v v - c * (∑ A ∈ Finset.range 1024, v A * ∑ B ∈ Finset.range 1024, (T A B + T B A) * t B) + c^2 * MQ T t t := by
  have : (∑ A ∈ Finset.range 1024, v A * ∑ B ∈ Finset.range 1024, (T A B + T B A) * t B) = MQ T v t + MQ T t v := by
    unfold MQ; rw [sum_comm (f := fun A B => t A * T A B * v B)]; simp only [mul_sum]; mg; sc A B; /-> A : ℕ;  A_ : A < 1024;  B : ℕ;  B_ : B < 1024  ⊢ v A * ((T A B + T B A) * t B) = v A * T A B * t B + t B * T B A * v A -/ ring
  rw [this]; unfold MQ; mg; simp only [mul_sum]; mg; sc A B; /-> A : ℕ;  A_ : A < 1024;  B : ℕ;  B_ : B < 1024  ⊢ (v A - c * t A) * T A B * (v B - c * t B) = v A * T A B * v B - c * (v A * T A B * t B + t A * T A B * v B) + c ^ 2 * (t A * T A B * t B) -/ ring
lemma lower (S : Sy y) (e : Fine C) {f c} (h : Good y f) (c_ : c < 8) (k : Cls y c (f [])) : 0 ≤ Q C f f := by
  have P := Fin_p c_ k; unfold Fin0 at P
  --> P : 0 ≤ MQ (fun A B => if gcase y c = 0 then AF y 1 A B else AF y (par y 1) A B + AFp y A * tp y B + AFc y * tp y A * tp y B) (f []) (f [])
  have sp : ∀ f, Good y f → ∃ g, Good y g ∧ (∀ K, g [] K = 0) ∧ In (f []) + g = f := fun f h => ⟨_, h.add (h.inn.smul (-1)), by simp [In], by module⟩
  by_cases G : gcase y c = 0
  --> G : gcase y c = 0
  · simp only [if_pos G] at P; obtain ⟨g, a, z, E⟩ := sp f h
    --> P : 0 ≤ MQ (fun A B => AF y 1 A B) (f []) (f []);  g : St;  a : Good y g;  z : ∀ (K : ℕ), g [] K = 0
    --> E : In (f []) + g = f
    have q := Q_a C (In (f [])) g; rw [E] at q; have d := (DD_le C a z).1; unfold DD at d
    --> q : Q C f f = Q C (In (f [])) (In (f [])) + 2 * Q C g (In (f [])) + Q C g g
    --> d : Dg1 C g + Dg2 C g / 2 ≤ Q C g g
    linarith [share C a.1 z (f []) one_pos, show 0 ≤ MQ (AF y 1) (f []) (f []) from P]
  --> G : ¬gcase y c = 0
  simp only [if_neg G] at P; rw [MQ_r, MQ_r] at P
  --> P : 0 ≤ MQ (AF y (par y 1)) (f []) (f []) + (∑ A ∈ range 1024, f [] A * AFp y A) * ∑ A ∈ range 1024, f [] A * tp y A + (∑ A ∈ range 1024, f [] A * (AFc y * tp y A)) * ∑ A ∈ range 1024, f [] A * tp y A
  obtain ⟨α, A⟩ : ∃ α, ∑ A ∈ Finset.range 1024, f [] A * tp y A = α := ⟨_, rfl⟩
  have H := h.add (Good.smul (f := Ph y) ⟨Ph_ant, Ph_sup⟩ (-α))
  --> H : Good y (f + -α • Ph y)
  obtain ⟨g, a, z, E⟩ := sp _ H
  --> g : St;  a : Good y g;  z : ∀ (K : ℕ), g [] K = 0;  E : In ((f + -α • Ph y) []) + g = f + -α • Ph y
  have X := MQ_x (AF y (par y 1)) (f []) (tp y) α
  --> X : (MQ (AF y (par y 1)) (fun A => f [] A - α * tp y A) fun A => f [] A - α * tp y A) = MQ (AF y (par y 1)) (f []) (f []) - α * ∑ A ∈ range 1024, f [] A * ∑ B ∈ range 1024, (AF y (par y 1) A B + AF y (par y 1) B A) * tp y B + α ^ 2 * MQ (AF y (par y 1)) (tp y) (tp y)
  have pe : (f + -α • Ph y) [] = fun A => f [] A - α * tp y A := by ext; simp [Ph]; /-> ⊢ f [] x✝ + -(α * tp y x✝) = f [] x✝ - α * tp y x✝ -/ ring
  have I := H.inn.1; rw [pe] at E I
  --> E : (In fun A => f [] A - α * tp y A) + g = f + -α • Ph y;  I : Ant (In fun A => f [] A - α * tp y A)
  have R := Q_Ph C I; simp only [In, zero_mul, sum_const_zero, zero_div, add_zero, sub_mul, sum_sub_distrib, mul_assoc, ← mul_sum] at R
  --> R : Q C (In fun A => f [] A - α * tp y A) (Ph y) = ∑ x ∈ range 1024, f [] x * Res0 y x - α * ∑ i ∈ range 1024, tp y i * Res0 y i
  generalize (fun A => f [] A - α * tp y A) = p at E X R
  --> p : ℕ → ℝ;  E : In p + g = f + -α • Ph y;  X : MQ (AF y (par y 1)) p p = …
  --> R : Q C (In p) (Ph y) = ∑ x ∈ range 1024, f [] x * Res0 y x - α * ∑ i ∈ range 1024, tp y i * Res0 y i
  have F : f = α • Ph y + ((1:ℝ) • In p + g) := by rw [one_smul, E]; /-> ⊢ f = α • Ph y + (f + -α • Ph y) -/ module
  have q : Q C f f = α^2 * Q C (Ph y) (Ph y) + 2*α*(Q C (In p) (Ph y) + Q C g (Ph y)) + Q C (In p + g) (In p + g) := by
    rw [F, Q_l, Q_s C (Ph y), Q_l, Q_s C _ (α • _ + _), Q_l C α, Q_s C (Ph y) (_ + _), Q_l C 1 _ _ (Ph y), one_smul]; /-> ⊢ α * (α * Q C (Ph y) (Ph y) + (1 * Q C (In p) (Ph y) + Q C g (Ph y))) + (α * (1 * Q C (In p) (Ph y) + Q C g (Ph y)) + Q C (In p + g) (In p + g)) = … -/ ring
  have u : ∑ A ∈ Finset.range 1024, f [] A * (AFc y * tp y A) = AFc y * α := by rw [← A, mul_sum]; sc A; /-> A : ℕ;  A_ : A < 1024  ⊢ f [] A * (AFc y * tp y A) = AFc y * (f [] A * tp y A) -/ ring
  have w : ∑ A ∈ Finset.range 1024, f [] A * AFp y A = 2 * (∑ A ∈ Finset.range 1024, f [] A * Res0 y A) - ∑ A ∈ Finset.range 1024, f [] A * ∑ B ∈ Finset.range 1024, (AF y (par y 1) A B + AF y (par y 1) B A) * tp y B := by
    rw [mul_sum, ← sum_sub_distrib]; sc A; rw [AFp]; /-> A : ℕ;  A_ : A < 1024  ⊢ f [] A * (2 * Res0 y A - …) = 2 * (f [] A * Res0 y A) - f [] A * ∑ B ∈ range 1024, (AF y (par y 1) A B + AF y (par y 1) B A) * tp y B -/ ring
  have x : AFc y = Low y - 2 * (∑ A ∈ Finset.range 1024, tp y A * Res0 y A) + MQ (AF y (par y 1)) (tp y) (tp y) := by rw [AFc, MQ]
  rw [u, w, A, x] at P; rw [q, Q_a, R]; have l := low2 C S e a z α; unfold DD at l
  --> P : 0 ≤ MQ (AF y (par y 1)) (f []) (f []) + (2 * ∑ A ∈ range 1024, f [] A * Res0 y A - ∑ A ∈ range 1024, f [] A * ∑ B ∈ range 1024, (AF y (par y 1) A B + AF y (par y 1) B A) * tp y B) * α + (Low y - 2 * ∑ A ∈ range 1024, tp y A * Res0 y A + MQ (AF y (par y 1)) (tp y) (tp y)) * α * α
  --> l : α ^ 2 * Low y ≤ α ^ 2 * Q C (Ph y) (Ph y) + 2 * α * Q C g (Ph y) + Q C g g - par y 1 * (Dg1 C g + Dg2 C g / 2)
  --> ⊢ 0 ≤ α ^ 2 * Q C (Ph y) (Ph y) + 2 * α * (∑ x ∈ range 1024, f [] x * Res0 y x - α * ∑ i ∈ range 1024, tp y i * Res0 y i + Q C g (Ph y)) + (Q C (In p) (In p) + 2 * Q C g (In p) + Q C g g)
  linarith [share C a.1 z p (pp0 y 1 (by omega))]
def NN (n : ℕ) (f : St) := ∑ k ∈ range 7, SL n k (fun l => ∑ K ∈ Finset.range 1024, f l K^2) / k.factorial
lemma upper2 (e : Fine C) : ∃ f, Good y f ∧ 0 < NN C.n f ∧ Q C f f ≤ Up y * NN C.n f := by
  have n : 1 ≤ NN C.n (Ph y + GU C) := by
    refine le_trans ?_ (single_le_sum (a := 0) (fun k _ => div_nonneg ((SL_0 C.n k).ge.trans (SL_le fun _ _ _ => by positivity)) (by positivity)) (by simp))
    --> ⊢ 1 ≤ (SL C.n 0 fun l => ∑ K ∈ range 1024, (Ph y + GU C) l K ^ 2) / ↑(Nat.factorial 0)
    have := (Fa.F y).2.2.2.2.2.1 y Fa.y3
    --> this : 1 ≤ ∑ K ∈ range 1024, tp y K * tp y K
    simpa [SL, GU_z C (l := []) (by simp), Ph, pow_two] using this
  refine ⟨Ph y + GU C, Good.add ⟨Ph_ant, Ph_sup⟩ ⟨GU_ant C, GU_sup C⟩, by linarith, le_trans ?_ (le_mul_of_one_le_right ((Fa.F y).2.2.2.2.2.2.2.2.2.2.2.2.2.2.2.2.2.1 y Fa.y3) n)⟩
  --> ⊢ Q C (Ph y + GU C) (Ph y + GU C) ≤ Up y
  have l : Up y = En01 y + Sec2 y 1 + 1e-8 := by unfold Up; /-> ⊢ En01 y + Sec2 y 1 + 1e-8 = En01 y + Sec2 y 1 + 1e-8 -/ norm_num
  linarith [upper C, (abs_le.1 e.2.1).2]
end MB
end
end

-- Module D1
section
noncomputable section
namespace FK
open Finset MB
open Numerics hiding Gf sq
set_option maxHeartbeats 400000
abbrev Lt := ℕ × ℕ
abbrev LF := List Lt → ℝ
def AS (F : LF) := ∀ l m a b, F (l++a::b::m) = -F (l++b::a::m)
def ltr (i : ℕ) : Lt := (i/2, i%2)
def bts (K : ℕ) : ℕ → List Lt | 0 => [] | m+1 => bts K m ++ if bit K m = 0 then [] else [ltr m]
variable {F : LF} {f : St}
lemma AS.mv (h : AS F) (a r l m) : F (l++(r++a::m)) = (-1)^r.length * F (l++a::(r++m)) := by
  induction r generalizing l with
  --> ⊢ F (l ++ ([] ++ a :: m)) = (-1) ^ [].length * F (l ++ a :: ([] ++ m))
  | nil => simp
  --> b : Lt;  ih : ∀ (l : List Lt), F (l ++ (r ++ a :: m)) = (-1) ^ r.length * F (l ++ a :: (r ++ m))
  --> ⊢ F (l ++ (b :: r ++ a :: m)) = (-1) ^ (b :: r).length * F (l ++ a :: (b :: r ++ m))
  | cons b r ih => have := ih (l++[b]); simp only [List.append_assoc, List.cons_append, List.nil_append] at this ⊢; rw [this, h, List.length_cons]; /-> this : F (l ++ b :: (r ++ a :: m)) = (-1) ^ r.length * F (l ++ b :: a :: (r ++ m))  ⊢ (-1) ^ r.length * -F (l ++ a :: b :: (r ++ m)) = (-1) ^ (r.length + 1) * F (l ++ a :: b :: (r ++ m)) -/ ring
lemma AS.z (h : AS F) (l a m) : F (l++a::a::m) = 0 := by linarith [h l m a a]
lemma AS.c (h : AS F) (x) : AS fun l => F (x::l) := fun l => h (x::l)
lemma b01 (K i) : bit K i = 0 ∨ bit K i = 1 := Nat.mod_two_eq_zero_or_one _
lemma bts_s (w : Lt → ℕ) (K m) : ((bts K m).map w).sum = ∑ i ∈ range m, bit K i * w (ltr i) := by
  induction m with
  --> ⊢ (List.map w (bts K 0)).sum = ∑ i ∈ range 0, bit K i * w (ltr i)
  | zero => rfl
  --> ih : (List.map w (bts K m)).sum = ∑ i ∈ range m, bit K i * w (ltr i)
  --> ⊢ (List.map w (bts K (m + 1))).sum = ∑ i ∈ range (m + 1), bit K i * w (ltr i)
  | succ m ih => rcases b01 K m with h | h <;> simp [bts, sum_range_succ, ih, h]
lemma bts_ok (y K) (l : List Lt) : ok y K l.length (l.map Prod.snd).sum = 1 ↔ (l++bts K 10).length = y+4 ∧ ((l++bts K 10).map Prod.snd).sum = (y+4)/2 := by
  have a := bts_s (fun _ => 1) K 10
  --> a : (List.map (fun x => 1) (bts K 10)).sum = ∑ i ∈ range 10, bit K i * 1
  have b := bts_s Prod.snd K 10
  --> b : (List.map Prod.snd (bts K 10)).sum = ∑ i ∈ range 10, bit K i * (ltr i).2
  simp [sum_range_succ, ltr] at a b
  --> a : (bts K 10).length = bit K 0 + bit K 1 + bit K 2 + bit K 3 + bit K 4 + bit K 5 + bit K 6 + bit K 7 + bit K 8 + bit K 9
  --> b : (List.map Prod.snd (bts K 10)).sum = bit K 1 + bit K 3 + bit K 5 + bit K 7 + bit K 9
  simp [ok1, pc, sum_range_succ, a, b]; omega
lemma AS.ca (h : AS F) (l K) {p s} (hp : p < 5) (hs : s < 2) : ca K (2*p+s) * F (l++bts (fl K (2*p+s)) 10) = F (l++(p,s)::bts K 10) := by
  rw [show (p,s) = ltr (2*p+s) by unfold ltr; /-> ⊢ (p, s) = ((2 * p + s) / 2, (2 * p + s) % 2) -/ congr 1 <;> omega]
  --> ⊢ Numerics.ca K (2 * p + s) * F (l ++ bts (fl K (2 * p + s)) 10) = F (l ++ ltr (2 * p + s) :: bts K 10)
  have hi : 2*p+s < 10 := by omega
  generalize 2*p+s = i at *
  --> i : ℕ;  hi : i < 10  ⊢ Numerics.ca K i * F (l ++ bts (fl K i) 10) = F (l ++ ltr i :: bts K 10)
  have H : ∀ m ≤ 10, ∀ r, F (l++ltr i::(bts K m++r)) = if m ≤ i then (-1)^(∑ j ∈ range m, bit K j) * F (l++(bts (fl K i) m++ltr i::r)) else Numerics.ca K i * F (l++(bts (fl K i) m++r)) := by
    intro m; induction m with
    --> ⊢ 0 ≤ 10 → ∀ (r : List Lt), F (l ++ ltr i :: (bts K 0 ++ r)) = if 0 ≤ i then ((-1) ^ ∑ j ∈ range 0, bit K j) * F (l ++ (bts (fl K i) 0 ++ ltr i :: r)) else Numerics.ca K i * F (l ++ (bts (fl K i) 0 ++ r))
    | zero => simp [bts]
    | succ m ih =>
      --> m : ℕ
      --> ih : m ≤ 10 → ∀ (r : List Lt), F (l ++ ltr i :: (bts K m ++ r)) = if m ≤ i then ((-1) ^ ∑ j ∈ range m, bit K j) * F (l ++ (bts (fl K i) m ++ ltr i :: r)) else Numerics.ca K i * F (l ++ (bts (fl K i) m ++ r))
      --> ⊢ m + 1 ≤ 10 → ∀ (r : List Lt), F (l ++ ltr i :: (bts K (m + 1) ++ r)) = if m + 1 ≤ i then ((-1) ^ ∑ j ∈ range (m + 1), bit K j) * F (l ++ (bts (fl K i) (m + 1) ++ ltr i :: r)) else Numerics.ca K i * F (l ++ (bts (fl K i) (m + 1) ++ r))
      intro hm r
      --> hm : m + 1 ≤ 10;  r : List Lt
      have b : bit (fl K i) m = if m = i then 1 - bit K m else bit K m := by have := @bit_fl K i m hi hm; /-> this : bit (fl K i) m = if m = i then 1 - bit K i else bit K m -/ grind
      simp only [bts, List.append_assoc, ih (by omega), b, sum_range_succ]
      rcases lt_trichotomy m i with c | rfl | c
      --> c : m < i  ⊢ (long)
      · simp only [c.le, c.ne, show m+1 ≤ i from c, if_true, if_false]
        --> ⊢ ((-1) ^ ∑ j ∈ range m, bit K j) * F (l ++ (bts (fl K i) m ++ ltr i :: ((if bit K m = 0 then [] else [ltr m]) ++ r))) = (-1) ^ (∑ j ∈ range m, bit K j + bit K m) * F (l ++ (bts (fl K i) m ++ ((if bit K m = 0 then [] else [ltr m]) ++ ltr i :: r)))
        rcases b01 K m with e | e <;> simp [e]
        --> e : bit K m = 1
        --> ⊢ ((-1) ^ ∑ j ∈ range m, bit K j) * F (l ++ (bts (fl K i) m ++ ltr i :: ltr m :: r)) = (-1) ^ (∑ j ∈ range m, bit K j + 1) * F (l ++ (bts (fl K i) m ++ ltr m :: ltr i :: r))
        rw [← List.append_assoc, h, List.append_assoc]; /-> ⊢ ((-1) ^ ∑ j ∈ range m, bit K j) * -… = (-1) ^ (∑ j ∈ range m, bit K j + 1) * F (l ++ (bts (fl K i) m ++ ltr m :: ltr i :: r)) -/ ring
      --> hi : m < 10
      --> ih : m ≤ 10 → ∀ (r : List Lt), F (l ++ ltr m :: (bts K m ++ r)) = if m ≤ m then ((-1) ^ ∑ j ∈ range m, bit K j) * F (l ++ (bts (fl K m) m ++ ltr m :: r)) else Numerics.ca K m * F (l ++ (bts (fl K m) m ++ r))
      --> b : bit (fl K m) m = if m = m then 1 - bit K m else bit K m  ⊢ (long)
      · rcases b01 K m with e | e <;> simp [e, Numerics.ca, cz]
        --> e : bit K m = 1  ⊢ F (l ++ (bts (fl K m) m ++ ltr m :: ltr m :: r)) = 0
        rw [← List.append_assoc, h.z]
      --> c : i < m  ⊢ (long)
      · simp [c.not_ge, c.ne', c.not_gt]
  simpa [hi.not_ge] using (H 10 le_rfl []).symm
def SA (A : Finset Lt) : ℕ → LF → ℝ | 0, f => f [] | k+1, f => SA A k fun l => ∑ x ∈ A, f (l ++ [x])
lemma SL_A (n k) : SL n k = SA (Ex n) k := by
  induction k with
  --> ⊢ SL n 0 = SA (Ex n) 0
  | zero => rfl
  --> ih : SL n k = SA (Ex n) k  ⊢ SL n (k + 1) = SA (Ex n) (k + 1)
  | succ k ih => ext f; /-> f : List (ℕ × ℕ) → ℝ  ⊢ SL n (k + 1) f = SA (Ex n) (k + 1) f -/ simp only [SL, SA, ih]
variable {A : Finset Lt}
lemma SA_c {k} {f g : LF} (h : ∀ l : List Lt, l.length = k → (∀ x ∈ l, x ∈ A) → f l = g l) : SA A k f = SA A k g := by
  induction k generalizing f g with
  --> h : ∀ (l : List Lt), l.length = 0 → (∀ x ∈ l, x ∈ A) → f l = g l  ⊢ SA A 0 f = SA A 0 g
  | zero => exact h [] rfl (by simp)
  --> ih : ∀ {f g : LF}, (∀ (l : List Lt), l.length = k → (∀ x ∈ l, x ∈ A) → f l = g l) → SA A k f = SA A k g
  --> h : ∀ (l : List Lt), l.length = k + 1 → (∀ x ∈ l, x ∈ A) → f l = g l
  --> ⊢ SA A (k + 1) f = SA A (k + 1) g
  | succ k ih => exact ih fun l a b => sum_congr rfl fun x c => h _ (by simp [a]) (List.forall_mem_append.2 ⟨b, List.forall_mem_singleton.2 c⟩)
lemma SA_a (k) (f g : LF) : SA A k (fun l => f l + g l) = SA A k f + SA A k g := by
  induction k generalizing f g with
  --> ⊢ (SA A 0 fun l => f l + g l) = SA A 0 f + SA A 0 g
  | zero => rfl
  --> ih : ∀ (f g : LF), (SA A k fun l => f l + g l) = SA A k f + SA A k g
  --> ⊢ (SA A (k + 1) fun l => f l + g l) = SA A (k + 1) f + SA A (k + 1) g
  | succ k ih => simp only [SA, sum_add_distrib, ih]
lemma SA_m (k c) (f : LF) : SA A k (fun l => c * f l) = c * SA A k f := by
  induction k generalizing f with
  --> ⊢ (SA A 0 fun l => c * f l) = c * SA A 0 f
  | zero => rfl
  --> ih : ∀ (f : LF), (SA A k fun l => c * f l) = c * SA A k f
  --> ⊢ (SA A (k + 1) fun l => c * f l) = c * SA A (k + 1) f
  | succ k ih => simp only [SA, ← mul_sum, ih]
lemma SA_0 {k} {f : LF} (h : ∀ l : List Lt, l.length = k → f l = 0) : SA A k f = 0 := by
  rw [SA_c (g := fun l => 0 * f l) fun l a _ => by simp [h l a], SA_m, zero_mul]
lemma SA_s {ι : Type} (k) (s : Finset ι) (f : ι → LF) : SA A k (fun l => ∑ i ∈ s, f i l) = ∑ i ∈ s, SA A k (f i) := by
  induction k generalizing f with
  --> ⊢ (SA A 0 fun l => ∑ i ∈ s, f i l) = ∑ i ∈ s, SA A 0 (f i)
  | zero => rfl
  --> ih : ∀ (f : ι → LF), (SA A k fun l => ∑ i ∈ s, f i l) = ∑ i ∈ s, SA A k (f i)
  --> ⊢ (SA A (k + 1) fun l => ∑ i ∈ s, f i l) = ∑ i ∈ s, SA A (k + 1) (f i)
  | succ k ih => simp only [SA, ← ih]; /-> ⊢ (SA A k fun l => ∑ x ∈ A, ∑ i ∈ s, f i (l ++ [x])) = SA A k fun l => ∑ i ∈ s, ∑ x ∈ A, f i (l ++ [x]) -/ exact SA_c fun _ _ _ => sum_comm
lemma SA_cons (k) (f : LF) : SA A (k+1) f = ∑ x ∈ A, SA A k fun l => f (x::l) := by
  induction k generalizing f with
  --> ⊢ SA A (0 + 1) f = ∑ x ∈ A, SA A 0 fun l => f (x :: l)
  | zero => rfl
  --> ih : ∀ (f : LF), SA A (k + 1) f = ∑ x ∈ A, SA A k fun l => f (x :: l)
  --> ⊢ SA A (k + 1 + 1) f = ∑ x ∈ A, SA A (k + 1) fun l => f (x :: l)
  | succ k ih => rw [SA, ih]; /-> ⊢ (∑ x ∈ A, SA A k fun l => ∑ x_1 ∈ A, f (x :: l ++ [x_1])) = ∑ x ∈ A, SA A (k + 1) fun l => f (x :: l) -/ rfl
def ZZ (A : Finset Lt) (f : LF) := ∑ k ∈ range 7, SA A k f/k.factorial
lemma ZZ_a (f g : LF) : ZZ A (fun l => f l + g l) = ZZ A f + ZZ A g := by simp only [ZZ, SA_a, add_div, sum_add_distrib]
lemma ZZ_m (c) (f : LF) : ZZ A (fun l => c * f l) = c * ZZ A f := by simp only [ZZ, SA_m, mul_div_assoc, mul_sum]
lemma ZZ_s (s : Finset ℕ) (f : ℕ → LF) : ZZ A (fun l => ∑ i ∈ s, f i l) = ∑ i ∈ s, ZZ A (f i) := by simp only [ZZ, SA_s, sum_div]; /-> ⊢ ∑ x ∈ range 7, ∑ i ∈ s, SA A x (f i) / ↑x.factorial = ∑ i ∈ s, ∑ k ∈ range 7, SA A k (f i) / ↑k.factorial -/ exact sum_comm
lemma ZZ_c {f g : LF} (h : ∀ l : List Lt, (∀ x ∈ l, x ∈ A) → f l = g l) : ZZ A f = ZZ A g := sum_congr rfl fun k _ => by rw [SA_c fun l _ => h l]
structure Sm (f : LF) : Prop where
  s : ∀ l m a b, f (l++a::b::m) = f (l++b::a::m)
  z : ∀ l m a, f (l++a::a::m) = 0
  b : ∀ l : List Lt, 7 ≤ l.length → f l = 0
lemma Sm.sum (h : Sm F) (A : Finset Lt) : Sm fun l => ∑ x ∈ A, F (l++[x]) :=
  ⟨fun l m a b => sum_congr rfl fun x _ => by simpa using h.s l (m++[x]) a b, fun l m a => by simp [h.z], fun l a => sum_eq_zero fun x _ => h.b _ (by simp; /-> ⊢ 6 ≤ l.length -/ omega)⟩
lemma SA_i {i} (n : i ∉ A) (k) (h : Sm F) : SA (insert i A) (k+1) F = SA A (k+1) F + (k+1) * SA A k fun l => F (l++[i]) := by
  induction k generalizing F with
  --> ⊢ SA (insert i A) (0 + 1) F = SA A (0 + 1) F + (↑0 + 1) * SA A 0 fun l => F (l ++ [i])
  | zero => simp [SA, sum_insert n, add_comm]
  | succ k ih =>
    --> ih : ∀ {F : LF}, Sm F → SA (insert i A) (k + 1) F = SA A (k + 1) F + (↑k + 1) * SA A k fun l => F (l ++ [i])
    --> ⊢ SA (insert i A) (k + 1 + 1) F = SA A (k + 1 + 1) F + (↑(k + 1) + 1) * SA A (k + 1) fun l => F (l ++ [i])
    rw [SA, ih (h.sum _)]; simp only [sum_insert n, SA_a]
    --> ⊢ ((SA A (k + 1) fun l => F (l ++ [i])) + SA A (k + 1) fun l => ∑ x ∈ A, F (l ++ [x])) + (↑k + 1) * ((SA A k fun l => F (l ++ [i] ++ [i])) + SA A k fun l => ∑ x ∈ A, F (l ++ [i] ++ [x])) = …
    rw [SA_0 (f := fun l => F (l++[i]++[i])) (by simp [h.z]), SA_c (f := fun l => ∑ x ∈ A, F (l++[i]++[x])) (g := fun l => ∑ x ∈ A, F (l++[x]++[i])) fun l _ _ => sum_congr rfl fun x _ => by simpa using h.s l [] i x]
    --> ⊢ … + (↑k + 1) * (0 + SA A k fun l => ∑ x ∈ A, F (l ++ [x] ++ [i])) = …
    simp only [SA]; push_cast; /-> ⊢ ((SA A k …) + SA A k fun l => ∑ x ∈ A, ∑ x_1 ∈ A, F (l ++ [x] ++ [x_1])) + (↑k + 1) * (0 + SA A k fun l => ∑ x ∈ A, F (l ++ [x] ++ [i])) = (SA A k fun l => ∑ x ∈ A, ∑ x_1 ∈ A, F (l ++ [x] ++ [x_1])) + (↑k + 1 + 1) * SA A k fun l => ∑ x ∈ A, F (l ++ [x] ++ [i]) -/ ring
lemma ZZ_i {i} (n : i ∉ A) (h : Sm F) : ZZ (insert i A) F = ZZ A F + ZZ A fun l => F (l++[i]) := by
  have z : SA A 6 (fun l => F (l++[i])) = 0 := SA_0 fun l a => h.b _ (by simp [a])
  simp only [ZZ, sum_range_succ, sum_range_zero, SA_i n _ h, z, show SA (insert i A) 0 F = SA A 0 F from rfl, Nat.factorial]; push_cast; ring
def Al (n : ℕ) : Finset Lt := range n ×ˢ range 2
lemma ZZ_b {n} (h5 : 5 ≤ n) (h : Sm F) : ZZ (Al n) F = ∑ K ∈ range 1024, ZZ (Ex n) fun l => F (l++bts K 10) := by
  have H : ∀ m ≤ 10, ∀ F, Sm F → ZZ ((Al n).filter fun x => 5 ≤ x.1 ∨ 2*x.1+x.2 < m) F = ∑ K ∈ range (2^m), ZZ (Ex n) fun l => F (l++bts K m) := by
    intro m; induction m with
    --> ⊢ 0 ≤ 10 → ∀ (F : LF), Sm F → ZZ ({x ∈ Al n | 5 ≤ x.1 ∨ 2 * x.1 + x.2 < 0}) F = ∑ K ∈ range (2 ^ 0), ZZ (Ex n) fun l => F (l ++ bts K 0)
    | zero => intro _ F _; simp [bts]; congr 1; ext x; simp [Al, Ex]; /-> h : Sm F✝;  a✝¹ : 0 ≤ 10;  x : Lt  ⊢ (x.1 < n ∧ x.2 ≤ 1) ∧ 5 ≤ x.1 ↔ (5 ≤ x.1 ∧ x.1 < n) ∧ x.2 ≤ 1 -/ omega
    | succ m ih =>
      --> m : ℕ
      --> ih : m ≤ 10 → ∀ (F : LF), Sm F → ZZ ({x ∈ Al n | 5 ≤ x.1 ∨ 2 * x.1 + x.2 < m}) F = ∑ K ∈ range (2 ^ m), ZZ (Ex n) fun l => F (l ++ bts K m)
      --> ⊢ m + 1 ≤ 10 → ∀ (F : LF), Sm F → ZZ ({x ∈ Al n | 5 ≤ x.1 ∨ 2 * x.1 + x.2 < m + 1}) F = ∑ K ∈ range (2 ^ (m + 1)), ZZ (Ex n) fun l => F (l ++ bts K (m + 1))
      intro hm F h
      --> h✝ : Sm F✝;  hm : m + 1 ≤ 10
      rw [show (Al n).filter (fun x => 5 ≤ x.1 ∨ 2*x.1+x.2 < m+1) = insert (ltr m) ((Al n).filter fun x => 5 ≤ x.1 ∨ 2*x.1+x.2 < m) by ext ⟨a, b⟩; simp [Al, ltr]; omega, ZZ_i (by simp [ltr]; omega) h, ih (by omega) _ h, ih (by omega) (fun l => F (l++[ltr m])) (by simpa using h.sum {ltr m}), pow_succ, mul_two, sum_range_add]
      --> ⊢ ((∑ K ∈ range (2 ^ m), ZZ (Ex n) fun l => F (l ++ bts K m)) + ∑ K ∈ range (2 ^ m), ZZ (Ex n) fun l => F (l ++ bts K m ++ [ltr m])) = (∑ x ∈ range (2 ^ m), ZZ (Ex n) fun l => F (l ++ bts x (m + 1))) + ∑ x ∈ range (2 ^ m), ZZ (Ex n) fun l => F (l ++ bts (2 ^ m + x) (m + 1))
      congr 1 <;> refine sum_congr rfl fun K hK => ?_ <;> rw [mem_range] at hK
      --> K : ℕ;  hK : K < 2 ^ m
      --> ⊢ (ZZ (Ex n) fun l => F (l ++ bts K m)) = ZZ (Ex n) fun l => F (l ++ bts K (m + 1))
      · simp [bts, bit, Nat.div_eq_of_lt hK]
      --> K : ℕ;  hK : K < 2 ^ m
      --> ⊢ (ZZ (Ex n) fun l => F (l ++ bts K m ++ [ltr m])) = ZZ (Ex n) fun l => F (l ++ bts (2 ^ m + K) (m + 1))
      have : ∀ j ≤ m, bts (2^m+K) j = bts K j := by
        intro j; induction j with
        --> ⊢ 0 ≤ m → bts (2 ^ m + K) 0 = bts K 0
        | zero => simp [bts]
        | succ j ih =>
          --> j : ℕ;  ih : j ≤ m → bts (2 ^ m + K) j = bts K j
          --> ⊢ j + 1 ≤ m → bts (2 ^ m + K) (j + 1) = bts K (j + 1)
          intro a; obtain ⟨d, rfl⟩ := Nat.exists_eq_add_of_le a
          --> d : ℕ
          --> ih✝ : j + 1 + d ≤ 10 → ∀ (F : LF), Sm F → ZZ ({x ∈ Al n | 5 ≤ x.1 ∨ 2 * x.1 + x.2 < j + 1 + d}) F = ∑ K ∈ range (2 ^ (j + 1 + d)), ZZ (Ex n) fun l => F (l ++ bts K (j + 1 + d))
          --> hm : j + 1 + d + 1 ≤ 10;  hK : K < 2 ^ (j + 1 + d)
          --> ih : j ≤ j + 1 + d → bts (2 ^ (j + 1 + d) + K) j = bts K j;  a : j + 1 ≤ j + 1 + d
          --> ⊢ bts (2 ^ (j + 1 + d) + K) (j + 1) = bts K (j + 1)
          rw [bts, bts, ih (by omega), bit, bit, show 2^(j+1+d) = 2^j*(2*2^d) by ring, Nat.mul_add_div (by positivity), Nat.mul_add_mod]
      simp [bts, this m le_rfl, bit, Nat.div_eq_of_lt hK]
  refine Eq.trans ?_ (H 10 le_rfl F h); congr 1; ext x; simp [Al]; /-> x : Lt  ⊢ x.1 < n → x.2 ≤ 1 → 5 ≤ x.1 ∨ 2 * x.1 + x.2 < 10 -/ omega
lemma ZZ_p {n k} {G : LF} (h5 : 5 ≤ n) (a : AS F) (b : AS G) (hk : k < 7) (z : ∀ l : List Lt, l.length ≠ k → F l = 0) : ZZ (Ex n) (fun l => ∑ K ∈ range 1024, F (l++bts K 10) * G (l++bts K 10)) = SA (Al n) k (fun l => F l * G l)/k.factorial := by
  rw [ZZ_s, ← ZZ_b (F := fun l => F l * G l) h5 ⟨fun l m x y => by rw [a, b]; ring, by simp [a.z], fun l h => by rw [z l (by omega), zero_mul]⟩]
  --> ⊢ (ZZ (Al n) fun l => F l * G l) = (SA (Al n) k fun l => F l * G l) / ↑k.factorial
  exact sum_eq_single_of_mem k (mem_range.2 hk) fun j _ h => by rw [SA_0 fun l e => by rw [z l (by omega), zero_mul], zero_div]
def Rl (F : LF) (f : St) := ∀ l : List Lt, (∀ x ∈ l, 5 ≤ x.1 ∧ x.2 < 2) → ∀ K < 1024, f l K = F (l++bts K 10)
lemma Rl.o (r : Rl F f) (a : AS F) {l : List Lt} (h : ∀ x ∈ l, 5 ≤ x.1 ∧ x.2 < 2) (p) {s K} (hs : s < 2) (hK : K < 1024) : on1 (sh f l) p s K = F (l++(p,s)::bts K 10) := by
  unfold on1 sh; split_ifs with c
  --> c : p < 5  ⊢ ca K (2 * p + s) * f (l ++ []) (fl K (2 * p + s)) = F (l ++ (p, s) :: bts K 10)
  · rw [List.append_nil, r l h _ (fl_lt hK (by omega)), a.ca l K c hs]
  --> c : ¬p < 5  ⊢ f (l ++ [(p, s)]) K = F (l ++ (p, s) :: bts K 10)
  · rw [r _ (by grind) K hK]; /-> ⊢ F (l ++ [(p, s)] ++ bts K 10) = F (l ++ (p, s) :: bts K 10) -/ simp
lemma Rl.p (r : Rl F f) (a : AS F) {l : List Lt} (h : ∀ x ∈ l, 5 ≤ x.1 ∧ x.2 < 2) (p q) {s t K} (hs : s < 2) (ht : t < 2) (hK : K < 1024) : pr (sh f l) s t K p q = F ((p,s)::(q,t)::(l++bts K 10)) := by
  trans F (l++(p,s)::(q,t)::bts K 10)
  --> ⊢ pr (sh f l) s t K p q = F (l ++ (p, s) :: (q, t) :: bts K 10)
  · unfold pr; split_ifs with c d
    --> c : q < 5
    --> ⊢ ca K (2 * q + t) * on1 (sh f l) p s (fl K (2 * q + t)) = F (l ++ (p, s) :: (q, t) :: bts K 10)
    · rw [r.o a h p hs (fl_lt hK (by omega))]; /-> ⊢ ca K (2 * q + t) * F (l ++ (p, s) :: bts (fl K (2 * q + t)) 10) = F (l ++ (p, s) :: (q, t) :: bts K 10) -/ simpa using a.ca (l++[(p,s)]) K c ht
    --> c : ¬q < 5;  d : p < 5
    --> ⊢ -(ca K (2 * p + s) * on1 (sh f l) q t (fl K (2 * p + s))) = F (l ++ (p, s) :: (q, t) :: bts K 10)
    · rw [r.o a h q ht (fl_lt hK (by omega)), a l (bts K 10)]; /-> ⊢ -(ca K (2 * p + s) * F (l ++ (q, t) :: bts (fl K (2 * p + s)) 10)) = -F (l ++ (q, t) :: (p, s) :: bts K 10) -/ simpa using a.ca (l++[(q,t)]) K d hs
    --> c : ¬q < 5;  d : ¬p < 5  ⊢ sh f l [(p, s), (q, t)] K = F (l ++ (p, s) :: (q, t) :: bts K 10)
    · rw [sh, r _ (by grind) K hK]; /-> ⊢ F (l ++ [(p, s), (q, t)] ++ bts K 10) = F (l ++ (p, s) :: (q, t) :: bts K 10) -/ simp
  --> ⊢ F (l ++ (p, s) :: (q, t) :: bts K 10) = F ((p, s) :: (q, t) :: (l ++ bts K 10))
  · have u := a.mv (p,s) l [] ((q,t)::bts K 10); have v := a.mv (q,t) l [(p,s)] (bts K 10)
    --> u : F ([] ++ (l ++ (p, s) :: (q, t) :: bts K 10)) = (-1) ^ l.length * F ([] ++ (p, s) :: (l ++ (q, t) :: bts K 10))
    --> v : F ([(p, s)] ++ (l ++ (q, t) :: bts K 10)) = (-1) ^ l.length * F ([(p, s)] ++ (q, t) :: (l ++ bts K 10))
    simp only [List.nil_append, List.cons_append] at u v; rw [u, v, ← mul_assoc, ← mul_pow]; /-> u : F (l ++ (p, s) :: (q, t) :: bts K 10) = (-1) ^ l.length * F ((p, s) :: (l ++ (q, t) :: bts K 10));  v : F ((p, s) :: (l ++ (q, t) :: bts K 10)) = (-1) ^ l.length * F ((p, s) :: (q, t) :: (l ++ bts K 10))  ⊢ (-1 * -1) ^ l.length * F ((p, s) :: (q, t) :: (l ++ bts K 10)) = F ((p, s) :: (q, t) :: (l ++ bts K 10)) -/ simp
def Sp (N : ℕ) (F : LF) := ∀ l : List Lt, ¬(l.length = N ∧ (l.map Prod.snd).sum = N/2) → F l = 0
def E1 (n k : ℕ) (h : Ar) (F : LF) := ∑ s ∈ range 2, ∑ p ∈ range n, ∑ q ∈ range n, h p q * SA (Al n) k fun l => F ((p,s)::l) * F ((q,s)::l)
def E2 (n k : ℕ) (V : ℕ → ℕ → Ar) (F : LF) := ∑ s ∈ range 2, ∑ t ∈ range 2, ∑ p ∈ range n, ∑ q ∈ range n, ∑ a ∈ range n, ∑ b ∈ range n, V p q a b * SA (Al n) k fun l => F ((p,s)::(q,t)::l) * F ((a,s)::(b,t)::l)
lemma link {y} (C : Ctx y) (h5 : 5 ≤ C.n) (y3 : y < 3) (r : Rl F f) (a : AS F) (z : Sp (y+4) F) : NN C.n f = SA (Al C.n) (y+4) (fun l => F l * F l)/(y+4).factorial ∧ Q C f f + E0 y * NN C.n f = E1 C.n (y+3) C.h F/(y+3).factorial + 2⁻¹ * (E2 C.n (y+2) C.V F/(y+2).factorial) := by
  have m {l : List Lt} (h : ∀ x ∈ l, x ∈ Ex C.n) : ∀ x ∈ l, 5 ≤ x.1 ∧ x.2 < 2 := fun x hx => by have := h x hx; simp only [Ex, mem_product, mem_Ico, mem_range] at this; /-> l : List Lt;  h : ∀ x ∈ l, x ∈ Ex C.n;  x : Lt;  hx : x ∈ l;  this : (5 ≤ x.1 ∧ x.1 < C.n) ∧ x.2 < 2  ⊢ 5 ≤ x.1 ∧ x.2 < 2 -/ omega
  have nn : NN C.n f = ZZ (Ex C.n) fun l => ∑ K ∈ range 1024, f l K^2 := by simp only [NN, SL_A, ZZ]
  have q : Q C f f = ZZ (Ex C.n) fun l => lq C (sh f l) (sh f l) := by simp only [Q, SL_A, ZZ]
  have rc {n} {f g : ℕ → ℝ} (h : ∀ i < n, f i = g i) : ∑ i ∈ range n, f i = ∑ i ∈ range n, g i := sum_congr rfl fun i m => h i (mem_range.1 m)
  constructor
  --> ⊢ NN C.n f = (SA (Al C.n) (y + 4) fun l => F l * F l) / ↑(y + 4).factorial
  · rw [nn, ← ZZ_p h5 a a (by omega) fun l h => z l (by omega)]; /-> ⊢ (ZZ (Ex C.n) fun l => ∑ K ∈ range 1024, f l K ^ 2) = ZZ (Ex C.n) fun l => ∑ K ∈ range 1024, F (l ++ bts K 10) * F (l ++ bts K 10) -/ exact ZZ_c fun l h => rc fun K hK => by rw [r l (m h) K hK, sq]
  --> ⊢ Q C f f + E0 y * NN C.n f = E1 C.n (y + 3) C.h F / ↑(y + 3).factorial + 2⁻¹ * (E2 C.n (y + 2) C.V F / ↑(y + 2).factorial)
  have e1 x w := ZZ_p (k := y+3) h5 (a.c x) (a.c w) (by omega) fun l h => z _ (by simp only [List.length_cons]; /-> x w : Lt;  l : List Lt;  h : l.length ≠ y + 3  ⊢ ¬(l.length + 1 = y + 4 ∧ (List.map Prod.snd (x :: l)).sum = (y + 4) / 2) -/ omega)
  --> e1 : ∀ (x w : Lt), (ZZ (Ex C.n) fun l => ∑ K ∈ range 1024, F (x :: (l ++ bts K 10)) * F (w :: (l ++ bts K 10))) = (SA (Al C.n) (y + 3) fun l => F (x :: l) * F (w :: l)) / ↑(y + 3).factorial
  have e2 x w u v := ZZ_p (k := y+2) h5 ((a.c x).c w) ((a.c u).c v) (by omega) fun l h => z _ (by simp only [List.length_cons]; /-> x w u v : Lt;  l : List Lt;  h : l.length ≠ y + 2  ⊢ ¬(l.length + 1 + 1 = y + 4 ∧ (List.map Prod.snd (x :: w :: l)).sum = (y + 4) / 2) -/ omega)
  --> e2 : ∀ (x w u v : Lt), (ZZ (Ex C.n) fun l => ∑ K ∈ range 1024, F (x :: w :: (l ++ bts K 10)) * F (u :: v :: (l ++ bts K 10))) = (SA (Al C.n) (y + 2) fun l => F (x :: w :: l) * F (u :: v :: l)) / ↑(y + 2).factorial
  simp only [E1, E2, sum_div, mul_div_assoc, ← e1, ← e2, nn, q, ← ZZ_m, ← ZZ_s, ← ZZ_a]
  refine ZZ_c fun l h => ?_
  --> l : List Lt;  h : ∀ x ∈ l, x ∈ Ex C.n  ⊢ (long)
  have : ∑ K ∈ range 1024, sh f l [] K * sh f l [] K = ∑ K ∈ range 1024, f l K^2 := by simp only [sh, List.append_nil, sq]
  rw [lq, this, sub_add_cancel, loc, div_eq_inv_mul]
  simp only [Gf, Ff, mul_sum (range C.n), mul_sum (range 1024), sum_comm (s := range C.n) (t := range 1024)]
  refine congrArg₂ (· + 2⁻¹ * ·) (rc fun s hs => rc fun K hK => rc fun p _ => rc fun q _ => ?_) (rc fun s hs => rc fun t ht => rc fun K hK => rc fun p _ => rc fun q _ => rc fun _ _ => rc fun _ _ => ?_)
  --> s : ℕ;  hs : s < 2;  K : ℕ;  hK : K < 1024;  p : ℕ;  x✝¹ : p < C.n;  q : ℕ;  x✝ : q < C.n
  --> ⊢ on1 (sh f l) p s K * (C.h p q * on1 (sh f l) q s K) = C.h p q * (F ((p, s) :: (l ++ bts K 10)) * F ((q, s) :: (l ++ bts K 10)))
  · have u x := a.mv x l [] (bts K 10)
    --> u : ∀ (x : Lt), F ([] ++ (l ++ x :: bts K 10)) = (-1) ^ l.length * F ([] ++ x :: (l ++ bts K 10))
    simp only [List.nil_append] at u
    --> u : ∀ (x : Lt), F (l ++ x :: bts K 10) = (-1) ^ l.length * F (x :: (l ++ bts K 10))
    simp only [r.o a (m h) _ hs hK, u]; /-> ⊢ (-1) ^ l.length * F ((p, s) :: (l ++ bts K 10)) * (C.h p q * ((-1) ^ l.length * F ((q, s) :: (l ++ bts K 10)))) = … -/ rcases neg_one_pow_eq_or ℝ l.length with e | e <;> rw [e] <;> ring
  --> s : ℕ;  hs : s < 2;  t : ℕ;  ht : t < 2;  K : ℕ;  hK : K < 1024;  p : ℕ;  x✝⁵ : p < C.n;  q : ℕ
  --> x✝⁴ : q < C.n;  x✝² : x✝³ < C.n;  x✝ : x✝¹ < C.n
  --> ⊢ pr (sh f l) s t K p q * (C.V p q x✝³ x✝¹ * pr (sh f l) s t K x✝³ x✝¹) = C.V p q x✝³ x✝¹ * (F ((p, s) :: (q, t) :: (l ++ bts K 10)) * F ((x✝³, s) :: (x✝¹, t) :: (l ++ bts K 10)))
  · simp only [r.p a (m h) _ _ hs ht hK]; /-> ⊢ … * (C.V p q x✝³ x✝¹ * …) = C.V p q x✝³ x✝¹ * (F ((p, s) :: (q, t) :: (l ++ bts K 10)) * F ((x✝³, s) :: (x✝¹, t) :: (l ++ bts K 10))) -/ ring
def Dn (f : St) (a : Lt) : St := fun l K => if a.2 < 2 then if a.1 < 5 then (-1)^l.length * (ca K (2*a.1+a.2) * f l (fl K (2*a.1+a.2))) else f (a::l) K else 0
lemma exF {y} (g : Good y f) : ∃ F, Rl F f ∧ AS F ∧ Sp (y+4) F := by
  have ng (l : List Lt) : ∀ f : St, l.foldl Dn (-f) = -l.foldl Dn f := by
    induction l with
    --> ⊢ ∀ (f : St), List.foldl Dn (-f) [] = -List.foldl Dn f []
    | nil => exact fun _ => rfl
    --> a : Lt;  ih : ∀ (f : St), List.foldl Dn (-f) l = -List.foldl Dn f l
    --> ⊢ ∀ (f : St), List.foldl Dn (-f) (a :: l) = -List.foldl Dn f (a :: l)
    | cons a l ih => intro f; simp only [List.foldl_cons, ← ih]; congr 1; ext l K; simp only [Dn, Pi.neg_apply]; /-> g : Good y f✝;  ih : ∀ (f : St), List.foldl Dn (-f) l✝ = -List.foldl Dn f l✝;  l : List (ℕ × ℕ);  K : ℕ  ⊢ (if a.2 < 2 then if a.1 < 5 then (-1) ^ l.length * (ca K (2 * a.1 + a.2) * -f l (fl K (2 * a.1 + a.2))) else -f (a :: l) K else 0) = -if a.2 < 2 then if a.1 < 5 then (-1) ^ l.length * (ca K (2 * a.1 + a.2) * f l (fl K (2 * a.1 + a.2))) else f (a :: l) K else 0 -/ split_ifs <;> ring
  have an (l m : List Lt) (a b) : ∀ f : St, (∀ l m K, ∀ a b : Lt, a.2 < 2 → b.2 < 2 → f (l++a::b::m) K = -f (l++b::a::m) K) → (l++a::b::m).foldl Dn f = -(l++b::a::m).foldl Dn f := by
    induction l with
    | nil =>
      --> ⊢ ∀ (f : St), … → List.foldl Dn f ([] ++ a :: b :: m) = -List.foldl Dn f ([] ++ b :: a :: m)
      intro f h; simp only [List.nil_append, List.foldl_cons, ← ng]; congr 1; ext l K
      --> g : Good y f✝
      --> h : ∀ (l : List (ℕ × ℕ)) (m : List Lt) (K : ℕ) (a b : Lt), a.2 < 2 → b.2 < 2 → f (l ++ a :: b :: m) K = -f (l ++ b :: a :: m) K
      --> l : List (ℕ × ℕ);  K : ℕ  ⊢ Dn (Dn f a) b l K = (-Dn (Dn f b) a) l K
      by_cases u : a.2 < 2 <;> by_cases v : b.2 < 2 <;> simp only [Dn, Pi.neg_apply, u, v, if_true, if_false, mul_zero, ite_self, neg_zero, List.length_cons]
      --> u : a.2 < 2;  v : b.2 < 2  ⊢ (long)
      split_ifs
      --> h✝¹ : b.1 < 5;  h✝ : a.1 < 5
      --> ⊢ (-1) ^ l.length * (ca K (2 * b.1 + b.2) * ((-1) ^ l.length * (ca (fl K (2 * b.1 + b.2)) (2 * a.1 + a.2) * f l (fl (fl K (2 * b.1 + b.2)) (2 * a.1 + a.2))))) = -((-1) ^ l.length * (ca K (2 * a.1 + a.2) * ((-1) ^ l.length * (ca (fl K (2 * a.1 + a.2)) (2 * b.1 + b.2) * f l (fl (fl K (2 * a.1 + a.2)) (2 * b.1 + b.2))))))
      · rw [fl_c K (i := 2*b.1+b.2) (j := 2*a.1+a.2) (by omega) (by omega)]
        --> ⊢ (-1) ^ l.length * (ca K (2 * b.1 + b.2) * ((-1) ^ l.length * (… * …))) = -((-1) ^ l.length * (ca K (2 * a.1 + a.2) * ((-1) ^ l.length * (ca (fl K (2 * a.1 + a.2)) (2 * b.1 + b.2) * f l (fl (fl K (2 * a.1 + a.2)) (2 * b.1 + b.2))))))
        linear_combination ((-1)^l.length)^2 * f l (fl (fl K (2*a.1+a.2)) (2*b.1+b.2)) * ca_c K (i := 2*b.1+b.2) (j := 2*a.1+a.2) (by omega) (by omega)
      --> h✝¹ : b.1 < 5;  h✝ : ¬a.1 < 5
      --> ⊢ (-1) ^ l.length * (ca K (2 * b.1 + b.2) * f (a :: l) (fl K (2 * b.1 + b.2))) = -((-1) ^ (l.length + 1) * (ca K (2 * b.1 + b.2) * f (a :: l) (fl K (2 * b.1 + b.2))))
      · ring
      --> h✝¹ : ¬b.1 < 5;  h✝ : a.1 < 5
      --> ⊢ (-1) ^ (l.length + 1) * (ca K (2 * a.1 + a.2) * f (b :: l) (fl K (2 * a.1 + a.2))) = -((-1) ^ l.length * (ca K (2 * a.1 + a.2) * f (b :: l) (fl K (2 * a.1 + a.2))))
      · ring
      --> h✝¹ : ¬b.1 < 5;  h✝ : ¬a.1 < 5  ⊢ f (a :: b :: l) K = -f (b :: a :: l) K
      · exact h [] l K a b u v
    | cons x l ih =>
      --> x : Lt
      --> ih : ∀ (f : St), (∀ (l : List (ℕ × ℕ)) (m : List Lt) (K : ℕ) (a b : Lt), a.2 < 2 → b.2 < 2 → f (l ++ a :: b :: m) K = -f (l ++ b :: a :: m) K) → List.foldl Dn f (l ++ a :: b :: m) = -List.foldl Dn f (l ++ b :: a :: m)
      --> ⊢ ∀ (f : St), … → List.foldl Dn f (x :: l ++ a :: b :: m) = -List.foldl Dn f (x :: l ++ b :: a :: m)
      refine fun f h => ih _ fun l m K a b u v => ?_
      --> g : Good y f✝
      --> ih : ∀ (f : St), … → List.foldl Dn f (l✝ ++ a✝ :: b✝ :: m✝) = -List.foldl Dn f (l✝ ++ b✝ :: a✝ :: m✝)
      --> h : ∀ (l : List (ℕ × ℕ)) (m : List Lt) (K : ℕ) (a b : Lt), a.2 < 2 → b.2 < 2 → f (l ++ a :: b :: m) K = -f (l ++ b :: a :: m) K
      --> l : List (ℕ × ℕ);  K : ℕ;  u : a.2 < 2;  v : b.2 < 2
      --> ⊢ Dn f x (l ++ a :: b :: m) K = -Dn f x (l ++ b :: a :: m) K
      simp only [Dn]; split_ifs
      --> h✝¹ : x.2 < 2;  h✝ : x.1 < 5
      --> ⊢ (-1) ^ (l ++ a :: b :: m).length * (ca K (2 * x.1 + x.2) * f (l ++ a :: b :: m) (fl K (2 * x.1 + x.2))) = -((-1) ^ (l ++ b :: a :: m).length * (ca K (2 * x.1 + x.2) * f (l ++ b :: a :: m) (fl K (2 * x.1 + x.2))))
      · rw [h l m _ a b u v]; /-> ⊢ (-1) ^ (l ++ a :: b :: m).length * (ca K (2 * x.1 + x.2) * -…) = -((-1) ^ (l ++ b :: a :: m).length * (ca K (2 * x.1 + x.2) * f (l ++ b :: a :: m) (fl K (2 * x.1 + x.2)))) -/ simp
      --> h✝¹ : x.2 < 2;  h✝ : ¬x.1 < 5  ⊢ f (x :: (l ++ a :: b :: m)) K = -f (x :: (l ++ b :: a :: m)) K
      · exact h (x::l) m K a b u v
      --> h✝ : ¬x.2 < 2  ⊢ 0 = -0
      · simp
  have ex (l : List Lt) (h : ∀ x ∈ l, 5 ≤ x.1 ∧ x.2 < 2) : ∀ f K, l.foldl Dn f [] K = f l K := by
    induction l with
    --> h : ∀ x ∈ [], 5 ≤ x.1 ∧ x.2 < 2  ⊢ ∀ (f : St) (K : ℕ), List.foldl Dn f [] [] K = f [] K
    | nil => exact fun _ _ => rfl
    --> a : Lt;  ih : (∀ x ∈ l, 5 ≤ x.1 ∧ x.2 < 2) → ∀ (f : St) (K : ℕ), List.foldl Dn f l [] K = f l K
    --> h : ∀ x ∈ a :: l, 5 ≤ x.1 ∧ x.2 < 2
    --> ⊢ ∀ (f : St) (K : ℕ), List.foldl Dn f (a :: l) [] K = f (a :: l) K
    | cons a l ih => intro f K; rw [List.forall_mem_cons] at h; /-> g : Good y f✝;  h : (5 ≤ a.1 ∧ a.2 < 2) ∧ ∀ x ∈ l, 5 ≤ x.1 ∧ x.2 < 2;  K : ℕ -/ rw [List.foldl_cons, ih h.2, Dn, if_pos h.1.2, if_neg (by omega)]
  have co (f K) : ∀ m ≤ 10, (bts K m).foldl Dn f [] (K/2^m*2^m) = f [] K := by
    intro m; induction m with
    --> ⊢ 0 ≤ 10 → List.foldl Dn f (bts K 0) [] (K / 2 ^ 0 * 2 ^ 0) = f [] K
    | zero => simp [bts]
    | succ m ih =>
      --> m : ℕ;  ih : m ≤ 10 → List.foldl Dn f (bts K m) [] (K / 2 ^ m * 2 ^ m) = f [] K
      --> ⊢ m + 1 ≤ 10 → List.foldl Dn f (bts K (m + 1)) [] (K / 2 ^ (m + 1) * 2 ^ (m + 1)) = f [] K
      intro hm; rw [← ih (by omega), bts]
      --> hm : m + 1 ≤ 10
      --> ⊢ List.foldl Dn f (bts K m ++ if bit K m = 0 then [] else [ltr m]) [] (K / 2 ^ (m + 1) * 2 ^ (m + 1)) = List.foldl Dn f (bts K m) [] (K / 2 ^ m * 2 ^ m)
      have e : K/2^m*2^m = K/2^(m+1)*2^(m+1) + bit K m * 2^m := by
        rw [bit, pow_succ, ← Nat.div_div_eq_div_mul]; nth_rw 1 [← Nat.div_add_mod (K/2^m) 2]; /-> ⊢ (2 * (K / 2 ^ m / 2) + K / 2 ^ m % 2) * 2 ^ m = K / 2 ^ m / 2 * (2 ^ m * 2) + K / 2 ^ m % 2 * 2 ^ m -/ ring
      have z j (h : j ≤ m) : bit (K/2^(m+1)*2^(m+1)) j = 0 := by
        generalize K/2^(m+1) = J; obtain ⟨d, rfl⟩ := Nat.exists_eq_add_of_le h
        --> J d : ℕ
        --> ih : j + d ≤ 10 → List.foldl Dn f (bts K (j + d)) [] (K / 2 ^ (j + d) * 2 ^ (j + d)) = f [] K
        --> hm : j + d + 1 ≤ 10
        --> e : K / 2 ^ (j + d) * 2 ^ (j + d) = K / 2 ^ (j + d + 1) * 2 ^ (j + d + 1) + bit K (j + d) * 2 ^ (j + d)
        --> h : j ≤ j + d  ⊢ bit (J * 2 ^ (j + d + 1)) j = 0
        rw [bit, show J*2^(j+d+1) = 2*(J*2^d)*2^j by ring, Nat.mul_div_cancel _ (by positivity), Nat.mul_mod_right]
      rw [e]; rcases b01 K m with b | b
      --> b : bit K m = 0  ⊢ … = List.foldl Dn f (bts K m) [] (K / 2 ^ (m + 1) * 2 ^ (m + 1) + bit K m * 2 ^ m)
      · simp [b]
      --> b : bit K m = 1  ⊢ … = List.foldl Dn f (bts K m) [] (K / 2 ^ (m + 1) * 2 ^ (m + 1) + bit K m * 2 ^ m)
      simp [b, Dn, ltr, show m/2 < 5 by omega, show m%2 ≤ 1 by omega, show m%2 < 2 by omega, Nat.div_add_mod, ca, cz, fl, z m le_rfl, sum_eq_zero fun j h => z j (mem_range.1 h).le]
  refine ⟨fun l => if l.length = y+4 ∧ (l.map Prod.snd).sum = (y+4)/2 then l.foldl Dn (fun l K => if K < 1024 then f l K else 0) [] 0 else 0, fun l h K hK => ?_, fun l m a b => ?_, fun l h => if_neg h⟩
  --> l : List Lt;  h : ∀ x ∈ l, 5 ≤ x.1 ∧ x.2 < 2;  K : ℕ;  hK : K < 1024
  --> ⊢ f l K = (fun l => if l.length = y + 4 ∧ (List.map Prod.snd l).sum = (y + 4) / 2 then List.foldl Dn (fun l K => if K < 1024 then f l K else 0) l [] 0 else 0) (l ++ bts K 10)
  · dsimp only; split_ifs with c
    --> c : (l ++ bts K 10).length = y + 4 ∧ (List.map Prod.snd (l ++ bts K 10)).sum = (y + 4) / 2
    --> ⊢ f l K = List.foldl Dn (fun l K => if K < 1024 then f l K else 0) (l ++ bts K 10) [] 0
    · have d f := co f K 10 le_rfl
      --> d : ∀ (f : St), List.foldl Dn f (bts K 10) [] (K / 2 ^ 10 * 2 ^ 10) = f [] K
      rw [show K/2^10*2^10 = 0 by omega] at d; /-> d : ∀ (f : St), List.foldl Dn f (bts K 10) [] 0 = f [] K -/ rw [List.foldl_append, d, ex l h, if_pos hK]
    --> c : ¬((l ++ bts K 10).length = y + 4 ∧ (List.map Prod.snd (l ++ bts K 10)).sum = (y + 4) / 2)
    --> ⊢ f l K = 0
    · exact (g.2 l (fun x m => (h x m).2) K hK).resolve_left (mt (bts_ok y K l).1 c)
  --> l m : List Lt;  a b : Lt
  --> ⊢ (fun l => if l.length = y + 4 ∧ (List.map Prod.snd l).sum = (y + 4) / 2 then List.foldl Dn (fun l K => if K < 1024 then f l K else 0) l [] 0 else 0) (l ++ a :: b :: m) = -(fun l => if l.length = y + 4 ∧ (List.map Prod.snd l).sum = (y + 4) / 2 then List.foldl Dn (fun l K => if K < 1024 then f l K else 0) l [] 0 else 0) (l ++ b :: a :: m)
  · have p : (l++a::b::m).Perm (l++b::a::m) := .append_left _ (.swap _ _ _)
    dsimp only; rw [p.length_eq, (p.map _).sum_eq, an l m a b]
    --> ⊢ (if (l ++ b :: a :: m).length = y + 4 ∧ (List.map Prod.snd (l ++ b :: a :: m)).sum = (y + 4) / 2 then (-List.foldl Dn … (l ++ b :: a :: m)) [] 0 else 0) = -if (l ++ b :: a :: m).length = y + 4 ∧ (List.map Prod.snd (l ++ b :: a :: m)).sum = (y + 4) / 2 then List.foldl Dn … (l ++ b :: a :: m) [] 0 else 0
    · split_ifs <;> simp only [Pi.neg_apply, neg_zero]
    --> ⊢ ∀ (l : List (ℕ × ℕ)) (m : List Lt) (K : ℕ) (a b : Lt), a.2 < 2 → b.2 < 2 → (if K < 1024 then f (l ++ a :: b :: m) K else 0) = -if K < 1024 then f (l ++ b :: a :: m) K else 0
    · intro l m K a b u v; split_ifs with k; /-> p : (l✝ ++ a✝ :: b✝ :: m✝).Perm (l✝ ++ b✝ :: a✝ :: m✝);  l : List (ℕ × ℕ);  K : ℕ;  u : a.2 < 2;  v : b.2 < 2;  k : K < 1024  ⊢ f (l ++ a :: b :: m) K = -f (l ++ b :: a :: m) K -/ exacts [g.1 l m _ v _ u K k b.1 a.1, by simp]
end FK
end
end

-- Module C1
section
noncomputable section
namespace G
open QM.Slater QM.Antisymmetry MeasureTheory QM Finset Real Filter Topology 
set_option maxHeartbeats 400000
variable {N : ℕ} {ψ χ V : Config N → ℝ}
def Sw (w : Fin N → ℝ) (V : Config N → ℝ) : Particles N := ⟨fun i => (w i)⁻¹, V, fun _ => True⟩
def Tk (i : Fin N) (ψ : Config N → ℝ) := ∫ x, gradSqOf i ψ x
def nn (ψ : Config N → ℝ) := ∫ x, ψ x^2
def Hn (ψ : Config N → ℝ) := nn ψ + ∑ i, Tk i ψ
lemma nn0 (ψ : Config N → ℝ) : 0 ≤ nn ψ := by unfold nn; positivity
lemma Tk0 (i) (ψ : Config N → ℝ) : 0 ≤ Tk i ψ := by unfold Tk gradSqOf; positivity
lemma nnH (ψ : Config N → ℝ) : nn ψ ≤ Hn ψ := le_add_of_nonneg_right (sum_nonneg fun _ _ => Tk0 _ _)
lemma Hn0 (ψ : Config N → ℝ) : 0 ≤ Hn ψ := (nn0 ψ).trans (nnH ψ)
lemma TkH (i) (ψ : Config N → ℝ) : Tk i ψ + nn ψ ≤ Hn ψ := by
  have := single_le_sum (fun i _ => Tk0 i ψ) (mem_univ i)
  --> this : Tk i ψ ≤ ∑ x, Tk x ψ
  unfold Hn; /-> ⊢ Tk i ψ + nn ψ ≤ nn ψ + ∑ i, Tk i ψ -/ linarith
lemma Tk_eq (h : Trial ψ) (i) : Tk i ψ = ∑ k, ∫ x, pd (unitOf i k) ψ x^2 := integral_finsetSum _ fun _ _ => by fun_prop
lemma Sw_eq (h : Trial ψ) (v : Weight V) (w) : form (Sw w V) ψ ψ = ∑ i, w i * Tk i ψ/2 + ∫ x, V x * ψ x^2 := by
  rw [form_eq v h h]
  --> ⊢ ∑ i, ∑ k, (∫ (x : Config N), pd (unitOf i k) ψ x * pd (unitOf i k) ψ x) / (2 * (Sw w V).mass i) + ∫ (x : Fin N → Space), (Sw w V).potential x * (ψ x * ψ x) = …
  simp only [Sw, Tk_eq h, sq, mul_sum, sum_div]
  --> ⊢ ∑ i, ∑ k, … / (2 * (w i)⁻¹) + ∫ (x : Fin N → Space), V x * (ψ x * ψ x) = ∑ x, ∑ i, (w x * ∫ (x_1 : Config N), pd (unitOf x i) ψ x_1 * pd (unitOf x i) ψ x_1) / 2 + ∫ (x : Config N), V x * (ψ x * ψ x)
  congr 1
  --> ⊢ ∑ i, ∑ k, (∫ (x : Config N), pd (unitOf i k) ψ x * pd (unitOf i k) ψ x) / (2 * (w i)⁻¹) = ∑ x, ∑ i, (w x * ∫ (x_1 : Config N), pd (unitOf x i) ψ x_1 * pd (unitOf x i) ψ x_1) / 2
  refine sum_congr rfl fun _ _ => sum_congr rfl fun _ _ => ?_
  --> x✝³ : Fin N;  x✝² : x✝³ ∈ univ;  x✝¹ : Fin 3;  x✝ : x✝¹ ∈ univ
  --> ⊢ (∫ (x : Config N), pd (unitOf x✝³ x✝¹) ψ x * pd (unitOf x✝³ x✝¹) ψ x) / (2 * (w x✝³)⁻¹) = (w x✝³ * ∫ (x : Config N), pd (unitOf x✝³ x✝¹) ψ x * pd (unitOf x✝³ x✝¹) ψ x) / 2
  simp only [div_eq_mul_inv, mul_inv, inv_inv]; /-> ⊢ … * (2⁻¹ * w x✝³) = … * 2⁻¹ -/ ring
lemma hardyT (v : Weight V) (i) (Z : ℝ) (H : ∀ ψ, Test ψ → 2*Z*∫ x, V x * ψ x^2 ≤ Tk i ψ + Z^2 * nn ψ) (h : Trial ψ) : 2*Z*∫ x, V x * ψ x^2 ≤ Tk i ψ + Z^2 * nn ψ := by
  obtain ⟨Ψ, a⟩ := h.exists_approximates
  --> Ψ : ℕ → Config N → ℝ;  a : Approximates Ψ ψ
  have t (n) : Trial (Ψ n) := (a.test n).trial
  have A {V : Config N → ℝ} (v : Weight V) (w : Fin N → ℝ) : Tendsto (fun n => ∑ i, w i * Tk i (Ψ n)/2 + ∫ x, V x * Ψ n x^2) atTop (𝓝 (∑ i, w i * Tk i ψ/2 + ∫ x, V x * ψ x^2)) := by
    simpa only [Sw_eq h v, Sw_eq (t _) v] using a.tendsto_form (S := Sw w V) a v
  have b := (A v 0).const_mul (2*Z)
  --> b : Tendsto (fun x => 2 * Z * (∑ i, 0 i * Tk i (Ψ x) / 2 + ∫ (x_1 : Config N), V x_1 * Ψ x x_1 ^ 2)) atTop (𝓝 (2 * Z * (∑ i, 0 i * Tk i ψ / 2 + ∫ (x : Config N), V x * ψ x ^ 2)))
  have c := A (V := fun _ => Z^2) (by fun_prop) fun j => if j = i then 2 else 0
  --> c : Tendsto (fun n => ∑ i_1, (if i_1 = i then 2 else 0) * Tk i_1 (Ψ n) / 2 + ∫ (x : Config N), Z ^ 2 * Ψ n x ^ 2) atTop (𝓝 (∑ i_1, (if i_1 = i then 2 else 0) * Tk i_1 ψ / 2 + ∫ (x : Config N), Z ^ 2 * ψ x ^ 2))
  simp [← sum_div, integral_const_mul] at b c
  --> b : Tendsto (fun x => 2 * Z * …) atTop (𝓝 (2 * Z * ∫ (x : Config N), V x * ψ x ^ 2))
  --> c : Tendsto (fun n => Tk i (Ψ n) + Z ^ 2 * ∫ (a : Config N), Ψ n a ^ 2) atTop (𝓝 (Tk i ψ + Z ^ 2 * ∫ (a : Config N), ψ a ^ 2))
  exact le_of_tendsto_of_tendsto' b c fun n => H _ (a.test n)
def Un (i : Fin N) (ψ : Config N → ℝ) := ∫ x, 1/‖x i‖ * ψ x^2
def Ue (i j : Fin N) (ψ : Config N → ℝ) := ∫ x, 1/‖x i - x j‖ * ψ x^2
lemma Un0 (i) (ψ : Config N → ℝ) : 0 ≤ Un i ψ := by unfold Un; /-> ⊢ 0 ≤ ∫ (x : Config N), 1 / ‖x i‖ * ψ x ^ 2 -/ positivity
lemma Ue0 (i j) (ψ : Config N → ℝ) : 0 ≤ Ue i j ψ := by unfold Ue; /-> ⊢ 0 ≤ ∫ (x : Config N), 1 / ‖x i - x j‖ * ψ x ^ 2 -/ positivity
lemma Un_le (h : Trial ψ) (i) (Z : ℝ) : 2*Z*Un i ψ ≤ Tk i ψ + Z^2 * nn ψ :=
  hardyT (by fun_prop) i Z (fun ψ t => by simpa only [sub_zero, Tk, nn] using coulomb_nucleus_le t i 0 Z) h
lemma Ue_le (h : Trial ψ) {i j} (n : i ≠ j) (Z : ℝ) : 2*Z*Ue i j ψ ≤ Tk i ψ + Z^2 * nn ψ :=
  hardyT (by fun_prop) i Z (fun ψ t => coulomb_pair_le t n Z) h
lemma Ue_c (i j) (ψ : Config N → ℝ) : Ue i j ψ = Ue j i ψ := by unfold Ue; congr; ext x; /-> x : Config N  ⊢ 1 / ‖x i - x j‖ * ψ x ^ 2 = 1 / ‖x j - x i‖ * ψ x ^ 2 -/ rw [norm_sub_rev]
def Atm (N : ℕ) := molecule N (N-N/2) nuclei
lemma At_r (N) : Regular (Atm N) := regular_molecule _ _ _
lemma z3 : (!₂[0,0,0] : Space) = 0 := by ext i; fin_cases i <;> rfl
lemma At_p (N) : (Atm N).potential = fun x => ∑ i, (∑ j ∈ Iio i, 1/‖x i - x j‖ - 31 * (1/‖x i‖)) := by
  ext x; /-> x : Fin N → Space  ⊢ (Atm N).potential x = ∑ i, (∑ j < i, 1 / ‖x i - x j‖ - 31 * (1 / ‖x i‖)) -/ simp [Atm, molecule, coulomb, nuclei, nuclearRepulsion, z3, div_eq_mul_inv]
lemma At_w (N) : Weight (Atm N).potential := by rw [At_p]; /-> ⊢ Weight fun x => ∑ i, (∑ j < i, 1 / ‖x i - x j‖ - 31 * (1 / ‖x i‖)) -/ fun_prop
lemma At_s (h : Trial ψ) : form (Atm N) ψ ψ = ∑ i, Tk i ψ/2 + ∫ x, (Atm N).potential x * ψ x^2 := by
  have := Sw_eq h (At_w N) fun _ => 1
  --> this : form (Sw (fun x => 1) (Atm N).potential) ψ ψ = ∑ i, 1 * Tk i ψ / 2 + ∫ (x : Config N), (Atm N).potential x * ψ x ^ 2
  simp only [one_mul] at this
  --> this : … = ∑ x, Tk x ψ / 2 + …
  rw [← this]; /-> ⊢ form (Atm N) ψ ψ = form (Sw (fun x => 1) (Atm N).potential) ψ ψ -/ simp [form, Sw, Atm, molecule]
lemma At_e (h : Trial ψ) : form (Atm N) ψ ψ = ∑ i, (Tk i ψ/2 + (∑ j ∈ Iio i, Ue i j ψ - 31 * Un i ψ)) := by
  rw [At_s h, sum_add_distrib, At_p]; congr 1
  --> ⊢ ∫ (x : Fin N → Space), (fun x => ∑ i, (∑ j < i, 1 / ‖x i - x j‖ - 31 * (1 / ‖x i‖))) x * ψ x ^ 2 = ∑ x, (∑ j < x, Ue x j ψ - 31 * Un x ψ)
  simp only [sum_mul]
  --> ⊢ ∫ (x : Fin N → Space), ∑ i, … * ψ x ^ 2 = …
  rw [integral_finsetSum _ fun _ _ => by fun_prop]
  --> ⊢ ∑ i, ∫ (a : Fin N → Space), (∑ j < i, 1 / ‖a i - a j‖ - 31 * (1 / ‖a i‖)) * ψ a ^ 2 = …
  refine sum_congr rfl fun i _ => ?_
  --> i : Fin N;  x✝ : i ∈ univ  ⊢ … = ∑ j < i, Ue i j ψ - 31 * Un i ψ
  simp only [sub_mul, sum_mul, mul_assoc]
  --> ⊢ ∫ (a : Fin N → Space), ∑ i_1 < i, 1 / ‖a i - a i_1‖ * ψ a ^ 2 - 31 * (1 / ‖a i‖ * ψ a ^ 2) = ∑ j < i, Ue i j ψ - 31 * Un i ψ
  rw [integral_sub (by fun_prop) (by fun_prop), integral_finsetSum _ fun _ _ => by fun_prop, integral_const_mul]; /-> ⊢ (∑ i_1 < i, ∫ (a : Fin N → Space), 1 / ‖a i - a i_1‖ * ψ a ^ 2) - 31 * ∫ (a : Fin N → Space), 1 / ‖a i‖ * ψ a ^ 2 = ∑ j < i, Ue i j ψ - 31 * Un i ψ -/ rfl
lemma At_b (h : Trial ψ) : |form (Atm N) ψ ψ| ≤ N * ((N+32) * Hn ψ) := by
  rw [At_e h]
  --> ⊢ |∑ i, (Tk i ψ / 2 + (∑ j < i, Ue i j ψ - 31 * Un i ψ))| ≤ ↑N * ((↑N + 32) * Hn ψ)
  refine (abs_sum_le_sum_abs _ _).trans ((sum_le_card_nsmul _ _ ((N+32) * Hn ψ) fun i _ => ?_).trans (by simp))
  --> i : Fin N;  x✝ : i ∈ univ  ⊢ |Tk i ψ / 2 + (∑ j < i, Ue i j ψ - 31 * Un i ψ)| ≤ (↑N + 32) * Hn ψ
  have a := TkH i ψ; have b := Tk0 i ψ; have c := nn0 ψ; have d := Un0 i ψ; have e := Un_le h i 1
  --> a : Tk i ψ + nn ψ ≤ Hn ψ;  b : 0 ≤ Tk i ψ;  c : 0 ≤ nn ψ;  d : 0 ≤ Un i ψ
  --> e : 2 * 1 * Un i ψ ≤ Tk i ψ + 1 ^ 2 * nn ψ
  have f : 0 ≤ ∑ j ∈ Iio i, Ue i j ψ := sum_nonneg fun _ _ => Ue0 ..
  have g : ∑ j ∈ Iio i, Ue i j ψ ≤ ∑ j : Fin N, Hn ψ :=
    (sum_le_sum fun j m => by linarith [Ue_le h (mem_Iio.1 m).ne' 1]).trans (sum_le_univ_sum_of_nonneg fun _ => Hn0 ψ)
  simp at g
  --> g : ∑ j < i, Ue i j ψ ≤ ↑N * Hn ψ
  rw [abs_le]; /-> ⊢ -((↑N + 32) * Hn ψ) ≤ … ∧ Tk i ψ / 2 + (∑ j < i, Ue i j ψ - 31 * Un i ψ) ≤ (↑N + 32) * Hn ψ -/ constructor <;> linarith
def l2 (a b : ℝ) (ψ χ : Config N → ℝ) := fun x => a * ψ x + b * χ x
lemma l2_t (h : Trial ψ) (k : Trial χ) (a b) : Trial (l2 a b ψ χ) := by unfold l2; /-> ⊢ Trial fun x => a * ψ x + b * χ x -/ fun_prop
lemma l2_f {S : Particles N} (v : Weight S.potential) (h : Trial ψ) (k : Trial χ) {φ} (t : Trial φ) (a b) : form S (l2 a b ψ χ) φ = a * form S ψ φ + b * form S χ φ := by
  unfold l2
  --> ⊢ form S (fun x => a * ψ x + b * χ x) φ = a * form S ψ φ + b * form S χ φ
  simpa using form_sum_sum (u := ![ψ,χ]) (w := ![φ]) v univ univ ![a,b] ![1] (by simp [Fin.forall_fin_two, h, k]) (by simp [t])
lemma l2_ff {S : Particles N} (v : Weight S.potential) (h : Trial ψ) (k : Trial χ) (a b) : form S (l2 a b ψ χ) (l2 a b ψ χ) = a^2 * form S ψ ψ + 2*a*b * form S ψ χ + b^2 * form S χ χ := by
  rw [l2_f v h k (l2_t h k a b), form_comm, form_comm (φ := χ), l2_f v h k h, l2_f v h k k, form_comm (φ := χ) (ψ := ψ)]; /-> ⊢ a * (a * form S ψ ψ + b * form S ψ χ) + b * (a * form S ψ χ + b * form S χ χ) = … -/ ring
def Sh (S : Particles N) (c : ℝ) := S.perturb fun _ => c
lemma Sh_w {S : Particles N} (v : Weight S.potential) (c) : Weight (Sh S c).potential := by
  show Weight fun x => S.potential x + c; fun_prop
lemma Sh_f {S : Particles N} (v : Weight S.potential) (h : Trial ψ) (k : Trial χ) (c) : form (Sh S c) ψ χ = form S ψ χ + c * ∫ x, ψ x * χ x := by
  rw [form_eq (Sh_w v c) h k, form_eq v h k]
  --> ⊢ ∑ i, ∑ k, (∫ (x : Config N), pd (unitOf i k) ψ x * pd (unitOf i k) χ x) / (2 * (Sh S c).mass i) + ∫ (x : Fin N → Space), (Sh S c).potential x * (ψ x * χ x) = (∑ i, ∑ k, (∫ (x : Config N), pd (unitOf i k) ψ x * pd (unitOf i k) χ x) / (2 * S.mass i) + ∫ (x : Fin N → Space), S.potential x * (ψ x * χ x)) + c * ∫ (x : Config N), ψ x * χ x
  simp only [Sh, Particles.perturb, add_mul]
  --> ⊢ … + ∫ (x : Fin N → Space), S.potential x * (ψ x * χ x) + c * (ψ x * χ x) = (∑ i, ∑ k, (∫ (x : Config N), pd (unitOf i k) ψ x * pd (unitOf i k) χ x) / (2 * S.mass i) + …) + c * ∫ (x : Config N), ψ x * χ x
  rw [integral_add (by fun_prop) (by fun_prop), integral_const_mul, add_assoc]
lemma Sh_ff {S : Particles N} (v : Weight S.potential) (h : Trial ψ) (c) : form (Sh S c) ψ ψ = form S ψ ψ + c * nn ψ := by simp only [Sh_f v h h, nn, sq]
lemma Hn_f (h : Trial ψ) : Hn ψ = form (Sw (fun _ => 2) fun _ => 1) ψ ψ := by
  rw [Sw_eq h (by fun_prop)]; /-> ⊢ Hn ψ = ∑ i, 2 * Tk i ψ / 2 + ∫ (x : Config N), 1 * ψ x ^ 2 -/ simp [Hn, nn, add_comm]
lemma Hn_l (h : Trial ψ) (k : Trial χ) (b) : Hn (l2 1 b ψ χ) ≤ 2 * Hn ψ + 2 * (b^2 * Hn χ) := by
  have := Hn0 (l2 1 (-b) ψ χ)
  --> this : 0 ≤ Hn (l2 1 (-b) ψ χ)
  have v : Weight (Sw (N := N) (fun _ => 2) fun _ => 1).potential := by show Weight fun _ => _; /-> ⊢ Weight fun x => (Sw (fun x => 2) fun x => 1).potential x -/ fun_prop
  rw [Hn_f (l2_t h k _ _), l2_ff v h k] at this ⊢
  --> this : 0 ≤ 1 ^ 2 * form (Sw (fun x => 2) fun x => 1) ψ ψ + 2 * 1 * -b * form (Sw (fun x => 2) fun x => 1) ψ χ + (-b) ^ 2 * form (Sw (fun x => 2) fun x => 1) χ χ
  --> ⊢ 1 ^ 2 * form (Sw (fun x => 2) fun x => 1) ψ ψ + 2 * 1 * b * form (Sw (fun x => 2) fun x => 1) ψ χ + b ^ 2 * form (Sw (fun x => 2) fun x => 1) χ χ ≤ 2 * Hn ψ + 2 * (b ^ 2 * Hn χ)
  rw [Hn_f h, Hn_f k]; /-> ⊢ … ≤ 2 * form (Sw (fun x => 2) fun x => 1) ψ ψ + 2 * (b ^ 2 * form (Sw (fun x => 2) fun x => 1) χ χ) -/ linarith
lemma closed (E : ℝ) (h : Trial ψ) (H : ∀ δ > 0, ∃ χ, Trial χ ∧ Hn (l2 1 (-1) ψ χ) ≤ δ ∧ 0 ≤ form (Sh (Atm N) E) χ χ) : 0 ≤ form (Sh (Atm N) E) ψ ψ := by
  obtain ⟨C, c0, hC⟩ : ∃ C ≥ 0, ∀ φ : Config N → ℝ, Trial φ → |form (Sh (Atm N) E) φ φ| ≤ C * Hn φ := by
    refine ⟨N*(N+32)+|E|, by positivity, fun φ t => ?_⟩
    --> φ : Config N → ℝ;  t : Trial φ  ⊢ |form (Sh (Atm N) E) φ φ| ≤ (↑N * (↑N + 32) + |E|) * Hn φ
    rw [Sh_ff (At_w N) t]; refine (abs_add_le _ _).trans ?_
    --> ⊢ |form (Atm N) φ φ| + |E * nn φ| ≤ (↑N * (↑N + 32) + |E|) * Hn φ
    rw [abs_mul, abs_of_nonneg (nn0 φ)]; /-> ⊢ |form (Atm N) φ φ| + |E| * nn φ ≤ (↑N * (↑N + 32) + |E|) * Hn φ -/ nlinarith [At_b t, nnH φ, abs_nonneg E]
  have v := Sh_w (At_w N) E
  --> v : Weight (Sh (Atm N) E).potential
  generalize Sh (Atm N) E = S at *
  --> S : Particles N;  H : ∀ δ > 0, ∃ χ, Trial χ ∧ Hn (l2 1 (-1) ψ χ) ≤ δ ∧ 0 ≤ form S χ χ
  --> hC : ∀ (φ : Config N → ℝ), Trial φ → |form S φ φ| ≤ C * Hn φ;  v : Weight S.potential
  --> ⊢ 0 ≤ form S ψ ψ
  have key (L : ℝ) (l : 1 ≤ L) : 0 ≤ (L+1) * form S ψ ψ + C * (2 * Hn ψ + 4) := by
    obtain ⟨χ, t, a, b⟩ := H (1/L^2) (by positivity)
    --> χ : Config N → ℝ;  t : Trial χ;  a : Hn (l2 1 (-1) ψ χ) ≤ 1 / L ^ 2;  b : 0 ≤ form S χ χ
    have r := l2_t h t 1 (-1)
    --> r : Trial (l2 1 (-1) ψ χ)
    rw [show χ = l2 1 (-1) ψ (l2 1 (-1) ψ χ) by ext; simp [l2]] at b
    --> b : 0 ≤ form S (l2 1 (-1) ψ (l2 1 (-1) ψ χ)) (l2 1 (-1) ψ (l2 1 (-1) ψ χ))
    generalize l2 1 (-1) ψ χ = ρ at *
    --> ρ : Config N → ℝ;  a : Hn ρ ≤ 1 / L ^ 2;  b : 0 ≤ form S (l2 1 (-1) ψ ρ) (l2 1 (-1) ψ ρ);  r : Trial ρ
    rw [le_div_iff₀' (by positivity)] at a
    --> a : L ^ 2 * Hn ρ ≤ 1
    have c := (abs_le.1 (hC _ (l2_t h r 1 L))).1
    --> c : -(C * Hn (l2 1 L ψ ρ)) ≤ form S (l2 1 L ψ ρ) (l2 1 L ψ ρ)
    rw [l2_ff v h r] at b c
    --> b : 0 ≤ 1 ^ 2 * form S ψ ψ + 2 * 1 * -1 * form S ψ ρ + (-1) ^ 2 * form S ρ ρ
    --> c : -(C * Hn (l2 1 L ψ ρ)) ≤ 1 ^ 2 * form S ψ ψ + 2 * 1 * L * form S ψ ρ + L ^ 2 * form S ρ ρ
    have l0 : 0 ≤ L := by linarith
    have d := mul_le_mul_of_nonneg_left (abs_le.1 (hC _ r)).2 (show 0 ≤ L^2+L by positivity)
    --> d : (L ^ 2 + L) * form S ρ ρ ≤ (L ^ 2 + L) * (C * Hn ρ)
    linarith [mul_nonneg l0 b, mul_le_mul_of_nonneg_left (Hn_l h r L) c0, mul_le_mul_of_nonneg_left a c0, mul_nonneg (mul_nonneg c0 (Hn0 ρ)) (mul_nonneg l0 (sub_nonneg.2 l))]
  by_contra! n
  --> n : form S ψ ψ < 0  ⊢ False
  have p : 0 ≤ C * (2 * Hn ψ + 4) / -form S ψ ψ := div_nonneg (by have := Hn0 ψ; positivity) (by linarith)
  linarith [key _ (le_add_of_nonneg_right p), div_mul_cancel₀ (C * (2 * Hn ψ + 4)) (neg_ne_zero.2 n.ne)]
lemma Sw_p {v : Space → ℝ} (hv : Weight v) (hV : ∀ i, Weight fun x : Config N => v (x i)) (w : Fin N → ℝ) {φ χ : Fin N → Space → ℝ} (hφ : ∀ i, Trial (φ i)) (hχ : ∀ i, Trial (χ i)) :
    form (Sw w fun x => ∑ i, w i * v (x i)) (fun x => ∏ i, φ i (x i)) (fun x => ∏ i, χ i (x i)) = ∑ i, w i * (form₁ v (φ i) (χ i) * ∏ m ∈ univ.erase i, ∫ y, φ m y * χ m y) := by
  have slope (i k) : ∫ x, pd (unitOf i k) (fun x => ∏ m, φ m (x m)) x * pd (unitOf i k) (fun x => ∏ m, χ m (x m)) x = (∫ y, pd (unit k) (φ i) y * pd (unit k) (χ i) y) * ∏ m ∈ univ.erase i, ∫ y, φ m y * χ m y := by
    rw [← integral_replace]
    --> ⊢ … = ∫ (x : Config N), pd (unit k) (φ i) (x i) * pd (unit k) (χ i) (x i) * ∏ m ∈ univ.erase i, φ m (x m) * χ m (x m)
    refine integral_congr_ae ?_
    --> ⊢ (fun x => …) =ᵐ[volume] fun x => …
    filter_upwards [pd_product hφ i k, pd_product hχ i k] with x h₁ h₂
    --> x : Config N
    --> h₁ : pd (unitOf i k) (fun x => ∏ m, φ m (x m)) x = pd (unit k) (φ i) (x i) * ∏ m ∈ univ.erase i, φ m (x m)
    --> h₂ : pd (unitOf i k) (fun x => ∏ m, χ m (x m)) x = pd (unit k) (χ i) (x i) * ∏ m ∈ univ.erase i, χ m (x m)
    --> ⊢ pd (unitOf i k) (fun x => ∏ m, φ m (x m)) x * pd (unitOf i k) (fun x => ∏ m, χ m (x m)) x = pd (unit k) (φ i) (x i) * pd (unit k) (χ i) (x i) * ∏ m ∈ univ.erase i, φ m (x m) * χ m (x m)
    rw [h₁, h₂, prod_mul_distrib]; ring
  have a := Trial.prod hφ; have b := Trial.prod hχ
  --> a : Trial fun x => ∏ i, φ i (x i);  b : Trial fun x => ∏ i, χ i (x i)
  have I {V f g : Config N → ℝ} (_ : Weight V) (_ : Trial f) (_ : Trial g) (c : ℝ) : Integrable fun x => c * V x * (f x * g x) := by fun_prop
  rw [form_eq (by show Weight fun x : Config N => ∑ i, w i * v (x i); fun_prop) a b]
  --> ⊢ ∑ i, ∑ k, (∫ (x : Config N), pd (unitOf i k) (fun x => ∏ i, φ i (x i)) x * pd (unitOf i k) (fun x => ∏ i, χ i (x i)) x) / (2 * (Sw w fun x => ∑ i, w i * v (x i)).mass i) + ∫ (x : Fin N → Space), (Sw w fun x => ∑ i, w i * v (x i)).potential x * ((∏ i, φ i (x i)) * ∏ i, χ i (x i)) = …
  simp only [Sw, slope, sum_mul]
  --> ⊢ ∑ x, ∑ k, ((∫ (y : Space), pd (unit k) (φ x) y * pd (unit k) (χ x) y) * ∏ m ∈ univ.erase x, ∫ (y : Space), φ m y * χ m y) / (2 * (w x)⁻¹) + ∫ (x : Fin N → Space), ∑ i, w i * v (x i) * ((∏ i, φ i (x i)) * ∏ i, χ i (x i)) = …
  rw [integral_finsetSum _ fun i _ => I (hV i) a b _, ← sum_add_distrib]
  --> ⊢ ∑ x, (… + ∫ (a : Config N), w x * v (a x) * ((∏ i, φ i (a i)) * ∏ i, χ i (a i))) = …
  refine sum_congr rfl fun i _ => ?_
  --> i : Fin N;  x✝ : i ∈ univ
  --> ⊢ ∑ k, ((∫ (y : Space), pd (unit k) (φ i) y * pd (unit k) (χ i) y) * …) / (2 * (w i)⁻¹) + ∫ (a : Config N), w i * v (a i) * ((∏ i, φ i (a i)) * ∏ i, χ i (a i)) = w i * (form₁ v (φ i) (χ i) * ∏ m ∈ univ.erase i, ∫ (y : Space), φ m y * χ m y)
  simp only [mul_assoc, ← prod_mul_distrib]
  --> ⊢ … + ∫ (a : Config N), w i * (v (a i) * ∏ x, φ x (a x) * χ x (a x)) = …
  rw [integral_const_mul, integral_one (fun m y => φ m y * χ m y), form₁_eq hv (hφ i) (hχ i)]
  --> ⊢ … + w i * ((∫ (y : Space), v y * (φ i y * χ i y)) * …) = w i * ((∑ k, (∫ (x : Space), pd (unit k) (φ i) x * pd (unit k) (χ i) x) / 2 + ∫ (x : Space), v x * (φ i x * χ i x)) * ∏ m ∈ univ.erase i, ∫ (y : Space), φ m y * χ m y)
  simp only [Fin.sum_univ_three, div_eq_mul_inv, mul_inv, inv_inv]; ring
section
variable {ι : Type} (e : ι → Space → ℝ)
def Pd (p : Fin N → ι) (x : Config N) := ∏ i, e (p i) (x i)
abbrev Bx (N : ℕ) (t : Finset ι) := Fintype.piFinset fun _ : Fin N => t
def Wv (t : Finset ι) (c : (Fin N → ι) → ℝ) (x : Config N) := ∑ p ∈ Bx N t, c p * Pd e p x
def Cf (ψ : Config N → ℝ) (p : Fin N → ι) := ∫ x, Pd e p x * ψ x
def Pau (c : (Fin N → ι) → ℝ) := ∀ i j : Fin N, i ≠ j → (i.val < N-N/2 ↔ j.val < N-N/2) → ∀ x, c (x ∘ Equiv.swap i j) = -c x
lemma Pd_p (p x) (σ : Equiv.Perm (Fin N)) : Pd e (p ∘ σ) (x ∘ σ) = Pd e p x := Equiv.prod_comp σ fun i => e (p i) (x i)
lemma Bx_p (t : Finset ι) (σ : Equiv.Perm (Fin N)) (f : _ → ℝ) : ∑ p ∈ Bx N t, f (p ∘ σ) = ∑ p ∈ Bx N t, f p := by
  apply sum_nbij' (· ∘ σ) (· ∘ σ.symm) <;> simp +contextual [Function.comp_assoc]
lemma Cf_pau (h : Pau ψ) : Pau (Cf e ψ) := fun i j n s p => by
  --> ⊢ Cf e ψ (p ∘ ⇑(Equiv.swap i j)) = -Cf e ψ p
  rw [Cf, ← integral_permute (Equiv.swap i j)]; /-> ⊢ ∫ (x : Config N), Pd e (p ∘ ⇑(Equiv.swap i j)) (x ∘ ⇑(Equiv.swap i j)) * ψ (x ∘ ⇑(Equiv.swap i j)) = -Cf e ψ p -/ simp only [Pd_p, h i j n s, mul_neg, integral_neg, Cf]
lemma Wv_pau (t) {c : (Fin N → ι) → ℝ} (h : Pau c) : Pau (Wv e t c) := fun i j n s p => by
  --> ⊢ Wv e t c (p ∘ ⇑(Equiv.swap i j)) = -Wv e t c p
  rw [Wv, ← Bx_p t (Equiv.swap i j)]; /-> ⊢ ∑ p_1 ∈ Bx N t, c (p_1 ∘ ⇑(Equiv.swap i j)) * Pd e (p_1 ∘ ⇑(Equiv.swap i j)) (p ∘ ⇑(Equiv.swap i j)) = -Wv e t c p -/ simp only [Pd_p, h i j n s, neg_mul, sum_neg_distrib, Wv]
variable {e}
lemma Pd_t (h : ∀ i, Trial (e i)) (p : Fin N → ι) : Trial (Pd e p) := Trial.prod fun _ => h _
lemma Wv_t (h : ∀ i, Trial (e i)) (t) (c : (Fin N → ι) → ℝ) : Trial (Wv e t c) := Trial.sum _ fun _ _ => (Pd_t h _).const_mul _
lemma Pd_i (p q : Fin N → ι) : ∫ x, Pd e p x * Pd e q x = ∏ i, ∫ y, e (p i) y * e (q i) y := by
  simp only [Pd, ← prod_mul_distrib]; /-> ⊢ ∫ (x : Config N), ∏ x_1, e (p x_1) (x x_1) * e (q x_1) (x x_1) = ∏ i, ∫ (y : Space), e (p i) y * e (q i) y -/ exact integral_fintype_prod_volume_eq_prod fun i y => e (p i) y * e (q i) y
end
end G
end
end

-- Module D2
section
noncomputable section
namespace G
open MeasureTheory QM Finset Real Filter Topology 
set_option maxHeartbeats 400000
open FK
open Equiv (Perm swap)
variable {N n : ℕ} {F : LF}
lemma Bx_c (t : Finset ℕ) (f : _ → ℝ) : ∑ p ∈ Bx (N+1) t, f p = ∑ a ∈ t, ∑ p ∈ Bx N t, f (Fin.cons a p) := by
  rw [← sum_product']; /-> ⊢ ∑ p ∈ Bx (N + 1) t, f p = ∑ x ∈ t ×ˢ Bx N t, f (Fin.cons x.1 x.2) -/ refine sum_nbij' (fun p => (p 0, Fin.tail p)) (fun x => Fin.cons x.1 x.2) ?_ ?_ ?_ ?_ ?_ <;> simp +contextual [Fin.forall_fin_succ, Fin.tail]
def sgn (σ : Perm (Fin N)) : ℝ := ((Equiv.Perm.sign σ : ℤ) : ℝ)
lemma sgn_m (σ τ : Perm (Fin N)) : sgn (σ*τ) = sgn σ * sgn τ := by simp [sgn]
lemma sgn_s {i j : Fin N} (h : i ≠ j) : sgn (Equiv.swap i j) = -1 := by simp [sgn, h]
lemma sgn_q (σ : Perm (Fin N)) : sgn σ * sgn σ = 1 := by rcases Int.units_eq_one_or (Equiv.Perm.sign σ) with h | h <;> simp [sgn, h]
lemma as_adj (h : AS F) (i : Fin N) (u : Fin (N+1) → Lt) : F (List.ofFn fun j => u (Equiv.swap i.castSucc i.succ j)) = -F (List.ofFn u) := by
  induction N generalizing F with
  --> i : Fin 0;  u : Fin (0 + 1) → Lt
  | zero => exact i.elim0
  | succ N ih =>
    --> ih : ∀ {F : LF}, AS F → ∀ (i : Fin N) (u : Fin (N + 1) → Lt), F (List.ofFn fun j => u ((swap i.castSucc i.succ) j)) = -F (List.ofFn u)
    --> i : Fin (N + 1);  u : Fin (N + 1 + 1) → Lt
    induction i using Fin.cases with
    | zero =>
      --> ⊢ F (List.ofFn fun j => u ((swap (Fin.castSucc 0) (Fin.succ 0)) j)) = -F (List.ofFn u)
      have e (j : Fin N) : Equiv.swap 0 1 j.succ.succ = j.succ.succ := Equiv.swap_apply_of_ne_of_ne (Fin.succ_ne_zero _) (Fin.succ_succ_ne_one _)
      simpa [List.ofFn_succ, e] using h [] (List.ofFn fun j : Fin N => u j.succ.succ) (u 1) (u 0)
    | succ i =>
      --> i : Fin N  ⊢ F (List.ofFn fun j => u ((swap i.succ.castSucc i.succ.succ) j)) = -F (List.ofFn u)
      rw [List.ofFn_succ, List.ofFn_succ (f := u), ← Fin.succ_castSucc, Equiv.swap_apply_of_ne_of_ne (Fin.succ_ne_zero _).symm (Fin.succ_ne_zero _).symm]
      --> ⊢ F (u 0 :: List.ofFn fun i_1 => u ((swap i.castSucc.succ i.succ.succ) i_1.succ)) = -F (u 0 :: List.ofFn fun i => u i.succ)
      simp only [(Fin.succ_injective _).swap_apply]; /-> ⊢ F (u 0 :: List.ofFn fun i_1 => u ((swap i.castSucc i.succ) i_1).succ) = … -/ exact ih (h.c (u 0)) i fun j => u j.succ
lemma as_p (h : AS F) (σ : Perm (Fin N)) (u : Fin N → Lt) : F (List.ofFn (u ∘ σ)) = sgn σ * F (List.ofFn u) := by
  cases N with
  --> σ : Perm (Fin 0);  u : Fin 0 → Lt
  | zero => rw [Subsingleton.elim σ 1]; /-> ⊢ F (List.ofFn (u ∘ ⇑1)) = sgn 1 * F (List.ofFn u) -/ simp [sgn]
  | succ N =>
    --> σ : Perm (Fin (N + 1));  u : Fin (N + 1) → Lt
    have m : σ ∈ (⊤ : Submonoid _) := trivial
    --> m : σ ∈ ⊤
    rw [← Equiv.Perm.mclosure_swap_castSucc_succ] at m
    --> m : σ ∈ Submonoid.closure (Set.range fun i => swap i.castSucc i.succ)
    induction m using Submonoid.closure_induction generalizing u with
    --> x : Perm (Fin (N + 1));  k : x ∈ Set.range fun i => swap i.castSucc i.succ
    --> ⊢ F (List.ofFn (u ∘ ⇑x)) = sgn x * F (List.ofFn u)
    | mem x k => obtain ⟨i,rfl⟩ := k; rw [sgn_s (by simp [Fin.ext_iff]), neg_one_mul]; /-> i : Fin N  ⊢ F (List.ofFn (u ∘ ⇑((fun i => swap i.castSucc i.succ) i))) = -F (List.ofFn u) -/ exact as_adj h i u
    --> ⊢ F (List.ofFn (u ∘ ⇑1)) = sgn 1 * F (List.ofFn u)
    | one => simp [sgn]
    --> a b : Perm (Fin (N + 1));  hx✝ : a ∈ Submonoid.closure (Set.range fun i => swap i.castSucc i.succ)
    --> hy✝ : b ∈ Submonoid.closure (Set.range fun i => swap i.castSucc i.succ)
    --> A : ∀ (u : Fin (N + 1) → Lt), F (List.ofFn (u ∘ ⇑a)) = sgn a * F (List.ofFn u)
    --> B : ∀ (u : Fin (N + 1) → Lt), F (List.ofFn (u ∘ ⇑b)) = sgn b * F (List.ofFn u)
    --> ⊢ F (List.ofFn (u ∘ ⇑(a * b))) = sgn (a * b) * F (List.ofFn u)
    | mul a b _ _ A B => rw [Equiv.Perm.coe_mul, ← Function.comp_assoc, B, A, sgn_m]; /-> ⊢ sgn b * (sgn a * F (List.ofFn u)) = sgn a * sgn b * F (List.ofFn u) -/ ring
def GT' (F : LF) (s p : Fin N → ℕ) := F (List.ofFn fun i => (p i, s i))
abbrev Kn (N : ℕ) := (Fin N → ℕ) → (Fin N → ℕ) → ℝ
def vl (n : ℕ) (κ : Kn N) (c d : (Fin N → ℕ) → ℝ) := ∑ p ∈ Bx N (range n), ∑ q ∈ Bx N (range n), c p * κ p q * d q
def WWn (n : ℕ) (F F' : LF) (κ : Kn N) := ∑ s ∈ Bx N (range 2), vl n κ (GT' F s) (GT' F' s)
lemma vl_p (h : AS F) (σ : Perm (Fin N)) (κ : Kn N) (s) : vl n κ (GT' F (s ∘ σ)) (GT' F (s ∘ σ)) = vl n (fun p q => κ (p ∘ σ) (q ∘ σ)) (GT' F s) (GT' F s) := by
  have e (p) : GT' F (s ∘ σ) (p ∘ σ) = sgn σ * GT' F s p := as_p h σ fun i => (p i, s i)
  unfold vl; rw [← Bx_p _ σ]; refine sum_congr rfl fun p _ => ?_; rw [← Bx_p _ σ]; refine sum_congr rfl fun q _ => ?_
  --> p : Fin N → ℕ;  x✝¹ : p ∈ Bx N (range n);  q : Fin N → ℕ;  x✝ : q ∈ Bx N (range n)
  --> ⊢ GT' F (s ∘ ⇑σ) (p ∘ ⇑σ) * κ (p ∘ ⇑σ) (q ∘ ⇑σ) * GT' F (s ∘ ⇑σ) (q ∘ ⇑σ) = GT' F s p * (fun p q => κ (p ∘ ⇑σ) (q ∘ ⇑σ)) p q * GT' F s q
  rw [e, e]; /-> ⊢ sgn σ * GT' F s p * κ (p ∘ ⇑σ) (q ∘ ⇑σ) * (sgn σ * GT' F s q) = … -/ linear_combination GT' F s p * κ (p ∘ σ) (q ∘ σ) * GT' F s q * sgn_q σ
lemma WW_p (h : AS F) (σ : Perm (Fin N)) (κ : Kn N) : WWn n F F (fun p q => κ (p ∘ σ) (q ∘ σ)) = WWn n F F κ := by
  unfold WWn; symm; rw [← Bx_p _ σ]; /-> ⊢ ∑ p ∈ Bx N (range 2), vl n κ (GT' F (p ∘ ⇑σ)) (GT' F (p ∘ ⇑σ)) = ∑ s ∈ Bx N (range 2), vl n (fun p q => κ (p ∘ ⇑σ) (q ∘ ⇑σ)) (GT' F s) (GT' F s) -/ simp only [vl_p h]
lemma WW_c (F F') (κ : Kn (N+1)) : WWn n F F' κ = ∑ s ∈ range 2, ∑ a ∈ range n, ∑ b ∈ range n, WWn n (fun l => F ((a,s)::l)) (fun l => F' ((b,s)::l)) fun p q => κ (Fin.cons a p) (Fin.cons b q) := by
  simp only [WWn, vl, Bx_c, GT', List.ofFn_succ, Fin.cons_zero, Fin.cons_succ]
  exact sum_congr rfl fun s _ => sum_comm.trans <| sum_congr rfl fun a _ => (sum_congr rfl fun _ _ => sum_comm).trans sum_comm
def dlt (a b : ℕ) : ℝ := if a = b then 1 else 0
lemma WW_d (F F' c) : WWn (N := N) n F F' (fun p q => c * ∏ i, dlt (p i) (q i)) = c * SA (Al n) N fun l => F l * F' l := by
  induction N generalizing F F' c with
  --> ⊢ (WWn n F F' fun p q => c * ∏ i, dlt (p i) (q i)) = c * SA (Al n) 0 fun l => F l * F' l
  | zero => simp [WWn, vl, GT', SA]; /-> ⊢ F [] * c * F' [] = c * (F [] * F' []) -/ ring
  | succ N ih =>
    --> ih : ∀ (F F' : LF) (c : ℝ), (WWn n F F' fun p q => c * ∏ i, dlt (p i) (q i)) = c * SA (Al n) N fun l => F l * F' l
    --> ⊢ (WWn n F F' fun p q => c * ∏ i, dlt (p i) (q i)) = c * SA (Al n) (N + 1) fun l => F l * F' l
    rw [WW_c, SA_cons, sum_comm]; simp only [Fin.prod_univ_succ, Fin.cons_zero, Fin.cons_succ, ← mul_assoc, ih]
    --> ⊢ (∑ x ∈ range n, ∑ x_1 ∈ range 2, ∑ x_2 ∈ range n, c * dlt x x_2 * SA (Al n) N fun l => F ((x, x_1) :: l) * F' ((x_2, x_1) :: l)) = c * ∑ x ∈ Al n, SA (Al n) N fun l => F (x :: l) * F' (x :: l)
    rw [Al, sum_product]; simp only [mul_sum]; refine sum_congr rfl fun a h => sum_congr rfl fun s _ => ?_
    --> a : ℕ;  h : a ∈ range n;  s : ℕ;  x✝ : s ∈ range 2
    --> ⊢ (∑ x ∈ range n, c * dlt a x * SA (range n ×ˢ range 2) N fun l => F ((a, s) :: l) * F' ((x, s) :: l)) = c * SA (range n ×ˢ range 2) N fun l => F ((a, s) :: l) * F' ((a, s) :: l)
    simp [dlt, mem_range.1 h]
def kk1 (h : ℕ → ℕ → ℝ) (i : Fin N) : Kn N := fun p q => h (p i) (q i) * ∏ m, if m = i then 1 else dlt (p m) (q m)
def kk2 (V : ℕ → ℕ → ℕ → ℕ → ℝ) (i j : Fin N) : Kn N := fun p q => V (p i) (p j) (q i) (q j) * ∏ m, if m = i ∨ m = j then 1 else dlt (p m) (q m)
def KKn (E : ℝ) (h : ℕ → ℕ → ℝ) (V : ℕ → ℕ → ℕ → ℕ → ℝ) : Kn N := fun p q => E * ∏ i, dlt (p i) (q i) + ∑ i, kk1 h i p q + 2⁻¹ * ∑ i, ∑ j, (if j = i then 0 else 1) * kk2 V i j p q
lemma kk1_p (h i p q) (σ : Perm (Fin N)) : kk1 h i (p ∘ σ) (q ∘ σ) = kk1 h (σ i) p q := by
  unfold kk1; symm; rw [← σ.prod_comp univ _ (by simp)]; /-> ⊢ (h (p (σ i)) (q (σ i)) * ∏ x, if σ x = σ i then 1 else dlt (p (σ x)) (q (σ x))) = h ((p ∘ ⇑σ) i) ((q ∘ ⇑σ) i) * ∏ m, if m = i then 1 else dlt ((p ∘ ⇑σ) m) ((q ∘ ⇑σ) m) -/ simp
lemma kk2_p (V i j p q) (σ : Perm (Fin N)) : kk2 V i j (p ∘ σ) (q ∘ σ) = kk2 V (σ i) (σ j) p q := by
  unfold kk2; symm; rw [← σ.prod_comp univ _ (by simp)]; /-> ⊢ (V (p (σ i)) (p (σ j)) (q (σ i)) (q (σ j)) * ∏ x, if σ x = σ i ∨ σ x = σ j then 1 else dlt (p (σ x)) (q (σ x))) = V ((p ∘ ⇑σ) i) ((p ∘ ⇑σ) j) ((q ∘ ⇑σ) i) ((q ∘ ⇑σ) j) * ∏ m, if m = i ∨ m = j then 1 else dlt ((p ∘ ⇑σ) m) ((q ∘ ⇑σ) m) -/ simp
lemma KK_p (E h V p q) (σ : Perm (Fin N)) : KKn E h V (p ∘ σ) (q ∘ σ) = KKn E h V p q := by
  simp only [KKn, kk1_p, kk2_p]; refine congrArg₂ _ (congrArg₂ _ (congrArg _ ?_) ?_) (congrArg _ ?_)
  --> ⊢ ∏ i, dlt ((p ∘ ⇑σ) i) ((q ∘ ⇑σ) i) = ∏ i, dlt (p i) (q i)
  · exact Fintype.prod_equiv σ _ _ fun _ => rfl
  --> ⊢ ∑ x, kk1 h (σ x) p q = ∑ i, kk1 h i p q
  · exact Fintype.sum_equiv σ _ _ fun _ => rfl
  --> ⊢ ∑ x, ∑ x_1, (if x_1 = x then 0 else 1) * kk2 V (σ x) (σ x_1) p q = ∑ i, ∑ j, (if j = i then 0 else 1) * kk2 V i j p q
  · exact Fintype.sum_equiv σ _ _ fun _ => Fintype.sum_equiv σ _ _ fun _ => by simp
lemma WW_1 (a : AS F) (h) (i : Fin (N+1)) : WWn n F F (kk1 h i) = FK.E1 n N h F := by
  rw [← WW_p a (Equiv.swap i 0)]; simp only [kk1_p, Equiv.swap_apply_left]; rw [WW_c]
  --> ⊢ (∑ s ∈ range 2, ∑ a ∈ range n, ∑ b ∈ range n, WWn n (fun l => F ((a, s) :: l)) (fun l => F ((b, s) :: l)) fun p q => kk1 h 0 (Fin.cons a p) (Fin.cons b q)) = E1 n N h F
  simp only [kk1, Fin.prod_univ_succ, Fin.cons_zero, Fin.cons_succ, Fin.succ_ne_zero, if_true, if_false, one_mul, WW_d, FK.E1]
lemma WW_2 (a : AS F) (V) {i j : Fin (N+1+1)} (d : j ≠ i) : WWn n F F (kk2 V i j) = FK.E2 n N V F := by
  have e : (0 : Fin (N+1+1)) ≠ Equiv.swap i 0 j := fun h => d ((Equiv.swap i 0).injective (by rw [← h, Equiv.swap_apply_left]))
  rw [← WW_p a (Equiv.swap (Equiv.swap i 0 j) (Fin.succ 0) * Equiv.swap i 0)]
  --> ⊢ (WWn n F F fun p q => kk2 V i j (p ∘ ⇑(swap ((swap i 0) j) (Fin.succ 0) * swap i 0)) (q ∘ ⇑(swap ((swap i 0) j) (Fin.succ 0) * swap i 0))) = E2 n N V F
  simp only [kk2_p]; simp only [Equiv.Perm.mul_apply, Equiv.swap_apply_left, Equiv.swap_apply_of_ne_of_ne e (Fin.succ_ne_zero 0).symm]
  --> ⊢ (WWn n F F fun p q => kk2 V 0 (Fin.succ 0) p q) = E2 n N V F
  simp only [WW_c]
  --> ⊢ (∑ x ∈ range 2, ∑ x_1 ∈ range n, ∑ x_2 ∈ range n, ∑ s ∈ range 2, ∑ a ∈ range n, ∑ b ∈ range n, WWn n (fun l => F ((x_1, x) :: (a, s) :: l)) (fun l => F ((x_2, x) :: (b, s) :: l)) fun p q => kk2 V 0 (Fin.succ 0) (Fin.cons x_1 (Fin.cons a p)) (Fin.cons x_2 (Fin.cons b q))) = E2 n N V F
  simp only [kk2, Fin.prod_univ_succ, Fin.cons_zero, Fin.cons_succ, Fin.succ_inj, Fin.succ_ne_zero, true_or, or_true, or_false, if_true, if_false, one_mul, WW_d, FK.E2]
  --> ⊢ (∑ x ∈ range 2, ∑ x_1 ∈ range n, ∑ x_2 ∈ range n, ∑ x_3 ∈ range 2, ∑ x_4 ∈ range n, ∑ x_5 ∈ range n, V x_1 x_4 x_2 x_5 * SA (Al n) N fun l => F ((x_1, x) :: (x_4, x_3) :: l) * F ((x_2, x) :: (x_5, x_3) :: l)) = ∑ s ∈ range 2, ∑ t ∈ range 2, ∑ p ∈ range n, ∑ q ∈ range n, ∑ a ∈ range n, ∑ b ∈ range n, V p q a b * SA (Al n) N fun l => F ((p, s) :: (q, t) :: l) * F ((a, s) :: (b, t) :: l)
  exact sum_congr rfl fun s _ => MB.pl2.trans <| sum_congr rfl fun _ _ => sum_congr rfl fun _ _ => sum_comm
lemma WW_K (a : AS F) (E h V) : WWn (N := N+1+1) n F F (KKn E h V) = E * SA (Al n) (N+2) (fun l => F l * F l) + (N+2) * FK.E1 n (N+1) h F + 2⁻¹ * ((N+2) * ((N+1) * FK.E2 n N V F)) := by
  have A (κ ν : Kn (N+1+1)) : WWn n F F (fun p q => κ p q + ν p q) = WWn n F F κ + WWn n F F ν := by simp only [WWn, vl, mul_add, add_mul, sum_add_distrib]
  have B (c) (κ : Kn (N+1+1)) : WWn n F F (fun p q => c * κ p q) = c * WWn n F F κ := by simp only [WWn, vl, mul_sum, mul_left_comm _ c, mul_assoc]
  have S (κ : Fin (N+1+1) → Kn (N+1+1)) (s : Finset _) : WWn n F F (fun p q => ∑ i ∈ s, κ i p q) = ∑ i ∈ s, WWn n F F (κ i) := by
    induction s using Finset.induction with
    --> ⊢ (WWn n F F fun p q => ∑ i ∈ ∅, κ i p q) = ∑ i ∈ ∅, WWn n F F (κ i)
    | empty => simp [WWn, vl]
    --> i : Fin (N + 1 + 1);  h : i ∉ s
    --> ih : (WWn n F F fun p q => ∑ i ∈ s, κ i p q) = ∑ i ∈ s, WWn n F F (κ i)
    --> ⊢ (WWn n F F fun p q => ∑ i ∈ insert i s, κ i p q) = ∑ i ∈ insert i s, WWn n F F (κ i)
    | insert i s h ih => simp only [sum_insert h]; /-> ⊢ (WWn n F F fun p q => κ i p q + ∑ i ∈ s, κ i p q) = WWn n F F (κ i) + ∑ i ∈ s, WWn n F F (κ i) -/ rw [A, ih]
  have T (i : Fin (N+1+1)) : ∑ j, (if j = i then 0 else 1) * WWn n F F (kk2 V i j) = (N+1) * FK.E2 n N V F := by
    rw [Fin.sum_univ_succAbove _ i]; /-> ⊢ (if i = i then 0 else 1) * WWn n F F (kk2 V i i) + ∑ i_1, (if i.succAbove i_1 = i then 0 else 1) * WWn n F F (kk2 V i (i.succAbove i_1)) = (↑N + 1) * E2 n N V F -/ simp [WW_2 a V (Fin.succAbove_ne i _)]
  unfold KKn; rw [A, A, WW_d, S, B, S]; simp only [S, B, T, WW_1 a]; simp; /-> ⊢ (E * SA (Al n) (N + 1 + 1) fun l => F l * F l) + (↑N + 1 + 1) * E1 n (N + 1) h F + 2⁻¹ * ((↑N + 1 + 1) * ((↑N + 1) * E2 n N V F)) = … -/ ring
def sp0 (N : ℕ) (i : Fin N) := if i.val < N-N/2 then 0 else 1
lemma sp0_s : ∑ i, sp0 N i = N/2 := by
  unfold sp0; rw [Fin.sum_univ_eq_sum_range (fun i => if i < N-N/2 then 0 else 1), sum_ite, show (range N).filter (fun i => ¬ i < N-N/2) = Ico (N-N/2) N by ext; simp; omega]; simp; /-> ⊢ N - (N - N / 2) = N / 2 -/ omega
lemma sp0_m : sp0 N ∈ Bx N (range 2) := by simp [sp0]; intro; /-> a✝ : Fin N  ⊢ (if ↑a✝ < N - N / 2 then 0 else 1) ≤ 1 -/ split_ifs <;> omega
lemma sp0_e {s} (h : s ∈ Bx N (range 2)) (e : ∑ i, s i = N/2) : ∃ σ : Perm (Fin N), s ∘ σ = sp0 N := by
  use Tuple.sort s; have m := Tuple.monotone_sort s
  --> m : Monotone (s ∘ ⇑(Tuple.sort s))  ⊢ s ∘ ⇑(Tuple.sort s) = sp0 N
  have b (i) : (s ∘ Tuple.sort s) i < 2 := mem_range.1 (Fintype.mem_piFinset.1 h _)
  replace e : ∑ i, (s ∘ Tuple.sort s) i = N/2 := (Equiv.sum_comp _ s).trans e
  generalize s ∘ Tuple.sort s = t at *
  --> t : Fin N → ℕ;  m : Monotone t;  b : ∀ (i : Fin N), t i < 2;  e : ∑ i, t i = N / 2  ⊢ t = sp0 N
  ext i; have := b i; have := i.2; unfold sp0; by_cases z : t i = 0
  --> i : Fin N;  this✝ : t i < 2;  this : ↑i < N;  z : t i = 0  ⊢ t i = if ↑i < N - N / 2 then 0 else 1
  · have : ∑ j ∈ Ioi i, t j ≤ _ := sum_le_card_nsmul _ _ 1 fun j _ => Nat.le_of_lt_succ (b j)
    --> this : ∑ j > i, t j ≤ #(Ioi i) • 1
    rw [sum_subset (subset_univ _) fun j _ k => by have := m (not_lt.1 (mt mem_Ioi.2 k)); omega, e] at this
    --> this : N / 2 ≤ #(Ioi i) • 1
    simp at this; /-> this : N / 2 ≤ N - 1 - ↑i -/ split_ifs <;> omega
  --> i : Fin N;  this✝ : t i < 2;  this : ↑i < N;  z : ¬t i = 0  ⊢ t i = if ↑i < N - N / 2 then 0 else 1
  · have := (card_nsmul_le_sum (Ici i) t 1 fun j k => by have := m (mem_Ici.1 k); omega).trans (sum_le_sum_of_subset (subset_univ _))
    --> this : #(Ici i) • 1 ≤ ∑ x, t x
    rw [e] at this; simp at this; /-> this : N ≤ N / 2 + ↑i -/ split_ifs <;> omega
lemma WW_s (a : AS F) (z : FK.Sp N F) (n E h V) : ∃ k > 0, WWn (N := N) n F F (KKn E h V) = k * vl n (KKn E h V) (GT' F (sp0 N)) (GT' F (sp0 N)) := by
  refine ⟨∑ s ∈ Bx N (range 2), if ∑ i, s i = N/2 then 1 else 0, sum_pos' (fun _ _ => by positivity) ⟨_, sp0_m, by simp [sp0_s]⟩, ?_⟩
  --> ⊢ WWn n F F (KKn E h V) = (∑ s ∈ Bx N (range 2), if ∑ i, s i = N / 2 then 1 else 0) * …
  rw [sum_mul]; refine sum_congr rfl fun s m => ?_; split_ifs with e
  --> s : Fin N → ℕ;  m : s ∈ Bx N (range 2);  e : ∑ i, s i = N / 2
  --> ⊢ vl n (KKn E h V) (GT' F s) (GT' F s) = 1 * vl n (KKn E h V) (GT' F (sp0 N)) (GT' F (sp0 N))
  · obtain ⟨σ,k⟩ := sp0_e m e; rw [← k, vl_p a]; /-> σ : Perm (Fin N);  k : s ∘ ⇑σ = sp0 N  ⊢ vl n (KKn E h V) (GT' F s) (GT' F s) = 1 * vl n (fun p q => KKn E h V (p ∘ ⇑σ) (q ∘ ⇑σ)) (GT' F s) (GT' F s) -/ simp only [KK_p, one_mul]
  --> s : Fin N → ℕ;  m : s ∈ Bx N (range 2);  e : ¬∑ i, s i = N / 2
  --> ⊢ vl n (KKn E h V) (GT' F s) (GT' F s) = 0 * vl n (KKn E h V) (GT' F (sp0 N)) (GT' F (sp0 N))
  · have this (p) : GT' F s p = 0 := z _ fun k => e (by simpa [List.sum_ofFn] using k.2)
    simp [vl, this]
lemma stab {c : (Fin N → ℕ) → ℝ} (h : Pau c) (σ : Perm (Fin N)) (e : ∀ i, sp0 N (σ i) = sp0 N i) (p) : c (p ∘ σ) = sgn σ * c p := by
  induction' k : σ.support.card using Nat.strong_induction_on with m ih generalizing σ p
  --> m : ℕ
  --> ih : ∀ m_1 < m, ∀ (σ : Perm (Fin N)), (∀ (i : Fin N), sp0 N (σ i) = sp0 N i) → ∀ (p : Fin N → ℕ), #σ.support = m_1 → c (p ∘ ⇑σ) = sgn σ * c p
  --> k : #σ.support = m
  by_cases! o : ∀ x, σ x = x
  --> o : ∀ (x : Fin N), σ x = x
  · obtain rfl : σ = 1 := Equiv.ext o
    --> ⊢ c (p ∘ ⇑1) = sgn 1 * c p
    simp [sgn]
  --> o : ∃ x, σ x ≠ x
  obtain ⟨x,o⟩ := o
  --> x : Fin N;  o : σ x ≠ x
  have := ih _ (k ▸ Equiv.Perm.card_support_swap_mul o) _ (fun i => by rw [Equiv.Perm.mul_apply, Equiv.apply_swap_eq_self (e x).symm, e]) (p ∘ Equiv.swap x (σ x)) rfl
  --> this : c ((p ∘ ⇑(swap x (σ x))) ∘ ⇑(swap x (σ x) * σ)) = sgn (swap x (σ x) * σ) * c (p ∘ ⇑(swap x (σ x)))
  rw [h x (σ x) o.symm (by have := e x; unfold sp0 at this; split_ifs at this <;> omega), sgn_m, sgn_s o.symm] at this
  --> this : c ((p ∘ ⇑(swap x (σ x))) ∘ ⇑(swap x (σ x) * σ)) = -1 * sgn σ * -c p
  simpa [Function.comp_def] using this
def Sym5 (F : LF) (w r : ℕ → ℕ) (e : ℕ) := ∀ L : List Lt, (∀ x ∈ L, x.1 < 5) → F L = (-1)^((L.map fun x => w x.1).sum + e) * F (L.map fun x => (r x.1, x.2))
def SyC (c : (Fin N → ℕ) → ℝ) (w r : ℕ → ℕ) (e : ℕ) := ∀ p : Fin N → ℕ, (∀ i, p i < 5) → c p = (-1)^(∑ i, w (p i) + e) * c fun i => r (p i)
lemma ex_ofFn (L : List Lt) (h : L.length = N) : ∃ u : Fin N → Lt, L = List.ofFn u := by subst h; exact ⟨_, (List.ofFn_get L).symm⟩
lemma exFc {c : (Fin N → ℕ) → ℝ} (h : Pau c) : ∃ F, AS F ∧ FK.Sp N F ∧ (∃ k > 0, ∀ p, GT' F (sp0 N) p = k * c p) ∧ ∀ w r e, SyC c w r e → Sym5 F w r e := by
  let g (u : Fin N → Lt) := ∑ σ : Perm (Fin N), if ∀ i, (u (σ i)).2 = sp0 N i then sgn σ * c fun i => (u (σ i)).1 else 0
  let F : LF := fun L => if L.length = N then g fun i => L.getD i 0 else 0
  have e (u : Fin N → Lt) : F (List.ofFn u) = g u := by simp [F]
  refine ⟨F, fun l m a b => ?_, fun L k => ?_, ⟨∑ σ : Perm (Fin N), if ∀ i, sp0 N (σ i) = sp0 N i then 1 else 0, sum_pos' (fun _ _ => by positivity) ⟨1, by simp⟩, fun p => ?_⟩, fun w r d s L k => ?_⟩
  --> l m : List Lt;  a b : Lt  ⊢ F (l ++ a :: b :: m) = -F (l ++ b :: a :: m)
  · simp only [F, List.length_append, List.length_cons]; split_ifs with k; swap; /-> k : ¬l.length + (m.length + 1 + 1) = N  ⊢ 0 = -0 -/ simp
    --> k : l.length + (m.length + 1 + 1) = N
    --> ⊢ (g fun i => (l ++ a :: b :: m).getD (↑i) 0) = -g fun i => (l ++ b :: a :: m).getD (↑i) 0
    let i : Fin N := ⟨l.length, by omega⟩; let j : Fin N := ⟨l.length+1, by omega⟩
    have (x : Fin N) : (l++b::a::m).getD (Equiv.swap i j x) 0 = (l++a::b::m).getD x 0 := by
      rw [Equiv.swap_apply_def]; split_ifs with A B
      --> A : x = i  ⊢ (l ++ b :: a :: m).getD (↑j) 0 = (l ++ a :: b :: m).getD (↑x) 0
      · simp [A, i, j]
      --> A : ¬x = i;  B : x = j  ⊢ (l ++ b :: a :: m).getD (↑i) 0 = (l ++ a :: b :: m).getD (↑x) 0
      · simp [B, i, j]
      --> A : ¬x = i;  B : ¬x = j  ⊢ (l ++ b :: a :: m).getD (↑x) 0 = (l ++ a :: b :: m).getD (↑x) 0
      · simp only [Fin.ext_iff, i, j] at A B; simp only [List.getD_eq_getElem?_getD, List.getElem?_append]; split_ifs; /-> A : ¬↑x = l.length;  B : ¬↑x = l.length + 1;  h✝ : ↑x < l.length  ⊢ l[↑x]?.getD 0 = l[↑x]?.getD 0 -/ rfl
        --> A : ¬↑x = l.length;  B : ¬↑x = l.length + 1;  h✝ : ¬↑x < l.length
        --> ⊢ (b :: a :: m)[↑x - l.length]?.getD 0 = (a :: b :: m)[↑x - l.length]?.getD 0
        rw [show x.1-l.length = (x.1-l.length-2)+1+1 by omega]; /-> ⊢ (b :: a :: m)[↑x - l.length - 2 + 1 + 1]?.getD 0 = (a :: b :: m)[↑x - l.length - 2 + 1 + 1]?.getD 0 -/ rfl
    simp only [g]; rw [← sum_neg_distrib]; refine Fintype.sum_equiv (Equiv.mulLeft (Equiv.swap i j)) _ _ fun σ => ?_
    --> σ : Perm (Fin N)
    --> ⊢ (if ∀ (i : Fin N), ((l ++ a :: b :: m).getD (↑(σ i)) 0).2 = sp0 N i then sgn σ * c fun i => ((l ++ a :: b :: m).getD (↑(σ i)) 0).1 else 0) = -if ∀ (i_1 : Fin N), ((l ++ b :: a :: m).getD (↑(((Equiv.mulLeft (swap i j)) σ) i_1)) 0).2 = sp0 N i_1 then sgn ((Equiv.mulLeft (swap i j)) σ) * c fun i_1 => ((l ++ b :: a :: m).getD (↑(((Equiv.mulLeft (swap i j)) σ) i_1)) 0).1 else 0
    simp only [Equiv.coe_mulLeft, Equiv.Perm.mul_apply, this, sgn_m, sgn_s (show i ≠ j by simp [i, j])]; /-> ⊢ … = -if ∀ (i : Fin N), ((l ++ a :: b :: m).getD (↑(σ i)) 0).2 = sp0 N i then -1 * sgn σ * c fun i => ((l ++ a :: b :: m).getD (↑(σ i)) 0).1 else 0 -/ split_ifs <;> simp
  --> L : List Lt;  k : ¬(L.length = N ∧ (List.map Prod.snd L).sum = N / 2)  ⊢ F L = 0
  · by_cases l : L.length = N; swap; /-> l : ¬L.length = N -/ exact if_neg l
    --> l : L.length = N
    obtain ⟨u,rfl⟩ := ex_ofFn L l; rw [e]; refine sum_eq_zero fun σ _ => if_neg fun q => k ⟨l, ?_⟩
    --> u : Fin N → Lt;  k : ¬((List.ofFn u).length = N ∧ (List.map Prod.snd (List.ofFn u)).sum = N / 2)
    --> l : (List.ofFn u).length = N;  σ : Perm (Fin N);  x✝ : σ ∈ univ
    --> q : ∀ (i : Fin N), (u (σ i)).2 = sp0 N i  ⊢ (List.map Prod.snd (List.ofFn u)).sum = N / 2
    rw [List.map_ofFn, List.sum_ofFn, ← Equiv.sum_comp σ, ← sp0_s]; /-> ⊢ ∑ i, (Prod.snd ∘ u) (σ i) = ∑ i, sp0 N i -/ exact sum_congr rfl fun i _ => q i
  --> p : Fin N → ℕ  ⊢ GT' F (sp0 N) p = (∑ σ, if ∀ (i : Fin N), sp0 N (σ i) = sp0 N i then 1 else 0) * c p
  · rw [GT', e, sum_mul]; refine sum_congr rfl fun σ _ => ?_; dsimp only; split_ifs with q; swap; /-> σ : Perm (Fin N);  x✝ : σ ∈ univ;  q : ¬∀ (i : Fin N), sp0 N (σ i) = sp0 N i  ⊢ 0 = 0 * c p -/ simp
    --> σ : Perm (Fin N);  x✝ : σ ∈ univ;  q : ∀ (i : Fin N), sp0 N (σ i) = sp0 N i
    --> ⊢ (sgn σ * c fun i => p (σ i)) = 1 * c p
    erw [stab h σ q p, ← mul_assoc, sgn_q]
  --> w r : ℕ → ℕ;  d : ℕ;  s : SyC c w r d;  L : List Lt;  k : ∀ x ∈ L, x.1 < 5
  --> ⊢ F L = (-1) ^ ((List.map (fun x => w x.1) L).sum + d) * F (List.map (fun x => (r x.1, x.2)) L)
  · by_cases l : L.length = N; swap; simp [F, l]
    --> l : L.length = N
    obtain ⟨u,rfl⟩ := ex_ofFn L l; rw [List.map_ofFn, List.map_ofFn, e, e, List.sum_ofFn]; simp only [g, Function.comp_apply]; rw [mul_sum]
    --> u : Fin N → Lt;  k : ∀ x ∈ List.ofFn u, x.1 < 5;  l : (List.ofFn u).length = N
    --> ⊢ (∑ σ, if ∀ (i : Fin N), (u (σ i)).2 = sp0 N i then sgn σ * c fun i => (u (σ i)).1 else 0) = ∑ i, (-1) ^ (∑ x, w (u x).1 + d) * if ∀ (i_1 : Fin N), (u (i i_1)).2 = sp0 N i_1 then sgn i * c fun i_1 => r (u (i i_1)).1 else 0
    refine sum_congr rfl fun σ _ => ?_; split_ifs; swap; /-> σ : Perm (Fin N);  x✝ : σ ∈ univ;  h✝ : ¬∀ (i : Fin N), (u (σ i)).2 = sp0 N i  ⊢ 0 = (-1) ^ (∑ x, w (u x).1 + d) * 0 -/ simp
    --> σ : Perm (Fin N);  x✝ : σ ∈ univ;  h✝ : ∀ (i : Fin N), (u (σ i)).2 = sp0 N i
    --> ⊢ (sgn σ * c fun i => (u (σ i)).1) = (-1) ^ (∑ x, w (u x).1 + d) * (sgn σ * c fun i => r (u (σ i)).1)
    rw [s (fun i => (u (σ i)).1) fun i => k _ (by simp), Equiv.sum_comp σ fun i => w (u i).1]; /-> ⊢ sgn σ * ((-1) ^ (∑ i, w (u i).1 + d) * c fun i => r (u (σ i)).1) = … -/ ring
end G
end
end

-- Module C2
section
noncomputable section
namespace G
open MeasureTheory QM Finset Real Filter Topology 
set_option maxHeartbeats 400000
variable {N : ℕ} {ψ : Config N → ℝ}
open QM.Modes
def os : (Fin 3 → ℕ) → Space → ℝ := oscillatorState (fun _ => 1) 0
lemma os_t (m) : Trial (os m) := trial_oscillatorState (fun _ => one_pos) _ _
lemma os_P : Parseval volume os :=
  parseval_comp (T := (MeasurableEquiv.toLp 2 (Fin 3 → ℝ)).symm) (parseval_pi fun _ : Fin 3 => parseval_oscillatorMode one_pos 0) (PiLp.volume_preserving_ofLp _) (Equiv.refl _)
lemma os_PN (N) : Parseval (volume : Measure (Config N)) (Pd os) := by
  unfold Pd
  --> ⊢ Parseval volume fun p x => ∏ i, os (p i) (x i)
  show Parseval (Measure.pi fun _ => volume) _
  --> ⊢ Parseval (Measure.pi fun x => volume) fun p x => ∏ i, os (p i) (x i)
  induction N with
  | zero =>
    rw [Measure.pi_of_empty]
    --> ⊢ Parseval (Measure.dirac fun a => isEmptyElim a) fun p x => ∏ i, os (p i) (x i)
    exact ⟨fun _ => memLp_const 1, fun f _ => by simp⟩
  | succ D ih =>
    --> D : ℕ;  ih : Parseval (Measure.pi fun x => volume) fun p x => ∏ i, os (p i) (x i)
    simp only [Fin.prod_univ_succAbove _ 0]
    --> ⊢ Parseval (Measure.pi fun x => volume) fun p x => os (p 0) (x 0) * ∏ i, os (p (Fin.succAbove 0 i)) (x (Fin.succAbove 0 i))
    exact parseval_comp (parseval_prod os_P ih) (measurePreserving_piFinSuccAbove (fun _ => (volume : Measure Space)) 0) (Fin.insertNthEquiv (fun _ => Fin 3 → ℕ) 0).symm
lemma os_on (p q : Fin N → Fin 3 → ℕ) : ∫ x, Pd os p x * Pd os q x = if p = q then 1 else 0 := by
  rw [Pd_i]; /-> ⊢ ∏ i, ∫ (y : Space), os (p i) y * os (q i) y = if p = q then 1 else 0 -/ simp [os, integral_oscillatorState_mul, prod_boole, funext_iff]
lemma lad1 (s : ℝ) (hs : s = 1 ∨ s = -1) (n) : ∃ m a, ∀ x, HasDerivAt (oscillatorMode 1 0 n) (a * oscillatorMode 1 0 m x + s * x * oscillatorMode 1 0 n x) x := by
  rcases hs with rfl | rfl
  --> ⊢ ∃ m a, ∀ (x : ℝ), HasDerivAt (oscillatorMode 1 0 n) (a * oscillatorMode 1 0 m x + 1 * x * oscillatorMode 1 0 n x) x
  · refine ⟨n+1, -(√(2*1) * √(n+1)), fun x => (hasDerivAt_oscillatorMode 1 0 n x).congr_deriv ?_⟩
    --> x : ℝ
    --> ⊢ √(2 * 1) * (√↑n * oscillatorMode 1 0 (n - 1) x) - 1 * (x - 0) * oscillatorMode 1 0 n x = -(√(2 * 1) * √(↑n + 1)) * oscillatorMode 1 0 (n + 1) x + 1 * x * oscillatorMode 1 0 n x
    linear_combination √(2*1) * oscillatorMode_succ 1 0 n x + x * oscillatorMode 1 0 n x * Real.mul_self_sqrt (show (0:ℝ) ≤ 2*1 by norm_num)
  --> ⊢ ∃ m a, ∀ (x : ℝ), HasDerivAt (oscillatorMode 1 0 n) (a * oscillatorMode 1 0 m x + -1 * x * oscillatorMode 1 0 n x) x
  · exact ⟨n-1, √(2*1) * √n, fun x => (hasDerivAt_oscillatorMode 1 0 n x).congr_deriv (by ring)⟩
lemma ladN (s : ℝ) (hs : s = 1 ∨ s = -1) (i : Fin N) (k) (p : Fin N → Fin 3 → ℕ) : ∃ q a, ∀ᵐ x, pd (unitOf i k) (Pd os p) x = a * Pd os q x + s * x i k * Pd os p x := by
  obtain ⟨m, a, h⟩ := lad1 s hs (p i k)
  --> m : ℕ;  a : ℝ
  --> h : ∀ (x : ℝ), HasDerivAt (oscillatorMode 1 0 (p i k)) (a * oscillatorMode 1 0 m x + s * x * oscillatorMode 1 0 (p i k) x) x
  let R (p : Fin N → Fin 3 → ℕ) (x : Config N) := ∏ z ∈ univ.erase (i,k), oscillatorMode 1 0 (p z.1 z.2) (x z.1 z.2)
  have e (p x) : Pd os p x = oscillatorMode 1 0 (p i k) (x i k) * R p x := by
    rw [mul_prod_erase univ (fun z : Fin N × Fin 3 => oscillatorMode 1 0 (p z.1 z.2) (x z.1 z.2)) (mem_univ (i,k)), Fintype.prod_prod_type]; /-> ⊢ Pd os p x = ∏ x_1, ∏ y, oscillatorMode 1 0 (p (x_1, y).1 (x_1, y).2) ((x (x_1, y).1).ofLp (x_1, y).2) -/ rfl
  refine ⟨fun j l => if (j,l) = (i,k) then m else p j l, a, (Pd_t os_t p).ae_differentiableAt.mono fun x d => ?_⟩
  --> x : Config N;  d : DifferentiableAt ℝ (Pd os p) x
  --> ⊢ pd (unitOf i k) (Pd os p) x = a * Pd os (fun j l => if (j, l) = (i, k) then m else p j l) x + s * (x i).ofLp k * Pd os p x
  have r (t : ℝ) : R p (x + t • unitOf i k) = R p x := prod_congr rfl fun ⟨j,l⟩ z => by
    --> t : ℝ;  x✝ : Fin N × Fin 3;  j : Fin N;  l : Fin 3;  z : (j, l) ∈ univ.erase (i, k)
    --> ⊢ oscillatorMode 1 0 (p (j, l).1 (j, l).2) (((x + t • unitOf i k) (j, l).1).ofLp (j, l).2) = oscillatorMode 1 0 (p (j, l).1 (j, l).2) ((x (j, l).1).ofLp (j, l).2)
    congr 1
    --> ⊢ ((x + t • unitOf i k) (j, l).1).ofLp (j, l).2 = (x (j, l).1).ofLp (j, l).2
    by_cases c : j = i
    --> c : j = i
    · have : l ≠ k := by simpa [c] using z
      simp [unitOf, unit, c, this]
    --> c : ¬j = i
    · simp [unitOf, c]
  have r2 : R (fun j l => if (j,l) = (i,k) then m else p j l) x = R p x := prod_congr rfl fun z c => by simp only [if_neg (ne_of_mem_erase c)]
  rw [pd, ← d.lineDeriv_eq_fderiv, lineDeriv]
  --> ⊢ deriv (fun t => Pd os p (x + t • unitOf i k)) 0 = …
  simp only [e, r, r2, if_true]
  --> ⊢ deriv (fun t => oscillatorMode 1 0 (p i k) (((x + t • unitOf i k) i).ofLp k) * R p x) 0 = a * (oscillatorMode 1 0 m ((x i).ofLp k) * R p x) + s * (x i).ofLp k * (oscillatorMode 1 0 (p i k) ((x i).ofLp k) * R p x)
  have u (t : ℝ) : (x + t • unitOf i k) i k = x i k + t := by simp [unitOf, unit]
  simp only [u]
  --> ⊢ deriv (fun t => oscillatorMode 1 0 (p i k) ((x i).ofLp k + t) * R p x) 0 = …
  rw [(((h (x i k + 0)).comp_const_add (x i k) 0).mul_const (R p x)).deriv, add_zero]; /-> ⊢ (a * oscillatorMode 1 0 m ((x i).ofLp k) + s * (x i).ofLp k * …) * R p x = a * (oscillatorMode 1 0 m ((x i).ofLp k) * R p x) + s * (x i).ofLp k * (oscillatorMode 1 0 (p i k) ((x i).ofLp k) * R p x) -/ ring
def rsd (ψ : Config N → ℝ) (t : Finset (Fin 3 → ℕ)) := l2 1 (-1) ψ (Wv os t (Cf os ψ))
lemma rsd_t (h : Trial ψ) (t) : Trial (rsd ψ t) := l2_t h (Wv_t os_t _ _) _ _
lemma rsd_c (h : Trial ψ) (t p) : Cf os (rsd ψ t) p = if p ∈ Bx N t then 0 else Cf os ψ p := by
  have a := Pd_t os_t p; have b := Wv_t os_t t (Cf os ψ)
  --> a : Trial (Pd os p);  b : Trial (Wv os t (Cf os ψ))
  simp only [Cf, rsd, l2, one_mul, neg_mul, mul_add, mul_neg]
  --> ⊢ ∫ (x : Config N), Pd os p x * ψ x + -(Pd os p x * Wv os t (Cf os ψ) x) = if p ∈ Bx N t then 0 else ∫ (x : Config N), Pd os p x * ψ x
  rw [integral_add (by fun_prop) (by fun_prop), integral_neg]
  --> ⊢ (∫ (a : Config N), Pd os p a * ψ a) + -∫ (a : Config N), Pd os p a * Wv os t (Cf os ψ) a = …
  simp only [Wv, mul_sum, mul_left_comm (Pd os p _)]
  --> ⊢ (∫ (a : Config N), Pd os p a * ψ a) + -∫ (a : Config N), ∑ x ∈ Bx N t, Cf os ψ x * (Pd os p a * Pd os x a) = …
  rw [integral_finsetSum _ fun q _ => by have := Pd_t os_t q; /-> q : Fin N → Fin 3 → ℕ;  x✝ : q ∈ Bx N t;  this : Trial (Pd os q)  ⊢ Integrable (fun a => Cf os ψ q * (Pd os p a * Pd os q a)) volume -/ fun_prop]
  --> ⊢ (∫ (a : Config N), Pd os p a * ψ a) + -∑ i ∈ Bx N t, ∫ (a : Config N), Cf os ψ i * (Pd os p a * Pd os i a) = …
  simp only [integral_const_mul, os_on, mul_ite, mul_one, mul_zero, sum_ite_eq, Cf]
  --> ⊢ ((∫ (a : Config N), Pd os p a * ψ a) + -if p ∈ Bx N t then ∫ (x : Config N), Pd os p x * ψ x else 0) = …
  split_ifs <;> simp
lemma rsd_A (h : Trial ψ) (A : (Config N → ℝ) → Config N → ℝ) (m : ∀ φ, Trial φ → MemLp (A φ) 2 volume) (H : ∀ p, ∃ q a, ∀ φ, Trial φ → Cf os (A φ) p = a * Cf os φ q) : Tendsto (fun t => nn (A (rsd ψ t))) atTop (𝓝 0) := by
  have S {φ} (t : Trial φ) : HasSum (fun p => Cf os (A φ) p^2) (nn (A φ)) := (os_PN N).hasSum _ (m _ t)
  choose q a H using H
  --> q : (Fin N → Fin 3 → ℕ) → Fin N → Fin 3 → ℕ;  a : (Fin N → Fin 3 → ℕ) → ℝ
  --> H : ∀ (p : Fin N → Fin 3 → ℕ) (φ : Config N → ℝ), Trial φ → Cf os (A φ) p = a p * Cf os φ (q p)
  simp only [← (S (rsd_t h _)).tsum_eq]
  --> ⊢ Tendsto (fun t => ∑' (b : Fin N → Fin 3 → ℕ), Cf os (A (rsd ψ t)) b ^ 2) atTop (𝓝 0)
  rw [← tsum_zero (β := Fin N → Fin 3 → ℕ)]
  --> ⊢ Tendsto … atTop (𝓝 (∑'[?m.107] (x : Fin N → Fin 3 → ℕ), 0))
  refine tendsto_tsum_of_dominated_convergence (S h).summable (fun p => tendsto_const_nhds.congr' ?_) (.of_forall fun t p => ?_)
  --> p : Fin N → Fin 3 → ℕ  ⊢ (fun x => 0) =ᶠ[atTop] fun x => Cf os (A (rsd ψ x)) p ^ 2
  · filter_upwards [eventually_ge_atTop (univ.image (q p))] with t s
    --> t : Finset (Fin 3 → ℕ);  s : image (q p) univ ⊆ t  ⊢ 0 = Cf os (A (rsd ψ t)) p ^ 2
    rw [H _ _ (rsd_t h t), rsd_c h, if_pos (Fintype.mem_piFinset.2 fun i => s (by simp))]; /-> ⊢ 0 = (a p * 0) ^ 2 -/ simp
  --> t : Finset (Fin 3 → ℕ);  p : Fin N → Fin 3 → ℕ  ⊢ ‖Cf os (A (rsd ψ t)) p ^ 2‖ ≤ Cf os (A ψ) p ^ 2
  · rw [H _ _ (rsd_t h t), rsd_c h, H _ _ h, Real.norm_of_nonneg (sq_nonneg _)]; /-> ⊢ (a p * if q p ∈ Bx N t then 0 else Cf os ψ (q p)) ^ 2 ≤ (a p * Cf os ψ (q p)) ^ 2 -/ split_ifs <;> simp [sq_nonneg]
lemma dense (h : Trial ψ) {δ : ℝ} (d : 0 < δ) : ∃ t, Hn (rsd ψ t) ≤ δ := by
  have a := rsd_A h id (fun φ t => t.memLp) fun p => ⟨p, 1, by simp⟩
  --> a : Tendsto (fun t => nn (id (rsd ψ t))) atTop (𝓝 0)
  have b (i k) : Tendsto (fun t => ∫ x, pd (unitOf i k) (rsd ψ t) x^2) atTop (𝓝 0) := by
    have m (s : ℝ) (φ : Config N → ℝ) (t : Trial φ) : MemLp (fun x => pd (unitOf i k) φ x + s * x i k * φ x) 2 volume :=
      (memLp_two_iff_integrable_sq (Integrable.aestronglyMeasurable (by fun_prop))).2 (by fun_prop)
    have c (s : ℝ) (hs : s = 1 ∨ s = -1) := rsd_A h _ (m s) fun p => by
      --> s : ℝ;  hs : s = 1 ∨ s = -1;  p : Fin N → Fin 3 → ℕ
      --> ⊢ ∃ q a, ∀ (φ : Config N → ℝ), Trial φ → Cf os (fun x => pd (unitOf i k) φ x + s * (x i).ofLp k * φ x) p = a * Cf os φ q
      obtain ⟨q, a, e⟩ := ladN s hs i k p
      --> q : Fin N → Fin 3 → ℕ;  a : ℝ
      --> e : ∀ᵐ (x : Config N), pd (unitOf i k) (Pd os p) x = a * Pd os q x + s * (x i).ofLp k * Pd os p x
      refine ⟨q, -a, fun φ t => ?_⟩
      --> φ : Config N → ℝ;  t : Trial φ
      --> ⊢ Cf os (fun x => pd (unitOf i k) φ x + s * (x i).ofLp k * φ x) p = -a * Cf os φ q
      have u := Pd_t os_t p; have v := Pd_t os_t q
      --> u : Trial (Pd os p);  v : Trial (Pd os q)
      simp only [Cf, mul_add]
      --> ⊢ ∫ (x : Config N), Pd os p x * pd (unitOf i k) φ x + Pd os p x * (s * (x i).ofLp k * φ x) = -a * ∫ (x : Config N), Pd os q x * φ x
      rw [integral_add (by fun_prop) (by fun_prop), by_parts u.tempered t, ← integral_neg, ← integral_add (by fun_prop) (by fun_prop), ← integral_const_mul]
      --> ⊢ ∫ (a : Config N), -(pd (unitOf i k) (Pd os p) a * φ a) + Pd os p a * (s * (a i).ofLp k * φ a) = ∫ (a_1 : Config N), -a * (Pd os q a_1 * φ a_1)
      exact integral_congr_ae (e.mono fun x e => by simp only [e]; /-> x : Config N;  e : pd (unitOf i k) (Pd os p) x = a * Pd os q x + s * (x i).ofLp k * Pd os p x  ⊢ -((a * Pd os q x + s * (x i).ofLp k * Pd os p x) * φ x) + Pd os p x * (s * (x i).ofLp k * φ x) = -a * (Pd os q x * φ x) -/ ring)
    --> c : ∀ (s : ℝ), s = 1 ∨ s = -1 → Tendsto (fun t => nn fun x => pd (unitOf i k) (rsd ψ t) x + s * (x i).ofLp k * rsd ψ t x) atTop (𝓝 0)
    refine squeeze_zero (fun _ => by positivity) (fun t => ?_) (by simpa only [add_zero] using (c 1 (.inl rfl)).add (c (-1) (.inr rfl)))
    --> t : Finset (Fin 3 → ℕ)
    --> ⊢ … ≤ (nn fun x => pd (unitOf i k) (rsd ψ t) x + 1 * (x i).ofLp k * rsd ψ t x) + nn fun x => pd (unitOf i k) (rsd ψ t) x + -1 * (x i).ofLp k * rsd ψ t x
    have r := rsd_t h t
    --> r : Trial (rsd ψ t)
    rw [nn, nn, ← integral_add (m _ _ r).integrable_sq (m _ _ r).integrable_sq]
    --> ⊢ … ≤ ∫ (a : Config N), (pd (unitOf i k) (rsd ψ t) a + 1 * (a i).ofLp k * rsd ψ t a) ^ 2 + (pd (unitOf i k) (rsd ψ t) a + -1 * (a i).ofLp k * rsd ψ t a) ^ 2
    exact integral_mono (by fun_prop) ((m _ _ r).integrable_sq.add (m _ _ r).integrable_sq) fun x => by
      --> x : Config N
      --> ⊢ pd (unitOf i k) (rsd ψ t) x ^ 2 ≤ (pd (unitOf i k) (rsd ψ t) x + 1 * (x i).ofLp k * rsd ψ t x) ^ 2 + (pd (unitOf i k) (rsd ψ t) x + -1 * (x i).ofLp k * rsd ψ t x) ^ 2
      dsimp only; nlinarith [sq_nonneg (pd (unitOf i k) (rsd ψ t) x), sq_nonneg (x i k * rsd ψ t x)]
  have := a.add (tendsto_finsetSum univ fun i _ => tendsto_finsetSum univ fun k _ => b i k)
  --> this : Tendsto (fun x => nn (id (rsd ψ x)) + ∑ c, ∑ c_1, ∫ (x_1 : Config N), pd (unitOf c c_1) (rsd ψ x) x_1 ^ 2) atTop (𝓝 (0 + ∑ c, ∑ c, 0))
  simp only [sum_const_zero, add_zero, ← Tk_eq (rsd_t h _)] at this
  --> this : Tendsto (fun x => nn (id (rsd ψ x)) + ∑ x_1, Tk x_1 (rsd ψ x)) atTop (𝓝 0)
  exact (this.eventually_le_const d).exists
end G
end
end

-- Module A1
section
noncomputable section
namespace G
open MeasureTheory QM Finset Real Filter Topology
open Numerics hiding sq
abbrev MP := MvPolynomial (Fin 3) ℝ
def ev (p : MP) (x : Space) : ℝ := MvPolynomial.eval (fun k => x k) p
section
open MvPolynomial
@[simp] lemma ev_C (a x) : ev (C a) x = a := by simp [ev]
@[simp] lemma ev_X (a x) : ev (X a) x = x a := by simp [ev]
@[simp] lemma ev_zero (x) : ev 0 x = 0 := by simp [ev]
@[simp] lemma ev_one (x) : ev 1 x = 1 := by simp [ev]
@[simp] lemma ev_nat (n : ℕ) (x) : ev n x = n := by simp [ev]
@[simp] lemma ev_add (p q x) : ev (p+q) x = ev p x + ev q x := by simp [ev]
@[simp] lemma ev_mul (p q x) : ev (p*q) x = ev p x * ev q x := by simp [ev]
@[simp] lemma ev_pow (p x) (n : ℕ) : ev (p^n) x = ev p x ^ n := by simp [ev]
@[simp] lemma ev_sum {ι} (s : Finset ι) (p : ι → MP) (x) : ev (∑ i ∈ s, p i) x = ∑ i ∈ s, ev (p i) x := by simp [ev]
@[fun_prop] lemma ev_cd (p n) : ContDiff ℝ n (ev p) := by
  show ContDiff ℝ n fun x => ev p x
  induction p using MvPolynomial.induction_on <;> simp only [ev_C, ev_add, ev_mul, ev_X] <;> fun_prop
@[fun_prop] lemma ev_cont (p) : Continuous (ev p) := (ev_cd p 0).continuous
@[fun_prop] lemma ev_diff (p) : Differentiable ℝ (ev p) := (ev_cd p 1).differentiable (by simp)
lemma ev_line (p : MP) (x : Space) (k : Fin 3) (t : ℝ) : HasDerivAt (fun t : ℝ => ev p (x + t • unit k)) (ev (pderiv k p) (x + t • unit k)) t := by
  induction p using MvPolynomial.induction_on with
  --> a : ℝ  ⊢ HasDerivAt (fun t => ev (C a) (x + t • unit k)) (ev ((pderiv k) (C a)) (x + t • unit k)) t
  | C a => simpa using hasDerivAt_const _ _
  --> p q : MvPolynomial (Fin 3) ℝ
  --> hp : HasDerivAt (fun t => ev p (x + t • unit k)) (ev ((pderiv k) p) (x + t • unit k)) t
  --> hq : HasDerivAt (fun t => ev q (x + t • unit k)) (ev ((pderiv k) q) (x + t • unit k)) t
  --> ⊢ HasDerivAt (fun t => ev (p + q) (x + t • unit k)) (ev ((pderiv k) (p + q)) (x + t • unit k)) t
  | add p q hp hq => simpa using hp.fun_add hq
  | mul_X p j hp =>
    --> p : MvPolynomial (Fin 3) ℝ;  j : Fin 3
    --> hp : HasDerivAt (fun t => ev p (x + t • unit k)) (ev ((pderiv k) p) (x + t • unit k)) t
    --> ⊢ HasDerivAt (fun t => ev (p * X j) (x + t • unit k)) (ev ((pderiv k) (p * X j)) (x + t • unit k)) t
    have := hp.fun_mul (((hasDerivAt_id' t).mul_const (unit k j)).const_add (x j))
    --> this : HasDerivAt (fun i => ev p (x + i • unit k) * (x.ofLp j + i * (unit k).ofLp j)) (ev ((pderiv k) p) (x + t • unit k) * (x.ofLp j + t * (unit k).ofLp j) + ev p (x + t • unit k) * (1 * (unit k).ofLp j)) t
    simp only [ev_mul, ev_X]
    --> ⊢ HasDerivAt (fun t => ev p (x + t • unit k) * (x + t • unit k).ofLp j) … t
    refine this.congr_deriv ?_
    --> ⊢ ev ((pderiv k) p) (x + t • unit k) * (x.ofLp j + t * (unit k).ofLp j) + ev p (x + t • unit k) * (1 * (unit k).ofLp j) = ev ((pderiv k) (p * X j)) (x + t • unit k)
    by_cases h : j = k <;> simp [unit, h, pderiv_X] <;> ring
lemma pd_ev (p k x) : pd (unit k) (ev p) x = ev (pderiv k p) x :=
  pd_of_line (ev_diff p x) (by simpa using ev_line p x k 0)
lemma euler {p : MP} {n} (h : p.IsHomogeneous n) (x : Space) : ∑ k, x k * ev (pderiv k p) x = n * ev p x := by
  simpa using congrArg (ev · x) h.sum_X_mul_pderiv
lemma inn (v w : Space) : inner ℝ v w = ∑ k, v k * w k := by simp [PiLp.inner_apply, mul_comm]
lemma nsq (v : Space) : ∑ k, v k * v k = ‖v‖^2 := by rw [← inn, real_inner_self_eq_norm_sq]
lemma sI_sum {ι} (s : Finset ι) (f : ι → Space → ℝ) (h : ∀ i, Continuous (f i)) :
    ∫ w, ∑ i ∈ s, f i w ∂solidAngle = ∑ i ∈ s, ∫ w, f i w ∂solidAngle :=
  integral_finset_sum _ fun i _ => integrable_solidAngle (h i)
lemma sI_one : solidAngle.real Set.univ = 4 * π := by
  have := integral_solidAngle (f := fun _ => 1) continuous_const
  simp at this; rw [this]; ring
lemma parts {p : MP} {n} (h : p.IsHomogeneous n) (k) :
    (n+2) * ∫ w, w k * ev p w ∂solidAngle = ∫ w, ev (pderiv k p) w ∂solidAngle := by
  have e : ∀ w : Space, pd w (ev p) w = n * ev p w := fun w => by
    --> w : Space  ⊢ pd w (ev p) w = ↑n * ev p w
    rw [← euler h]; simp only [← pd_ev, pd]
    --> ⊢ (fderiv ℝ (ev p) w) w = ∑ x, w.ofLp x * (fderiv ℝ (ev p) w) (unit x)
    have : w = ∑ k, w k • unit k := by ext j; /-> j : Fin 3  ⊢ w.ofLp j = (∑ k, w.ofLp k • unit k).ofLp j -/ simp [unit, Pi.single_apply]
    nth_rw 2 [this]; /-> ⊢ (fderiv ℝ (ev p) w) (∑ k, w.ofLp k • unit k) = ∑ x, w.ofLp x * (fderiv ℝ (ev p) w) (unit x) -/ simp
  have := solidAngle_by_parts (ev_cd p _) (unit k)
  --> this : ∫ (ω : Space), pd (unit k) (ev p) ω - inner ℝ (unit k) ω * (pd ω (ev p) ω + 2 * ev p ω) ∂solidAngle = 0
  simp only [e, pd_ev] at this
  --> this : ∫ (ω : Space), ev ((pderiv k) p) ω - inner ℝ (unit k) ω * (↑n * ev p ω + 2 * ev p ω) ∂solidAngle = 0
  rw [integral_sub (integrable_solidAngle (by fun_prop)) (integrable_solidAngle (by fun_prop)), sub_eq_zero] at this
  --> this : ∫ (a : Space), ev ((pderiv k) p) a ∂solidAngle = ∫ (a : Space), inner ℝ (unit k) a * (↑n * ev p a + 2 * ev p a) ∂solidAngle
  rw [this, ← integral_const_mul]; congr 1; ext w; simp [inn, unit]; /-> w : Space  ⊢ (↑n + 2) * (w.ofLp k * ev p w) = w.ofLp k * (↑n * ev p w + 2 * ev p w) -/ ring
def mon (a b c : ℕ) : MP := X 0^a * X 1^b * X 2^c
lemma mon_hom (a b c) : (mon a b c).IsHomogeneous (a+b+c) :=
  ((isHomogeneous_X_pow _ _).mul (isHomogeneous_X_pow _ _)).mul (isHomogeneous_X_pow _ _)
lemma ev_mon (a b c x) : ev (mon a b c) x = x 0^a * x 1^b * x 2^c := by simp [mon]
lemma pd_mon (e : ℕ → ℕ) (k : Fin 3) : pderiv k (mon (e 0) (e 1) (e 2)) = C (e k : ℝ) * mon (e 0 - if 0 = k.1 then 1 else 0) (e 1 - if 1 = k.1 then 1 else 0) (e 2 - if 2 = k.1 then 1 else 0) := by
  fin_cases k <;> simp [mon, pderiv_X] <;> ring
lemma df_succ (n) : df (n+1) = n * df (n-1) := by
  rw [df]; rcases n with _ | n <;> simp
lemma df0 : df 0 = 1 := by rw [df]; simp
lemma df_pos (n) : 0 < df (2*n) := by
  induction n with
  | zero => simp [df0]
  | succ n ih => rw [show 2*(n+1) = 2*n+1+1 by ring, df_succ]; simp only [Nat.add_sub_cancel]; positivity
lemma sI_mon0 (n : ℕ) : ∀ a b c, a+b+c = n → ∫ w, ev (mon a b c) w ∂solidAngle = 4*π / df (2*(n/2)+2) * (df a * df b * df c) := by
  induction n using Nat.strong_induction_on with | _ n ih => ?_
  --> ih : ∀ m < n, ∀ (a b c : ℕ), a + b + c = m → ∫ (w : Space), ev (mon a b c) w ∂solidAngle = 4 * π / df (2 * (m / 2) + 2) * (df a * df b * df c)
  intro a b c h
  --> a b c : ℕ;  h : a + b + c = n
  rcases n with _ | n
  --> ih : ∀ m < 0, ∀ (a b c : ℕ), a + b + c = m → ∫ (w : Space), ev (mon a b c) w ∂solidAngle = 4 * π / df (2 * (m / 2) + 2) * (df a * df b * df c)
  --> h : a + b + c = 0
  --> ⊢ ∫ (w : Space), ev (mon a b c) w ∂solidAngle = 4 * π / df (2 * (0 / 2) + 2) * (df a * df b * df c)
  · obtain ⟨rfl,rfl,rfl⟩ : a = 0 ∧ b = 0 ∧ c = 0 := by omega
    --> ⊢ ∫ (w : Space), ev (mon 0 0 0) w ∂solidAngle = 4 * π / df (2 * (0 / 2) + 2) * (df 0 * df 0 * df 0)
    simp [mon, sI_one, df_succ, df0]
  --> ih : ∀ m < n + 1, …;  h : a + b + c = n + 1
  --> ⊢ ∫ (w : Space), ev (mon a b c) w ∂solidAngle = 4 * π / df (2 * ((n + 1) / 2) + 2) * (df a * df b * df c)
  have key : ∀ (m a b c : ℕ) (I : ℝ), (m ≠ 0 → a+b+c+1 = n) → (n+2) * I = m * ∫ w, ev (mon a b c) w ∂solidAngle → I = 4*π / df (2*((n+1)/2)+2) * (m * df a * df b * df c) := by
    intro m a b c I h1 h2
    --> h : a✝ + b✝ + c✝ = n + 1;  m : ℕ;  I : ℝ;  h1 : m ≠ 0 → a + b + c + 1 = n
    --> h2 : (↑n + 2) * I = ↑m * ∫ (w : Space), ev (mon a b c) w ∂solidAngle
    apply mul_left_cancel₀ (a := (n+2:ℝ)) (by positivity); rw [h2]
    --> ⊢ ↑m * ∫ (w : Space), ev (mon a b c) w ∂solidAngle = (↑n + 2) * (4 * π / df (2 * ((n + 1) / 2) + 2) * (↑m * df a * df b * df c))
    by_cases hm : m = 0
    --> hm : m = 0
    · simp [hm]
    --> hm : ¬m = 0
    have h1 := h1 hm
    --> h1 : a + b + c + 1 = n
    rw [ih _ (by omega) a b c rfl]
    --> ⊢ ↑m * (4 * π / df (2 * ((a + b + c) / 2) + 2) * (df a * df b * df c)) = …
    have od : ∀ k, k % 2 = 1 → df k = 0 := by
      intro k; induction k using Nat.twoStepInduction with
      --> ⊢ 0 % 2 = 1 → df 0 = 0
      | zero => simp
      --> ⊢ 1 % 2 = 1 → df 1 = 0
      | one => simp [df_succ]
      --> h : a✝¹ + b✝ + c✝ = n + 1;  k : ℕ;  ih : k % 2 = 1 → df k = 0;  a✝ : (k + 1) % 2 = 1 → df (k + 1) = 0
      --> ⊢ (k + 2) % 2 = 1 → df (k + 2) = 0
      | more k ih _ => intro h; rw [df_succ]; /-> h : (k + 2) % 2 = 1  ⊢ ↑(k + 1) * df (k + 1 - 1) = 0 -/ simp [ih (by omega)]
    by_cases ho : a % 2 = 1 ∨ b % 2 = 1 ∨ c % 2 = 1
    --> ho : a % 2 = 1 ∨ b % 2 = 1 ∨ c % 2 = 1
    · rcases ho with h | h | h <;> simp [od _ h]
    --> ho : ¬(a % 2 = 1 ∨ b % 2 = 1 ∨ c % 2 = 1)
    obtain ⟨k, rfl⟩ : ∃ k, n = 2*k+1 := ⟨n/2, by omega⟩
    --> ⊢ … = (↑(2 * k + 1) + 2) * (4 * π / df (2 * ((2 * k + 1 + 1) / 2) + 2) * (↑m * df a * df b * df c))
    rw [show 2*((a+b+c)/2)+2 = 2*(k+1) by omega, show 2*((2*k+1+1)/2)+2 = 2*(k+1)+1+1 by omega, df_succ (2*(k+1)+1)]
    --> ⊢ ↑m * (4 * π / df (2 * (k + 1)) * (df a * df b * df c)) = (↑(2 * k + 1) + 2) * (4 * π / (↑(2 * (k + 1) + 1) * df (2 * (k + 1) + 1 - 1)) * (↑m * df a * df b * df c))
    have := df_pos (k+1)
    --> this : 0 < df (2 * (k + 1))
    simp only [Nat.add_sub_cancel]; push_cast; field_simp; /-> ⊢ df a * df b * df c * (2 * (↑k + 1) + 1) = df a * df b * df c * (2 * ↑k + 1 + 2) -/ ring
  have P := fun a b c (h : a+b+c = n) k => (parts (h ▸ mon_hom a b c) k).trans (congrArg (fun p => ∫ w, ev p w ∂solidAngle) (pd_mon (fun i => if i = 0 then a else if i = 1 then b else c) k))
  simp only [ev_mul, ev_C, integral_const_mul] at P
  obtain ⟨a,rfl⟩ | ⟨b,rfl⟩ | ⟨c,rfl⟩ : (∃ k, a = k+1) ∨ (∃ k, b = k+1) ∨ ∃ k, c = k+1 := by simp only [Nat.exists_eq_add_one]; /-> ⊢ 0 < a ∨ 0 < b ∨ 0 < c -/ omega
  --> ⊢ ∫ (w : Space), ev (mon (a + 1) b c) w ∂solidAngle = 4 * π / df (2 * ((n + 1) / 2) + 2) * (df (a + 1) * df b * df c)
  · refine Eq.trans ?_ ((key a (a-1) b c _ (by omega) (P a b c (by omega) 0)).trans (by rw [df_succ a]))
    --> ⊢ … = ∫ (w : Space), w.ofLp 0 * ev (mon (if True then a else if 0 = 1 then b else c) (if 1 = 0 then a else if True then b else c) (if 2 = 0 then a else if 2 = 1 then b else c)) w ∂solidAngle
    congr 1; ext w; simp [ev_mon, -mul_eq_mul_left_iff, -mul_eq_mul_right_iff]; /-> w : Space  ⊢ w.ofLp 0 ^ (a + 1) * w.ofLp 1 ^ b * w.ofLp 2 ^ c = w.ofLp 0 * (w.ofLp 0 ^ a * w.ofLp 1 ^ b * w.ofLp 2 ^ c) -/ ring
  --> ⊢ ∫ (w : Space), ev (mon a (b + 1) c) w ∂solidAngle = 4 * π / df (2 * ((n + 1) / 2) + 2) * (df a * df (b + 1) * df c)
  · refine Eq.trans ?_ ((key b a (b-1) c _ (by omega) (P a b c (by omega) 1)).trans (by rw [df_succ b]; /-> ⊢ 4 * π / df (2 * ((n + 1) / 2) + 2) * (↑b * df a * df (b - 1) * df c) = 4 * π / df (2 * ((n + 1) / 2) + 2) * (df a * (↑b * df (b - 1)) * df c) -/ ring))
    --> ⊢ … = ∫ (w : Space), w.ofLp 1 * ev (mon (if True then a else if 0 = 1 then b else c) (if 1 = 0 then a else if True then b else c) (if 2 = 0 then a else if 2 = 1 then b else c)) w ∂solidAngle
    congr 1; ext w; simp [ev_mon, -mul_eq_mul_left_iff, -mul_eq_mul_right_iff]; /-> w : Space  ⊢ w.ofLp 0 ^ a * w.ofLp 1 ^ (b + 1) * w.ofLp 2 ^ c = w.ofLp 1 * (w.ofLp 0 ^ a * w.ofLp 1 ^ b * w.ofLp 2 ^ c) -/ ring
  --> ⊢ ∫ (w : Space), ev (mon a b (c + 1)) w ∂solidAngle = 4 * π / df (2 * ((n + 1) / 2) + 2) * (df a * df b * df (c + 1))
  · refine Eq.trans ?_ ((key c a b (c-1) _ (by omega) (P a b c (by omega) 2)).trans (by rw [df_succ c]; /-> ⊢ 4 * π / df (2 * ((n + 1) / 2) + 2) * (↑c * df a * df b * df (c - 1)) = 4 * π / df (2 * ((n + 1) / 2) + 2) * (df a * df b * (↑c * df (c - 1))) -/ ring))
    --> ⊢ … = ∫ (w : Space), w.ofLp 2 * ev (mon (if True then a else if 0 = 1 then b else c) (if 1 = 0 then a else if True then b else c) (if 2 = 0 then a else if 2 = 1 then b else c)) w ∂solidAngle
    congr 1; ext w; simp [ev_mon, -mul_eq_mul_left_iff, -mul_eq_mul_right_iff]; /-> w : Space  ⊢ w.ofLp 0 ^ a * w.ofLp 1 ^ b * w.ofLp 2 ^ (c + 1) = w.ofLp 2 * (w.ofLp 0 ^ a * w.ofLp 1 ^ b * w.ofLp 2 ^ c) -/ ring
lemma SC_pos : 0 < SC := by have : 0 < df 44 := df_pos 22; unfold SC; /-> ⊢ 0 < 4 * π / df 44 -/ positivity
lemma sI_mon {a b c} (h : a+b+c < 41) : ∫ w, ev (mon a b c) w ∂solidAngle = SC * sm a b c := by
  have : 0 < df 44 := df_pos 22
  rw [sI_mon0 _ a b c rfl, sm, if_pos h, SC]; /-> ⊢ 4 * π / df (2 * ((a + b + c) / 2) + 2) * (df a * df b * df c) = 4 * π / df 44 * (df 44 * df a * df b * df c / df (2 * ((a + b + c) / 2) + 2)) -/ field_simp

def fm : ℕ → ℕ → ℝ
  | 0, n => (1 + (-1)^n) / (n+1)
  | _+1, 0 => 0
  | l+1, n+1 => (n+1)/(n+l+3) * fm l n
lemma fmB (l n : ℕ) : (n - l) * fm l n = n * fm (l+1) (n-1) := by
  induction l generalizing n with
  --> ⊢ (↑n - ↑0) * fm 0 n = ↑n * fm (0 + 1) (n - 1)
  | zero => rcases n with _ | _ | n <;> simp [fm]; field_simp; ring_nf; /-> ⊢ True ∨ 2 + ↑n = 0 -/ simp
  | succ l ih =>
    --> ih : ∀ (n : ℕ), (↑n - ↑l) * fm l n = ↑n * fm (l + 1) (n - 1)
    --> ⊢ (↑n - ↑(l + 1)) * fm (l + 1) n = ↑n * fm (l + 1 + 1) (n - 1)
    rcases n with _ | _ | n
    --> ⊢ (↑0 - ↑(l + 1)) * fm (l + 1) 0 = ↑0 * fm (l + 1 + 1) (0 - 1)
    · simp [fm]
    --> ⊢ (↑(0 + 1) - ↑(l + 1)) * fm (l + 1) (0 + 1) = ↑(0 + 1) * fm (l + 1 + 1) (0 + 1 - 1)
    · cases l <;> simp [fm]
    --> ⊢ (↑(n + 1 + 1) - ↑(l + 1)) * fm (l + 1) (n + 1 + 1) = ↑(n + 1 + 1) * fm (l + 1 + 1) (n + 1 + 1 - 1)
    · have := ih (n+1); simp only [Nat.add_sub_cancel, fm] at this ⊢; push_cast at this ⊢
      --> this : (↑n + 1 - ↑l) * fm l (n + 1) = (↑n + 1) * fm (l + 1) n
      --> ⊢ (↑n + 1 + 1 - (↑l + 1)) * ((↑n + 1 + 1) / (↑n + 1 + ↑l + 3) * fm l (n + 1)) = (↑n + 1 + 1) * ((↑n + 1) / (↑n + (↑l + 1) + 3) * fm (l + 1) n)
      rw [show (n:ℝ)+(l+1)+3 = n+1+l+3 by ring]
      --> ⊢ … = (↑n + 1 + 1) * ((↑n + 1) / (↑n + 1 + ↑l + 3) * fm (l + 1) n)
      linear_combination (n+2)/(n+1+l+3) * this
lemma fmR (l n : ℕ) : (n+l+2) * fm l (n+1) = l * fm (l-1) n + n * fm l (n-1) := by
  rcases l with _ | l
  --> ⊢ (↑n + ↑0 + 2) * fm 0 (n + 1) = ↑0 * fm (0 - 1) n + ↑n * fm 0 (n - 1)
  · rcases n with _ | n <;> simp [fm]; field_simp; /-> ⊢ (↑n + 1 + 2) * (1 + (-1) ^ (n + 1 + 1)) = (↑n + 1 + 1 + 1) * (1 + (-1) ^ n) -/ ring
  --> ⊢ (↑n + ↑(l + 1) + 2) * fm (l + 1) (n + 1) = ↑(l + 1) * fm (l + 1 - 1) n + ↑n * fm (l + 1) (n - 1)
  · rw [← fmB, fm]; simp only [Nat.add_sub_cancel]; push_cast; field_simp; /-> ⊢ (↑n + (↑l + 1) + 2) * (↑n + 1) * fm l n = (↑n + ↑l + 3) * fm l n * (↑l + 1 + (↑n - ↑l)) -/ ring
lemma fmT (l n : ℕ) : (l+1) * fm (l+1) n = (2*l+1) * fm l (n+1) - l * fm (l-1) n := by
  have := fmB l (n+1); simp only [Nat.add_sub_cancel] at this; push_cast at this
  --> this : (↑n + 1 - ↑l) * fm l (n + 1) = (↑n + 1) * fm (l + 1) n
  apply mul_left_cancel₀ (a := (n+1:ℝ)) (by positivity)
  --> ⊢ (↑n + 1) * ((↑l + 1) * fm (l + 1) n) = (↑n + 1) * ((2 * ↑l + 1) * fm l (n + 1) - ↑l * fm (l - 1) n)
  rw [mul_left_comm, ← this]
  --> ⊢ (↑l + 1) * ((↑n + 1 - ↑l) * fm l (n + 1)) = (↑n + 1) * ((2 * ↑l + 1) * fm l (n + 1) - ↑l * fm (l - 1) n)
  rcases l with _ | l
  --> this : (↑n + 1 - ↑0) * fm 0 (n + 1) = (↑n + 1) * fm (0 + 1) n
  --> ⊢ (↑0 + 1) * ((↑n + 1 - ↑0) * fm 0 (n + 1)) = (↑n + 1) * ((2 * ↑0 + 1) * fm 0 (n + 1) - ↑0 * fm (0 - 1) n)
  · simp
  --> this : (↑n + 1 - ↑(l + 1)) * fm (l + 1) (n + 1) = (↑n + 1) * fm (l + 1 + 1) n
  --> ⊢ (↑(l + 1) + 1) * ((↑n + 1 - ↑(l + 1)) * fm (l + 1) (n + 1)) = (↑n + 1) * ((2 * ↑(l + 1) + 1) * fm (l + 1) (n + 1) - ↑(l + 1) * fm (l + 1 - 1) n)
  · rw [fm]; simp only [Nat.add_sub_cancel]; push_cast; field_simp; /-> ⊢ (↑l + 1 + 1) * (↑n + 1 - (↑l + 1)) * fm l n = fm l n * ((↑n + 1) * ((↑l + 1) * 2 + 1) - (↑l + 1) * (↑n + ↑l + 3)) -/ ring
def Harm (l : ℕ) (p : MP) : Prop := p.IsHomogeneous l ∧ ∑ k, pderiv k (pderiv k p) = 0
lemma pcomm (i j : Fin 3) (p : MP) : pderiv i (pderiv j p) = pderiv j (pderiv i p) := …  -- left out, as it's much like another proof
lemma Harm.d {l p} (h : Harm l p) (j) : Harm (l-1) (pderiv j p) :=
  ⟨h.1.pderiv, by
    have : ∀ k, pderiv k (pderiv k (pderiv j p)) = pderiv j (pderiv k (pderiv k p)) := fun k => by rw [pcomm k j, pcomm k j]
    rw [sum_congr rfl fun k _ => this k, ← map_sum, h.2, map_zero]⟩
lemma FHn {v : Space} (hv : ‖v‖ = 1) (n : ℕ) : ∀ l p, Harm l p → ∫ w, inner ℝ v w ^ n * ev p w ∂solidAngle = 2*π * fm l n * ev p v := by
  induction n using Nat.strong_induction_on with | _ n ih => ?_
  --> ih : ∀ m < n, ∀ (l : ℕ) (p : MP), Harm l p → ∫ (w : Space), inner ℝ v w ^ m * ev p w ∂solidAngle = 2 * π * fm l m * ev p v
  intro l p h
  --> l : ℕ;  p : MP;  h : Harm l p
  rcases n with _ | n
  --> ih : ∀ m < 0, ∀ (l : ℕ) (p : MP), Harm l p → ∫ (w : Space), inner ℝ v w ^ m * ev p w ∂solidAngle = 2 * π * fm l m * ev p v
  --> ⊢ ∫ (w : Space), inner ℝ v w ^ 0 * ev p w ∂solidAngle = 2 * π * fm l 0 * ev p v
  · rcases l with _ | l
    --> h : Harm 0 p  ⊢ ∫ (w : Space), inner ℝ v w ^ 0 * ev p w ∂solidAngle = 2 * π * fm 0 0 * ev p v
    · rw [totalDegree_eq_zero_iff_eq_C.1 (Nat.le_zero.1 h.1.totalDegree_le)]
      --> ⊢ ∫ (w : Space), inner ℝ v w ^ 0 * ev (C (coeff 0 p)) w ∂solidAngle = 2 * π * fm 0 0 * ev (C (coeff 0 p)) v
      simp only [pow_zero, ev_C, integral_const, sI_one, fm, smul_eq_mul]; push_cast; /-> ⊢ 4 * π * (1 * coeff 0 p) = 2 * π * ((1 + 1) / (0 + 1)) * coeff 0 p -/ ring
    --> h : Harm (l + 1) p
    --> ⊢ ∫ (w : Space), inner ℝ v w ^ 0 * ev p w ∂solidAngle = 2 * π * fm (l + 1) 0 * ev p v
    · have := sum_congr (s₁ := univ) rfl fun k _ => parts (h.d k).1 k
      --> this : ∑ k, (↑(l + 1 - 1) + 2) * ∫ (w : Space), w.ofLp k * ev ((pderiv k) p) w ∂solidAngle = ∑ k, ∫ (w : Space), ev ((pderiv k) ((pderiv k) p)) w ∂solidAngle
      rw [← mul_sum, ← sI_sum _ _ (by fun_prop), ← sI_sum _ _ (by fun_prop)] at this
      --> this : (↑(l + 1 - 1) + 2) * ∫ (w : Space), ∑ i, w.ofLp i * ev ((pderiv i) p) w ∂solidAngle = ∫ (w : Space), ∑ i, ev ((pderiv i) ((pderiv i) p)) w ∂solidAngle
      simp only [euler h.1, ← ev_sum, h.2, ev_zero, integral_zero, integral_const_mul] at this
      --> this : (↑(l + 1 - 1) + 2) * (↑(l + 1) * ∫ (a : Space), ev p a ∂solidAngle) = 0
      simpa [fm] using (mul_eq_zero.1 ((mul_eq_zero.1 this).resolve_left (by positivity))).resolve_left (by positivity)
  --> ih : ∀ m < n + 1, …
  --> ⊢ ∫ (w : Space), inner ℝ v w ^ (n + 1) * ev p w ∂solidAngle = 2 * π * fm l (n + 1) * ev p v
  obtain ⟨L, hL, eL, dL⟩ : ∃ L : MP, L.IsHomogeneous 1 ∧ (∀ w, ev L w = inner ℝ v w) ∧ ∀ k, pderiv k L = C (v k) :=
    ⟨∑ k, C (v k) * X k, IsHomogeneous.sum _ _ _ fun k _ => isHomogeneous_C_mul_X _ _, by simp [inn], by simp [pderiv_X, Pi.single_apply]⟩
  have K : ∀ k, (n+l+2) * ∫ w, v k * w k * (inner ℝ v w ^ n * ev p w) ∂solidAngle = v k * v k * (n * (2*π*fm l (n-1) * ev p v)) + 2*π*fm (l-1) n * (v k * ev (pderiv k p) v) := fun k => by
    --> k : Fin 3
    --> ⊢ (↑n + ↑l + 2) * ∫ (w : Space), v.ofLp k * w.ofLp k * (inner ℝ v w ^ n * ev p w) ∂solidAngle = v.ofLp k * v.ofLp k * (↑n * (2 * π * fm l (n - 1) * ev p v)) + 2 * π * fm (l - 1) n * (v.ofLp k * ev ((pderiv k) p) v)
    have := parts ((hL.pow n).mul h.1) k
    --> this : (↑(1 * n + l) + 2) * ∫ (w : Space), w.ofLp k * ev (L ^ n * p) w ∂solidAngle = ∫ (w : Space), ev ((pderiv k) (L ^ n * p)) w ∂solidAngle
    simp only [pderiv_mul, pderiv_pow, dL, ev_add, ev_mul, ev_pow, eL, ev_C, ev_nat, mul_right_comm (n:ℝ) _ (v k), mul_assoc (n * v k)] at this
    --> this : (↑(1 * n + l) + 2) * ∫ (w : Space), w.ofLp k * (inner ℝ v w ^ n * ev p w) ∂solidAngle = ∫ (w : Space), ↑n * v.ofLp k * (inner ℝ v w ^ (n - 1) * ev p w) + inner ℝ v w ^ n * ev ((pderiv k) p) w ∂solidAngle
    rw [integral_add (integrable_solidAngle (by fun_prop)) (integrable_solidAngle (by fun_prop)), integral_const_mul, ih _ (by omega) _ _ h, ih _ (by omega) _ _ (h.d k)] at this
    --> this : … = ↑n * v.ofLp k * (2 * π * fm l (n - 1) * ev p v) + 2 * π * fm (l - 1) n * ev ((pderiv k) p) v
    simp only [mul_assoc (v k), integral_const_mul]; push_cast at this
    --> this : (1 * ↑n + ↑l + 2) * … = …
    --> ⊢ (↑n + ↑l + 2) * (v.ofLp k * ∫ (a : Space), a.ofLp k * (inner ℝ v a ^ n * ev p a) ∂solidAngle) = v.ofLp k * (v.ofLp k * …) + …
    linear_combination v k * this
  have := sum_congr (s₁ := univ) rfl fun k _ => K k
  --> this : ∑ k, (↑n + ↑l + 2) * ∫ (w : Space), v.ofLp k * w.ofLp k * (inner ℝ v w ^ n * ev p w) ∂solidAngle = ∑ k, (v.ofLp k * v.ofLp k * (↑n * (2 * π * fm l (n - 1) * ev p v)) + 2 * π * fm (l - 1) n * (v.ofLp k * ev ((pderiv k) p) v))
  rw [← mul_sum, ← sI_sum _ _ (by fun_prop), sum_add_distrib, ← sum_mul, ← mul_sum, nsq, hv, euler h.1] at this
  --> this : (↑n + ↑l + 2) * ∫ (w : Space), ∑ i, v.ofLp i * w.ofLp i * (inner ℝ v w ^ n * ev p w) ∂solidAngle = 1 ^ 2 * … + 2 * π * fm (l - 1) n * (↑l * ev p v)
  simp only [← sum_mul, ← inn] at this
  --> this : (↑n + ↑l + 2) * ∫ (w : Space), inner ℝ v w * (inner ℝ v w ^ n * ev p w) ∂solidAngle = …
  simp only [pow_succ', mul_assoc (inner ℝ v _)]
  --> ⊢ ∫ (w : Space), inner ℝ v w * (inner ℝ v w ^ n * ev p w) ∂solidAngle = 2 * π * fm l (n + 1) * ev p v
  apply mul_left_cancel₀ (a := (n+l+2:ℝ)) (by positivity)
  --> ⊢ (↑n + ↑l + 2) * … = (↑n + ↑l + 2) * (2 * π * fm l (n + 1) * ev p v)
  linear_combination this - 2*π*ev p v * fmR l n
lemma leg_zero (l n) (h : l < n) : leg l n = 0 := by
  induction l using Nat.strong_induction_on generalizing n with | _ l ih => ?_
  --> ih : ∀ m < l, ∀ (n : ℕ), m < n → leg m n = 0
  rw [leg]; by_cases h0 : l = 0
  --> h0 : l = 0
  --> ⊢ (if l = 0 then ↑(if n = 0 then 1 else 0) else ((if n = 0 then 0 else ↑(2 * l - 1) * leg (l - 1) (n - 1)) - ↑(l - 1) * leg (l - 2) n) / ↑l) = 0
  · simp [h0]; /-> ⊢ ¬n = 0 -/ omega
  --> h0 : ¬l = 0
  --> ⊢ (if l = 0 then ↑(if n = 0 then 1 else 0) else ((if n = 0 then 0 else ↑(2 * l - 1) * leg (l - 1) (n - 1)) - ↑(l - 1) * leg (l - 2) n) / ↑l) = 0
  · simp [h0, ih (l-1) (by omega) (n-1) (by omega), ih (l-2) (by omega) n (by omega)]
def LP (l : ℕ) (t : ℝ) : ℝ := ∑ n ∈ range (l+1), leg l n * t^n
@[fun_prop] lemma LP_cont (l) : Continuous (LP l) := by unfold LP; /-> ⊢ Continuous fun t => ∑ n ∈ range (l + 1), leg l n * t ^ n -/ fun_prop
lemma sum_ext {f : ℕ → ℝ} {a b : ℕ} (h : a ≤ b) (z : ∀ i, a ≤ i → i < b → f i = 0) : ∑ i ∈ range a, f i = ∑ i ∈ range b, f i :=
  sum_subset (range_mono h) (by intro i h1 h2; exact z i (by simpa using h2) (by simpa using h1))
lemma LP0 (t) : LP 0 t = 1 := by simp [LP]; rw [leg]; /-> ⊢ (if 0 = 0 then ↑(if 0 = 0 then 1 else 0) else ((if 0 = 0 then 0 else ↑(2 * 0 - 1) * leg (0 - 1) (0 - 1)) - ↑(0 - 1) * leg (0 - 2) 0) / ↑0) = 1 -/ simp
lemma LPs (l : ℕ) (t) : LP (l+1) t = ((2*l+1) * t * LP l t - l * LP (l-1) t) / (l+1) := by
  have : LP (l-1) t = ∑ n ∈ range (l+1+1), leg (l-1) n * t^n := sum_ext (by omega) fun i h _ => by simp [leg_zero (l-1) i h]
  have e : ∀ n, leg (l+1) n = ((if n = 0 then 0 else (2*l+1) * leg l (n-1)) - l * leg (l-1) n) / (l+1) := fun n => by
    --> n : ℕ
    --> ⊢ leg (l + 1) n = ((if n = 0 then 0 else (2 * ↑l + 1) * leg l (n - 1)) - ↑l * leg (l - 1) n) / (↑l + 1)
    rw [leg, show 2*(l+1)-1 = 2*l+1 by omega]; /-> ⊢ (if l + 1 = 0 then ↑(if n = 0 then 1 else 0) else ((if n = 0 then 0 else ↑(2 * l + 1) * leg (l + 1 - 1) (n - 1)) - ↑(l + 1 - 1) * leg (l + 1 - 2) n) / ↑(l + 1)) = … -/ simp
  rw [this]; simp only [LP, e, div_mul_eq_mul_div, ← sum_div, sub_mul, sum_sub_distrib, mul_sum]
  --> ⊢ (∑ x ∈ range (l + 1 + 1), (if x = 0 then 0 else (2 * ↑l + 1) * leg l (x - 1)) * t ^ x - ∑ x ∈ range (l + 1 + 1), ↑l * leg (l - 1) x * t ^ x) / (↑l + 1) = (∑ i ∈ range (l + 1), (2 * ↑l + 1) * t * (leg l i * t ^ i) - ∑ i ∈ range (l + 1 + 1), ↑l * (leg (l - 1) i * t ^ i)) / (↑l + 1)
  congr 2
  --> ⊢ ∑ x ∈ range (l + 1 + 1), (if x = 0 then 0 else (2 * ↑l + 1) * leg l (x - 1)) * t ^ x = ∑ i ∈ range (l + 1), (2 * ↑l + 1) * t * (leg l i * t ^ i)
  · rw [sum_range_succ']; simp; /-> ⊢ ∑ x ∈ range (l + 1), (2 * ↑l + 1) * leg l x * t ^ (x + 1) = … -/ exact sum_congr rfl fun _ _ => by ring
  --> ⊢ ∑ x ∈ range (l + 1 + 1), ↑l * leg (l - 1) x * t ^ x = ∑ i ∈ range (l + 1 + 1), ↑l * (leg (l - 1) i * t ^ i)
  · simp only [mul_assoc]
lemma LPm (l n : ℕ) : ∫ t in (-1:ℝ)..1, t^n * LP l t = fm l n := by
  induction l using Nat.strong_induction_on generalizing n with | _ l ih => ?_
  --> ih : ∀ m < l, ∀ (n : ℕ), ∫ (t : ℝ) in -1..1, t ^ n * LP m t = fm m n
  rcases l with _ | l
  --> ih : ∀ m < 0, ∀ (n : ℕ), ∫ (t : ℝ) in -1..1, t ^ n * LP m t = fm m n
  --> ⊢ ∫ (t : ℝ) in -1..1, t ^ n * LP 0 t = fm 0 n
  · simp [LP0, fm, pow_succ]
  --> ih : ∀ m < l + 1, ∀ (n : ℕ), ∫ (t : ℝ) in -1..1, t ^ n * LP m t = fm m n
  --> ⊢ ∫ (t : ℝ) in -1..1, t ^ n * LP (l + 1) t = fm (l + 1) n
  have : ∀ t : ℝ, t^n * LP (l+1) t = ((2*l+1) * (t^(n+1) * LP l t) - l * (t^n * LP (l-1) t)) / (l+1) := fun t => by rw [LPs]; /-> t : ℝ  ⊢ t ^ n * (((2 * ↑l + 1) * t * LP l t - ↑l * LP (l - 1) t) / (↑l + 1)) = ((2 * ↑l + 1) * (t ^ (n + 1) * LP l t) - ↑l * (t ^ n * LP (l - 1) t)) / (↑l + 1) -/ ring
  simp only [this]
  --> ⊢ ∫ (t : ℝ) in -1..1, ((2 * ↑l + 1) * (t ^ (n + 1) * LP l t) - ↑l * (t ^ n * LP (l - 1) t)) / (↑l + 1) = fm (l + 1) n
  rw [intervalIntegral.integral_div, intervalIntegral.integral_sub (Continuous.intervalIntegrable (by fun_prop) _ _) (Continuous.intervalIntegrable (by fun_prop) _ _), intervalIntegral.integral_const_mul, intervalIntegral.integral_const_mul, ih _ (by omega), ih _ (by omega), ← fmT]
  --> ⊢ (↑l + 1) * fm (l + 1) n / (↑l + 1) = fm (l + 1) n
  field_simp
lemma FH {v : Space} (hv : ‖v‖ = 1) {l p} (h : Harm l p) {F : ℝ → ℝ} (hF : Continuous F) :
    ∫ w, F (inner ℝ v w) * ev p w ∂solidAngle = 2*π * (∫ t in (-1:ℝ)..1, F t * LP l t) * ev p v := by
  let D : (ℝ → ℝ) → ℝ := fun F => ∫ w, F (inner ℝ v w) * ev p w ∂solidAngle - 2*π * (∫ t in (-1:ℝ)..1, F t * LP l t) * ev p v
  have Da : ∀ f g : ℝ → ℝ, Continuous f → Continuous g → D (fun t => f t + g t) = D f + D g := fun f g hf hg => by
    --> f g : ℝ → ℝ;  hf : Continuous f;  hg : Continuous g  ⊢ (D fun t => f t + g t) = D f + D g
    simp only [D, add_mul]
    --> ⊢ ∫ (w : Space), f (inner ℝ v w) * ev p w + g (inner ℝ v w) * ev p w ∂solidAngle - (2 * π * ∫ (t : ℝ) in -1..1, f t * LP l t + g t * LP l t) * ev p v = ∫ (w : Space), f (inner ℝ v w) * ev p w ∂solidAngle - (2 * π * ∫ (t : ℝ) in -1..1, f t * LP l t) * ev p v + (∫ (w : Space), g (inner ℝ v w) * ev p w ∂solidAngle - (2 * π * ∫ (t : ℝ) in -1..1, g t * LP l t) * ev p v)
    rw [integral_add (integrable_solidAngle (by fun_prop)) (integrable_solidAngle (by fun_prop)), intervalIntegral.integral_add (Continuous.intervalIntegrable (by fun_prop) _ _) (Continuous.intervalIntegrable (by fun_prop) _ _)]; /-> ⊢ ∫ (a : Space), f (inner ℝ v a) * ev p a ∂solidAngle + ∫ (a : Space), g (inner ℝ v a) * ev p a ∂solidAngle - 2 * π * ((∫ (x : ℝ) in -1..1, f x * LP l x) + ∫ (x : ℝ) in -1..1, g x * LP l x) * ev p v = … -/ ring
  have Dp : ∀ q : Polynomial ℝ, D (fun t => q.eval t) = 0 := fun q => by
    --> q : Polynomial ℝ  ⊢ (D fun t => Polynomial.eval t q) = 0
    induction q using Polynomial.induction_on' with
    --> a b : Polynomial ℝ;  ha : (D fun t => Polynomial.eval t a) = 0
    --> hb : (D fun t => Polynomial.eval t b) = 0  ⊢ (D fun t => Polynomial.eval t (a + b)) = 0
    | add a b ha hb => simp only [Polynomial.eval_add]; /-> ⊢ (D fun t => Polynomial.eval t a + Polynomial.eval t b) = 0 -/ rw [Da _ _ a.continuous b.continuous, ha, hb, add_zero]
    --> n : ℕ;  a : ℝ  ⊢ (D fun t => Polynomial.eval t ((Polynomial.monomial n) a)) = 0
    | monomial n a => simp only [D, Polynomial.eval_monomial, mul_assoc a, integral_const_mul, intervalIntegral.integral_const_mul, FHn hv n l p h, LPm]; /-> ⊢ a * (2 * π * fm l n * ev p v) - 2 * π * (a * fm l n) * ev p v = 0 -/ ring
  have B : ∀ e > 0, |D F| ≤ e * (∫ w, |ev p w| ∂solidAngle + |2*π| * (∫ t in (-1:ℝ)..1, |LP l t|) * |ev p v|) := fun e he => by
    --> e : ℝ;  he : e > 0
    --> ⊢ |D F| ≤ e * (∫ (w : Space), |ev p w| ∂solidAngle + (|2 * π| * ∫ (t : ℝ) in -1..1, |LP l t|) * |ev p v|)
    obtain ⟨q, hq⟩ := exists_polynomial_near_of_continuousOn (-1) 1 F hF.continuousOn e he
    --> q : Polynomial ℝ;  hq : ∀ x ∈ Set.Icc (-1) 1, |Polynomial.eval x q - F x| < e
    have := Da (fun t => q.eval t - F t) F (by fun_prop) hF
    --> this : (D fun t => Polynomial.eval t q - F t + F t) = (D fun t => Polynomial.eval t q - F t) + D F
    simp only [sub_add_cancel, Dp] at this
    --> this : 0 = (D fun t => Polynomial.eval t q - F t) + D F
    rw [eq_neg_of_add_eq_zero_right this.symm, abs_neg]
    --> ⊢ |D fun t => Polynomial.eval t q - F t| ≤ …
    refine (abs_sub _ _).trans ?_
    --> ⊢ |∫ (w : Space), (fun t => Polynomial.eval t q - F t) (inner ℝ v w) * ev p w ∂solidAngle| + |(2 * π * ∫ (t : ℝ) in -1..1, (fun t => Polynomial.eval t q - F t) t * LP l t) * ev p v| ≤ …
    rw [mul_add]; apply add_le_add
    --> ⊢ … ≤ e * ∫ (w : Space), |ev p w| ∂solidAngle
    · refine abs_integral_le_integral_abs.trans ?_
      --> ⊢ ∫ (a : Space), |… (inner ℝ v a) * ev p a| ∂solidAngle ≤ …
      rw [← integral_const_mul, solidAngle_congr (g := fun w => min |q.eval (inner ℝ v w) - F (inner ℝ v w)| e * |ev p w|)]
      --> ⊢ ∫ (ω : Space), min |Polynomial.eval (inner ℝ v ω) q - F (inner ℝ v ω)| e * |ev p ω| ∂solidAngle ≤ ∫ (a : Space), e * |ev p a| ∂solidAngle
      · exact integral_mono (integrable_solidAngle (by fun_prop)) (integrable_solidAngle (by fun_prop)) fun w => mul_le_mul_of_nonneg_right (min_le_right _ _) (abs_nonneg _)
      --> ⊢ ∀ (ω : Space), ‖ω‖ = 1 → |… (inner ℝ v ω) * ev p ω| = min |Polynomial.eval (inner ℝ v ω) q - F (inner ℝ v ω)| e * |ev p ω|
      · intro w hw; /-> w : Space;  hw : ‖w‖ = 1  ⊢ |… (inner ℝ v w) * ev p w| = min |Polynomial.eval (inner ℝ v w) q - F (inner ℝ v w)| e * |ev p w| -/ rw [abs_mul, min_eq_left (hq _ (abs_le.1 (by simpa [hv, hw] using abs_real_inner_le_norm v w))).le]
    --> ⊢ … ≤ e * (… * |ev p v|)
    · have : |∫ t in (-1:ℝ)..1, (q.eval t - F t) * LP l t| ≤ e * ∫ t in (-1:ℝ)..1, |LP l t| := by
        rw [← intervalIntegral.integral_const_mul]
        --> ⊢ |∫ (t : ℝ) in -1..1, (Polynomial.eval t q - F t) * LP l t| ≤ ∫ (x : ℝ) in -1..1, e * |LP l x|
        refine (intervalIntegral.abs_integral_le_integral_abs (by norm_num)).trans (intervalIntegral.integral_mono_on (by norm_num) (Continuous.intervalIntegrable (by fun_prop) _ _) (Continuous.intervalIntegrable (by fun_prop) _ _) fun t ht => ?_)
        --> t : ℝ;  ht : t ∈ Set.Icc (-1) 1  ⊢ |(Polynomial.eval t q - F t) * LP l t| ≤ e * |LP l t|
        rw [abs_mul]; gcongr; /-> ⊢ |Polynomial.eval t q - F t| ≤ e -/ exact (hq t ht).le
      rw [abs_mul, abs_mul]; grw [this]; apply le_of_eq; /-> ⊢ |2 * π| * (e * ∫ (t : ℝ) in -1..1, |LP l t|) * |ev p v| = … -/ ring
  refine sub_eq_zero.1 (abs_nonpos_iff.1 (ge_of_tendsto (x := 𝓝[>] (0:ℝ)) ?_ (eventually_nhdsWithin_of_forall B)))
  --> ⊢ Tendsto (fun x => x * (∫ (w : Space), |ev p w| ∂solidAngle + (|2 * π| * ∫ (t : ℝ) in -1..1, |LP l t|) * |ev p v|)) (𝓝[>] 0) (𝓝 0)
  exact (Continuous.tendsto' (by fun_prop) _ _ (by simp)).mono_left nhdsWithin_le_nhds
lemma harm_one : Harm 0 1 := ⟨isHomogeneous_one _ _, by simp⟩
end
end G
end
end

-- Module A2
section
noncomputable section
namespace G
open MeasureTheory QM Finset Real Filter Topology
open Numerics hiding sq
open MvPolynomial (C X pderiv)
def YP (a : ℕ) : MP := ∑ t ∈ range (yn a), C (ys a * yc a t) * mon (ye a t 0) (ye a t 1) (ye a t 2)
def Y (a : ℕ) (w : Space) : ℝ := ev (YP a) w
@[fun_prop] lemma Y_cont (a) : Continuous (Y a) := by unfold Y; /-> ⊢ Continuous fun w => ev (YP a) w -/ fun_prop
lemma nz0 {x} : nz x = 0 ↔ x = 0 := by simp [nz]
lemma ifz {p : Prop} [Decidable p] {x : ℝ} (h : p → x = 0) : (if p then 0 else x) = x := by split_ifs with k; exacts [(h k).symm, rfl]
lemma rc {n} {f g : ℕ → ℝ} (h : ∀ i < n, f i = g i) : ∑ i ∈ range n, f i = ∑ i ∈ range n, g i := sum_congr rfl fun i k => h i (mem_range.1 k)
lemma rz {n} {f : ℕ → ℝ} (h : ∀ i < n, f i = 0) : ∑ i ∈ range n, f i = 0 := sum_eq_zero fun i k => h i (mem_range.1 k)
lemma sz {n} {f : ℕ → ℕ} (h : ∑ i ∈ range n, f i = 0) {i} (k : i < n) : f i = 0 := sum_eq_zero_iff.1 h i (mem_range.2 k)
@[simp] lemma rd_eq (x) : rd x = x := by simp [rd]
lemma sum_sq_blk (n) (f : ℕ → ℝ) : ∑ m ∈ range (n*n), f m = ∑ k ∈ range n, ∑ m ∈ range (2*k+1), f (k*k+m) := by
  induction n with
  | zero => simp
  | succ n ih => rw [sum_range_succ _ n, ← ih, ← sum_range_add]; congr 2; ring
lemma sum_blk (a b) (f : ℕ → ℝ) : ∑ m ∈ range (b*a), f m = ∑ k ∈ range a, ∑ m ∈ range b, f (b*k+m) := by
  induction a with
  | zero => simp
  | succ n ih => rw [sum_range_succ _ n, ← ih, ← sum_range_add]; rfl
abbrev Sph := {w : Space // ‖w‖ = 1}
def res (f : Space → ℝ) : Sph → ℝ := fun w => f w.1
def WW : Submodule ℝ (Sph → ℝ) := .span ℝ (Set.range fun p : Fin 16 × Fin 16 => res (ev (if p.1.1+p.2.1 ≤ 15 then mon p.1 p.2 0 else mon (15-p.1.1) (15-p.2.1) 1)))
def Cl (f : Space → ℝ) := res f ∈ WW
lemma Cl.sum {n} {f : ℕ → Space → ℝ} (h : ∀ i < n, Cl (f i)) : Cl fun w => ∑ i ∈ range n, f i w := by
  have := WW.sum_mem fun i (k : i ∈ range n) => h i (mem_range.1 k)
  --> this : ∑ i ∈ range n, res (f i) ∈ WW
  unfold Cl; convert this; ext; /-> x✝ : Sph  ⊢ res (fun w => ∑ i ∈ range n, f i w) x✝ = (∑ i ∈ range n, res (f i)) x✝ -/ simp [res]
lemma Cl.mul {f} (h : Cl f) (c : ℝ) : Cl fun w => c * f w := WW.smul_mem c h
lemma Cl.cg {f g} (h : Cl f) (e : ∀ w, f w = g w) : Cl g := by rwa [← funext e]
lemma cl_mon (c a b) (h : a+b+c ≤ 15) : Cl (ev (mon a b c)) := by
  induction c using Nat.twoStepInduction generalizing a b with
  --> h : a + b + 0 ≤ 15  ⊢ Cl (ev (mon a b 0))
  | zero => exact Submodule.subset_span ⟨(⟨a, by omega⟩, ⟨b, by omega⟩), by dsimp only; /-> ⊢ res (ev (if a + b ≤ 15 then mon a b 0 else mon (15 - a) (15 - b) 1)) = res (ev (mon a b 0)) -/ rw [if_pos (by omega)]⟩
  --> h : a + b + 1 ≤ 15  ⊢ Cl (ev (mon a b 1))
  | one => exact Submodule.subset_span ⟨(⟨15-a, by omega⟩, ⟨15-b, by omega⟩), by dsimp only; rw [if_neg (by omega)]; /-> ⊢ res (ev (mon (15 - (15 - a)) (15 - (15 - b)) 1)) = res (ev (mon a b 1)) -/ congr 3 <;> omega⟩
  | more c ih _ =>
    --> ih : ∀ (a b : ℕ), a + b + c ≤ 15 → Cl (ev (mon a b c))
    --> a✝ : ∀ (a b : ℕ), a + b + (c + 1) ≤ 15 → Cl (ev (mon a b (c + 1)));  h : a + b + (c + 2) ≤ 15
    --> ⊢ Cl (ev (mon a b (c + 2)))
    have := WW.sub_mem (WW.sub_mem (ih a b (by omega)) (ih (a+2) b (by omega))) (ih a (b+2) (by omega))
    --> this : res (ev (mon a b c)) - res (ev (mon (a + 2) b c)) - res (ev (mon a (b + 2) c)) ∈ WW
    unfold Cl; convert this; ext w; have := nsq w.1; rw [w.2, Fin.sum_univ_three] at this
    --> w : Sph
    --> this : (↑w).ofLp 0 * (↑w).ofLp 0 + (↑w).ofLp 1 * (↑w).ofLp 1 + (↑w).ofLp 2 * (↑w).ofLp 2 = 1 ^ 2
    --> ⊢ res (ev (mon a b (c + 2))) w = (res (ev (mon a b c)) - res (ev (mon (a + 2) b c)) - res (ev (mon a (b + 2) c))) w
    simp only [res, ev_mon, Pi.sub_apply]; /-> ⊢ (↑w).ofLp 0 ^ a * (↑w).ofLp 1 ^ b * (↑w).ofLp 2 ^ (c + 2) = (↑w).ofLp 0 ^ a * (↑w).ofLp 1 ^ b * (↑w).ofLp 2 ^ c - (↑w).ofLp 0 ^ (a + 2) * (↑w).ofLp 1 ^ b * (↑w).ofLp 2 ^ c - (↑w).ofLp 0 ^ a * (↑w).ofLp 1 ^ (b + 2) * (↑w).ofLp 2 ^ c -/ linear_combination (w.1 0^a * w.1 1^b * w.1 2^c) * this
lemma Y_eq (a w) : Y a w = ∑ t ∈ range (yn a), ys a * yc a t * ev (mon (ye a t 0) (ye a t 1) (ye a t 2)) w := by simp only [Y, YP, ev_sum, ev_mul, ev_C]
lemma YY_eq (a b w) : Y a w * Y b w = ∑ s ∈ range (yn a), ∑ t ∈ range (yn b), ys a * yc a s * (ys b * yc b t) * ev (mon (ye a s 0+ye b t 0) (ye a s 1+ye b t 1) (ye a s 2+ye b t 2)) w := by
  rw [Y_eq, Y_eq, sum_mul_sum]; refine rc fun _ _ => rc fun _ _ => ?_; simp only [ev_mon]; /-> x✝² : x✝³ < yn a;  x✝ : x✝¹ < yn b  ⊢ ys a * yc a x✝³ * (w.ofLp 0 ^ ye a x✝³ 0 * w.ofLp 1 ^ ye a x✝³ 1 * w.ofLp 2 ^ ye a x✝³ 2) * (ys b * yc b x✝¹ * (w.ofLp 0 ^ ye b x✝¹ 0 * w.ofLp 1 ^ ye b x✝¹ 1 * w.ofLp 2 ^ ye b x✝¹ 2)) = ys a * yc a x✝³ * (ys b * yc b x✝¹) * (w.ofLp 0 ^ (ye a x✝³ 0 + ye b x✝¹ 0) * w.ofLp 1 ^ (ye a x✝³ 1 + ye b x✝¹ 1) * w.ofLp 2 ^ (ye a x✝³ 2 + ye b x✝¹ 2)) -/ ring
def dY (k : Fin 3) (a : ℕ) (w : Space) := ev (pderiv k (YP a)) w
def At (a x : ℕ) (v w : Space) : ℝ := ∑ t ∈ range (an a), ac a t * (Y (ai a t x) v * Y (ai a t (1-x)) w)
def WA (a x b k : ℕ) (w : Space) : ℝ := ∑ t ∈ range (an a), ∑ m ∈ range (2*k+1), ac a t * G0 (ai a t x) b (k*k+m) * (Y (k*k+m) w * Y (ai a t (1-x)) w)
@[fun_prop] lemma WA_cont (a x b k) : Continuous (WA a x b k) := by unfold WA; /-> ⊢ Continuous fun w => ∑ t ∈ range (an a), ∑ m ∈ range (2 * k + 1), ac a t * G0 (ai a t x) b (k * k + m) * (Y (k * k + m) w * Y (ai a t (1 - x)) w) -/ fun_prop
lemma az0 {a t} (h : az a t = 0) : ac a t = 0 := by
  unfold az at h; unfold ac; split_ifs at h ⊢
  --> h✝ : ¬a < nA0;  h : azd ((a - nA0) / 2) ((a - nA0) % 2) t = 0
  --> ⊢ acd ((a - nA0) / 2) ((a - nA0) % 2) t = 0
  refine rz fun s hs => rz fun k hk => ?_
  --> s : ℕ;  hs : s < an0 ((a - nA0) / 2);  k : ℕ;  hk : k < 3
  --> ⊢ ac0 ((a - nA0) / 2) s * (DY k (ai0 ((a - nA0) / 2) s ((a - nA0) % 2)) (t / 16) * XY k (ai0 ((a - nA0) / 2) s (1 - (a - nA0) % 2)) (t % 16)) = 0
  rcases mul_eq_zero.1 (sz (sz h hs) hk) with h | h <;> simp [nz0.1 h]
lemma APz0 {a x b c k} (h : APz a x b c k = 0) : APf a x b c k = 0 := by
  refine rz fun t ht => ?_
  --> t : ℕ;  ht : t < an a
  --> ⊢ (if az a t = 0 then 0 else ac a t * Ang k (ai a t x) (ai a t (1 - x)) b c) = 0
  have := sz h ht; split_ifs at this ⊢; /-> h✝ : az a t = 0;  this : 0 = 0  ⊢ 0 = 0 -/ rfl
  --> h✝ : ¬az a t = 0;  this : AngZ k (ai a t x) (ai a t (1 - x)) b c = 0
  --> ⊢ ac a t * Ang k (ai a t x) (ai a t (1 - x)) b c = 0
  exact mul_eq_zero_of_right _ (rz fun m hm => if_pos (sz this hm))
lemma AP_eq (a b c k) : AP a b c k = APf a 0 b c k := by
  have : APg a b c k = APf a 0 b c k := by rw [APg, rd_eq]; /-> ⊢ (if AM a b c k = 0 then 0 else APf a 0 b c k) = APf a 0 b c k -/ exact ifz APz0
  unfold AP; split_ifs with h; rwa [APt, h]; /-> h : ¬2 * (k / 2) + (al a 0 + dg b) % 2 = k  ⊢ APg a b c k = APf a 0 b c k -/ exact this
lemma APf_eq (a x b c k) : APf a x b c k = ∑ t ∈ range (an a), ∑ m ∈ range (2*k+1), ac a t * G0 (ai a t x) b (k*k+m) * G0 (ai a t (1-x)) c (k*k+m) := by
  refine rc fun t _ => ?_
  --> t : ℕ;  x✝ : t < an a
  --> ⊢ (if az a t = 0 then 0 else ac a t * Ang k (ai a t x) (ai a t (1 - x)) b c) = …
  rw [ifz fun h => by simp [az0 h], Ang, mul_sum]; refine rc fun m _ => ?_
  --> m : ℕ;  x✝ : m < 2 * k + 1
  --> ⊢ (ac a t * if GZ (ai a t x) b (k * k + m) * GZ (ai a t (1 - x)) c (k * k + m) = 0 then 0 else G0 (ai a t x) b (k * k + m) * G0 (ai a t (1 - x)) c (k * k + m)) = …
  rw [ifz (by simp [GZ, nz0]), mul_assoc]
variable (hA : NAng.Facts)
include hA
lemma dg_lt {a} (k) (h : a < k*k) (hk : k ≤ 16 := by omega) : dg a < k := by
  have s := Nat.sqrt_lt.2 h
  --> s : a.sqrt < k
  have := hA.1 a.sqrt (by omega) (a - a.sqrt*a.sqrt) (by have := Nat.sqrt_le_add a; /-> this : a ≤ a.sqrt * a.sqrt + a.sqrt + a.sqrt  ⊢ a - a.sqrt * a.sqrt < 2 * a.sqrt + 1 -/ omega)
  --> this : dg (a.sqrt * a.sqrt + (a - a.sqrt * a.sqrt)) = a.sqrt
  rw [Nat.add_sub_cancel' (Nat.sqrt_le a)] at this; /-> this : dg a = a.sqrt -/ omega
lemma YP_harm {a} (h : a < 256) : Harm (dg a) (YP a) := by
  constructor
  --> ⊢ MvPolynomial.IsHomogeneous (YP a) (dg a)
  · refine MvPolynomial.IsHomogeneous.sum _ _ _ fun t ht => .C_mul ?_ _
    --> t : ℕ;  ht : t ∈ range (yn a)
    --> ⊢ MvPolynomial.IsHomogeneous (mon (ye a t 0) (ye a t 1) (ye a t 2)) (dg a)
    rw [← hA.2.1 a h t (mem_range.1 ht)]; /-> ⊢ MvPolynomial.IsHomogeneous (mon (ye a t 0) (ye a t 1) (ye a t 2)) (ye a t 0 + ye a t 1 + ye a t 2) -/ exact mon_hom ..
  --> ⊢ ∑ k, (pderiv k) ((pderiv k) (YP a)) = 0
  let key : ℕ × ℕ → ℕ × ℕ × ℕ := fun p => (yd a p.1 p.2 2 0, yd a p.1 p.2 2 1, yd a p.1 p.2 2 2)
  have : ∑ p ∈ range (yn a) ×ˢ range 3, (yc a p.1 * (ye a p.1 p.2 * (ye a p.1 p.2-1) : ℕ)) • mon (key p).1 (key p).2.1 (key p).2.2 = 0 := by
    rw [← sum_fiberwise_of_maps_to (g := key) fun _ h => mem_image_of_mem key h]
    --> ⊢ ∑ j ∈ image key (range (yn a) ×ˢ range 3), ∑ i ∈ range (yn a) ×ˢ range 3 with key i = j, (yc a i.1 * ↑(ye a i.1 i.2 * (ye a i.1 i.2 - 1))) • mon (key i).1 (key i).2.1 (key i).2.2 = 0
    refine sum_eq_zero fun k hk => ?_
    --> k : ℕ × ℕ × ℕ;  hk : k ∈ image key (range (yn a) ×ˢ range 3)
    --> ⊢ ∑ i ∈ range (yn a) ×ˢ range 3 with key i = k, … = 0
    rw [sum_congr rfl fun p hp => by rw [(mem_filter.1 hp).2], ← sum_smul, sum_filter, sum_product]
    --> ⊢ (∑ x ∈ range (yn a), ∑ y ∈ range 3, if key (x, y) = k then yc a (x, y).1 * ↑(ye a (x, y).1 (x, y).2 * (ye a (x, y).1 (x, y).2 - 1)) else 0) • mon k.1 k.2.1 k.2.2 = 0
    obtain ⟨q, hq, rfl⟩ := mem_image.1 hk; simp only [mem_product, mem_range] at hq
    --> q : ℕ × ℕ;  hk : key q ∈ image key (range (yn a) ×ˢ range 3);  hq : q.1 < yn a ∧ q.2 < 3
    --> ⊢ (∑ x ∈ range (yn a), ∑ y ∈ range 3, if key (x, y) = key q then … else 0) • mon (key q).1 (key q).2.1 (key q).2.2 = 0
    simp only [key, Prod.mk.injEq]; /-> ⊢ (∑ x ∈ range (yn a), ∑ x_1 ∈ range 3, if yd a x x_1 2 0 = yd a q.1 q.2 2 0 ∧ yd a x x_1 2 1 = yd a q.1 q.2 2 1 ∧ yd a x x_1 2 2 = yd a q.1 q.2 2 2 then yc a x * ↑(ye a x x_1 * (ye a x x_1 - 1)) else 0) • mon (yd a q.1 q.2 2 0) (yd a q.1 q.2 2 1) (yd a q.1 q.2 2 2) = 0 -/ rw [hA.2.2.2.1 a h _ hq.1 _ hq.2, zero_smul]
  rw [← smul_zero (ys a), ← this, sum_product_right, sum_range, smul_sum]
  --> ⊢ ∑ k, (pderiv k) ((pderiv k) (YP a)) = ∑ x, ys a • ∑ x_1 ∈ range (yn a), (yc a (x_1, ↑x).1 * ↑(ye a (x_1, ↑x).1 (x_1, ↑x).2 * (ye a (x_1, ↑x).1 (x_1, ↑x).2 - 1))) • mon (key (x_1, ↑x)).1 (key (x_1, ↑x)).2.1 (key (x_1, ↑x)).2.2
  refine sum_congr rfl fun k _ => ?_
  --> k : Fin 3;  x✝ : k ∈ univ
  --> ⊢ (pderiv k) ((pderiv k) (YP a)) = ys a • ∑ x ∈ range (yn a), (yc a (x, ↑k).1 * ↑(ye a (x, ↑k).1 (x, ↑k).2 * (ye a (x, ↑k).1 (x, ↑k).2 - 1))) • mon (key (x, ↑k)).1 (key (x, ↑k)).2.1 (key (x, ↑k)).2.2
  rw [YP, map_sum, map_sum, smul_sum]; refine sum_congr rfl fun t _ => ?_
  --> t : ℕ;  x✝ : t ∈ range (yn a)
  --> ⊢ (pderiv k) ((pderiv k) (C (ys a * yc a t) * mon (ye a t 0) (ye a t 1) (ye a t 2))) = ys a • (yc a (t, ↑k).1 * ↑(ye a (t, ↑k).1 (t, ↑k).2 * (ye a (t, ↑k).1 (t, ↑k).2 - 1))) • mon (key (t, ↑k)).1 (key (t, ↑k)).2.1 (key (t, ↑k)).2.2
  rw [MvPolynomial.pderiv_C_mul, pd_mon (ye a t), MvPolynomial.pderiv_C_mul, MvPolynomial.pderiv_C_mul, pd_mon fun i => ye a t i - if i = k.1 then 1 else 0]
  --> ⊢ C (ys a * yc a t) * (C ↑(ye a t ↑k) * (C ↑(ye a t ↑k - if ↑k = ↑k then 1 else 0) * mon ((ye a t 0 - if 0 = ↑k then 1 else 0) - if 0 = ↑k then 1 else 0) ((ye a t 1 - if 1 = ↑k then 1 else 0) - if 1 = ↑k then 1 else 0) ((ye a t 2 - if 2 = ↑k then 1 else 0) - if 2 = ↑k then 1 else 0))) = …
  simp only [MvPolynomial.C_mul', smul_smul, key, yd]; congr 1
  --> ⊢ ys a * yc a t * (↑(ye a t ↑k) * ↑(ye a t ↑k - if True then 1 else 0)) = ys a * (yc a t * ↑(ye a t ↑k * (ye a t ↑k - 1)))
  · simp only [if_true, Nat.cast_mul]; /-> ⊢ ys a * yc a t * (↑(ye a t ↑k) * ↑(ye a t ↑k - 1)) = ys a * (yc a t * (↑(ye a t ↑k) * ↑(ye a t ↑k - 1))) -/ ring
  --> ⊢ … = mon (ye a t 0 - if 0 = ↑k then 2 else 0) (ye a t 1 - if 1 = ↑k then 2 else 0) (ye a t 2 - if 2 = ↑k then 2 else 0)
  · congr 1 <;> split_ifs <;> omega
lemma iYM {m} (hm : m < 256) {n} {c : ℕ → ℝ} {i j k : ℕ → ℕ} (h : ∀ t < n, i t+j t+k t < 23) :
    ∫ w, (∑ t ∈ range n, c t * ev (mon (i t) (j t) (k t)) w) * Y m w ∂solidAngle = ∑ t ∈ range n, c t * YM m (i t) (j t) (k t) * SC * ys m := by
  simp only [Y_eq, sum_mul_sum]; rw [sI_sum _ _ (by fun_prop)]; refine rc fun t ht => ?_
  --> t : ℕ;  ht : t < n
  --> ⊢ ∫ (w : Space), ∑ j_1 ∈ range (yn m), c t * ev (mon (i t) (j t) (k t)) w * (ys m * yc m j_1 * ev (mon (ye m j_1 0) (ye m j_1 1) (ye m j_1 2)) w) ∂solidAngle = …
  rw [sI_sum _ _ (by fun_prop), YM, if_pos (h t ht)]; simp only [mul_sum, sum_mul]; refine rc fun s hs => ?_
  --> s : ℕ;  hs : s < yn m
  --> ⊢ ∫ (w : Space), c t * ev (mon (i t) (j t) (k t)) w * (ys m * yc m s * ev (mon (ye m s 0) (ye m s 1) (ye m s 2)) w) ∂solidAngle = c t * (yc m s * sm (i t + ye m s 0) (j t + ye m s 1) (k t + ye m s 2)) * SC * ys m
  have := hA.2.1 m hm s hs; have := h t ht; have := dg_lt hA 16 hm
  --> this✝¹ : ye m s 0 + ye m s 1 + ye m s 2 = dg m;  this✝ : i t + j t + k t < 23;  this : dg m < 16
  have := congrArg (c t * ys m * yc m s * ·) (sI_mon (a := i t+ye m s 0) (b := j t+ye m s 1) (c := k t+ye m s 2) (by omega))
  --> this : c t * ys m * yc m s * ∫ (w : Space), ev (mon (i t + ye m s 0) (j t + ye m s 1) (k t + ye m s 2)) w ∂solidAngle = c t * ys m * yc m s * (SC * sm (i t + ye m s 0) (j t + ye m s 1) (k t + ye m s 2))
  simp only [← integral_const_mul] at this
  --> this : ∫ (a : Space), c t * ys m * yc m s * ev … a ∂solidAngle = …
  refine Eq.trans ?_ (this.trans (by ring)); congr 1; ext w; simp only [ev_mon]; /-> w : Space  ⊢ c t * (w.ofLp 0 ^ i t * w.ofLp 1 ^ j t * w.ofLp 2 ^ k t) * (ys m * yc m s * (w.ofLp 0 ^ ye m s 0 * w.ofLp 1 ^ ye m s 1 * w.ofLp 2 ^ ye m s 2)) = c t * ys m * yc m s * (w.ofLp 0 ^ (i t + ye m s 0) * w.ofLp 1 ^ (j t + ye m s 1) * w.ofLp 2 ^ (k t + ye m s 2)) -/ ring
lemma Y_on {a b} (ha : a < 256) (hb : b < 256) : ∫ w, Y a w * Y b w ∂solidAngle = if a = b then 1 else 0 := by
  have : ∫ w, Y a w * Y b w ∂solidAngle = ys a * ys b * (SC * ip a b) := by
    simp only [Y_eq a]; rw [iYM hA hb fun t ht => by have := hA.2.1 a ha t ht; have := dg_lt hA 16 ha; /-> t : ℕ;  ht : t < yn a;  this✝ : ye a t 0 + ye a t 1 + ye a t 2 = dg a;  this : dg a < 16  ⊢ ye a t 0 + ye a t 1 + ye a t 2 < 23 -/ omega]
    --> ⊢ ∑ t ∈ range (yn a), ys a * yc a t * YM b (ye a t 0) (ye a t 1) (ye a t 2) * SC * ys b = ys a * ys b * (SC * ip a b)
    simp only [ip, mul_sum]; /-> ⊢ … = ∑ i ∈ range (yn a), ys a * ys b * (SC * (yc a i * YM b (ye a i 0) (ye a i 1) (ye a i 2))) -/ exact rc fun _ _ => by ring
  obtain ⟨p, q⟩ := hA.2.2.1 a ha b hb
  --> p : 0 < ip a a;  q : a = b ∨ ip a b = 0
  rw [this]; split_ifs with h
  --> h : a = b  ⊢ ys a * ys b * (SC * ip a b) = 1
  · have := mul_pos SC_pos p; /-> this : 0 < SC * ip a a -/ rw [← h, ys, div_mul_div_comm, mul_self_sqrt this.le, one_mul, one_div_mul_cancel this.ne']
  --> h : ¬a = b  ⊢ ys a * ys b * (SC * ip a b) = 0
  · simp [q.resolve_left h]
lemma iG0 {a b m} (ha : a < 64) (hb : b < 256) (hm : m < 256) : ∫ w, Y a w * Y b w * Y m w ∂solidAngle = G0 a b m := by
  simp only [YY_eq a b, sum_mul (range (yn a))]; rw [sI_sum _ _ (by fun_prop), G0]; simp only [sum_mul (range (yn a))]
  --> ⊢ ∑ i ∈ range (yn a), ∫ (w : Space), (∑ t ∈ range (yn b), ys a * yc a i * (ys b * yc b t) * ev (mon (ye a i 0 + ye b t 0) (ye a i 1 + ye b t 1) (ye a i 2 + ye b t 2)) w) * Y m w ∂solidAngle = ∑ i ∈ range (yn a), (yc a i * ∑ t ∈ range (yn b), yc b t * YM m (ye a i 0 + ye b t 0) (ye a i 1 + ye b t 1) (ye a i 2 + ye b t 2)) * SC * ys a * ys b * ys m
  refine rc fun s hs => ?_
  --> s : ℕ;  hs : s < yn a
  --> ⊢ ∫ (w : Space), (∑ t ∈ range (yn b), ys a * yc a s * (ys b * yc b t) * ev (mon (ye a s 0 + ye b t 0) (ye a s 1 + ye b t 1) (ye a s 2 + ye b t 2)) w) * Y m w ∂solidAngle = (yc a s * ∑ t ∈ range (yn b), yc b t * YM m (ye a s 0 + ye b t 0) (ye a s 1 + ye b t 1) (ye a s 2 + ye b t 2)) * SC * ys a * ys b * ys m
  rw [iYM hA hm fun t ht => by have := hA.2.1 a (by omega) s hs; have := hA.2.1 b hb t ht; have := dg_lt hA 16 hb; have := dg_lt hA 8 ha; /-> t : ℕ;  ht : t < yn b;  this✝² : ye a s 0 + ye a s 1 + ye a s 2 = dg a;  this✝¹ : ye b t 0 + ye b t 1 + ye b t 2 = dg b;  this✝ : dg b < 16;  this : dg a < 8  ⊢ ye a s 0 + ye b t 0 + (ye a s 1 + ye b t 1) + (ye a s 2 + ye b t 2) < 23 -/ omega]
  --> ⊢ ∑ t ∈ range (yn b), ys a * yc a s * (ys b * yc b t) * … * SC * ys m = (yc a s * ∑ t ∈ range (yn b), yc b t * YM m (ye a s 0 + ye b t 0) (ye a s 1 + ye b t 1) (ye a s 2 + ye b t 2)) * SC * ys a * ys b * ys m
  simp only [mul_sum, sum_mul]; /-> ⊢ … = ∑ i ∈ range (yn b), yc a s * (yc b i * YM m (ye a s 0 + ye b i 0) (ye a s 1 + ye b i 1) (ye a s 2 + ye b i 2)) * SC * ys a * ys b * ys m -/ exact rc fun _ _ => by ring
lemma cl_Y {a} (ha : a < 256) : Cl (Y a) := (Cl.sum fun t ht => (cl_mon _ _ _ (by have := hA.2.1 a ha t ht; have := dg_lt hA 16 ha; show ye a t 0 + ye a t 1 + ye a t 2 ≤ 15; omega)).mul (ys a * yc a t)).cg fun w => (Y_eq a w).symm
lemma cl_YY {a b} (ha : a < 81) (hb : b < 64) : Cl fun w => Y a w * Y b w := by
  simp only [YY_eq]; refine .sum fun s hs => .sum fun t ht => .mul (cl_mon _ _ _ ?_) _
  --> s : ℕ;  hs : s < yn a;  t : ℕ;  ht : t < yn b
  --> ⊢ ye a s 0 + ye b t 0 + (ye a s 1 + ye b t 1) + (ye a s 2 + ye b t 2) ≤ 15
  have := hA.2.1 a (by omega) s hs; have := hA.2.1 b (by omega) t ht; have := dg_lt hA 8 hb; have := dg_lt hA 9 ha; /-> this✝² : ye a s 0 + ye a s 1 + ye a s 2 = dg a;  this✝¹ : ye b t 0 + ye b t 1 + ye b t 2 = dg b;  this✝ : dg b < 8;  this : dg a < 9 -/ omega
lemma Cl.ex {f} (h : Cl f) {w : Space} (hw : ‖w‖ = 1) : f w = ∑ m ∈ range 256, (∫ v, f v * Y m v ∂solidAngle) * Y m w := by
  have co (f) (c : Fin 256 → ℝ) (e : ∑ i, c i • res (Y i.1) = res f) (m : Fin 256) : ∫ v, f v * Y m v ∂solidAngle = c m := by
    rw [solidAngle_congr (g := fun v => ∑ i, c i * (Y i.1 v * Y m v)), sI_sum _ _ (by fun_prop)]
    --> ⊢ ∑ i, ∫ (w : Space), c i * (Y (↑i) w * Y (↑m) w) ∂solidAngle = c m
    · simp only [integral_const_mul, Y_on hA (Fin.is_lt _) m.2, Fin.val_inj]; /-> ⊢ (∑ x, c x * if x = m then 1 else 0) = c m -/ simp
    --> ⊢ ∀ (ω : Space), ‖ω‖ = 1 → f ω * Y (↑m) ω = ∑ i, c i * (Y (↑i) ω * Y (↑m) ω)
    · intro v hv; have := congrFun e ⟨v, hv⟩; simp only [Finset.sum_apply, Pi.smul_apply, res, smul_eq_mul] at this; /-> v : Space;  hv : ‖v‖ = 1;  this : ∑ c_1, c c_1 * Y (↑c_1) v = f v  ⊢ f v * Y (↑m) v = ∑ i, c i * (Y (↑i) v * Y (↑m) v) -/ simp only [← this, sum_mul, mul_assoc]
  have li : LinearIndependent ℝ fun i : Fin 256 => res (Y i.1) := Fintype.linearIndependent_iff.2 fun c e m => by rw [← co 0 c e m]; /-> c : Fin 256 → ℝ;  e : ∑ i, c i • res (Y ↑i) = 0;  m : Fin 256  ⊢ ∫ (v : Space), 0 v * Y (↑m) v ∂solidAngle = 0 -/ simp
  have : FiniteDimensional ℝ WW := FiniteDimensional.span_of_finite _ (Set.finite_range _)
  have e : Submodule.span ℝ (Set.range fun i : Fin 256 => res (Y i.1)) = WW := Submodule.eq_of_le_of_finrank_le (Submodule.span_le.2 (Set.range_subset_iff.2 fun i => cl_Y hA i.2)) (by
    --> ⊢ Module.finrank ℝ ↥WW ≤ Module.finrank ℝ ↥(Submodule.span ℝ (Set.range fun i => res (Y ↑i)))
    rw [finrank_span_eq_card li]; /-> ⊢ Module.finrank ℝ ↥WW ≤ Fintype.card (Fin 256) -/ exact (finrank_range_le_card _).trans (by simp))
  rw [Cl, ← e] at h; obtain ⟨c, e⟩ := (Submodule.mem_span_range_iff_exists_fun _).1 h
  --> h : res f ∈ Submodule.span ℝ (Set.range fun i => res (Y ↑i));  c : Fin 256 → ℝ
  --> e : ∑ i, c i • res (Y ↑i) = res f
  rw [sum_range]; simp only [co f c e]
  --> ⊢ f w = ∑ x, c x * Y (↑x) w
  have := congrFun e ⟨w, hw⟩; /-> this : (∑ i, c i • res (Y ↑i)) ⟨w, hw⟩ = res f ⟨w, hw⟩ -/ simpa only [Finset.sum_apply, Pi.smul_apply, res, smul_eq_mul] using this.symm
lemma dY_ex {a} (ha : a < 9) (k : Fin 3) {w : Space} (hw : ‖w‖ = 1) : dY k a w = ∑ m ∈ range 16, DY k a m * Y m w := by
  have e : dY k a = fun w => ∑ t ∈ range (yn a), ys a * yc a t * ye a t k * ev (mon (yd a t k 1 0) (yd a t k 1 1) (yd a t k 1 2)) w := by
    ext w; rw [dY, YP, map_sum, ev_sum]; refine rc fun t _ => ?_
    --> hw : ‖w✝‖ = 1;  t : ℕ;  x✝ : t < yn a
    --> ⊢ ev ((pderiv k) (C (ys a * yc a t) * mon (ye a t 0) (ye a t 1) (ye a t 2))) w = …
    rw [MvPolynomial.pderiv_C_mul, pd_mon (ye a t)]; /-> ⊢ ev (C (ys a * yc a t) * (C ↑(ye a t ↑k) * mon (ye a t 0 - if 0 = ↑k then 1 else 0) (ye a t 1 - if 1 = ↑k then 1 else 0) (ye a t 2 - if 2 = ↑k then 1 else 0))) w = … -/ simp only [ev_mul, ev_C, yd, mul_assoc]
  have d (t) (ht : t < yn a) : yd a t k 1 0 + yd a t k 1 1 + yd a t k 1 2 ≤ 15 := by have := hA.2.1 a (by omega) t ht; have := dg_lt hA 3 ha; unfold yd; /-> this✝ : ye a t 0 + ye a t 1 + ye a t 2 = dg a;  this : dg a < 3  ⊢ (ye a t 0 - if 0 = ↑k then 1 else 0) + (ye a t 1 - if 1 = ↑k then 1 else 0) + (ye a t 2 - if 2 = ↑k then 1 else 0) ≤ 15 -/ omega
  rw [Cl.ex hA (f := dY k a) (e ▸ .sum fun t ht => .mul (cl_mon _ _ _ (d t ht)) _) hw, sum_ext (a := 16) (b := 256) (by omega) fun m h1 h2 => by rw [((hA.2.2.2.2.2.2.2.1 k k.2 a ha m h2).resolve_left (by omega)).1, zero_mul]]
  --> ⊢ ∑ m ∈ range 256, (∫ (v : Space), dY k a v * Y m v ∂solidAngle) * Y m w = ∑ i ∈ range 256, DY (↑k) a i * Y i w
  refine rc fun m hm => ?_
  --> m : ℕ;  hm : m < 256  ⊢ (∫ (v : Space), dY k a v * Y m v ∂solidAngle) * Y m w = DY (↑k) a m * Y m w
  rw [e, iYM hA hm fun t ht => (d t ht).trans_lt (by omega), DY]; simp only [sum_mul]; /-> ⊢ ∑ i ∈ range (yn a), ys a * yc a i * ↑(ye a i ↑k) * YM m (yd a i (↑k) 1 0) (yd a i (↑k) 1 1) (yd a i (↑k) 1 2) * SC * ys m * Y m w = ∑ i ∈ range (yn a), yc a i * ↑(ye a i ↑k) * YM m (yd a i (↑k) 1 0) (yd a i (↑k) 1 1) (yd a i (↑k) 1 2) * SC * ys a * ys m * Y m w -/ exact rc fun _ _ => by ring
lemma xY_ex {a} (ha : a < 9) (k : Fin 3) {w : Space} (hw : ‖w‖ = 1) : w k * Y a w = ∑ m ∈ range 16, XY k a m * Y m w := by
  have e (w : Space) : w k * Y a w = ∑ t ∈ range (yn a), ys a * yc a t * ev (mon (yu a t k 0) (yu a t k 1) (yu a t k 2)) w := by
    rw [Y_eq, mul_sum]; refine rc fun t _ => ?_
    --> t : ℕ;  x✝ : t < yn a  ⊢ w.ofLp k * (ys a * yc a t * ev (mon (ye a t 0) (ye a t 1) (ye a t 2)) w) = …
    fin_cases k <;> simp [ev_mon, yu] <;> ring
  have d (t) (ht : t < yn a) : yu a t k 0 + yu a t k 1 + yu a t k 2 ≤ 15 := by have := hA.2.1 a (by omega) t ht; have := dg_lt hA 3 ha; unfold yu; /-> this✝ : ye a t 0 + ye a t 1 + ye a t 2 = dg a;  this : dg a < 3  ⊢ (ye a t 0 + if 0 = ↑k then 1 else 0) + (ye a t 1 + if 1 = ↑k then 1 else 0) + (ye a t 2 + if 2 = ↑k then 1 else 0) ≤ 15 -/ split_ifs <;> omega
  rw [Cl.ex hA (f := fun w => w k * Y a w) (by simp only [e]; exact .sum fun t ht => .mul (cl_mon _ _ _ (d t ht)) _) hw, sum_ext (a := 16) (b := 256) (by omega) fun m h1 h2 => by rw [((hA.2.2.2.2.2.2.2.1 k k.2 a ha m h2).resolve_left (by omega)).2, zero_mul]]
  --> ⊢ ∑ m ∈ range 256, (∫ (v : Space), v.ofLp k * Y a v * Y m v ∂solidAngle) * Y m w = ∑ i ∈ range 256, XY (↑k) a i * Y i w
  refine rc fun m hm => ?_
  --> m : ℕ;  hm : m < 256
  --> ⊢ (∫ (v : Space), v.ofLp k * Y a v * Y m v ∂solidAngle) * Y m w = XY (↑k) a m * Y m w
  simp only [e]; rw [iYM hA hm fun t ht => (d t ht).trans_lt (by omega), XY]; simp only [sum_mul]; /-> ⊢ ∑ i ∈ range (yn a), ys a * yc a i * YM m (yu a i (↑k) 0) (yu a i (↑k) 1) (yu a i (↑k) 2) * SC * ys m * Y m w = ∑ i ∈ range (yn a), yc a i * YM m (yu a i (↑k) 0) (yu a i (↑k) 1) (yu a i (↑k) 2) * SC * ys a * ys m * Y m w -/ exact rc fun _ _ => by ring
lemma At_der {a x} (ha : a < nAU) (hx : x < 2) {v w : Space} (hv : ‖v‖ = 1) (hw : ‖w‖ = 1) :
    At (nA0+2*a+x) x v w = ∑ t ∈ range (an0 a), ac0 a t * ((∑ k, w k * dY k (ai0 a t x) v) * Y (ai0 a t (1-x)) w) := by
  obtain ⟨-,-,-,-,-,-,-,-,l,f,-⟩ := id hA
  --> l : nAU ≤ nA0
  --> f : ∀ a < nA0, ∀ t < an0 a, ∀ x < 2, dg (ai0 a t x) = al a x ∧ (nAU ≤ a ∨ ai0 a t x < 9)
  have n : ¬ nA0+2*a+x < nA0 := by omega
  simp only [At, an, ac, ai, if_neg n, show (nA0+2*a+x-nA0)/2 = a by omega, show (nA0+2*a+x-nA0)%2 = x by omega, if_true, if_neg (show 1-x ≠ x by omega), acd, sum_mul, mul_sum]
  --> ⊢ ∑ x_1 ∈ range 256, ∑ x_2 ∈ range (an0 a), ∑ i ∈ range 3, ac0 a x_2 * (DY i (ai0 a x_2 x) (x_1 / 16) * XY i (ai0 a x_2 (1 - x)) (x_1 % 16)) * (Y (x_1 / 16) v * Y (x_1 % 16) w) = ∑ x_1 ∈ range (an0 a), ∑ i, ac0 a x_1 * (w.ofLp i * dY i (ai0 a x_1 x) v * Y (ai0 a x_1 (1 - x)) w)
  rw [sum_comm]; refine rc fun t ht => ?_
  --> t : ℕ;  ht : t < an0 a
  --> ⊢ ∑ x_1 ∈ range 256, ∑ i ∈ range 3, ac0 a t * (DY i (ai0 a t x) (x_1 / 16) * XY i (ai0 a t (1 - x)) (x_1 % 16)) * (Y (x_1 / 16) v * Y (x_1 % 16) w) = ∑ i, ac0 a t * (w.ofLp i * dY i (ai0 a t x) v * Y (ai0 a t (1 - x)) w)
  rw [sum_comm, sum_range]; refine sum_congr rfl fun k _ => ?_
  --> k : Fin 3;  x✝ : k ∈ univ
  --> ⊢ ∑ x_1 ∈ range 256, ac0 a t * (DY (↑k) (ai0 a t x) (x_1 / 16) * XY (↑k) (ai0 a t (1 - x)) (x_1 % 16)) * (Y (x_1 / 16) v * Y (x_1 % 16) w) = ac0 a t * (w.ofLp k * dY k (ai0 a t x) v * Y (ai0 a t (1 - x)) w)
  rw [mul_comm (w k), mul_assoc (dY _ _ _), dY_ex hA ((f a (by omega) t ht x hx).2.resolve_left (by omega)) k hv, xY_ex hA ((f a (by omega) t ht (1-x) (by omega)).2.resolve_left (by omega)) k hw, sum_mul_sum, sum_blk 16 16]
  --> ⊢ ∑ k_1 ∈ range 16, ∑ m ∈ range 16, ac0 a t * (DY (↑k) (ai0 a t x) ((16 * k_1 + m) / 16) * XY (↑k) (ai0 a t (1 - x)) ((16 * k_1 + m) % 16)) * (Y ((16 * k_1 + m) / 16) v * Y ((16 * k_1 + m) % 16) w) = ac0 a t * ∑ i ∈ range 16, ∑ j ∈ range 16, DY (↑k) (ai0 a t x) i * Y i v * (XY (↑k) (ai0 a t (1 - x)) j * Y j w)
  simp only [mul_sum]; refine rc fun i _ => rc fun j _ => ?_
  --> i : ℕ;  x✝¹ : i < 16;  j : ℕ;  x✝ : j < 16
  --> ⊢ ac0 a t * (DY (↑k) (ai0 a t x) ((16 * i + j) / 16) * XY (↑k) (ai0 a t (1 - x)) ((16 * i + j) % 16)) * (Y ((16 * i + j) / 16) v * Y ((16 * i + j) % 16) w) = ac0 a t * (DY (↑k) (ai0 a t x) i * Y i v * …)
  rw [show (16*i+j)/16 = i by omega, show (16*i+j)%16 = j by omega]; /-> ⊢ ac0 a t * (DY (↑k) (ai0 a t x) i * XY (↑k) (ai0 a t (1 - x)) j) * (Y i v * Y j w) = … -/ ring
lemma ai_lt {a t} (ha : a < nA) (ht : t < an a) (x) (hx : x < 2 := by omega) : ai a t x < 64 := (hA.2.2.2.2.2.2.2.2.2.2.1 a ha t ht x hx).1
lemma ai_dg {a t} (ha : a < nA) (ht : t < an a) (h : ac a t ≠ 0) (x) (hx : x < 2 := by omega) : dg (ai a t x) ≤ al a x := (hA.2.2.2.2.2.2.2.2.2.2.1 a ha t ht x hx).2.resolve_left fun k => h (az0 k)
lemma acG0 {a t x b k m} (ha : a < nA) (ht : t < an a) (hx : x < 2) (hb : b < 64) (hk : k < 16) (hm : m < 2*k+1) (h : al a x + dg b < k ∨ 7 + dg b < k) : ac a t * G0 (ai a t x) b (k*k+m) = 0 := by
  by_cases z : ac a t = 0; /-> z : ac a t = 0 -/ simp [z]
  --> z : ¬ac a t = 0
  have l := ai_lt hA ha ht x; have := dg_lt hA 8 l; have := ai_dg hA ha ht z x; have := hA.1 k hk m hm
  --> l : ai a t x < 64;  this✝¹ : dg (ai a t x) < 8;  this✝ : dg (ai a t x) ≤ al a x
  --> this : dg (k * k + m) = k
  exact mul_eq_zero_of_right _ (nz0.1 ((hA.2.2.2.2.2.2.1 _ l b hb (k*k+m) (by nlinarith)).resolve_right (by omega)))
lemma WA0 {a x b k} (ha : a < nA) (hx : x < 2) (hb : b < 64) (hk : k < 16) (h : al a x + dg b < k ∨ 7 + dg b < k) (w) : WA a x b k w = 0 :=
  rz fun t ht => rz fun m hm => by rw [acG0 hA ha ht hx hb hk hm h, zero_mul]
lemma AP_dg {a b c k} (ha : a < nA) (hb : b < 64) (hc : c < 64) (hk : k < 16) (h : AP a b c k ≠ 0) : k ≤ al a 0 + dg b ∧ k ≤ al a 1 + dg c := by
  rw [AP_eq, APf_eq] at h
  --> h : ∑ t ∈ range (an a), ∑ m ∈ range (2 * k + 1), ac a t * G0 (ai a t 0) b (k * k + m) * G0 (ai a t (1 - 0)) c (k * k + m) ≠ 0
  constructor <;> by_contra! n <;> refine h (rz fun t ht => rz fun m hm => ?_)
  --> n : al a 0 + dg b < k;  t : ℕ;  ht : t < an a;  m : ℕ;  hm : m < 2 * k + 1
  --> ⊢ ac a t * G0 (ai a t 0) b (k * k + m) * G0 (ai a t (1 - 0)) c (k * k + m) = 0
  · rw [acG0 hA ha ht (by omega) hb hk hm (.inl n), zero_mul]
  --> n : al a 1 + dg c < k;  t : ℕ;  ht : t < an a;  m : ℕ;  hm : m < 2 * k + 1
  --> ⊢ ac a t * G0 (ai a t 0) b (k * k + m) * G0 (ai a t (1 - 0)) c (k * k + m) = 0
  · rw [mul_right_comm, acG0 hA ha ht (by omega) hc hk hm (.inl n), zero_mul]
lemma WA_Y {a x b c k} (ha : a < nA) (hc : c < 256) (hk : k < 16) : ∫ w, WA a x b k w * Y c w ∂solidAngle = APf a x b c k := by
  simp only [WA, sum_mul, APf_eq]; rw [sI_sum _ _ (by fun_prop)]; refine rc fun t ht => ?_
  --> t : ℕ;  ht : t < an a
  --> ⊢ ∫ (w : Space), ∑ i ∈ range (2 * k + 1), ac a t * G0 (ai a t x) b (k * k + i) * (Y (k * k + i) w * Y (ai a t (1 - x)) w) * Y c w ∂solidAngle = ∑ m ∈ range (2 * k + 1), ac a t * G0 (ai a t x) b (k * k + m) * G0 (ai a t (1 - x)) c (k * k + m)
  rw [sI_sum _ _ (by fun_prop)]; refine rc fun m hm => ?_
  --> m : ℕ;  hm : m < 2 * k + 1
  --> ⊢ ∫ (w : Space), … * (Y (k * k + m) w * Y (ai a t (1 - x)) w) * Y c w ∂solidAngle = ac a t * G0 (ai a t x) b (k * k + m) * G0 (ai a t (1 - x)) c (k * k + m)
  rw [← iG0 hA (ai_lt hA ha ht (1-x)) hc (by nlinarith), ← integral_const_mul]; congr 1; ext w; /-> w : Space  ⊢ … = … * (Y (ai a t (1 - x)) w * Y c w * Y (k * k + m) w) -/ ring
lemma WA_WA {a x a' x' b k k'} (ha : a < nA) (ha' : a' < nA) (hk : k < 9) (hk' : k' < 9) : ∫ w, WA a x b k w * WA a' x' b k' w ∂solidAngle = A3 a x a' x' b k k' := by
  have c : Cl (WA a x b k) := .sum fun t ht => .sum fun m hm => .mul (cl_YY hA (by nlinarith) (ai_lt hA ha ht (1-x))) _
  rw [solidAngle_congr (g := fun w => ∑ c ∈ range 256, APf a x b c k * (WA a' x' b k' w * Y c w)), sI_sum _ _ (by fun_prop)]
  --> ⊢ ∑ i ∈ range 256, ∫ (w : Space), APf a x b i k * (WA a' x' b k' w * Y i w) ∂solidAngle = A3 a x a' x' b k k'
  · refine rc fun c hc => ?_
    --> c : ℕ;  hc : c < 256
    --> ⊢ ∫ (w : Space), APf a x b c k * (WA a' x' b k' w * Y c w) ∂solidAngle = if ALz a x b k c * ALz a' x' b k' c = 0 then 0 else AL a x b k c * AL a' x' b k' c
    rw [integral_const_mul, WA_Y hA ha' hc (by omega)]
    --> ⊢ APf a x b c k * APf a' x' b c k' = …
    have e (a x k) : AL a x b k c = APf a x b c k := ifz APz0
    rw [e, e, ifz]; simp only [mul_eq_zero]; /-> ⊢ ALz a x b k c = 0 ∨ ALz a' x' b k' c = 0 → APf a x b c k = 0 ∨ APf a' x' b c k' = 0 -/ exact Or.imp APz0 APz0
  --> ⊢ ∀ (ω : Space), ‖ω‖ = 1 → WA a x b k ω * WA a' x' b k' ω = ∑ c ∈ range 256, APf a x b c k * (WA a' x' b k' ω * Y c ω)
  · intro w hw; rw [c.ex hA hw, sum_mul]; refine rc fun c hc => ?_; rw [WA_Y hA ha hc (by omega)]; /-> w : Space;  hw : ‖w‖ = 1;  c : ℕ;  hc : c < 256  ⊢ APf a x b c k * Y c w * WA a' x' b k' w = APf a x b c k * (WA a' x' b k' w * Y c w) -/ ring
omit hA
end G
end
end

-- Module R1
section
noncomputable section
namespace G
open MeasureTheory QM Finset Real Filter Topology Numerics
lemma gint {a : ℝ} (ha : 0 < a) (n : ℕ) : ∫ s in Set.Ioi (0:ℝ), s^n * exp (-(a*s)) = n.factorial / a^(n+1) := by
  have := integral_rpow_mul_exp_neg_mul_Ioi (a := n+1) (by positivity) ha
  rw [Gamma_nat_eq_factorial] at this
  simp only [add_sub_cancel_right, rpow_natCast] at this
  rw [this]; norm_cast; rw [one_div_pow]; ring
lemma gintg {a : ℝ} (ha : 0 < a) (n : ℕ) : IntegrableOn (fun s => s^n * exp (-(a*s))) (Set.Ioi 0) :=
  Integrable.of_integral_ne_zero (by rw [gint ha]; positivity)
/-- `f` is integrable, with integral `c`. -/
def HI {X} [MeasurableSpace X] (μ : Measure X) (f : X → ℝ) (c : ℝ) : Prop := Integrable f μ ∧ ∫ x, f x ∂μ = c
section
variable {X : Type*} [MeasurableSpace X] {μ : Measure X} {f g : X → ℝ} {c d : ℝ}
lemma HI.add (h : HI μ f c) (k : HI μ g d) : HI μ (fun x => f x + g x) (c+d) := ⟨h.1.add k.1, by rw [integral_add h.1 k.1, h.2, k.2]⟩
lemma HI.sub (h : HI μ f c) (k : HI μ g d) : HI μ (fun x => f x - g x) (c-d) := ⟨h.1.sub k.1, by rw [integral_sub h.1 k.1, h.2, k.2]⟩
lemma HI.mul (h : HI μ f c) (a : ℝ) : HI μ (fun x => a * f x) (a*c) := ⟨h.1.const_mul a, by rw [integral_const_mul, h.2]⟩
lemma HI.mul' (a : ℝ) (h : a ≠ 0 → HI μ f c) : HI μ (fun x => a * f x) (a*c) := by
  by_cases ha : a = 0
  · simp [HI, ha]
  · exact (h ha).mul a
lemma HI.sum {n : ℕ} {f : ℕ → X → ℝ} {c : ℕ → ℝ} (h : ∀ i < n, HI μ (f i) (c i)) : HI μ (fun x => ∑ i ∈ range n, f i x) (∑ i ∈ range n, c i) :=
  ⟨integrable_finset_sum _ fun i hi => (h i (mem_range.1 hi)).1, (integral_finset_sum _ fun i hi => (h i (mem_range.1 hi)).1).trans (sum_congr rfl fun i hi => (h i (mem_range.1 hi)).2)⟩
lemma HI.ae (h : HI μ f c) (e : ∀ᵐ x ∂μ, f x = g x) (k : c = d) : HI μ g d := ⟨h.1.congr e, by rw [← integral_congr_ae e, h.2, k]⟩
lemma HI.cg (h : HI μ f c) (e : ∀ x, f x = g x) (k : c = d) : HI μ g d := h.ae (ae_of_all _ e) k
end
lemma hgam (n : ℕ) : HI (volume.restrict (Set.Ioi 0)) (fun s : ℝ => s^n * exp (-(56*s))) (gam n) := ⟨gintg (by norm_num) n, gint (by norm_num) n⟩
lemma mu_lim (p : ℕ) : Tendsto (fun m => ∑ i ∈ range m, 1 / (((2*i+1)*(2*i+1+p) : ℕ) : ℝ)) atTop (𝓝 (mu0 p)) := by
  by_cases hp : p = 0
  --> hp : p = 0
  · subst hp
    --> ⊢ Tendsto (fun m => ∑ i ∈ range m, 1 / ↑((2 * i + 1) * (2 * i + 1 + 0))) atTop (𝓝 (mu0 0))
    have h := hasSum_zeta_two
    --> h : HasSum (fun n => 1 / ↑n ^ 2) (π ^ 2 / 6)
    have ho := (h.summable.comp_injective (i := fun k => 2*k+1) (fun a b h => by simpa using h)).hasSum
    --> ho : HasSum ((fun n => 1 / ↑n ^ 2) ∘ fun k => 2 * k + 1) (∑' (b : ℕ), ((fun n => 1 / ↑n ^ 2) ∘ fun k => 2 * k + 1) b)
    have he : HasSum (fun k : ℕ => 1 / ((2*k : ℕ) : ℝ)^2) (π^2/6/4) := (h.div_const 4).congr_fun fun k => by push_cast; /-> k : ℕ  ⊢ 1 / (2 * ↑k) ^ 2 = 1 / ↑k ^ 2 / 4 -/ ring
    have := h.unique (HasSum.even_add_odd (f := fun n : ℕ => 1/(n:ℝ)^2) he ho)
    --> this : π ^ 2 / 6 = π ^ 2 / 6 / 4 + ∑' (b : ℕ), ((fun n => 1 / ↑n ^ 2) ∘ fun k => 2 * k + 1) b
    convert ho.tendsto_sum_nat using 2
    --> ⊢ ∑ i ∈ range x✝, … = ∑ i ∈ range x✝, ((fun n => 1 / ↑n ^ 2) ∘ fun k => 2 * k + 1) i
    · simp [_root_.sq]
    --> ⊢ mu0 0 = ∑' (b : ℕ), ((fun n => 1 / ↑n ^ 2) ∘ fun k => 2 * k + 1) b
    · rw [mu0, if_pos rfl]; /-> ⊢ π * π / 8 = ∑' (b : ℕ), ((fun n => 1 / ↑n ^ 2) ∘ fun k => 2 * k + 1) b -/ linarith
  --> hp : ¬p = 0
  have S : ∀ p : ℕ, Tendsto (fun m => ∑ i ∈ range m, (1 / (2*i+1:ℝ) - 1/(2*i+1+p))) atTop (𝓝 ((if p % 2 = 1 then log 2 else 0) + ∑ i ∈ range (p/2), 1 / ((2*i+1+p%2 : ℕ) : ℝ))) := fun p => by
    --> hp : ¬p✝ = 0
    --> ⊢ Tendsto (fun m => ∑ i ∈ range m, (1 / (2 * ↑i + 1) - 1 / (2 * ↑i + 1 + ↑p))) atTop (𝓝 ((if p % 2 = 1 then log 2 else 0) + ∑ i ∈ range (p / 2), 1 / ↑(2 * i + 1 + p % 2)))
    induction p using Nat.twoStepInduction with
    --> hp : ¬p = 0
    --> ⊢ Tendsto (fun m => ∑ i ∈ range m, (1 / (2 * ↑i + 1) - 1 / (2 * ↑i + 1 + ↑0))) atTop (𝓝 ((if 0 % 2 = 1 then log 2 else 0) + ∑ i ∈ range (0 / 2), 1 / ↑(2 * i + 1 + 0 % 2)))
    | zero => simp
    | one =>
      --> hp : ¬p = 0
      --> ⊢ Tendsto (fun m => ∑ i ∈ range m, (1 / (2 * ↑i + 1) - 1 / (2 * ↑i + 1 + ↑1))) atTop (𝓝 ((if 1 % 2 = 1 then log 2 else 0) + ∑ i ∈ range (1 / 2), 1 / ↑(2 * i + 1 + 1 % 2)))
      have := ((tendsto_harmonic_sub_log.comp (tendsto_id.const_mul_atTop' two_pos)).sub tendsto_harmonic_sub_log).add_const (log 2)
      --> this : Tendsto (fun x => ((fun n => ↑(harmonic n) - log ↑n) ∘ fun x => 2 * id x) x - (↑(harmonic x) - log ↑x) + log 2) atTop (𝓝 (eulerMascheroniConstant - eulerMascheroniConstant + log 2))
      have e : ∀ m, ∑ i ∈ range m, (1 / (2*i+1:ℝ) - 1/(2*i+1+(1:ℕ))) = harmonic (2*m) - harmonic m := fun m => by
        --> m : ℕ
        --> ⊢ ∑ i ∈ range m, (1 / (2 * ↑i + 1) - 1 / (2 * ↑i + 1 + ↑1)) = ↑(harmonic (2 * m)) - ↑(harmonic m)
        induction m with
        --> ⊢ ∑ i ∈ range 0, (1 / (2 * ↑i + 1) - 1 / (2 * ↑i + 1 + ↑1)) = ↑(harmonic (2 * 0)) - ↑(harmonic 0)
        | zero => simp
        --> ih : ∑ i ∈ range m, (1 / (2 * ↑i + 1) - 1 / (2 * ↑i + 1 + ↑1)) = ↑(harmonic (2 * m)) - ↑(harmonic m)
        --> ⊢ ∑ i ∈ range (m + 1), … = ↑(harmonic (2 * (m + 1))) - ↑(harmonic (m + 1))
        | succ m ih => rw [sum_range_succ, ih, show 2*(m+1) = 2*m+1+1 by ring]; simp only [harmonic_succ]; push_cast; field_simp; /-> ⊢ ((↑(harmonic (2 * m)) - ↑(harmonic m)) * (2 * ↑m + 1) * (2 * ↑m + 1 + 1) + (2 * ↑m + 1 + 1 - (2 * ↑m + 1))) * (↑m + 1) = ((2 * ↑m + 1 + 1) * (↑(harmonic (2 * m)) * (2 * ↑m + 1) + 1) + (2 * ↑m + 1)) * (↑m + 1) - (2 * ↑m + 1) * (2 * ↑m + 1 + 1) * (↑(harmonic m) * (↑m + 1) + 1) -/ ring
      simp only [e]; norm_num at this ⊢
      --> this : Tendsto (fun x => ↑(harmonic (2 * x)) - log (2 * ↑x) - (↑(harmonic x) - log ↑x) + log 2) atTop (𝓝 (log 2))
      --> ⊢ Tendsto (fun m => ↑(harmonic (2 * m)) - ↑(harmonic m)) atTop (𝓝 (log 2))
      refine this.congr' ((eventually_gt_atTop 0).mono fun m hm => ?_)
      --> m : ℕ;  hm : 0 < m  ⊢ ↑(harmonic (2 * m)) - log (2 * ↑m) - (↑(harmonic m) - log ↑m) + log 2 = … m
      simp only; rw [log_mul (by norm_num) (by positivity)]; /-> ⊢ ↑(harmonic (2 * m)) - (log 2 + log ↑m) - (↑(harmonic m) - log ↑m) + log 2 = ↑(harmonic (2 * m)) - ↑(harmonic m) -/ ring
    | more p ih _ =>
      --> ih : Tendsto (fun m => ∑ i ∈ range m, (1 / (2 * ↑i + 1) - 1 / (2 * ↑i + 1 + ↑p))) atTop (𝓝 ((if p % 2 = 1 then log 2 else 0) + ∑ i ∈ range (p / 2), 1 / ↑(2 * i + 1 + p % 2)))
      --> a✝ : Tendsto (fun m => ∑ i ∈ range m, (1 / (2 * ↑i + 1) - 1 / (2 * ↑i + 1 + ↑(p + 1)))) atTop (𝓝 ((if (p + 1) % 2 = 1 then log 2 else 0) + ∑ i ∈ range ((p + 1) / 2), 1 / ↑(2 * i + 1 + (p + 1) % 2)))
      --> ⊢ Tendsto (fun m => ∑ i ∈ range m, (1 / (2 * ↑i + 1) - 1 / (2 * ↑i + 1 + ↑(p + 2)))) atTop (𝓝 ((if (p + 2) % 2 = 1 then log 2 else 0) + ∑ i ∈ range ((p + 2) / 2), 1 / ↑(2 * i + 1 + (p + 2) % 2)))
      have z : Tendsto (fun m : ℕ => 1/(2*m+1+p:ℝ)) atTop (𝓝 0) := tendsto_const_nhds.div_atTop (tendsto_atTop_add_const_right _ _ (tendsto_atTop_add_const_right _ _ (tendsto_natCast_atTop_atTop.const_mul_atTop two_pos)))
      convert (ih.add_const (1/(p+1:ℝ))).sub z using 2 with m
      --> m : ℕ
      --> ⊢ … = ∑ i ∈ range m, (1 / (2 * ↑i + 1) - 1 / (2 * ↑i + 1 + ↑p)) + 1 / (↑p + 1) - 1 / (2 * ↑m + 1 + ↑p)
      · induction m with
        --> ⊢ ∑ i ∈ range 0, … = ∑ i ∈ range 0, … + 1 / (↑p + 1) - 1 / (2 * ↑0 + 1 + ↑p)
        | zero => simp [add_comm]
        --> ih : ∑ i ∈ range m, (1 / (2 * ↑i + 1) - 1 / (2 * ↑i + 1 + ↑(p + 2))) = … + 1 / (↑p + 1) - 1 / (2 * ↑m + 1 + ↑p)
        --> ⊢ ∑ i ∈ range (m + 1), … = ∑ i ∈ range (m + 1), … + 1 / (↑p + 1) - 1 / (2 * ↑(m + 1) + 1 + ↑p)
        | succ m ih => rw [sum_range_succ, sum_range_succ, ih]; push_cast; /-> ⊢ ∑ i ∈ range m, … + 1 / (↑p + 1) - 1 / (2 * ↑m + 1 + ↑p) + (1 / (2 * ↑m + 1) - 1 / (2 * ↑m + 1 + (↑p + 2))) = ∑ i ∈ range m, (1 / (2 * ↑i + 1) - 1 / (2 * ↑i + 1 + ↑p)) + (1 / (2 * ↑m + 1) - 1 / (2 * ↑m + 1 + ↑p)) + 1 / (↑p + 1) - 1 / (2 * (↑m + 1) + 1 + ↑p) -/ ring
      --> ⊢ … + … = (if p % 2 = 1 then log 2 else 0) + ∑ i ∈ range (p / 2), 1 / ↑(2 * i + 1 + p % 2) + 1 / (↑p + 1) - 0
      · rw [Nat.add_mod_right, Nat.add_div_right _ two_pos, sum_range_succ, show 2*(p/2)+1+p%2 = p+1 by omega]; push_cast; /-> ⊢ (if p % 2 = 1 then log 2 else 0) + (∑ x ∈ range (p / 2), 1 / (2 * ↑x + 1 + ↑(p % 2)) + 1 / (↑p + 1)) = (if p % 2 = 1 then log 2 else 0) + ∑ x ∈ range (p / 2), 1 / (2 * ↑x + 1 + ↑(p % 2)) + 1 / (↑p + 1) - 0 -/ ring
  rw [mu0, if_neg hp]
  --> ⊢ Tendsto … atTop (𝓝 (((if p % 2 = 1 then log 2 else 0) + ∑ i ∈ range (p / 2), 1 / ↑(2 * i + 1 + p % 2)) / ↑p))
  refine ((S p).div_const (p:ℝ)).congr fun m => ?_
  --> m : ℕ  ⊢ (∑ i ∈ range m, (1 / (2 * ↑i + 1) - 1 / (2 * ↑i + 1 + ↑p))) / ↑p = …
  rw [sum_div]; refine sum_congr rfl fun i _ => ?_
  --> i : ℕ;  x✝ : i ∈ range m
  --> ⊢ (1 / (2 * ↑i + 1) - 1 / (2 * ↑i + 1 + ↑p)) / ↑p = 1 / ↑((2 * i + 1) * (2 * i + 1 + p))
  push_cast; field_simp; /-> ⊢ 2 * ↑i + 1 + ↑p - (2 * ↑i + 1) = ↑p -/ ring
def box : Measure (ℝ × ℝ) := (volume.restrict (Set.Ioo 0 1)).prod (volume.restrict (Set.Ioo (-1) 1))
lemma box_ae : ∀ᵐ z ∂box, z.1^2 < 1 ∧ z.2^2 < 1 ∧ (z.1*z.2)^2 < 1 := by
  rw [box, Measure.prod_restrict]
  --> ⊢ ∀ᵐ (z : ℝ × ℝ) ∂(volume.prod volume).restrict (Set.Ioo 0 1 ×ˢ Set.Ioo (-1) 1), …
  filter_upwards [ae_restrict_mem (measurableSet_Ioo.prod measurableSet_Ioo)] with z ⟨⟨a,b⟩,c,d⟩
  --> z : ℝ × ℝ;  a : 0 < z.1;  b : z.1 < 1;  c : -1 < z.2;  d : z.2 < 1
  have : z.1^2 < 1 := by nlinarith
  have h : z.2^2 < 1 := by nlinarith
  exact ⟨this, h, by nlinarith [sq_nonneg z.1, sq_nonneg z.2]⟩
lemma box_int : Integrable (fun z : ℝ × ℝ => 1 / (1-(z.1*z.2)^2)) box := by
  have h := Polynomial.Chebyshev.intervalIntegrable_sqrt_one_sub_sq_inv.1
  --> h : IntegrableOn (fun x => √(1 - x ^ 2)⁻¹) (Set.Ioc (-1) 1) volume
  refine (Integrable.mul_prod (h.mono_set (s := Set.Ioo 0 1) fun x hx => ⟨by linarith [hx.1], hx.2.le⟩) (h.mono_set Set.Ioo_subset_Ioc_self)).mono' (Measurable.aestronglyMeasurable (by fun_prop)) ?_
  --> ⊢ ∀ᵐ (a : ℝ × ℝ) ∂(volume.restrict (Set.Ioo 0 1)).prod (volume.restrict (Set.Ioo (-1) 1)), ‖1 / (1 - (a.1 * a.2) ^ 2)‖ ≤ √(1 - a.1 ^ 2)⁻¹ * √(1 - a.2 ^ 2)⁻¹
  filter_upwards [box_ae] with z ⟨a,b,c⟩
  --> z : ℝ × ℝ;  a : z.1 ^ 2 < 1;  b : z.2 ^ 2 < 1;  c : (z.1 * z.2) ^ 2 < 1
  --> ⊢ ‖1 / (1 - (z.1 * z.2) ^ 2)‖ ≤ √(1 - z.1 ^ 2)⁻¹ * √(1 - z.2 ^ 2)⁻¹
  have := sub_pos.2 a; have := sub_pos.2 b; have := sub_pos.2 c
  --> this✝¹ : 0 < 1 - z.1 ^ 2;  this✝ : 0 < 1 - z.2 ^ 2;  this : 0 < 1 - (z.1 * z.2) ^ 2
  rw [norm_of_nonneg (by positivity), ← sqrt_mul (by positivity)]
  --> ⊢ 1 / (1 - (z.1 * z.2) ^ 2) ≤ √((1 - z.1 ^ 2)⁻¹ * (1 - z.2 ^ 2)⁻¹)
  apply le_sqrt_of_sq_le; rw [_root_.sq, one_div]
  --> ⊢ (1 - (z.1 * z.2) ^ 2)⁻¹ * (1 - (z.1 * z.2) ^ 2)⁻¹ ≤ (1 - z.1 ^ 2)⁻¹ * (1 - z.2 ^ 2)⁻¹
  apply mul_le_mul _ _ (by positivity) (by positivity) <;> apply inv_anti₀ (by assumption) <;> nlinarith [sq_nonneg z.1, sq_nonneg z.2]
lemma hnu (p n : ℕ) : HI box (fun z => z.1^p * (z.1*z.2)^n / (1-(z.1*z.2)^2)) (if n % 2 = 0 then 2 * mu p (n/2) else 0) := by
  let f : ℕ → ℝ × ℝ → ℝ := fun n z => z.1^p * (z.1*z.2)^n / (1-(z.1*z.2)^2)
  have bd : ∀ n, ∀ᵐ z ∂box, ‖f n z‖ ≤ 1 / (1-(z.1*z.2)^2) := fun n => by
    --> ⊢ ∀ᵐ (z : ℝ × ℝ) ∂box, ‖f n z‖ ≤ 1 / (1 - (z.1 * z.2) ^ 2)
    filter_upwards [box_ae] with z ⟨a,b,c⟩
    --> z : ℝ × ℝ;  a : z.1 ^ 2 < 1;  b : z.2 ^ 2 < 1;  c : (z.1 * z.2) ^ 2 < 1
    have := sub_pos.2 c
    --> this : 0 < 1 - (z.1 * z.2) ^ 2
    rw [sq_lt_one_iff_abs_lt_one] at a c
    --> a : |z.1| < 1;  c : |z.1 * z.2| < 1
    simp only [f]; rw [norm_div, norm_of_nonneg this.le, norm_mul, norm_pow, norm_pow]; gcongr
    --> ⊢ ‖z.1‖ ^ p * ‖z.1 * z.2‖ ^ n ≤ 1
    exact mul_le_one₀ (pow_le_one₀ (norm_nonneg _) a.le) (by positivity) (pow_le_one₀ (norm_nonneg _) c.le)
  have ms : ∀ n, AEStronglyMeasurable (f n) box := fun n => Measurable.aestronglyMeasurable (by fun_prop)
  have I := fun n => box_int.mono' (ms n) (bd n)
  --> I : ∀ (n : ℕ), Integrable (f n) box
  have T := tendsto_integral_of_dominated_convergence (f := fun _ => (0:ℝ)) _ ms box_int bd (by
    --> ⊢ ∀ᵐ (a : ℝ × ℝ) ∂box, Tendsto (fun n => f n a) atTop (𝓝 0)
    filter_upwards [box_ae] with z ⟨a,b,c⟩
    --> z : ℝ × ℝ;  a : z.1 ^ 2 < 1;  b : z.2 ^ 2 < 1;  c : (z.1 * z.2) ^ 2 < 1
    --> ⊢ Tendsto (fun n => f n z) atTop (𝓝 0)
    simpa using ((tendsto_pow_atTop_nhds_zero_of_abs_lt_one ((sq_lt_one_iff_abs_lt_one _).1 c)).const_mul (z.1^p)).div_const (1-(z.1*z.2)^2))
  --> T : Tendsto (fun n => ∫ (a : ℝ × ℝ), f n a ∂box) atTop (𝓝 (∫ (a : ℝ × ℝ), 0 ∂box))
  have R : ∀ n, ∫ z, f n z ∂box - ∫ z, f (n+2) z ∂box = 1/(p+n+1) * ((1+(-1)^n)/(n+1)) := fun n => by
    --> ⊢ ∫ (z : ℝ × ℝ), f n z ∂box - ∫ (z : ℝ × ℝ), f (n + 2) z ∂box = 1 / (↑p + ↑n + 1) * ((1 + (-1) ^ n) / (↑n + 1))
    rw [← integral_sub (I _) (I _), integral_congr_ae (g := fun z => z.1^(p+n) * z.2^n), box, integral_prod_mul (fun x : ℝ => x^(p+n)) (fun x : ℝ => x^n), ← integral_Ioc_eq_integral_Ioo, ← integral_Ioc_eq_integral_Ioo, ← intervalIntegral.integral_of_le (by norm_num), ← intervalIntegral.integral_of_le (by norm_num)]
    --> ⊢ (∫ (x : ℝ) in 0..1, x ^ (p + n)) * ∫ (x : ℝ) in -1..1, x ^ n = 1 / (↑p + ↑n + 1) * ((1 + (-1) ^ n) / (↑n + 1))
    · simp [pow_succ]
    --> ⊢ (fun a => f n a - f (n + 2) a) =ᵐ[box] fun z => z.1 ^ (p + n) * z.2 ^ n
    · filter_upwards [box_ae] with z ⟨a,b,c⟩
      --> z : ℝ × ℝ;  a : z.1 ^ 2 < 1;  b : z.2 ^ 2 < 1;  c : (z.1 * z.2) ^ 2 < 1
      --> ⊢ f n z - f (n + 2) z = z.1 ^ (p + n) * z.2 ^ n
      simp only [f]; rw [← sub_div, div_eq_iff (sub_pos.2 c).ne']; /-> ⊢ z.1 ^ p * (z.1 * z.2) ^ n - z.1 ^ p * (z.1 * z.2) ^ (n + 2) = z.1 ^ (p + n) * z.2 ^ n * (1 - (z.1 * z.2) ^ 2) -/ ring
  let d : ℕ → ℝ := fun k => ∫ z, f (2*k+n%2) z ∂box - if n % 2 = 0 then 2 * mu p k else 0
  have dc : ∀ k, d k = d 0 := fun k => by
    --> k : ℕ  ⊢ d k = d 0
    induction k with
    --> ⊢ d 0 = d 0
    | zero => rfl
    | succ k ih =>
      --> ih : d k = d 0  ⊢ d (k + 1) = d 0
      rw [← ih]; have := R (2*k+n%2)
      --> this : ∫ (z : ℝ × ℝ), f (2 * k + n % 2) z ∂box - ∫ (z : ℝ × ℝ), f (2 * k + n % 2 + 2) z ∂box = 1 / (↑p + ↑(2 * k + n % 2) + 1) * ((1 + (-1) ^ (2 * k + n % 2)) / (↑(2 * k + n % 2) + 1))
      --> ⊢ d (k + 1) = d k
      simp only [d]; rw [show 2*(k+1)+n%2 = 2*k+n%2+2 by ring, eq_add_of_sub_eq this]
      --> ⊢ (∫ (z : ℝ × ℝ), f (2 * k + n % 2 + 2) z ∂box - if n % 2 = 0 then 2 * mu p (k + 1) else 0) = 1 / (↑p + ↑(2 * k + n % 2) + 1) * ((1 + (-1) ^ (2 * k + n % 2)) / (↑(2 * k + n % 2) + 1)) + ∫ (z : ℝ × ℝ), f (2 * k + n % 2 + 2) z ∂box - if n % 2 = 0 then 2 * mu p k else 0
      rcases Nat.mod_two_eq_zero_or_one n with h | h <;> simp [h, mu, sum_range_succ, pow_succ]
      --> h : n % 2 = 0
      --> ⊢ ∫ (z : ℝ × ℝ), f (2 * k + 2) z ∂box - 2 * (mu0 p - (∑ x ∈ range k, (2 * ↑x + 1 + ↑p)⁻¹ * (2 * ↑x + 1)⁻¹ + (2 * ↑k + 1 + ↑p)⁻¹ * (2 * ↑k + 1)⁻¹)) = (↑p + 2 * ↑k + 1)⁻¹ * ((1 + 1) / (2 * ↑k + 1)) + ∫ (z : ℝ × ℝ), f (2 * k + 2) z ∂box - 2 * (mu0 p - ∑ x ∈ range k, (2 * ↑x + 1 + ↑p)⁻¹ * (2 * ↑x + 1)⁻¹)
      field_simp; ring
  have dl : Tendsto d atTop (𝓝 0) := by
    have a := T.comp (tendsto_atTop_mono (g := fun k => 2*k+n%2) (fun k => by simp; omega) tendsto_id)
    --> a : Tendsto ((fun n => ∫ (a : ℝ × ℝ), f n a ∂box) ∘ fun k => 2 * k + n % 2) atTop (𝓝 (∫ (a : ℝ × ℝ), 0 ∂box))
    have b := ((mu_lim p).const_sub (mu0 p)).const_mul 2
    --> b : Tendsto (fun x => 2 * (mu0 p - ∑ i ∈ range x, 1 / ↑((2 * i + 1) * (2 * i + 1 + p)))) atTop (𝓝 (2 * (mu0 p - mu0 p)))
    simp only [d]; split_ifs
    --> h✝ : n % 2 = 0  ⊢ Tendsto (fun k => ∫ (z : ℝ × ℝ), f (2 * k + n % 2) z ∂box - 2 * mu p k) atTop (𝓝 0)
    · convert a.sub b using 2 <;> simp [mu]
    --> h✝ : ¬n % 2 = 0  ⊢ Tendsto (fun k => ∫ (z : ℝ × ℝ), f (2 * k + n % 2) z ∂box - 0) atTop (𝓝 0)
    · convert a.sub_const 0 using 2 <;> simp [mu]
  have := (dc (n/2)).trans (tendsto_nhds_unique tendsto_const_nhds (dl.congr dc))
  --> this : d (n / 2) = 0
  simp only [d, Nat.div_add_mod] at this
  --> this : (∫ (z : ℝ × ℝ), f n z ∂box - if n % 2 = 0 then 2 * mu p (n / 2) else 0) = 0
  exact ⟨I n, sub_eq_zero.1 this⟩
instance : SFinite box := by unfold box; /-> ⊢ SFinite ((volume.restrict (Set.Ioo 0 1)).prod (volume.restrict (Set.Ioo (-1) 1))) -/ infer_instance
lemma hKr (i j p : ℕ) : HI box (fun z => z.1^p * ((1-z.1*z.2)^j * (1+z.1*z.2)^i) / (1-(z.1*z.2)^2)) (2 * ∑ m ∈ range ((i+j)/2+1), Kr i j m * mu p m) := by
  let P : Polynomial ℝ := (1 - .X)^j * (1 + .X)^i
  have hd : P.natDegree < i+j+1 := by apply Nat.lt_succ_of_le; simp only [P]; compute_degree; /-> ⊢ j + i ≤ i + j -/ omega
  have hc : ∀ m, P.coeff (2*m) = Kr i j m := fun m => by
    --> m : ℕ  ⊢ P.coeff (2 * m) = Kr i j m
    have : ((1 - .X)^j : Polynomial ℝ) = ((1 + .X)^j : Polynomial ℝ).comp (.C (-1) * .X) := by simp [sub_eq_add_neg]
    simp only [P, Polynomial.coeff_mul, Nat.sum_antidiagonal_eq_sum_range_succ_mk, Kr, cho, this, Polynomial.comp_C_mul_X_coeff, Polynomial.coeff_one_add_X_pow]
    --> ⊢ ∑ x ∈ range (2 * m).succ, ↑(j.choose x) * (-1) ^ x * ↑(i.choose (2 * m - x)) = ∑ k ∈ range (2 * m + 1), (-1) ^ k * ↑(j.choose k) * ↑(i.choose (2 * m - k))
    exact sum_congr rfl fun _ _ => by ring
  refine (HI.sum (n := i+j+1) fun n _ => (hnu p n).mul (P.coeff n)).cg (fun z => ?_) ?_
  --> z : ℝ × ℝ
  --> ⊢ ∑ i ∈ range (i + j + 1), P.coeff i * (z.1 ^ p * (z.1 * z.2) ^ i / (1 - (z.1 * z.2) ^ 2)) = …
  · rw [show (1-z.1*z.2)^j * (1+z.1*z.2)^i = P.eval (z.1*z.2) by simp [P], Polynomial.eval_eq_sum_range' hd, mul_sum, sum_div]
    --> ⊢ … = ∑ i ∈ range (i + j + 1), z.1 ^ p * (P.coeff i * (z.1 * z.2) ^ i) / (1 - (z.1 * z.2) ^ 2)
    exact sum_congr rfl fun _ _ => by ring
  --> ⊢ (∑ i ∈ range (i + j + 1), P.coeff i * if i % 2 = 0 then 2 * mu p (i / 2) else 0) = 2 * …
  · simp only [← hc]; generalize i+j = n
    --> n : ℕ  ⊢ (∑ i ∈ range (n + 1), …) = 2 * ∑ x ∈ range (n / 2 + 1), P.coeff (2 * x) * mu p x
    induction n with
    --> ⊢ (∑ i ∈ range (0 + 1), …) = 2 * ∑ x ∈ range (0 / 2 + 1), P.coeff (2 * x) * mu p x
    | zero => simp; /-> ⊢ P.coeff 0 * (2 * mu p 0) = 2 * (P.coeff 0 * mu p 0) -/ ring
    | succ n ih =>
      --> ih : (∑ i ∈ range (n + 1), P.coeff i * if i % 2 = 0 then 2 * mu p (i / 2) else 0) = 2 * ∑ x ∈ range (n / 2 + 1), P.coeff (2 * x) * mu p x
      --> ⊢ (∑ i ∈ range (n + 1 + 1), …) = 2 * ∑ x ∈ range ((n + 1) / 2 + 1), P.coeff (2 * x) * mu p x
      rw [sum_range_succ, ih]; split_ifs with h
      --> h : (n + 1) % 2 = 0
      --> ⊢ 2 * ∑ x ∈ range (n / 2 + 1), P.coeff (2 * x) * mu p x + P.coeff (n + 1) * (2 * mu p ((n + 1) / 2)) = …
      · rw [show (n+1)/2 = n/2+1 by omega, sum_range_succ _ (n/2+1), show 2*(n/2+1) = n+1 by omega]; /-> ⊢ … + P.coeff (n + 1) * (2 * mu p (n / 2 + 1)) = 2 * (∑ x ∈ range (n / 2 + 1), P.coeff (2 * x) * mu p x + P.coeff (n + 1) * mu p (n / 2 + 1)) -/ ring
      --> h : ¬(n + 1) % 2 = 0
      --> ⊢ 2 * ∑ x ∈ range (n / 2 + 1), P.coeff (2 * x) * mu p x + P.coeff (n + 1) * 0 = …
      · rw [show (n+1)/2 = n/2 by omega]; /-> ⊢ … = 2 * ∑ x ∈ range (n / 2 + 1), P.coeff (2 * x) * mu p x -/ ring
abbrev S2 := Space × Space
instance : (volume : Measure S2).IsAddHaarMeasure := Measure.prod.instIsAddHaarMeasure _ _
lemma ae2 : ∀ᵐ z : S2, z.1 ≠ 0 ∧ z.2 ≠ 0 ∧ z.1 - z.2 ≠ 0 := by
  refine (Measure.ae_prod_iff_ae_ae (by measurability)).2 ?_
  filter_upwards [volume.ae_ne 0] with x hx
  filter_upwards [volume.ae_ne 0, volume.ae_ne x] with y a b using ⟨hx, a, sub_ne_zero.2 b.symm⟩
def KK (i j p : ℕ) (r s u : ℝ) : ℝ := r^i / r^2 * (s^j / s^2) * (u^p / u^2) * exp (-(56*(r+s)))
lemma hT0 (i j p : ℕ) (h : 0 < i+j+p) : HI volume (fun z : S2 => KK i j p ‖z.1‖ ‖z.2‖ ‖z.1-z.2‖) (8*π^2 * (gam (i+j+p-1) * 4 / 2^(i+j) * ∑ m ∈ range ((i+j)/2+1), Kr i j m * mu p m)) := by
  have T := Transforms.hylleraas 0 (fun z => KK i j p z.1 z.2.1 z.2.2) (by unfold KK; /-> ⊢ Measurable fun z => z.1 ^ i / z.1 ^ 2 * (z.2.1 ^ j / z.2.1 ^ 2) * (z.2.2 ^ p / z.2.2 ^ 2) * rexp (-(56 * (z.1 + z.2.1))) -/ fun_prop)
  have e := volume_preserving_finTwoArrow Space
  --> e : MeasurePreserving (⇑MeasurableEquiv.finTwoArrow) volume volume
  simp only [sub_zero] at T
  --> T : Transforms (fun x => KK i j p ‖x 0‖ ‖x 1‖ ‖x 0 - x 1‖) (Set.Ioi 0 ×ˢ Set.Ioo 0 1 ×ˢ Set.Ioo (-1) 1) fun x => π ^ 2 * x.1 ^ 5 * x.2.1 ^ 2 * (1 - (x.2.1 * x.2.2) ^ 2) * KK i j p (x.1 * (1 + x.2.1 * x.2.2) / 2) (x.1 * (1 - x.2.1 * x.2.2) / 2) (x.1 * x.2.1)
  rw [HI, ← e.integrable_comp_emb (MeasurableEquiv.measurableEmbedding _), ← e.integral_comp']
  --> ⊢ Integrable (… ∘ ⇑MeasurableEquiv.finTwoArrow) volume ∧ ∫ (x : Fin 2 → Space), KK i j p ‖(MeasurableEquiv.finTwoArrow x).1‖ ‖(MeasurableEquiv.finTwoArrow x).2‖ ‖(MeasurableEquiv.finTwoArrow x).1 - (MeasurableEquiv.finTwoArrow x).2‖ = 8 * π ^ 2 * …
  erw [T.integrable, T.integral]
  have a := (hgam (i+j+p-1)).mul (16*π^2/2^(i+j)); have b := hKr i j p
  --> a : HI (volume.restrict (Set.Ioi 0)) (fun x => 16 * π ^ 2 / 2 ^ (i + j) * (x ^ (i + j + p - 1) * rexp (-(56 * x)))) (16 * π ^ 2 / 2 ^ (i + j) * gam (i + j + p - 1))
  --> b : HI box (fun z => z.1 ^ p * ((1 - z.1 * z.2) ^ j * (1 + z.1 * z.2) ^ i) / (1 - (z.1 * z.2) ^ 2)) (2 * ∑ m ∈ range ((i + j) / 2 + 1), Kr i j m * mu p m)
  --> ⊢ (long)
  have c : HI _ _ _ := ⟨a.1.mul_prod b.1, (integral_prod_mul (fun s : ℝ => 16*π^2/2^(i+j) * (s^(i+j+p-1) * exp (-(56*s)))) (fun z : ℝ × ℝ => z.1^p * ((1-z.1*z.2)^j * (1+z.1*z.2)^i) / (1-(z.1*z.2)^2))).trans (congrArg₂ (· * ·) a.2 b.2)⟩
  --> c : HI ((volume.restrict (Set.Ioi 0)).prod box) (fun z => 16 * π ^ 2 / 2 ^ (i + j) * (z.1 ^ (i + j + p - 1) * rexp (-(56 * z.1))) * (z.2.1 ^ p * ((1 - z.2.1 * z.2.2) ^ j * (1 + z.2.1 * z.2.2) ^ i) / (1 - (z.2.1 * z.2.2) ^ 2))) (16 * π ^ 2 / 2 ^ (i + j) * gam (i + j + p - 1) * (2 * ∑ m ∈ range ((i + j) / 2 + 1), Kr i j m * mu p m))
  --> ⊢ (long)
  rw [box, Measure.prod_restrict, Measure.prod_restrict] at c
  --> c : HI ((volume.prod (volume.prod volume)).restrict (Set.Ioi 0 ×ˢ Set.Ioo 0 1 ×ˢ Set.Ioo (-1) 1)) … …
  --> ⊢ (long)
  refine c.ae ?_ (by ring)
  filter_upwards [ae_restrict_mem (measurableSet_Ioi.prod (measurableSet_Ioo.prod measurableSet_Ioo))]
  --> ⊢ ∀ a ∈ Set.Ioi 0 ×ˢ Set.Ioo 0 1 ×ˢ Set.Ioo (-1) 1, 16 * π ^ 2 / 2 ^ (i + j) * (a.1 ^ (i + j + p - 1) * rexp (-(56 * a.1))) * (a.2.1 ^ p * ((1 - a.2.1 * a.2.2) ^ j * (1 + a.2.1 * a.2.2) ^ i) / (1 - (a.2.1 * a.2.2) ^ 2)) = π ^ 2 * a.1 ^ 5 * a.2.1 ^ 2 * (1 - (a.2.1 * a.2.2) ^ 2) * KK i j p (a.1 * (1 + a.2.1 * a.2.2) / 2) (a.1 * (1 - a.2.1 * a.2.2) / 2) (a.1 * a.2.1)
  rintro ⟨s,v,q⟩ ⟨hs, ⟨v0,v1⟩, q0,q1⟩
  --> s v q : ℝ;  hs : (s, v, q).1 ∈ Set.Ioi 0;  v0 : 0 < (s, v, q).2.1;  v1 : (s, v, q).2.1 < 1
  --> q0 : -1 < (s, v, q).2.2;  q1 : (s, v, q).2.2 < 1  ⊢ (long)
  simp only [Set.mem_Ioi] at hs v0 v1 q0 q1
  --> v0 : 0 < v;  v1 : v < 1;  q0 : -1 < q;  q1 : q < 1;  hs : 0 < s  ⊢ (long)
  have h1 : 0 < 1 - v*q := by nlinarith
  have h2 : 0 < 1 + v*q := by nlinarith
  simp only [KK]
  --> ⊢ 16 * π ^ 2 / 2 ^ (i + j) * (s ^ (i + j + p - 1) * rexp (-(56 * s))) * (v ^ p * ((1 - v * q) ^ j * (1 + v * q) ^ i) / (1 - (v * q) ^ 2)) = π ^ 2 * s ^ 5 * v ^ 2 * (1 - (v * q) ^ 2) * ((s * (1 + v * q) / 2) ^ i / (s * (1 + v * q) / 2) ^ 2 * ((s * (1 - v * q) / 2) ^ j / (s * (1 - v * q) / 2) ^ 2) * ((s * v) ^ p / (s * v) ^ 2) * rexp (-(56 * (s * (1 + v * q) / 2 + s * (1 - v * q) / 2))))
  rw [show s*(1+v*q)/2 + s*(1-v*q)/2 = s by ring, show 1-(v*q)^2 = (1-v*q)*(1+v*q) by ring, pow_sub₀ s hs.ne' h]
  --> ⊢ 16 * π ^ 2 / 2 ^ (i + j) * (s ^ (i + j + p) * (s ^ Nat.succ 0)⁻¹ * rexp (-(56 * s))) * (… / ((1 - v * q) * (1 + v * q))) = π ^ 2 * s ^ 5 * v ^ 2 * ((1 - v * q) * (1 + v * q)) * (… * rexp (-(56 * s)))
  generalize 1-v*q = A at h1 ⊢; generalize 1+v*q = B at h2 ⊢
  --> A : ℝ;  h1 : 0 < A;  B : ℝ;  h2 : 0 < B
  --> ⊢ … * (v ^ p * (A ^ j * B ^ i) / (A * B)) = π ^ 2 * s ^ 5 * v ^ 2 * (A * B) * ((s * B / 2) ^ i / (s * B / 2) ^ 2 * ((s * A / 2) ^ j / (s * A / 2) ^ 2) * ((s * v) ^ p / (s * v) ^ 2) * rexp (-(56 * s)))
  simp only [div_pow, mul_pow, pow_add]; field_simp; /-> ⊢ 16 * s = s ^ Nat.succ 0 * 2 ^ 4 -/ ring
lemma hTn (n i j p : ℕ) (h : 0 < i+j+p+n) (hi : i+2*n ≤ 60) (hj : j+2*n ≤ 60) (hp : p+2*n ≤ 48) :
    HI volume (fun z : S2 => KK i j p ‖z.1‖ ‖z.2‖ ‖z.1-z.2‖ * inner ℝ z.1 z.2 ^ n) (8*π^2 * Tn n i j p) := by
  induction n generalizing i j p with
  --> h : 0 < i + j + p + 0;  hi : i + 2 * 0 ≤ 60;  hj : j + 2 * 0 ≤ 60;  hp : p + 2 * 0 ≤ 48
  --> ⊢ HI volume (fun z => KK i j p ‖z.1‖ ‖z.2‖ ‖z.1 - z.2‖ * inner ℝ z.1 z.2 ^ 0) (8 * π ^ 2 * Tn 0 i j p)
  | zero => rw [Tn, if_neg (by omega), if_pos rfl]; /-> ⊢ HI volume … (8 * π ^ 2 * (gam (i + j + p - 1) * 4 / 2 ^ (i + j) * ∑ m ∈ range ((i + j) / 2 + 1), Kr i j m * mu p m)) -/ exact (hT0 i j p h).cg (by simp) rfl
  | succ n ih =>
    --> ih : ∀ (i j p : ℕ), 0 < i + j + p + n → i + 2 * n ≤ 60 → j + 2 * n ≤ 60 → p + 2 * n ≤ 48 → HI volume (fun z => KK i j p ‖z.1‖ ‖z.2‖ ‖z.1 - z.2‖ * inner ℝ z.1 z.2 ^ n) (8 * π ^ 2 * Tn n i j p)
    --> h : 0 < i + j + p + (n + 1);  hi : i + 2 * (n + 1) ≤ 60;  hj : j + 2 * (n + 1) ≤ 60
    --> hp : p + 2 * (n + 1) ≤ 48
    --> ⊢ HI volume (fun z => KK i j p ‖z.1‖ ‖z.2‖ ‖z.1 - z.2‖ * inner ℝ z.1 z.2 ^ (n + 1)) (8 * π ^ 2 * Tn (n + 1) i j p)
    rw [Tn, if_neg (by omega), if_neg (by omega), Nat.add_sub_cancel]
    --> ⊢ HI volume … (8 * π ^ 2 * ((Tn n (i + 2) j p + Tn n i (j + 2) p - Tn n i j (p + 2)) / 2))
    refine ((((ih (i+2) j p ?_ ?_ ?_ ?_).add (ih i (j+2) p ?_ ?_ ?_ ?_)).sub (ih i j (p+2) ?_ ?_ ?_ ?_)).mul (1/2)).cg (fun z => ?_) (by ring) <;> try omega
    --> z : S2
    --> ⊢ 1 / 2 * (KK (i + 2) j p ‖z.1‖ ‖z.2‖ ‖z.1 - z.2‖ * inner ℝ z.1 z.2 ^ n + KK i (j + 2) p ‖z.1‖ ‖z.2‖ ‖z.1 - z.2‖ * inner ℝ z.1 z.2 ^ n - KK i j (p + 2) ‖z.1‖ ‖z.2‖ ‖z.1 - z.2‖ * inner ℝ z.1 z.2 ^ n) = …
    rw [pow_succ (inner ℝ _ _)]; generalize inner ℝ z.1 z.2 ^ n = w
    --> w : ℝ  ⊢ 1 / 2 * (… * w + … * w - … * w) = KK i j p ‖z.1‖ ‖z.2‖ ‖z.1 - z.2‖ * (w * inner ℝ z.1 z.2)
    rw [real_inner_eq_norm_mul_self_add_norm_mul_self_sub_norm_sub_mul_self_div_two]; unfold KK; simp only [div_eq_mul_inv]; ring
def dir (x : Space) : Space := ‖x‖⁻¹ • x
lemma inn_dir (x y : Space) : inner ℝ (dir y) (dir x) = inner ℝ x y / (‖x‖ * ‖y‖) := by
  simp only [dir, real_inner_smul_left, real_inner_smul_right, real_inner_comm x y]; /-> ⊢ ‖x‖⁻¹ * (‖y‖⁻¹ * inner ℝ x y) = inner ℝ x y / (‖x‖ * ‖y‖) -/ ring
def K1 (i p : ℕ) (r u : ℝ) : ℝ := r^i / r * (u^p / u) * exp (-(56*r))
lemma binom (a b : ℝ) {n : ℕ} (h : n < 80) : (a+b)^n = ∑ m ∈ range 80, a^m * b^(n-m) * n.choose m := by
  rw [add_pow]; /-> ⊢ ∑ m ∈ range (n + 1), a ^ m * b ^ (n - m) * ↑(n.choose m) = ∑ m ∈ range 80, a ^ m * b ^ (n - m) * ↑(n.choose m) -/ exact sum_subset (range_mono h) fun i _ hi => by simp [Nat.choose_eq_zero_of_lt (show n < i by simpa using hi)]
lemma PC_z (n i p e m) (h : max i (p+1) + 2*n < m) : PC n i p e m = 0 := by
  induction n generalizing i p m with
  --> h : max i (p + 1) + 2 * 0 < m  ⊢ PC 0 i p e m = 0
  | zero => rw [PC]; /-> ⊢ (if 60 < i + 2 * 0 ∨ 24 < p + 2 * 0 then 0 else if 0 = 0 then (if e = 0 then (1 - (-1) ^ (p + 1 - m)) * ↑((p + 1).choose m) * gam (i + (p + 1 - m)) else -(1 - (-1) ^ (p + 1)) * ↑(i.choose m) * gam (p + 1 + (i - m))) / ↑(p + 1) else ((PC (0 - 1) (i + 2) p e m + if m < 2 then 0 else PC (0 - 1) i p e (m - 2)) - PC (0 - 1) i (p + 2) e m) / 2) = 0 -/ simp [Nat.choose_eq_zero_of_lt (show i < m by omega), Nat.choose_eq_zero_of_lt (show p+1 < m by omega)]
  --> ih : ∀ (i p m : ℕ), max i (p + 1) + 2 * n < m → PC n i p e m = 0;  h : max i (p + 1) + 2 * (n + 1) < m
  --> ⊢ PC (n + 1) i p e m = 0
  | succ n ih => rw [PC, Nat.add_sub_cancel, ih _ _ _ (by omega), ih _ _ _ (by omega), ih _ _ _ (by omega)]; /-> ⊢ (if 60 < i + 2 * (n + 1) ∨ 24 < p + 2 * (n + 1) then 0 else if n + 1 = 0 then (if e = 0 then (1 - (-1) ^ (p + 1 - m)) * ↑((p + 1).choose m) * gam (i + (p + 1 - m)) else -(1 - (-1) ^ (p + 1)) * ↑(i.choose m) * gam (p + 1 + (i - m))) / ↑(p + 1) else ((0 + if m < 2 then 0 else 0) - 0) / 2) = 0 -/ simp
def EP (n : ℕ) (c : ℕ → ℕ → ℝ) (s : ℝ) : ℝ := ∑ e ∈ range 2, ∑ m ∈ range n, c e m * (s^m * exp (-(56*e*s)))
lemma EP_shift (n k N : ℕ) (c : ℕ → ℕ → ℝ) (s : ℝ) (h : k + n ≤ N) : EP N (fun e m => if m < k ∨ n ≤ m - k then 0 else c e (m-k)) s = s^k * EP n c s := by
  simp only [EP, mul_sum]; refine sum_congr rfl fun e _ => ?_
  --> e : ℕ;  x✝ : e ∈ range 2
  --> ⊢ ∑ x ∈ range N, (if x < k ∨ n ≤ x - k then 0 else c e (x - k)) * (s ^ x * rexp (-(56 * ↑e * s))) = ∑ i ∈ range n, s ^ k * (c e i * (s ^ i * rexp (-(56 * ↑e * s))))
  rw [← sum_subset (range_mono h) (fun i _ hi => by rw [if_pos (by simp at hi; omega), zero_mul]), sum_range_add, sum_eq_zero fun i hi => by simp [mem_range.1 hi], zero_add]
  --> ⊢ ∑ x ∈ range n, (if k + x < k ∨ n ≤ k + x - k then 0 else c e (k + x - k)) * (s ^ (k + x) * rexp (-(56 * ↑e * s))) = …
  refine sum_congr rfl fun m hm => ?_
  --> m : ℕ;  hm : m ∈ range n
  --> ⊢ (if k + m < k ∨ n ≤ k + m - k then 0 else c e (k + m - k)) * (s ^ (k + m) * rexp (-(56 * ↑e * s))) = s ^ k * (c e m * (s ^ m * rexp (-(56 * ↑e * s))))
  rw [if_neg (by simp at hm; omega), Nat.add_sub_cancel_left]; /-> ⊢ c e m * (s ^ (k + m) * rexp (-(56 * ↑e * s))) = s ^ k * (c e m * (s ^ m * rexp (-(56 * ↑e * s)))) -/ ring
lemma EP_ext {n N : ℕ} (c : ℕ → ℕ → ℝ) (s : ℝ) (h : n ≤ N) (z : ∀ e < 2, ∀ m < N, n ≤ m → c e m = 0) : EP n c s = EP N c s :=
  sum_congr rfl fun e he => sum_subset (range_mono h) fun m a b => by simp [z e (mem_range.1 he) m (mem_range.1 a) (by simpa using b)]
lemma hP0 (i p : ℕ) (hi : i ≤ 60) (hp : p ≤ 24) {s : ℝ} (hs : 0 < s) : HI (volume.restrict (Set.Ioi 0)) (fun r : ℝ => r^i * exp (-(56*r)) * (((r+s)^(p+1) - |r-s|^(p+1)) / (p+1))) (EP 80 (PC 0 i p) s) := by
  have A := HI.sum (n := 80) fun m _ => (hgam (i+(p+1-m))).mul ((1-(-1)^(p+1-m)) * (p+1).choose m * s^m)
  --> A : HI (volume.restrict (Set.Ioi 0)) (fun x => ∑ i_1 ∈ range 80, (1 - (-1) ^ (p + 1 - i_1)) * ↑((p + 1).choose i_1) * s ^ i_1 * (x ^ (i + (p + 1 - i_1)) * rexp (-(56 * x)))) (∑ i_1 ∈ range 80, (1 - (-1) ^ (p + 1 - i_1)) * ↑((p + 1).choose i_1) * s ^ i_1 * gam (i + (p + 1 - i_1)))
  have A := A.cg (g := fun r => r^i * exp (-(56*r)) * ((s+r)^(p+1) - (s+ -r)^(p+1))) (fun r => by
    --> r : ℝ
    --> ⊢ ∑ i_1 ∈ range 80, (1 - (-1) ^ (p + 1 - i_1)) * ↑((p + 1).choose i_1) * s ^ i_1 * (r ^ (i + (p + 1 - i_1)) * rexp (-(56 * r))) = r ^ i * rexp (-(56 * r)) * ((s + r) ^ (p + 1) - (s + -r) ^ (p + 1))
    rw [binom s r (by omega), binom s _ (by omega), ← sum_sub_distrib, mul_sum]
    --> ⊢ … = ∑ i_1 ∈ range 80, r ^ i * rexp (-(56 * r)) * (s ^ i_1 * r ^ (p + 1 - i_1) * ↑((p + 1).choose i_1) - s ^ i_1 * (-r) ^ (p + 1 - i_1) * ↑((p + 1).choose i_1))
    exact sum_congr rfl fun m _ => by rw [neg_pow r]; ring) rfl
  --> A : HI (volume.restrict (Set.Ioi 0)) (fun r => r ^ i * rexp (-(56 * r)) * ((s + r) ^ (p + 1) - (s + -r) ^ (p + 1))) …
  have B := HI.sum (n := 80) fun m _ => (hgam (p+1+(i-m))).mul (-(1-(-1)^(p+1)) * i.choose m * s^m * exp (-(56*s)))
  --> B : HI (volume.restrict (Set.Ioi 0)) (fun x => ∑ i_1 ∈ range 80, -(1 - (-1) ^ (p + 1)) * ↑(i.choose i_1) * s ^ i_1 * rexp (-(56 * s)) * (x ^ (p + 1 + (i - i_1)) * rexp (-(56 * x)))) (∑ i_1 ∈ range 80, -(1 - (-1) ^ (p + 1)) * ↑(i.choose i_1) * s ^ i_1 * rexp (-(56 * s)) * gam (p + 1 + (i - i_1)))
  have B := B.cg (g := fun w => -(1-(-1)^(p+1)) * w^(p+1) * exp (-(56*s) + -(56*w)) * (s+w)^i) (fun r => by
    --> r : ℝ
    --> ⊢ ∑ i_1 ∈ range 80, -(1 - (-1) ^ (p + 1)) * ↑(i.choose i_1) * s ^ i_1 * rexp (-(56 * s)) * (r ^ (p + 1 + (i - i_1)) * rexp (-(56 * r))) = -(1 - (-1) ^ (p + 1)) * r ^ (p + 1) * rexp (-(56 * s) + -(56 * r)) * (s + r) ^ i
    rw [binom s r (by omega), mul_sum, exp_add]
    --> ⊢ … = ∑ i_1 ∈ range 80, -(1 - (-1) ^ (p + 1)) * r ^ (p + 1) * (rexp (-(56 * s)) * rexp (-(56 * r))) * (s ^ i_1 * r ^ (i - i_1) * ↑(i.choose i_1))
    exact sum_congr rfl fun m _ => by ring) rfl
  --> B : HI (volume.restrict (Set.Ioi 0)) (fun w => -(1 - (-1) ^ (p + 1)) * w ^ (p + 1) * rexp (-(56 * s) + -(56 * w)) * (s + w) ^ i) …
  have B1 := ((integrable_indicator_iff (measurableSet_Ioi (a := (0:ℝ)))).2 B.1).comp_sub_right s
  --> B1 : Integrable (fun t => (Set.Ioi 0).indicator (fun w => -(1 - (-1) ^ (p + 1)) * w ^ (p + 1) * rexp (-(56 * s) + -(56 * w)) * (s + w) ^ i) (t - s)) volume
  have C : HI (volume.restrict (Set.Ioi (0:ℝ))) _ _ := ⟨B1.restrict, Eq.trans (by
    --> ⊢ ∫ (x : ℝ) in Set.Ioi 0, (Set.Ioi 0).indicator (fun w => -(1 - (-1) ^ (p + 1)) * w ^ (p + 1) * rexp (-(56 * s) + -(56 * w)) * (s + w) ^ i) (x - s) = ∫ (x : ℝ) in Set.Ioi 0, (fun w => -(1 - (-1) ^ (p + 1)) * w ^ (p + 1) * rexp (-(56 * s) + -(56 * w)) * (s + w) ^ i) x
    rw [setIntegral_eq_integral_of_forall_compl_eq_zero, integral_sub_right_eq_self, integral_indicator measurableSet_Ioi]
    --> ⊢ ∀ x ∉ Set.Ioi 0, … = 0
    intro r hr; apply Set.indicator_of_notMem; simp at hr ⊢; linarith) B.2⟩
  --> C : HI (volume.restrict (Set.Ioi 0)) (fun t => (Set.Ioi 0).indicator (fun w => -(1 - (-1) ^ (p + 1)) * w ^ (p + 1) * rexp (-(56 * s) + -(56 * w)) * (s + w) ^ i) (t - s)) (∑ i_1 ∈ range 80, -(1 - (-1) ^ (p + 1)) * ↑(i.choose i_1) * s ^ i_1 * rexp (-(56 * s)) * gam (p + 1 + (i - i_1)))
  refine ((A.add C).mul (1/(p+1))).cg (fun r => ?_) ?_
  --> r : ℝ
  --> ⊢ 1 / (↑p + 1) * (r ^ i * rexp (-(56 * r)) * ((s + r) ^ (p + 1) - (s + -r) ^ (p + 1)) + (Set.Ioi 0).indicator (fun w => -(1 - (-1) ^ (p + 1)) * w ^ (p + 1) * rexp (-(56 * s) + -(56 * w)) * (s + w) ^ i) (r - s)) = …
  · simp only [Set.indicator_apply, Set.mem_Ioi]; split_ifs with h
    --> h : 0 < r - s
    --> ⊢ 1 / (↑p + 1) * (… + -(1 - (-1) ^ (p + 1)) * (r - s) ^ (p + 1) * rexp (-(56 * s) + -(56 * (r - s))) * (s + (r - s)) ^ i) = …
    · rw [abs_of_pos h, show s + -r = -(r-s) by ring, neg_pow (r-s), show -(56*s) + -(56*(r-s)) = -(56*r) by ring, add_sub_cancel, add_comm s r]; /-> ⊢ 1 / (↑p + 1) * (r ^ i * rexp (-(56 * r)) * ((r + s) ^ (p + 1) - (-1) ^ (p + 1) * (r - s) ^ (p + 1)) + … * rexp (-(56 * r)) * r ^ i) = r ^ i * rexp (-(56 * r)) * (((r + s) ^ (p + 1) - (r - s) ^ (p + 1)) / (↑p + 1)) -/ ring
    --> h : ¬0 < r - s  ⊢ 1 / (↑p + 1) * (… + 0) = …
    · rw [abs_of_nonpos (not_lt.1 h), show s + -r = -(r-s) by ring, add_comm s r]; /-> ⊢ 1 / (↑p + 1) * (r ^ i * rexp (-(56 * r)) * ((r + s) ^ (p + 1) - (-(r - s)) ^ (p + 1)) + 0) = r ^ i * rexp (-(56 * r)) * (((r + s) ^ (p + 1) - (-(r - s)) ^ (p + 1)) / (↑p + 1)) -/ ring
  --> ⊢ 1 / (↑p + 1) * (∑ i_1 ∈ range 80, (1 - (-1) ^ (p + 1 - i_1)) * ↑((p + 1).choose i_1) * s ^ i_1 * gam (i + (p + 1 - i_1)) + ∑ i_1 ∈ range 80, -(1 - (-1) ^ (p + 1)) * ↑(i.choose i_1) * s ^ i_1 * rexp (-(56 * s)) * gam (p + 1 + (i - i_1))) = EP 80 (PC 0 i p) s
  · rw [EP, sum_range_succ _ 1, sum_range_one, mul_add, mul_sum, mul_sum]
    --> ⊢ ∑ i_1 ∈ range 80, 1 / (↑p + 1) * (… * gam (i + (p + 1 - i_1))) + ∑ i_1 ∈ range 80, 1 / (↑p + 1) * (… * gam (p + 1 + (i - i_1))) = ∑ m ∈ range 80, PC 0 i p 0 m * (s ^ m * rexp (-(56 * ↑0 * s))) + ∑ m ∈ range 80, PC 0 i p 1 m * (s ^ m * rexp (-(56 * ↑1 * s)))
    refine congrArg₂ _ ?_ ?_ <;> refine sum_congr rfl fun m _ => ?_ <;> rw [PC, if_neg (by omega)] <;> simp <;> ring
lemma hPC (n i p : ℕ) (hi : i+2*n ≤ 60) (hp : p+2*n ≤ 24) {y : Space} (hy : y ≠ 0) :
    HI volume (fun x : Space => K1 i p ‖x‖ ‖x-y‖ * inner ℝ x y ^ n) (2*π/‖y‖ * EP 80 (PC n i p) ‖y‖) := by
  have hs := norm_pos_iff.2 hy
  --> hs : 0 < ‖y‖
  induction n generalizing i p with
  | zero =>
    --> hi : i + 2 * 0 ≤ 60;  hp : p + 2 * 0 ≤ 24
    --> ⊢ HI volume (fun x => K1 i p ‖x‖ ‖x - y‖ * inner ℝ x y ^ 0) (2 * π / ‖y‖ * EP 80 (PC 0 i p) ‖y‖)
    have T := Transforms.bipolar (a := 0) (b := y) hs (by simp) (fun z => K1 i p z.1 z.2) (by unfold K1; /-> ⊢ Measurable fun z => z.1 ^ i / z.1 * (z.2 ^ p / z.2) * rexp (-(56 * z.1)) -/ fun_prop)
    --> T : Transforms (fun x => K1 i p (‖x - 0‖, ‖x - y‖).1 (‖x - 0‖, ‖x - y‖).2) {(r, s) | ‖y‖ < r + s ∧ r < s + ‖y‖ ∧ s < r + ‖y‖} fun x => match x with | (r, s) => 2 * π / ‖y‖ * r * s * K1 i p (r, s).1 (r, s).2
    simp only [sub_zero] at T
    --> T : Transforms (fun x => K1 i p ‖x‖ ‖x - y‖) {x | ‖y‖ < x.1 + x.2 ∧ x.1 < x.2 + ‖y‖ ∧ x.2 < x.1 + ‖y‖} fun x => 2 * π / ‖y‖ * x.1 * x.2 * K1 i p x.1 x.2
    simp only [pow_zero, mul_one]
    --> ⊢ HI volume (fun x => K1 i p ‖x‖ ‖x - y‖) (2 * π / ‖y‖ * EP 80 (PC 0 i p) ‖y‖)
    rw [HI, T.integrable, T.integral]; clear T
    --> ⊢ IntegrableOn (fun x => 2 * π / ‖y‖ * x.1 * x.2 * K1 i p x.1 x.2) {x | ‖y‖ < x.1 + x.2 ∧ x.1 < x.2 + ‖y‖ ∧ x.2 < x.1 + ‖y‖} volume ∧ ∫ (p_1 : ℝ × ℝ) in {x | ‖y‖ < x.1 + x.2 ∧ x.1 < x.2 + ‖y‖ ∧ x.2 < x.1 + ‖y‖}, 2 * π / ‖y‖ * p_1.1 * p_1.2 * K1 i p p_1.1 p_1.2 = 2 * π / ‖y‖ * EP 80 (PC 0 i p) ‖y‖
    generalize ‖y‖ = s at hs
    --> s : ℝ;  hs : 0 < s
    --> ⊢ IntegrableOn (fun x => 2 * π / s * x.1 * x.2 * K1 i p x.1 x.2) {x | s < x.1 + x.2 ∧ x.1 < x.2 + s ∧ x.2 < x.1 + s} volume ∧ ∫ (p_1 : ℝ × ℝ) in {x | s < x.1 + x.2 ∧ x.1 < x.2 + s ∧ x.2 < x.1 + s}, 2 * π / s * p_1.1 * p_1.2 * K1 i p p_1.1 p_1.2 = 2 * π / s * EP 80 (PC 0 i p) s
    have ms : MeasurableSet {z : ℝ × ℝ | s < z.1+z.2 ∧ z.1 < z.2+s ∧ z.2 < z.1+s} := by measurability
    rw [← integrable_indicator_iff ms, ← integral_indicator ms]
    --> ⊢ Integrable ({z | s < z.1 + z.2 ∧ z.1 < z.2 + s ∧ z.2 < z.1 + s}.indicator fun x => …) volume ∧ ∫ (x : ℝ × ℝ), {z | s < z.1 + z.2 ∧ z.1 < z.2 + s ∧ z.2 < z.1 + s}.indicator (fun p_1 => …) x ∂volume = 2 * π / s * EP 80 (PC 0 i p) s
    set f := Set.indicator _ (fun z : ℝ × ℝ => 2*π/s*z.1*z.2*K1 i p z.1 z.2) with hf
    --> ⊢ Integrable f volume ∧ ∫ (x : ℝ × ℝ), f x ∂volume = 2 * π / s * EP 80 (PC 0 i p) s
    have e : ∀ r u, f (r,u) = (Set.Ioo |r-s| (r+s)).indicator (fun u => 2*π/s * (r^i * exp (-(56*r))) * u^p) u := fun r u => by
      --> r u : ℝ
      --> ⊢ f (r, u) = (Set.Ioo |r - s| (r + s)).indicator (fun u => 2 * π / s * (r ^ i * rexp (-(56 * r))) * u ^ p) u
      simp only [hf, Set.indicator_apply, Set.mem_setOf_eq, Set.mem_Ioo, abs_lt]
      --> ⊢ (if s < r + u ∧ r < u + s ∧ u < r + s then 2 * π / s * r * u * K1 i p r u else 0) = if (-u < r - s ∧ r - s < u) ∧ u < r + s then … else 0
      refine if_ctx_congr (by grind) (fun h => ?_) fun _ => rfl
      --> h : (-u < r - s ∧ r - s < u) ∧ u < r + s
      --> ⊢ 2 * π / s * r * u * K1 i p r u = 2 * π / s * (r ^ i * rexp (-(56 * r))) * u ^ p
      have : 0 < r := by linarith
      have : 0 < u := by linarith
      unfold K1; /-> ⊢ 2 * π / s * r * u * (r ^ i / r * (u ^ p / u) * rexp (-(56 * r))) = … -/ field_simp
    have nn : ∀ z, 0 ≤ f z := Set.indicator_nonneg fun z ⟨a,b,c⟩ => by
      --> z : ℝ × ℝ;  x✝ : z ∈ {z | s < z.1 + z.2 ∧ z.1 < z.2 + s ∧ z.2 < z.1 + s};  a : s < z.1 + z.2
      --> b : z.1 < z.2 + s;  c : z.2 < z.1 + s  ⊢ 0 ≤ 2 * π / s * z.1 * z.2 * K1 i p z.1 z.2
      have : 0 < z.1 := by linarith
      have : 0 < z.2 := by linarith
      unfold K1; /-> ⊢ 0 ≤ 2 * π / s * z.1 * z.2 * (z.1 ^ i / z.1 * (z.2 ^ p / z.2) * rexp (-(56 * z.1))) -/ positivity
    have H := (hP0 i p hi hp hs).mul (2*π/s)
    --> H : HI (volume.restrict (Set.Ioi 0)) (fun x => 2 * π / s * (x ^ i * rexp (-(56 * x)) * (((x + s) ^ (p + 1) - |x - s| ^ (p + 1)) / (↑p + 1)))) (2 * π / s * EP 80 (PC 0 i p) s)
    have e2 : ∀ r, ∫ u, f (r,u) = (Set.Ioi 0).indicator (fun r => 2*π/s * (r^i * exp (-(56*r)) * (((r+s)^(p+1) - |r-s|^(p+1)) / (p+1)))) r := fun r => by
      --> r : ℝ
      --> ⊢ ∫ (u : ℝ), f (r, u) = (Set.Ioi 0).indicator (fun r => 2 * π / s * (r ^ i * rexp (-(56 * r)) * (((r + s) ^ (p + 1) - |r - s| ^ (p + 1)) / (↑p + 1)))) r
      simp only [e, integral_indicator measurableSet_Ioo]
      --> ⊢ ∫ (u : ℝ) in Set.Ioo |r - s| (r + s), 2 * π / s * (r ^ i * rexp (-(56 * r))) * u ^ p = …
      by_cases hr : 0 < r
      --> hr : 0 < r
      · rw [Set.indicator_of_mem (show r ∈ Set.Ioi 0 from hr), ← integral_Ioc_eq_integral_Ioo, ← intervalIntegral.integral_of_le (abs_le.2 ⟨by linarith, by linarith⟩), intervalIntegral.integral_const_mul, integral_pow]; /-> ⊢ … * … = 2 * π / s * (r ^ i * rexp (-(56 * r)) * (((r + s) ^ (p + 1) - |r - s| ^ (p + 1)) / (↑p + 1))) -/ ring
      --> hr : ¬0 < r
      · rw [Set.Ioo_eq_empty (by rw [abs_lt]; grind)]; /-> ⊢ ∫ (u : ℝ) in ∅, … = … -/ simp [hr]
    have I : Integrable f (volume.prod volume) := by
      refine (integrable_prod_iff (Measurable.indicator (by unfold K1; fun_prop) ms).aestronglyMeasurable).2 ⟨ae_of_all _ fun r => ?_, ?_⟩
      --> r : ℝ
      --> ⊢ Integrable (fun y => {z | s < z.1 + z.2 ∧ z.1 < z.2 + s ∧ z.2 < z.1 + s}.indicator (fun z => 2 * π / s * z.1 * z.2 * K1 i p z.1 z.2) (r, y)) volume
      · simp only [← hf, e]; /-> ⊢ Integrable (fun y => (Set.Ioo |r - s| (r + s)).indicator (fun u => 2 * π / s * (r ^ i * rexp (-(56 * r))) * u ^ p) y) volume -/ exact (integrable_indicator_iff measurableSet_Ioo).2 ((Continuous.integrableOn_Icc (by fun_prop)).mono_set Set.Ioo_subset_Icc_self)
      --> ⊢ Integrable (fun x => ∫ (y : ℝ), ‖{z | s < z.1 + z.2 ∧ z.1 < z.2 + s ∧ z.2 < z.1 + s}.indicator (fun z => 2 * π / s * z.1 * z.2 * K1 i p z.1 z.2) (x, y)‖ ∂volume) volume
      · simp only [← hf, norm_of_nonneg (nn _), e2]; /-> ⊢ Integrable (fun x => (Set.Ioi 0).indicator (fun r => 2 * π / s * (r ^ i * rexp (-(56 * r)) * (((r + s) ^ (p + 1) - |r - s| ^ (p + 1)) / (↑p + 1)))) x) volume -/ exact (integrable_indicator_iff measurableSet_Ioi).2 H.1
    refine ⟨I, (integral_prod _ I).trans ?_⟩
    --> ⊢ ∫ (x : ℝ) (y : ℝ), f (x, y) = 2 * π / s * EP 80 (PC 0 i p) s
    simp only [e2]; /-> ⊢ ∫ (x : ℝ), (Set.Ioi 0).indicator (fun r => 2 * π / s * (r ^ i * rexp (-(56 * r)) * (((r + s) ^ (p + 1) - |r - s| ^ (p + 1)) / (↑p + 1)))) x = 2 * π / s * EP 80 (PC 0 i p) s -/ rw [integral_indicator measurableSet_Ioi, H.2]
  | succ n ih =>
    --> ih : ∀ (i p : ℕ), i + 2 * n ≤ 60 → p + 2 * n ≤ 24 → HI volume (fun x => K1 i p ‖x‖ ‖x - y‖ * inner ℝ x y ^ n) (2 * π / ‖y‖ * EP 80 (PC n i p) ‖y‖)
    --> hi : i + 2 * (n + 1) ≤ 60;  hp : p + 2 * (n + 1) ≤ 24
    --> ⊢ HI volume (fun x => K1 i p ‖x‖ ‖x - y‖ * inner ℝ x y ^ (n + 1)) (2 * π / ‖y‖ * EP 80 (PC (n + 1) i p) ‖y‖)
    refine ((((ih (i+2) p ?_ ?_).add ((ih i p ?_ ?_).mul (‖y‖^2))).sub (ih i (p+2) ?_ ?_)).mul (1/2)).cg (fun x => ?_) ?_ <;> try omega
    --> x : Space
    --> ⊢ 1 / 2 * (K1 (i + 2) p ‖x‖ ‖x - y‖ * inner ℝ x y ^ n + ‖y‖ ^ 2 * (K1 i p ‖x‖ ‖x - y‖ * inner ℝ x y ^ n) - K1 i (p + 2) ‖x‖ ‖x - y‖ * inner ℝ x y ^ n) = …
    · rw [pow_succ (inner ℝ _ _)]; generalize inner ℝ x y ^ n = w
      --> w : ℝ
      --> ⊢ 1 / 2 * (K1 (i + 2) p ‖x‖ ‖x - y‖ * w + ‖y‖ ^ 2 * (K1 i p ‖x‖ ‖x - y‖ * w) - K1 i (p + 2) ‖x‖ ‖x - y‖ * w) = K1 i p ‖x‖ ‖x - y‖ * (w * inner ℝ x y)
      rw [real_inner_eq_norm_mul_self_add_norm_mul_self_sub_norm_sub_mul_self_div_two]; unfold K1; /-> ⊢ 1 / 2 * (‖x‖ ^ (i + 2) / ‖x‖ * (‖x - y‖ ^ p / ‖x - y‖) * rexp (-(56 * ‖x‖)) * w + ‖y‖ ^ 2 * (‖x‖ ^ i / ‖x‖ * (‖x - y‖ ^ p / ‖x - y‖) * rexp (-(56 * ‖x‖)) * w) - ‖x‖ ^ i / ‖x‖ * (‖x - y‖ ^ (p + 2) / ‖x - y‖) * rexp (-(56 * ‖x‖)) * w) = ‖x‖ ^ i / ‖x‖ * (‖x - y‖ ^ p / ‖x - y‖) * rexp (-(56 * ‖x‖)) * (w * ((‖x‖ * ‖x‖ + ‖y‖ * ‖y‖ - ‖x - y‖ * ‖x - y‖) / 2)) -/ ring
    --> ⊢ 1 / 2 * (2 * π / ‖y‖ * EP 80 (PC n (i + 2) p) ‖y‖ + ‖y‖ ^ 2 * (2 * π / ‖y‖ * EP 80 (PC n i p) ‖y‖) - 2 * π / ‖y‖ * EP 80 (PC n i (p + 2)) ‖y‖) = 2 * π / ‖y‖ * EP 80 (PC (n + 1) i p) ‖y‖
    have a := EP_shift 78 2 80 (PC n i p) ‖y‖ le_rfl
    --> a : EP 80 (fun e m => if m < 2 ∨ 78 ≤ m - 2 then 0 else PC n i p e (m - 2)) ‖y‖ = ‖y‖ ^ 2 * EP 78 (PC n i p) ‖y‖
    rw [EP_ext (n := 78) (N := 80) _ _ (by omega) fun e _ m _ h => PC_z _ _ _ _ _ (by omega)] at a
    --> a : … = ‖y‖ ^ 2 * EP 80 (fun e m => PC n i p e m) ‖y‖
    have : EP 80 (PC (n+1) i p) ‖y‖ = (EP 80 (PC n (i+2) p) ‖y‖ + ‖y‖^2 * EP 80 (PC n i p) ‖y‖ - EP 80 (PC n i (p+2)) ‖y‖) / 2 := by
      rw [← a]; simp only [EP, ← sum_add_distrib, ← sum_sub_distrib, sum_div]
      --> ⊢ ∑ e ∈ range 2, ∑ m ∈ range 80, PC (n + 1) i p e m * (‖y‖ ^ m * rexp (-(56 * ↑e * ‖y‖))) = ∑ x ∈ range 2, ∑ i_1 ∈ range 80, (PC n (i + 2) p x i_1 * (‖y‖ ^ i_1 * rexp (-(56 * ↑x * ‖y‖))) + (if i_1 < 2 ∨ 78 ≤ i_1 - 2 then 0 else PC n i p x (i_1 - 2)) * (‖y‖ ^ i_1 * rexp (-(56 * ↑x * ‖y‖))) - PC n i (p + 2) x i_1 * (‖y‖ ^ i_1 * rexp (-(56 * ↑x * ‖y‖)))) / 2
      refine sum_congr rfl fun e _ => sum_congr rfl fun m hm => ?_
      --> e : ℕ;  x✝ : e ∈ range 2;  m : ℕ;  hm : m ∈ range 80
      --> ⊢ … = (PC n (i + 2) p e m * (‖y‖ ^ m * rexp (-(56 * ↑e * ‖y‖))) + (if m < 2 ∨ 78 ≤ m - 2 then 0 else PC n i p e (m - 2)) * (‖y‖ ^ m * rexp (-(56 * ↑e * ‖y‖))) - PC n i (p + 2) e m * (‖y‖ ^ m * rexp (-(56 * ↑e * ‖y‖)))) / 2
      have : ¬ 78 ≤ m - 2 := by simp at hm; /-> hm : m < 80 -/ omega
      rw [PC, if_neg (by omega), if_neg (by omega)]; simp only [this, or_false, Nat.add_sub_cancel]; /-> ⊢ ((PC n (i + 2) p e m + if m < 2 then 0 else PC n i p e (m - 2)) - PC n i (p + 2) e m) / 2 * (‖y‖ ^ m * rexp (-(56 * ↑e * ‖y‖))) = (… + (if m < 2 then 0 else PC n i p e (m - 2)) * (‖y‖ ^ m * rexp (-(56 * ↑e * ‖y‖))) - …) / 2 -/ ring
    rw [this]; /-> ⊢ … = 2 * π / ‖y‖ * ((EP 80 (PC n (i + 2) p) ‖y‖ + ‖y‖ ^ 2 * EP 80 (PC n i p) ‖y‖ - EP 80 (PC n i (p + 2)) ‖y‖) / 2) -/ ring
end G
end
end

-- Module A3
section
noncomputable section
namespace G
open MeasureTheory QM Finset Real Filter Topology
open Numerics hiding sq
@[fun_prop] lemma dir_meas : Measurable dir := by unfold dir; fun_prop
@[fun_prop] lemma Y_meas (a) : Measurable (Y a) := (Y_cont a).measurable
lemma dir1 {x : Space} (h : x ≠ 0) : ‖dir x‖ = 1 := by simp [dir, norm_smul, h]
lemma dir_le (x : Space) : ‖dir x‖ ≤ 1 := by by_cases h : x = 0; simp [h, dir]; exact (dir1 h).le
lemma dir_smul {r : ℝ} (h : 0 < r) {w : Space} (hw : ‖w‖ = 1) : ‖r • w‖ = r ∧ dir (r • w) = w := by simp [dir, norm_smul, hw, abs_of_pos h, h.ne']
lemma int_dir {X} [MeasurableSpace X] {μ : Measure X} {f : X → ℝ} (h : Integrable f μ) (A : Space → Space → ℝ) (u v : X → Space) (c : Continuous fun z : S2 => A z.1 z.2 := by fun_prop) (hu : Measurable u := by fun_prop) (hv : Measurable v := by fun_prop) :
    Integrable (fun x => f x * A (dir (u x)) (dir (v x))) μ := by
  obtain ⟨C, hC⟩ := (isCompact_closedBall (0:S2) 1).exists_bound_of_continuousOn c.continuousOn
  --> C : ℝ;  hC : ∀ x ∈ Metric.closedBall 0 1, ‖A x.1 x.2‖ ≤ C
  exact h.mul_bdd (c.measurable.comp ((dir_meas.comp hu).prodMk (dir_meas.comp hv))).aestronglyMeasurable (ae_of_all _ fun x => hC (_,_) (by simp only [Set.mem_prod, mem_closedBall_zero_iff, Prod.norm_def, max_le_iff]; /-> x : X  ⊢ ‖‖u x‖⁻¹ • u x‖ ≤ 1 ∧ ‖‖v x‖⁻¹ • v x‖ ≤ 1 -/ exact ⟨dir_le _, dir_le _⟩))
def JJ (K : ℝ → ℝ → ℝ) (P : ℝ → ℝ) (s : ℝ) := ∫ r in Set.Ioi (0:ℝ), r^2 * (2*π * ∫ t in (-1:ℝ)..1, K r (max √(r^2+s^2-2*r*s*t) |r-s|) * P t)
lemma FH3 {K : ℝ → ℝ → ℝ} (hK : ∀ r, ContinuousOn (K r) (Set.Ioi 0)) {y : Space} (hy : y ≠ 0) (I : Integrable fun x => K ‖x‖ ‖x-y‖) {l p} (h : Harm l p) {P : ℝ → ℝ} (hP : Continuous P) :
    HI volume (fun x => K ‖x‖ ‖x-y‖ * (P (inner ℝ (dir y) (dir x)) * ev p (dir x))) (JJ K (fun t => P t * LP l t) ‖y‖ * ev p (dir y)) := by
  have i := int_dir I (fun v w => P (inner ℝ w v) * ev p v) (fun x => x) (fun _ => y)
  --> i : Integrable (fun x => K ‖x‖ ‖x - y‖ * (P (inner ℝ (dir y) (dir x)) * ev p (dir x))) volume
  refine ⟨i, ?_⟩
  --> ⊢ ∫ (x : Space), … x = JJ K (fun t => P t * LP l t) ‖y‖ * ev p (dir y)
  rw [integral_radius_solidAngle i, JJ, ← integral_mul_const]
  --> ⊢ ∫ (r : ℝ) in Set.Ioi 0, r ^ 2 * ∫ (ω : Space), K ‖r • ω‖ ‖r • ω - y‖ * (P (inner ℝ (dir y) (dir (r • ω))) * ev p (dir (r • ω))) ∂solidAngle = ∫ (a : ℝ) in Set.Ioi 0, a ^ 2 * (2 * π * ∫ (t : ℝ) in -1..1, K a (max √(a ^ 2 + ‖y‖ ^ 2 - 2 * a * ‖y‖ * t) |a - ‖y‖|) * (P t * LP l t)) * ev p (dir y)
  refine setIntegral_congr_ae measurableSet_Ioi ?_
  --> ⊢ ∀ᵐ (x : ℝ), x ∈ Set.Ioi 0 → x ^ 2 * ∫ (ω : Space), K ‖x • ω‖ ‖x • ω - y‖ * (P (inner ℝ (dir y) (dir (x • ω))) * ev p (dir (x • ω))) ∂solidAngle = x ^ 2 * (2 * π * ∫ (t : ℝ) in -1..1, K x (max √(x ^ 2 + ‖y‖ ^ 2 - 2 * x * ‖y‖ * t) |x - ‖y‖|) * (P t * LP l t)) * ev p (dir y)
  filter_upwards [volume.ae_ne ‖y‖] with r n (hr : 0 < r)
  --> r : ℝ;  n : r ≠ ‖y‖;  hr : 0 < r
  --> ⊢ r ^ 2 * ∫ (ω : Space), K ‖r • ω‖ ‖r • ω - y‖ * (P (inner ℝ (dir y) (dir (r • ω))) * ev p (dir (r • ω))) ∂solidAngle = r ^ 2 * (2 * π * ∫ (t : ℝ) in -1..1, K r (max √(r ^ 2 + ‖y‖ ^ 2 - 2 * r * ‖y‖ * t) |r - ‖y‖|) * (P t * LP l t)) * ev p (dir y)
  have := FH (dir1 hy) h (F := fun t => K r (max √(r^2+‖y‖^2-2*r*‖y‖*t) |r-‖y‖|) * P t) (((hK r).comp_continuous (by fun_prop) fun t => lt_max_of_lt_right (abs_pos.2 (sub_ne_zero.2 n))).mul hP)
  --> this : ∫ (w : Space), K r (max √(r ^ 2 + ‖y‖ ^ 2 - 2 * r * ‖y‖ * inner ℝ (dir y) w) |r - ‖y‖|) * P (inner ℝ (dir y) w) * ev p w ∂solidAngle = (2 * π * ∫ (t : ℝ) in -1..1, K r (max √(r ^ 2 + ‖y‖ ^ 2 - 2 * r * ‖y‖ * t) |r - ‖y‖|) * P t * LP l t) * ev p (dir y)
  simp only [mul_assoc (K _ _)] at this
  --> this : ∫ (w : Space), … * (P (inner ℝ (dir y) w) * ev p w) ∂solidAngle = (2 * π * ∫ (t : ℝ) in -1..1, … * (P t * LP l t)) * ev p (dir y)
  rw [mul_assoc (r^2), ← this]; congr 1; refine solidAngle_congr fun w hw => ?_
  --> w : Space;  hw : ‖w‖ = 1
  --> ⊢ K ‖r • w‖ ‖r • w - y‖ * (P (inner ℝ (dir y) (dir (r • w))) * ev p (dir (r • w))) = K r (max √(r ^ 2 + ‖y‖ ^ 2 - 2 * r * ‖y‖ * inner ℝ (dir y) w) |r - ‖y‖|) * (P (inner ℝ (dir y) w) * ev p w)
  obtain ⟨a, b⟩ := dir_smul hr hw
  --> a : ‖r • w‖ = r;  b : dir (r • w) = w
  have e : r^2+‖y‖^2-2*r*‖y‖*inner ℝ (dir y) w = ‖r • w - y‖^2 := by
    have := norm_ne_zero_iff.2 hy
    --> this : ‖y‖ ≠ 0
    rw [norm_sub_sq_real, a, dir, real_inner_smul_left, real_inner_smul_left, real_inner_comm]; field_simp; /-> ⊢ r ^ 2 + ‖y‖ ^ 2 - r * 2 * inner ℝ w y = r * (r - 2 * inner ℝ w y) + ‖y‖ ^ 2 -/ ring
  have := abs_norm_sub_norm_le (r • w) y; rw [a] at this
  --> this : |r - ‖y‖| ≤ ‖r • w - y‖
  rw [a, b, e, sqrt_sq (norm_nonneg _), max_eq_left this]
lemma FH0 {K : ℝ → ℝ → ℝ} (hK : ∀ r, ContinuousOn (K r) (Set.Ioi 0)) {y : Space} (hy : y ≠ 0) (I : Integrable fun x => K ‖x‖ ‖x-y‖) (k) :
    ∫ x, K ‖x‖ ‖x-y‖ * LP k (inner ℝ (dir y) (dir x)) = JJ K (LP k) ‖y‖ := by simpa [LP0] using (FH3 hK hy I harm_one (LP_cont k)).2
lemma outer (J : ℝ → ℝ) (I : Integrable fun y : Space => J ‖y‖) (A : Space → ℝ) (c : Continuous A) :
    HI volume (fun y : Space => J ‖y‖ * A (dir y)) ((∫ y : Space, J ‖y‖) / (4*π) * ∫ w, A w ∂solidAngle) := by
  have k (A : Space → ℝ) (c : Continuous A) : HI volume (fun y : Space => J ‖y‖ * A (dir y)) ((∫ r in Set.Ioi 0, r^2 * J r) * ∫ w, A w ∂solidAngle) := by
    have i := int_dir I (fun v _ => A v) (fun x => x) (fun x => x)
    --> i : Integrable (fun x => J ‖x‖ * A (dir x)) volume
    refine ⟨i, ?_⟩
    --> ⊢ ∫ (x : Space), (fun y => J ‖y‖ * A (dir y)) x = … * ∫ (w : Space), A w ∂solidAngle
    rw [integral_radius_solidAngle i, ← integral_mul_const]; refine setIntegral_congr_fun measurableSet_Ioi fun r hr => ?_
    --> r : ℝ;  hr : r ∈ Set.Ioi 0
    --> ⊢ r ^ 2 * ∫ (ω : Space), J ‖r • ω‖ * A (dir (r • ω)) ∂solidAngle = r ^ 2 * J r * ∫ (w : Space), A w ∂solidAngle
    simp only [mul_assoc]; rw [← integral_const_mul (J r)]; congr 1; /-> ⊢ ∫ (ω : Space), J ‖r • ω‖ * A (dir (r • ω)) ∂solidAngle = ∫ (a : Space), J r * A a ∂solidAngle -/ exact solidAngle_congr fun w hw => by simp only [dir_smul hr hw]
  have := (k (fun _ => 1) continuous_const).2; simp only [mul_one, integral_const, sI_one, smul_eq_mul] at this
  --> this : ∫ (x : Space), J ‖x‖ = (∫ (r : ℝ) in Set.Ioi 0, r ^ 2 * J r) * (4 * π)
  rw [this, mul_div_cancel_right₀ _ (by positivity)]; /-> ⊢ HI volume (fun y => J ‖y‖ * A (dir y)) ((∫ (r : ℝ) in Set.Ioi 0, r ^ 2 * J r) * ∫ (w : Space), A w ∂solidAngle) -/ exact k A c
lemma hMom {k p i j} (hk : k < 16) (ki : k ≤ i) (kj : k ≤ j) (hi : i < 45) (hj : j < 45) (hp : p < 19) (h : 0 < i+j+p) :
    HI volume (fun z : S2 => KK i j p ‖z.1‖ ‖z.2‖ ‖z.1-z.2‖ * LP k (inner ℝ (dir z.2) (dir z.1))) (Mom k p i j * (4*π)) := by
  refine (HI.sum (n := k+1) fun n hn => (hTn n (i-n) (j-n) p (by omega) (by omega) (by omega) (by omega)).mul (leg k n)).ae ?_ ?_
  --> ⊢ ∀ᵐ (x : S2), ∑ i_1 ∈ range (k + 1), leg k i_1 * (KK (i - i_1) (j - i_1) p ‖x.1‖ ‖x.2‖ ‖x.1 - x.2‖ * inner ℝ x.1 x.2 ^ i_1) = KK i j p ‖x.1‖ ‖x.2‖ ‖x.1 - x.2‖ * LP k (inner ℝ (dir x.2) (dir x.1))
  · filter_upwards [ae2] with z ⟨a,b,c⟩
    --> z : S2;  a : z.1 ≠ 0;  b : z.2 ≠ 0;  c : z.1 - z.2 ≠ 0
    --> ⊢ ∑ i_1 ∈ range (k + 1), leg k i_1 * (KK (i - i_1) (j - i_1) p ‖z.1‖ ‖z.2‖ ‖z.1 - z.2‖ * inner ℝ z.1 z.2 ^ i_1) = KK i j p ‖z.1‖ ‖z.2‖ ‖z.1 - z.2‖ * LP k (inner ℝ (dir z.2) (dir z.1))
    rw [← norm_ne_zero_iff] at a b c
    --> a : ‖z.1‖ ≠ 0;  b : ‖z.2‖ ≠ 0;  c : ‖z.1 - z.2‖ ≠ 0
    rw [LP, mul_sum]; refine rc fun n hn => ?_
    --> n : ℕ;  hn : n < k + 1
    --> ⊢ leg k n * (KK (i - n) (j - n) p ‖z.1‖ ‖z.2‖ ‖z.1 - z.2‖ * inner ℝ z.1 z.2 ^ n) = KK i j p ‖z.1‖ ‖z.2‖ ‖z.1 - z.2‖ * (leg k n * inner ℝ (dir z.2) (dir z.1) ^ n)
    rw [KK, KK, inn_dir, pow_sub₀ _ a (by omega), pow_sub₀ _ b (by omega)]; /-> ⊢ leg k n * (‖z.1‖ ^ i * (‖z.1‖ ^ n)⁻¹ / ‖z.1‖ ^ 2 * (‖z.2‖ ^ j * (‖z.2‖ ^ n)⁻¹ / ‖z.2‖ ^ 2) * (‖z.1 - z.2‖ ^ p / ‖z.1 - z.2‖ ^ 2) * rexp (-(56 * (‖z.1‖ + ‖z.2‖))) * inner ℝ z.1 z.2 ^ n) = ‖z.1‖ ^ i / ‖z.1‖ ^ 2 * (‖z.2‖ ^ j / ‖z.2‖ ^ 2) * (‖z.1 - z.2‖ ^ p / ‖z.1 - z.2‖ ^ 2) * rexp (-(56 * (‖z.1‖ + ‖z.2‖))) * (leg k n * (inner ℝ z.1 z.2 / (‖z.1‖ * ‖z.2‖)) ^ n) -/ ring
  --> ⊢ ∑ i_1 ∈ range (k + 1), leg k i_1 * (8 * π ^ 2 * Tn i_1 (i - i_1) (j - i_1) p) = Mom k p i j * (4 * π)
  · simp only [Mom, mul_sum, sum_mul]; /-> ⊢ … = ∑ i_1 ∈ range (k + 1), 2 * π * (leg k i_1 * Tn i_1 (i - i_1) (j - i_1) p) * (4 * π) -/ exact rc fun _ _ => by ring
def K2 (i p : ℕ) (r u : ℝ) : ℝ := r^i / r^2 * (u^p / u) * exp (-(56*r))
lemma hPL (hR : NRad.Facts) {k i p} (hk : k < 9) (ki : k < i) (hi : i < 45) (hp : p < 9) {y : Space} (hy : y ≠ 0) :
    HI volume (fun x => K2 i p ‖x‖ ‖x-y‖ * LP k (inner ℝ (dir y) (dir x))) (EP 61 (PL k i p) ‖y‖ / ‖y‖^9) := by
  have b := norm_ne_zero_iff.2 hy
  --> b : ‖y‖ ≠ 0
  refine (HI.sum (n := k+1) fun n hn => (hPC n (i-n-1) p (by omega) (by omega) hy).mul (leg k n / ‖y‖^n)).ae ?_ ?_
  --> ⊢ ∀ᵐ (x : Space), ∑ i_1 ∈ range (k + 1), leg k i_1 / ‖y‖ ^ i_1 * (K1 (i - i_1 - 1) p ‖x‖ ‖x - y‖ * inner ℝ x y ^ i_1) = …
  · filter_upwards [volume.ae_ne (0:Space)] with x a
    --> x : Space;  a : x ≠ 0
    rw [← norm_ne_zero_iff] at a
    --> a : ‖x‖ ≠ 0
    rw [LP, mul_sum]; refine rc fun n hn => ?_
    --> n : ℕ;  hn : n < k + 1
    --> ⊢ leg k n / ‖y‖ ^ n * (K1 (i - n - 1) p ‖x‖ ‖x - y‖ * inner ℝ x y ^ n) = K2 i p ‖x‖ ‖x - y‖ * (leg k n * inner ℝ (dir y) (dir x) ^ n)
    rw [K1, K2, inn_dir, pow_sub₀ _ a (by omega), pow_sub₀ _ a (by omega)]; /-> ⊢ leg k n / ‖y‖ ^ n * (‖x‖ ^ i * (‖x‖ ^ n)⁻¹ * (‖x‖ ^ 1)⁻¹ / ‖x‖ * (‖x - y‖ ^ p / ‖x - y‖) * rexp (-(56 * ‖x‖)) * inner ℝ x y ^ n) = ‖x‖ ^ i / ‖x‖ ^ 2 * (‖x - y‖ ^ p / ‖x - y‖) * rexp (-(56 * ‖x‖)) * (leg k n * (inner ℝ x y / (‖x‖ * ‖y‖)) ^ n) -/ ring
  --> ⊢ ∑ i_1 ∈ range (k + 1), leg k i_1 / ‖y‖ ^ i_1 * (2 * π / ‖y‖ * EP 80 (PC i_1 (i - i_1 - 1) p) ‖y‖) = EP 61 (PL k i p) ‖y‖ / ‖y‖ ^ 9
  · rw [EP_ext (n := 61) (N := 88) _ _ (by omega) fun e he m hm h => (hR.1 k hk i hi p hp e he m hm).resolve_left (by omega)]
    --> ⊢ … = EP 88 (PL k i p) ‖y‖ / ‖y‖ ^ 9
    trans ∑ n ∈ range (k+1), 2*π*leg k n * EP 88 (fun e m => if m < 8-n ∨ 80 ≤ m-(8-n) then 0 else PC n (i-n-1) p e (m-(8-n))) ‖y‖ / ‖y‖^9
    --> ⊢ … = ∑ n ∈ range (k + 1), 2 * π * leg k n * EP 88 (fun e m => if m < 8 - n ∨ 80 ≤ m - (8 - n) then 0 else PC n (i - n - 1) p e (m - (8 - n))) ‖y‖ / ‖y‖ ^ 9
    · refine rc fun n hn => ?_; rw [EP_shift _ _ _ _ _ (by omega), pow_sub₀ _ b (by omega)]; /-> n : ℕ;  hn : n < k + 1  ⊢ leg k n / ‖y‖ ^ n * (2 * π / ‖y‖ * EP 80 (PC n (i - n - 1) p) ‖y‖) = 2 * π * leg k n * (‖y‖ ^ 8 * (‖y‖ ^ n)⁻¹ * EP 80 (PC n (i - n - 1) p) ‖y‖) / ‖y‖ ^ 9 -/ field_simp
    --> ⊢ ∑ n ∈ range (k + 1), 2 * π * leg k n * EP 88 (fun e m => if m < 8 - n ∨ 80 ≤ m - (8 - n) then 0 else PC n (i - n - 1) p e (m - (8 - n))) ‖y‖ / ‖y‖ ^ 9 = EP 88 (PL k i p) ‖y‖ / ‖y‖ ^ 9
    · rw [← sum_div]; congr 1; simp only [EP, PL, mul_sum, sum_mul]; rw [sum_comm]; refine rc fun _ _ => ?_
      --> x✝ : x✝¹ < 2
      --> ⊢ ∑ x ∈ range (k + 1), ∑ i_1 ∈ range 88, 2 * π * leg k x * ((if i_1 < 8 - x ∨ 80 ≤ i_1 - (8 - x) then 0 else PC x (i - x - 1) p x✝¹ (i_1 - (8 - x))) * (‖y‖ ^ i_1 * rexp (-(56 * ↑x✝¹ * ‖y‖)))) = ∑ x ∈ range 88, ∑ i_1 ∈ range (k + 1), 2 * π * (leg k i_1 * if x < 8 - i_1 ∨ 80 ≤ x - (8 - i_1) then 0 else PC i_1 (i - i_1 - 1) p x✝¹ (x - (8 - i_1))) * (‖y‖ ^ x * rexp (-(56 * ↑x✝¹ * ‖y‖)))
      rw [sum_comm]; /-> ⊢ ∑ y_1 ∈ range 88, ∑ x ∈ range (k + 1), 2 * π * leg k x * ((if y_1 < 8 - x ∨ 80 ≤ y_1 - (8 - x) then 0 else PC x (i - x - 1) p x✝¹ (y_1 - (8 - x))) * (‖y‖ ^ y_1 * rexp (-(56 * ↑x✝¹ * ‖y‖)))) = … -/ exact rc fun _ _ => rc fun _ _ => by ring
variable (hA : NAng.Facts)
include hA
lemma FHA {K : ℝ → ℝ → ℝ} (hK : ∀ r, ContinuousOn (K r) (Set.Ioi 0)) {y : Space} (hy : y ≠ 0) (I : Integrable fun x => K ‖x‖ ‖x-y‖) {a x b} (ha : a < nA) (hx : x < 2) (hb : b < 64) :
    HI volume (fun v => K ‖v‖ ‖v-y‖ * (At a x (dir v) (dir y) * Y b (dir v))) (∑ k ∈ range 16, JJ K (LP k) ‖y‖ * WA a x b k (dir y)) := by
  refine (HI.sum (n := an a) fun t ht => HI.sum (n := 256) fun m hm => (FH3 hK hy I (YP_harm hA hm) (P := fun _ => 1) continuous_const).mul (ac a t * G0 (ai a t x) b m * Y (ai a t (1-x)) (dir y))).ae ?_ ?_
  --> ⊢ ∀ᵐ (x_1 : Space), ∑ i ∈ range (an a), ∑ i_1 ∈ range 256, ac a i * G0 (ai a i x) b i_1 * Y (ai a i (1 - x)) (dir y) * (K ‖x_1‖ ‖x_1 - y‖ * (1 * ev (YP i_1) (dir x_1))) = K ‖x_1‖ ‖x_1 - y‖ * (At a x (dir x_1) (dir y) * Y b (dir x_1))
  · filter_upwards [volume.ae_ne (0:Space)] with v hv
    --> v : Space;  hv : v ≠ 0
    --> ⊢ ∑ i ∈ range (an a), ∑ i_1 ∈ range 256, … * (K ‖v‖ ‖v - y‖ * (1 * ev (YP i_1) (dir v))) = K ‖v‖ ‖v - y‖ * (At a x (dir v) (dir y) * Y b (dir v))
    rw [At, sum_mul, mul_sum]; refine rc fun t ht => ?_
    --> t : ℕ;  ht : t < an a
    --> ⊢ ∑ i ∈ range 256, ac a t * G0 (ai a t x) b i * Y (ai a t (1 - x)) (dir y) * (K ‖v‖ ‖v - y‖ * (1 * ev (YP i) (dir v))) = K ‖v‖ ‖v - y‖ * (ac a t * (Y (ai a t x) (dir v) * Y (ai a t (1 - x)) (dir y)) * Y b (dir v))
    have l := ai_lt hA ha ht x
    --> l : ai a t x < 64
    trans K ‖v‖ ‖v-y‖ * ac a t * Y (ai a t (1-x)) (dir y) * (Y (ai a t x) (dir v) * Y b (dir v))
    --> ⊢ … = K ‖v‖ ‖v - y‖ * ac a t * Y (ai a t (1 - x)) (dir y) * (Y (ai a t x) (dir v) * Y b (dir v))
    · rw [(cl_YY hA (l.trans (by omega)) hb).ex hA (dir1 hv), mul_sum]; refine rc fun m hm => ?_
      --> m : ℕ;  hm : m < 256
      --> ⊢ ac a t * G0 (ai a t x) b m * Y (ai a t (1 - x)) (dir y) * (K ‖v‖ ‖v - y‖ * (1 * ev (YP m) (dir v))) = … * ((∫ (v : Space), Y (ai a t x) v * Y b v * Y m v ∂solidAngle) * Y m (dir v))
      rw [iG0 hA l (by omega) hm, ← Y]; /-> ⊢ … * (K ‖v‖ ‖v - y‖ * (1 * Y m (dir v))) = … * (G0 (ai a t x) b m * Y m (dir v)) -/ ring
    --> ⊢ K ‖v‖ ‖v - y‖ * ac a t * Y (ai a t (1 - x)) (dir y) * (Y (ai a t x) (dir v) * Y b (dir v)) = …
    · ring
  --> ⊢ ∑ i ∈ range (an a), ∑ i_1 ∈ range 256, ac a i * G0 (ai a i x) b i_1 * Y (ai a i (1 - x)) (dir y) * (JJ K (fun t => 1 * LP (dg i_1) t) ‖y‖ * ev (YP i_1) (dir y)) = ∑ k ∈ range 16, …
  · simp only [sum_sq_blk 16, WA, mul_sum, one_mul]; rw [sum_comm]; refine rc fun k hk => rc fun t _ => rc fun m hm => ?_
    --> k : ℕ;  hk : k < 16;  t : ℕ;  x✝ : t < an a;  m : ℕ;  hm : m < 2 * k + 1
    --> ⊢ ac a t * G0 (ai a t x) b (k * k + m) * Y (ai a t (1 - x)) (dir y) * (JJ K (fun t => LP (dg (k * k + m)) t) ‖y‖ * ev (YP (k * k + m)) (dir y)) = JJ K (LP k) ‖y‖ * (ac a t * G0 (ai a t x) b (k * k + m) * (Y (k * k + m) (dir y) * Y (ai a t (1 - x)) (dir y)))
    rw [hA.1 k hk m hm, ← Y]; /-> ⊢ … * (JJ K (fun t => LP k t) ‖y‖ * Y (k * k + m) (dir y)) = … -/ ring
lemma master1 (hR : NRad.Facts) {y : Space} (hy : y ≠ 0) {a x b i p} (ha : a < nA) (hx : x < 2) (hb : b < 4) (l : al a x + dg b < i) (hi : i < 45) (hp : p < 9) :
    HI volume (fun v => K2 i p ‖v‖ ‖v-y‖ * (At a x (dir v) (dir y) * Y b (dir v))) (∑ k ∈ range 9, EP 61 (PL k i p) ‖y‖ / ‖y‖^9 * WA a x b k (dir y)) := by
  refine (FHA hA (K := K2 i p) (fun r => by unfold K2; fun_prop (disch := exact fun _ h => ne_of_gt h)) hy (by simpa [LP0] using (hPL hR (k := 0) (by omega) (by omega) hi hp hy).1) ha hx (b := b) (by omega)).cg (fun _ => rfl) ?_
  --> ⊢ ∑ k ∈ range 16, JJ (K2 i p) (LP k) ‖y‖ * WA a x b k (dir y) = ∑ k ∈ range 9, …
  have := dg_lt hA 2 hb
  --> this : dg b < 2
  rw [← sum_ext (a := 9) (by omega) fun k h1 h2 => by rw [WA0 hA ha hx (by omega) h2 (by omega), mul_zero]]
  --> ⊢ ∑ i_1 ∈ range 9, JJ (K2 i p) (LP i_1) ‖y‖ * WA a x b i_1 (dir y) = …
  refine rc fun k hk => ?_
  --> k : ℕ;  hk : k < 9
  --> ⊢ JJ (K2 i p) (LP k) ‖y‖ * WA a x b k (dir y) = EP 61 (PL k i p) ‖y‖ / ‖y‖ ^ 9 * WA a x b k (dir y)
  by_cases h : k < i
  --> h : k < i
  · rw [← (hPL hR hk h hi hp hy).2, FH0 (K := K2 i p) (fun r => by unfold K2; fun_prop (disch := exact fun _ h => ne_of_gt h)) hy (by simpa [LP0] using (hPL hR (k := 0) (by omega) (by omega) hi hp hy).1)]
  --> h : ¬k < i
  · rw [WA0 hA ha hx (by omega) (by omega) (by omega), mul_zero, mul_zero]
lemma master2 {a b c i j p} (ha : a < nA) (hb : b < 64) (hc : c < 64) (li : al a 0 + dg b ≤ i) (lj : al a 1 + dg c ≤ j) (hi : i < 45) (hj : j < 45) (hp : p < 19) (h : 0 < i+j+p) :
    HI volume (fun z : S2 => KK i j p ‖z.1‖ ‖z.2‖ ‖z.1-z.2‖ * (At a 0 (dir z.1) (dir z.2) * Y b (dir z.1) * Y c (dir z.2))) (∑ k ∈ range 16, AP a b c k * Mom k p i j) := by
  have I := (hT0 i j p h).1
  --> I : Integrable (fun z => KK i j p ‖z.1‖ ‖z.2‖ ‖z.1 - z.2‖) volume
  have hK (s r) : ContinuousOn (fun u => KK i j p r s u) (Set.Ioi 0) := by unfold KK; /-> ⊢ ContinuousOn (fun u => r ^ i / r ^ 2 * (s ^ j / s ^ 2) * (u ^ p / u ^ 2) * rexp (-(56 * (r + s)))) (Set.Ioi 0) -/ fun_prop (disch := exact fun _ h => pow_ne_zero _ (ne_of_gt h))
  have i2 := int_dir I (fun v w => At a 0 v w * Y b v * Y c w) (·.1) (·.2) (by unfold At; /-> ⊢ Continuous fun z => (∑ t ∈ range (an a), ac a t * (Y (ai a t 0) z.1 * Y (ai a t (1 - 0)) z.2)) * Y b z.1 * Y c z.2 -/ fun_prop)
  --> i2 : Integrable (fun x => KK i j p ‖x.1‖ ‖x.2‖ ‖x.1 - x.2‖ * (At a 0 (dir x.1) (dir x.2) * Y b (dir x.1) * Y c (dir x.2))) volume
  have i3 (k) := int_dir I (fun v w => LP k (inner ℝ w v)) (·.1) (·.2)
  --> i3 : ∀ (k : ℕ), Integrable (fun x => KK i j p ‖x.1‖ ‖x.2‖ ‖x.1 - x.2‖ * LP k (inner ℝ (dir x.2) (dir x.1))) volume
  let J (k) (s : ℝ) := JJ (fun r u => KK i j p r s u) (LP k) s
  have hJ (k) : HI volume (fun y : Space => J k ‖y‖) _ := HI.ae ⟨(i3 k).integral_prod_right, (integral_prod_symm _ (i3 k)).symm⟩ (by
    --> k : ℕ
    --> ⊢ ∀ᵐ (x : Space), ∫ (x_1 : Space), KK i j p ‖(x_1, x).1‖ ‖(x_1, x).2‖ ‖(x_1, x).1 - (x_1, x).2‖ * LP k (inner ℝ (dir (x_1, x).2) (dir (x_1, x).1)) = J k ‖x‖
    filter_upwards [volume.ae_ne (0:Space), I.prod_left_ae] with y hy I
    --> y : Space;  hy : y ≠ 0;  I : Integrable (fun x => KK i j p ‖x‖ ‖y‖ ‖x - y‖) volume
    --> ⊢ ∫ (x : Space), KK i j p ‖x‖ ‖y‖ ‖x - y‖ * LP k (inner ℝ (dir y) (dir x)) = J k ‖y‖
    exact FH0 (K := fun r u => KK i j p r ‖y‖ u) (hK _) hy I k) rfl
  --> hJ : ∀ (k : ℕ), HI volume (fun y => J k ‖y‖) (∫ (z : Space × Space), KK i j p ‖z.1‖ ‖z.2‖ ‖z.1 - z.2‖ * LP k (inner ℝ (dir z.2) (dir z.1)) ∂volume.prod volume)
  refine ⟨i2, (integral_prod_symm _ i2).trans ((HI.sum (n := 16) fun k hk => outer (J k) (hJ k).1 (fun w => WA a 0 b k w * Y c w) (by fun_prop)).ae ?_ (rc fun k hk => ?_)).2⟩
  --> ⊢ ∀ᵐ (x : Space), ∑ i ∈ range 16, J i ‖x‖ * (WA a 0 b i (dir x) * Y c (dir x)) = ∫ (x_1 : Space), KK i j p ‖(x_1, x).1‖ ‖(x_1, x).2‖ ‖(x_1, x).1 - (x_1, x).2‖ * (At a 0 (dir (x_1, x).1) (dir (x_1, x).2) * Y b (dir (x_1, x).1) * Y c (dir (x_1, x).2))
  · filter_upwards [volume.ae_ne (0:Space), I.prod_left_ae] with y hy I
    --> y : Space;  hy : y ≠ 0;  I : Integrable (fun x => KK i j p ‖x‖ ‖y‖ ‖x - y‖) volume
    --> ⊢ ∑ i ∈ range 16, J i ‖y‖ * (WA a 0 b i (dir y) * Y c (dir y)) = ∫ (x : Space), KK i j p ‖x‖ ‖y‖ ‖x - y‖ * (At a 0 (dir x) (dir y) * Y b (dir x) * Y c (dir y))
    have := (FHA hA (K := fun r u => KK i j p r ‖y‖ u) (hK _) hy I ha (x := 0) (by omega) hb).2
    --> this : ∫ (x : Space), (fun v => KK i j p ‖v‖ ‖y‖ ‖v - y‖ * (At a 0 (dir v) (dir y) * Y b (dir v))) x = ∑ k ∈ range 16, JJ (fun r u => KK i j p r ‖y‖ u) (LP k) ‖y‖ * WA a 0 b k (dir y)
    simp only [← mul_assoc] at this ⊢; /-> this : ∫ (x : Space), KK i j p ‖x‖ ‖y‖ ‖x - y‖ * At a 0 (dir x) (dir y) * Y b (dir x) = …  ⊢ ∑ x ∈ range 16, J x ‖y‖ * WA a 0 b x (dir y) * Y c (dir y) = ∫ (x : Space), KK i j p ‖x‖ ‖y‖ ‖x - y‖ * At a 0 (dir x) (dir y) * Y b (dir x) * Y c (dir y) -/ rw [integral_mul_const, this, sum_mul]
  --> k : ℕ;  hk : k < 16
  --> ⊢ (∫ (y : Space), J k ‖y‖) / (4 * π) * ∫ (w : Space), WA a 0 b k w * Y c w ∂solidAngle = AP a b c k * Mom k p i j
  · rw [WA_Y hA ha (by omega) hk, ← AP_eq, (hJ k).2]
    --> ⊢ (∫ (z : Space × Space), KK i j p ‖z.1‖ ‖z.2‖ ‖z.1 - z.2‖ * LP k (inner ℝ (dir z.2) (dir z.1)) ∂volume.prod volume) / (4 * π) * AP a b c k = AP a b c k * Mom k p i j
    by_cases z : AP a b c k = 0; /-> z : AP a b c k = 0 -/ simp [z]
    --> z : ¬AP a b c k = 0
    have := AP_dg hA ha hb hc hk z
    --> this : k ≤ al a 0 + dg b ∧ k ≤ al a 1 + dg c
    erw [(hMom hk (by omega) (by omega) hi hj hp h).2]; /-> ⊢ Mom k p i j * (4 * π) / (4 * π) * AP a b c k = AP a b c k * Mom k p i j -/ field_simp
omit hA
end G
end
end

-- Module B0
section
noncomputable section
namespace G
open MeasureTheory QM Finset Real Filter Topology
open Numerics hiding sq
def J2 (g : ℝ → ℝ) (b c : ℝ) := ∃ g' : ℝ → ℝ, (∀ᶠ t in 𝓝 0, HasDerivAt g (g' t) t) ∧ g' 0 = b ∧ HasDerivAt g' c 0
lemma J2.mul {f g b c b' c'} (h : J2 f b c) (k : J2 g b' c') : J2 (fun t => f t * g t) (b * g 0 + f 0 * b') (c * g 0 + 2 * (b*b') + f 0 * c') := by
  obtain ⟨F,a,rfl,d⟩ := h; obtain ⟨G,a',rfl,d'⟩ := k
  --> F : ℝ → ℝ;  a : ∀ᶠ (t : ℝ) in 𝓝 0, HasDerivAt f (F t) t;  d : HasDerivAt F c 0;  G : ℝ → ℝ
  --> a' : ∀ᶠ (t : ℝ) in 𝓝 0, HasDerivAt g (G t) t;  d' : HasDerivAt G c' 0
  --> ⊢ J2 (fun t => f t * g t) (F 0 * g 0 + f 0 * G 0) (c * g 0 + 2 * (F 0 * G 0) + f 0 * c')
  refine ⟨fun t => F t * g t + f t * G t, ?_, rfl, ((d.fun_mul a'.self_of_nhds).fun_add (a.self_of_nhds.fun_mul d')).congr_deriv (by ring)⟩
  --> ⊢ ∀ᶠ (t : ℝ) in 𝓝 0, HasDerivAt (fun t => f t * g t) ((fun t => F t * g t + f t * G t) t) t
  filter_upwards [a,a'] with t a a' using a.fun_mul a'
lemma J2.add {f g b c b' c'} (h : J2 f b c) (k : J2 g b' c') : J2 (fun t => f t + g t) (b+b') (c+c') := by
  obtain ⟨F,a,rfl,d⟩ := h; obtain ⟨G,a',rfl,d'⟩ := k
  --> F : ℝ → ℝ;  a : ∀ᶠ (t : ℝ) in 𝓝 0, HasDerivAt f (F t) t;  d : HasDerivAt F c 0;  G : ℝ → ℝ
  --> a' : ∀ᶠ (t : ℝ) in 𝓝 0, HasDerivAt g (G t) t;  d' : HasDerivAt G c' 0
  --> ⊢ J2 (fun t => f t + g t) (F 0 + G 0) (c + c')
  refine ⟨fun t => F t + G t, ?_, rfl, d.fun_add d'⟩
  --> ⊢ ∀ᶠ (t : ℝ) in 𝓝 0, HasDerivAt (fun t => f t + g t) ((fun t => F t + G t) t) t
  filter_upwards [a,a'] with t a a' using a.fun_add a'
lemma J2.const (a : ℝ) : J2 (fun _ => a) 0 0 := ⟨fun _ => 0, .of_forall fun t => hasDerivAt_const _ _, rfl, hasDerivAt_const _ _⟩
lemma J2.pd2 {E} [NormedAddCommGroup E] [NormedSpace ℝ E] {f : E → ℝ} {x v b c} (s : ContDiffAt ℝ 2 f x) (h : J2 (fun t => f (x + t • v)) b c) : pd v (pd v f) x = c := by
  obtain ⟨F,a,-,d⟩ := h
  --> F : ℝ → ℝ;  a : ∀ᶠ (t : ℝ) in 𝓝 0, HasDerivAt (fun t => f (x + t • v)) (F t) t;  d : HasDerivAt F c 0
  refine pd_of_line (((s.fderiv_right (m := 1) le_rfl).differentiableAt (by simp)).clm_apply (differentiableAt_const v)) (d.congr_of_eventuallyEq ?_)
  --> ⊢ (fun t => pd v f (x + t • v)) =ᶠ[𝓝 0] F
  have T : Tendsto (fun t : ℝ => x + t • v) (𝓝 0) (𝓝 x) := Continuous.tendsto' (by fun_prop) _ _ (by simp)
  filter_upwards [a, T.eventually (s.eventually (by simp))] with t a s
  --> t : ℝ;  a : HasDerivAt (fun t => f (x + t • v)) (F t) t;  s : ContDiffAt ℝ 2 f (x + t • v)
  --> ⊢ pd v f (x + t • v) = F t
  have l : HasDerivAt (fun t : ℝ => x + t • v) v t := by simpa using ((hasDerivAt_id t).smul_const v).const_add x
  exact ((s.differentiableAt (by simp)).hasFDerivAt.comp_hasDerivAt t l).unique a
def L3 (f : Space → ℝ) (x : Space) (g : Fin 3 → ℝ) (L : ℝ) := ∃ c : Fin 3 → ℝ, (∀ k, J2 (fun t => f (x + t • unit k)) (g k) (c k)) ∧ ∑ k, c k = L
lemma L3.mul {f g x A B L K} (h : L3 f x A L) (k : L3 g x B K) : L3 (fun x => f x * g x) x (fun k => A k * g x + f x * B k) (L * g x + 2 * ∑ k, A k * B k + f x * K) := by
  obtain ⟨c,h,rfl⟩ := h; obtain ⟨d,k,rfl⟩ := k
  --> c : Fin 3 → ℝ;  h : ∀ (k : Fin 3), J2 (fun t => f (x + t • unit k)) (A k) (c k);  d : Fin 3 → ℝ
  --> k : ∀ (k : Fin 3), J2 (fun t => g (x + t • unit k)) (B k) (d k)
  --> ⊢ L3 (fun x => f x * g x) x (fun k => A k * g x + f x * B k) ((∑ k, c k) * g x + 2 * ∑ k, A k * B k + f x * ∑ k, d k)
  refine ⟨fun i => c i * g x + 2 * (A i * B i) + f x * d i, fun i => by simpa using (h i).mul (k i), by simp only [sum_add_distrib, mul_sum, sum_mul]⟩
def LL (f : Space → ℝ) (x : Space) (L : ℝ) := ∃ g, L3 f x g L
lemma LL.cg {f g x L K} (h : LL f x L) (e : ∀ x, f x = g x) (k : L = K) : LL g x K := by rwa [← funext e, ← k]
lemma LL.mul {f x L} (h : LL f x L) (a : ℝ) : LL (fun x => a * f x) x (a*L) := by
  obtain ⟨g,h⟩ := h
  --> g : Fin 3 → ℝ;  h : L3 f x g L
  exact LL.cg ⟨_, L3.mul (f := fun _ => a) (A := fun _ => 0) ⟨fun _ => 0, fun _ => J2.const a, rfl⟩ h⟩ (fun _ => rfl) (by simp)
lemma LL.sum {n x} {f : ℕ → Space → ℝ} {L : ℕ → ℝ} (h : ∀ i < n, LL (f i) x (L i)) : LL (fun x => ∑ i ∈ range n, f i x) x (∑ i ∈ range n, L i) := by
  induction n with
  --> h : ∀ i < 0, LL (f i) x (L i)  ⊢ LL (fun x => ∑ i ∈ range 0, f i x) x (∑ i ∈ range 0, L i)
  | zero => exact ⟨fun _ => 0, fun _ => 0, fun _ => J2.const 0, by simp⟩
  | succ n ih =>
    --> ih : (∀ i < n, LL (f i) x (L i)) → LL (fun x => ∑ i ∈ range n, f i x) x (∑ i ∈ range n, L i)
    --> h : ∀ i < n + 1, LL (f i) x (L i)
    --> ⊢ LL (fun x => ∑ i ∈ range (n + 1), f i x) x (∑ i ∈ range (n + 1), L i)
    obtain ⟨g,c,a,b⟩ := ih fun i hi => h i (by omega); obtain ⟨g',c',a',b'⟩ := h n (by omega)
    --> g c : Fin 3 → ℝ
    --> a : ∀ (k : Fin 3), J2 (fun t => (fun x => ∑ i ∈ range n, f i x) (x + t • unit k)) (g k) (c k)
    --> b : ∑ k, c k = ∑ i ∈ range n, L i;  g' c' : Fin 3 → ℝ
    --> a' : ∀ (k : Fin 3), J2 (fun t => f n (x + t • unit k)) (g' k) (c' k);  b' : ∑ k, c' k = L n
    simp only [sum_range_succ]; /-> ⊢ LL (fun x => ∑ i ∈ range n, f i x + f n x) x (∑ i ∈ range n, L i + L n) -/ exact ⟨_, _, fun k => (a k).add (a' k), by rw [sum_add_distrib, b, b']⟩
lemma L3.harm {l p} (h : Harm l p) (x) : L3 (ev p) x (fun k => ev (MvPolynomial.pderiv k p) x) 0 := by
  refine ⟨_, fun k => ⟨_, .of_forall (ev_line p x k), by simp, ev_line _ x k 0⟩, ?_⟩
  --> ⊢ ∑ k, ev ((MvPolynomial.pderiv k) ((MvPolynomial.pderiv k) p)) (x + 0 • unit k) = 0
  simp only [zero_smul, add_zero]; rw [← ev_sum, h.2]; /-> ⊢ ev 0 x = 0 -/ simp [ev]
lemma norm_line (x : Space) (k : Fin 3) (t : ℝ) (h : x + t • unit k ≠ 0) : HasDerivAt (fun t : ℝ => ‖x + t • unit k‖) ((x k + t) / ‖x + t • unit k‖) t := by
  have l : HasDerivAt (fun t : ℝ => x + t • unit k) (unit k) t := by simpa using ((hasDerivAt_id t).smul_const (unit k)).const_add x
  have := l.norm_sq.sqrt (by simpa using h)
  --> this : HasDerivAt (fun y => √(‖x + y • unit k‖ ^ 2)) (2 * inner ℝ (x + t • unit k) (unit k) / (2 * √(‖x + t • unit k‖ ^ 2))) t
  simp only [sqrt_sq (norm_nonneg _)] at this
  --> this : HasDerivAt (fun y => ‖x + y • unit k‖) (2 * inner ℝ (x + t • unit k) (unit k) / (2 * ‖x + t • unit k‖)) t
  refine this.congr_deriv ?_
  --> ⊢ 2 * inner ℝ (x + t • unit k) (unit k) / (2 * ‖x + t • unit k‖) = (x.ofLp k + t) / ‖x + t • unit k‖
  rw [mul_div_mul_left _ _ two_ne_zero, inn]; /-> ⊢ (∑ k_1, (x + t • unit k).ofLp k_1 * (unit k).ofLp k_1) / ‖x + t • unit k‖ = (x.ofLp k + t) / ‖x + t • unit k‖ -/ simp [unit]
def rex (a : ℕ) (b r : ℝ) := r^a * exp (-(b*r))
lemma rex_d (a b) {r : ℝ} (h : r ≠ 0) : HasDerivAt (rex a b) (rex a b r * (a/r - b)) r := by
  refine ((hasDerivAt_pow a r).fun_mul ((hasDerivAt_id' r).const_mul b).fun_neg.exp).congr_deriv ?_
  --> ⊢ ↑a * r ^ (a - 1) * rexp (-(b * r)) + r ^ a * (rexp (-(b * r)) * -(b * 1)) = rex a b r * (↑a / r - b)
  unfold rex; cases a; simp; simp; field_simp; /-> ⊢ r * ((↑n✝ + 1) * r ^ n✝ + -(b * r ^ (n✝ + 1))) = r ^ (n✝ + 1) * (↑n✝ + 1 - b * r) -/ ring
lemma L3.rad (a b) {x y : Space} (h : x - y ≠ 0) : L3 (fun x => rex a b ‖x-y‖) x (fun k => rex a b ‖x-y‖ * (a/‖x-y‖ - b) / ‖x-y‖ * (x-y) k) (rex a b ‖x-y‖ * (a*(a+1)/‖x-y‖^2 - 2*b*(a+1)/‖x-y‖ + b^2)) := by
  unfold L3; simp only [add_sub_right_comm x]; generalize x - y = z at h
  --> z : Space;  h : z ≠ 0
  --> ⊢ ∃ c, (∀ (k : Fin 3), J2 (fun t => rex a b ‖z + t • unit k‖) (rex a b ‖z‖ * (↑a / ‖z‖ - b) / ‖z‖ * z.ofLp k) (c k)) ∧ ∑ k, c k = rex a b ‖z‖ * (↑a * (↑a + 1) / ‖z‖ ^ 2 - 2 * b * (↑a + 1) / ‖z‖ + b ^ 2)
  have n : ‖z‖ ≠ 0 := by simpa
  refine ⟨fun k => rex a b ‖z‖ * (((a/‖z‖-b)^2 - a/‖z‖^2 - (a/‖z‖-b)/‖z‖)/‖z‖^2 * (z k * z k) + (a/‖z‖-b)/‖z‖), fun k => ⟨fun t => rex a b ‖z + t • unit k‖ * (a/‖z + t • unit k‖ - b) * ((z k + t)/‖z + t • unit k‖), ?_, by simp; ring, ?_⟩, ?_⟩
  --> k : Fin 3
  --> ⊢ ∀ᶠ (t : ℝ) in 𝓝 0, HasDerivAt (fun t => rex a b ‖z + t • unit k‖) ((fun t => rex a b ‖z + t • unit k‖ * (↑a / ‖z + t • unit k‖ - b) * ((z.ofLp k + t) / ‖z + t • unit k‖)) t) t
  · have T : Tendsto (fun t : ℝ => z + t • unit k) (𝓝 0) (𝓝 z) := Continuous.tendsto' (by fun_prop) _ _ (by simp)
    filter_upwards [T.eventually_ne h] with t ht
    --> t : ℝ;  ht : z + t • unit k ≠ 0
    --> ⊢ HasDerivAt (fun t => rex a b ‖z + t • unit k‖) (… * ((z.ofLp k + t) / ‖z + t • unit k‖)) t
    exact HasDerivAt.comp t (h := fun t : ℝ => ‖z + t • unit k‖) (rex_d a b (norm_ne_zero_iff.2 ht)) (norm_line z k t ht)
  --> k : Fin 3
  --> ⊢ HasDerivAt (fun t => rex a b ‖z + t • unit k‖ * (↑a / ‖z + t • unit k‖ - b) * ((z.ofLp k + t) / ‖z + t • unit k‖)) ((fun k => rex a b ‖z‖ * (((↑a / ‖z‖ - b) ^ 2 - ↑a / ‖z‖ ^ 2 - (↑a / ‖z‖ - b) / ‖z‖) / ‖z‖ ^ 2 * (z.ofLp k * z.ofLp k) + (↑a / ‖z‖ - b) / ‖z‖)) k) 0
  · have ht : z + (0:ℝ) • unit k ≠ 0 := by simpa
    have d := norm_line z k 0 ht; have m := norm_ne_zero_iff.2 ht
    --> d : HasDerivAt (fun t => ‖z + t • unit k‖) ((z.ofLp k + 0) / ‖z + 0 • unit k‖) 0
    --> m : ‖z + 0 • unit k‖ ≠ 0
    refine (((HasDerivAt.comp (0:ℝ) (h := fun t : ℝ => ‖z + t • unit k‖) (rex_d a b m) d).fun_mul (((hasDerivAt_const 0 (a:ℝ)).fun_div d m).sub_const b)).fun_mul (((hasDerivAt_id' 0).const_add (z k)).fun_div d m)).congr_deriv ?_
    simp; field_simp; /-> ⊢ rex a b ‖z‖ * (z.ofLp k ^ 2 * ((↑a - ‖z‖ * b) ^ 2 + -↑a) + (↑a - ‖z‖ * b) * (‖z‖ ^ 2 - z.ofLp k ^ 2)) = rex a b ‖z‖ * (z.ofLp k ^ 2 * ((↑a - ‖z‖ * b) ^ 2 - ↑a - (↑a - ‖z‖ * b)) + ‖z‖ ^ 2 * (↑a - ‖z‖ * b)) -/ ring
  --> ⊢ ∑ k, (fun k => rex a b ‖z‖ * (((↑a / ‖z‖ - b) ^ 2 - ↑a / ‖z‖ ^ 2 - (↑a / ‖z‖ - b) / ‖z‖) / ‖z‖ ^ 2 * (z.ofLp k * z.ofLp k) + (↑a / ‖z‖ - b) / ‖z‖)) k = …
  · simp only [← mul_sum, sum_add_distrib, nsq, sum_const, card_univ, Fintype.card_fin, nsmul_eq_mul]; field_simp; push_cast; /-> ⊢ rex a b ‖z‖ * ((↑a - ‖z‖ * b) ^ 2 - ↑a - (↑a - ‖z‖ * b) + (↑a - ‖z‖ * b) * 3) = rex a b ‖z‖ * ((↑a + 1) * (↑a - ‖z‖ * b * 2) + ‖z‖ ^ 2 * b ^ 2) -/ ring
lemma LL.main {l p} (h : Harm l p) (a c : ℕ) {x y : Space} (hx : x ≠ 0) (hu : x - y ≠ 0) :
    LL (fun x => ev p x * rex a 28 ‖x‖ * ‖x-y‖^c) x (rex a 28 ‖x‖ * ‖x-y‖^c * (ev p x * (a*(a+1+2*l)/‖x‖^2 - 56*(a+1+l)/‖x‖ + 784 + c*(c+1+2*l)/‖x-y‖^2 + (a/‖x‖-28)*c/(‖x‖*‖x-y‖^2)*(‖x‖^2+‖x-y‖^2-‖y‖^2)) - 2*c/‖x-y‖^2 * ∑ k, y k * ev (MvPolynomial.pderiv k p) x)) := by
  refine LL.cg ⟨_, ((L3.harm h x).mul (L3.rad a 28 (y := 0) (by simpa))).mul (L3.rad c 0 hu)⟩ (by simp [rex]) ?_
  have e := euler h.1 x; have n := nsq x
  --> e : ∑ k, x.ofLp k * ev ((MvPolynomial.pderiv k) p) x = ↑l * ev p x
  --> n : ∑ k, x.ofLp k * x.ofLp k = ‖x‖ ^ 2  ⊢ (long)
  have i : ∑ k, x k * y k = (‖x‖^2+‖y‖^2-‖x-y‖^2)/2 := by rw [← inn, norm_sub_sq_real]; /-> ⊢ inner ℝ x y = (‖x‖ ^ 2 + ‖y‖ ^ 2 - (‖x‖ ^ 2 - 2 * inner ℝ x y + ‖y‖ ^ 2)) / 2 -/ ring
  rw [← norm_ne_zero_iff] at hx hu
  --> hx : ‖x‖ ≠ 0;  hu : ‖x - y‖ ≠ 0  ⊢ (long)
  simp only [sub_zero, Fin.sum_univ_three, show rex c 0 ‖x-y‖ = ‖x-y‖^c by simp [rex], PiLp.sub_apply] at e n i ⊢
  --> e : x.ofLp 0 * ev ((MvPolynomial.pderiv 0) p) x + x.ofLp 1 * ev ((MvPolynomial.pderiv 1) p) x + x.ofLp 2 * ev ((MvPolynomial.pderiv 2) p) x = ↑l * ev p x
  --> n : x.ofLp 0 * x.ofLp 0 + x.ofLp 1 * x.ofLp 1 + x.ofLp 2 * x.ofLp 2 = ‖x‖ ^ 2
  --> i : x.ofLp 0 * y.ofLp 0 + x.ofLp 1 * y.ofLp 1 + x.ofLp 2 * y.ofLp 2 = (‖x‖ ^ 2 + ‖y‖ ^ 2 - ‖x - y‖ ^ 2) / 2
  --> ⊢ (long)
  generalize ‖x-y‖^c = U; generalize rex a 28 ‖x‖ = R; generalize ‖x-y‖ = u at *; generalize ‖x‖ = r at *
  --> U R u : ℝ;  hu : u ≠ 0;  r : ℝ;  hx : r ≠ 0
  --> n : x.ofLp 0 * x.ofLp 0 + x.ofLp 1 * x.ofLp 1 + x.ofLp 2 * x.ofLp 2 = r ^ 2
  --> i : x.ofLp 0 * y.ofLp 0 + x.ofLp 1 * y.ofLp 1 + x.ofLp 2 * y.ofLp 2 = (r ^ 2 + ‖y‖ ^ 2 - u ^ 2) / 2
  --> ⊢ (long)
  linear_combination (norm := skip) (2*R*U*((a/r-28)/r + c/u^2)) * e + 2*R*U*ev p x*(a/r-28)/r*c/u^2 * (n - i)
  field_simp; ring
lemma ev_smul {p : MP} {n} (h : p.IsHomogeneous n) (r : ℝ) (x : Space) : ev p (r • x) = r^n * ev p x := by
  simp only [ev, MvPolynomial.eval_eq, mul_sum]; refine sum_congr rfl fun d hd => ?_
  simp only [PiLp.smul_apply, smul_eq_mul, mul_pow, prod_mul_distrib, prod_pow_eq_pow_sum, ← h.degree_eq_sum_deg_support hd]; ring
@[fun_prop] lemma ev_temp (p : MP) : Tempered (ev p) := by
  change Tempered fun x => ev p x
  induction p using MvPolynomial.induction_on with
  --> a : ℝ  ⊢ Tempered fun x => ev (MvPolynomial.C a) x
  | C a => simp only [ev_C]; /-> ⊢ Tempered fun x => a -/ fun_prop
  --> p q : MvPolynomial (Fin 3) ℝ;  a : Tempered fun x => ev p x;  b : Tempered fun x => ev q x
  --> ⊢ Tempered fun x => ev (p + q) x
  | add p q a b => simp only [ev_add]; /-> ⊢ Tempered fun x => ev p x + ev q x -/ exact a.add b
  --> p : MvPolynomial (Fin 3) ℝ;  k : Fin 3;  a : Tempered fun x => ev p x
  --> ⊢ Tempered fun x => ev (p * MvPolynomial.X k) x
  | mul_X p k a => simp only [ev_mul, ev_X]; /-> ⊢ Tempered fun x => ev p x * x.ofLp k -/ exact a.mul (by fun_prop)
end G
end
end

-- Module B1
section
noncomputable section
namespace G
open MeasureTheory QM Finset Real Filter Topology
open Numerics hiding sq
abbrev L2 {X} [MeasureSpace X] (f : X → ℝ) := MemLp f 2 volume
lemma L2i {X} [MeasureSpace X] {f g : X → ℝ} (a : L2 f) (b : L2 g) : Integrable fun x => f x * g x := a.integrable_mul b
lemma L2h {X} [MeasureSpace X] {f g : X → ℝ} (a : L2 f) (b : L2 g) : HI volume (fun x => f x * g x) (∫ x, f x * g x) := ⟨L2i a b, rfl⟩
lemma L2m {X} [MeasureSpace X] {f : X → ℝ} (a : Measurable f) (b : Integrable fun x => f x * f x) : L2 f := (memLp_two_iff_integrable_sq a.aestronglyMeasurable).2 (by simpa only [sq])
lemma L2t {f : Space → ℝ} (h : Trial f) : L2 f := L2m h.measurable (by fun_prop)
lemma L2w {f : Space → ℝ} (h : L2 f) : Weight f := Weight.mono ((Weight.of_integrable (L2i h h)).add (Weight.const 1)) h.1 fun x => abs_le.2 ⟨by nlinarith, by nlinarith⟩
lemma ae1 : ∀ᵐ x : Space, x ≠ 0 := by simp [ae_iff]
lemma outer' {J : ℝ → ℝ} {c} (h : HI (volume.restrict (Set.Ioi 0)) (fun r => r^2 * J r) c) (A : Space → ℝ) (hc : Continuous A) : HI volume (fun y : Space => J ‖y‖ * A (dir y)) (c * ∫ w, A w ∂solidAngle) := by
  have I : Integrable fun y : Space => J ‖y‖ := (integrable_fun_norm_addHaar volume).2 (by simpa [IntegrableOn] using h.1)
  have i := int_dir I (fun v _ => A v) (fun x => x) (fun x => x)
  --> i : Integrable (fun x => J ‖x‖ * A (dir x)) volume
  refine ⟨i, ?_⟩
  --> ⊢ ∫ (x : Space), (fun y => J ‖y‖ * A (dir y)) x = c * ∫ (w : Space), A w ∂solidAngle
  rw [← h.2, integral_radius_solidAngle i, ← integral_mul_const]; refine setIntegral_congr_fun measurableSet_Ioi fun r hr => ?_
  --> r : ℝ;  hr : r ∈ Set.Ioi 0
  --> ⊢ r ^ 2 * ∫ (ω : Space), J ‖r • ω‖ * A (dir (r • ω)) ∂solidAngle = r ^ 2 * J r * ∫ (w : Space), A w ∂solidAngle
  simp only [mul_assoc]; rw [← integral_const_mul (J r)]; congr 1; exact solidAngle_congr fun w hw => by simp only [dir_smul hr hw]
def rm (i : ℕ) (x : Space) : ℝ := ‖x‖^i / ‖x‖ * exp (-(28*‖x‖))
@[fun_prop] lemma rm_meas (i) : Measurable (rm i) := by unfold rm; /-> ⊢ Measurable fun x => ‖x‖ ^ i / ‖x‖ * rexp (-(28 * ‖x‖)) -/ fun_prop
lemma e56 (r : ℝ) : exp (-(56*r)) = exp (-(28*r)) * exp (-(28*r)) := by rw [← exp_add]; congr 1; ring
def mo (a i : ℕ) (x : Space) := rm i x * Y a (dir x)
def og (a : ℕ) (c : ℕ → ℝ) (x : Space) := ∑ i ∈ range 23, c i * mo a i x
def oT (a : ℕ) (c : ℕ → ℝ) (x : Space) := ∑ i ∈ range 23, c i * (Y a x * rex (i-1-dg a) 28 ‖x‖)
def rG (c d : ℕ → ℝ) := ∑ i ∈ range 23, ∑ j ∈ range 23, c i * d j * gam (i+j)
@[fun_prop] lemma mt_trial (a n) : Trial fun x => Y a x * rex n 28 ‖x‖ := by
  have : Trial fun x : Space => exp (-(28*‖x‖)) := by simpa using Trial.exponential (A := fun x : Space => x) (a := 28) (by fun_prop) (by norm_num)
  exact Trial.tempered_mul (Trial.tempered_mul this (by fun_prop)) (ev_temp _)
@[fun_prop] lemma ot_trial (a c) : Trial (oT a c) := Trial.sum _ fun i _ => (mt_trial _ _).const_mul _
lemma sdir (x : Space) : ‖x‖ • dir x = x := by by_cases h : x = 0 <;> simp [dir, h]
lemma sum4 (a b c d : ℕ) (f : ℕ → ℕ → ℕ → ℕ → ℝ) : ∑ i ∈ range a, ∑ j ∈ range b, ∑ k ∈ range c, ∑ l ∈ range d, f i j k l = ∑ k ∈ range c, ∑ l ∈ range d, ∑ i ∈ range a, ∑ j ∈ range b, f i j k l := by
  rw [sum_comm_cycle]; exact rc fun _ _ => sum_comm_cycle
lemma rG_sum (n m) (z w : ℕ → ℝ) (A B : ℕ → ℕ → ℝ) : rG (fun i => ∑ v ∈ range n, z v * A v i) (fun i => ∑ v ∈ range m, w v * B v i) = ∑ u ∈ range n, ∑ v ∈ range m, z u * w v * rG (A u) (B v) := by
  simp only [rG, sum_mul_sum]; simp only [sum_mul, mul_sum]; rw [sum4]; /-> ⊢ ∑ k ∈ range n, ∑ l ∈ range m, ∑ i ∈ range 23, ∑ j ∈ range 23, z k * A k i * (w l * B l j) * gam (i + j) = ∑ x ∈ range n, ∑ x_1 ∈ range m, ∑ x_2 ∈ range 23, ∑ i ∈ range 23, z x * w x_1 * (A x x_2 * B x_1 i * gam (x_2 + i)) -/ exact rc fun _ _ => rc fun _ _ => rc fun _ _ => rc fun _ _ => by ring
lemma rG_comm (c d) : rG c d = rG d c := by unfold rG; rw [sum_comm]; /-> ⊢ ∑ y ∈ range 23, ∑ x ∈ range 23, c x * d y * gam (x + y) = ∑ i ∈ range 23, ∑ j ∈ range 23, d i * c j * gam (i + j) -/ exact rc fun _ _ => rc fun _ _ => by rw [add_comm]; /-> x✝³ : ℕ;  x✝² : x✝³ < 23;  x✝¹ : ℕ;  x✝ : x✝¹ < 23  ⊢ c x✝¹ * d x✝³ * gam (x✝³ + x✝¹) = d x✝³ * c x✝¹ * gam (x✝³ + x✝¹) -/ ring
def vz (z : ℝ) (x : Space) := -z / ‖x‖
@[fun_prop] lemma vz_w (z) : Weight (vz z) := by unfold vz; fun_prop
def hC (z l : ℕ) (c : ℕ → ℝ) (j : ℕ) := ∑ i ∈ range 23, c i * hm z l i j
def orb (y p : ℕ) := oT (oa p) (RO y (orr p))
@[fun_prop] lemma orb_trial (y p) : Trial (orb y p) := ot_trial _ _
lemma RC0 {y l n i} (h : i ≤ l) : RC y l n i = 0 := by simp [RC, pre, h]
section
variable (hA : NAng.Facts)
include hA
lemma Y_dir {a} (ha : a < 256) (x : Space) : Y a x = ‖x‖^dg a * Y a (dir x) := by unfold Y; /-> ⊢ ev (YP a) x = ‖x‖ ^ dg a * ev (YP a) (dir x) -/ rw [← ev_smul (YP_harm hA ha).1, sdir]
lemma hmo {a b} (ha : a < 64) (hb : b < 64) (i j) : HI volume (fun x => mo a i x * mo b j x) (gam (i+j) * if a = b then 1 else 0) := by
  refine (outer' (J := fun r => r^(i+j)/r^2 * exp (-(56*r))) ((hgam (i+j)).ae ?_ rfl) (fun w => Y a w * Y b w) (by fun_prop)).cg (fun x => by simp only [mo, rm, e56]; ring) (by rw [Y_on hA (by omega) (by omega)])
  --> ⊢ ∀ᵐ (x : ℝ) ∂volume.restrict (Set.Ioi 0), x ^ (i + j) * rexp (-(56 * x)) = x ^ 2 * (x ^ (i + j) / x ^ 2 * rexp (-(56 * x)))
  filter_upwards [ae_restrict_mem measurableSet_Ioi] with r (h : 0 < r); /-> r : ℝ;  h : 0 < r  ⊢ r ^ (i + j) * rexp (-(56 * r)) = r ^ 2 * (r ^ (i + j) / r ^ 2 * rexp (-(56 * r))) -/ field_simp
lemma mo2 {a} (ha : a < 64) (i) : L2 (mo a i) := L2m (by unfold mo; fun_prop) (hmo hA ha ha i i).1
lemma og2 {a} (ha : a < 64) (c) : L2 (og a c) := memLp_finsetSum _ fun i _ => (mo2 hA ha i).const_mul _
lemma hog {a b} (ha : a < 64) (hb : b < 64) (c d) : HI volume (fun x => og a c x * og b d x) (if a = b then rG c d else 0) := by
  refine (HI.sum (n := 23) fun i _ => HI.sum (n := 23) fun j _ => (hmo hA ha hb i j).mul (c i * d j)).cg (fun x => ?_) (by split_ifs <;> simp [rG])
  --> x : Space
  --> ⊢ ∑ i ∈ range 23, ∑ i_1 ∈ range 23, c i * d i_1 * (mo a i x * mo b i_1 x) = og a c x * og b d x
  simp only [og, sum_mul_sum]; /-> ⊢ … = ∑ i ∈ range 23, ∑ j ∈ range 23, c i * mo a i x * (d j * mo b j x) -/ exact rc fun _ _ => rc fun _ _ => by ring
lemma ot_eq {a} {c : ℕ → ℝ} (ha : a < 64) (hc : ∀ i ≤ dg a, c i = 0) {x} (hx : x ≠ 0) : oT a c x = og a c x := rc fun i _ => by
  --> ⊢ c i * (Y a x * rex (i - 1 - dg a) 28 ‖x‖) = c i * mo a i x
  by_cases h : i ≤ dg a; /-> h : i ≤ dg a -/ simp [hc i h]
  --> h : ¬i ≤ dg a
  obtain ⟨n,rfl⟩ : ∃ n, i = n + dg a + 1 := ⟨i-1-dg a, by omega⟩
  --> ⊢ c (n + dg a + 1) * (Y a x * rex (n + dg a + 1 - 1 - dg a) 28 ‖x‖) = c (n + dg a + 1) * mo a (n + dg a + 1) x
  rw [← norm_ne_zero_iff] at hx
  --> hx : ‖x‖ ≠ 0
  simp only [Nat.add_sub_cancel, mo, rm, rex, Y_dir hA (show a < 256 by omega) x]; field_simp; /-> ⊢ c (n + dg a + 1) * ‖x‖ ^ dg a * Y a (dir x) * ‖x‖ ^ n * ‖x‖ = c (n + dg a + 1) * Y a (dir x) * ‖x‖ ^ (n + dg a + 1) -/ ring
lemma ot_green (z : ℕ) {a} {c : ℕ → ℝ} (ha : a < 64) (hc : ∀ i ≤ dg a, c i = 0) {g} (hg : Trial g) : form₁ (vz z) (oT a c) g = ∫ x, og a (hC z (dg a) c) x * g x := by
  have s (x : Space) (hx : x ≠ 0) : ContDiffAt ℝ 2 (oT a c) x := by
    have n : ContDiffAt ℝ 2 (fun x : Space => ‖x‖) x := contDiffAt_norm ℝ hx
    have y : ContDiffAt ℝ 2 (Y a) x := by unfold Y; /-> ⊢ ContDiffAt ℝ 2 (fun w => ev (YP a) w) x -/ fun_prop
    exact ContDiffAt.sum fun i _ => contDiffAt_const.mul (y.mul ((n.pow _).mul (contDiffAt_const.mul n).neg.exp))
  refine green₁ [0] (vz_w _) (ot_trial _ _) hg (L2w (og2 hA ha _)) (fun x hx => s x (by simpa using hx)) fun x hx => ?_
  --> x : Space;  hx : x ∉ [0]  ⊢ -lap (oT a c) x / 2 + vz (↑z) x * oT a c x = og a (hC z (dg a) c) x
  replace hx : x ≠ 0 := by simpa using hx
  have : LL (oT a c) x (∑ i ∈ range 23, 2 * (vz z x * (c i * mo a i x) - c i * ∑ j ∈ range 23, hm z (dg a) i j * mo a j x)) := by
    refine LL.sum fun i hi => ((LL.main (YP_harm hA (show a < 256 by omega)) (i-1-dg a) 0 (y := 0) hx (by simpa)).mul (c i)).cg (by simp [Y]) ?_
    --> i : ℕ;  hi : i < 23
    --> ⊢ c i * (rex (i - 1 - dg a) 28 ‖x‖ * ‖x - 0‖ ^ 0 * (ev (YP a) x * (↑(i - 1 - dg a) * (↑(i - 1 - dg a) + 1 + 2 * ↑(dg a)) / ‖x‖ ^ 2 - 56 * (↑(i - 1 - dg a) + 1 + ↑(dg a)) / ‖x‖ + 784 + ↑0 * (↑0 + 1 + 2 * ↑(dg a)) / ‖x - 0‖ ^ 2 + (↑(i - 1 - dg a) / ‖x‖ - 28) * ↑0 / (‖x‖ * ‖x - 0‖ ^ 2) * (‖x‖ ^ 2 + ‖x - 0‖ ^ 2 - ‖0‖ ^ 2)) - 2 * ↑0 / ‖x - 0‖ ^ 2 * ∑ k, WithLp.ofLp 0 k * ev ((MvPolynomial.pderiv k) (YP a)) x)) = …
    by_cases h : i ≤ dg a; simp [hc i h]
    --> h : ¬i ≤ dg a
    simp only [hm, add_mul, ite_mul, zero_mul, sum_add_distrib, sum_ite_eq', mem_range, hi, show i-1<23 by omega, show i-2<23 by omega, if_true]
    --> ⊢ c i * (… * (… - 2 * ↑0 / ‖x - 0‖ ^ 2 * ∑ x_1, WithLp.ofLp 0 x_1 * ev ((MvPolynomial.pderiv x_1) (YP a)) x)) = 2 * (vz (↑z) x * (c i * mo a i x) - c i * (-392 * mo a i x + (28 * ↑i - ↑z) * mo a (i - 1) x + -(↑i * (↑i - 1) - ↑(dg a * (dg a + 1))) / 2 * mo a (i - 2) x))
    obtain ⟨n,rfl⟩ : ∃ n, i = n + dg a + 1 := ⟨i-1-dg a, by omega⟩
    rw [← norm_ne_zero_iff] at hx
    --> hx : ‖x‖ ≠ 0  ⊢ (long)
    rw [← Y, Y_dir hA (show a < 256 by omega) x]; simp only [Nat.add_sub_cancel, mo, rm, rex, vz]
    by_cases k : n + dg a = 0
    --> k : n + dg a = 0  ⊢ (long)
    · rw [show n = 0 by omega, show dg a = 0 by omega]; norm_num; field_simp; /-> ⊢ c 1 * Y a (dir x) * (-56 + ‖x‖ * 784) = c 1 * Y a (dir x) * 2 * (-↑z - (-(‖x‖ * 392) + (28 - ↑z))) -/ ring
    --> k : ¬n + dg a = 0  ⊢ (long)
    · rw [pow_sub₀ _ hx (show 2 ≤ n + dg a + 1 by omega)]; push_cast; field_simp; ring
  obtain ⟨b,d,h,e⟩ := this
  --> b d : Fin 3 → ℝ;  h : ∀ (k : Fin 3), J2 (fun t => oT a c (x + t • unit k)) (b k) (d k)
  --> e : ∑ k, d k = ∑ i ∈ range 23, 2 * (vz (↑z) x * (c i * mo a i x) - c i * ∑ j ∈ range 23, hm z (dg a) i j * mo a j x)
  rw [lap, sum_congr rfl fun k _ => (h k).pd2 (s x hx), e, ot_eq hA ha hc hx]
  --> ⊢ (-∑ i ∈ range 23, 2 * (vz (↑z) x * (c i * mo a i x) - c i * ∑ j ∈ range 23, hm z (dg a) i j * mo a j x)) / 2 + vz (↑z) x * og a c x = og a (hC z (dg a) c) x
  simp only [← mul_sum, sum_sub_distrib, og, hC, sum_mul]; rw [sum_comm]; simp only [mul_assoc, ← mul_sum]; /-> ⊢ -(2 * (vz (↑z) x * ∑ i ∈ range 23, c i * mo a i x - ∑ x_1 ∈ range 23, c x_1 * ∑ j ∈ range 23, hm z (dg a) x_1 j * mo a j x)) / 2 + vz (↑z) x * ∑ i ∈ range 23, c i * mo a i x = ∑ x_1 ∈ range 23, c x_1 * ∑ i ∈ range 23, hm z (dg a) x_1 i * mo a i x -/ ring
variable (hO : NOrb.Facts)
include hO
lemma oa_lt {p} (h : p < M) : oa p < 64 := (hO.2.1 p h).1
lemma RO0 {y p} (h : p < M) : ∀ i ≤ dg (oa p), RO y (orr p) i = 0 := fun i hi => RC0 (by rwa [(hO.2.1 p h).2.1])
lemma orb_eq {y p x} (h : p < M) (hx : x ≠ 0) : orb y p x = og (oa p) (RO y (orr p)) x := ot_eq hA (oa_lt hA hO h) (RO0 hA hO h) hx
lemma sum_orb (f : ℕ → ℝ) : ∑ p ∈ range M, f p = ∑ a ∈ range 64, ∑ n ∈ range (na a), f (pix a n) := by
  rw [sum_sigma']; have a := hO.2.1; have b := hO.2.2.1
  --> a : ∀ p < M, oa p < 64 ∧ rl (orr p) = dg (oa p) ∧ rn (orr p) < na (oa p) ∧ pix (oa p) (rn (orr p)) = p ∧ (p < MT ∧ oa p < NT ∨ MT ≤ p ∧ NT ≤ oa p)
  --> b : ∀ a < 64, ∀ n < na a, pix a n < M ∧ oa (pix a n) = a ∧ rn (orr (pix a n)) = n
  --> ⊢ ∑ p ∈ range M, f p = ∑ x ∈ (range 64).sigma fun a => range (na a), f (pix x.fst x.snd)
  refine sum_nbij' (fun p => ⟨oa p, rn (orr p)⟩) (fun z => pix z.1 z.2) ?_ ?_ ?_ ?_ ?_ <;> simp only [mem_sigma, mem_range]
  --> ⊢ ∀ a < M, oa a < 64 ∧ rn (orr a) < na (oa a)
  · exact fun p h => ⟨(a p h).1, (a p h).2.2.1⟩
  --> ⊢ ∀ (a : (_ : ℕ) × ℕ), a.fst < 64 ∧ a.snd < na a.fst → pix a.fst a.snd < M
  · exact fun p h => (b _ h.1 _ h.2).1
  --> ⊢ ∀ a < M, pix (oa a) (rn (orr a)) = a
  · exact fun p h => (a p h).2.2.2.1
  --> ⊢ ∀ (a : (_ : ℕ) × ℕ), a.fst < 64 ∧ a.snd < na a.fst → ⟨oa (pix a.fst a.snd), rn (orr (pix a.fst a.snd))⟩ = a
  · intro p h; /-> p : (_ : ℕ) × ℕ;  h : p.fst < 64 ∧ p.snd < na p.fst  ⊢ ⟨oa (pix p.fst p.snd), rn (orr (pix p.fst p.snd))⟩ = p -/ rw [(b _ h.1 _ h.2).2.1, (b _ h.1 _ h.2).2.2]
  --> ⊢ ∀ a < M, f a = f (pix (oa a) (rn (orr a)))
  · intro p h; /-> p : ℕ;  h : p < M  ⊢ f p = f (pix (oa p) (rn (orr p))) -/ rw [(a p h).2.2.2.1]
lemma pix_eq {a n} (ha : a < 64) (hn : n < na a) : pix a n < M ∧ oa (pix a n) = a ∧ rn (orr (pix a n)) = n ∧ rl (orr (pix a n)) = dg a := by
  obtain ⟨a,b,c⟩ := hO.2.2.1 a ha n hn; /-> ha : a✝ < 64;  hn : n < na a✝;  a : pix a✝ n < M;  b : oa (pix a✝ n) = a✝;  c : rn (orr (pix a✝ n)) = n  ⊢ pix a✝ n < M ∧ oa (pix a✝ n) = a✝ ∧ rn (orr (pix a✝ n)) = n ∧ rl (orr (pix a✝ n)) = dg a✝ -/ exact ⟨a,b,c, by rw [(hO.2.1 _ a).2.1, b]⟩
lemma RC_on {y l n m} (hy : y < 3) (hl : l < 8) (hn : n < nr l) (hm : m < nr l) : rG (RC y l n) (RC y l m) = if n = m then 1 else 0 := by
  obtain ⟨b,P⟩ := hO.2.2.2.2.1 l hl y hy
  --> b : nr l ≤ 16;  P : ∀ k < 17, ∀ n < nr l, 0 < GN k y l n n
  have S (k n m) : GN k y l n m = GN k y l m n := by unfold GN; rw [sum_comm]; /-> ⊢ ∑ y_1 ∈ range 16, ∑ x ∈ range 16, GS k y l n x * GS k y l m y_1 * preG y l x y_1 = ∑ i ∈ range 16, ∑ j ∈ range 16, GS k y l m i * GS k y l n j * preG y l i j -/ exact rc fun i _ => rc fun j _ => by rw [show preG y l j i = preG y l i j from rG_comm _ _]; /-> i : ℕ;  x✝¹ : i < 16;  j : ℕ;  x✝ : j < 16  ⊢ GS k y l n j * GS k y l m i * preG y l i j = GS k y l m i * GS k y l n j * preG y l i j -/ ring
  have Z (k) : k < 17 → ∀ m < k, ∀ n, m < n → n < nr l → GN k y l n m = 0 := by
    induction k with
    --> ⊢ 0 < 17 → ∀ m < 0, ∀ (n : ℕ), m < n → n < nr l → GN 0 y l n m = 0
    | zero => simp
    | succ k ih =>
      --> ih : k < 17 → ∀ m < k, ∀ (n : ℕ), m < n → n < nr l → GN k y l n m = 0
      --> ⊢ k + 1 < 17 → ∀ m < k + 1, ∀ (n : ℕ), m < n → n < nr l → GN (k + 1) y l n m = 0
      intro hk m hm n mn hn; specialize ih (by omega)
      --> hn✝ : n✝ < nr l;  hm✝ : m✝ < nr l;  ih : ∀ m < k, ∀ (n : ℕ), m < n → n < nr l → GN k y l n m = 0
      --> hk : k + 1 < 17;  hm : m < k + 1;  mn : m < n
      have u (n i) (h : n < k+1) : GS (k+1) y l n i = GS k y l n i := by rw [GS]; /-> ⊢ (if k + 1 = 0 then ↑(if n = i then 1 else 0) else if n < k + 1 ∨ nr l ≤ n then GS (k + 1 - 1) y l n i else GS (k + 1 - 1) y l n i - ((∑ i ∈ range 16, ∑ j ∈ range 16, GS (k + 1 - 1) y l n i * GS (k + 1 - 1) y l (k + 1 - 1) j * preG y l i j) / ∑ i ∈ range 16, ∑ j ∈ range 16, GS (k + 1 - 1) y l (k + 1 - 1) i * GS (k + 1 - 1) y l (k + 1 - 1) j * preG y l i j) * GS (k + 1 - 1) y l (k + 1 - 1) i) = GS k y l n i -/ simp [h]
      by_cases h : n < k+1
      --> h : n < k + 1
      · rw [← ih m (by omega) n mn hn]; /-> ⊢ GN (k + 1) y l n m = GN k y l n m -/ simp only [GN, u _ _ h, u _ _ hm]
      --> h : ¬n < k + 1
      have v (i) : GS (k+1) y l n i = GS k y l n i - GN k y l n k / GN k y l k k * GS k y l k i := by rw [GS, if_neg (by omega), if_neg (by omega)]; /-> ⊢ GS (k + 1 - 1) y l n i - ((∑ i ∈ range 16, ∑ j ∈ range 16, GS (k + 1 - 1) y l n i * GS (k + 1 - 1) y l (k + 1 - 1) j * preG y l i j) / ∑ i ∈ range 16, ∑ j ∈ range 16, GS (k + 1 - 1) y l (k + 1 - 1) i * GS (k + 1 - 1) y l (k + 1 - 1) j * preG y l i j) * GS (k + 1 - 1) y l (k + 1 - 1) i = … -/ rfl
      have : GN (k+1) y l n m = GN k y l n m - GN k y l n k / GN k y l k k * GN k y l k m := by
        rw [GN]; simp only [v, u _ _ hm]; generalize GN k y l n k / _ = t; /-> t : ℝ  ⊢ ∑ x ∈ range 16, ∑ x_1 ∈ range 16, (GS k y l n x - t * GS k y l k x) * GS k y l m x_1 * preG y l x x_1 = GN k y l n m - t * GN k y l k m -/ simp only [GN, sub_mul, sum_sub_distrib, mul_sum, mul_assoc]
      rw [this]; by_cases e : m = k
      --> e : m = k  ⊢ GN k y l n m - GN k y l n k / GN k y l k k * GN k y l k m = 0
      · subst e; rw [div_mul_cancel₀ _ (P m (by omega) m (by omega)).ne', sub_self]
      --> e : ¬m = k  ⊢ GN k y l n m - GN k y l n k / GN k y l k k * GN k y l k m = 0
      · rw [ih m (by omega) n mn hn, ih m (by omega) k (by omega) (by omega)]; /-> ⊢ 0 - GN k y l n k / GN k y l k k * 0 = 0 -/ simp
  have : rG (RC y l n) (RC y l m) = GN 16 y l n m / (√(GN 16 y l n n) * √(GN 16 y l m m)) := by
    rw [← show _ = GN 16 y l n m from rG_sum 16 16 _ _ (pre y l) (pre y l)]; unfold rG; rw [sum_div]; refine rc fun _ _ => ?_; rw [sum_div]; /-> x✝ : x✝¹ < 23  ⊢ ∑ j ∈ range 23, RC y l n x✝¹ * RC y l m j * gam (x✝¹ + j) = ∑ i ∈ range 23, (fun i => ∑ v ∈ range 16, GS 16 y l n v * pre y l v i) x✝¹ * (fun i => ∑ v ∈ range 16, GS 16 y l m v * pre y l v i) i * gam (x✝¹ + i) / … -/ exact rc fun _ _ => by unfold RC; /-> x✝² : x✝³ < 23  ⊢ (∑ m ∈ range 16, GS 16 y l n m * pre y l m x✝³) / √(GN 16 y l n n) * ((∑ m_1 ∈ range 16, GS 16 y l m m_1 * pre y l m_1 x✝¹) / √(GN 16 y l m m)) * gam (x✝³ + x✝¹) = … x✝³ * … x✝¹ * gam (x✝³ + x✝¹) / … -/ ring
  rw [this]; split_ifs with e
  --> e : n = m  ⊢ GN 16 y l n m / (√(GN 16 y l n n) * √(GN 16 y l m m)) = 1
  · subst e; have := P 16 (by omega) n hn; /-> hm : n < nr l;  this✝ : rG (RC y l n) (RC y l n) = GN 16 y l n n / (√(GN 16 y l n n) * √(GN 16 y l n n));  this : 0 < GN 16 y l n n  ⊢ GN 16 y l n n / (√(GN 16 y l n n) * √(GN 16 y l n n)) = 1 -/ rw [mul_self_sqrt this.le, div_self this.ne']
  --> e : ¬n = m  ⊢ GN 16 y l n m / (√(GN 16 y l n n) * √(GN 16 y l m m)) = 0
  · rcases Nat.lt_or_gt_of_ne e with e | e
    --> e : n < m
    · rw [S, Z 16 (by omega) n (by omega) m e hm, zero_div]
    --> e : n > m
    · rw [Z 16 (by omega) m (by omega) n e hn, zero_div]
lemma orb_og {y p a} (hp : p < M) (ha : a < 64) (c) : ∫ x, orb y p x * og a c x = if oa p = a then rG (RO y (orr p)) c else 0 :=
  ((hog hA (oa_lt hA hO hp) ha _ c).ae (ae1.mono fun x hx => by rw [orb_eq hA hO hp hx]) rfl).2
lemma orb_on {y p q} (hy : y < 3) (hp : p < M) (hq : q < M) : ∫ x, orb y p x * orb y q x = if p = q then 1 else 0 := by
  obtain ⟨a,b,c,d,-⟩ := hO.2.1 p hp; obtain ⟨a',b',c',d',-⟩ := hO.2.1 q hq
  --> a : oa p < 64;  b : rl (orr p) = dg (oa p);  c : rn (orr p) < na (oa p)
  --> d : pix (oa p) (rn (orr p)) = p;  a' : oa q < 64;  b' : rl (orr q) = dg (oa q)
  --> c' : rn (orr q) < na (oa q);  d' : pix (oa q) (rn (orr q)) = q
  refine (integral_congr_ae (ae1.mono fun x hx => by simp only [orb_eq hA hO hq hx])).trans ((orb_og hA hO (y := y) hp a' (RO y (orr q))).trans ?_)
  --> ⊢ (if oa p = oa q then rG (RO y (orr p)) (RO y (orr q)) else 0) = if p = q then 1 else 0
  by_cases e : oa p = oa q
  --> e : oa p = oa q
  · rw [if_pos e]; change rG (RC _ _ _) (RC _ _ _) = _; rw [e] at b c d
    --> b : rl (orr p) = dg (oa q);  c : rn (orr p) < na (oa q);  d : pix (oa q) (rn (orr p)) = p
    --> ⊢ rG (RC y (rl (orr p)) (rn (orr p))) (RC y (rl (orr q)) (rn (orr q))) = if p = q then 1 else 0
    rw [b, b', RC_on hA hO hy (dg_lt hA 8 a') c c']; /-> ⊢ (if rn (orr p) = rn (orr q) then 1 else 0) = if p = q then 1 else 0 -/ exact if_congr ⟨fun h => by rw [← d, h, d'], fun h => by rw [h]⟩ rfl rfl
  --> e : ¬oa p = oa q
  · rw [if_neg e, if_neg (by rintro rfl; /-> hq : p < M;  a' : oa p < 64;  b' : rl (orr p) = dg (oa p);  c' : rn (orr p) < na (oa p);  d' : pix (oa p) (rn (orr p)) = p;  e : ¬oa p = oa p  ⊢ False -/ exact e rfl)]
lemma orb_green (z : ℕ) {y p g} (hp : p < M) (hg : Trial g) : form₁ (vz z) g (orb y p) = ∫ x, g x * og (oa p) (HO y z (orr p)) x := by
  rw [form₁_comm, orb, ot_green hA z (oa_lt hA hO hp) (RO0 hA hO hp) hg, ← (hO.2.1 p hp).2.1]; simp only [mul_comm (g _)]; /-> ⊢ ∫ (x : Space), og (oa p) (hC z (rl (orr p)) (RO y (orr p))) x * g x = ∫ (x : Space), og (oa p) (HO y z (orr p)) x * g x -/ rfl
lemma orb_hz (z : ℕ) {y p q} (hp : p < M) (hq : q < M) : form₁ (vz z) (orb y p) (orb y q) = hz y z p q := by
  rw [orb_green hA hO z hq (orb_trial _ _), orb_og hA hO hp (oa_lt hA hO hq), hz, rd_eq]; /-> ⊢ (if oa p = oa q then rG (RO y (orr p)) (HO y z (orr q)) else 0) = if oa p = oa q then ∑ i ∈ range 23, ∑ j ∈ range 23, RO y (orr p) i * HO y z (orr q) j * gam (i + j) else 0 -/ rfl
end
def OT (c : ℕ → ℕ → ℝ) (x : Space) := ∑ a ∈ range 64, oT a (c a) x
def OG (c : ℕ → ℕ → ℝ) (x : Space) := ∑ a ∈ range 64, og a (c a) x
@[fun_prop] lemma OT_trial (c) : Trial (OT c) := by unfold OT; /-> ⊢ Trial fun x => ∑ a ∈ range 64, oT a (c a) x -/ fun_prop
def lc (A : ℕ → ℕ → ℕ → ℝ) (z : ℕ → ℕ → ℝ) (a i : ℕ) := ∑ v ∈ range (23+(3-dg a)), z a v * A (dg a) v i
def WL : (ℕ → ℕ → ℝ) →ₗ[ℝ] Space → ℝ where
  toFun z := OT (lc LW z)
  map_add' _ _ := by ext; /-> x✝ : Space  ⊢ OT (lc LW (x✝² + x✝¹)) x✝ = (OT (lc LW x✝²) + OT (lc LW x✝¹)) x✝ -/ simp only [OT, oT, lc, Pi.add_apply, add_mul, sum_add_distrib]
  map_smul' _ _ := by ext; /-> x✝ : Space  ⊢ OT (lc LW (x✝² • x✝¹)) x✝ = ((RingHom.id ℝ) x✝² • OT (lc LW x✝¹)) x✝ -/ simp only [OT, oT, lc, Pi.smul_apply, smul_eq_mul, mul_assoc, ← mul_sum, RingHom.id_apply]
def QL (f g : Space → ℝ) := form₁ (vz 31) f g + 961/32 * ∫ x, f x * g x
lemma QL_sub {f g} (a : Trial f) (b : Trial g) : QL (f-g) (f-g) = QL f f - 2 * QL g f + QL g g := by
  have e := form₁_sum_sum (vz_w 31) univ univ ![1,-1] ![1,-1] (u := ![f,g]) (w := ![f,g]) (by simp [Fin.forall_fin_two, a, b]) (by simp [Fin.forall_fin_two, a, b])
  --> e : (form₁ (vz 31) (fun x => ∑ i, ![1, -1] i * ![f, g] i x) fun x => ∑ j, ![1, -1] j * ![f, g] j x) = ∑ i, ∑ j, ![1, -1] i * form₁ (vz 31) (![f, g] i) (![f, g] j) * ![1, -1] j
  have k := ((((L2h (L2t a) (L2t a)).sub ((L2h (L2t b) (L2t a)).mul 2)).add (L2h (L2t b) (L2t b))).cg (g := fun x => (f-g) x * (f-g) x) (fun x => by simp; ring) rfl).2
  --> k : ∫ (x : Space), (fun x => (f - g) x * (f - g) x) x = ((∫ (x : Space), f x * f x) - 2 * ∫ (x : Space), g x * f x) + ∫ (x : Space), g x * g x
  simp [← sub_eq_add_neg] at e; unfold QL; rw [k]; erw [e]; rw [show form₁ (vz 31) f g = _ from form₁_comm]; ring
lemma QL_idx : IndexLE Trial (fun f => QL f f) 14 := by
  have T {q} (h : q ∈ hydrogenShells 3) := trial_hydrogenState (Z := 31) (by norm_num) h
  --> T : ∀ {q : ℕ × ℤ × ℕ}, q ∈ hydrogenShells 3 → Trial (hydrogenState 31 q)
  refine IndexLE.of_conditions isSubspace_trial (hydrogenShells 3) (fun q f => ∫ x, hydrogenState 31 q x * f x) (fun q hq t f g a b => ?_) (by decide) fun f hf h => ?_
  --> q : ℕ × ℤ × ℕ;  hq : q ∈ hydrogenShells 3;  t : ℝ;  f g : Space → ℝ;  a : Trial f;  b : Trial g
  --> ⊢ (fun f => ∫ (x : Space), hydrogenState 31 q x * f x) (t • f + g) = t * (fun f => ∫ (x : Space), hydrogenState 31 q x * f x) f + (fun f => ∫ (x : Space), hydrogenState 31 q x * f x) g
  · exact ((((L2h (L2t (T hq)) (L2t a)).mul t).add (L2h (L2t (T hq)) (L2t b))).cg (fun x => by simp; ring) rfl).2
  --> f : Space → ℝ;  hf : Trial f
  --> h : ∀ a ∈ hydrogenShells 3, ∫ (x : Space), hydrogenState 31 a x * f x = 0  ⊢ 0 ≤ QL f f
  have := hf.le_form₁ (vz_w 31) (s := hydrogenShells 3) (u := hydrogenState 31) (e := bohrLevel 31 3) (c := fun q => bohrLevel 31 3 - bohrLevel 31 (q.2.2+q.1)) (fun q h => (T h).weight) fun g hg => by
    --> g : Space → ℝ;  hg : Test g
    --> ⊢ (bohrLevel 31 3 * ∫ (x : Space), g x ^ 2) - ∑ a ∈ hydrogenShells 3, (bohrLevel 31 3 - bohrLevel 31 (a.2.2 + a.1)) * (∫ (x : Space), hydrogenState 31 a x * g x) ^ 2 ≤ form₁ (vz 31) g g
    unfold vz; /-> ⊢ … ≤ form₁ (fun x => -31 / ‖x‖) g g -/ simpa only [sub_zero] using hydrogen_shells (Z := 31) (by norm_num) 0 3 hg
  --> this : (bohrLevel 31 3 * ∫ (x : Space), f x ^ 2) - ∑ a ∈ hydrogenShells 3, (bohrLevel 31 3 - bohrLevel 31 (a.2.2 + a.1)) * (∫ (x : Space), hydrogenState 31 a x * f x) ^ 2 ≤ form₁ (vz 31) f f
  rw [sum_eq_zero fun q hq => by rw [h q hq]; simp] at this
  --> this : (bohrLevel 31 3 * ∫ (x : Space), f x ^ 2) - 0 ≤ form₁ (vz 31) f f
  simp only [bohrLevel, sq] at this; norm_num at this; unfold QL; /-> this : -(961 / 32 * ∫ (x : Space), f x * f x) ≤ form₁ (vz 31) f f  ⊢ 0 ≤ form₁ (vz 31) f f + 961 / 32 * ∫ (x : Space), f x * f x -/ linarith
lemma LM_sum (y a) (z : ℕ → ℕ → ℝ) : ∑ v ∈ range (23+(3-dg a)), ∑ w ∈ range (23+(3-dg a)), z a v * LM y (dg a) v w * z a w =
    2 * ∑ i ∈ range 23, lc LQ z a i * z a i + 31/16 * ∑ i ∈ range 23, lc (fun _ => LB) z a i * z a i - rG (lc LW z a) (lc LQ z a) - 31/32 * rG (lc (fun _ => LB) z a) (lc (fun _ => LB) z a) - ∑ n ∈ range (na a), (lamd y (dg a) n + 31) * (∑ i ∈ range 23, RC y (dg a) n i * z a i)^2 := by
  unfold lc na; simp only [rG_sum, LM, mul_sub, sub_mul, sum_sub_distrib]; generalize dg a = l
  --> l : ℕ  ⊢ (long)
  have E (f : ℕ → ℝ) : ∑ i ∈ range 23, f i = ∑ i ∈ range (23+(3-l)), if i < 23 then f i else 0 := by
    rw [← sum_ext (Nat.le_add_right 23 _) fun i h _ => if_neg (by omega)]; /-> ⊢ ∑ i ∈ range 23, f i = ∑ i ∈ range 23, if i < 23 then f i else 0 -/ exact rc fun i h => (if_pos h).symm
  refine congrArg₂ _ (congrArg₂ _ (congrArg₂ _ ?_ ?_) ?_) ?_
  --> ⊢ ∑ x ∈ range (23 + (3 - l)), ∑ x_1 ∈ range (23 + (3 - l)), (z a x * if x_1 < 23 then 2 * LQ l x x_1 + 31 / 16 * LB x x_1 else 0) * z a x_1 = 2 * ∑ i ∈ range 23, (∑ v ∈ range (23 + (3 - l)), z a v * LQ l v i) * z a i + 31 / 16 * ∑ x ∈ range 23, (∑ x_1 ∈ range (23 + (3 - l)), z a x_1 * LB x_1 x) * z a x
  · rw [sum_comm, mul_sum, mul_sum, ← sum_add_distrib, E]; refine rc fun w _ => ?_
    --> w : ℕ;  x✝ : w < 23 + (3 - l)
    --> ⊢ ∑ x ∈ range (23 + (3 - l)), (z a x * if w < 23 then 2 * LQ l x w + 31 / 16 * LB x w else 0) * z a w = if w < 23 then 2 * ((∑ v ∈ range (23 + (3 - l)), z a v * LQ l v w) * z a w) + 31 / 16 * ((∑ x ∈ range (23 + (3 - l)), z a x * LB x w) * z a w) else 0
    split_ifs; swap; simp; simp only [sum_mul, mul_sum, ← sum_add_distrib]; /-> h✝ : w < 23  ⊢ ∑ x ∈ range (23 + (3 - l)), z a x * (2 * LQ l x w + 31 / 16 * LB x w) * z a w = ∑ x ∈ range (23 + (3 - l)), (2 * (z a x * LQ l x w * z a w) + 31 / 16 * (z a x * LB x w * z a w)) -/ exact rc fun _ _ => by ring
  --> ⊢ ∑ x ∈ range (23 + (3 - l)), ∑ x_1 ∈ range (23 + (3 - l)), z a x * LG l x x_1 * z a x_1 = ∑ u ∈ range (23 + (3 - l)), ∑ v ∈ range (23 + (3 - l)), z a u * z a v * rG (LW l u) (LQ l v)
  · exact rc fun _ _ => rc fun _ _ => by unfold LG rG; /-> x✝² : x✝³ < 23 + (3 - l);  x✝ : x✝¹ < 23 + (3 - l)  ⊢ (z a x✝³ * ∑ i ∈ range 23, ∑ j ∈ range 23, LW l x✝³ i * LQ l x✝¹ j * gam (i + j)) * z a x✝¹ = z a x✝³ * z a x✝¹ * ∑ i ∈ range 23, ∑ j ∈ range 23, LW l x✝³ i * LQ l x✝¹ j * gam (i + j) -/ ring
  --> ⊢ ∑ x ∈ range (23 + (3 - l)), ∑ x_1 ∈ range (23 + (3 - l)), z a x * (31 / 32 * ∑ i ∈ range 23, ∑ j ∈ range 23, LB x i * LB x_1 j * gam (i + j)) * z a x_1 = 31 / 32 * ∑ u ∈ range (23 + (3 - l)), ∑ v ∈ range (23 + (3 - l)), z a u * z a v * rG (LB u) (LB v)
  · rw [mul_sum]; refine rc fun _ _ => ?_; rw [mul_sum]; /-> x✝ : x✝¹ < 23 + (3 - l)  ⊢ ∑ x ∈ range (23 + (3 - l)), z a x✝¹ * (31 / 32 * ∑ i ∈ range 23, ∑ j ∈ range 23, LB x✝¹ i * LB x j * gam (i + j)) * z a x = ∑ i ∈ range (23 + (3 - l)), 31 / 32 * (z a x✝¹ * z a i * rG (LB x✝¹) (LB i)) -/ exact rc fun _ _ => by unfold rG; /-> x✝² : x✝³ < 23 + (3 - l)  ⊢ z a x✝³ * (31 / 32 * ∑ i ∈ range 23, ∑ j ∈ range 23, LB x✝³ i * LB x✝¹ j * gam (i + j)) * z a x✝¹ = 31 / 32 * (z a x✝³ * z a x✝¹ * ∑ i ∈ range 23, ∑ j ∈ range 23, LB x✝³ i * LB x✝¹ j * gam (i + j)) -/ ring
  --> ⊢ ∑ x ∈ range (23 + (3 - l)), ∑ x_1 ∈ range (23 + (3 - l)), (z a x * ∑ n ∈ range (nr l), ((lamd y l n + 31) * if x < 23 then RC y l n x else 0) * if x_1 < 23 then RC y l n x_1 else 0) * z a x_1 = ∑ n ∈ range (nr l), (lamd y l n + 31) * (∑ i ∈ range 23, RC y l n i * z a i) ^ 2
  · simp only [E, sq, sum_mul_sum]; simp only [mul_sum, sum_mul]; rw [sum_comm_cycle]; /-> ⊢ ∑ z_1 ∈ range (nr l), ∑ x ∈ range (23 + (3 - l)), ∑ y_1 ∈ range (23 + (3 - l)), z a x * (((lamd y l z_1 + 31) * if x < 23 then RC y l z_1 x else 0) * if y_1 < 23 then RC y l z_1 y_1 else 0) * z a y_1 = ∑ x ∈ range (nr l), ∑ x_1 ∈ range (23 + (3 - l)), ∑ i ∈ range (23 + (3 - l)), (lamd y l x + 31) * ((if x_1 < 23 then RC y l x x_1 * z a x_1 else 0) * if i < 23 then RC y l x i * z a i else 0) -/ exact rc fun _ _ => rc fun _ _ => rc fun _ _ => by split_ifs <;> ring
lemma lehm (hA : NAng.Facts) (hO : NOrb.Facts) {y} (hy : y < 3) {f} (hf : Trial f) : -31 * (∫ x, f x * f x) + ∑ p ∈ range M, (lam y p + 31) * (∫ x, orb y p x * f x)^2 ≤ form₁ (vz 31) f f := by
  have O2 (c) : L2 (OG c) := memLp_finsetSum _ fun a h => og2 hA (mem_range.1 h) _
  have GG (c d) : ∫ x, OG c x * OG d x = ∑ a ∈ range 64, rG (c a) (d a) :=
    ((HI.sum (n := 64) fun a ha => HI.sum (n := 64) fun b hb => hog hA ha hb (c a) (d b)).cg (fun x => (sum_mul_sum ..).symm) (rc fun a h => by simp [h])).2
  let ξ (a i) := ∫ x, mo a i x * f x
  have gf {a} (ha : a < 64) (c) : HI volume (fun x => og a c x * f x) (∑ i ∈ range 23, c i * ξ a i) := (HI.sum (n := 23) fun i _ => (L2h (mo2 hA ha i) (L2t hf)).mul (c i)).cg (fun x => by simp only [og, sum_mul, mul_assoc]) rfl
  have Gf (c) : ∫ x, OG c x * f x = ∑ a ∈ range 64, ∑ i ∈ range 23, c a i * ξ a i := ((HI.sum (n := 64) fun a ha => gf ha (c a)).cg (fun x => (sum_mul ..).symm) rfl).2
  have z0 (z a) : ∀ i ≤ dg a, lc LW z a i = 0 := fun i h => by simp [lc, LW, h]
  have WG (z) {x} (hx : x ≠ 0) : WL z x = OG (lc LW z) x := rc fun a ha => ot_eq hA ha (z0 z a) hx
  have WT (z) : Trial (WL z) := OT_trial _
  have QW (z) {g} (hg : Trial g) : QL (WL z) g = ∫ x, OG (lc LQ z) x * g x := by
    refine (((HI.sum (n := 64) fun a ha => L2h (og2 hA ha (hC 31 (dg a) (lc LW z a))) (L2t hg)).add ((L2h (L2t (WT z)) (L2t hg)).mul (961/32))).ae (ae1.mono fun x hx => ?_) ?_).2.symm
    --> x : Space;  hx : x ≠ 0
    --> ⊢ ∑ i ∈ range 64, og i (hC 31 (dg i) (lc LW z i)) x * g x + 961 / 32 * (WL z x * g x) = OG (lc LQ z) x * g x
    · rw [WG z hx, ← sum_mul, ← mul_assoc, ← add_mul]; congr 1
      --> ⊢ ∑ i ∈ range 64, og i (hC 31 (dg i) (lc LW z i)) x + 961 / 32 * OG (lc LW z) x = OG (lc LQ z) x
      simp only [OG, og, mul_sum, ← sum_add_distrib]; refine rc fun a _ => rc fun j _ => ?_
      --> a : ℕ;  x✝¹ : a < 64;  j : ℕ;  x✝ : j < 23
      --> ⊢ hC 31 (dg a) (lc LW z a) j * mo a j x + 961 / 32 * (lc LW z a j * mo a j x) = lc LQ z a j * mo a j x
      rw [← mul_assoc, ← add_mul]; congr 1
      --> ⊢ hC 31 (dg a) (lc LW z a) j + 961 / 32 * lc LW z a j = lc LQ z a j
      simp only [hC, lc, LQ, mul_add, sum_add_distrib, mul_sum, sum_mul]; rw [sum_comm]; congr 1
      --> ⊢ ∑ y ∈ range (23 + (3 - dg a)), ∑ x ∈ range 23, z a y * LW (dg a) y x * hm 31 (dg a) x j = ∑ x ∈ range (23 + (3 - dg a)), ∑ i ∈ range 23, z a x * (LW (dg a) x i * hm 31 (dg a) i j)
      exact rc fun _ _ => rc fun _ _ => by ring
      --> ⊢ ∑ i ∈ range (23 + (3 - dg a)), 961 / 32 * (z a i * LW (dg a) i j) = ∑ x ∈ range (23 + (3 - dg a)), z a x * (961 / 32 * LW (dg a) x j)
      exact rc fun _ _ => by ring
    --> ⊢ (∑ i ∈ range 64, ∫ (x : Space), og i (hC 31 (dg i) (lc LW z i)) x * g x) + 961 / 32 * ∫ (x : Space), WL z x * g x = QL (WL z) g
    · have := form₁_sum (vz_w 31) (range 64) (fun _ => 1) (u := fun a => oT a (lc LW z a)) (fun _ _ => ot_trial _ _) hg
      --> this : form₁ (vz 31) (fun x => ∑ i ∈ range 64, 1 * oT i (lc LW z i) x) g = ∑ i ∈ range 64, 1 * form₁ (vz 31) (oT i (lc LW z i)) g
      simp only [one_mul] at this; unfold QL; congr 1; refine (this.trans (rc fun a ha => ?_)).symm
      --> this : form₁ (vz 31) (fun x => ∑ x_1 ∈ range 64, oT x_1 (lc LW z x_1) x) g = ∑ x ∈ range 64, form₁ (vz 31) (oT x (lc LW z x)) g
      --> a : ℕ;  ha : a < 64
      --> ⊢ form₁ (vz 31) (oT a (lc LW z a)) g = ∫ (x : Space), og a (hC 31 (dg a) (lc LW z a)) x * g x
      exact_mod_cast ot_green hA 31 ha (z0 z a) hg
  have WW (z) : QL (WL z) (WL z) = ∑ a ∈ range 64, rG (lc LW z a) (lc LQ z a) := by
    rw [QW z (WT z), ← GG]; /-> ⊢ ∫ (x : Space), OG (lc LQ z) x * WL z x = ∫ (x : Space), OG (lc LW z) x * OG (lc LQ z) x -/ exact integral_congr_ae (ae1.mono fun x hx => by simp only [WG z hx, mul_comm])
  obtain ⟨z, ez, hz⟩ : ∃ z : ℕ → ℕ → ℝ, (∀ a, ∀ i < 23, z a i = ξ a i) ∧ 0 ≤ QL (f - WL z) (f - WL z) := by
    obtain ⟨l,hl⟩ := QL_idx
    --> l : (Space → ℝ) →ₗ[ℝ] Fin 14 → ℝ;  hl : ∀ (f : Space → ℝ), Trial f → l f = 0 → 0 ≤ (fun f => QL f f) f
    let E : ((Σ a : Fin 64, Fin (3-dg a)) → ℝ) →ₗ[ℝ] ℕ → ℕ → ℝ := .pi fun a => .pi fun v => if h : a < 64 ∧ 23 ≤ v ∧ v-23 < 3-dg a then .proj ⟨⟨a,h.1⟩,⟨v-23,h.2.2⟩⟩ else 0
    have E0 (t a i) (h : i < 23) : E t a i = 0 := by simp [E, show ¬ 23 ≤ i by omega]
    have E1 (t) (a : Fin 64) (v : Fin (3-dg a)) : E t a (23+v) = t ⟨a,v⟩ := by simp [E]
    clear_value E
    have I : Function.Injective (l ∘ₗ WL ∘ₗ E) := (injective_iff_map_eq_zero _).2 fun t ht => by
      --> t : (a : Fin 64) × Fin (3 - dg ↑a) → ℝ;  ht : (l ∘ₗ WL ∘ₗ E) t = 0  ⊢ t = 0
      have h := hl _ (WT (E t)) ht; simp only [WW] at h
      --> h : 0 ≤ ∑ a ∈ range 64, rG (lc LW (E t) a) (lc LQ (E t) a)
      have k (a) : rG (lc LW (E t) a) (lc LQ (E t) a) ≤ -∑ v ∈ range (3-dg a), E t a (23+v) * E t a (23+v) := by
        unfold lc; rw [rG_sum]; simp only [sum_range_add]
        --> ⊢ ∑ x ∈ range 23, (∑ v ∈ range 23, E t a x * E t a v * rG (LW (dg a) x) (LQ (dg a) v) + ∑ x_1 ∈ range (3 - dg a), E t a x * E t a (23 + x_1) * rG (LW (dg a) x) (LQ (dg a) (23 + x_1))) + ∑ x ∈ range (3 - dg a), (∑ v ∈ range 23, E t a (23 + x) * E t a v * rG (LW (dg a) (23 + x)) (LQ (dg a) v) + ∑ x_1 ∈ range (3 - dg a), E t a (23 + x) * E t a (23 + x_1) * rG (LW (dg a) (23 + x)) (LQ (dg a) (23 + x_1))) ≤ …
        rw [rz fun i h => by simp [E0 t a i h], zero_add, rc fun v _ => by rw [rz (n := 23) fun i h => by simp [E0 t a i h], zero_add]]
        --> ⊢ ∑ i ∈ range (3 - dg a), ∑ x ∈ range (3 - dg a), E t a (23 + i) * E t a (23 + x) * rG (LW (dg a) (23 + i)) (LQ (dg a) (23 + x)) ≤ …
        by_cases d : dg a < 3; swap; /-> d : ¬dg a < 3 -/ simp [show 3 - dg a = 0 by omega]
        --> d : dg a < 3
        have := hO.2.2.2.2.2.1 _ d fun v => E t a (23+v)
        --> this : 0 ≤ ∑ i ∈ range (3 - dg a), ∑ j ∈ range (3 - dg a), E t a (23 + i) * (fun v w => -LG (dg a) (23 + v) (23 + w) - ↑(if v = w then 1 else 0)) i j * E t a (23 + j)
        rw [← sub_nonneg, ← sum_neg_distrib, ← sum_sub_distrib]; refine this.trans_eq (rc fun v h => ?_)
        --> v : ℕ;  h : v < 3 - dg a
        --> ⊢ ∑ j ∈ range (3 - dg a), E t a (23 + v) * (fun v w => -LG (dg a) (23 + v) (23 + w) - ↑(if v = w then 1 else 0)) v j * E t a (23 + j) = -(E t a (23 + v) * E t a (23 + v)) - ∑ x ∈ range (3 - dg a), E t a (23 + v) * E t a (23 + x) * rG (LW (dg a) (23 + v)) (LQ (dg a) (23 + x))
        simp [mul_sub, sub_mul, h]; rw [rc fun w _ => mul_right_comm _ (LG _ _ _) _]; unfold LG rG; /-> ⊢ -∑ i ∈ range (3 - dg a), E t a (23 + v) * E t a (23 + i) * ∑ i_1 ∈ range 23, ∑ j ∈ range 23, LW (dg a) (23 + v) i_1 * LQ (dg a) (23 + i) j * gam (i_1 + j) - E t a (23 + v) * E t a (23 + v) = -(E t a (23 + v) * E t a (23 + v)) - ∑ x ∈ range (3 - dg a), E t a (23 + v) * E t a (23 + x) * ∑ i ∈ range 23, ∑ j ∈ range 23, LW (dg a) (23 + v) i * LQ (dg a) (23 + x) j * gam (i + j) -/ ring
      have n (a) : 0 ≤ ∑ v ∈ range (3-dg a), E t a (23+v) * E t a (23+v) := sum_nonneg fun _ _ => mul_self_nonneg _
      have := h.trans (sum_le_sum fun a _ => k a); rw [sum_neg_distrib, neg_nonneg] at this
      --> this : ∑ x ∈ range 64, ∑ v ∈ range (3 - dg x), E t x (23 + v) * E t x (23 + v) ≤ 0
      ext ⟨a,v⟩; rw [← E1 t]
      --> a : Fin 64;  v : Fin (3 - dg ↑a)  ⊢ E t (↑a) (23 + ↑v) = 0 ⟨a, v⟩
      exact (sum_mul_self_eq_zero_iff _ _).1 (le_antisymm ((single_le_sum (fun a _ => n a) (mem_range.2 a.2)).trans this) (n a)) v (mem_range.2 v.2)
    obtain ⟨t,ht⟩ := (LinearMap.injective_iff_surjective_of_finrank_eq_finrank (by
      --> ⊢ Module.finrank ℝ ((a : Fin 64) × Fin (3 - dg ↑a) → ℝ) = Module.finrank ℝ (Fin 14 → ℝ)
      simp only [Module.finrank_fintype_fun_eq_card, Fintype.card_sigma, Fintype.card_fin]
      --> ⊢ ∑ x, (3 - dg ↑x) = 14
      rw [Fin.sum_univ_eq_sum_range (fun a => 3 - dg a)]; apply Nat.cast_injective (R := ℝ)
      --> ⊢ ↑(∑ i ∈ range 64, (3 - dg i)) = ↑14
      rw [Nat.cast_sum, show 64 = 8*8 from rfl, sum_sq_blk, rc fun k hk => rc fun m hm => by rw [hA.1 k (by omega) m hm]]
      --> ⊢ ∑ i ∈ range 8, ∑ i_1 ∈ range (2 * i + 1), ↑(3 - i) = ↑14
      norm_num [sum_const, sum_range_succ])).1 I (l (f - WL ξ))
    --> t : (a : Fin 64) × Fin (3 - dg ↑a) → ℝ;  ht : (l ∘ₗ WL ∘ₗ E) t = l (f - WL ξ)
    refine ⟨ξ + E t, fun a i h => by simp [E0 t a i h], hl _ (hf.sub (WT _)) ?_⟩
    --> ⊢ l (f - WL (ξ + E t)) = 0
    rw [map_add, ← sub_sub, map_sub, ← ht]; /-> ⊢ (l ∘ₗ WL ∘ₗ E) t - l (WL (E t)) = 0 -/ simp
  rw [QL_sub hf (WT z), WW, QW z hf, Gf, QL] at hz
  --> hz : 0 ≤ (form₁ (vz 31) f f + 961 / 32 * ∫ (x : Space), f x * f x) - 2 * ∑ a ∈ range 64, ∑ i ∈ range 23, lc LQ z a i * ξ a i + ∑ a ∈ range 64, rG (lc LW z a) (lc LQ z a)
  let B := lc (fun _ => LB) z
  have b := (((L2h (L2t hf) (L2t hf)).sub ((L2h (O2 B) (L2t hf)).mul 2)).add (L2h (O2 B) (O2 B))).2
  --> b : ∫ (x : Space), (fun x => f x * f x - 2 * (OG B x * f x) + OG B x * OG B x) x = ((∫ (x : Space), f x * f x) - 2 * ∫ (x : Space), OG B x * f x) + ∫ (x : Space), OG B x * OG B x
  replace b := (integral_nonneg fun x => by simp only [Pi.zero_apply]; nlinarith [sq_nonneg (f x - OG B x)]).trans_eq b
  --> b : 0 ≤ ((∫ (x : Space), f x * f x) - 2 * ∫ (x : Space), OG B x * f x) + ∫ (x : Space), OG B x * OG B x
  rw [GG, Gf] at b
  --> b : 0 ≤ (∫ (x : Space), f x * f x) - 2 * ∑ a ∈ range 64, ∑ i ∈ range 23, B a i * ξ a i + ∑ a ∈ range 64, rG (B a) (B a)
  have P := sum_nonneg fun a (ha : a ∈ range 64) => (hO.2.2.2.2.2.2.1 _ (dg_lt hA 8 (mem_range.1 ha)) y hy (z a)).trans_eq (LM_sum y a z)
  --> P : 0 ≤ ∑ i ∈ range 64, (2 * ∑ i_1 ∈ range 23, lc LQ z i i_1 * z i i_1 + 31 / 16 * ∑ i_1 ∈ range 23, lc (fun x => LB) z i i_1 * z i i_1 - rG (lc LW z i) (lc LQ z i) - 31 / 32 * rG (lc (fun x => LB) z i) (lc (fun x => LB) z i) - ∑ n ∈ range (na i), (lamd y (dg i) n + 31) * (∑ i_1 ∈ range 23, RC y (dg i) n i_1 * z i i_1) ^ 2)
  have e (a) (c : ℕ → ℝ) : ∑ i ∈ range 23, c i * z a i = ∑ i ∈ range 23, c i * ξ a i := rc fun i h => by rw [ez a i h]
  simp only [e, sum_sub_distrib, sum_add_distrib, ← mul_sum] at P
  --> P : 0 ≤ 2 * ∑ i ∈ range 64, ∑ i_1 ∈ range 23, lc LQ z i i_1 * ξ i i_1 + 31 / 16 * ∑ i ∈ range 64, ∑ i_1 ∈ range 23, lc (fun x => LB) z i i_1 * ξ i i_1 - ∑ x ∈ range 64, rG (lc LW z x) (lc LQ z x) - 31 / 32 * ∑ i ∈ range 64, … - ∑ x ∈ range 64, ∑ x_1 ∈ range (na x), (lamd y (dg x) x_1 + 31) * (∑ i ∈ range 23, RC y (dg x) x_1 i * ξ x i) ^ 2
  rw [sum_orb hA hO, rc (g := fun a => ∑ n ∈ range (na a), (lamd y (dg a) n + 31) * (∑ i ∈ range 23, RC y (dg a) n i * ξ a i)^2) fun a ha => rc fun n hn => ?_]
  --> ⊢ (-31 * ∫ (x : Space), f x * f x) + ∑ i ∈ range 64, ∑ n ∈ range (na i), (lamd y (dg i) n + 31) * (∑ i_1 ∈ range 23, RC y (dg i) n i_1 * ξ i i_1) ^ 2 ≤ form₁ (vz 31) f f
  · simp only [B] at b; /-> b : 0 ≤ (∫ (x : Space), f x * f x) - 2 * ∑ x ∈ range 64, ∑ x_1 ∈ range 23, lc (fun x => LB) z x x_1 * ξ x x_1 + ∑ x ∈ range 64, rG (lc (fun x => LB) z x) (lc (fun x => LB) z x) -/ linarith
  --> a : ℕ;  ha : a < 64;  n : ℕ;  hn : n < na a
  --> ⊢ (lam y (pix a n) + 31) * (∫ (x : Space), orb y (pix a n) x * f x) ^ 2 = (lamd y (dg a) n + 31) * (∑ i ∈ range 23, RC y (dg a) n i * ξ a i) ^ 2
  obtain ⟨p,q,r,s⟩ := pix_eq hA hO ha hn
  --> p : pix a n < M;  q : oa (pix a n) = a;  r : rn (orr (pix a n)) = n;  s : rl (orr (pix a n)) = dg a
  rw [lam, r, s, ← (gf ha _).2]; congr 2; refine integral_congr_ae (ae1.mono fun x hx => ?_); /-> x : Space;  hx : x ≠ 0  ⊢ (fun x => orb y (pix a n) x * f x) x = (fun x => og a (RC y (dg a) n) x * f x) x -/ simp only [orb_eq hA hO p hx, og, RO, q, r, s]
end G
end
end

-- Module B2
section
noncomputable section
namespace G
open MeasureTheory QM Finset Real Filter Topology
open Numerics hiding sq
lemma RZ0 {y r p i j} (h : RZ y r p i j = 0) : RR y r p i j = 0 := by
  unfold RZ at h; split_ifs at h; /-> h✝ : ¬(5 * nRU y ≤ r ∧ p = 0 ∧ i = j ∧ 0 < i ∧ ul y r 0 ≤ i ∧ ul y r 1 ≤ j);  h : nz (RR y r p i j) = 0 -/ exact nz0.1 h
def bm (p i j : ℕ) (z : S2) := rm i z.1 * rm j z.2 * (‖z.1-z.2‖^p/‖z.1-z.2‖)
def RA (y r x : ℕ) (z : S2) := ∑ p ∈ range (np y r), ∑ i ∈ range 23, ∑ j ∈ range 23, RX y r x p i j * bm p i j z
def GAt (y r a x : ℕ) (z : S2) := RA y r x z * At a x (dir z.1) (dir z.2)
def Gen (y g x : ℕ) (z : S2) := ∑ t ∈ range (gn y g), GAt y (gr y g t) (ga y g t) x z
def OK (y r a : ℕ) := a < nA ∧ r < nR y ∧ ∀ x < 2, al a x = ul y r x
@[fun_prop] lemma GA_meas (y r a x) : Measurable (GAt y r a x) := by unfold GAt RA At bm; /-> ⊢ Measurable fun z => (∑ p ∈ range (np y r), ∑ i ∈ range 23, ∑ j ∈ range 23, RX y r x p i j * (rm i z.1 * rm j z.2 * (‖z.1 - z.2‖ ^ p / ‖z.1 - z.2‖))) * ∑ t ∈ range (an a), ac a t * (Y (ai a t x) (dir z.1) * Y (ai a t (1 - x)) (dir z.2)) -/ fun_prop
@[fun_prop] lemma Gen_meas (y g x) : Measurable (Gen y g x) := by unfold Gen; /-> ⊢ Measurable fun z => ∑ t ∈ range (gn y g), GAt y (gr y g t) (ga y g t) x z -/ fun_prop
lemma GA_sw (y r a) (z : S2) : GAt y r a 1 z = GAt y r a 0 z.swap := by
  unfold GAt; congr 1
  --> ⊢ RA y r 1 z = RA y r 0 (Prod.swap z)
  · refine rc fun p _ => sum_comm.trans (rc fun i _ => rc fun j _ => ?_)
    --> p : ℕ;  x✝² : p < np y r;  i : ℕ;  x✝¹ : i < 23;  j : ℕ;  x✝ : j < 23
    --> ⊢ RX y r 1 p j i * bm p j i z = RX y r 0 p i j * bm p i j (Prod.swap z)
    simp only [RX, bm, Prod.swap, norm_sub_rev z.2, one_ne_zero, if_true, if_false]; /-> ⊢ RR y r p i j * (rm j z.1 * rm i z.2 * (‖z.1 - z.2‖ ^ p / ‖z.1 - z.2‖)) = RR y r p i j * (rm i z.2 * rm j z.1 * (‖z.1 - z.2‖ ^ p / ‖z.1 - z.2‖)) -/ ring
  --> ⊢ At a 1 (dir z.1) (dir z.2) = At a 0 (dir (Prod.swap z).1) (dir (Prod.swap z).2)
  · refine rc fun t _ => ?_; /-> t : ℕ;  x✝ : t < an a  ⊢ ac a t * (Y (ai a t 1) (dir z.1) * Y (ai a t (1 - 1)) (dir z.2)) = ac a t * (Y (ai a t 0) (dir (Prod.swap z).1) * Y (ai a t (1 - 0)) (dir (Prod.swap z).2)) -/ simp [mul_comm]
lemma Gen_sw {x} (h : x < 2) (y g) (z : S2) : Gen y g x z.swap = Gen y g (1-x) z := by
  interval_cases x <;> simp [Gen, GA_sw]
lemma HI.sw {f : S2 → ℝ} {c} (h : HI volume f c) : HI volume (fun z : S2 => f z.swap) c := ⟨h.1.swap, (integral_prod_swap f).trans h.2⟩
lemma np9 (y r) : np y r ≤ 9 := by unfold np; /-> ⊢ (if r < 5 * nRU y then 9 else 1) ≤ 9 -/ split_ifs <;> omega
lemma MRg_eq (y r k q a b) : MRg y r k q a b = ∑ p ∈ range (np y r), ∑ i ∈ range 23, ∑ j ∈ range 23, RR y r p i j * Mom k (p+q) (i+a) (j+b) := by
  unfold MRg np
  --> ⊢ (if r < 5 * nRU y then ∑ p ∈ range 9, ∑ i ∈ range 23, ∑ j ∈ range (RJm y r p i), … else ∑ m ∈ range (nr (ul y r 1)), if RMz y r m = 0 then 0 else ∑ i ∈ range 23, RMA y r m i * MTT y (ul y r 1) m k q (i + a) b) = ∑ p ∈ range (if r < 5 * nRU y then 9 else 1), ∑ i ∈ range 23, ∑ j ∈ range 23, RR y r p i j * Mom k (p + q) (i + a) (j + b)
  by_cases h : r < 5*nRU y
  --> h : r < 5 * nRU y
  · rw [if_pos h, if_pos h]; refine rc fun p _ => rc fun i _ => ?_
    --> p : ℕ;  x✝¹ : p < 9;  i : ℕ;  x✝ : i < 23
    --> ⊢ ∑ j ∈ range (RJm y r p i), RR y r p i j * Mom k (p + q) (i + a) (j + b) = ∑ j ∈ range 23, RR y r p i j * Mom k (p + q) (i + a) (j + b)
    unfold RJm; split_ifs with c
    --> c : RJn y r p i ≤ 23 ∧ (∑ j ∈ range 23, if j < RJn y r p i then 0 else RZ y r p i j) = 0
    --> ⊢ ∑ x ∈ range (RJn y r p i), RR y r p i x * Mom k (p + q) (i + a) (x + b) = ∑ x ∈ range 23, RR y r p i x * Mom k (p + q) (i + a) (x + b)
    · refine sum_subset (range_mono c.1) fun j hj hn => ?_
      --> j : ℕ;  hj : j ∈ range 23;  hn : j ∉ range (RJn y r p i)
      --> ⊢ RR y r p i j * Mom k (p + q) (i + a) (j + b) = 0
      have := sz c.2 (mem_range.1 hj)
      --> this : (if j < RJn y r p i then 0 else RZ y r p i j) = 0
      rw [if_neg (mt mem_range.2 hn)] at this; /-> this : RZ y r p i j = 0 -/ rw [RZ0 this, zero_mul]
    --> c : ¬(RJn y r p i ≤ 23 ∧ (∑ j ∈ range 23, if j < RJn y r p i then 0 else RZ y r p i j) = 0)
    --> ⊢ ∑ x ∈ range 23, RR y r p i x * Mom k (p + q) (i + a) (x + b) = ∑ x ∈ range 23, RR y r p i x * Mom k (p + q) (i + a) (x + b)
    · rfl
  --> h : ¬r < 5 * nRU y
  · rw [if_neg h, if_neg h, sum_range_one]
    --> ⊢ (∑ m ∈ range (nr (ul y r 1)), …) = ∑ i ∈ range 23, ∑ j ∈ range 23, RR y r 0 i j * Mom k (0 + q) (i + a) (j + b)
    have h' : ¬ r < nRU y := by omega
    have e (i j) : RR y r 0 i j = ∑ m ∈ range (nr (ul y r 1)), RMA y r m i * RC y (ul y r 1) m j := by
      rw [RR, if_neg h', if_neg h, if_pos rfl, sum_comm]; /-> ⊢ ∑ y_1 ∈ range (nr (ul y r 1)), ∑ x ∈ range (nr (ul y r 0)), RM y r x y_1 * RC y (ul y r 0) x i * RC y (ul y r 1) y_1 j = … -/ simp only [RMA, sum_mul]
    trans ∑ m ∈ range (nr (ul y r 1)), ∑ i ∈ range 23, RMA y r m i * MTf y (ul y r 1) m k q (i+a) b
    --> ⊢ … = ∑ m ∈ range (nr (ul y r 1)), ∑ i ∈ range 23, RMA y r m i * MTf y (ul y r 1) m k q (i + a) b
    · refine rc fun m hm => (ifz fun c => rz fun i _ => ?_).trans (rc fun i _ => ?_)
      --> m : ℕ;  hm : m < nr (ul y r 1);  c : RMz y r m = 0;  i : ℕ;  x✝ : i < 23
      --> ⊢ RMA y r m i * MTT y (ul y r 1) m k q (i + a) b = 0
      · rw [RMA, rz fun n hn => by rw [nz0.1 (sz c hn), zero_mul], zero_mul]
      --> m : ℕ;  hm : m < nr (ul y r 1);  i : ℕ;  x✝ : i < 23
      --> ⊢ RMA y r m i * MTT y (ul y r 1) m k q (i + a) b = RMA y r m i * MTf y (ul y r 1) m k q (i + a) b
      · simp only [MTT, MT1, MT2, if_pos hm, ite_self]
    --> ⊢ ∑ m ∈ range (nr (ul y r 1)), ∑ i ∈ range 23, RMA y r m i * MTf y (ul y r 1) m k q (i + a) b = …
    · rw [sum_comm]; refine rc fun i _ => ?_
      --> i : ℕ;  x✝ : i < 23
      --> ⊢ ∑ x ∈ range (nr (ul y r 1)), RMA y r x i * MTf y (ul y r 1) x k q (i + a) b = …
      simp only [e, MTf, sum_mul, mul_sum, mul_assoc, zero_add]; /-> ⊢ ∑ x ∈ range (nr (ul y r 1)), ∑ i_1 ∈ range 23, RMA y r x i * (RC y (ul y r 1) x i_1 * Mom k q (i + a) (i_1 + b)) = ∑ x ∈ range 23, ∑ x_1 ∈ range (nr (ul y r 1)), RMA y r x_1 i * (RC y (ul y r 1) x_1 x * Mom k q (i + a) (x + b)) -/ rw [sum_comm]
lemma MR_eq (y r k q a b) : MR y r k q a b = ∑ p ∈ range (np y r), ∑ i ∈ range 23, ∑ j ∈ range 23, RR y r p i j * Mom k (p+q) (i+a) (j+b) := by
  have : MR y r k q a b = MRg y r k q a b ∨ MR y r k q a b = MRf y r k q a b := by
    unfold MR MR1 MR2; generalize MRg = u; generalize MRf = v; /-> u v : ℕ → ℕ → ℕ → ℕ → ℕ → ℕ → ℝ  ⊢ (long) -/ split_ifs <;> tauto
  rcases this with this | this
  --> this : MR y r k q a b = MRg y r k q a b
  · rw [this, MRg_eq]
  --> this : MR y r k q a b = MRf y r k q a b
  refine this.trans (rc fun p _ => rc fun i _ => (ifz fun h => sum_eq_zero fun j m => if_pos (sum_eq_zero_iff.1 h j m)).trans (rc fun _ _ => ifz fun h => by rw [RZ0 h, zero_mul]))
lemma RXz0 {y r x p i j} (h : RXz y r x p i j = 0) : RX y r x p i j = 0 := by
  unfold RXz at h; unfold RX; /-> h : (if x = 0 then RZ y r p i j else RZ y r p j i) = 0  ⊢ (if x = 0 then RR y r p i j else RR y r p j i) = 0 -/ split_ifs at h ⊢ <;> exact RZ0 h
lemma RG_eq (y w r s x k) : RG y w r s x k = ∑ p ∈ range (np y s), ∑ i ∈ range 23, ∑ j ∈ range 23, RX y s x p i j * MR y r k (p+w) i j := by
  have : RG y w r s x k = RGf y w r s x k := by
    simp only [RG]; split_ifs with h
    --> h : rgk (need3 y r s x k + w / 3) 0 = y ∧ rgk (need3 y r s x k + w / 3) 1 = w ∧ rgk (need3 y r s x k + w / 3) 2 = r ∧ rgk (need3 y r s x k + w / 3) 3 = s ∧ rgk (need3 y r s x k + w / 3) 4 = x ∧ rgk (need3 y r s x k + w / 3) 5 = k
    --> ⊢ RGt (need3 y r s x k + w / 3) = RGf y w r s x k
    · simp only [RGt, h]
    --> h : ¬(rgk (need3 y r s x k + w / 3) 0 = y ∧ rgk (need3 y r s x k + w / 3) 1 = w ∧ rgk (need3 y r s x k + w / 3) 2 = r ∧ rgk (need3 y r s x k + w / 3) 3 = s ∧ rgk (need3 y r s x k + w / 3) 4 = x ∧ rgk (need3 y r s x k + w / 3) 5 = k)
    --> ⊢ RGf y w r s x k = RGf y w r s x k
    · rfl
  rw [this, RGf, rd_eq]
  --> ⊢ (∑ p ∈ range (np y s), ∑ i ∈ range 23, ∑ j ∈ range 23, if RXz y s x p i j = 0 then 0 else …) = ∑ p ∈ range (np y s), ∑ i ∈ range 23, ∑ j ∈ range 23, RX y s x p i j * MR y r k (p + w) i j
  exact rc fun _ _ => rc fun _ _ => rc fun _ _ => ifz fun h => by rw [RXz0 h, zero_mul]
lemma RP_eq (y r k b c) : RP y r k b c = RPf y r k b c := by
  unfold RP; split_ifs with h
  --> h : Numerics.kk2 y r c (k / 2) = k ∧ need5 y r k 8 (rl c) = 1 ∧ need5 y r k (rl b) (rl c) = 1
  --> ⊢ RPt y b c (k / 2) r = RPf y r k b c
  · simp only [RPt, RP1, h, rd_eq, RPf, and_self, if_true]
  --> h : ¬(Numerics.kk2 y r c (k / 2) = k ∧ need5 y r k 8 (rl c) = 1 ∧ need5 y r k (rl b) (rl c) = 1)
  --> ⊢ RPf y r k b c = RPf y r k b c
  · rfl
lemma sum31 (a b c d : ℕ) (f : ℕ → ℕ → ℕ → ℕ → ℝ) : ∑ i ∈ range a, ∑ j ∈ range b, ∑ k ∈ range c, ∑ l ∈ range d, f i j k l = ∑ l ∈ range d, ∑ i ∈ range a, ∑ j ∈ range b, ∑ k ∈ range c, f i j k l := by
  rw [sum_comm (s := range d)]; refine rc fun _ _ => ?_; rw [sum_comm (s := range d)]; /-> x✝ : x✝¹ < a  ⊢ ∑ j ∈ range b, ∑ k ∈ range c, ∑ l ∈ range d, f x✝¹ j k l = ∑ y ∈ range b, ∑ x ∈ range d, ∑ k ∈ range c, f x✝¹ y k x -/ exact rc fun _ _ => sum_comm
lemma AG_eq (a b x k) : AG a b x k = ∑ t ∈ range (an b), ac b t * AP a (ai b t x) (ai b t (1-x)) k := by
  unfold AG; split_ifs with h
  --> h : AGz a b x k = 0  ⊢ 0 = ∑ t ∈ range (an b), ac b t * AP a (ai b t x) (ai b t (1 - x)) k
  · refine (rz fun t ht => ?_).symm
    --> t : ℕ;  ht : t < an b  ⊢ ac b t * AP a (ai b t x) (ai b t (1 - x)) k = 0
    have := sz h ht; split_ifs at this with e
    --> e : az b t = 0;  this : 0 = 0
    · simp [az0 e]
    --> e : ¬az b t = 0;  this : AM a (ai b t x) (ai b t (1 - x)) k = 0
    · rw [AP_eq, APz0 this, mul_zero]
  --> h : ¬AGz a b x k = 0
  --> ⊢ (∑ t ∈ range (an b), if az b t = 0 then 0 else …) = ∑ t ∈ range (an b), ac b t * AP a (ai b t x) (ai b t (1 - x)) k
  · exact rc fun _ _ => ifz fun e => by simp [az0 e]
lemma PF_eq (y g b c) : PF y g b c = ∑ t ∈ range (gn y g), ∑ k ∈ range 16, AP (ga y g t) (oa b) (oa c) k * RPf y (gr y g t) k (orr b) (orr c) := by
  simp only [PF, rd_eq, RP_eq]; split_ifs with h
  --> h : GM y g (oa b) (oa c) = 0
  --> ⊢ 0 = ∑ t ∈ range (gn y g), ∑ k ∈ range 16, AP (ga y g t) (oa b) (oa c) k * RPf y (gr y g t) k (orr b) (orr c)
  · exact (rz fun t ht => rz fun k hk => by rw [AP_eq, APz0 (sz (sz h ht) hk), zero_mul]).symm
  --> h : ¬GM y g (oa b) (oa c) = 0
  --> ⊢ (∑ x ∈ range (gn y g), ∑ x_1 ∈ range 16, if AM (ga y g x) (oa b) (oa c) x_1 = 0 then 0 else AP (ga y g x) (oa b) (oa c) x_1 * RPf y (gr y g x) x_1 (orr b) (orr c)) = …
  · exact rc fun _ _ => rc fun _ _ => ifz fun e => by rw [AP_eq, APz0 e, zero_mul]
lemma PP_eq (y g b c) : PP y g b c = PF y g b c := by
  simp only [PP]; split_ifs with h
  --> h : oPG y + (g - 5 * M) < oPG 3 ∧ pgy (oPG y + (g - 5 * M)) = y ∧ pgg (oPG y + (g - 5 * M)) = g
  --> ⊢ PG (oPG y + (g - 5 * M)) b c = PF y g b c
  · simp only [PG, h.2]
  --> h : ¬(oPG y + (g - 5 * M) < oPG 3 ∧ pgy (oPG y + (g - 5 * M)) = y ∧ pgg (oPG y + (g - 5 * M)) = g)
  --> ⊢ PF y g b c = PF y g b c
  · rfl
lemma PX_eq (y g x b c) : PX y g x b c = if x = 0 then PF y g b c else PF y g c b := by simp only [PX, PI, ite_self, PXf, PP_eq]
structure FG (y : ℕ) : Prop where
  A : NAng.Facts
  R : NRad.Facts
  O : NOrb.Facts
  G : NGen.Facts
  y : y < 3
variable {y : ℕ} (F : FG y)
include F
lemma ok {g t} (hg : g < nG y) (ht : t < gn y g) : OK y (gr y g t) (ga y g t) := F.G.2.2.2.1 y F.y g hg t ht
lemma RX_ne {r a x p i j} (o : OK y r a) (hx : x < 2) (hp : p < np y r) (hi : i < 23) (hj : j < 23) (h : RX y r x p i j ≠ 0) : al a x ≤ i ∧ al a (1-x) ≤ j ∧ 0 < p+i+j := by
  have k := F.G.2.1 y F.y r o.2.1 p hp
  --> k : ∀ i < 23, ∀ j < 23, RZ y r p i j = 0 ∨ ul y r 0 ≤ i ∧ ul y r 1 ≤ j ∧ 0 < p + i + j
  have := o.2.2 0 (by omega); have := o.2.2 1 (by omega)
  --> this✝ : al a 0 = ul y r 0;  this : al a 1 = ul y r 1
  interval_cases x
  --> hx : 0 < 2;  h : RX y r 0 p i j ≠ 0  ⊢ al a 0 ≤ i ∧ al a (1 - 0) ≤ j ∧ 0 < p + i + j
  · have := (k i hi j hj).resolve_left fun e => h (RXz0 e); simp only [Nat.sub_zero]; /-> this : ul y r 0 ≤ i ∧ ul y r 1 ≤ j ∧ 0 < p + i + j  ⊢ al a 0 ≤ i ∧ al a 1 ≤ j ∧ 0 < p + i + j -/ omega
  --> hx : 1 < 2;  h : RX y r 1 p i j ≠ 0  ⊢ al a 1 ≤ i ∧ al a (1 - 1) ≤ j ∧ 0 < p + i + j
  · have := (k j hj i hi).resolve_left fun e => h (RXz0 e); simp only [Nat.sub_self]; /-> this : ul y r 0 ≤ j ∧ ul y r 1 ≤ i ∧ 0 < p + j + i  ⊢ al a 1 ≤ i ∧ al a 0 ≤ j ∧ 0 < p + i + j -/ omega
lemma genA {r a b c q i j} (o : OK y r a) (hb : b < 64) (hc : c < 64) (li : dg b ≤ i) (lj : dg c ≤ j) (hi : i < 23) (hj : j < 23) (hq : np y r + q ≤ 19) :
    HI volume (fun z => GAt y r a 0 z * (bm q i j z * (Y b (dir z.1) * Y c (dir z.2)))) (∑ k ∈ range 16, AP a b c k * MR y r k q i j) := by
  refine (HI.sum (n := np y r) fun p hp => HI.sum (n := 23) fun m hm => HI.sum (n := 23) fun n hn => HI.mul' (RX y r 0 p m n) fun h =>
    have : al a 0 ≤ m ∧ al a 1 ≤ n ∧ 0 < p+m+n := RX_ne F o (by omega) hp hm hn h
    master2 F.A (i := m+i) (j := n+j) (p := p+q) o.1 hb hc (by omega) (by omega) (by omega) (by omega) (by omega) (by omega)).cg (fun z => ?_) ?_
  --> z : S2
  --> ⊢ ∑ i_1 ∈ range (np y r), ∑ i_2 ∈ range 23, ∑ i_3 ∈ range 23, RX y r 0 i_1 i_2 i_3 * (KK (i_2 + i) (i_3 + j) (i_1 + q) ‖z.1‖ ‖z.2‖ ‖z.1 - z.2‖ * (At a 0 (dir z.1) (dir z.2) * Y b (dir z.1) * Y c (dir z.2))) = …
  · simp only [GAt, RA, sum_mul]; refine rc fun _ _ => rc fun _ _ => rc fun _ _ => ?_
    --> x✝⁴ : x✝⁵ < np y r;  x✝² : x✝³ < 23;  x✝ : x✝¹ < 23
    --> ⊢ RX y r 0 x✝⁵ x✝³ x✝¹ * (KK (x✝³ + i) (x✝¹ + j) (x✝⁵ + q) ‖z.1‖ ‖z.2‖ ‖z.1 - z.2‖ * …) = RX y r 0 x✝⁵ x✝³ x✝¹ * bm x✝⁵ x✝³ x✝¹ z * At a 0 (dir z.1) (dir z.2) * …
    simp only [KK, bm, rm, mul_add, neg_add, exp_add, e56]; ring
  --> ⊢ ∑ i_1 ∈ range (np y r), ∑ i_2 ∈ range 23, ∑ i_3 ∈ range 23, RX y r 0 i_1 i_2 i_3 * ∑ k ∈ range 16, AP a b c k * Mom k (i_1 + q) (i_2 + i) (i_3 + j) = ∑ k ∈ range 16, AP a b c k * MR y r k q i j
  · simp only [MR_eq, mul_sum, RX, if_true]; rw [sum31]; /-> ⊢ ∑ l ∈ range 16, ∑ i_1 ∈ range (np y r), ∑ j_1 ∈ range 23, ∑ k ∈ range 23, RR y r i_1 j_1 k * (AP a b c l * Mom l (i_1 + q) (j_1 + i) (k + j)) = ∑ x ∈ range 16, ∑ x_1 ∈ range (np y r), ∑ x_2 ∈ range 23, ∑ i_1 ∈ range 23, AP a b c x * (RR y r x_1 x_2 i_1 * Mom x (x_1 + q) (x_2 + i) (i_1 + j)) -/ simp only [mul_left_comm]
lemma genG {r a s b x w} (o : OK y r a) (o' : OK y s b) (hx : x < 2) (hw : np y r + np y s + w ≤ 20) :
    HI volume (fun z => ‖z.1-z.2‖^w * (GAt y r a 0 z * GAt y s b x z)) (∑ k ∈ range 16, AG a b x k * RG y w r s x k) := by
  refine (HI.sum (n := np y s) fun p hp => HI.sum (n := 23) fun i hi => HI.sum (n := 23) fun j hj => HI.mul' (RX y s x p i j) fun h => HI.sum (n := an b) fun t ht => HI.mul' (ac b t) fun k =>
    genA F (q := p+w) o (ai_lt F.A o'.1 ht x) (ai_lt F.A o'.1 ht (1-x)) ((ai_dg F.A o'.1 ht k x).trans (RX_ne F o' hx hp hi hj h).1) ((ai_dg F.A o'.1 ht k (1-x)).trans (RX_ne F o' hx hp hi hj h).2.1) hi hj (by omega)).cg (fun z => ?_) ?_
  --> z : S2
  --> ⊢ ∑ i ∈ range (np y s), ∑ i_1 ∈ range 23, ∑ i_2 ∈ range 23, RX y s x i i_1 i_2 * ∑ i_3 ∈ range (an b), ac b i_3 * (GAt y r a 0 z * (bm (i + w) i_1 i_2 z * (Y (ai b i_3 x) (dir z.1) * Y (ai b i_3 (1 - x)) (dir z.2)))) = …
  · generalize GAt y r a 0 z = g
    --> g : ℝ
    --> ⊢ ∑ i ∈ range (np y s), ∑ i_1 ∈ range 23, ∑ i_2 ∈ range 23, RX y s x i i_1 i_2 * ∑ i_3 ∈ range (an b), ac b i_3 * (g * …) = ‖z.1 - z.2‖ ^ w * (g * GAt y s b x z)
    simp only [GAt, RA, sum_mul]; simp only [At, mul_sum]; refine rc fun _ _ => rc fun _ _ => rc fun _ _ => rc fun _ _ => ?_
    --> x✝⁶ : x✝⁷ < np y s;  x✝⁴ : x✝⁵ < 23;  x✝² : x✝³ < 23;  x✝ : x✝¹ < an b
    --> ⊢ RX y s x x✝⁷ x✝⁵ x✝³ * (ac b x✝¹ * (g * (bm (x✝⁷ + w) x✝⁵ x✝³ z * (Y (ai b x✝¹ x) (dir z.1) * Y (ai b x✝¹ (1 - x)) (dir z.2))))) = ‖z.1 - z.2‖ ^ w * (g * (RX y s x x✝⁷ x✝⁵ x✝³ * bm x✝⁷ x✝⁵ x✝³ z * (ac b x✝¹ * (Y (ai b x✝¹ x) (dir z.1) * Y (ai b x✝¹ (1 - x)) (dir z.2)))))
    simp only [bm]; /-> ⊢ RX y s x x✝⁷ x✝⁵ x✝³ * (ac b x✝¹ * (g * (rm x✝⁵ z.1 * rm x✝³ z.2 * (‖z.1 - z.2‖ ^ (x✝⁷ + w) / ‖z.1 - z.2‖) * …))) = ‖z.1 - z.2‖ ^ w * (g * (RX y s x x✝⁷ x✝⁵ x✝³ * (rm x✝⁵ z.1 * rm x✝³ z.2 * (‖z.1 - z.2‖ ^ x✝⁷ / ‖z.1 - z.2‖)) * …)) -/ ring
  --> ⊢ ∑ i ∈ range (np y s), ∑ i_1 ∈ range 23, ∑ i_2 ∈ range 23, RX y s x i i_1 i_2 * ∑ i_3 ∈ range (an b), ac b i_3 * ∑ k ∈ range 16, AP a (ai b i_3 x) (ai b i_3 (1 - x)) k * MR y r k (i + w) i_1 i_2 = ∑ k ∈ range 16, AG a b x k * RG y w r s x k
  · simp only [RG_eq, mul_sum]; rw [← sum31 (np y s) 23 23 16]; refine rc fun _ _ => rc fun _ _ => rc fun _ _ => ?_
    --> x✝⁴ : x✝⁵ < np y s;  x✝² : x✝³ < 23;  x✝ : x✝¹ < 23
    --> ⊢ ∑ x_1 ∈ range (an b), ∑ i ∈ range 16, RX y s x x✝⁵ x✝³ x✝¹ * (ac b x_1 * (AP a (ai b x_1 x) (ai b x_1 (1 - x)) i * MR y r i (x✝⁵ + w) x✝³ x✝¹)) = ∑ l ∈ range 16, AG a b x l * (RX y s x x✝⁵ x✝³ x✝¹ * MR y r l (x✝⁵ + w) x✝³ x✝¹)
    simp only [AG_eq, sum_mul]; rw [sum_comm]; /-> ⊢ ∑ y_1 ∈ range 16, ∑ x_1 ∈ range (an b), RX y s x x✝⁵ x✝³ x✝¹ * (ac b x_1 * (AP a (ai b x_1 x) (ai b x_1 (1 - x)) y_1 * MR y r y_1 (x✝⁵ + w) x✝³ x✝¹)) = ∑ x_1 ∈ range 16, ∑ i ∈ range (an b), ac b i * AP a (ai b i x) (ai b i (1 - x)) x_1 * (RX y s x x✝⁵ x✝³ x✝¹ * MR y r x_1 (x✝⁵ + w) x✝³ x✝¹) -/ exact rc fun _ _ => rc fun _ _ => by ring
omit F in lemma gF {g} (h : g < nF y) : gn y g = gn0 y g ∧ (∀ t, ga y g t = ga0 y g t) ∧ ∀ t, gr y g t = gr0 y g t := by
  simp [gn, ga, gr, Nat.sub_eq_zero_of_le h.le]
lemma np1 {g t} (h : g < nF y) (ht : t < gn y g) : np y (gr y g t) = 1 := by
  simp only [gF h] at ht ⊢; /-> ht : t < gn0 y g  ⊢ np y (gr0 y g t) = 1 -/ exact if_neg (F.G.2.2.2.2.1 y F.y g h t ht).2.not_gt
lemma genGf {g h x z w} (hg : g < nG y) (hh : h < nG y) (hx : x < 2) (hz : z < 2) (hw : w = 0 ∨ w = 3 ∧ g < nF y) :
    HI volume (fun v => ‖v.1-v.2‖^w * (Gen y g x v * Gen y h z v)) (Gf y w g h ((x+z)%2)) := by
  have k {z} (hz : z < 2) : HI volume (fun v => ‖v.1-v.2‖^w * (Gen y g 0 v * Gen y h z v)) (Gf y w g h z) := by
    refine (HI.sum fun t ht => HI.sum fun s hs => genG F (w := w) (ok F hg ht) (ok F hh hs) hz ?_).cg (fun v => ?_) (rc fun _ _ => rc fun _ _ => rc fun _ _ => (ifz fun e => by simp [AG, e]).symm)
    --> t : ℕ;  ht : t < gn y g;  s : ℕ;  hs : s < gn y h  ⊢ np y (gr y g t) + np y (gr y h s) + w ≤ 20
    · have := np9 y (gr y g t); have := np9 y (gr y h s)
      --> this✝ : np y (gr y g t) ≤ 9;  this : np y (gr y h s) ≤ 9
      rcases hw with e | ⟨e, l⟩; omega; have := np1 F l ht; /-> e : w = 3;  l : g < nF y;  this : np y (gr y g t) = 1 -/ omega
    --> v : S2
    --> ⊢ ∑ i ∈ range (gn y g), ∑ i_1 ∈ range (gn y h), ‖v.1 - v.2‖ ^ w * (GAt y (gr y g i) (ga y g i) 0 v * GAt y (gr y h i_1) (ga y h i_1) z v) = …
    · simp only [Gen]; rw [sum_mul_sum]; /-> ⊢ … = ‖v.1 - v.2‖ ^ w * ∑ i ∈ range (gn y g), ∑ j ∈ range (gn y h), GAt y (gr y g i) (ga y g i) 0 v * GAt y (gr y h j) (ga y h j) z v -/ simp only [mul_sum]
  interval_cases x
  --> hx : 0 < 2
  --> ⊢ HI volume (fun v => ‖v.1 - v.2‖ ^ w * (Gen y g 0 v * Gen y h z v)) (Gf y w g h ((0 + z) % 2))
  · exact (k hz).cg (fun _ => rfl) (by first | ((with_reducible refine congrArg _ ?_); omega) | (congr 1; omega))
  --> hx : 1 < 2
  --> ⊢ HI volume (fun v => ‖v.1 - v.2‖ ^ w * (Gen y g 1 v * Gen y h z v)) (Gf y w g h ((1 + z) % 2))
  · exact (k (z := 1-z) (by omega)).sw.cg (fun v => by rw [Gen_sw (by omega), Gen_sw (by omega), show 1-(1-z) = z by omega, norm_sub_rev]; rfl) (by first | ((with_reducible refine congrArg _ ?_); omega) | (congr 1; omega))
lemma gram0 {g h x z w} (hg : g < nG y) (hh : h < nG y) (hx : x < 2) (hz : z < 2) (hw : w = 0 ∨ w = 3 ∧ g < nF y ∧ h < nF y) :
    HI volume (fun v => ‖v.1-v.2‖^w * (Gen y g x v * Gen y h z v)) (Gram0 y w g x h z) := by
  unfold Gram0; split_ifs
  --> h✝ : h ≤ g
  --> ⊢ HI volume (fun v => ‖v.1 - v.2‖ ^ w * (Gen y g x v * Gen y h z v)) (Gf y w g h ((x + z) % 2))
  · exact genGf F hg hh hx hz (by tauto)
  --> h✝ : ¬h ≤ g
  --> ⊢ HI volume (fun v => ‖v.1 - v.2‖ ^ w * (Gen y g x v * Gen y h z v)) (Gf y w h g ((x + z) % 2))
  · exact (genGf F hh hg hz hx (w := w) (by tauto)).cg (fun _ => by ring) (by rw [add_comm])
lemma Gen2 {g x} (hg : g < nG y) (hx : x < 2) : L2 (Gen y g x) := L2m (by fun_prop) (by simpa using (gram0 F hg hg hx hx (.inl rfl)).1)
lemma GA2 {r a x} (o : OK y r a) (hx : x < 2) : L2 (GAt y r a x) := by
  have := genG F (w := 0) (x := 0) o o (by omega) (by have := np9 y r; /-> this : np y r ≤ 9  ⊢ np y r + np y r + 0 ≤ 20 -/ omega)
  --> this : HI volume (fun z => ‖z.1 - z.2‖ ^ 0 * (GAt y r a 0 z * GAt y r a 0 z)) (∑ k ∈ range 16, AG a a 0 k * RG y 0 r r 0 k)
  refine L2m (by fun_prop) ?_
  --> ⊢ Integrable (fun x_1 => GAt y r a x x_1 * GAt y r a x x_1) volume
  interval_cases x
  --> hx : 0 < 2  ⊢ Integrable (fun x => GAt y r a 0 x * GAt y r a 0 x) volume
  · simpa using this.1
  --> hx : 1 < 2  ⊢ Integrable (fun x => GAt y r a 1 x * GAt y r a 1 x) volume
  · simpa [GA_sw] using this.sw.1
lemma genP {g x b c} (hg : g < nG y) (hx : x < 2) (hb : b < M) (hc : c < M) : ∫ z : S2, orb y b z.1 * orb y c z.2 * Gen y g x z = PX y g x b c := by
  have l {b i} (hb : b < M) (h : RO y (orr b) i ≠ 0) : dg (oa b) ≤ i := by
    by_contra! k; /-> k : i < dg (oa b)  ⊢ False -/ exact h (RO0 F.A F.O hb i k.le)
  have k {b c} (hb : b < M) (hc : c < M) : HI volume (fun z : S2 => orb y b z.1 * orb y c z.2 * Gen y g 0 z) (PF y g b c) := by
    refine (HI.sum fun t ht => HI.sum fun i hi => HI.mul' (RO y (orr b) i) fun h => HI.sum fun j hj => HI.mul' (RO y (orr c) j) fun k =>
      genA F (q := 1) (ok F hg ht) (oa_lt F.A F.O hb) (oa_lt F.A F.O hc) (l hb h) (l hc k) hi hj (by have := np9 y (gr y g t); omega)).ae (ae2.mono fun z hz => ?_) ?_
    --> z : S2;  hz : z.1 ≠ 0 ∧ z.2 ≠ 0 ∧ z.1 - z.2 ≠ 0
    --> ⊢ ∑ i ∈ range (gn y g), ∑ i_1 ∈ range 23, RO y (orr b) i_1 * ∑ i_2 ∈ range 23, RO y (orr c) i_2 * (GAt y (gr y g i) (ga y g i) 0 z * (bm 1 i_1 i_2 z * (Y (oa b) (dir z.1) * Y (oa c) (dir z.2)))) = …
    · rw [Gen, mul_sum, orb_eq F.A F.O hb hz.1, orb_eq F.A F.O hc hz.2.1]; refine rc fun t _ => ?_
      --> t : ℕ;  x✝ : t < gn y g
      --> ⊢ ∑ i ∈ range 23, RO y (orr b) i * ∑ i_1 ∈ range 23, RO y (orr c) i_1 * (GAt y (gr y g t) (ga y g t) 0 z * (bm 1 i i_1 z * …)) = og (oa b) (RO y (orr b)) z.1 * og (oa c) (RO y (orr c)) z.2 * GAt y (gr y g t) (ga y g t) 0 z
      rw [og, og, sum_mul_sum]; simp only [mul_sum, sum_mul]; refine rc fun _ _ => rc fun _ _ => ?_
      --> x✝² : x✝³ < 23;  x✝ : x✝¹ < 23
      --> ⊢ RO y (orr b) x✝³ * (RO y (orr c) x✝¹ * (GAt y (gr y g t) (ga y g t) 0 z * (bm 1 x✝³ x✝¹ z * …))) = RO y (orr b) x✝³ * mo (oa b) x✝³ z.1 * (RO y (orr c) x✝¹ * mo (oa c) x✝¹ z.2) * GAt y (gr y g t) (ga y g t) 0 z
      simp only [bm, mo, pow_one, div_self (norm_ne_zero_iff.2 hz.2.2)]; /-> ⊢ RO y (orr b) x✝³ * (RO y (orr c) x✝¹ * (GAt y (gr y g t) (ga y g t) 0 z * (rm x✝³ z.1 * rm x✝¹ z.2 * 1 * …))) = RO y (orr b) x✝³ * (rm x✝³ z.1 * Y (oa b) (dir z.1)) * (RO y (orr c) x✝¹ * (rm x✝¹ z.2 * Y (oa c) (dir z.2))) * GAt y (gr y g t) (ga y g t) 0 z -/ ring
    --> ⊢ ∑ i ∈ range (gn y g), ∑ i_1 ∈ range 23, RO y (orr b) i_1 * ∑ i_2 ∈ range 23, RO y (orr c) i_2 * ∑ k ∈ range 16, AP (ga y g i) (oa b) (oa c) k * MR y (gr y g i) k 1 i_1 i_2 = PF y g b c
    · rw [PF_eq]; refine rc fun t _ => ?_
      --> t : ℕ;  x✝ : t < gn y g
      --> ⊢ ∑ i ∈ range 23, RO y (orr b) i * ∑ i_1 ∈ range 23, RO y (orr c) i_1 * ∑ k ∈ range 16, AP (ga y g t) (oa b) (oa c) k * MR y (gr y g t) k 1 i i_1 = ∑ k ∈ range 16, AP (ga y g t) (oa b) (oa c) k * RPf y (gr y g t) k (orr b) (orr c)
      simp only [RPf, mul_sum]; rw [sum_comm (s := range 16)]; /-> ⊢ ∑ x ∈ range 23, ∑ x_1 ∈ range 23, ∑ i ∈ range 16, RO y (orr b) x * (RO y (orr c) x_1 * (AP (ga y g t) (oa b) (oa c) i * MR y (gr y g t) i 1 x x_1)) = ∑ y_1 ∈ range 23, ∑ x ∈ range 16, ∑ i ∈ range 23, AP (ga y g t) (oa b) (oa c) x * (RO y (orr b) y_1 * (RO y (orr c) i * MR y (gr y g t) x 1 y_1 i)) -/ refine rc fun _ _ => sum_comm.trans (rc fun _ _ => rc fun _ _ => by ring)
  rw [PX_eq]; interval_cases x
  --> hx : 0 < 2
  --> ⊢ ∫ (z : S2), orb y b z.1 * orb y c z.2 * Gen y g 0 z = if 0 = 0 then PF y g b c else PF y g c b
  · exact (k hb hc).2
  --> hx : 1 < 2
  --> ⊢ ∫ (z : S2), orb y b z.1 * orb y c z.2 * Gen y g 1 z = if 1 = 0 then PF y g b c else PF y g c b
  · exact ((k hc hb).sw.cg (fun z => by rw [Gen_sw (by omega)]; simp [mul_comm]) rfl).2
lemma genF {g} (hg : g < nF y) {z : S2} (h1 : z.1 ≠ 0) (h2 : z.2 ≠ 0) : Gen y g 0 z = (∑ p ∈ range M, ∑ q ∈ range M, yf y g p q * (orb y p z.1 * orb y q z.2)) / ‖z.1-z.2‖ := by
  have e (p q) : yf y g p q = ∑ t ∈ range (gn0 y g), AD (ga0 y g t) (oa p) (oa q) * RM y (gr0 y g t) (rn (orr p)) (rn (orr q)) := rc fun _ _ => ifz fun h => by rw [nz0.1 h, zero_mul]
  simp only [e, sum_mul]; rw [rc fun _ _ => sum_comm, sum_comm, sum_div]
  --> ⊢ Gen y g 0 z = ∑ i ∈ range (gn0 y g), (∑ x ∈ range M, ∑ x_1 ∈ range M, AD (ga0 y g i) (oa x) (oa x_1) * RM y (gr0 y g i) (rn (orr x)) (rn (orr x_1)) * (orb y x z.1 * orb y x_1 z.2)) / ‖z.1 - z.2‖
  have o := @ok y F g
  --> o : ∀ {t : ℕ}, g < nG y → t < gn y g → OK y (gr y g t) (ga y g t)
  simp only [Gen, gF hg] at o ⊢; refine rc fun t ht => ?_
  --> o : ∀ {t : ℕ}, g < nG y → t < gn0 y g → OK y (gr0 y g t) (ga0 y g t);  t : ℕ;  ht : t < gn0 y g
  --> ⊢ GAt y (gr0 y g t) (ga0 y g t) 0 z = (∑ x ∈ range M, ∑ x_1 ∈ range M, AD (ga0 y g t) (oa x) (oa x_1) * RM y (gr0 y g t) (rn (orr x)) (rn (orr x_1)) * (orb y x z.1 * orb y x_1 z.2)) / ‖z.1 - z.2‖
  specialize o (by unfold nG; omega) ht
  --> o : OK y (gr0 y g t) (ga0 y g t)
  obtain ⟨ha, hr⟩ := F.G.2.2.2.2.1 y F.y g hg t ht
  --> ha : ga0 y g t < nA0;  hr : 5 * nRU y ≤ gr0 y g t
  generalize ga0 y g t = a at *; generalize gr0 y g t = r at *
  --> a : ℕ;  ha : a < nA0;  r : ℕ;  hr : 5 * nRU y ≤ r;  o : OK y r a
  --> ⊢ GAt y r a 0 z = (∑ x ∈ range M, ∑ x_1 ∈ range M, AD a (oa x) (oa x_1) * RM y r (rn (orr x)) (rn (orr x_1)) * (orb y x z.1 * orb y x_1 z.2)) / ‖z.1 - z.2‖
  let R (l n x) := ∑ i ∈ range 23, RC y l n i * rm i x
  let W (l k) := ∑ n ∈ range (nr l), ∑ m ∈ range (nr k), RM y r n m * (R l n z.1 * R k m z.2)
  have e1 : RA y r 0 z = W (ul y r 0) (ul y r 1) / ‖z.1-z.2‖ := by
    simp only [RA, np, RX, RR, hr.not_gt, show ¬ r < nRU y by omega, if_true, if_false, sum_range_one, W, R, sum_mul]
    --> ⊢ ∑ x ∈ range 23, ∑ x_1 ∈ range 23, ∑ x_2 ∈ range (nr (ul y r 0)), ∑ i ∈ range (nr (ul y r 1)), RM y r x_2 i * RC y (ul y r 0) x_2 x * RC y (ul y r 1) i x_1 * bm 0 x x_1 z = (∑ x ∈ range (nr (ul y r 0)), ∑ x_1 ∈ range (nr (ul y r 1)), RM y r x x_1 * ∑ i ∈ range 23, RC y (ul y r 0) x i * rm i z.1 * ∑ i ∈ range 23, RC y (ul y r 1) x_1 i * rm i z.2) / ‖z.1 - z.2‖
    simp only [mul_sum, sum_div]; rw [sum4]; /-> ⊢ ∑ k ∈ range (nr (ul y r 0)), ∑ l ∈ range (nr (ul y r 1)), ∑ i ∈ range 23, ∑ j ∈ range 23, RM y r k l * RC y (ul y r 0) k i * RC y (ul y r 1) l j * bm 0 i j z = ∑ x ∈ range (nr (ul y r 0)), ∑ x_1 ∈ range (nr (ul y r 1)), ∑ x_2 ∈ range 23, ∑ i ∈ range 23, RM y r x x_1 * (RC y (ul y r 0) x x_2 * rm x_2 z.1 * (RC y (ul y r 1) x_1 i * rm i z.2)) / ‖z.1 - z.2‖ -/ exact rc fun _ _ => rc fun _ _ => rc fun _ _ => rc fun _ _ => by unfold bm; /-> x✝⁶ : x✝⁷ < nr (ul y r 0);  x✝⁴ : x✝⁵ < nr (ul y r 1);  x✝² : x✝³ < 23;  x✝ : x✝¹ < 23  ⊢ RM y r x✝⁷ x✝⁵ * RC y (ul y r 0) x✝⁷ x✝³ * RC y (ul y r 1) x✝⁵ x✝¹ * (rm x✝³ z.1 * rm x✝¹ z.2 * (‖z.1 - z.2‖ ^ 0 / ‖z.1 - z.2‖)) = RM y r x✝⁷ x✝⁵ * (RC y (ul y r 0) x✝⁷ x✝³ * rm x✝³ z.1 * (RC y (ul y r 1) x✝⁵ x✝¹ * rm x✝¹ z.2)) / ‖z.1 - z.2‖ -/ ring
  have e2 {a n x} (ha : a < 64) (hn : n < na a) (hx : x ≠ 0) : orb y (pix a n) x = R (dg a) n x * Y a (dir x) := by
    have := pix_eq F.A F.O ha hn
    --> this : pix a n < M ∧ oa (pix a n) = a ∧ rn (orr (pix a n)) = n ∧ rl (orr (pix a n)) = dg a
    simp only [orb_eq F.A F.O this.1 hx, og, RO, this.2, R, sum_mul, mo, mul_assoc]
  rw [GAt, e1, div_mul_eq_mul_div]; congr 1
  --> ⊢ W (ul y r 0) (ul y r 1) * At a 0 (dir z.1) (dir z.2) = ∑ x ∈ range M, …
  simp only [sum_orb F.A F.O]
  --> ⊢ … = ∑ a_1 ∈ range 64, ∑ n ∈ range (na a_1), ∑ a_2 ∈ range 64, ∑ n_1 ∈ range (na a_2), AD a (oa (pix a_1 n)) (oa (pix a_2 n_1)) * RM y r (rn (orr (pix a_1 n))) (rn (orr (pix a_2 n_1))) * (orb y (pix a_1 n) z.1 * orb y (pix a_2 n_1) z.2)
  trans ∑ b ∈ range 64, ∑ c ∈ range 64, AD a b c * (W (dg b) (dg c) * (Y b (dir z.1) * Y c (dir z.2)))
  --> ⊢ … = ∑ b ∈ range 64, ∑ c ∈ range 64, AD a b c * (W (dg b) (dg c) * (Y b (dir z.1) * Y c (dir z.2)))
  · simp only [AD, sum_mul]; rw [rc (n := 64) fun _ _ => sum_comm, sum_comm]
    --> ⊢ … = ∑ y ∈ range (an0 a), ∑ x ∈ range 64, ∑ x_1 ∈ range 64, (if ai0 a y 0 = x ∧ ai0 a y 1 = x_1 then ac0 a y else 0) * (W (dg x) (dg x_1) * (Y x (dir z.1) * Y x_1 (dir z.2)))
    have l := @ai_lt F.A a
    --> l : ∀ {t : ℕ}, a < nA → t < an a → ∀ (x : ℕ), autoParam (x < 2) ai_lt._auto_1 → ai a t x < 64
    simp only [At, an, ac, ai, ha, if_true, mul_sum] at l ⊢; refine rc fun t ht => ?_
    --> ht✝ : t✝ < gn0 y g
    --> l : ∀ {t : ℕ}, a < nA → t < an0 a → ∀ (x : ℕ), autoParam (x < 2) ai_lt._auto_1 → ai0 a t x < 64
    --> ht : t < an0 a
    --> ⊢ W (ul y r 0) (ul y r 1) * (ac0 a t * (Y (ai0 a t 0) (dir z.1) * Y (ai0 a t (1 - 0)) (dir z.2))) = ∑ x ∈ range 64, ∑ x_1 ∈ range 64, (if ai0 a t 0 = x ∧ ai0 a t 1 = x_1 then ac0 a t else 0) * …
    have d := F.A.2.2.2.2.2.2.2.2.2.1 a ha t ht
    --> d : ∀ x < 2, dg (ai0 a t x) = al a x ∧ (nAU ≤ a ∨ ai0 a t x < 9)
    simp only [ite_and, ite_mul, zero_mul, sum_ite_irrel, sum_const_zero, sum_ite_eq, mem_range, l o.1 ht 0 (by omega), l o.1 ht 1 (by omega), if_true, (d 0 (by omega)).1, (d 1 (by omega)).1, o.2.2 0 (by omega), o.2.2 1 (by omega)]; /-> ⊢ … = ac0 a t * (W (ul y r 0) (ul y r 1) * (Y (ai0 a t 0) (dir z.1) * Y (ai0 a t 1) (dir z.2))) -/ ring
  --> ⊢ ∑ b ∈ range 64, ∑ c ∈ range 64, AD a b c * (W (dg b) (dg c) * (Y b (dir z.1) * Y c (dir z.2))) = …
  · refine rc fun b hb => Eq.trans (rc fun c hc => ?_) sum_comm
    --> b : ℕ;  hb : b < 64;  c : ℕ;  hc : c < 64
    --> ⊢ … = ∑ y_1 ∈ range (na b), ∑ n ∈ range (na c), AD a (oa (pix b y_1)) (oa (pix c n)) * RM y r (rn (orr (pix b y_1))) (rn (orr (pix c n))) * (orb y (pix b y_1) z.1 * orb y (pix c n) z.2)
    simp only [W, sum_mul, mul_sum]; refine rc fun n hn => rc fun m hm => ?_
    --> n : ℕ;  hn : n < nr (dg b);  m : ℕ;  hm : m < nr (dg c)
    --> ⊢ AD a b c * (RM y r n m * (R (dg b) n z.1 * R (dg c) m z.2) * (Y b (dir z.1) * Y c (dir z.2))) = AD a (oa (pix b n)) (oa (pix c m)) * RM y r (rn (orr (pix b n))) (rn (orr (pix c m))) * (orb y (pix b n) z.1 * orb y (pix c m) z.2)
    simp only [e2 hb hn h1, e2 hc hm h2, (pix_eq F.A F.O hb hn).2, (pix_eq F.A F.O hc hm).2]; /-> ⊢ … = AD a b c * RM y r n m * (R (dg b) n z.1 * Y b (dir z.1) * (R (dg c) m z.2 * Y c (dir z.2))) -/ ring
end G
end
end

-- Module R2
section
noncomputable section
namespace G
open MeasureTheory QM Finset Real Filter Topology Numerics
def tl (a : ℝ) (k : ℕ) (e : ℝ) : ℝ := ∫ s in Set.Ioi e, exp (-(a*s)) / s^(k+1)
lemma tl_int {a e : ℝ} (ha : 0 < a) (he : 0 < e) (k : ℕ) : IntegrableOn (fun s => exp (-(a*s)) / s^k) (Set.Ioi e) := by
  refine ((exp_neg_integrableOn_Ioi e ha).div_const (e^k)).mono' (Measurable.aestronglyMeasurable (by fun_prop)) ?_
  --> ⊢ ∀ᵐ (a_1 : ℝ) ∂volume.restrict (Set.Ioi e), ‖rexp (-(a * a_1)) / a_1 ^ k‖ ≤ rexp (-a * a_1) / e ^ k
  filter_upwards [ae_restrict_mem measurableSet_Ioi] with s (hs : e < s)
  --> s : ℝ;  hs : e < s  ⊢ ‖rexp (-(a * s)) / s ^ k‖ ≤ rexp (-a * s) / e ^ k
  have := he.trans hs
  --> this : 0 < s
  rw [norm_of_nonneg (by positivity), neg_mul]; /-> ⊢ rexp (-(a * s)) / s ^ k ≤ rexp (-(a * s)) / e ^ k -/ gcongr
abbrev Z0 (g : ℝ → ℝ) (c : ℝ) := Tendsto g (𝓝[>] 0) (𝓝 c)
lemma Z0.cg {f g c d} (h : Z0 f c) (e : ∀ x > 0, f x = g x) (k : c = d) : Z0 g d := k ▸ tendsto_nhdsWithin_congr e h
lemma Z0.of {f : ℝ → ℝ} (h : Continuous f) : Z0 f (f 0) := h.continuousWithinAt
lemma tl_log {a : ℝ} (ha : 1 ≤ a) : Z0 (fun e => tl 1 0 (a*e) - tl 1 0 e) (-log a) := by
  have a0 : 0 < a := by linarith
  have c : Continuous fun e : ℝ => ∫ t in (1:ℝ)..a, exp (-(t*e)) / max t 1 :=
    intervalIntegral.continuous_parametric_intervalIntegral_of_continuous' (f := fun e t : ℝ => exp (-(t*e)) / max t 1) (show Continuous fun z : ℝ × ℝ => exp (-(z.2*z.1)) / max z.2 1 from Continuous.div₀ (by fun_prop) (by fun_prop) fun x => by positivity) _ _
  have m : ∀ e, ∫ t in (1:ℝ)..a, exp (-(t*e)) / max t 1 = ∫ t in (1:ℝ)..a, exp (-(t*e)) / t := fun e =>
    intervalIntegral.integral_congr fun t ht => by rw [Set.uIcc_of_le ha] at ht; /-> e t : ℝ;  ht : t ∈ Set.Icc 1 a  ⊢ rexp (-(t * e)) / max t 1 = rexp (-(t * e)) / t -/ simp [ht.1]
  refine Z0.cg (Z0.of c).neg (fun e he => ?_) (by rw [m]; /-> ⊢ -∫ (t : ℝ) in 1..a, rexp (-(t * 0)) / t = -log a -/ simp [integral_inv_of_pos one_pos a0])
  --> e : ℝ;  he : e > 0  ⊢ -∫ (t : ℝ) in 1..a, rexp (-(t * e)) / max t 1 = tl 1 0 (a * e) - tl 1 0 e
  rw [m, tl, tl, ← intervalIntegral.integral_interval_add_Ioi (tl_int one_pos he _) (tl_int one_pos (mul_pos a0 he) _)]
  --> ⊢ -∫ (t : ℝ) in 1..a, rexp (-(t * e)) / t = (∫ (s : ℝ) in Set.Ioi (a * e), rexp (-(1 * s)) / s ^ (0 + 1)) - ((∫ (x : ℝ) in e..a * e, rexp (-(1 * x)) / x ^ (0 + 1)) + ∫ (x : ℝ) in Set.Ioi (a * e), rexp (-(1 * x)) / x ^ (0 + 1) ∂volume)
  have := intervalIntegral.mul_integral_comp_mul_right (f := fun s => exp (-(1*s)) / s^(0+1)) (a := 1) (b := a) (c := e)
  --> this : e * ∫ (x : ℝ) in 1..a, rexp (-(1 * (x * e))) / (x * e) ^ (0 + 1) = ∫ (x : ℝ) in 1 * e..a * e, rexp (-(1 * x)) / x ^ (0 + 1)
  rw [one_mul e] at this; rw [← this, ← intervalIntegral.integral_const_mul]; simp [-intervalIntegral.integral_const_mul]
  --> this : … = ∫ (x : ℝ) in e..a * e, rexp (-(1 * x)) / x ^ (0 + 1)
  --> ⊢ ∫ (t : ℝ) in 1..a, rexp (-(t * e)) / t = ∫ (x : ℝ) in 1..a, e * (rexp (-(x * e)) / (x * e))
  congr 1; ext t; /-> t : ℝ  ⊢ rexp (-(t * e)) / t = e * (rexp (-(t * e)) / (t * e)) -/ field_simp
lemma tl_small : Z0 (fun e => e * tl 1 0 e) 0 := by
  refine squeeze_zero' (g := fun e => 2 * √e) (eventually_nhdsWithin_of_forall fun e (he : 0 < e) => ?_) (eventually_nhdsWithin_of_forall fun e (he : 0 < e) => ?_) (Z0.cg (Z0.of (f := fun e => 2 * √e) (by fun_prop)) (fun _ _ => rfl) (by simp))
  --> e : ℝ;  he : 0 < e  ⊢ 0 ≤ e * tl 1 0 e
  · exact mul_nonneg he.le (setIntegral_nonneg measurableSet_Ioi fun s hs => by have := he.trans hs; /-> s : ℝ;  hs : s ∈ Set.Ioi e;  this : 0 < s  ⊢ 0 ≤ rexp (-(1 * s)) / s ^ (0 + 1) -/ positivity)
  --> e : ℝ;  he : 0 < e  ⊢ e * tl 1 0 e ≤ 2 * √e
  have : tl 1 0 e ≤ ∫ s in Set.Ioi e, s ^ (-(1/2+1) : ℝ) := by
    refine setIntegral_mono_on (tl_int one_pos he _) (integrableOn_Ioi_rpow_of_lt (by norm_num) he) measurableSet_Ioi fun s hs => ?_
    --> s : ℝ;  hs : s ∈ Set.Ioi e  ⊢ rexp (-(1 * s)) / s ^ (0 + 1) ≤ s ^ (-(1 / 2 + 1))
    have h := he.trans hs
    --> h : 0 < s
    rw [rpow_neg h.le, rpow_add_one h.ne', ← sqrt_eq_rpow, exp_neg, div_eq_mul_inv, ← mul_inv]; simp only [one_mul, zero_add, pow_one]; gcongr
    --> ⊢ √s ≤ rexp s
    nlinarith [add_one_le_exp s, sq_sqrt h.le, sq_nonneg (√s - 1)]
  grw [this]; rw [integral_Ioi_rpow_of_lt (by norm_num) he]; norm_num
  --> ⊢ e * (e ^ (-(1 / 2)) / (1 / 2)) ≤ 2 * √e
  rw [rpow_neg he.le, ← sqrt_eq_rpow]; have := sqrt_pos.2 he; field_simp; /-> this : 0 < √e  ⊢ e ≤ √e ^ 2 -/ rw [sq_sqrt he.le]
def Sing (d : ℕ) (g : ℝ → ℝ) (v : ℝ) : Prop := ∃ (b : ℝ) (c : ℕ → ℝ), Z0 (fun e => g e - (b * tl 1 0 e + ∑ j ∈ range d, c j / e^(j+1))) v
lemma Sing.cg {d f g v w} (h : Sing d f v) (e : ∀ x > 0, f x = g x) (k : v = w) : Sing d g w := by
  obtain ⟨b,c,h⟩ := h; /-> b : ℝ;  c : ℕ → ℝ;  h : Z0 (fun e => f e - (b * tl 1 0 e + ∑ j ∈ range d, c j / e ^ (j + 1))) v -/ exact ⟨b,c,h.cg (fun x hx => by rw [e x hx]) k⟩
lemma Sing.of {d g v} (h : Z0 g v) : Sing d g v := ⟨0,0, by simpa using h⟩
lemma Sing.add {d f g v w} (h : Sing d f v) (k : Sing d g w) : Sing d (fun x => f x + g x) (v+w) := by
  obtain ⟨b,c,h⟩ := h; obtain ⟨b',c',k⟩ := k
  --> b : ℝ;  c : ℕ → ℝ;  h : Z0 (fun e => f e - (b * tl 1 0 e + ∑ j ∈ range d, c j / e ^ (j + 1))) v
  --> b' : ℝ;  c' : ℕ → ℝ;  k : Z0 (fun e => g e - (b' * tl 1 0 e + ∑ j ∈ range d, c' j / e ^ (j + 1))) w
  exact ⟨b+b', c+c', Z0.cg (h.add k) (fun x _ => by simp only [Pi.add_apply, add_div, sum_add_distrib]; ring) rfl⟩
lemma Sing.mul {d f v} (h : Sing d f v) (a : ℝ) : Sing d (fun x => a * f x) (a*v) := by
  obtain ⟨b,c,h⟩ := h
  --> b : ℝ;  c : ℕ → ℝ;  h : Z0 (fun e => f e - (b * tl 1 0 e + ∑ j ∈ range d, c j / e ^ (j + 1))) v
  exact ⟨a*b, fun j => a * c j, Z0.cg (h.const_mul a) (fun x _ => by simp only [mul_div_assoc, ← mul_sum]; ring) rfl⟩
lemma Sing.sum {ι} {d} (s : Finset ι) {f : ι → ℝ → ℝ} {v : ι → ℝ} (h : ∀ i ∈ s, Sing d (f i) (v i)) : Sing d (fun x => ∑ i ∈ s, f i x) (∑ i ∈ s, v i) := by
  induction s using Finset.cons_induction with
  --> h : ∀ i ∈ ∅, Sing d (f i) (v i)  ⊢ Sing d (fun x => ∑ i ∈ ∅, f i x) (∑ i ∈ ∅, v i)
  | empty => exact Sing.of (by simp [Z0])
  --> a : ι;  ha : a ∉ s
  --> ih : (∀ i ∈ s, Sing d (f i) (v i)) → Sing d (fun x => ∑ i ∈ s, f i x) (∑ i ∈ s, v i)
  --> h : ∀ i ∈ cons a s ha, Sing d (f i) (v i)
  --> ⊢ Sing d (fun x => ∑ i ∈ cons a s ha, f i x) (∑ i ∈ cons a s ha, v i)
  | cons a s ha ih => simp only [sum_cons]; /-> ⊢ Sing d (fun x => f a x + ∑ i ∈ s, f i x) (v a + ∑ i ∈ s, v i) -/ exact (h a (by simp)).add (ih fun i hi => h i (by simp [hi]))
lemma Sing.uniq {d g v w} (h : Sing d g v) (k : Z0 g w) : w = v := by
  obtain ⟨b,c,h⟩ := h
  --> b : ℝ;  c : ℕ → ℝ;  h : Z0 (fun e => g e - (b * tl 1 0 e + ∑ j ∈ range d, c j / e ^ (j + 1))) v
  have H := k.sub h; simp only [sub_sub_cancel] at H; clear h k
  --> H : Tendsto (fun x => b * tl 1 0 x + ∑ j ∈ range d, c j / x ^ (j + 1)) (𝓝[>] 0) (𝓝 (w - v))
  rw [← sub_eq_zero]; generalize w - v = u at H
  --> u : ℝ;  H : Tendsto (fun x => b * tl 1 0 x + ∑ j ∈ range d, c j / x ^ (j + 1)) (𝓝[>] 0) (𝓝 u)
  --> ⊢ u = 0
  induction d with
  | zero =>
    --> H : Tendsto (fun x => b * tl 1 0 x + ∑ j ∈ range 0, c j / x ^ (j + 1)) (𝓝[>] 0) (𝓝 u)
    simp only [sum_range_zero, add_zero] at H
    --> H : Tendsto (fun x => b * tl 1 0 x) (𝓝[>] 0) (𝓝 u)
    have t : Tendsto (fun e : ℝ => 2*e) (𝓝[>] 0) (𝓝[>] 0) := tendsto_nhdsWithin_iff.2 ⟨by simpa using Z0.of (f := fun e => 2*e) (by fun_prop), eventually_nhdsWithin_of_forall fun e he => by simpa using he⟩
    have := tendsto_nhds_unique ((tl_log one_le_two).const_mul b) (((H.comp t).sub H).congr fun e => by simp [mul_sub])
    --> this : b * -log 2 = u - u
    have : b = 0 := by rw [sub_self] at this; /-> this : b * -log 2 = 0 -/ exact (mul_eq_zero.1 this).resolve_right (neg_ne_zero.2 (log_pos one_lt_two).ne')
    simpa [this, eq_comm] using H
  | succ d ih =>
    --> ih : Tendsto (fun x => b * tl 1 0 x + ∑ j ∈ range d, c j / x ^ (j + 1)) (𝓝[>] 0) (𝓝 u) → u = 0
    --> H : Tendsto (fun x => b * tl 1 0 x + ∑ j ∈ range (d + 1), c j / x ^ (j + 1)) (𝓝[>] 0) (𝓝 u)
    have a := H.mul (Z0.of (f := fun e => e^(d+1)) (by fun_prop))
    --> a : Tendsto (fun x => (b * tl 1 0 x + ∑ j ∈ range (d + 1), c j / x ^ (j + 1)) * x ^ (d + 1)) (𝓝[>] 0) (𝓝 (u * 0 ^ (d + 1)))
    have := tendsto_nhds_unique (Z0.cg (((Z0.of (f := fun e => b * e^d) (by fun_prop)).mul tl_small).add (Z0.of (f := fun e => e * ∑ j ∈ range d, c j * e^(d-(j+1)) + c d) (by fun_prop))) (fun e he => by
      --> e : ℝ;  he : e > 0
      --> ⊢ b * e ^ d * (e * tl 1 0 e) + (e * ∑ j ∈ range d, c j * e ^ (d - (j + 1)) + c d) = (b * tl 1 0 e + ∑ j ∈ range (d + 1), c j / e ^ (j + 1)) * e ^ (d + 1)
      have : ∑ j ∈ range d, c j * e^(d-(j+1)) = e^d * ∑ j ∈ range d, c j / e^(j+1) := by
        rw [mul_sum]; /-> ⊢ ∑ j ∈ range d, c j * e ^ (d - (j + 1)) = ∑ i ∈ range d, e ^ d * (c i / e ^ (i + 1)) -/ exact sum_congr rfl fun j hj => by rw [pow_sub₀ e he.ne' (mem_range.1 hj)]; simp only [Nat.succ_eq_add_one]; /-> j : ℕ;  hj : j ∈ range d  ⊢ c j * (e ^ d * (e ^ (j + 1))⁻¹) = e ^ d * (c j / e ^ (j + 1)) -/ ring
      rw [this, sum_range_succ]; field_simp; ring) rfl) a
    --> this : b * 0 ^ d * 0 + (0 * ∑ j ∈ range d, c j * 0 ^ (d - (j + 1)) + c d) = u * 0 ^ (d + 1)
    simp at this; /-> this : c d = 0 -/ exact ih (by simpa [sum_range_succ, this] using H)
lemma sing_exp (a : ℝ) (k : ℕ) (hk : k ≤ 18) : Sing 18 (fun e => exp (a*e) / e^k) (a^k / k.factorial) := by
  have A : Sing 18 (fun e => ∑ i ∈ range k, (a*e)^i / i.factorial / e^k) (∑ i ∈ range k, 0) := Sing.sum _ fun i hi => by
    --> i : ℕ;  hi : i ∈ range k  ⊢ Sing 18 (fun e => (a * e) ^ i / ↑i.factorial / e ^ k) 0
    obtain ⟨j, rfl⟩ := Nat.exists_eq_add_of_lt (mem_range.1 hi)
    --> j : ℕ;  hk : i + j + 1 ≤ 18;  hi : i ∈ range (i + j + 1)
    --> ⊢ Sing 18 (fun e => (a * e) ^ i / ↑i.factorial / e ^ (i + j + 1)) 0
    refine ⟨0, fun n => if n = j then a^i / i.factorial else 0, Z0.cg tendsto_const_nhds (fun e he => ?_) rfl⟩
    --> e : ℝ;  he : e > 0
    --> ⊢ 0 = … e - (0 * tl 1 0 e + ∑ j_1 ∈ range 18, (fun n => if n = j then a ^ i / ↑i.factorial else 0) j_1 / e ^ (j_1 + 1))
    simp only [ite_div, zero_div, sum_ite_eq', mem_range, if_pos (show j < 18 by omega)]; field_simp; /-> ⊢ 0 * ↑i.factorial * e ^ (i + j + 1) * e ^ (j + 1) = (a * e) ^ i * e ^ (j + 1) - e ^ (i + j + 1) * (0 * ↑i.factorial * tl 1 0 e * e ^ (j + 1) + a ^ i) -/ ring
  have B : Z0 (fun e => (exp (a*e) - ∑ i ∈ range (k+1), (a*e)^i / i.factorial) / e^k) 0 := by
    have := (Real.exp_sub_sum_range_succ_isLittleO_pow k).comp_tendsto (Z0.cg (Z0.of (f := fun e => a*e) (by fun_prop)) (fun _ _ => rfl) (mul_zero a))
    --> this : ((fun x => rexp x - ∑ i ∈ range (k + 1), x ^ i / ↑i.factorial) ∘ HMul.hMul a) =o[𝓝[>] 0] ((fun x => x ^ k) ∘ HMul.hMul a)
    simp only [Function.comp_def] at this
    --> this : (fun x => rexp (a * x) - ∑ i ∈ range (k + 1), (a * x) ^ i / ↑i.factorial) =o[𝓝[>] 0] fun x => (a * x) ^ k
    exact (this.trans_isBigO (by simp only [mul_pow]; exact Asymptotics.isBigO_const_mul_self _ _ _)).tendsto_div_nhds_zero
  refine (A.add (Sing.of (B.add_const (a^k/k.factorial)))).cg (fun e he => ?_) (by simp)
  --> e : ℝ;  he : e > 0
  --> ⊢ ∑ i ∈ range k, (a * e) ^ i / ↑i.factorial / e ^ k + ((rexp (a * e) - ∑ i ∈ range (k + 1), (a * e) ^ i / ↑i.factorial) / e ^ k + a ^ k / ↑k.factorial) = rexp (a * e) / e ^ k
  rw [← sum_div, sum_range_succ, mul_pow]; field_simp; /-> ⊢ (∑ x ∈ range k, (a * e) ^ x / ↑x.factorial) * ↑k.factorial + (rexp (a * e) * ↑k.factorial - ((∑ x ∈ range k, (a * e) ^ x / ↑x.factorial) * ↑k.factorial + e ^ k * a ^ k) + e ^ k * a ^ k) = rexp (a * e) * ↑k.factorial -/ ring
lemma sing_tl (n k : ℕ) (hk : k ≤ 18) : Sing 18 (tl (56*(n+1) : ℕ) k) (FPn k n) := by
  have a1 : (1:ℝ) ≤ (56*(n+1) : ℕ) := by norm_cast; /-> ⊢ 1 ≤ 56 * (n + 1) -/ omega
  induction k with
  | zero =>
    --> hk : 0 ≤ 18  ⊢ Sing 18 (tl (↑(56 * (n + 1))) 0) (FPn 0 n)
    rw [FPn, if_pos rfl]; generalize ((56*(n+1) : ℕ) : ℝ) = a at *
    --> a : ℝ;  a1 : 1 ≤ a  ⊢ Sing 18 (tl a 0) (-log a)
    have a0 : 0 < a := by linarith
    refine ⟨1, 0, (tl_log a1).cg (fun e he => ?_) rfl⟩
    --> e : ℝ;  he : e > 0
    --> ⊢ tl 1 0 (a * e) - tl 1 0 e = tl a 0 e - (1 * tl 1 0 e + ∑ j ∈ range 18, 0 j / e ^ (j + 1))
    have := integral_comp_mul_left_Ioi (fun s => a * (exp (-s) / s)) e a0
    --> this : ∫ (x : ℝ) in Set.Ioi e, a * (rexp (-(a * x)) / (a * x)) = a⁻¹ • ∫ (x : ℝ) in Set.Ioi (a * e), a * (rexp (-x) / x)
    simp [tl]; rw [integral_const_mul a (fun s => exp (-s) / s), smul_eq_mul, inv_mul_cancel_left₀ a0.ne'] at this
    --> this : ∫ (x : ℝ) in Set.Ioi e, a * (rexp (-(a * x)) / (a * x)) = ∫ (a : ℝ) in Set.Ioi (a * e), rexp (-a) / a
    --> ⊢ ∫ (s : ℝ) in Set.Ioi (a * e), rexp (-s) / s = ∫ (s : ℝ) in Set.Ioi e, rexp (-(a * s)) / s
    rw [← this]; congr 1; ext s; /-> s : ℝ  ⊢ a * (rexp (-(a * s)) / (a * s)) = rexp (-(a * s)) / s -/ field_simp
  | succ k ih =>
    --> ih : k ≤ 18 → Sing 18 (tl (↑(56 * (n + 1))) k) (FPn k n);  hk : k + 1 ≤ 18
    --> ⊢ Sing 18 (tl (↑(56 * (n + 1))) (k + 1)) (FPn (k + 1) n)
    rw [FPn, if_neg (by omega), Nat.add_sub_cancel]; generalize ((56*(n+1) : ℕ) : ℝ) = a at *
    --> a : ℝ;  a1 : 1 ≤ a;  ih : k ≤ 18 → Sing 18 (tl a k) (FPn k n)
    --> ⊢ Sing 18 (tl a (k + 1)) (((-a) ^ (k + 1) / ↑(k + 1).factorial - a * FPn k n) / ↑(k + 1))
    have a0 : 0 < a := by linarith
    refine (((sing_exp (-a) (k+1) hk).add ((ih (by omega)).mul (-a))).mul (1/(k+1))).cg (fun e he => ?_) (by push_cast; /-> ⊢ 1 / (↑k + 1) * ((-a) ^ (k + 1) / ↑(k + 1).factorial + -a * FPn k n) = … / (↑k + 1) -/ ring)
    --> e : ℝ;  he : e > 0  ⊢ 1 / (↑k + 1) * (rexp (-a * e) / e ^ (k + 1) + -a * tl a k e) = tl a (k + 1) e
    have i1 := (tl_int a0 he (k+1)).const_mul (-a); have i2 := (tl_int a0 he (k+1+1)).const_mul (k+1)
    --> i1 : Integrable (fun x => -a * (rexp (-(a * x)) / x ^ (k + 1))) (volume.restrict (Set.Ioi e))
    --> i2 : Integrable (fun x => (↑k + 1) * (rexp (-(a * x)) / x ^ (k + 1 + 1))) (volume.restrict (Set.Ioi e))
    have d : ∀ s ∈ Set.Ici e, HasDerivAt (fun s => exp (-(a*s)) / s^(k+1)) (-a * (exp (-(a*s)) / s^(k+1)) - (k+1) * (exp (-(a*s)) / s^(k+1+1))) s := fun s hs => by
      --> s : ℝ;  hs : s ∈ Set.Ici e
      --> ⊢ HasDerivAt (fun s => rexp (-(a * s)) / s ^ (k + 1)) (-a * (rexp (-(a * s)) / s ^ (k + 1)) - (↑k + 1) * (rexp (-(a * s)) / s ^ (k + 1 + 1))) s
      have : 0 < s := lt_of_lt_of_le he hs
      refine (((hasDerivAt_id' s).const_mul a).fun_neg.exp.fun_div (hasDerivAt_pow (k+1) s) (by positivity)).congr_deriv ?_
      --> ⊢ (rexp (-(a * s)) * -(a * 1) * s ^ (k + 1) - rexp (-(a * s)) * (↑(k + 1) * s ^ (k + 1 - 1))) / (s ^ (k + 1)) ^ 2 = … - …
      simp only [Nat.add_sub_cancel]; push_cast; field_simp; /-> ⊢ (-(a * s ^ (k + 1)) - (↑k + 1) * s ^ k) * s ^ (k + 1 + 1) = s ^ (k + 1) * (-(a * s ^ (k + 1 + 1)) - s ^ (k + 1) * (↑k + 1)) -/ ring
    have := integral_Ioi_of_hasDerivAt_of_tendsto' d (i1.sub i2) (tendsto_zero_of_hasDerivAt_of_integrableOn_Ioi (fun s hs => d s (Set.Ioi_subset_Ici_self hs)) (i1.sub i2) (tl_int a0 he _))
    --> this : ∫ (x : ℝ) in Set.Ioi e, -a * (rexp (-(a * x)) / x ^ (k + 1)) - (↑k + 1) * (rexp (-(a * x)) / x ^ (k + 1 + 1)) = 0 - rexp (-(a * e)) / e ^ (k + 1)
    rw [integral_sub i1 i2, integral_const_mul, integral_const_mul] at this
    --> this : (-a * ∫ (a_1 : ℝ) in Set.Ioi e, rexp (-(a * a_1)) / a_1 ^ (k + 1)) - (↑k + 1) * ∫ (a_1 : ℝ) in Set.Ioi e, rexp (-(a * a_1)) / a_1 ^ (k + 1 + 1) = 0 - rexp (-(a * e)) / e ^ (k + 1)
    rw [one_div, inv_mul_eq_iff_eq_mul₀ (by positivity), neg_mul a e]; unfold tl; /-> ⊢ rexp (-(a * e)) / e ^ (k + 1) + -a * ∫ (s : ℝ) in Set.Ioi e, rexp (-(a * s)) / s ^ (k + 1) = (↑k + 1) * ∫ (s : ℝ) in Set.Ioi e, rexp (-(a * s)) / s ^ (k + 1 + 1) -/ linarith
lemma finite_part {ι} (S : Finset ι) (c : ι → ℝ) (n m : ι → ℕ) (f : ℝ → ℝ) (hf : IntegrableOn f (Set.Ioi 0))
    (h : ∀ s > 0, f s = ∑ i ∈ S, c i * (s^m i / s^18 * exp (-((56*(n i+1) : ℕ) * s)))) : ∫ s in Set.Ioi 0, f s = ∑ i ∈ S, c i * FP (n i) (m i) := by
  have Z : ∀ f : ℝ → ℝ, IntegrableOn f (Set.Ioi 0) → Z0 (fun e => ∫ s in Set.Ioi e, f s) (∫ s in Set.Ioi 0, f s) := fun f hf =>
    (hf.continuousWithinAt_Ici_primitive_Ioi).mono Set.Ioi_subset_Ici_self
  have A : ∀ n m : ℕ, (∀ e > 0, IntegrableOn (fun s : ℝ => s^m / s^18 * exp (-((56*(n+1) : ℕ) * s))) (Set.Ioi e)) ∧ Sing 18 (fun e => ∫ s in Set.Ioi e, s^m / s^18 * exp (-((56*(n+1) : ℕ) * s))) (FP n m) := fun n m => by
    --> h : ∀ s > 0, f s = ∑ i ∈ S, c i * (s ^ m✝ i / s ^ 18 * rexp (-(↑(56 * (n✝ i + 1)) * s)));  n m : ℕ
    --> ⊢ (∀ e > 0, IntegrableOn (fun s => s ^ m / s ^ 18 * rexp (-(↑(56 * (n + 1)) * s))) (Set.Ioi e) volume) ∧ Sing 18 (fun e => ∫ (s : ℝ) in Set.Ioi e, s ^ m / s ^ 18 * rexp (-(↑(56 * (n + 1)) * s))) (FP n m)
    have a0 : (0:ℝ) < (56*(n+1) : ℕ) := by positivity
    have T := sing_tl n (17-m) (by omega)
    --> T : Sing 18 (tl (↑(56 * (n + 1))) (17 - m)) (FPn (17 - m) n)
    rw [FP]; generalize ((56*(n+1) : ℕ) : ℝ) = a at *
    --> a : ℝ;  a0 : 0 < a;  T : Sing 18 (tl a (17 - m)) (FPn (17 - m) n)
    --> ⊢ (∀ e > 0, IntegrableOn (fun s => s ^ m / s ^ 18 * rexp (-(a * s))) (Set.Ioi e) volume) ∧ Sing 18 (fun e => ∫ (s : ℝ) in Set.Ioi e, s ^ m / s ^ 18 * rexp (-(a * s))) (if m < 18 then FPn (17 - m) n else ↑(m - 18).factorial / a ^ (m - 18 + 1))
    split_ifs with hm
    --> hm : m < 18  ⊢ … ∧ Sing 18 … (FPn (17 - m) n)
    · have E : ∀ e > (0:ℝ), Set.EqOn (fun s => exp (-(a*s)) / s^(17-m+1)) (fun s => s^m / s^18 * exp (-(a*s))) (Set.Ioi e) := fun e he s hs => by
        --> e : ℝ;  he : e > 0;  s : ℝ;  hs : s ∈ Set.Ioi e
        --> ⊢ (fun s => rexp (-(a * s)) / s ^ (17 - m + 1)) s = (fun s => s ^ m / s ^ 18 * rexp (-(a * s))) s
        have := he.trans hs
        --> this : 0 < s
        simp only; rw [show 17-m+1 = 18-m by omega, pow_sub₀ s this.ne' hm.le]; /-> ⊢ rexp (-(a * s)) / (s ^ 18 * (s ^ m)⁻¹) = s ^ m / s ^ 18 * rexp (-(a * s)) -/ field_simp
      exact ⟨fun e he => (tl_int a0 he _).congr_fun (E e he) measurableSet_Ioi, T.cg (fun e he => setIntegral_congr_fun measurableSet_Ioi (E e he)) rfl⟩
    --> hm : ¬m < 18  ⊢ … ∧ Sing 18 … (↑(m - 18).factorial / a ^ (m - 18 + 1))
    · have E : ∀ e > (0:ℝ), Set.EqOn (fun s => s^(m-18) * exp (-(a*s))) (fun s => s^m / s^18 * exp (-(a*s))) (Set.Ioi e) := fun e he s hs => by
        --> e : ℝ;  he : e > 0;  s : ℝ;  hs : s ∈ Set.Ioi e
        --> ⊢ (fun s => s ^ (m - 18) * rexp (-(a * s))) s = (fun s => s ^ m / s ^ 18 * rexp (-(a * s))) s
        have := he.trans hs
        --> this : 0 < s
        simp only; /-> ⊢ s ^ (m - 18) * rexp (-(a * s)) = s ^ m / s ^ 18 * rexp (-(a * s)) -/ rw [pow_sub₀ s this.ne' (by omega), div_eq_mul_inv]
      exact ⟨fun e he => ((gintg a0 _).mono_set (Set.Ioi_subset_Ioi he.le)).congr_fun (E e he) measurableSet_Ioi, (Sing.of (Z _ (gintg a0 (m-18)))).cg (fun e he => setIntegral_congr_fun measurableSet_Ioi (E e he)) (gint a0 _)⟩
  refine ((Sing.sum S fun i _ => (A (n i) (m i)).2.mul (c i)).cg (fun e he => ?_) rfl).uniq (Z f hf)
  --> e : ℝ;  he : e > 0
  --> ⊢ ∑ i ∈ S, c i * ∫ (s : ℝ) in Set.Ioi e, s ^ m i / s ^ 18 * rexp (-(↑(56 * (n i + 1)) * s)) = ∫ (s : ℝ) in Set.Ioi e, f s
  rw [setIntegral_congr_fun measurableSet_Ioi fun s hs => h s (he.trans hs), integral_finset_sum _ fun i _ => ((A _ _).1 e he).const_mul _]
  --> ⊢ … = ∑ i ∈ S, ∫ (a : ℝ) in Set.Ioi e, c i * (a ^ m i / a ^ 18 * rexp (-(↑(56 * (n i + 1)) * a))) ∂volume
  simp only [integral_const_mul]
end G
end
end

-- Module B3
section
noncomputable section
namespace G
open MeasureTheory QM Finset Real Filter Topology
open Numerics hiding sq
set_option maxHeartbeats 400000
def FS : Submodule ℝ ((ℝ → ℝ) × ℝ) := .span ℝ (Set.range fun i : ℕ × ℕ => (fun s => s^i.2/s^18*exp (-((56*(i.1+1):ℕ)*s)), FP i.1 i.2))
lemma FS_sum {n} {f : ℕ → ℝ → ℝ} {c : ℕ → ℝ} (h : ∀ i, (f i, c i) ∈ FS) : (fun s => ∑ i ∈ range n, f i s, ∑ i ∈ range n, c i) ∈ FS := by
  convert FS.sum_mem (t := range n) fun i _ => h i <;> simp [Prod.fst_sum, Prod.snd_sum]
lemma FS_mul {f : ℝ → ℝ} {c} (a : ℝ) (h : (f,c) ∈ FS) : (fun s => a * f s, a*c) ∈ FS := FS.smul_mem a h
lemma FS_int {f g : ℝ → ℝ} {c} (h : (f,c) ∈ FS) (i : IntegrableOn g (Set.Ioi 0)) (e : ∀ s > 0, g s = f s) : ∫ s in Set.Ioi 0, g s = c := by
  obtain ⟨l,h⟩ := Finsupp.mem_span_range_iff_exists_finsupp.1 h
  --> l : ℕ × ℕ →₀ ℝ
  --> h : (l.sum fun i a => a • (fun s => s ^ i.2 / s ^ 18 * rexp (-(↑(56 * (i.1 + 1)) * s)), FP i.1 i.2)) = (f, c)
  rw [finite_part l.support l (·.1) (·.2) g i fun s hs => (e s hs).trans (by simpa [Finsupp.sum, Prod.fst_sum] using (congrFun (congrArg Prod.fst h) s).symm)]
  --> ⊢ ∑ i ∈ l.support, l i * FP i.1 i.2 = c
  simpa [Finsupp.sum, Prod.snd_sum] using congrArg Prod.snd h
def Zr (c : ℕ → ℕ → ℝ) (s : ℝ) := EP 83 c s / s^10 * exp (-(28*s))
def Z3 (c d : ℕ → ℕ → ℝ) := ∑ e ∈ range 2, ∑ m ∈ range 83, c e m * ∑ f ∈ range 2, ∑ n ∈ range 83, d f n * FP (e+f) (m+n)
lemma FS_Z (c d) : (fun s => s^2 * (Zr c s * Zr d s), Z3 c d) ∈ FS := by
  have := FS_sum (n := 2) fun e => FS_sum (n := 83) fun m => FS_mul (c e m) <| FS_sum (n := 2) fun f => FS_sum (n := 83) fun n => FS_mul (d f n) (Submodule.subset_span ⟨(e+f,m+n), rfl⟩)
  --> this : (fun s => ∑ i ∈ range 2, ∑ i_1 ∈ range 83, c i i_1 * ∑ i_2 ∈ range 2, ∑ i_3 ∈ range 83, d i_2 i_3 * (s ^ (i + i_2, i_1 + i_3).2 / s ^ 18 * rexp (-(↑(56 * ((i + i_2, i_1 + i_3).1 + 1)) * s))), ∑ i ∈ range 2, ∑ i_1 ∈ range 83, c i i_1 * ∑ i_2 ∈ range 2, ∑ i_3 ∈ range 83, d i_2 i_3 * FP (i + i_2, i_1 + i_3).1 (i + i_2, i_1 + i_3).2) ∈ FS
  have k : ∀ f g : ℝ → ℝ, (f, Z3 c d) ∈ FS → (∀ s, f s = g s) → (g, Z3 c d) ∈ FS := fun f g h e => funext e ▸ h
  refine k _ _ this fun s => ?_
  --> s : ℝ
  --> ⊢ ∑ i ∈ range 2, ∑ i_1 ∈ range 83, c i i_1 * ∑ i_2 ∈ range 2, ∑ i_3 ∈ range 83, d i_2 i_3 * (s ^ (i + i_2, i_1 + i_3).2 / s ^ 18 * rexp (-(↑(56 * ((i + i_2, i_1 + i_3).1 + 1)) * s))) = s ^ 2 * (Zr c s * Zr d s)
  trans EP 83 c s * (EP 83 d s * (exp (-(56*s))/s^18))
  --> ⊢ … = EP 83 c s * (EP 83 d s * (rexp (-(56 * s)) / s ^ 18))
  · simp only [EP, sum_mul]; refine rc fun e _ => rc fun m _ => ?_; simp only [mul_sum]; refine rc fun f _ => rc fun n _ => ?_
    --> e : ℕ;  x✝³ : e < 2;  m : ℕ;  x✝² : m < 83;  f : ℕ;  x✝¹ : f < 2;  n : ℕ;  x✝ : n < 83
    --> ⊢ c e m * (d f n * (s ^ (m + n) / s ^ 18 * rexp (-(↑(56 * (e + f + 1)) * s)))) = c e m * (s ^ m * rexp (-(56 * ↑e * s))) * (d f n * (s ^ n * rexp (-(56 * ↑f * s))) * (rexp (-(56 * s)) / s ^ 18))
    rw [show -(((56*(e+f+1):ℕ):ℝ)*s) = -(56*e*s) + -(56*f*s) + -(56*s) by push_cast; ring, exp_add, exp_add]; /-> ⊢ c e m * (d f n * (s ^ (m + n) / s ^ 18 * (rexp (-(56 * ↑e * s)) * rexp (-(56 * ↑f * s)) * rexp (-(56 * s))))) = … -/ ring
  --> ⊢ EP 83 c s * (EP 83 d s * (rexp (-(56 * s)) / s ^ 18)) = s ^ 2 * (Zr c s * Zr d s)
  · simp only [Zr, e56]; by_cases h : s = 0; simp [h]; /-> h : ¬s = 0  ⊢ EP 83 c s * (EP 83 d s * (rexp (-(28 * s)) * rexp (-(28 * s)) / s ^ 18)) = s ^ 2 * (EP 83 c s / s ^ 10 * rexp (-(28 * s)) * (EP 83 d s / s ^ 10 * rexp (-(28 * s)))) -/ field_simp
lemma EP_sum (n m) (c : ℕ → ℕ → ℕ → ℝ) (s) : EP n (fun e k => ∑ i ∈ range m, c i e k) s = ∑ i ∈ range m, EP n (c i) s := by
  simp only [EP, sum_mul]; /-> ⊢ ∑ x ∈ range 2, ∑ x_1 ∈ range n, ∑ i ∈ range m, c i x x_1 * (s ^ x_1 * rexp (-(56 * ↑x * s))) = ∑ i ∈ range m, ∑ e ∈ range 2, ∑ m ∈ range n, c i e m * (s ^ m * rexp (-(56 * ↑e * s))) -/ rw [rc fun _ _ => sum_comm, sum_comm]
lemma EP_cm (n a) (c : ℕ → ℕ → ℝ) (s) : EP n (fun e k => a * c e k) s = a * EP n c s := by simp only [EP, mul_sum, mul_assoc]
lemma EP_Pa (y r x b k s) : EP 83 (Paf y r x b k) s = ∑ p ∈ range (np y r), ∑ i ∈ range 23, ∑ j ∈ range 23, RX y r x p i j * ∑ a ∈ range 23, RO y b a * (s^j * EP 61 (PL k (i+a) p) s) := by
  unfold Paf; rw [EP_sum, rc (n := np y r) fun _ _ => sum_comm, sum_comm]; refine rc fun j hj => ?_
  --> j : ℕ;  hj : j < 23
  --> ⊢ EP 83 (fun e m => if m < j ∨ 61 ≤ m - j then 0 else ∑ p ∈ range (np y r), ∑ i ∈ range 23, if RXz y r x p i j = 0 then 0 else RX y r x p i j * PK y b k p i e (m - j)) s = ∑ x_1 ∈ range (np y r), ∑ x_2 ∈ range 23, RX y r x x_1 x_2 j * ∑ a ∈ range 23, RO y b a * (s ^ j * EP 61 (PL k (x_2 + a) x_1) s)
  rw [EP_shift 61 j 83 (fun e m => ∑ p ∈ range (np y r), ∑ i ∈ range 23, if RXz y r x p i j = 0 then 0 else RX y r x p i j * PK y b k p i e m) s (by omega), EP_sum, mul_sum]
  --> ⊢ ∑ i ∈ range (np y r), s ^ j * EP 61 (fun e m => ∑ i_1 ∈ range 23, if RXz y r x i i_1 j = 0 then 0 else RX y r x i i_1 j * PK y b k i i_1 e m) s = …
  refine rc fun p _ => ?_; rw [EP_sum, mul_sum]; refine rc fun i _ => ?_
  --> p : ℕ;  x✝¹ : p < np y r;  i : ℕ;  x✝ : i < 23
  --> ⊢ s ^ j * EP 61 (fun e m => if RXz y r x p i j = 0 then 0 else RX y r x p i j * PK y b k p i e m) s = RX y r x p i j * ∑ a ∈ range 23, RO y b a * (s ^ j * EP 61 (PL k (i + a) p) s)
  split_ifs with h
  --> h : RXz y r x p i j = 0  ⊢ s ^ j * EP 61 (fun e m => 0) s = …
  · simp [RXz0 h, EP]
  --> h : ¬RXz y r x p i j = 0  ⊢ s ^ j * EP 61 (fun e m => RX y r x p i j * PK y b k p i e m) s = …
  · rw [EP_cm, mul_left_comm]; congr 1; unfold PK; rw [EP_sum, mul_sum]; /-> ⊢ ∑ i_1 ∈ range 23, s ^ j * EP 61 (fun e m => RO y b i_1 * PL k (i + i_1) p e m) s = … -/ exact rc fun _ _ => by rw [EP_cm, mul_left_comm]
def PIn (f : Space → ℝ) (g : S2 → ℝ) (s : Space) := ∫ v, f v * g (v,s)
lemma slice2 {g : S2 → ℝ} (h : L2 g) : ∀ᵐ s, L2 fun v => g (v,s) := by
  filter_upwards [h.integrable_sq.prod_left_ae, h.1.prodMk_right] with s a b
  --> s : Space;  a : Integrable (fun x => g (x, s) ^ 2) volume
  --> b : AEStronglyMeasurable (fun x => g (x, s)) volume
  exact (memLp_two_iff_integrable_sq b).2 a
lemma PIn2 {f g} (a : L2 f) (b : L2 g) (n : ∫ x, f x * f x = 1) : L2 (PIn f g) := by
  have m : AEStronglyMeasurable (PIn f g) := (a.1.comp_fst.mul b.1).prod_swap.integral_prod_right'
  refine (memLp_two_iff_integrable_sq m).2 ((L2i b b).integral_prod_right.mono' (m.pow 2) ?_)
  --> ⊢ ∀ᵐ (a : Space), ‖PIn f g a ^ 2‖ ≤ ∫ (x : Space), g (x, a) * g (x, a)
  filter_upwards [slice2 b] with s h
  --> s : Space;  h : L2 fun v => g (v, s)  ⊢ ‖PIn f g s ^ 2‖ ≤ ∫ (x : Space), g (x, s) * g (x, s)
  have k := ((((L2h a a).mul (PIn f g s^2)).sub ((L2h a h).mul (2*PIn f g s))).add (L2h h h)).2
  --> k : ∫ (x : Space), (fun x => PIn f g s ^ 2 * (f x * f x) - 2 * PIn f g s * (f x * g (x, s)) + g (x, s) * g (x, s)) x = ((PIn f g s ^ 2 * ∫ (x : Space), f x * f x) - 2 * PIn f g s * ∫ (x : Space), f x * g (x, s)) + ∫ (x : Space), g (x, s) * g (x, s)
  have := k ▸ integral_nonneg fun x => (show (0:ℝ) ≤ _ by nlinarith [sq_nonneg (PIn f g s * f x - g (x,s))])
  --> this : 0 ≤ ((PIn f g s ^ 2 * ∫ (x : Space), f x * f x) - 2 * PIn f g s * ∫ (x : Space), f x * g (x, s)) + ∫ (x : Space), g (x, s) * g (x, s)
  rw [n, ← PIn] at this; rw [norm_of_nonneg (sq_nonneg _)]; /-> this : 0 ≤ PIn f g s ^ 2 * 1 - 2 * PIn f g s * PIn f g s + ∫ (x : Space), g (x, s) * g (x, s)  ⊢ PIn f g s ^ 2 ≤ ∫ (x : Space), g (x, s) * g (x, s) -/ linarith
lemma rad_int {f : Space → ℝ} (h : Integrable f) : IntegrableOn (fun r : ℝ => r^2 * ∫ w, f (r • w) ∂solidAngle) (Set.Ioi 0) := by
  rw [QM.Sphere.volume_eq] at h
  have := (integrable_withDensity_iff_integrable_smul' (by fun_prop) (by simp)).1 (h.comp_measurable (by fun_prop))
  simpa [sq_nonneg, integral_const_mul, IntegrableOn] using this.integral_prod_left
variable {y : ℕ} (F : FG y)
include F
lemma oa4 {p} (h : p < 5) : oa p < 4 ∧ p < M := by
  have := F.O.1; have := F.O.2.2.2.1.1 p h; /-> this✝ : 5 ≤ MT ∧ MT ≤ M ∧ NT ≤ 64 ∧ M ≤ 1000;  this : oa p = p - 1 -/ omega
lemma PIn_GA {r a x b s} (o : OK y r a) (hx : x < 2) (hb : b < 5) (hs : s ≠ 0) : HI volume (fun v => orb y b v * GAt y r a x (v,s)) (∑ k ∈ range 9, Zr (Paf y r x (orr b) k) ‖s‖ * WA a x (oa b) k (dir s)) := by
  have hb := oa4 F hb
  --> hb : oa b < 4 ∧ b < M
  refine (HI.sum (n := np y r) fun p hp => HI.sum (n := 23) fun i hi => HI.sum (n := 23) fun j hj => HI.mul' (RX y r x p i j) fun h => HI.sum (n := 23) fun m hm => HI.mul' (RO y (orr b) m) fun k =>
    (master1 F.A F.R hs (i := i+m) o.1 hx hb.1 ?_ (by omega) (hp.trans_le (np9 _ _))).mul (rm j s)).ae (ae1.mono fun v hv => ?_) ?_
  --> p : ℕ;  hp : p < np y r;  i : ℕ;  hi : i < 23;  j : ℕ;  hj : j < 23;  h : RX y r x p i j ≠ 0;  m : ℕ
  --> hm : m < 23;  k : RO y (orr b) m ≠ 0  ⊢ al a x + dg (oa b) < i + m
  · have := (RX_ne F o hx hp hi hj h).1; have := mt (RO0 F.A F.O hb.2 m) k; /-> this✝ : al a x ≤ i;  this : ¬m ≤ dg (oa b) -/ omega
  --> v : Space;  hv : v ≠ 0
  --> ⊢ ∑ i ∈ range (np y r), ∑ i_1 ∈ range 23, ∑ i_2 ∈ range 23, RX y r x i i_1 i_2 * ∑ i_3 ∈ range 23, RO y (orr b) i_3 * (rm i_2 s * (K2 (i_1 + i_3) i ‖v‖ ‖v - s‖ * (At a x (dir v) (dir s) * Y (oa b) (dir v)))) = orb y b v * GAt y r a x (v, s)
  · rw [mul_comm (orb _ _ _), orb_eq F.A F.O hb.2 hv]; simp only [GAt, RA, sum_mul]; simp only [og, mul_sum]
    --> ⊢ ∑ x_1 ∈ range (np y r), ∑ x_2 ∈ range 23, ∑ x_3 ∈ range 23, ∑ i ∈ range 23, RX y r x x_1 x_2 x_3 * (RO y (orr b) i * (rm x_3 s * (K2 (x_2 + i) x_1 ‖v‖ ‖v - s‖ * …))) = ∑ x_1 ∈ range (np y r), ∑ x_2 ∈ range 23, ∑ i ∈ range 23, ∑ i_1 ∈ range 23, RX y r x x_1 x_2 i * bm x_1 x_2 i (v, s) * At a x (dir v) (dir s) * (RO y (orr b) i_1 * mo (oa b) i_1 v)
    exact rc fun _ _ => rc fun _ _ => rc fun _ _ => rc fun _ _ => by simp only [K2, bm, mo, rm, e56]; /-> x✝⁶ : x✝⁷ < np y r;  x✝⁴ : x✝⁵ < 23;  x✝² : x✝³ < 23;  x✝ : x✝¹ < 23  ⊢ (long) -/ ring
  --> ⊢ ∑ i ∈ range (np y r), ∑ i_1 ∈ range 23, ∑ i_2 ∈ range 23, RX y r x i i_1 i_2 * ∑ i_3 ∈ range 23, RO y (orr b) i_3 * (rm i_2 s * ∑ k ∈ range 9, EP 61 (PL k (i_1 + i_3) i) ‖s‖ / ‖s‖ ^ 9 * WA a x (oa b) k (dir s)) = ∑ k ∈ range 9, …
  · simp only [Zr, EP_Pa, sum_div, sum_mul, mul_sum]; rw [← sum31 (np y r) 23 23 9]
    refine rc fun _ _ => rc fun _ _ => rc fun _ _ => sum_comm.trans (rc fun _ _ => rc fun _ _ => by unfold rm; /-> x✝⁸ : x✝⁹ < np y r;  x✝⁶ : x✝⁷ < 23;  x✝⁴ : x✝⁵ < 23;  x✝² : x✝³ < 9;  x✝ : x✝¹ < 23  ⊢ RX y r x x✝⁹ x✝⁷ x✝⁵ * (RO y (orr b) x✝¹ * (‖s‖ ^ x✝⁵ / ‖s‖ * rexp (-(28 * ‖s‖)) * (EP 61 (PL x✝³ (x✝⁷ + x✝¹) x✝⁹) ‖s‖ / ‖s‖ ^ 9 * WA a x (oa b) x✝³ (dir s)))) = RX y r x x✝⁹ x✝⁷ x✝⁵ * (RO y (orr b) x✝¹ * (‖s‖ ^ x✝⁵ * EP 61 (PL x✝³ (x✝⁷ + x✝¹) x✝⁹) ‖s‖)) / ‖s‖ ^ 10 * rexp (-(28 * ‖s‖)) * WA a x (oa b) x✝³ (dir s) -/ ring)
lemma gram1o {g h x z} (hg : g < nG y) (hh : h < nG y) (hx : x < 2) (hz : z < 2) : ∑ p ∈ range 5, ∫ s, PIn (orb y p) (Gen y g x) s * PIn (orb y p) (Gen y h z) s = Gram1o y g x h z := by
  refine rc fun p hp => ?_
  --> p : ℕ;  hp : p < 5
  --> ⊢ … = ∑ t ∈ range (gn y g), ∑ s ∈ range (gn y h), if A3z (ga y g t) x (ga y h s) z (oa p) = 0 then 0 else ∑ k ∈ range 9, ∑ m ∈ range 9, if ALk (ga y g t) x (oa p) k * ALk (ga y h s) z (oa p) m = 0 then 0 else A3 (ga y g t) x (ga y h s) z (oa p) k m * R3 (pai y g t x p k) (pai y h s z p m)
  have n : ∫ x, orb y p x * orb y p x = 1 := by simpa using orb_on F.A F.O F.y (oa4 F hp).2 (oa4 F hp).2
  have i := L2i (PIn2 (L2t (orb_trial y p)) (Gen2 F hg hx) n) (PIn2 (L2t (orb_trial y p)) (Gen2 F hh hz) n)
  --> i : Integrable (fun x_1 => PIn (orb y p) (Gen y g x) x_1 * PIn (orb y p) (Gen y h z) x_1) volume
  have e {g x s} (hg : g < nG y) (hx : x < 2) (hs : s ≠ 0) := ((HI.sum fun t ht => PIn_GA F (ok F hg ht) hx hp hs).cg (g := fun v => orb y p v * Gen y g x (v,s)) (fun v => (mul_sum ..).symm) rfl).2
  --> e : ∀ {g x : ℕ} {s : Space}, g < nG y → x < 2 → s ≠ 0 → ∫ (x_1 : Space), (fun v => orb y p v * Gen y g x (v, s)) x_1 = ∑ i ∈ range (gn y g), ∑ k ∈ range 9, Zr (Paf y (gr y g i) x (orr p) k) ‖s‖ * WA (ga y g i) x (oa p) k (dir s)
  rw [integral_radius_solidAngle i]
  --> ⊢ ∫ (r : ℝ) in Set.Ioi 0, r ^ 2 * ∫ (ω : Space), PIn (orb y p) (Gen y g x) (r • ω) * PIn (orb y p) (Gen y h z) (r • ω) ∂solidAngle = …
  refine (FS_int (FS_sum (n := gn y g) fun t => FS_sum (n := gn y h) fun s => FS_sum (n := 9) fun k => FS_sum (n := 9) fun m => FS_mul (A3 (ga y g t) x (ga y h s) z (oa p) k m) (FS_Z (Paf y (gr y g t) x (orr p) k) (Paf y (gr y h s) z (orr p) m))) (rad_int i) fun r hr => ?_).trans ?_
  --> r : ℝ;  hr : r > 0
  --> ⊢ r ^ 2 * ∫ (w : Space), PIn (orb y p) (Gen y g x) (r • w) * PIn (orb y p) (Gen y h z) (r • w) ∂solidAngle = ∑ i ∈ range (gn y g), ∑ i_1 ∈ range (gn y h), ∑ i_2 ∈ range 9, ∑ i_3 ∈ range 9, A3 (ga y g i) x (ga y h i_1) z (oa p) i_2 i_3 * (r ^ 2 * (Zr (Paf y (gr y g i) x (orr p) i_2) r * Zr (Paf y (gr y h i_1) z (orr p) i_3) r))
  · have := HI.sum (μ := solidAngle) (n := gn y g) fun t ht => HI.sum (n := gn y h) fun s hs => HI.sum (n := 9) fun k hk => HI.sum (n := 9) fun m hm =>
      HI.mul ⟨integrable_solidAngle ((WA_cont ..).mul (WA_cont ..)), WA_WA F.A (x := x) (x' := z) (b := oa p) (ok F hg ht).1 (ok F hh hs).1 hk hm⟩ (Zr (Paf y (gr y g t) x (orr p) k) r * Zr (Paf y (gr y h s) z (orr p) m) r)
    rw [(this.ae (QM.Sphere.ae_norm.mono fun w hw => ?_) rfl).2]
    --> ⊢ r ^ 2 * ∑ i ∈ range (gn y g), ∑ i_1 ∈ range (gn y h), ∑ i_2 ∈ range 9, ∑ i_3 ∈ range 9, … * … * A3 (ga y g i) x (ga y h i_1) z (oa p) i_2 i_3 = ∑ i ∈ range (gn y g), ∑ i_1 ∈ range (gn y h), ∑ i_2 ∈ range 9, ∑ i_3 ∈ range 9, A3 (ga y g i) x (ga y h i_1) z (oa p) i_2 i_3 * (r ^ 2 * (Zr (Paf y (gr y g i) x (orr p) i_2) r * Zr (Paf y (gr y h i_1) z (orr p) i_3) r))
    · simp only [mul_sum]; /-> ⊢ ∑ x_1 ∈ range (gn y g), ∑ x_2 ∈ range (gn y h), ∑ x_3 ∈ range 9, ∑ i ∈ range 9, r ^ 2 * (Zr (Paf y (gr y g x_1) x (orr p) x_3) r * Zr (Paf y (gr y h x_2) z (orr p) i) r * A3 (ga y g x_1) x (ga y h x_2) z (oa p) x_3 i) = … -/ exact rc fun _ _ => rc fun _ _ => rc fun _ _ => rc fun _ _ => by (try simp only [Pi.mul_apply]); /-> x✝⁶ : x✝⁷ < gn y g;  x✝⁴ : x✝⁵ < gn y h;  x✝² : x✝³ < 9;  x✝ : x✝¹ < 9  ⊢ r ^ 2 * (Zr (Paf y (gr y g x✝⁷) x (orr p) x✝³) r * Zr (Paf y (gr y h x✝⁵) z (orr p) x✝¹) r * A3 (ga y g x✝⁷) x (ga y h x✝⁵) z (oa p) x✝³ x✝¹) = A3 (ga y g x✝⁷) x (ga y h x✝⁵) z (oa p) x✝³ x✝¹ * (r ^ 2 * (Zr (Paf y (gr y g x✝⁷) x (orr p) x✝³) r * Zr (Paf y (gr y h x✝⁵) z (orr p) x✝¹) r)) -/ ring
    --> w : Space;  hw : ‖w‖ = 1
    --> ⊢ ∑ i ∈ range (gn y g), ∑ i_1 ∈ range (gn y h), ∑ i_2 ∈ range 9, ∑ i_3 ∈ range 9, … * … * (WA (ga y g i) x (oa p) i_2 * WA (ga y h i_1) z (oa p) i_3) w = PIn (orb y p) (Gen y g x) (r • w) * PIn (orb y p) (Gen y h z) (r • w)
    · have d := dir_smul hr hw
      --> d : ‖r • w‖ = r ∧ dir (r • w) = w
      have : r • w ≠ 0 := norm_pos_iff.1 (by rwa [d.1])
      simp only [PIn, e hg hx this, e hh hz this, d, sum_mul_sum]; /-> ⊢ … = ∑ x_1 ∈ range (gn y g), ∑ x_2 ∈ range (gn y h), ∑ i ∈ range 9, ∑ j ∈ range 9, Zr (Paf y (gr y g x_1) x (orr p) i) r * WA (ga y g x_1) x (oa p) i w * (Zr (Paf y (gr y h x_2) z (orr p) j) r * WA (ga y h x_2) z (oa p) j w) -/ exact rc fun _ _ => rc fun _ _ => rc fun _ _ => rc fun _ _ => by (try simp only [Pi.mul_apply]); /-> x✝⁶ : x✝⁷ < gn y g;  x✝⁴ : x✝⁵ < gn y h;  x✝² : x✝³ < 9;  x✝ : x✝¹ < 9  ⊢ Zr (Paf y (gr y g x✝⁷) x (orr p) x✝³) r * Zr (Paf y (gr y h x✝⁵) z (orr p) x✝¹) r * (WA (ga y g x✝⁷) x (oa p) x✝³ w * WA (ga y h x✝⁵) z (oa p) x✝¹ w) = Zr (Paf y (gr y g x✝⁷) x (orr p) x✝³) r * WA (ga y g x✝⁷) x (oa p) x✝³ w * (Zr (Paf y (gr y h x✝⁵) z (orr p) x✝¹) r * WA (ga y h x✝⁵) z (oa p) x✝¹ w) -/ ring
  --> ⊢ ∑ i ∈ range (gn y g), ∑ i_1 ∈ range (gn y h), ∑ i_2 ∈ range 9, ∑ i_3 ∈ range 9, A3 (ga y g i) x (ga y h i_1) z (oa p) i_2 i_3 * Z3 (Paf y (gr y g i) x (orr p) i_2) (Paf y (gr y h i_1) z (orr p) i_3) = …
  refine rc fun t ht => rc fun s hs => ?_
  --> t : ℕ;  ht : t < gn y g;  s : ℕ;  hs : s < gn y h
  --> ⊢ ∑ i ∈ range 9, ∑ i_1 ∈ range 9, A3 (ga y g t) x (ga y h s) z (oa p) i i_1 * Z3 (Paf y (gr y g t) x (orr p) i) (Paf y (gr y h s) z (orr p) i_1) = …
  have p1 := F.G.2.2.2.2.2.2.2.1 y F.y g hg t ht x hx p hp
  --> p1 : ∀ k < 9, ALk (ga y g t) x (oa p) k = 0 ∨ pak (pai y g t x p k) 0 = y ∧ pak (pai y g t x p k) 1 = gr y g t ∧ pak (pai y g t x p k) 2 = x ∧ pak (pai y g t x p k) 3 = orr p ∧ pak (pai y g t x p k) 4 = k
  have p2 := F.G.2.2.2.2.2.2.2.1 y F.y h hh s hs z hz p hp
  --> p2 : ∀ k < 9, ALk (ga y h s) z (oa p) k = 0 ∨ pak (pai y h s z p k) 0 = y ∧ pak (pai y h s z p k) 1 = gr y h s ∧ pak (pai y h s z p k) 2 = z ∧ pak (pai y h s z p k) 3 = orr p ∧ pak (pai y h s z p k) 4 = k
  generalize ga y g t = a at *; generalize ga y h s = b at *
  --> a : ℕ;  p1 : ∀ k < 9, ALk a x (oa p) k = 0 ∨ …;  b : ℕ;  p2 : ∀ k < 9, ALk b z (oa p) k = 0 ∨ …
  --> ⊢ ∑ i ∈ range 9, ∑ i_1 ∈ range 9, A3 a x b z (oa p) i i_1 * … = if A3z a x b z (oa p) = 0 then 0 else ∑ k ∈ range 9, ∑ m ∈ range 9, if ALk a x (oa p) k * ALk b z (oa p) m = 0 then 0 else A3 a x b z (oa p) k m * …
  have z0 {k m} (e : ALk a x (oa p) k * ALk b z (oa p) m = 0) : A3 a x b z (oa p) k m = 0 := rz fun c hc => if_pos (mul_eq_zero.2 ((mul_eq_zero.1 e).imp (sz · hc) (sz · hc)))
  split_ifs with c
  --> c : A3z a x b z (oa p) = 0
  --> ⊢ ∑ i ∈ range 9, ∑ i_1 ∈ range 9, A3 a x b z (oa p) i i_1 * Z3 (Paf y (gr y g t) x (orr p) i) (Paf y (gr y h s) z (orr p) i_1) = 0
  · refine rz fun k hk => rz fun m hm => mul_eq_zero_of_left ?_ _
    --> k : ℕ;  hk : k < 9;  m : ℕ;  hm : m < 9  ⊢ A3 a x b z (oa p) k m = 0
    have := sz (sz c hk) hm; split_ifs at this with d
    --> d : ALk a x (oa p) k * ALk b z (oa p) m = 0;  this : 0 = 0
    · exact z0 d
    --> d : ¬ALk a x (oa p) k * ALk b z (oa p) m = 0
    --> this : ∑ c ∈ range 256, ALz a x (oa p) k c * ALz b z (oa p) m c = 0
    · exact rz fun c hc => if_pos (sz this hc)
  --> c : ¬A3z a x b z (oa p) = 0
  --> ⊢ ∑ i ∈ range 9, ∑ i_1 ∈ range 9, A3 a x b z (oa p) i i_1 * Z3 (Paf y (gr y g t) x (orr p) i) (Paf y (gr y h s) z (orr p) i_1) = ∑ k ∈ range 9, ∑ m ∈ range 9, if ALk a x (oa p) k * ALk b z (oa p) m = 0 then 0 else A3 a x b z (oa p) k m * R3 (pai y g t x p k) (pai y h s z p m)
  refine rc fun k hk => rc fun m hm => ?_
  --> k : ℕ;  hk : k < 9;  m : ℕ;  hm : m < 9
  --> ⊢ A3 a x b z (oa p) k m * Z3 (Paf y (gr y g t) x (orr p) k) (Paf y (gr y h s) z (orr p) m) = …
  split_ifs with d
  --> d : ALk a x (oa p) k * ALk b z (oa p) m = 0
  --> ⊢ A3 a x b z (oa p) k m * Z3 (Paf y (gr y g t) x (orr p) k) (Paf y (gr y h s) z (orr p) m) = 0
  · rw [z0 d, zero_mul]
  --> d : ¬ALk a x (oa p) k * ALk b z (oa p) m = 0
  --> ⊢ A3 a x b z (oa p) k m * Z3 (Paf y (gr y g t) x (orr p) k) (Paf y (gr y h s) z (orr p) m) = A3 a x b z (oa p) k m * R3 (pai y g t x p k) (pai y h s z p m)
  · simp only [R3, PaM, Pa, (p1 k hk).resolve_left (left_ne_zero_of_mul d), (p2 m hm).resolve_left (right_ne_zero_of_mul d), Z3]
omit F in lemma A3b_eq (a x e z b k m) : A3b a x e z b k m = A3 a x e z b k m := by
  have s (n) (f : ℕ → ℝ) : ∑ m ∈ range (16*n), f m = ∑ k ∈ range n, ∑ m ∈ range 16, f (16*k+m) := by
    induction n with
    --> ⊢ ∑ m ∈ range (16 * 0), f m = ∑ k ∈ range 0, ∑ m ∈ range 16, f (16 * k + m)
    | zero => simp
    --> ih : ∑ m ∈ range (16 * n), f m = ∑ k ∈ range n, ∑ m ∈ range 16, f (16 * k + m)
    --> ⊢ ∑ m ∈ range (16 * (n + 1)), f m = ∑ k ∈ range (n + 1), ∑ m ∈ range 16, f (16 * k + m)
    | succ n ih => rw [Nat.mul_succ, sum_range_add, ih, sum_range_succ _ n]
  unfold A3b A3
  --> ⊢ (∑ u ∈ range 16, if ALb a x b k u * ALb e z b m u = 0 then 0 else ∑ v ∈ range 16, if ALz a x b k (16 * u + v) * ALz e z b m (16 * u + v) = 0 then 0 else AL a x b k (16 * u + v) * AL e z b m (16 * u + v)) = ∑ c ∈ range 256, if ALz a x b k c * ALz e z b m c = 0 then 0 else AL a x b k c * AL e z b m c
  refine Eq.trans ?_ (s 16 _).symm
  --> ⊢ … = ∑ k_1 ∈ range 16, ∑ m_1 ∈ range 16, if ALz a x b k (16 * k_1 + m_1) * ALz e z b m (16 * k_1 + m_1) = 0 then 0 else AL a x b k (16 * k_1 + m_1) * AL e z b m (16 * k_1 + m_1)
  refine rc fun u _ => ifz fun h => rz fun v hv => if_pos ?_
  --> u : ℕ;  x✝ : u < 16;  h : ALb a x b k u * ALb e z b m u = 0;  v : ℕ;  hv : v < 16
  --> ⊢ ALz a x b k (16 * u + v) * ALz e z b m (16 * u + v) = 0
  unfold ALb at h
  --> h : (∑ v ∈ range 16, ALz a x b k (16 * u + v)) * ∑ v ∈ range 16, ALz e z b m (16 * u + v) = 0
  exact mul_eq_zero.2 ((mul_eq_zero.1 h).imp (fun h => (sz h hv :)) fun h => (sz h hv :))
omit F in lemma Gram1r_eq (y g x h z) : Gram1r y g x h z = Gram1o y g x h z := by
  have e (i j) : R3c i j = R3 i j := by
    unfold R3c R3s R3t; split_ifs with c
    --> c : r3k (r3o i + r3p i (j % 3400)) 0 = i ∧ r3k (r3o i + r3p i (j % 3400)) 1 = j
    --> ⊢ R3 (r3k (r3o i + r3p i (j % 3400)) 0) (r3k (r3o i + r3p i (j % 3400)) 1) = R3 i j
    · rw [c.1, c.2]
    --> c : ¬(r3k (r3o i + r3p i (j % 3400)) 0 = i ∧ r3k (r3o i + r3p i (j % 3400)) 1 = j)  ⊢ R3 i j = R3 i j
    · rfl
  simp only [Gram1r, Gram1o, A3b_eq, e]
lemma gram1 {g h x z} (hg : g < nG y) (hh : h < nG y) (hx : x < 2) (hz : z < 2) : ∑ p ∈ range 5, ∫ s, PIn (orb y p) (Gen y g x) s * PIn (orb y p) (Gen y h z) s = Gram1 y g x h z := by
  unfold Gram1; split_ifs
  --> h✝ : h ≤ g
  --> ⊢ ∑ p ∈ range 5, ∫ (s : Space), PIn (orb y p) (Gen y g x) s * PIn (orb y p) (Gen y h z) s = Gram1r y g x h z
  · rw [Gram1r_eq, gram1o F hg hh hx hz]
  --> h✝ : ¬h ≤ g
  --> ⊢ ∑ p ∈ range 5, ∫ (s : Space), PIn (orb y p) (Gen y g x) s * PIn (orb y p) (Gen y h z) s = Gram1r y h z g x
  · rw [Gram1r_eq, ← gram1o F hh hg hz hx]; /-> ⊢ … = ∑ p ∈ range 5, ∫ (s : Space), PIn (orb y p) (Gen y h z) s * PIn (orb y p) (Gen y g x) s -/ exact rc fun p _ => integral_congr_ae (.of_forall fun s => mul_comm _ _)
end G
end
end

-- Module B4
section
noncomputable section
namespace G
open MeasureTheory QM Finset Real Filter Topology
open Numerics hiding sq
def UA (y r a x : ℕ) (v w : Space) := ∑ s ∈ range (un y r), ∑ m ∈ range (an0 a), (uc y r s * ac0 a m * (Y (ai0 a m (1-x)) w * rex (ue y r s (1-x)) 28 ‖w‖)) * (Y (ai0 a m x) v * rex (ue y r s x) 28 ‖v‖ * ‖v-w‖^ue y r s 2)
lemma UA_sw (y r a v w) : UA y r a 1 v w = UA y r a 0 w v := rc fun _ _ => rc fun _ _ => by simp only [Nat.sub_self, Nat.sub_zero, norm_sub_rev v]; /-> ⊢ uc y r x✝³ * ac0 a x✝¹ * (Y (ai0 a x✝¹ 0) w * rex (ue y r x✝³ 0) 28 ‖w‖) * (Y (ai0 a x✝¹ 1) v * rex (ue y r x✝³ 1) 28 ‖v‖ * ‖w - v‖ ^ ue y r x✝³ 2) = uc y r x✝³ * ac0 a x✝¹ * (Y (ai0 a x✝¹ 1) v * rex (ue y r x✝³ 1) 28 ‖v‖) * (Y (ai0 a x✝¹ 0) w * rex (ue y r x✝³ 0) 28 ‖w‖ * ‖w - v‖ ^ ue y r x✝³ 2) -/ ring
def UTr (y c : ℕ) (x : Config 2) := ∑ t ∈ range (gn0 y (nF y+2*c)), UA y (gr0 y (nF y+2*c) t) (ga0 y (nF y+2*c) t) 0 (x 0) (x 1)
lemma tr2 {f g : Space → ℝ} (a : Trial f) (b : Trial g) : Trial fun x : Config 2 => f (x 0) * g (x 1) := by fun_prop
@[fun_prop] lemma UT_trial (y c) : Trial (UTr y c) := by
  refine Trial.sum _ fun t _ => Trial.sum _ fun s _ => Trial.sum _ fun m _ => ?_
  --> t : ℕ;  x✝² : t ∈ range (gn0 y (nF y + 2 * c));  s : ℕ
  --> x✝¹ : s ∈ range (un y (gr0 y (nF y + 2 * c) t));  m : ℕ
  --> x✝ : m ∈ range (an0 (ga0 y (nF y + 2 * c) t))
  --> ⊢ Trial fun x => uc y (gr0 y (nF y + 2 * c) t) s * ac0 (ga0 y (nF y + 2 * c) t) m * (Y (ai0 (ga0 y (nF y + 2 * c) t) m (1 - 0)) (x 1) * rex (ue y (gr0 y (nF y + 2 * c) t) s (1 - 0)) 28 ‖x 1‖) * (Y (ai0 (ga0 y (nF y + 2 * c) t) m 0) (x 0) * rex (ue y (gr0 y (nF y + 2 * c) t) s 0) 28 ‖x 0‖ * ‖x 0 - x 1‖ ^ ue y (gr0 y (nF y + 2 * c) t) s 2)
  have k (c : ℝ) (a b i j p) : Trial fun x : Config 2 => c * (Y b (x 1) * rex j 28 ‖x 1‖) * (Y a (x 0) * rex i 28 ‖x 0‖ * ‖x 0-x 1‖^(p:ℕ)) := by
    convert (tr2 (mt_trial a i) (mt_trial b j)).tempered_mul (show Tempered fun x : Config 2 => c * ‖x 0-x 1‖^p by fun_prop) using 2; /-> x✝ : Config 2  ⊢ c * (Y b (x✝ 1) * rex j 28 ‖x✝ 1‖) * (Y a (x✝ 0) * rex i 28 ‖x✝ 0‖ * ‖x✝ 0 - x✝ 1‖ ^ p) = c * ‖x✝ 0 - x✝ 1‖ ^ p * (Y a (x✝ 0) * rex i 28 ‖x✝ 0‖ * (Y b (x✝ 1) * rex j 28 ‖x✝ 1‖)) -/ ring
  apply k
set_option maxHeartbeats 600000
def Sys2 : Particles 2 := ⟨fun _ => 1, fun x => vz 31 (x 0) + vz 31 (x 1), fun _ => True⟩
lemma Sys2_w : Weight Sys2.potential := by simp only [Sys2, vz]; /-> ⊢ Weight fun x => -31 / ‖x 0‖ + -31 / ‖x 1‖ -/ fun_prop
lemma mp2 : MeasurePreserving (fun x : Config 2 => ((x 0, x 1) : S2)) := volume_preserving_finTwoArrow Space
lemma int2 (f : S2 → ℝ) : ∫ x : Config 2, f (x 0, x 1) = ∫ z, f z := (volume_preserving_finTwoArrow Space).integral_comp' f
lemma pick3 {a b c} (ha : a < 9) (hb : b < 23) (hc : c < 23) (u : ℝ) (z) : ∑ p ∈ range 9, ∑ i ∈ range 23, ∑ j ∈ range 23, (if a = p ∧ b = i ∧ c = j then u else 0) * bm p i j z = u * bm a b c z := by
  simp only [ite_and, ite_mul, zero_mul, sum_ite_irrel, sum_const_zero, sum_ite_eq, mem_range, ha, hb, hc, if_true]
variable {y : ℕ} (F : FG y)
include F
lemma dY_dir {a} (ha : a < 256) (k) {v : Space} (hv : v ≠ 0) : dY k a v = ‖v‖^dg a/‖v‖ * dY k a (dir v) := by
  have h : (YP a).IsHomogeneous (dg a) := (YP_harm F.A ha).1
  have := norm_ne_zero_iff.2 hv
  --> this : ‖v‖ ≠ 0
  unfold dY; generalize dg a = n at *
  --> n : ℕ;  h : MvPolynomial.IsHomogeneous (YP a) n
  --> ⊢ ev ((MvPolynomial.pderiv k) (YP a)) v = ‖v‖ ^ n / ‖v‖ * ev ((MvPolynomial.pderiv k) (YP a)) (dir v)
  cases n
  --> h : MvPolynomial.IsHomogeneous (YP a) 0
  --> ⊢ ev ((MvPolynomial.pderiv k) (YP a)) v = ‖v‖ ^ 0 / ‖v‖ * ev ((MvPolynomial.pderiv k) (YP a)) (dir v)
  · rw [MvPolynomial.totalDegree_eq_zero_iff_eq_C.1 (Nat.le_zero.1 h.totalDegree_le)]; /-> ⊢ ev ((MvPolynomial.pderiv k) (MvPolynomial.C (MvPolynomial.coeff 0 (YP a)))) v = ‖v‖ ^ 0 / ‖v‖ * ev ((MvPolynomial.pderiv k) (MvPolynomial.C (MvPolynomial.coeff 0 (YP a)))) (dir v) -/ simp [ev]
  --> h : MvPolynomial.IsHomogeneous (YP a) (n✝ + 1)
  --> ⊢ ev ((MvPolynomial.pderiv k) (YP a)) v = ‖v‖ ^ (n✝ + 1) / ‖v‖ * ev ((MvPolynomial.pderiv k) (YP a)) (dir v)
  · nth_rw 1 [← sdir v]; rw [ev_smul h.pderiv]; simp only [Nat.add_sub_cancel]; field_simp; /-> ⊢ ‖v‖ ^ n✝ * … * ‖v‖ = ev ((MvPolynomial.pderiv k) (YP a)) (dir v) * ‖v‖ ^ (n✝ + 1) -/ ring
lemma ai0_ok {r a m x} (o : OK y r a) (ha : a < nAU) (hm : m < an0 a) (hx : x < 2) : ai0 a m x < 256 ∧ dg (ai0 a m x) = ul y r x := by
  have := F.A.2.2.2.2.2.2.2.2.2.1 a (ha.trans_le F.A.2.2.2.2.2.2.2.2.1) m hm x hx
  --> this : dg (ai0 a m x) = al a x ∧ (nAU ≤ a ∨ ai0 a m x < 9)
  have := o.2.2 x hx; /-> this : al a x = ul y r x -/ omega
lemma UA_eq {r a} (o : OK y r a) (ha : a < nAU) (hr : r < nRU y) {z : S2} (h : z.1 ≠ 0 ∧ z.2 ≠ 0 ∧ z.1-z.2 ≠ 0) : GAt y r a 0 z = UA y r a 0 z.1 z.2 := by
  have h0 := ha.trans_le F.A.2.2.2.2.2.2.2.2.1
  --> h0 : a < nA0
  rw [GAt, RA]; simp only [np, RX, RR, hr, show r < 5*nRU y by omega, if_true, sum_mul (range (un y r))]
  --> ⊢ (∑ x ∈ range 9, ∑ x_1 ∈ range 23, ∑ x_2 ∈ range 23, ∑ i ∈ range (un y r), (if ue y r i 2 + 1 = x ∧ ul y r 0 + ue y r i 0 + 1 = x_1 ∧ ul y r 1 + ue y r i 1 + 1 = x_2 then uc y r i else 0) * bm x x_1 x_2 z) * At a 0 (dir z.1) (dir z.2) = UA y r a 0 z.1 z.2
  rw [sum31, sum_mul]; refine rc fun s hs => ?_
  --> s : ℕ;  hs : s < un y r
  --> ⊢ (∑ i ∈ range 9, ∑ j ∈ range 23, ∑ k ∈ range 23, (if ue y r s 2 + 1 = i ∧ ul y r 0 + ue y r s 0 + 1 = j ∧ ul y r 1 + ue y r s 1 + 1 = k then uc y r s else 0) * bm i j k z) * At a 0 (dir z.1) (dir z.2) = ∑ m ∈ range (an0 a), uc y r s * ac0 a m * (Y (ai0 a m (1 - 0)) z.2 * rex (ue y r s (1 - 0)) 28 ‖z.2‖) * (Y (ai0 a m 0) z.1 * rex (ue y r s 0) 28 ‖z.1‖ * ‖z.1 - z.2‖ ^ ue y r s 2)
  have := F.G.1 y F.y r hr s hs
  --> this : ue y r s 2 < 8 ∧ ul y r 0 + ue y r s 0 < 20 ∧ ul y r 1 + ue y r s 1 < 20
  rw [pick3 (by omega) (by omega) (by omega)]
  --> ⊢ uc y r s * bm (ue y r s 2 + 1) (ul y r 0 + ue y r s 0 + 1) (ul y r 1 + ue y r s 1 + 1) z * At a 0 (dir z.1) (dir z.2) = …
  simp only [At, an, ac, ai, h0, if_true, mul_sum]; refine rc fun m hm => ?_
  --> m : ℕ;  hm : m < an0 a
  --> ⊢ … * (ac0 a m * (Y (ai0 a m 0) (dir z.1) * Y (ai0 a m (1 - 0)) (dir z.2))) = …
  have a0 := ai0_ok F o ha hm (x := 0) (by omega); have a1 := ai0_ok F o ha hm (x := 1) (by omega)
  --> a0 : ai0 a m 0 < 256 ∧ dg (ai0 a m 0) = ul y r 0;  a1 : ai0 a m 1 < 256 ∧ dg (ai0 a m 1) = ul y r 1
  simp only [Nat.sub_zero]; rw [Y_dir F.A a0.1 z.1, Y_dir F.A a1.1 z.2, a0.2, a1.2]
  --> ⊢ … * (ac0 a m * (Y (ai0 a m 0) (dir z.1) * Y (ai0 a m 1) (dir z.2))) = uc y r s * ac0 a m * (‖z.2‖ ^ ul y r 1 * Y (ai0 a m 1) (dir z.2) * rex (ue y r s 1) 28 ‖z.2‖) * (‖z.1‖ ^ ul y r 0 * Y (ai0 a m 0) (dir z.1) * rex (ue y r s 0) 28 ‖z.1‖ * ‖z.1 - z.2‖ ^ ue y r s 2)
  have := norm_ne_zero_iff.2 h.1; have := norm_ne_zero_iff.2 h.2.1; have := norm_ne_zero_iff.2 h.2.2
  --> this✝¹ : ‖z.1‖ ≠ 0;  this✝ : ‖z.2‖ ≠ 0;  this : ‖z.1 - z.2‖ ≠ 0
  simp only [bm, rm, rex]; field_simp; /-> ⊢ uc y r s * ‖z.1‖ ^ (ul y r 0 + ue y r s 0 + 1) * ‖z.2‖ ^ (ul y r 1 + ue y r s 1 + 1) * ‖z.1 - z.2‖ ^ (ue y r s 2 + 1) * ac0 a m * Y (ai0 a m 0) (dir z.1) * Y (ai0 a m 1) (dir z.2) = uc y r s * ‖z.1‖ * ‖z.2‖ * ‖z.1 - z.2‖ * ac0 a m * Y (ai0 a m 0) (dir z.1) * Y (ai0 a m 1) (dir z.2) * ‖z.2‖ ^ ul y r 1 * ‖z.2‖ ^ ue y r s 1 * ‖z.1‖ ^ ul y r 0 * ‖z.1‖ ^ ue y r s 0 * ‖z.1 - z.2‖ ^ ue y r s 2 -/ ring
lemma UA_lap {r a x} (o : OK y r a) (ha : a < nAU) (hr : r < nRU y) (hx : x < 2) {v w : Space} (hv : v ≠ 0) (hw : w ≠ 0) (hu : v-w ≠ 0) :
    LL (fun v => UA y r a x v w) v (-2*(GAt y (nRU y+4*r+(2*x+0)) a x (v,w) + GAt y (nRU y+4*r+(2*x+1)) (nA0+2*a+x) x (v,w) + 31/‖v‖*UA y r a x v w)) := by
  have h0 := ha.trans_le F.A.2.2.2.2.2.2.2.2.1
  --> h0 : a < nA0
  have e (k) (hk : k < 2) : RA y (nRU y+4*r+(2*x+k)) x (v,w) = ∑ s ∈ range (un y r), ∑ n ∈ range 8, if n/7 = k then uc y r s * kc n (ul y r x) (ue y r s x) (ue y r s 2) * bm (kp n (ue y r s 2)) (ki n (ul y r x+ue y r s x)) (kj n (ul y r (1-x)+ue y r s (1-x))) (v,w) else 0 := by
    have l : nRU y+4*r+(2*x+k) < 5*nRU y := by omega
    have e (p i j) : RX y (nRU y+4*r+(2*x+k)) x p i j = RH y r x k p i j := by
      unfold RX RR; split_ifs <;> first | omega | (congr 1 <;> omega)
    simp only [RA, np, l, if_true, e, RH, sum_mul]; rw [sum31]; refine rc fun s hs => ?_
    --> s : ℕ;  hs : s < un y r
    --> ⊢ ∑ i ∈ range 9, ∑ j ∈ range 23, ∑ k_1 ∈ range 23, ∑ i_1 ∈ range 8, (if i_1 / 7 = k ∧ kp i_1 (ue y r s 2) = i ∧ ki i_1 (ul y r x + ue y r s x) = j ∧ kj i_1 (ul y r (1 - x) + ue y r s (1 - x)) = k_1 then uc y r s * kc i_1 (ul y r x) (ue y r s x) (ue y r s 2) else 0) * bm i j k_1 (v, w) = …
    rw [sum31]; refine rc fun n hn => ?_
    --> n : ℕ;  hn : n < 8
    --> ⊢ ∑ i ∈ range 9, ∑ j ∈ range 23, ∑ k_1 ∈ range 23, (if n / 7 = k ∧ kp n (ue y r s 2) = i ∧ ki n (ul y r x + ue y r s x) = j ∧ kj n (ul y r (1 - x) + ue y r s (1 - x)) = k_1 then … else 0) * bm i j k_1 (v, w) = if n / 7 = k then uc y r s * kc n (ul y r x) (ue y r s x) (ue y r s 2) * … else 0
    have := F.G.1 y F.y r hr s hs
    --> this : ue y r s 2 < 8 ∧ ul y r 0 + ue y r s 0 < 20 ∧ ul y r 1 + ue y r s 1 < 20
    have : ul y r x+ue y r s x < 20 ∧ ul y r (1-x)+ue y r s (1-x) < 20 := by interval_cases x <;> tauto
    by_cases c : n/7 = k
    --> c : n / 7 = k
    · simp only [c, true_and, if_true]; /-> ⊢ ∑ x_1 ∈ range 9, ∑ x_2 ∈ range 23, ∑ x_3 ∈ range 23, (if kp n (ue y r s 2) = x_1 ∧ ki n (ul y r x + ue y r s x) = x_2 ∧ … = x_3 then … else 0) * bm x_1 x_2 x_3 (v, w) = … -/ apply pick3 <;> simp only [kp, ki, kj] <;> split_ifs <;> omega
    --> c : ¬n / 7 = k
    · simp [c]
  refine (LL.sum fun s hs => LL.sum fun m hm => (LL.main (YP_harm F.A (ai0_ok F o ha hm hx).1) (ue y r s x) (ue y r s 2) hv hu).mul (uc y r s * ac0 a m * (Y (ai0 a m (1-x)) w * rex (ue y r s (1-x)) 28 ‖w‖))).cg (fun _ => rfl) ?_
  simp only [GAt, e 0 (by omega), e 1 (by omega)]; rw [At_der F.A ha hx (dir1 hv) (dir1 hw)]
  simp only [At, an, ac, ai, h0, if_true]; rw [sum_mul_sum, sum_mul_sum]
  simp only [UA, mul_sum (range (un y r)), mul_sum (range (an0 a)), ← sum_add_distrib]
  refine rc fun s _ => rc fun m hm => ?_
  --> s : ℕ;  x✝ : s < un y r;  m : ℕ;  hm : m < an0 a  ⊢ (long)
  have a0 := ai0_ok F o ha hm hx; have a1 := ai0_ok F o ha hm (x := 1-x) (by omega)
  --> a0 : ai0 a m x < 256 ∧ dg (ai0 a m x) = ul y r x
  --> a1 : ai0 a m (1 - x) < 256 ∧ dg (ai0 a m (1 - x)) = ul y r (1 - x)  ⊢ (long)
  have d : ∑ k, w k * ev (MvPolynomial.pderiv k (YP (ai0 a m x))) v = ‖w‖ * (‖v‖^dg (ai0 a m x)/‖v‖) * ∑ k, dir w k * dY k (ai0 a m x) (dir v) := by
    rw [mul_sum]; refine sum_congr rfl fun k _ => ?_
    --> k : Fin 3;  x✝ : k ∈ univ
    --> ⊢ … = ‖w‖ * (‖v‖ ^ dg (ai0 a m x) / ‖v‖) * ((dir w).ofLp k * dY k (ai0 a m x) (dir v))
    rw [← dY, dY_dir F a0.1 k hv]; nth_rw 1 [← sdir w]; rw [PiLp.smul_apply, smul_eq_mul]; /-> ⊢ ‖w‖ * (dir w).ofLp k * (‖v‖ ^ dg (ai0 a m x) / ‖v‖ * dY k (ai0 a m x) (dir v)) = … -/ ring
  rw [d, ← Y, Y_dir F.A a0.1 v, Y_dir F.A a1.1 w, a0.2, a1.2]
  generalize ∑ k, dir w k * dY k (ai0 a m x) (dir v) = D
  --> D : ℝ  ⊢ (long)
  have n1 := norm_ne_zero_iff.2 hv; have n2 := norm_ne_zero_iff.2 hw; have n3 := norm_ne_zero_iff.2 hu
  --> n1 : ‖v‖ ≠ 0;  n2 : ‖w‖ ≠ 0;  n3 : ‖v - w‖ ≠ 0  ⊢ (long)
  simp only [sum_range_succ, sum_range_zero, kc, kp, ki, kj, bm, rm, rex, Nat.reduceDiv, Nat.reduceEqDiff, Nat.reduceLT, if_true, if_false, or_false, or_true, zero_ne_one, one_ne_zero, lt_irrefl]
  generalize exp (-(28*‖v‖)) = E1; generalize exp (-(28*‖w‖)) = E2
  --> E1 E2 : ℝ  ⊢ (long)
  rcases ue y r s x with _|i <;> rcases ue y r s 2 with _|c <;> (try simp only [← add_assoc, Nat.add_sub_cancel]) <;> push_cast <;> field_simp <;> ring
lemma U_ok {c t} (hc : c < nc y) (ht : t < gn0 y (nF y+2*c)) : OK y (gr0 y (nF y+2*c) t) (ga0 y (nF y+2*c) t) ∧ ga0 y (nF y+2*c) t < nAU ∧ gr0 y (nF y+2*c) t < nRU y :=
  ⟨by simpa [gr, ga] using ok F (g := nF y+2*c) (t := t) (by unfold nG; omega) (by simpa [gn]), F.G.2.2.2.2.2.1 y F.y c hc t ht⟩
lemma UT_eq {c} (hc : c < nc y) : ∀ᵐ x, UTr y c x = Gen y (nF y+2*c) 0 (x 0, x 1) := by
  filter_upwards [mp2.quasiMeasurePreserving.ae ae2] with x hx
  --> x : Config 2;  hx : x 0 ≠ 0 ∧ x 1 ≠ 0 ∧ x 0 - x 1 ≠ 0
  simp only [Gen, gn, gr, ga, Nat.add_sub_cancel_left, Nat.mul_mod_right, zero_ne_one, if_false]
  --> ⊢ UTr y c x = ∑ x_1 ∈ range (gn0 y (nF y + 2 * c)), GAt y (gr0 y (nF y + 2 * c) x_1) (ga0 y (nF y + 2 * c) x_1) 0 (x 0, x 1)
  unfold UTr; refine rc fun t ht => ?_
  --> t : ℕ;  ht : t < gn0 y (nF y + 2 * c)
  --> ⊢ UA y (gr0 y (nF y + 2 * c) t) (ga0 y (nF y + 2 * c) t) 0 (x 0) (x 1) = GAt y (gr0 y (nF y + 2 * c) t) (ga0 y (nF y + 2 * c) t) 0 (x 0, x 1)
  have o := U_ok F hc ht; /-> o : OK y (gr0 y (nF y + 2 * c) t) (ga0 y (nF y + 2 * c) t) ∧ ga0 y (nF y + 2 * c) t < nAU ∧ gr0 y (nF y + 2 * c) t < nRU y -/ rw [UA_eq F o.1 o.2.1 o.2.2 (z := (x 0, x 1)) hx]
lemma UT_green {c ψ} (hc : c < nc y) (h : Trial ψ) : form Sys2 (UTr y c) ψ = ∫ x, Gen y (nF y+2*c+1) 0 (x 0, x 1) * ψ x := by
  have l := (Gen2 F (g := nF y+2*c+1) (x := 0) (by unfold nG; omega) (by omega)).comp_measurePreserving mp2
  --> l : MemLp (Gen y (nF y + 2 * c + 1) 0 ∘ fun x => (x 0, x 1)) 2 volume
  have ap {x : Config 2} (h : Apart [0] x) : x 0 ≠ 0 ∧ x 1 ≠ 0 ∧ x 0 - x 1 ≠ 0 ∧ x 1 - x 0 ≠ 0 := ⟨h.1 0 0 (by simp), h.1 1 0 (by simp), sub_ne_zero.2 (h.2 0 1 (by simp)), sub_ne_zero.2 (h.2 1 0 (by simp))⟩
  have sm (x) (h : Apart [0] x) : ContDiffAt ℝ 2 (UTr y c) x := by
    obtain ⟨a,b,d,_⟩ := ap h
    --> a : x 0 ≠ 0;  b : x 1 ≠ 0;  d : x 0 - x 1 ≠ 0;  right✝ : x 1 - x 0 ≠ 0
    have a : ContDiffAt ℝ 2 (fun x : Config 2 => ‖x 0‖) x := .norm ℝ (by fun_prop) a
    have b : ContDiffAt ℝ 2 (fun x : Config 2 => ‖x 1‖) x := .norm ℝ (by fun_prop) b
    have d : ContDiffAt ℝ 2 (fun x : Config 2 => ‖x 0 - x 1‖) x := .norm ℝ (by fun_prop) d
    have r (n) : ContDiff ℝ 2 (rex n 28) := by unfold rex; /-> ⊢ ContDiff ℝ 2 fun r => r ^ n * rexp (-(28 * r)) -/ fun_prop
    exact .sum fun _ _ => .sum fun _ _ => .sum fun _ _ => (contDiffAt_const.mul (.mul (by unfold Y; fun_prop) ((r _).comp_contDiffAt x b))).mul (.mul (.mul (by unfold Y; fun_prop) ((r _).comp_contDiffAt x a)) (d.pow _))
  refine green [0] Sys2_w (UT_trial y c) h (Weight.mono ((Weight.of_integrable (L2i l l)).add (Weight.const 1)) l.1 fun x => by simp only [Function.comp]; exact abs_le.2 ⟨by nlinarith, by nlinarith⟩) sm fun x hx => ?_
  --> x : Config 2;  hx : Apart [0] x
  --> ⊢ -∑ i, lapOf i (UTr y c) x / (2 * Sys2.mass i) + Sys2.potential x * UTr y c x = …
  obtain ⟨a,b,d,d'⟩ := ap hx
  --> a : x 0 ≠ 0;  b : x 1 ≠ 0;  d : x 0 - x 1 ≠ 0;  d' : x 1 - x 0 ≠ 0
  have k0 {L} (h : LL (fun v => UTr y c ![v, x 1]) (x 0) L) : lapOf 0 (UTr y c) x = L := by
    obtain ⟨g,c,h,rfl⟩ := h; refine sum_congr rfl fun k _ => J2.pd2 (b := g k) (sm x hx) ?_
    --> hc : c✝ < nc y;  l : MemLp (Gen y (nF y + 2 * c✝ + 1) 0 ∘ fun x => (x 0, x 1)) 2 volume
    --> sm : ∀ (x : Config 2), Apart [0] x → ContDiffAt ℝ 2 (UTr y c✝) x;  g c : Fin 3 → ℝ
    --> h : ∀ (k : Fin 3), J2 (fun t => (fun v => UTr y c✝ ![v, x 1]) (x 0 + t • unit k)) (g k) (c k)
    --> k : Fin 3;  x✝ : k ∈ univ  ⊢ J2 (fun t => UTr y c✝ (x + t • unitOf 0 k)) (g k) (c k)
    simpa [UTr, unitOf] using h k
  have k1 {L} (h : LL (fun v => UTr y c ![x 0, v]) (x 1) L) : lapOf 1 (UTr y c) x = L := by
    obtain ⟨g,c,h,rfl⟩ := h; refine sum_congr rfl fun k _ => J2.pd2 (b := g k) (sm x hx) ?_
    --> hc : c✝ < nc y;  l : MemLp (Gen y (nF y + 2 * c✝ + 1) 0 ∘ fun x => (x 0, x 1)) 2 volume
    --> sm : ∀ (x : Config 2), Apart [0] x → ContDiffAt ℝ 2 (UTr y c✝) x
    --> k0 : ∀ {L : ℝ}, LL (fun v => UTr y c✝ ![v, x 1]) (x 0) L → lapOf 0 (UTr y c✝) x = L;  g c : Fin 3 → ℝ
    --> h : ∀ (k : Fin 3), J2 (fun t => (fun v => UTr y c✝ ![x 0, v]) (x 1 + t • unit k)) (g k) (c k)
    --> k : Fin 3;  x✝ : k ∈ univ  ⊢ J2 (fun t => UTr y c✝ (x + t • unitOf 1 k)) (g k) (c k)
    simpa [UTr, unitOf] using h k
  rw [Fin.sum_univ_two, k0 (LL.sum fun t ht => have o := U_ok F hc ht; UA_lap F (x := 0) o.1 o.2.1 o.2.2 (by omega) a b d),
    k1 ((LL.sum fun t ht => have o := U_ok F hc ht; UA_lap F (x := 1) o.1 o.2.1 o.2.2 (by omega) b a d').cg (fun _ => rc fun _ _ => UA_sw ..) rfl)]
  simp only [Gen, gn, gr, ga, show (nF y+2*c+1-nF y) % 2 = 1 by omega, if_true, Nat.add_sub_cancel, sum_blk]
  simp only [UTr, sum_div, mul_sum, ← sum_add_distrib, ← sum_neg_distrib]; refine rc fun t _ => ?_
  --> t : ℕ;  x✝ : t < gn0 y (nF y + 2 * c)  ⊢ (long)
  have e (m) : (4*t+m)%2 = m%2 := by omega
  simp [sum_range_succ, e, Nat.mul_add_div, Sys2, vz, GA_sw, UA_sw]; ring
end G
end
end

-- Module C3
section
noncomputable section
namespace G
open MeasureTheory QM Finset Real Filter Topology
open Numerics hiding sq
set_option maxHeartbeats 400000
section
variable {X : Type} [MeasureSpace X] {a u : X → ℝ} {k : ℝ}
lemma HI.ls {n} {u : ℕ → X → ℝ} {k : ℕ → ℝ} (h : ∀ i < n, HI volume (fun x => a x * u i x) (k i)) : HI volume (fun x => a x * ∑ i ∈ range n, u i x) (∑ i ∈ range n, k i) := (HI.sum h).cg (fun _ => (mul_sum ..).symm) rfl
lemma HI.lm (c : ℝ) (h : HI volume (fun x => a x * u x) k) : HI volume (fun x => a x * (c * u x)) (c*k) := (h.mul c).cg (fun _ => by ring) rfl
lemma HI.cm (h : HI volume (fun x => a x * u x) k) : HI volume (fun x => u x * a x) k := h.cg (fun _ => by ring) rfl
lemma HI.lss {n m} {u : ℕ → ℕ → X → ℝ} {k : ℕ → ℕ → ℝ} (c : ℕ → ℕ → ℝ) (h : ∀ i < n, ∀ j < m, HI volume (fun x => a x * u i j x) (k i j)) : HI volume (fun x => a x * ∑ i ∈ range n, ∑ j ∈ range m, c i j * u i j x) (∑ i ∈ range n, ∑ j ∈ range m, c i j * k i j) := HI.ls fun i hi => HI.ls fun j hj => HI.lm _ (h i hi j hj)
lemma L2ss {n m} {u : ℕ → ℕ → X → ℝ} (c : ℕ → ℕ → ℝ) (h : ∀ i < n, ∀ j < m, L2 (u i j)) : L2 fun x => ∑ i ∈ range n, ∑ j ∈ range m, c i j * u i j x :=
  memLp_finsetSum _ fun i hi => memLp_finsetSum _ fun j hj => MemLp.const_mul (h i (mem_range.1 hi) j (mem_range.1 hj)) _
lemma L2sq (h : L2 a) (g : L2 u) (t : ℝ) : ∫ x, (a x - t * u x)^2 = (∫ x, a x * a x) - 2*t*(∫ x, u x * a x) + t^2 * ∫ x, u x * u x :=
  ((((L2h h h).sub ((L2h g h).mul (2*t))).add ((L2h g g).mul (t^2))).cg (fun _ => by ring) rfl).2
lemma L2cs (h : L2 a) (g : L2 u) : (∫ x, u x * a x)^2 ≤ (∫ x, a x^2) * ∫ x, u x^2 := by
  have := discrim_le_zero (a := ∫ x, u x * u x) (b := -2*∫ x, u x * a x) (c := ∫ x, a x * a x) fun t => by
    --> t : ℝ
    --> ⊢ 0 ≤ (∫ (x : X), u x * u x) * (t * t) + (-2 * ∫ (x : X), u x * a x) * t + ∫ (x : X), a x * a x
    have : 0 ≤ ∫ x, (a x - t * u x)^2 := by positivity
    rw [L2sq h g] at this; /-> this : 0 ≤ ((∫ (x : X), a x * a x) - 2 * t * ∫ (x : X), u x * a x) + t ^ 2 * ∫ (x : X), u x * u x -/ linarith
  --> this : discrim (∫ (x : X), u x * u x) (-2 * ∫ (x : X), u x * a x) (∫ (x : X), a x * a x) ≤ 0
  simp only [discrim, sq] at this ⊢; /-> this : (-2 * ∫ (x : X), u x * a x) * (-2 * ∫ (x : X), u x * a x) - (4 * ∫ (x : X), u x * u x) * ∫ (x : X), a x * a x ≤ 0  ⊢ (∫ (x : X), u x * a x) * ∫ (x : X), u x * a x ≤ (∫ (x : X), a x * a x) * ∫ (x : X), u x * u x -/ linarith
end
structure Bs (y : ℕ) where
  n : ℕ
  φ : ℕ → Space → ℝ
  mn : M ≤ n
  t : ∀ p, Trial (φ p)
  o : ∀ p < n, ∀ q < n, ∫ x, φ p x * φ q x = if p = q then 1 else 0
  ob : ∀ p < M, φ p = orb y p
lemma l2c {g : S2 → ℝ} (h : L2 fun x : Config 2 => g (x 0, x 1)) : L2 g :=
  MemLp.comp_measurePreserving (g := fun x : Config 2 => g (x 0, x 1)) h (volume_preserving_finTwoArrow Space).symm
lemma fsum {N} {ι : Type} {S : Particles N} (v : Weight S.potential) {ψ} (h : Trial ψ) {u : ι → Config N → ℝ} (t : ∀ i, Trial (u i)) (s : Finset ι) (c : ι → ℝ) : form S (fun x => ∑ i ∈ s, c i * u i x) ψ = ∑ i ∈ s, c i * form S (u i) ψ := by
  simpa using form_sum_sum v s {()} c (fun _ => 1) (fun i _ => t i) (w := fun _ => ψ) fun _ _ => h
def Sz (w : Fin 2 → ℝ) (z : ℝ) := Sw w fun x => ∑ i, w i * vz z (x i)
lemma vzi {N} (z) (i : Fin N) : Weight fun x : Config N => vz z (x i) := by unfold vz; /-> ⊢ Weight fun x => -z / ‖x i‖ -/ fun_prop
lemma Sz_w (w z) : Weight (Sz w z).potential := by unfold Sz Sw vz; dsimp only; /-> ⊢ Weight fun x => ∑ i, w i * (-z / ‖x i‖) -/ fun_prop
namespace Bs
variable {y : ℕ} (B : Bs y)
def l1 (v : ℕ → ℝ) (x : Space) := ∑ p ∈ range B.n, v p * B.φ p x
lemma l1t (v) : Trial (B.l1 v) := Trial.sum _ fun _ _ => (B.t _).const_mul _
lemma l1i (v) {g} (h : L2 g) : ∫ x, g x * B.l1 v x = ∑ p ∈ range B.n, v p * ∫ x, B.φ p x * g x :=
  (HI.ls fun p _ => HI.lm _ (L2h (L2t (B.t p)) h).cm).2
lemma l1c (v) {p} (h : p < B.n) : ∫ x, B.φ p x * B.l1 v x = v p := by
  rw [B.l1i v (L2t (B.t p)), rc fun q hq => by rw [B.o q hq p h]]; /-> ⊢ (∑ i ∈ range B.n, v i * if i = p then 1 else 0) = v p -/ simp [h]
lemma bes1 {g} (h : L2 g) : ∑ p ∈ range B.n, (∫ x, B.φ p x * g x)^2 ≤ ∫ x, g x * g x := by
  simpa only [sq] using QM.bessel (range B.n) (fun p _ => L2t (B.t p)) (fun p hp q hq => B.o p (mem_range.1 hp) q (mem_range.1 hq)) h
def Sp (f : Space → ℝ) := ∃ v, f = B.l1 v
lemma step {f} (h : Trial f) : ∃ D : Bs y, D.Sp f ∧ ∀ g, B.Sp g → D.Sp g := by
  let v p := ∫ x, B.φ p x * f x
  let r x := f x - B.l1 v x
  have tr : Trial r := h.sub (B.l1t v)
  by_cases z : ∫ x, r x * r x = 0
  --> z : ∫ (x : Space), r x * r x = 0
  · refine ⟨B, ⟨v, (Continuous.ae_eq_iff_eq volume h.continuous (B.l1t v).continuous).1 ?_⟩, fun _ => id⟩
    --> ⊢ f =ᵐ[volume] B.l1 v
    filter_upwards [(integral_eq_zero_iff_of_nonneg (fun x => mul_self_nonneg (r x)) (L2i (L2t tr) (L2t tr))).1 z] with x hx
    --> x : Space;  hx : r x * r x = 0 x  ⊢ f x = B.l1 v x
    exact sub_eq_zero.1 (mul_self_eq_zero.1 hx)
  --> z : ¬∫ (x : Space), r x * r x = 0
  obtain ⟨s, hs⟩ : ∃ s : ℝ, s*s = ∫ x, r x * r x := ⟨_, mul_self_sqrt (integral_nonneg fun x => mul_self_nonneg (r x))⟩
  have s0 : s ≠ 0 := by rintro rfl; /-> hs : 0 * 0 = ∫ (x : Space), r x * r x  ⊢ False -/ simp [← hs] at z
  have o p (hp : p < B.n) : HI volume (fun x => B.φ p x * (s⁻¹ * r x)) 0 :=
    (((L2h (L2t (B.t p)) (L2t h)).sub (L2h (L2t (B.t p)) (L2t (B.l1t v)))).mul s⁻¹).cg (fun x => by simp only [r]; ring) (by rw [B.l1c v hp]; /-> p : ℕ;  hp : p < B.n  ⊢ s⁻¹ * ((∫ (x : Space), B.φ p x * f x) - v p) = 0 -/ simp [v])
  let D : Bs y := ⟨B.n+1, fun p => if p < B.n then B.φ p else fun x => s⁻¹ * r x, by have := B.mn; omega, fun p => by split_ifs; exacts [B.t p, tr.const_mul _], fun p hp q hq => by
    --> p : ℕ;  hp : p < B.n + 1;  q : ℕ;  hq : q < B.n + 1
    --> ⊢ ∫ (x : Space), (if p < B.n then B.φ p else fun x => s⁻¹ * r x) x * (if q < B.n then B.φ q else fun x => s⁻¹ * r x) x = if p = q then 1 else 0
    by_cases a : p < B.n <;> by_cases b : q < B.n <;> simp only [a, b, if_true, if_false]
    --> a : p < B.n;  b : q < B.n  ⊢ ∫ (x : Space), B.φ p x * B.φ q x = if p = q then 1 else 0
    · exact B.o p a q b
    --> a : p < B.n;  b : ¬q < B.n  ⊢ ∫ (x : Space), B.φ p x * (s⁻¹ * r x) = if p = q then 1 else 0
    · rw [(o p a).2, if_neg (by omega)]
    --> a : ¬p < B.n;  b : q < B.n  ⊢ ∫ (x : Space), s⁻¹ * r x * B.φ q x = if p = q then 1 else 0
    · rw [(o q b).cm.2, if_neg (by omega)]
    --> a : ¬p < B.n;  b : ¬q < B.n  ⊢ ∫ (x : Space), s⁻¹ * r x * (s⁻¹ * r x) = if p = q then 1 else 0
    · rw [if_pos (by omega)]; /-> ⊢ ∫ (x : Space), s⁻¹ * r x * (s⁻¹ * r x) = 1 -/ exact (((L2h (L2t tr) (L2t tr)).mul (s⁻¹^2)).cg (fun _ => by ring) (by rw [← hs]; field_simp)).2,
    fun p hp => by rw [if_pos (hp.trans_le B.mn), B.ob p hp]⟩
  have e (v : ℕ → ℝ) (c x) : D.l1 (fun p => if p < B.n then v p else c) x = B.l1 v x + c * (s⁻¹ * r x) := by
    simp only [l1, D, sum_range_succ, lt_irrefl, if_false]; congr 1; /-> ⊢ ∑ x_1 ∈ range B.n, (if x_1 < B.n then v x_1 else c) * (if x_1 < B.n then B.φ x_1 else fun x => s⁻¹ * r x) x = ∑ p ∈ range B.n, v p * B.φ p x -/ exact rc fun p hp => by simp [hp]
  refine ⟨D, ⟨_, funext fun x => Eq.trans ?_ (e v s x).symm⟩, fun g ⟨w, hw⟩ => ⟨_, funext fun x => Eq.trans (by simp [hw]) (e w 0 x).symm⟩⟩
  --> x : Space  ⊢ f x = B.l1 v x + s * (s⁻¹ * r x)
  simp [s0, r]
def P (p q : ℕ) (z : S2) := B.φ p z.1 * B.φ q z.2
def w2 (f : ℕ → ℕ → ℝ) (z : S2) := ∑ p ∈ range B.n, ∑ q ∈ range B.n, f p q * B.P p q z
def Pc (p q : ℕ) (x : Config 2) := B.P p q (x 0, x 1)
def c2 (f : ℕ → ℕ → ℝ) (x : Config 2) := B.w2 f (x 0, x 1)
def co (g : S2 → ℝ) (p q : ℕ) := ∫ z, B.P p q z * g z
def dt (f g : ℕ → ℕ → ℝ) := ∑ p ∈ range B.n, ∑ q ∈ range B.n, f p q * g p q
def n2 (f : ℕ → ℕ → ℝ) := ∑ p ∈ range B.n, ∑ q ∈ range B.n, f p q^2
lemma Pt (p q) : Trial (B.Pc p q) := (B.t p).pair (B.t q)
lemma P2 (p q) : L2 (B.P p q) := l2c (B.Pt p q).memLp
lemma Pr (p q) : L2 fun z => B.P p q z/‖z.1-z.2‖ := l2c <| by
  --> ⊢ L2 fun x => B.P p q (x 0, x 1) / ‖(x 0, x 1).1 - (x 0, x 1).2‖
  have t := B.Pt p q; have := t.measurable
  --> t : Trial (B.Pc p q);  this : Measurable (B.Pc p q)
  show L2 fun x : Config 2 => B.Pc p q x/‖x 0-x 1‖
  have w : Weight fun x : Config 2 => (‖x 0-x 1‖^2)⁻¹ := Weight.inv_norm_sq (by fun_prop (disch := simp))
  generalize B.Pc p q = ψ at *
  --> ψ : Config 2 → ℝ;  t : Trial ψ;  this : Measurable ψ  ⊢ L2 fun x => ψ x / ‖x 0 - x 1‖
  refine L2m (by fun_prop) ?_
  --> ⊢ Integrable (fun x => ψ x / ‖x 0 - x 1‖ * (ψ x / ‖x 0 - x 1‖)) volume
  have i (V : Config 2 → ℝ) (w : Weight V) : Integrable fun x => V x * (ψ x * ψ x) := by fun_prop
  convert i _ w using 2; /-> x✝ : Config 2  ⊢ ψ x✝ / ‖x✝ 0 - x✝ 1‖ * (ψ x✝ / ‖x✝ 0 - x✝ 1‖) = (‖x✝ 0 - x✝ 1‖ ^ 2)⁻¹ * (ψ x✝ * ψ x✝) -/ ring
lemma c2t (f) : Trial (B.c2 f) := (Trial.sum (range B.n) fun p _ => Trial.sum (range B.n) fun q _ => (B.Pt p q).const_mul (f p q) :)
lemma w22 (f) : L2 (B.w2 f) := L2ss f fun _ _ _ _ => B.P2 _ _
lemma coH {g} (h : L2 g) (p q) : HI volume (fun z => B.P p q z * g z) (B.co g p q) := L2h (B.P2 p q) h
lemma wi {g} (h : L2 g) (f) : HI volume (fun z => B.w2 f z * g z) (B.dt f (B.co g)) := (HI.lss f fun p _ q _ => (B.coH h p q).cm).cm
lemma cow (f) {p q} (hp : p < B.n) (hq : q < B.n) : B.co (B.w2 f) p q = f p q := by
  refine (B.wi (B.P2 p q) f).cm.2.trans ?_
  --> ⊢ B.dt f (B.co (B.P p q)) = f p q
  have e a (ha : a < B.n) b (hb : b < B.n) : B.co (B.P p q) a b = (if a = p then 1 else 0) * if b = q then 1 else 0 := by
    rw [← B.o a ha p hp, ← B.o b hb q hq, ← integral_prod_mul]; unfold co P; congr 1; ext z; /-> z : S2  ⊢ B.φ a z.1 * B.φ b z.2 * (B.φ p z.1 * B.φ q z.2) = B.φ a z.1 * B.φ p z.1 * (B.φ b z.2 * B.φ q z.2) -/ ring
  rw [dt, rc fun a ha => rc fun b hb => by rw [e a ha b hb]]; /-> ⊢ ∑ i ∈ range B.n, ∑ i_1 ∈ range B.n, f i i_1 * ((if i = p then 1 else 0) * if i_1 = q then 1 else 0) = f p q -/ simp [hp, hq]
lemma ww (f) : ∫ z, B.w2 f z * B.w2 f z = B.n2 f := (B.wi (B.w22 f) f).2.trans (rc fun p hp => rc fun q hq => by rw [B.cow f hp hq, sq])
lemma nc2 (f) : nn (B.c2 f) = B.n2 f := by rw [← ww, ← int2]; /-> ⊢ nn (B.c2 f) = ∫ (x : Config 2), B.w2 f (x 0, x 1) * B.w2 f (x 0, x 1) -/ simp only [nn, sq, c2]
lemma pyt {g} (h : L2 g) (f) : ∫ z, (g z - B.w2 f z)^2 = (∫ z, g z * g z) - B.n2 (B.co g) + B.n2 fun p q => f p q - B.co g p q := by
  have := L2sq h (B.w22 f) 1
  --> this : ∫ (x : S2), (g x - 1 * B.w2 f x) ^ 2 = ((∫ (x : S2), g x * g x) - 2 * 1 * ∫ (x : S2), B.w2 f x * g x) + 1 ^ 2 * ∫ (x : S2), B.w2 f x * B.w2 f x
  simp only [one_mul] at this; rw [this, ww, (B.wi h f).2]
  --> this : ∫ (x : S2), (g x - B.w2 f x) ^ 2 = …
  --> ⊢ (∫ (x : S2), g x * g x) - 2 * 1 * B.dt f (B.co g) + 1 ^ 2 * B.n2 f = …
  simp only [n2, dt, sub_sq, sum_add_distrib, sum_sub_distrib, mul_assoc, ← mul_sum]; /-> ⊢ (∫ (x : S2), g x * g x) - 2 * (1 * ∑ p ∈ range B.n, ∑ q ∈ range B.n, f p q * B.co g p q) + 1 ^ 2 * ∑ p ∈ range B.n, ∑ q ∈ range B.n, f p q ^ 2 = (∫ (x : S2), g x * g x) - ∑ p ∈ range B.n, ∑ q ∈ range B.n, B.co g p q ^ 2 + (∑ x ∈ range B.n, ∑ x_1 ∈ range B.n, f x x_1 ^ 2 - 2 * ∑ i ∈ range B.n, ∑ i_1 ∈ range B.n, f i i_1 * B.co g i i_1 + ∑ x ∈ range B.n, ∑ x_1 ∈ range B.n, B.co g x x_1 ^ 2) -/ ring
lemma bes {g} (h : L2 g) : B.n2 (B.co g) ≤ ∫ z, g z * g z := by
  have : 0 ≤ ∫ z, (g z - B.w2 (B.co g) z)^2 := by positivity
  rw [B.pyt h] at this; /-> this : 0 ≤ (∫ (z : S2), g z * g z) - B.n2 (B.co g) + B.n2 fun p q => B.co g p q - B.co g p q -/ simpa [n2] using this
lemma n20 (f) : 0 ≤ B.n2 f := by unfold n2; /-> ⊢ 0 ≤ ∑ p ∈ range B.n, ∑ q ∈ range B.n, f p q ^ 2 -/ positivity
def V (p q r s : ℕ) := B.co (fun z => B.P r s z/‖z.1-z.2‖) p q
def h (z : ℝ) (p q : ℕ) := form₁ (vz z) (B.φ p) (B.φ q)
lemma VH (n) (f : ℕ → ℕ → ℝ) (p q) : HI volume (fun z => B.P p q z * ((∑ a ∈ range n, ∑ b ∈ range n, f a b * B.P a b z)/‖z.1-z.2‖)) (∑ a ∈ range n, ∑ b ∈ range n, B.V p q a b * f a b) :=
  (HI.lss (n := n) (m := n) f fun a _ b _ => B.coH (B.Pr a b) p q).cg (fun z => by simp only [sum_div, mul_div_assoc]) (rc fun _ _ => rc fun _ _ => mul_comm _ _)
def VV (f : ℕ → ℕ → ℝ) := B.dt f fun p q => B.dt (B.V p q) f
lemma VVH (f) : HI volume (fun z => B.w2 f z/‖z.1-z.2‖ * B.w2 f z) (B.VV f) := HI.lss f fun p _ q _ => (B.VH B.n f p q).cm
lemma VVe (f) : B.VV f = Ue 0 1 (B.c2 f) := by rw [← (B.VVH f).2, ← int2, Ue]; congr 1; ext x; simp only [c2]; /-> x : Config 2  ⊢ B.w2 f (x 0, x 1) / ‖x 0 - x 1‖ * B.w2 f (x 0, x 1) = 1 / ‖x 0 - x 1‖ * B.w2 f (x 0, x 1) ^ 2 -/ ring
lemma fw {S : Particles 2} (v : Weight S.potential) {ψ} (h : Trial ψ) (f) : form S (B.c2 f) ψ = B.dt f fun p q => form S (B.Pc p q) ψ := by
  have := fsum v h (fun a : ℕ × ℕ => B.Pt a.1 a.2) (range B.n ×ˢ range B.n) fun a => f a.1 a.2
  --> this : form S (fun x => ∑ i ∈ range B.n ×ˢ range B.n, f i.1 i.2 * B.Pc i.1 i.2 x) ψ = ∑ i ∈ range B.n ×ˢ range B.n, f i.1 i.2 * form S (B.Pc i.1 i.2) ψ
  simp only [sum_product] at this; /-> this : form S (fun x => ∑ x_1 ∈ range B.n, ∑ x_2 ∈ range B.n, f x_1 x_2 * B.Pc x_1 x_2 x) ψ = ∑ x ∈ range B.n, ∑ x_1 ∈ range B.n, f x x_1 * form S (B.Pc x x_1) ψ -/ exact this
lemma fP (w z f) {p q} (hp : p < B.n) (hq : q < B.n) : form (Sz w z) (B.Pc p q) (B.c2 f) = w 0 * (∑ a ∈ range B.n, B.h z p a * f a q) + w 1 * ∑ a ∈ range B.n, B.h z q a * f p a := by
  have e a (ha : a < B.n) b (hb : b < B.n) : f a b * form (Sz w z) (B.Pc a b) (B.Pc p q) = (if q = b then w 0 * (B.h z p a * f a b) else 0) + if p = a then w 1 * (B.h z q b * f a b) else 0 := by
    unfold Bs.h
    --> ⊢ … = (if q = b then w 0 * (form₁ (vz z) (B.φ p) (B.φ a) * f a b) else 0) + if p = a then w 1 * (form₁ (vz z) (B.φ q) (B.φ b) * f a b) else 0
    have := Sw_p (vz_w z) (vzi z) w (φ := ![B.φ p, B.φ q]) (χ := ![B.φ a, B.φ b]) (Fin.forall_fin_two.2 ⟨B.t _, B.t _⟩) (Fin.forall_fin_two.2 ⟨B.t _, B.t _⟩)
    --> this : (form (Sw w fun x => ∑ i, w i * vz z (x i)) (fun x => ∏ i, ![B.φ p, B.φ q] i (x i)) fun x => ∏ i, ![B.φ a, B.φ b] i (x i)) = ∑ i, w i * (form₁ (vz z) (![B.φ p, B.φ q] i) (![B.φ a, B.φ b] i) * ∏ m ∈ univ.erase i, ∫ (y_1 : Space), ![B.φ p, B.φ q] m y_1 * ![B.φ a, B.φ b] m y_1)
    simp only [Fin.prod_univ_two] at this
    --> this : (form … (fun x => ![B.φ p, B.φ q] 0 (x 0) * ![B.φ p, B.φ q] 1 (x 1)) fun x => ![B.φ a, B.φ b] 0 (x 0) * ![B.φ a, B.φ b] 1 (x 1)) = …
    rw [form_comm, show form (Sz w z) (B.Pc p q) (B.Pc a b) = _ from this, Fin.sum_univ_two, show univ.erase (0:Fin 2) = {1} by decide, show univ.erase (1:Fin 2) = {0} by decide]
    --> ⊢ f a b * (w 0 * (form₁ (vz z) (![B.φ p, B.φ q] 0) (![B.φ a, B.φ b] 0) * ∏ m ∈ {1}, ∫ (y_1 : Space), ![B.φ p, B.φ q] m y_1 * ![B.φ a, B.φ b] m y_1) + w 1 * (form₁ (vz z) (![B.φ p, B.φ q] 1) (![B.φ a, B.φ b] 1) * ∏ m ∈ {0}, ∫ (y_1 : Space), ![B.φ p, B.φ q] m y_1 * ![B.φ a, B.φ b] m y_1)) = …
    simp only [prod_singleton, Matrix.cons_val_zero, Matrix.cons_val_one, B.o p hp a ha, B.o q hq b hb]; /-> ⊢ f a b * (w 0 * (form₁ (vz z) (B.φ p) (B.φ a) * if q = b then 1 else 0) + w 1 * (form₁ (vz z) (B.φ q) (B.φ b) * if p = a then 1 else 0)) = … -/ split_ifs <;> ring
  rw [form_comm, B.fw (Sz_w w z) (B.Pt p q), dt, rc fun a ha => rc (e a ha)]
  --> ⊢ ∑ i ∈ range B.n, ∑ i_1 ∈ range B.n, ((if q = i_1 then w 0 * (B.h z p i * f i i_1) else 0) + if p = i then w 1 * (B.h z q i_1 * f i i_1) else 0) = …
  simp [sum_add_distrib, hp, hq, mul_sum]
end Bs
lemma Sz_e {ψ : Config 2 → ℝ} (h : Trial ψ) (w z) : form (Sz w z) ψ ψ = w 0 * (Tk 0 ψ/2 - z * Un 0 ψ) + w 1 * (Tk 1 ψ/2 - z * Un 1 ψ) := by
  have u i : HI volume (fun x : Config 2 => 1/‖x i‖ * ψ x^2) (Un i ψ) := ⟨by fun_prop, rfl⟩
  refine (Sw_eq h (Sz_w w z) w).trans ?_
  --> ⊢ ∑ i, w i * Tk i ψ / 2 + ∫ (x : Config 2), (Sz w z).potential x * ψ x ^ 2 = …
  rw [((((u 0).mul (-z*w 0)).add ((u 1).mul (-z*w 1))).cg (g := fun x => (Sz w z).potential x * ψ x^2) (fun x => by simp only [Sz, Sw, Fin.sum_univ_two, vz]; ring) rfl).2, Fin.sum_univ_two]; /-> ⊢ w 0 * Tk 0 ψ / 2 + w 1 * Tk 1 ψ / 2 + (-z * w 0 * Un 0 ψ + -z * w 1 * Un 1 ψ) = … -/ ring
variable {y : ℕ} (F : FG y)
include F
lemma exB (s : Finset {f : Space → ℝ // Trial f}) : ∃ B : Bs y, ∀ f ∈ s, B.Sp f.1 := by
  classical
  induction s using Finset.induction with
  --> ⊢ ∃ B, ∀ f ∈ ∅, B.Sp ↑f
  | empty => exact ⟨⟨M, orb y, le_rfl, orb_trial y, fun p hp q hq => orb_on F.A F.O F.y hp hq, fun _ _ => rfl⟩, by simp⟩
  | insert f s _ h =>
    --> f : { f // Trial f };  a✝ : f ∉ s;  h : ∃ B, ∀ f ∈ s, B.Sp ↑f  ⊢ ∃ B, ∀ f_1 ∈ insert f s, B.Sp ↑f_1
    obtain ⟨B, h⟩ := h; obtain ⟨D, a, b⟩ := B.step f.2
    --> B : Bs y;  h : ∀ f ∈ s, B.Sp ↑f;  D : Bs y;  a : D.Sp ↑f;  b : ∀ (g : Space → ℝ), B.Sp g → D.Sp g
    exact ⟨D, (forall_mem_insert ..).2 ⟨a, fun g m => b _ (h g m)⟩⟩
def BF : Filter (Bs y) := atTop.map fun s => (exB F s).choose
instance BFne : (BF F).NeBot := by classical unfold BF; /-> ⊢ (Filter.map (fun s => ⋯.choose) atTop).NeBot -/ infer_instance
lemma BF_sp {f} (h : Trial f) : ∀ᶠ B in BF F, B.Sp f :=
  eventually_map.2 <| (eventually_ge_atTop {⟨f, h⟩}).mono fun s m => (exB F s).choose_spec ⟨f, h⟩ (m (mem_singleton_self _))
def FSp (N) : Submodule ℝ (Config N → ℝ) := .span ℝ {ψ | ∃ u : Fin N → Space → ℝ, (∀ i, Trial (u i)) ∧ ψ = fun x => ∏ i, u i (x i)}
omit F in
lemma FS_w {N} (t c) : Wv os t c ∈ FSp N := by
  have : Wv os t c = ∑ p ∈ Bx N t, c p • Pd os p := by ext x; /-> x : Config N  ⊢ Wv os t c x = (∑ p ∈ Bx N t, c p • Pd os p) x -/ simp [Wv]
  rw [this]; /-> ⊢ ∑ p ∈ Bx N t, c p • Pd os p ∈ FSp N -/ exact Submodule.sum_mem _ fun p _ => Submodule.smul_mem _ _ (Submodule.subset_span ⟨_, fun _ => os_t _, rfl⟩)
lemma FS_B {N ψ} (h : ψ ∈ FSp N) : ∀ᶠ B in BF F, ∃ c, ψ = Wv B.φ (range B.n) c := by
  induction h using Submodule.span_induction with
  | mem ψ h =>
    --> h : ψ ∈ {ψ | ∃ u, (∀ (i : Fin N), Trial (u i)) ∧ ψ = fun x => ∏ i, u i (x i)}
    obtain ⟨u, t, rfl⟩ := h
    --> u : Fin N → Space → ℝ;  t : ∀ (i : Fin N), Trial (u i)
    --> ⊢ ∀ᶠ (B : Bs y) in BF F, ∃ c, (fun x => ∏ i, u i (x i)) = Wv B.φ (range B.n) c
    filter_upwards [eventually_all.2 fun i => BF_sp F (t i)] with B h
    --> B : Bs y;  h : ∀ (i : Fin N), B.Sp (u i)
    choose v hv using h
    --> v : Fin N → ℕ → ℝ;  hv : ∀ (i : Fin N), u i = B.l1 (v i)
    exact ⟨fun p => ∏ i, v i (p i), by ext x; /-> x : Config N  ⊢ ∏ i, u i (x i) = Wv B.φ (range B.n) (fun p => ∏ i, v i (p i)) x -/ simp only [hv, Bs.l1, prod_univ_sum, prod_mul_distrib, Wv, Pd]⟩
  --> ⊢ ∀ᶠ (B : Bs y) in BF F, ∃ c, 0 = Wv B.φ (range B.n) c
  | zero => exact .of_forall fun B => ⟨0, by ext; /-> B : Bs y;  x✝ : Config N  ⊢ 0 x✝ = Wv B.φ (range B.n) 0 x✝ -/ simp [Wv]⟩
  --> hx✝ : x✝ ∈ Submodule.span ℝ {ψ | ∃ u, (∀ (i : Fin N), Trial (u i)) ∧ ψ = fun x => ∏ i, u i (x i)}
  --> hy✝ : y✝ ∈ Submodule.span ℝ {ψ | ∃ u, (∀ (i : Fin N), Trial (u i)) ∧ ψ = fun x => ∏ i, u i (x i)}
  --> a : ∀ᶠ (B : Bs y) in BF F, ∃ c, x✝ = Wv B.φ (range B.n) c
  --> b : ∀ᶠ (B : Bs y) in BF F, ∃ c, y✝ = Wv B.φ (range B.n) c
  --> ⊢ ∀ᶠ (B : Bs y) in BF F, ∃ c, x✝ + y✝ = Wv B.φ (range B.n) c
  | add _ _ _ _ a b => filter_upwards [a, b]; rintro B ⟨c, rfl⟩ ⟨d, rfl⟩; exact ⟨c+d, by ext; simp [Wv, add_mul, sum_add_distrib]⟩
  --> r : ℝ
  --> hx✝ : x✝ ∈ Submodule.span ℝ {ψ | ∃ u, (∀ (i : Fin N), Trial (u i)) ∧ ψ = fun x => ∏ i, u i (x i)}
  --> a : ∀ᶠ (B : Bs y) in BF F, ∃ c, x✝ = Wv B.φ (range B.n) c
  --> ⊢ ∀ᶠ (B : Bs y) in BF F, ∃ c, r • x✝ = Wv B.φ (range B.n) c
  | smul r _ _ a => filter_upwards [a]; rintro B ⟨c, rfl⟩; /-> B : Bs y;  c : (Fin N → ℕ) → ℝ;  hx✝ : Wv B.φ (range B.n) c ∈ Submodule.span ℝ {ψ | ∃ u, (∀ (i : Fin N), Trial (u i)) ∧ ψ = fun x => ∏ i, u i (x i)};  a : ∀ᶠ (B_1 : Bs y) in BF F, ∃ c_1, Wv B.φ (range B.n) c = Wv B_1.φ (range B_1.n) c_1  ⊢ ∃ c_1, r • Wv B.φ (range B.n) c = Wv B.φ (range B.n) c_1 -/ exact ⟨r • c, by ext; /-> x✝ : Config N  ⊢ (r • Wv B.φ (range B.n) c) x✝ = Wv B.φ (range B.n) (r • c) x✝ -/ simp [Wv, mul_sum, mul_assoc]⟩
lemma evB {ψ} (h : Trial ψ) (K : ℝ) {q : Bs y → ℝ} (H : ∀ B a, q B ≤ K * Hn (l2 1 (-1) ψ (B.c2 a))) {ε : ℝ} (e : 0 < ε) : ∀ᶠ B in BF F, q B ≤ ε := by
  obtain ⟨δ, d, k⟩ := exists_pos_mul_lt e |K|
  --> δ : ℝ;  d : 0 < δ;  k : |K| * δ < ε
  obtain ⟨t, ht⟩ := dense h d
  --> t : Finset (Fin 3 → ℕ);  ht : Hn (rsd ψ t) ≤ δ
  filter_upwards [FS_B F (FS_w t (Cf os ψ))]; rintro B ⟨c, hc⟩
  --> B : Bs y;  c : (Fin 2 → ℕ) → ℝ;  hc : Wv os t (Cf os ψ) = Wv B.φ (range B.n) c
  have : Wv B.φ (range B.n) c = B.c2 fun p q => c ![p,q] := by
    ext x; rw [Bs.c2, Bs.w2, ← sum_product']; symm
    --> x : Config 2
    --> ⊢ ∑ x_1 ∈ range B.n ×ˢ range B.n, c ![x_1.1, x_1.2] * B.P x_1.1 x_1.2 (x 0, x 1) = Wv B.φ (range B.n) c x
    exact sum_equiv (finTwoArrowEquiv ℕ).symm (by simp [Fin.forall_fin_two]) (by simp [Pd, Bs.P])
  rw [rsd, hc, this] at ht
  --> ht : Hn (l2 1 (-1) ψ (B.c2 fun p q => c ![p, q])) ≤ δ
  exact (H B _).trans ((mul_le_mul (le_abs_self K) ht (Hn0 _) (abs_nonneg _)).trans k.le)
end G
end
end

-- Module D3
section
noncomputable section
namespace G
open MeasureTheory QM Finset Real Filter Topology 
set_option maxHeartbeats 400000
variable {N : ℕ} {ψ : Config N → ℝ} {E : ℝ}
abbrev Iso3 := Space ≃ₗᵢ[ℝ] Space
def Rfl (w : Fin 3 → ℕ) (σ : Equiv.Perm (Fin 3)) : Iso3 := LinearIsometry.toLinearIsometryEquiv
  { toFun := fun v : Space => (WithLp.toLp 2 fun k => (-1)^(w k) * v (σ k) : Space)
    map_add' := by intros; ext; /-> x✝ y✝ : Space;  i✝ : Fin 3  ⊢ (WithLp.toLp 2 fun k => (-1) ^ w k * (x✝ + y✝).ofLp (σ k)).ofLp i✝ = ((WithLp.toLp 2 fun k => (-1) ^ w k * x✝.ofLp (σ k)) + WithLp.toLp 2 fun k => (-1) ^ w k * y✝.ofLp (σ k)).ofLp i✝ -/ simp [mul_add]
    map_smul' := by intros; ext; simp; /-> x✝ : Space;  i✝ : Fin 3  ⊢ (-1) ^ w i✝ * (m✝ * x✝.ofLp (σ i✝)) = m✝ * ((-1) ^ w i✝ * x✝.ofLp (σ i✝)) -/ ring
    norm_map' := by intro v; simp only [EuclideanSpace.norm_eq]; congr 1; exact Fintype.sum_equiv σ _ _ (by simp) } rfl
@[simp] lemma Rfl_a (w σ v k) : Rfl w σ v k = (-1)^(w k) * v (σ k) := rfl
def Ax (k : Fin 3) := Rfl (fun j => if j = k then 1 else 0) 1
def Xc (i j : Fin 3) := Rfl 0 (Equiv.swap i j)
def ac (R : Iso3) (ψ : Config N → ℝ) (x : Config N) := ψ fun i => R (x i)
lemma ac_i (R) (ψ : Config N → ℝ) : ∫ x, ac R ψ x = ∫ x, ψ x := by simpa [ac] using (similarity R 0 one_pos ψ).1
lemma FS_t (h : ψ ∈ FSp N) : Trial ψ := by
  induction h using Submodule.span_induction with
  --> x : Config N → ℝ;  h : x ∈ {ψ | ∃ u, (∀ (i : Fin N), Trial (u i)) ∧ ψ = fun x => ∏ i, u i (x i)}
  --> ⊢ Trial x
  | mem x h => obtain ⟨u,t,rfl⟩ := h; /-> u : Fin N → Space → ℝ;  t : ∀ (i : Fin N), Trial (u i)  ⊢ Trial fun x => ∏ i, u i (x i) -/ exact Trial.prod t
  --> ⊢ Trial 0
  | zero => exact Trial.zero
  --> hx✝ : x✝ ∈ Submodule.span ℝ {ψ | ∃ u, (∀ (i : Fin N), Trial (u i)) ∧ ψ = fun x => ∏ i, u i (x i)}
  --> hy✝ : y✝ ∈ Submodule.span ℝ {ψ | ∃ u, (∀ (i : Fin N), Trial (u i)) ∧ ψ = fun x => ∏ i, u i (x i)}
  --> a : Trial x✝;  b : Trial y✝  ⊢ Trial (x✝ + y✝)
  | add _ _ _ _ a b => exact a.add b
  --> c : ℝ
  --> hx✝ : x✝ ∈ Submodule.span ℝ {ψ | ∃ u, (∀ (i : Fin N), Trial (u i)) ∧ ψ = fun x => ∏ i, u i (x i)}
  --> a : Trial x✝  ⊢ Trial (c • x✝)
  | smul c _ _ a => exact a.const_mul c
lemma FS_a (R) (h : ψ ∈ FSp N) : ac R ψ ∈ FSp N := by
  induction h using Submodule.span_induction with
  --> x : Config N → ℝ;  h : x ∈ {ψ | ∃ u, (∀ (i : Fin N), Trial (u i)) ∧ ψ = fun x => ∏ i, u i (x i)}
  --> ⊢ ac R x ∈ FSp N
  | mem x h => obtain ⟨u,t,rfl⟩ := h; /-> u : Fin N → Space → ℝ;  t : ∀ (i : Fin N), Trial (u i)  ⊢ (ac R fun x => ∏ i, u i (x i)) ∈ FSp N -/ exact Submodule.subset_span ⟨fun i v => u i (R v), fun i => (t i).comp (Proper.isometry R), rfl⟩
  --> ⊢ ac R 0 ∈ FSp N
  | zero => exact (FSp N).zero_mem
  --> hx✝ : x✝ ∈ Submodule.span ℝ {ψ | ∃ u, (∀ (i : Fin N), Trial (u i)) ∧ ψ = fun x => ∏ i, u i (x i)}
  --> hy✝ : y✝ ∈ Submodule.span ℝ {ψ | ∃ u, (∀ (i : Fin N), Trial (u i)) ∧ ψ = fun x => ∏ i, u i (x i)}
  --> a : ac R x✝ ∈ FSp N;  b : ac R y✝ ∈ FSp N  ⊢ ac R (x✝ + y✝) ∈ FSp N
  | add _ _ _ _ a b => exact (FSp N).add_mem a b
  --> c : ℝ
  --> hx✝ : x✝ ∈ Submodule.span ℝ {ψ | ∃ u, (∀ (i : Fin N), Trial (u i)) ∧ ψ = fun x => ∏ i, u i (x i)}
  --> a : ac R x✝ ∈ FSp N  ⊢ ac R (c • x✝) ∈ FSp N
  | smul c _ _ a => exact (FSp N).smul_mem c a
def qE (E : ℝ) (ψ : Config N → ℝ) := form (Sh (Atm N) E) ψ ψ
lemma qE_a (R) (h : ψ ∈ FSp N) : qE E (ac R ψ) = qE E ψ := by
  have t := FS_t h; have u := FS_t (FS_a R h)
  --> t : Trial ψ;  u : Trial (ac R ψ)
  have A (i) : Tk i (ac R ψ) = Tk i ψ := by
    have := (similarity R 0 one_pos ψ).2.2 i; simp only [one_smul, add_zero, one_pow, one_mul] at this
    --> this : ∀ (x : Config N), gradSqOf i (fun x => ψ fun i => R (x i)) x = gradSqOf i ψ fun i => R (x i)
    exact (integral_congr_ae (.of_forall this)).trans (ac_i R (gradSqOf i ψ))
  have B : nn (ac R ψ) = nn ψ := ac_i R fun x => ψ x^2
  rw [qE, qE, Sh_ff (At_w N) t, Sh_ff (At_w N) u, At_s t, At_s u, B, ← ac_i R fun x => (Atm N).potential x * ψ x^2]
  --> ⊢ (∑ i, Tk i (ac R ψ) / 2 + ∫ (x : Fin N → Space), (Atm N).potential x * ac R ψ x ^ 2) + E * nn ψ = (∑ i, Tk i ψ / 2 + ∫ (x : Config N), ac R (fun x => (Atm N).potential x * ψ x ^ 2) x) + E * nn ψ
  simp only [A]; /-> ⊢ (∑ x, Tk x ψ / 2 + …) + E * nn ψ = (∑ x, Tk x ψ / 2 + …) + E * nn ψ -/ simp only [At_p, ac, ← R.map_sub, R.norm_map]
def Bad (E : ℝ) (ψ : Config N → ℝ) := ψ ∈ FSp N ∧ Pau ψ ∧ qE E ψ < 0
def Ev (R : Iso3) (e : ℕ) (ψ : Config N → ℝ) := ∀ x : Config N, (ψ fun i => R (x i)) = (-1)^e * ψ x
lemma Bad.a (h : Bad E ψ) (R) : Bad E (ac R ψ) := ⟨FS_a R h.1, fun i j a b x => h.2.1 i j a b fun i => R (x i), (qE_a R h.1).trans_lt h.2.2⟩
lemma Ev.a {T d} (h : Ev T d ψ) {R S : Iso3} (k : ∀ v, R (S v) = T (R v)) : Ev S d (ac R ψ) := fun x => by simp only [ac, k]; /-> ⊢ (ψ fun i => T (R (x i))) = (-1) ^ d * ψ fun i => R (x i) -/ exact h _
lemma Bad.s (h : Bad E ψ) (R : Iso3) (k : ∀ v, R (R v) = v) : ∃ e < 2, ∃ χ : Config N → ℝ, Bad E χ ∧ Ev R e χ ∧ ∀ {S T d}, Ev S d ψ → Ev T d ψ → (∀ v, R (S v) = T (R v)) → Ev S d χ := by
  have a := h.a R
  --> a : Bad E (ac R ψ)
  obtain ⟨e,l,q⟩ : ∃ e < 2, qE E (l2 1 ((-1)^e) ψ (ac R ψ)) < 0 := by
    by_contra! n; have A := n 0 (by simp); have B := n 1 (by simp); have C := a.2.2; have D := h.2.2
    --> n : ∀ e < 2, 0 ≤ qE E (l2 1 ((-1) ^ e) ψ (ac R ψ));  A : 0 ≤ qE E (l2 1 ((-1) ^ 0) ψ (ac R ψ))
    --> B : 0 ≤ qE E (l2 1 ((-1) ^ 1) ψ (ac R ψ));  C : qE E (ac R ψ) < 0;  D : qE E ψ < 0  ⊢ False
    simp only [qE, l2_ff (Sh_w (At_w N) E) (FS_t h.1) (FS_t a.1)] at A B C D; /-> C : form (Sh (Atm N) E) (ac R ψ) (ac R ψ) < 0;  D : form (Sh (Atm N) E) ψ ψ < 0;  A : 0 ≤ 1 ^ 2 * form (Sh (Atm N) E) ψ ψ + 2 * 1 * (-1) ^ 0 * form (Sh (Atm N) E) ψ (ac R ψ) + ((-1) ^ 0) ^ 2 * form (Sh (Atm N) E) (ac R ψ) (ac R ψ);  B : 0 ≤ 1 ^ 2 * form (Sh (Atm N) E) ψ ψ + 2 * 1 * (-1) ^ 1 * form (Sh (Atm N) E) ψ (ac R ψ) + ((-1) ^ 1) ^ 2 * form (Sh (Atm N) E) (ac R ψ) (ac R ψ) -/ linarith
  refine ⟨e, l, l2 1 ((-1)^e) ψ (ac R ψ), ⟨(FSp N).add_mem ((FSp N).smul_mem 1 h.1) ((FSp N).smul_mem _ a.1), fun i j s t x => ?_, q⟩, fun x => ?_, fun s t c x => ?_⟩
  --> i j : Fin N;  s : i ≠ j;  t : ↑i < N - N / 2 ↔ ↑j < N - N / 2;  x : Fin N → Space
  --> ⊢ l2 1 ((-1) ^ e) ψ (ac R ψ) (x ∘ ⇑(Equiv.swap i j)) = -l2 1 ((-1) ^ e) ψ (ac R ψ) x
  · simp only [l2]; rw [h.2.1 i j s t, a.2.1 i j s t]; /-> ⊢ 1 * -ψ x + (-1) ^ e * -ac R ψ x = -(1 * ψ x + (-1) ^ e * ac R ψ x) -/ ring
  --> x : Config N
  --> ⊢ (l2 1 ((-1) ^ e) ψ (ac R ψ) fun i => R (x i)) = (-1) ^ e * l2 1 ((-1) ^ e) ψ (ac R ψ) x
  · simp only [l2, ac, k]; /-> ⊢ ((1 * ψ fun i => R (x i)) + (-1) ^ e * ψ fun i => x i) = (-1) ^ e * (1 * ψ x + (-1) ^ e * ψ fun i => R (x i)) -/ interval_cases e <;> ring
  --> s : Ev S✝ d✝ ψ;  t : Ev T✝ d✝ ψ;  c : ∀ (v : Space), R (S✝ v) = T✝ (R v);  x : Config N
  --> ⊢ (l2 1 ((-1) ^ e) ψ (ac R ψ) fun i => S✝ (x i)) = (-1) ^ d✝ * l2 1 ((-1) ^ e) ψ (ac R ψ) x
  · simp only [l2]; rw [s x, t.a c x]; /-> ⊢ 1 * ((-1) ^ d✝ * ψ x) + (-1) ^ e * ((-1) ^ d✝ * ac R ψ x) = (-1) ^ d✝ * (1 * ψ x + (-1) ^ e * ac R ψ x) -/ ring
local macro "rf" : tactic => `(tactic| (intro v; ext k; fin_cases k <;> simp [Ax, Xc, Equiv.swap_apply_def]))
lemma Bad.w (h : Bad E ψ) : ∃ a < 2, ∃ b < 2, ∃ e < 2, ∃ χ : Config N → ℝ, Bad E χ ∧ Ev (Ax 0) a χ ∧ Ev (Ax 1) a χ ∧ Ev (Ax 2) b χ ∧ Ev (Xc 0 1) e χ := by
  obtain ⟨a,a_,b,b_,χ,h,X,Y,Z⟩ : ∃ a < 2, ∃ b < 2, ∃ χ : Config N → ℝ, Bad E χ ∧ Ev (Ax 0) a χ ∧ Ev (Ax 1) a χ ∧ Ev (Ax 2) b χ := by
    obtain ⟨a,a_,χ,h,X,-⟩ := h.s (Ax 0) (by rf)
    --> a : ℕ;  a_ : a < 2;  χ : Config N → ℝ;  h : Bad E χ;  X : Ev (Ax 0) a χ
    obtain ⟨b,b_,χ,h,Y,k⟩ := h.s (Ax 1) (by rf); replace X := k X X (by rf)
    --> h✝ : Bad E χ✝;  b : ℕ;  b_ : b < 2;  Y : Ev (Ax 1) b χ
    --> k : ∀ {S T : Iso3} {d : ℕ}, Ev S d χ✝ → Ev T d χ✝ → (∀ (v : Space), (Ax 1) (S v) = T ((Ax 1) v)) → Ev S d χ
    obtain ⟨c,c_,χ,h,Z,k⟩ := h.s (Ax 2) (by rf); replace X := k X X (by rf); replace Y := k Y Y (by rf)
    --> h✝¹ : Bad E χ✝¹
    --> k✝ : ∀ {S T : Iso3} {d : ℕ}, Ev S d χ✝¹ → Ev T d χ✝¹ → (∀ (v : Space), (Ax 1) (S v) = T ((Ax 1) v)) → Ev S d χ✝
    --> c : ℕ;  c_ : c < 2;  Z : Ev (Ax 2) c χ
    --> k : ∀ {S T : Iso3} {d : ℕ}, Ev S d χ✝ → Ev T d χ✝ → (∀ (v : Space), (Ax 2) (S v) = T ((Ax 2) v)) → Ev S d χ
    obtain rfl | rfl | rfl : a = b ∨ a = c ∨ b = c := by omega
    · exact ⟨_,a_,_,c_,χ,h,X,Y,Z⟩
    · exact ⟨_,a_,_,b_,_,h.a (Xc 1 2), X.a (by rf), Z.a (by rf), Y.a (by rf)⟩
    · exact ⟨_,b_,_,a_,_,h.a (Xc 0 2), Z.a (by rf), Y.a (by rf), X.a (by rf)⟩
  obtain ⟨e,e_,χ,h,W,k⟩ := h.s (Xc 0 1) (by rf)
  --> h✝ : Bad E χ✝;  X : Ev (Ax 0) a χ✝;  Y : Ev (Ax 1) a χ✝;  Z : Ev (Ax 2) b χ✝;  e : ℕ;  e_ : e < 2
  --> W : Ev (Xc 0 1) e χ
  --> k : ∀ {S T : Iso3} {d : ℕ}, Ev S d χ✝ → Ev T d χ✝ → (∀ (v : Space), (Xc 0 1) (S v) = T ((Xc 0 1) v)) → Ev S d χ
  exact ⟨a,a_,b,b_,e,e_,χ,h, k X Y (by rf), k Y X (by rf), k Z Z (by rf), W⟩
lemma noBad (h : ∀ ψ : Config N → ℝ, ¬Bad (-E) ψ) : E ≤ (Atm N).groundEnergy := by
  refine (At_r N).le_groundEnergy_iff.2 fun ψ t p => ?_
  --> ψ : (Fin N → Space) → ℝ;  t : Test ψ;  p : (Atm N).Allowed ψ
  --> ⊢ E * ∫ (x : Fin N → Space), ψ x ^ 2 ≤ (Atm N).energy ψ
  have := closed (-E) t.trial fun δ d => by
    --> δ : ℝ;  d : δ > 0  ⊢ ∃ χ, Trial χ ∧ Hn (l2 1 (-1) ψ χ) ≤ δ ∧ 0 ≤ form (Sh (Atm N) (-E)) χ χ
    obtain ⟨s,k⟩ := dense t.trial d
    --> s : Finset (Fin 3 → ℕ);  k : Hn (rsd ψ s) ≤ δ
    exact ⟨_, Wv_t os_t s _, k, not_lt.1 fun n => h _ ⟨FS_w _ _, Wv_pau os s (Cf_pau os p), n⟩⟩
  --> this : 0 ≤ form (Sh (Atm N) (-E)) ψ ψ
  rw [Sh_ff (At_w N) t.trial, form_self, nn] at this; /-> this : 0 ≤ (Atm N).energy ψ + -E * ∫ (x : Config N), ψ x ^ 2 -/ linarith
lemma yesBad (t : Trial ψ) (p : Pau ψ) (h : qE (-E) ψ < 0) : (Atm N).groundEnergy < E := by
  rw [qE, Sh_ff (At_w N) t, form_self, nn] at h
  --> h : (Atm N).energy ψ + -E * ∫ (x : Config N), ψ x ^ 2 < 0
  exact (At_r N).groundEnergy_lt ((smoothable_pauli _).admits t p) (by linarith)
lemma Wv_Cf {y} (B : Bs y) (c : (Fin N → ℕ) → ℝ) : Wv B.φ (range B.n) (Cf B.φ (Wv B.φ (range B.n) c)) = Wv B.φ (range B.n) c := by
  ext x; refine sum_congr rfl fun p h => congrArg (· * _) ?_
  --> x : Config N;  p : Fin N → ℕ;  h : p ∈ Bx N (range B.n)  ⊢ Cf B.φ (Wv B.φ (range B.n) c) p = c p
  have m {p} (h : p ∈ Bx N (range B.n)) (i) := mem_range.1 (Fintype.mem_piFinset.1 h i)
  --> m : ∀ {p : Fin N → ℕ}, p ∈ Bx N (range B.n) → ∀ (i : Fin N), p i < B.n
  simp only [Cf, Wv, mul_sum, mul_left_comm (Pd _ _ _)]
  --> ⊢ ∫ (x : Config N), ∑ x_1 ∈ Bx N (range B.n), c x_1 * (Pd B.φ p x * Pd B.φ x_1 x) = c p
  rw [integral_finset_sum _ fun q _ => by have := Pd_t B.t p; have := Pd_t B.t q; /-> q : Fin N → ℕ;  x✝ : q ∈ Bx N (range B.n);  this✝ : Trial (Pd B.φ p);  this : Trial (Pd B.φ q)  ⊢ Integrable (fun x => c q * (Pd B.φ p x * Pd B.φ q x)) volume -/ fun_prop]
  --> ⊢ ∑ i ∈ Bx N (range B.n), ∫ (a : Config N), c i * (Pd B.φ p a * Pd B.φ i a) = c p
  simp only [integral_const_mul, Pd_i]; rw [sum_eq_single_of_mem p h]
  --> ⊢ c p * ∏ i, ∫ (y_1 : Space), B.φ (p i) y_1 * B.φ (p i) y_1 = c p
  · simp [B.o _ (m h _) _ (m h _)]
  --> ⊢ ∀ b ∈ Bx N (range B.n), b ≠ p → c b * ∏ i, ∫ (y_1 : Space), B.φ (p i) y_1 * B.φ (b i) y_1 = 0
  · intro q k n; obtain ⟨i,n⟩ := Function.ne_iff.1 n
    --> q : Fin N → ℕ;  k : q ∈ Bx N (range B.n);  n✝ : q ≠ p;  i : Fin N;  n : q i ≠ p i
    --> ⊢ c q * ∏ i, ∫ (y_1 : Space), B.φ (p i) y_1 * B.φ (q i) y_1 = 0
    rw [prod_eq_zero (mem_univ i) (by rw [B.o _ (m h _) _ (m k _), if_neg n.symm]), mul_zero]
end G
end
end

-- Module C4
section
noncomputable section
namespace G
open MeasureTheory QM Finset Real Filter Topology Numerics
set_option maxHeartbeats 400000
lemma solv {ι : Type} (s : Finset ι) (T : (ι → ℝ) →ₗ[ℝ] ι → ℝ) (H : ∀ v : ι → ℝ, ∑ i ∈ s, v i^2 ≤ ∑ i ∈ s, v i * T v i) (b : ι → ℝ) : ∃ v, ∀ i ∈ s, T v i = b i := by
  let R := LinearMap.funLeft ℝ ℝ (Subtype.val : s → ι)
  obtain ⟨E, e⟩ := R.exists_rightInverse_of_surjective (LinearMap.range_eq_top.2 (LinearMap.funLeft_surjective_of_injective _ _ _ Subtype.val_injective))
  --> E : (↥s → ℝ) →ₗ[ℝ] ι → ℝ;  e : R ∘ₗ E = LinearMap.id
  have : Function.Injective (R ∘ₗ T ∘ₗ E) := (injective_iff_map_eq_zero _).2 fun v h => by
    --> v : ↥s → ℝ;  h : (R ∘ₗ T ∘ₗ E) v = 0  ⊢ v = 0
    have a := H (E v)
    --> a : ∑ i ∈ s, E v i ^ 2 ≤ ∑ i ∈ s, E v i * T (E v) i
    rw [sum_eq_zero (f := fun i => E v i * T (E v) i) fun i hi => by rw [show T (E v) i = 0 from congrFun h ⟨i, hi⟩, mul_zero]] at a
    --> a : ∑ i ∈ s, E v i ^ 2 ≤ 0
    ext i; refine (congrFun (LinearMap.congr_fun e v) i).symm.trans ?_
    --> i : ↥s  ⊢ (R ∘ₗ E) v i = 0 i
    exact pow_eq_zero_iff two_ne_zero |>.1 (le_antisymm ((single_le_sum (f := fun i => E v i^2) (fun _ _ => sq_nonneg _) i.2).trans a) (sq_nonneg _))
  obtain ⟨v, h⟩ := LinearMap.injective_iff_surjective.1 this (R b)
  --> v : ↥s → ℝ;  h : (R ∘ₗ T ∘ₗ E) v = R b
  exact ⟨E v, fun i hi => congrFun h ⟨i, hi⟩⟩
lemma cut5 (n) (f : ℕ → ℝ) : ∑ p ∈ range n, (if 5 ≤ p then f p else 0) = ∑ p ∈ Ico 5 n, f p := by rw [← sum_filter]; congr 1; ext; simp; /-> ⊢ a✝ < n ∧ 5 ≤ a✝ ↔ 5 ≤ a✝ ∧ a✝ < n -/ omega
lemma cutm {m n} (h : m ≤ n) (f : ℕ → ℝ) : ∑ p ∈ range n, (if p < m then f p else 0) = ∑ p ∈ range m, f p := by rw [← sum_filter]; congr 1; ext; simp; omega
lemma Sys2z : Sys2 = Sz (fun _ => 1) 31 := by simp [Sys2, Sz, Sw]
lemma A2b {ψ : Config 2 → ℝ} (h : Trial ψ) : nn ψ ≤ form (Sh Sys2 962) ψ ψ ∧ form (Sh Sys2 962) ψ ψ ≤ 962 * Hn ψ := by
  rw [Sh_ff Sys2_w h, Sys2z, Sz_e h, Hn, Fin.sum_univ_two]
  --> ⊢ nn ψ ≤ 1 * (Tk 0 ψ / 2 - 31 * Un 0 ψ) + 1 * (Tk 1 ψ / 2 - 31 * Un 1 ψ) + 962 * nn ψ ∧ 1 * (Tk 0 ψ / 2 - 31 * Un 0 ψ) + 1 * (Tk 1 ψ / 2 - 31 * Un 1 ψ) + 962 * nn ψ ≤ 962 * (nn ψ + (Tk 0 ψ + Tk 1 ψ))
  constructor <;> linarith [Un_le h 0 31, Un_le h 1 31, Un0 0 ψ, Un0 1 ψ, Tk0 0 ψ, Tk0 1 ψ]
namespace Bs
variable {y : ℕ} (B : Bs y)
def h2 (f : ℕ → ℕ → ℝ) (b c : ℕ) := (∑ a ∈ Ico 5 B.n, B.h 31 b a * f a c) + ∑ a ∈ Ico 5 B.n, B.h 31 c a * f b a
def J (f : ℕ → ℕ → ℝ) (b c : ℕ) := ∑ i ∈ range 5, (B.h 31 b i * f i c + B.h 31 c i * f b i)
def se (f : ℕ → ℕ → ℝ) := ∑ b ∈ Ico 5 B.n, ∑ c ∈ Ico 5 B.n, f b c
def xt (f : ℕ → ℕ → ℝ) (p q : ℕ) := if 5 ≤ p then if 5 ≤ q then f p q else 0 else 0
lemma se_le {f g : ℕ → ℕ → ℝ} (h : ∀ b ∈ Ico 5 B.n, ∀ c ∈ Ico 5 B.n, f b c ≤ g b c) : B.se f ≤ B.se g := sum_le_sum fun b hb => sum_le_sum (h b hb)
lemma se_c {f g : ℕ → ℕ → ℝ} (h : ∀ b ∈ Ico 5 B.n, ∀ c ∈ Ico 5 B.n, f b c = g b c) : B.se f = B.se g := sum_congr rfl fun b hb => sum_congr rfl (h b hb)
lemma dtx (f g) : B.dt (xt f) g = B.se fun b c => f b c * g b c := by
  simp only [dt, xt, se, ite_mul, zero_mul, sum_ite_irrel, sum_const_zero, cut5]
lemma n2x (f) : B.n2 (xt f) = B.se fun b c => f b c^2 := by
  simp only [n2, xt, se, ite_pow, zero_pow two_ne_zero, sum_ite_irrel, sum_const_zero, cut5]
lemma AP (f) {p q} (hp : p < B.n) (hq : q < B.n) : form (Sh Sys2 962) (B.Pc p q) (B.c2 f) = (∑ a ∈ range B.n, B.h 31 p a * f a q) + ∑ a ∈ range B.n, B.h 31 q a * f p a + 962 * f p q := by
  rw [Sh_f Sys2_w (B.Pt _ _) (B.c2t _), Sys2z, B.fP _ _ _ hp hq, one_mul, one_mul, ← B.cow f hp hq, co, ← int2]; /-> ⊢ … + 962 * ∫ (x : Config 2), B.Pc p q x * B.c2 f x = ∑ a ∈ range B.n, B.h 31 p a * f a q + ∑ a ∈ range B.n, B.h 31 q a * f p a + 962 * ∫ (x : Config 2), B.P p q (x 0, x 1) * B.w2 f (x 0, x 1) -/ rfl
lemma Axx (f) : form (Sh Sys2 962) (B.c2 (xt f)) (B.c2 (xt f)) = B.se fun b c => f b c * (B.h2 f b c + 962 * f b c) := by
  rw [B.fw (Sh_w Sys2_w _) (B.c2t _), dtx]; refine B.se_c fun b hb c hc => ?_
  --> b : ℕ;  hb : b ∈ Ico 5 B.n;  c : ℕ;  hc : c ∈ Ico 5 B.n
  --> ⊢ f b c * form (Sh Sys2 962) (B.Pc b c) (B.c2 (xt f)) = f b c * (B.h2 f b c + 962 * f b c)
  rw [mem_Ico] at hb hc; rw [B.AP _ hb.2 hc.2]; /-> hb : 5 ≤ b ∧ b < B.n;  hc : 5 ≤ c ∧ c < B.n  ⊢ f b c * (∑ a ∈ range B.n, B.h 31 b a * xt f a c + ∑ a ∈ range B.n, B.h 31 c a * xt f b a + 962 * xt f b c) = f b c * (B.h2 f b c + 962 * f b c) -/ simp only [xt, hb.1, hc.1, if_true, mul_ite, mul_zero, cut5, h2]
def Γ (g x : ℕ) := B.co (Gen y g x)
lemma cosw (g p q) : B.co (fun z => g z.swap) p q = B.co g q p := by
  refine Eq.trans ?_ (integral_prod_swap fun z => B.P q p z * g z); unfold co P; congr 1; ext z; simp only [Prod.fst_swap, Prod.snd_swap]; /-> z : S2  ⊢ B.φ p z.1 * B.φ q z.2 * g (Prod.swap z) = B.φ q z.2 * B.φ p z.1 * g (Prod.swap z) -/ ring
variable (F : FG y)
include F
lemma m5 : 5 ≤ M := F.O.1.1.trans F.O.1.2.1
lemma hB (v : ℕ → ℝ) : ∑ p ∈ range B.n, (∑ e ∈ range M, B.h 31 p e * v e)^2 ≤ ∑ e ∈ range M, v e * ∑ e' ∈ range M, v e' * H2 y e e' := by
  have l e (h : e < M) := og2 F.A (oa_lt F.A F.O h) (HO y 31 (orr e))
  --> l : ∀ e < M, L2 (og (oa e) (HO y 31 (orr e)))
  have L : L2 fun x => ∑ e ∈ range M, v e * og (oa e) (HO y 31 (orr e)) x := memLp_finsetSum _ fun e h => MemLp.const_mul (l e (mem_range.1 h)) _
  refine le_of_eq_of_le (rc fun p _ => ?_) ((B.bes1 L).trans_eq ?_)
  --> p : ℕ;  x✝ : p < B.n
  --> ⊢ … = (∫ (x : Space), B.φ p x * ∑ e ∈ range M, v e * og (oa e) (HO y 31 (orr e)) x) ^ 2
  · rw [(HI.ls fun e h => HI.lm (v e) (L2h (L2t (B.t p)) (l e h))).2]; congr 1; refine rc fun e he => ?_
    --> e : ℕ;  he : e < M  ⊢ B.h 31 p e * v e = v e * ∫ (x : Space), B.φ p x * og (oa e) (HO y 31 (orr e)) x
    rw [← orb_green F.A F.O 31 he (B.t p), h, B.ob e he, mul_comm]; /-> ⊢ v e * form₁ (vz 31) (B.φ p) (orb y e) = v e * form₁ (vz ↑31) (B.φ p) (orb y e) -/ rfl
  --> ⊢ ∫ (x : Space), (∑ e ∈ range M, v e * og (oa e) (HO y 31 (orr e)) x) * ∑ e ∈ range M, v e * og (oa e) (HO y 31 (orr e)) x = …
  · exact (HI.ls fun e h => HI.lm (v e) (HI.ls fun e' h' => HI.lm (v e') (hog F.A (oa_lt F.A F.O h) (oa_lt F.A F.O h') (HO y 31 (orr e)) (HO y 31 (orr e')))).cm).2
omit B in
lemma Jb : ∃ K ≥ 0, ∀ (B : Bs y) f, B.n2 (B.J f) ≤ K * B.n2 f := by
  refine ⟨∑ i ∈ range 5, 20 * |H2 y i i|, by positivity, fun B f => ?_⟩
  --> B : Bs y;  f : ℕ → ℕ → ℝ  ⊢ B.n2 (B.J f) ≤ (∑ i ∈ range 5, 20 * |H2 y i i|) * B.n2 f
  have m := m5 F; have n := B.mn
  --> m : 5 ≤ M;  n : M ≤ B.n
  calc _ ≤ ∑ b ∈ range B.n, ∑ c ∈ range B.n, ∑ i ∈ range 5, 10*(B.h 31 b i^2 * f i c^2 + f b i^2 * B.h 31 c i^2) := by
        refine sum_le_sum fun b _ => sum_le_sum fun c _ => sq_sum_le_card_mul_sum_sq.trans ?_
        --> b : ℕ;  x✝¹ : b ∈ range B.n;  c : ℕ;  x✝ : c ∈ range B.n
        --> ⊢ ↑(#(range 5)) * ∑ i ∈ range 5, (B.h 31 b i * f i c + B.h 31 c i * f b i) ^ 2 ≤ …
        rw [mul_sum, card_range]; refine sum_le_sum fun i _ => ?_
        --> i : ℕ;  x✝ : i ∈ range 5
        --> ⊢ ↑5 * (B.h 31 b i * f i c + B.h 31 c i * f b i) ^ 2 ≤ 10 * (B.h 31 b i ^ 2 * f i c ^ 2 + f b i ^ 2 * B.h 31 c i ^ 2)
        push_cast; /-> ⊢ 5 * (B.h 31 b i * f i c + B.h 31 c i * f b i) ^ 2 ≤ 10 * (B.h 31 b i ^ 2 * f i c ^ 2 + f b i ^ 2 * B.h 31 c i ^ 2) -/ linarith [sq_nonneg (B.h 31 b i * f i c - B.h 31 c i * f b i)]
    _ ≤ _ := by
      rw [rc fun _ _ => sum_comm, sum_comm, sum_mul]; refine sum_le_sum fun i hi => ?_
      --> i : ℕ;  hi : i ∈ range 5
      --> ⊢ ∑ x ∈ range B.n, ∑ x_1 ∈ range B.n, 10 * (B.h 31 x i ^ 2 * f i x_1 ^ 2 + f x i ^ 2 * B.h 31 x_1 i ^ 2) ≤ 20 * |H2 y i i| * B.n2 f
      rw [mem_range] at hi
      --> hi : i < 5
      simp only [← mul_sum, sum_add_distrib, ← sum_mul]
      --> ⊢ 10 * ((∑ i_1 ∈ range B.n, B.h 31 i_1 i ^ 2) * ∑ i_1 ∈ range B.n, f i i_1 ^ 2 + (∑ i_1 ∈ range B.n, f i_1 i ^ 2) * ∑ i_1 ∈ range B.n, B.h 31 i_1 i ^ 2) ≤ 20 * |H2 y i i| * B.n2 f
      have a : ∑ b ∈ range B.n, B.h 31 b i^2 ≤ |H2 y i i| := le_trans (by simpa [show i < M by omega] using B.hB F fun e => if e = i then 1 else 0) (le_abs_self _)
      have I : i ∈ range B.n := mem_range.2 (by omega)
      have b : ∑ c ∈ range B.n, f i c^2 ≤ B.n2 f := single_le_sum (f := fun i => ∑ c ∈ range B.n, f i c^2) (fun _ _ => by positivity) I
      have c : ∑ c ∈ range B.n, f c i^2 ≤ B.n2 f := sum_le_sum fun c _ => single_le_sum (f := fun i => f c i^2) (fun _ _ => sq_nonneg _) I
      linarith [mul_le_mul a b (by positivity) (abs_nonneg _), mul_le_mul a c (by positivity) (abs_nonneg _)]
variable {k : ℕ} (hk : k < nc y)
include hk
omit F in
lemma gk : nF y+2*k < nG y ∧ nF y+2*k+1 < nG y := by unfold nG; /-> ⊢ nF y + 2 * k < nF y + 2 * nc y ∧ nF y + 2 * k + 1 < nF y + 2 * nc y -/ omega
lemma rsU (a) : nn (l2 1 (-1) (UTr y k) (B.c2 a)) = ∫ z, (Gen y (nF y+2*k) 0 z - B.w2 a z)^2 := by
  rw [← int2]; /-> ⊢ nn (l2 1 (-1) (UTr y k) (B.c2 a)) = ∫ (x : Config 2), (Gen y (nF y + 2 * k) 0 (x 0, x 1) - B.w2 a (x 0, x 1)) ^ 2 -/ exact integral_congr_ae ((UT_eq F hk).mono fun x h => by simp only [l2, h, c2]; /-> x : Config 2;  h : UTr y k x = Gen y (nF y + 2 * k) 0 (x 0, x 1)  ⊢ (1 * Gen y (nF y + 2 * k) 0 (x 0, x 1) + -1 * B.w2 a (x 0, x 1)) ^ 2 = … -/ ring)
omit B in
lemma evP {g} (l : L2 g) {ε : ℝ} (e : 0 < ε) : ∀ᶠ B in BF F, |(∫ z, Gen y (nF y+2*k) 0 z * g z) - B.dt (B.Γ (nF y+2*k) 0) (B.co g)| ≤ ε := by
  refine (evB F (UT_trial y k) (∫ z, g z^2) (fun B a => ?_) (pow_pos e 2)).mono fun B h => abs_le_of_sq_le_sq h e.le
  --> B : Bs y;  a : ℕ → ℕ → ℝ  ⊢ (… - …) ^ 2 ≤ (∫ (z : S2), g z ^ 2) * Hn (l2 1 (-1) (UTr y k) (B.c2 a))
  have u := Gen2 F (gk hk).1 two_pos
  --> u : L2 (Gen y (nF y + 2 * k) 0)
  have c := L2cs l (u := fun z => Gen y (nF y+2*k) 0 z - B.w2 (B.Γ (nF y+2*k) 0) z) (MemLp.sub u (B.w22 _))
  --> c : (∫ (x : S2), (Gen y (nF y + 2 * k) 0 x - B.w2 (B.Γ (nF y + 2 * k) 0) x) * g x) ^ 2 ≤ (∫ (x : S2), g x ^ 2) * ∫ (x : S2), (Gen y (nF y + 2 * k) 0 x - B.w2 (B.Γ (nF y + 2 * k) 0) x) ^ 2
  simp only [sub_mul] at c; rw [((L2h u l).sub (B.wi l _)).2] at c
  --> c : ((∫ (x : S2), Gen y (nF y + 2 * k) 0 x * g x) - B.dt (B.Γ (nF y + 2 * k) 0) (B.co g)) ^ 2 ≤ …
  refine c.trans (mul_le_mul_of_nonneg_left (le_trans ?_ (nnH _)) (by positivity))
  --> ⊢ ∫ (x : S2), (Gen y (nF y + 2 * k) 0 x - B.w2 (B.Γ (nF y + 2 * k) 0) x) ^ 2 ≤ nn (l2 1 (-1) (UTr y k) (B.c2 a))
  rw [B.rsU F hk, B.pyt u, B.pyt u]; refine add_le_add le_rfl (le_trans ?_ (B.n20 _)); /-> ⊢ (B.n2 fun p q => B.Γ (nF y + 2 * k) 0 p q - B.co (Gen y (nF y + 2 * k) 0) p q) ≤ 0 -/ simp [n2, Γ]
omit B in
lemma evX {ε : ℝ} (e : 0 < ε) : ∀ᶠ B in BF F, ∃ X : ℕ → ℕ → ℝ, B.se (fun b c => (X b c - B.Γ (nF y+2*k) 0 b c)^2) ≤ ε ∧ B.se (fun b c => (B.h2 X b c - (B.Γ (nF y+2*k+1) 0 b c - B.J (B.Γ (nF y+2*k) 0) b c))^2) ≤ ε := by
  have ex (B : Bs y) : ∃ X : ℕ → ℕ → ℝ, ∀ b ∈ Ico 5 B.n, ∀ c ∈ Ico 5 B.n, B.h2 X b c + 962 * X b c = B.Γ (nF y+2*k+1) 0 b c - B.J (B.Γ (nF y+2*k) 0) b c + 962 * B.Γ (nF y+2*k) 0 b c := by
    obtain ⟨v, h⟩ := solv (Ico 5 B.n ×ˢ Ico 5 B.n) ⟨⟨fun v i => B.h2 (fun b c => v (b,c)) i.1 i.2 + 962 * v i, fun v w => by ext; simp only [h2, Pi.add_apply, mul_add, sum_add_distrib]; ring⟩, fun r v => by ext; simp only [h2, Pi.smul_apply, smul_eq_mul, RingHom.id_apply, mul_left_comm _ r, ← mul_sum]; ring⟩ (fun v => by
      --> v : ℕ × ℕ → ℝ
      --> ⊢ ∑ i ∈ Ico 5 B.n ×ˢ Ico 5 B.n, v i ^ 2 ≤ ∑ i ∈ Ico 5 B.n ×ˢ Ico 5 B.n, v i * { toFun := fun v i => B.h2 (fun b c => v (b, c)) i.1 i.2 + 962 * v i, map_add' := ⋯, map_smul' := ⋯ } v i
      have := (A2b (B.c2t (xt fun b c => v (b,c)))).1
      --> this : nn (B.c2 (xt fun b c => v (b, c))) ≤ form (Sh Sys2 962) (B.c2 (xt fun b c => v (b, c))) (B.c2 (xt fun b c => v (b, c)))
      rw [nc2, n2x, Axx] at this; rw [sum_product, sum_product]; exact this) fun i => B.Γ (nF y+2*k+1) 0 i.1 i.2 - B.J (B.Γ (nF y+2*k) 0) i.1 i.2 + 962 * B.Γ (nF y+2*k) 0 i.1 i.2
    --> v : ℕ × ℕ → ℝ
    --> h : ∀ i ∈ Ico 5 B.n ×ˢ Ico 5 B.n, { toFun := fun v i => B.h2 (fun b c => v (b, c)) i.1 i.2 + 962 * v i, map_add' := ⋯, map_smul' := ⋯ } v i = B.Γ (nF y + 2 * k + 1) 0 i.1 i.2 - B.J (B.Γ (nF y + 2 * k) 0) i.1 i.2 + 962 * B.Γ (nF y + 2 * k) 0 i.1 i.2
    exact ⟨fun b c => v (b,c), fun b hb c hc => h (b,c) (mem_product.2 ⟨hb, hc⟩)⟩
  choose X hX using ex
  --> X : Bs y → ℕ → ℕ → ℝ
  --> hX : ∀ (B : Bs y), ∀ b ∈ Ico 5 B.n, ∀ c ∈ Ico 5 B.n, B.h2 (X B) b c + 962 * X B b c = B.Γ (nF y + 2 * k + 1) 0 b c - B.J (B.Γ (nF y + 2 * k) 0) b c + 962 * B.Γ (nF y + 2 * k) 0 b c
  obtain ⟨K, K0, hK⟩ := Jb F
  --> K : ℝ;  K0 : K ≥ 0;  hK : ∀ (B : Bs y) (f : ℕ → ℕ → ℝ), B.n2 (B.J f) ≤ K * B.n2 f
  refine (evB F (UT_trial y k) (4*962+8*K+2) (q := fun B => B.se fun b c => (X B b c - B.Γ (nF y+2*k) 0 b c)^2) (fun B a => ?_) (show 0 < ε/962^2 by positivity)).mono fun B h => ⟨X B, by linarith, ?_⟩
  swap
  --> B : Bs y;  h : (B.se fun b c => (X B b c - B.Γ (nF y + 2 * k) 0 b c) ^ 2) ≤ ε / 962 ^ 2
  --> ⊢ (B.se fun b c => (B.h2 (X B) b c - (B.Γ (nF y + 2 * k + 1) 0 b c - B.J (B.Γ (nF y + 2 * k) 0) b c)) ^ 2) ≤ ε
  · refine le_trans (le_of_eq ?_) ((le_div_iff₀ (by norm_num)).1 h)
    --> ⊢ … = (B.se fun b c => (X B b c - B.Γ (nF y + 2 * k) 0 b c) ^ 2) * 962 ^ 2
    simp only [se, sum_mul]; refine B.se_c fun b hb c hc => ?_
    --> b : ℕ;  hb : b ∈ Ico 5 B.n;  c : ℕ;  hc : c ∈ Ico 5 B.n  ⊢ … = … * 962 ^ 2
    rw [eq_sub_of_add_eq (hX B b hb c hc)]; /-> ⊢ (B.Γ (nF y + 2 * k + 1) 0 b c - B.J (B.Γ (nF y + 2 * k) 0) b c + 962 * B.Γ (nF y + 2 * k) 0 b c - 962 * X B b c - …) ^ 2 = … -/ ring
  --> B : Bs y;  a : ℕ → ℕ → ℝ
  --> ⊢ (B.se fun b c => (X B b c - B.Γ (nF y + 2 * k) 0 b c) ^ 2) ≤ (4 * 962 + 8 * K + 2) * Hn (l2 1 (-1) (UTr y k) (B.c2 a))
  have u := Gen2 F (gk hk).1 two_pos
  --> u : L2 (Gen y (nF y + 2 * k) 0)
  have W := Sh_w Sys2_w 962
  --> W : Weight (Sh Sys2 962).potential
  have tr := l2_t (UT_trial y k) (B.c2t a) 1 (-1)
  --> tr : Trial (l2 1 (-1) (UTr y k) (B.c2 a))
  have h0 := B.rsU F hk a
  --> h0 : nn (l2 1 (-1) (UTr y k) (B.c2 a)) = ∫ (z : S2), (Gen y (nF y + 2 * k) 0 z - B.w2 a z) ^ 2
  rw [B.pyt u] at h0
  --> h0 : nn (l2 1 (-1) (UTr y k) (B.c2 a)) = (∫ (z : S2), Gen y (nF y + 2 * k) 0 z * Gen y (nF y + 2 * k) 0 z) - B.n2 (B.co (Gen y (nF y + 2 * k) 0)) + B.n2 fun p q => a p q - B.co (Gen y (nF y + 2 * k) 0) p q
  have h1 := B.bes u
  --> h1 : B.n2 (B.co (Gen y (nF y + 2 * k) 0)) ≤ ∫ (z : S2), Gen y (nF y + 2 * k) 0 z * Gen y (nF y + 2 * k) 0 z
  have hX := hX B
  --> hX : ∀ b ∈ Ico 5 B.n, ∀ c ∈ Ico 5 B.n, B.h2 (X B) b c + 962 * X B b c = B.Γ (nF y + 2 * k + 1) 0 b c - B.J (B.Γ (nF y + 2 * k) 0) b c + 962 * B.Γ (nF y + 2 * k) 0 b c
  set r := l2 1 (-1) (UTr y k) (B.c2 a) with hr
  --> ⊢ (B.se fun b c => (X B b c - B.Γ (nF y + 2 * k) 0 b c) ^ 2) ≤ (4 * 962 + 8 * K + 2) * Hn r
  let d b c := X B b c - a b c
  set w := fun p q => a p q - B.co (Gen y (nF y+2*k) 0) p q with hw
  have td := B.c2t (xt d)
  --> td : Trial (B.c2 (xt d))
  have h3 := (nn0 _).trans (A2b (l2_t td tr 1 (-1))).1
  --> h3 : 0 ≤ form (Sh Sys2 962) (l2 1 (-1) (B.c2 (xt d)) r) (l2 1 (-1) (B.c2 (xt d)) r)
  rw [l2_ff W td tr] at h3
  --> h3 : 0 ≤ 1 ^ 2 * form (Sh Sys2 962) (B.c2 (xt d)) (B.c2 (xt d)) + 2 * 1 * -1 * form (Sh Sys2 962) (B.c2 (xt d)) r + (-1) ^ 2 * form (Sh Sys2 962) r r
  have h4 := (A2b td).1
  --> h4 : nn (B.c2 (xt d)) ≤ form (Sh Sys2 962) (B.c2 (xt d)) (B.c2 (xt d))
  rw [nc2, n2x] at h4
  --> h4 : (B.se fun b c => d b c ^ 2) ≤ form (Sh Sys2 962) (B.c2 (xt d)) (B.c2 (xt d))
  have sn (f : ℕ → ℕ → ℝ) : B.se (fun b c => f b c^2) ≤ B.n2 f := by
    rw [← n2x]; refine sum_le_sum fun _ _ => sum_le_sum fun _ _ => ?_; unfold xt; /-> x✝² : x✝³ ∈ range B.n;  x✝ : x✝¹ ∈ range B.n  ⊢ (if 5 ≤ x✝³ then if 5 ≤ x✝¹ then f x✝³ x✝¹ else 0 else 0) ^ 2 ≤ f x✝³ x✝¹ ^ 2 -/ split_ifs <;> simp [sq_nonneg]
  have h5 : form (Sh Sys2 962) (B.c2 (xt d)) (B.c2 (xt d)) ≤ form (Sh Sys2 962) (B.c2 (xt d)) r + B.se (fun b c => d b c^2)/4 + B.se fun b c => B.J w b c^2 := by
    rw [Axx, B.fw W tr, dtx]; simp only [se, sum_div, ← sum_add_distrib]; refine B.se_le fun b hb c hc => ?_
    --> b : ℕ;  hb : b ∈ Ico 5 B.n;  c : ℕ;  hc : c ∈ Ico 5 B.n
    --> ⊢ d b c * (B.h2 d b c + 962 * d b c) ≤ d b c * form (Sh Sys2 962) (B.Pc b c) r + d b c ^ 2 / 4 + B.J w b c ^ 2
    have : form (Sh Sys2 962) (B.Pc b c) r = B.h2 d b c + 962 * d b c - B.J w b c := by
      have i1 : ∫ x, UTr y k x * B.Pc b c x = B.Γ (nF y+2*k) 0 b c := by
        rw [Γ, co, ← int2]; /-> ⊢ … = ∫ (x : Config 2), B.P b c (x 0, x 1) * Gen y (nF y + 2 * k) 0 (x 0, x 1) -/ exact integral_congr_ae ((UT_eq F hk).mono fun x h => by simp only [h, Pc, mul_comm])
      have i2 : ∫ x, Gen y (nF y+2*k+1) 0 (x 0, x 1) * B.Pc b c x = B.Γ (nF y+2*k+1) 0 b c := by
        rw [Γ, co, ← int2]; /-> ⊢ … = ∫ (x : Config 2), B.P b c (x 0, x 1) * Gen y (nF y + 2 * k + 1) 0 (x 0, x 1) -/ simp only [Pc, mul_comm]
      rw [form_comm, hr, l2_f W (UT_trial y k) (B.c2t a) (B.Pt _ _), form_comm (φ := B.c2 a), B.AP a (mem_Ico.1 hb).2 (mem_Ico.1 hc).2, Sh_f Sys2_w (UT_trial y k) (B.Pt _ _), UT_green F hk (B.Pt _ _), i1, i2]
      --> ⊢ 1 * (B.Γ (nF y + 2 * k + 1) 0 b c + 962 * B.Γ (nF y + 2 * k) 0 b c) + -1 * (∑ a_1 ∈ range B.n, B.h 31 b a_1 * a a_1 c + ∑ a_1 ∈ range B.n, B.h 31 c a_1 * a b a_1 + 962 * a b c) = …
      have := hX b hb c hc
      --> this : B.h2 (X B) b c + 962 * X B b c = B.Γ (nF y + 2 * k + 1) 0 b c - B.J (B.Γ (nF y + 2 * k) 0) b c + 962 * B.Γ (nF y + 2 * k) 0 b c
      simp only [← sum_range_add_sum_Ico _ ((m5 F).trans B.mn), h2, J, d, hw, Γ, mul_sub, sum_add_distrib, sum_sub_distrib] at this ⊢; /-> this : ∑ a ∈ Ico 5 B.n, B.h 31 b a * X B a c + ∑ a ∈ Ico 5 B.n, B.h 31 c a * X B b a + 962 * X B b c = B.co (Gen y (nF y + 2 * k + 1) 0) b c - (∑ x ∈ range 5, B.h 31 b x * B.co (Gen y (nF y + 2 * k) 0) x c + ∑ x ∈ range 5, B.h 31 c x * B.co (Gen y (nF y + 2 * k) 0) b x) + 962 * B.co (Gen y (nF y + 2 * k) 0) b c  ⊢ (long) -/ linarith
    rw [this]; /-> ⊢ d b c * (B.h2 d b c + 962 * d b c) ≤ d b c * (B.h2 d b c + 962 * d b c - B.J w b c) + d b c ^ 2 / 4 + B.J w b c ^ 2 -/ linarith [sq_nonneg (d b c - 2*B.J w b c)]
  have h6 : (B.se fun b c => (X B b c - B.Γ (nF y+2*k) 0 b c)^2) ≤ 2*B.se (fun b c => d b c^2) + 2*B.se fun b c => w b c^2 := by
    simp only [se, mul_sum, ← sum_add_distrib]; refine B.se_le fun b _ c _ => ?_
    --> b : ℕ;  x✝¹ : b ∈ Ico 5 B.n;  c : ℕ;  x✝ : c ∈ Ico 5 B.n
    --> ⊢ (X B b c - B.Γ (nF y + 2 * k) 0 b c) ^ 2 ≤ 2 * d b c ^ 2 + 2 * w b c ^ 2
    have := sq_nonneg (d b c - w b c); simp only [d, hw, Γ] at this ⊢; /-> this : 0 ≤ (X B b c - a b c - (a b c - B.co (Gen y (nF y + 2 * k) 0) b c)) ^ 2  ⊢ (X B b c - B.co (Gen y (nF y + 2 * k) 0) b c) ^ 2 ≤ 2 * (X B b c - a b c) ^ 2 + 2 * (a b c - B.co (Gen y (nF y + 2 * k) 0) b c) ^ 2 -/ linarith
  have h7 : B.n2 w ≤ Hn r := by linarith [nnH r]
  linarith [(A2b tr).2, sn w, sn (B.J w), hK B w, mul_le_mul_of_nonneg_left h7 K0]
end Bs
end G
end
end

-- Module C5
section
noncomputable section
namespace G
open MeasureTheory QM Finset Real Filter Topology Numerics
set_option maxHeartbeats 400000
variable {y : ℕ} (F : FG y)
include F
lemma mkFa (h : NMb.Facts) : MB.Fa y where
  F := h
  y3 := F.y
  mt := ⟨F.O.1.1, F.O.1.2.1, F.O.1.2.2.1⟩
  oa _ h := oa_lt F.A F.O h
  so := sum_orb F.A F.O
  st f := by
    --> ⊢ ∑ e ∈ range MT, f e = ∑ a ∈ range NT, ∑ n ∈ range (na a), f (pix a n)
    rw [← cutm F.O.1.2.1, sum_orb F.A F.O, ← cutm F.O.1.2.2.1]; refine rc fun a ha => ?_
    --> a : ℕ;  ha : a < 64
    --> ⊢ (∑ n ∈ range (na a), if pix a n < MT then f (pix a n) else 0) = if a < NT then ∑ n ∈ range (na a), f (pix a n) else 0
    rw [rc (g := fun n => if a < NT then f (pix a n) else 0) fun n hn => if_congr (by
      --> n : ℕ;  hn : n < na a  ⊢ pix a n < MT ↔ a < NT
      have p := pix_eq F.A F.O ha hn; have := (F.O.2.1 _ p.1).2.2.2.2; omega) rfl rfl]; /-> ⊢ (∑ i ∈ range (na a), if a < NT then f (pix a i) else 0) = … -/ simp
  px _ a _ n := ⟨(pix_eq F.A F.O a n).1, (pix_eq F.A F.O a n).2.1⟩
  la e h := (F.O.2.2.2.2.2.2.2.1 e h.2 y F.y).resolve_left (by omega)
  pp := PP_eq y
  pX := PX_eq y
  gn e a j b := F.G.2.2.2.2.2.2.1 y F.y e a j b
namespace Bs
variable (B : Bs y)
omit F in
lemma gej {e j} (a : e < M) (b : j < 5) : 5*e+j < nF y := by unfold nF; /-> ⊢ 5 * e + j < 5 * M + nb y -/ omega
omit F in
lemma gFG {g} (h : g < nF y) : g < nG y := by unfold nG; /-> ⊢ g < nF y + 2 * nc y -/ omega
lemma Gej {e j} (a : e < M) (b : j < 5) {z : S2} (h1 : z.1 ≠ 0) (h2 : z.2 ≠ 0) : Gen y (5*e+j) 0 z = B.P e j z/‖z.1-z.2‖ := by
  have c : j < M := b.trans_le (m5 F)
  rw [genF F (gej a b) h1 h2, rc fun p hp => rc fun q hq => by rw [F.G.2.2.2.2.2.2.2.2.1 e a y F.y j b p hp q hq]]
  --> ⊢ (∑ i ∈ range M, ∑ i_1 ∈ range M, ↑(if i = e ∧ i_1 = j then 1 else 0) * (orb y i z.1 * orb y i_1 z.2)) / ‖z.1 - z.2‖ = B.P e j z / ‖z.1 - z.2‖
  simp [ite_and, a, c, P, B.ob]
lemma Vb (f) (c : ℕ → ℕ → ℕ → ℝ) : 2 * (∑ x ∈ range 2, ∑ j ∈ range 5, ∑ e ∈ range MT, c x j e * (if x = 0 then f e j else f j e)) - (∑ x ∈ range 2, ∑ j ∈ range 5, ∑ e ∈ range MT, c x j e * ∑ z ∈ range 2, ∑ i ∈ range 5, ∑ f ∈ range MT, c z i f * Gram0 y 3 (5*e+j) x (5*f+i) z) ≤ B.VV f := by
  let g z := ∑ x ∈ range 2, ∑ j ∈ range 5, ∑ e ∈ range MT, c x j e * Gen y (5*e+j) x z
  have m {e} (h : e < MT) : e < M := h.trans_le F.O.1.2.1
  have a : HI volume (fun z => (‖z.1-z.2‖ * B.w2 f z) * g z) (∑ x ∈ range 2, ∑ j ∈ range 5, ∑ e ∈ range MT, c x j e * (if x = 0 then f e j else f j e)) := HI.ls fun x hx => HI.lss _ fun j hj e he => by
    --> x : ℕ;  hx : x < 2;  j : ℕ;  hj : j < 5;  e : ℕ;  he : e < MT
    --> ⊢ HI volume (fun x_1 => ‖x_1.1 - x_1.2‖ * B.w2 f x_1 * Gen y (5 * e + j) x x_1) (if x = 0 then f e j else f j e)
    have en := (m he).trans_le B.mn; have jn := (hj.trans_le (m5 F)).trans_le B.mn
    --> en : e < B.n;  jn : j < B.n
    interval_cases x
    --> hx : 0 < 2
    --> ⊢ HI volume (fun x => ‖x.1 - x.2‖ * B.w2 f x * Gen y (5 * e + j) 0 x) (if 0 = 0 then f e j else f j e)
    · refine (B.coH (B.w22 f) e j).ae (ae2.mono fun z h => ?_) (B.cow f en jn)
      --> z : S2;  h : z.1 ≠ 0 ∧ z.2 ≠ 0 ∧ z.1 - z.2 ≠ 0
      --> ⊢ B.P e j z * B.w2 f z = ‖z.1 - z.2‖ * B.w2 f z * Gen y (5 * e + j) 0 z
      have := norm_ne_zero_iff.2 h.2.2; rw [B.Gej F (m he) hj h.1 h.2.1]; /-> this : ‖z.1 - z.2‖ ≠ 0  ⊢ B.P e j z * B.w2 f z = ‖z.1 - z.2‖ * B.w2 f z * (B.P e j z / ‖z.1 - z.2‖) -/ field_simp
    --> hx : 1 < 2
    --> ⊢ HI volume (fun x => ‖x.1 - x.2‖ * B.w2 f x * Gen y (5 * e + j) 1 x) (if 1 = 0 then f e j else f j e)
    · refine (B.coH (B.w22 f) j e).ae (ae2.mono fun z h => ?_) (B.cow f jn en)
      --> z : S2;  h : z.1 ≠ 0 ∧ z.2 ≠ 0 ∧ z.1 - z.2 ≠ 0
      --> ⊢ B.P j e z * B.w2 f z = ‖z.1 - z.2‖ * B.w2 f z * Gen y (5 * e + j) 1 z
      have := norm_ne_zero_iff.2 h.2.2
      --> this : ‖z.1 - z.2‖ ≠ 0
      rw [← show Gen y (5*e+j) 0 z.swap = Gen y (5*e+j) 1 z from Gen_sw two_pos y _ z, B.Gej F (m he) hj (z := z.swap) h.2.1 h.1]; simp only [P, Prod.fst_swap, Prod.snd_swap, norm_sub_rev z.2]; /-> ⊢ B.φ j z.1 * B.φ e z.2 * B.w2 f z = ‖z.1 - z.2‖ * B.w2 f z * (B.φ e z.2 * B.φ j z.1 / ‖z.1 - z.2‖) -/ field_simp
  have b : HI volume (fun z => (‖z.1-z.2‖^3 * g z) * g z) (∑ x ∈ range 2, ∑ j ∈ range 5, ∑ e ∈ range MT, c x j e * ∑ z ∈ range 2, ∑ i ∈ range 5, ∑ f ∈ range MT, c z i f * Gram0 y 3 (5*e+j) x (5*f+i) z) := HI.ls fun x hx => HI.lss _ fun j hj e he => by
    --> x : ℕ;  hx : x < 2;  j : ℕ;  hj : j < 5;  e : ℕ;  he : e < MT
    --> ⊢ HI volume (fun x_1 => ‖x_1.1 - x_1.2‖ ^ 3 * g x_1 * Gen y (5 * e + j) x x_1) (∑ z ∈ range 2, …)
    refine HI.cg (f := fun z => (‖z.1-z.2‖^3 * Gen y (5*e+j) x z) * g z) ?_ (fun _ => by ring) rfl
    --> ⊢ HI volume (fun z => ‖z.1 - z.2‖ ^ 3 * Gen y (5 * e + j) x z * g z) …
    exact HI.ls fun z hz => HI.lss _ fun i hi d hd => (gram0 F (gFG (gej (m he) hj)) (gFG (gej (m hd) hi)) hx hz (.inr ⟨rfl, gej (m he) hj, gej (m hd) hi⟩)).cg (fun _ => by ring) rfl
  rw [← sub_nonneg, ← ((B.VVH f).sub ((a.mul 2).sub b)).2]; refine integral_nonneg_of_ae (ae2.mono fun z h => ?_)
  --> z : S2;  h : z.1 ≠ 0 ∧ z.2 ≠ 0 ∧ z.1 - z.2 ≠ 0
  --> ⊢ 0 z ≤ (fun x => B.w2 f x / ‖x.1 - x.2‖ * B.w2 f x - (2 * (‖x.1 - x.2‖ * B.w2 f x * g x) - ‖x.1 - x.2‖ ^ 3 * g x * g x)) z
  have := norm_ne_zero_iff.2 h.2.2
  --> this : ‖z.1 - z.2‖ ≠ 0
  refine le_of_le_of_eq (show (0:ℝ) ≤ (B.w2 f z - ‖z.1-z.2‖^2 * g z)^2/‖z.1-z.2‖ by positivity) ?_; field_simp; /-> ⊢ (B.w2 f z - ‖z.1 - z.2‖ ^ 2 * g z) ^ 2 = B.w2 f z ^ 2 - ‖z.1 - z.2‖ ^ 2 * g z * (B.w2 f z * 2 - ‖z.1 - z.2‖ ^ 2 * g z) -/ ring
lemma B1 (c : ℕ → ℕ → ℝ) : ∑ i ∈ range 5, ∑ q ∈ range B.n, (∑ g ∈ range (nG y), ∑ x ∈ range 2, c g x * B.Γ g x i q)^2 ≤ MB.Bl y (Gram1 y) c c := by
  have m {i} (h : i < 5) : i < M := h.trans_le (m5 F)
  have l i (hi : i < 5) g (hg : g < nG y) x (hx : x < 2) : L2 (PIn (orb y i) (Gen y g x)) := PIn2 (L2t (orb_trial y i)) (Gen2 F hg hx) (by rw [orb_on F.A F.O F.y (m hi) (m hi), if_pos rfl])
  trans ∑ i ∈ range 5, ∑ g ∈ range (nG y), ∑ x ∈ range 2, c g x * ∑ h ∈ range (nG y), ∑ z ∈ range 2, c h z * ∫ s, PIn (orb y i) (Gen y g x) s * PIn (orb y i) (Gen y h z) s
  --> ⊢ … ≤ ∑ i ∈ range 5, ∑ g ∈ range (nG y), ∑ x ∈ range 2, c g x * ∑ h ∈ range (nG y), ∑ z ∈ range 2, c h z * ∫ (s : Space), PIn (orb y i) (Gen y g x) s * PIn (orb y i) (Gen y h z) s
  · refine sum_le_sum fun i hi => ?_
    --> i : ℕ;  hi : i ∈ range 5
    --> ⊢ ∑ q ∈ range B.n, (∑ g ∈ range (nG y), ∑ x ∈ range 2, c g x * B.Γ g x i q) ^ 2 ≤ ∑ g ∈ range (nG y), ∑ x ∈ range 2, c g x * ∑ h ∈ range (nG y), ∑ z ∈ range 2, c h z * ∫ (s : Space), PIn (orb y i) (Gen y g x) s * PIn (orb y i) (Gen y h z) s
    rw [mem_range] at hi; have l := l i hi
    --> hi : i < 5;  l : ∀ g < nG y, ∀ x < 2, L2 (PIn (orb y i) (Gen y g x))
    refine le_of_eq_of_le (rc fun q _ => ?_) ((B.bes1 (L2ss c l)).trans_eq (HI.lss c fun g hg x hx => (HI.lss c fun h hh z hz => L2h (l g hg x hx) (l h hh z hz)).cm).2)
    --> q : ℕ;  x✝ : q < B.n
    --> ⊢ … = (∫ (x : Space), B.φ q x * ∑ i_1 ∈ range (nG y), ∑ j ∈ range 2, c i_1 j * PIn (orb y i) (Gen y i_1 j) x) ^ 2
    rw [(HI.lss c fun g hg x hx => L2h (L2t (B.t q)) (l g hg x hx)).2]; congr 1; refine rc fun g hg => rc fun x hx => ?_; congr 1
    --> g : ℕ;  hg : g < nG y;  x : ℕ;  hx : x < 2
    --> ⊢ B.Γ g x i q = ∫ (x_1 : Space), B.φ q x_1 * PIn (orb y i) (Gen y g x) x_1
    refine (integral_prod_symm _ (B.coH (Gen2 F hg hx) i q).1).trans ?_
    --> ⊢ ∫ (y_1 : Space) (x_1 : Space), B.P i q (x_1, y_1) * Gen y g x (x_1, y_1) = …
    congr 1; ext s; rw [PIn, ← integral_const_mul]; congr 1; ext v; simp only [P, B.ob i (m hi)]; /-> s v : Space  ⊢ orb y i v * B.φ q s * Gen y g x (v, s) = B.φ q s * (orb y i v * Gen y g x (v, s)) -/ ring
  --> ⊢ ∑ i ∈ range 5, ∑ g ∈ range (nG y), ∑ x ∈ range 2, c g x * ∑ h ∈ range (nG y), ∑ z ∈ range 2, c h z * ∫ (s : Space), PIn (orb y i) (Gen y g x) s * PIn (orb y i) (Gen y h z) s ≤ MB.Bl y (Gram1 y) c c
  · apply le_of_eq; rw [sum_comm]; refine rc fun g hg => ?_; rw [sum_comm]; refine rc fun x hx => ?_; rw [← mul_sum]; congr 1
    --> g : ℕ;  hg : g < nG y;  x : ℕ;  hx : x < 2
    --> ⊢ ∑ i ∈ range 5, … = ∑ h ∈ range (nG y), ∑ z ∈ range 2, c h z * Gram1 y g x h z
    rw [sum_comm]; refine rc fun h hh => ?_; rw [sum_comm]; refine rc fun z hz => ?_; /-> h : ℕ;  hh : h < nG y;  z : ℕ;  hz : z < 2  ⊢ ∑ x_1 ∈ range 5, c h z * ∫ (s : Space), PIn (orb y x_1) (Gen y g x) s * PIn (orb y x_1) (Gen y h z) s = c h z * Gram1 y g x h z -/ rw [← mul_sum, gram1 F hg hh hx hz]
omit F in
lemma V1 (h5 : 5 ≤ B.n) (t : ℝ) (h : 0 < t) (f : ℕ → ℕ → ℝ) : B.VV (fun p q => if q < 5 then f p q else 0) ≤ ∑ p ∈ range B.n, ((∑ i ∈ range 5, f p i^2)/(2*t) + t * ∑ i ∈ range 5, ∑ j ∈ range 5, f p i * B.h 0 i j * f p j) := by
  set g := fun p q => if q < 5 then f p q else 0 with hg
  --> ⊢ B.VV g ≤ …
  have a := mul_le_mul_of_nonneg_left (Ue_le (B.c2t g) (i := 1) (j := 0) (by decide) t⁻¹) (half_pos h).le
  --> a : t / 2 * (2 * t⁻¹ * Ue 1 0 (B.c2 g)) ≤ t / 2 * (Tk 1 (B.c2 g) + t⁻¹ ^ 2 * nn (B.c2 g))
  trans nn (B.c2 g)/(2*t) + t * form (Sz ![0,1] 0) (B.c2 g) (B.c2 g)
  --> ⊢ B.VV g ≤ nn (B.c2 g) / (2 * t) + t * form (Sz ![0, 1] 0) (B.c2 g) (B.c2 g)
  · rw [VVe, Ue_c, Sz_e (B.c2t g)]; refine le_of_eq_of_le ?_ (a.trans_eq ?_)
    --> ⊢ Ue 1 0 (B.c2 g) = t / 2 * (2 * t⁻¹ * Ue 1 0 (B.c2 g))
    · field_simp
    --> ⊢ t / 2 * (Tk 1 (B.c2 g) + t⁻¹ ^ 2 * nn (B.c2 g)) = nn (B.c2 g) / (2 * t) + t * (![0, 1] 0 * (Tk 0 (B.c2 g) / 2 - 0 * Un 0 (B.c2 g)) + ![0, 1] 1 * (Tk 1 (B.c2 g) / 2 - 0 * Un 1 (B.c2 g)))
    · simp; field_simp; /-> ⊢ t ^ 2 * Tk 1 (B.c2 g) + nn (B.c2 g) = nn (B.c2 g) + t ^ 2 * Tk 1 (B.c2 g) -/ ring
  --> ⊢ nn (B.c2 g) / (2 * t) + t * form (Sz ![0, 1] 0) (B.c2 g) (B.c2 g) ≤ …
  rw [nc2, B.fw (Sz_w _ _) (B.c2t g), dt, rc fun p hp => rc fun q hq => by rw [B.fP _ _ _ hp hq], n2, sum_div, mul_sum, ← sum_add_distrib]; refine le_of_eq (rc fun p _ => ?_)
  --> p : ℕ;  x✝ : p < B.n
  --> ⊢ (∑ q ∈ range B.n, g p q ^ 2) / (2 * t) + t * ∑ i ∈ range B.n, g p i * (![0, 1] 0 * ∑ a ∈ range B.n, B.h 0 p a * g a i + ![0, 1] 1 * ∑ a ∈ range B.n, B.h 0 i a * g p a) = … + …
  simp only [Matrix.cons_val_zero, Matrix.cons_val_one, zero_mul, one_mul, zero_add]
  --> ⊢ … + t * ∑ x ∈ range B.n, g p x * ∑ a ∈ range B.n, B.h 0 x a * g p a = …
  simp only [hg, ite_pow, zero_pow two_ne_zero, ite_mul, mul_ite, mul_zero, zero_mul, cutm h5]
  --> ⊢ (∑ p_1 ∈ range 5, f p p_1 ^ 2) / (2 * t) + t * ∑ p_1 ∈ range 5, f p p_1 * ∑ p_2 ∈ range 5, B.h 0 p_1 p_2 * f p p_2 = (∑ p_1 ∈ range 5, f p p_1 ^ 2) / (2 * t) + …
  simp only [mul_sum, mul_assoc]
omit F in
lemma V2 (t : ℝ) (h : 0 < t) (f : ℕ → ℕ → ℝ) : B.VV f ≤ ∑ p ∈ range B.n, ∑ q ∈ range B.n, ((1+62*t)^2/(4*t) * f p q^2 + t * (f p q * ((∑ a ∈ range B.n, B.h 31 p a * f a q) + ∑ a ∈ range B.n, B.h 31 q a * f p a))) := by
  have T := B.c2t f
  --> T : Trial (B.c2 f)
  trans (1+62*t)^2/(4*t) * nn (B.c2 f) + t * form (Sz (fun _ => 1) 31) (B.c2 f) (B.c2 f)
  --> ⊢ B.VV f ≤ (1 + 62 * t) ^ 2 / (4 * t) * nn (B.c2 f) + t * form (Sz (fun x => 1) 31) (B.c2 f) (B.c2 f)
  · obtain ⟨Z, z0, z⟩ : ∃ Z > 0, 1+62*t = 2*t*Z := ⟨(1+62*t)/(2*t), by positivity, by field_simp⟩
    rw [VVe, Sz_e T, show (1+62*t)^2/(4*t) = t*Z^2 by rw [z]; field_simp; /-> ⊢ 2 ^ 2 = 4 -/ ring]
    --> ⊢ Ue 0 1 (B.c2 f) ≤ t * Z ^ 2 * nn (B.c2 f) + t * (1 * (Tk 0 (B.c2 f) / 2 - 31 * Un 0 (B.c2 f)) + 1 * (Tk 1 (B.c2 f) / 2 - 31 * Un 1 (B.c2 f)))
    have a := Ue_le T (i := 1) (j := 0) (by decide) Z; rw [Ue_c] at a
    --> a : 2 * Z * Ue 0 1 (B.c2 f) ≤ Tk 1 (B.c2 f) + Z ^ 2 * nn (B.c2 f)
    refine le_of_mul_le_mul_left ?_ z0
    --> ⊢ Z * Ue 0 1 (B.c2 f) ≤ Z * (t * Z ^ 2 * nn (B.c2 f) + …)
    linarith [Ue_le T (i := 0) (j := 1) (by decide) Z, mul_le_mul_of_nonneg_left (Un_le T 0 Z) h.le, mul_le_mul_of_nonneg_left (Un_le T 1 Z) h.le, congrArg (· * (Tk 0 (B.c2 f) + Tk 1 (B.c2 f) + 2*Z^2*nn (B.c2 f))) z]
  --> ⊢ (1 + 62 * t) ^ 2 / (4 * t) * nn (B.c2 f) + t * form (Sz (fun x => 1) 31) (B.c2 f) (B.c2 f) ≤ …
  rw [nc2, B.fw (Sz_w _ _) T, dt, n2, mul_sum, mul_sum, ← sum_add_distrib]; refine le_of_eq (rc fun p hp => ?_)
  --> p : ℕ;  hp : p < B.n
  --> ⊢ (1 + 62 * t) ^ 2 / (4 * t) * ∑ q ∈ range B.n, f p q ^ 2 + t * ∑ q ∈ range B.n, f p q * form (Sz (fun x => 1) 31) (B.Pc p q) (B.c2 f) = …
  rw [mul_sum, mul_sum, ← sum_add_distrib]; /-> ⊢ ∑ x ∈ range B.n, ((1 + 62 * t) ^ 2 / (4 * t) * f p x ^ 2 + t * (f p x * form (Sz (fun x => 1) 31) (B.Pc p x) (B.c2 f))) = … -/ exact rc fun q hq => by rw [B.fP _ _ _ hp hq, one_mul, one_mul]
omit F in
lemma Gw (g p q) : B.Γ g 1 p q = B.Γ g 0 q p := by rw [Γ, Γ, ← B.cosw (Gen y g 0)]; simp only [Gen_sw two_pos]; /-> ⊢ B.co (Gen y g 1) p q = B.co (fun z => Gen y g (1 - 0) z) p q -/ rfl
end Bs
lemma evC {ε : ℝ} (e : 0 < ε) : ∀ᶠ B in BF F, ∃ C : MB.Ctx y, C.n = B.n ∧ C.ε = ε ∧ C.h = B.h 31 ∧ C.V = B.V := by
  have al {n} {p : ℕ → Bs y → Prop} (h : ∀ k < n, ∀ᶠ B in BF F, p k B) : ∀ᶠ B in BF F, ∀ k < n, p k B := (eventually_all_finite (Set.finite_lt_nat n)).2 h
  filter_upwards [al fun k hk => Bs.evX F hk e, al fun k hk => al fun g hg => al fun z hz => Bs.evP F hk (Gen2 F hg hz) e] with B hX hP
  --> B : Bs y
  --> hX : ∀ k < nc y, ∃ X, (B.se fun b c => (X b c - B.Γ (nF y + 2 * k) 0 b c) ^ 2) ≤ ε ∧ (B.se fun b c => (B.h2 X b c - (B.Γ (nF y + 2 * k + 1) 0 b c - B.J (B.Γ (nF y + 2 * k) 0) b c)) ^ 2) ≤ ε
  --> hP : ∀ k < nc y, ∀ k_1 < nG y, ∀ k_2 < 2, |(∫ (z : S2), Gen y (nF y + 2 * k) 0 z * Gen y k_1 k_2 z) - B.dt (B.Γ (nF y + 2 * k) 0) (B.co (Gen y k_1 k_2))| ≤ ε
  choose! X hX using hX
  --> X : ℕ → ℕ → ℕ → ℝ
  --> hX : ∀ k < nc y, (B.se fun b c => (X k b c - B.Γ (nF y + 2 * k) 0 b c) ^ 2) ≤ ε ∧ (B.se fun b c => (B.h2 (X k) b c - …) ^ 2) ≤ ε
  refine ⟨{
    n := B.n, ε := ε, h := B.h 31, V := B.V, Γ := B.Γ, X := fun k x p q => if x = 0 then X k p q else X k q p
    mn := B.mn, e0 := e.le, hs := fun _ _ => form₁_comm
    hh := fun a ha b hb => by rw [Bs.h, B.ob a ha, B.ob b hb]; /-> a : ℕ;  ha : a < M;  b : ℕ;  hb : b < M  ⊢ hh y a b = form₁ (vz 31) (orb y a) (orb y b) -/ exact (orb_hz F.A F.O 31 ha hb).symm
    hB := B.hB F
    hL := fun v => ?_
    Vs := fun p q r s => by simp only [Bs.V, Bs.co]; congr 1; ext z; /-> p q r s : ℕ;  z : S2  ⊢ B.P p q z * (B.P r s z / ‖z.1 - z.2‖) = B.P r s z * (B.P p q z / ‖z.1 - z.2‖) -/ ring
    Vw := fun p q r s => by simp only [Bs.V]; rw [← B.cosw _ p q]; simp only [Bs.P, Prod.fst_swap, Prod.snd_swap]; congr 1; ext z; /-> p q r s : ℕ;  z : S2  ⊢ B.φ r z.1 * B.φ s z.2 / ‖z.1 - z.2‖ = B.φ s z.2 * B.φ r z.1 / ‖z.2 - z.1‖ -/ rw [norm_sub_rev, mul_comm]
    V0 := fun f => (Ue0 _ _ _).trans (B.VVe f).ge
    Vb := B.Vb F
    V1 := fun t h f => (B.V1 ((Bs.m5 F).trans B.mn) t h f).trans_eq (rc fun p _ => ?_)
    V2 := B.V2, Gw := B.Gw
    GP := fun g hg x hx a ha b hb => by rw [← genP F hg hx ha hb, ← B.ob a ha, ← B.ob b hb]; /-> g : ℕ;  hg : g < nG y;  x : ℕ;  hx : x < 2;  a : ℕ;  ha : a < M;  b : ℕ;  hb : b < M  ⊢ ∫ (z : S2), B.φ a z.1 * B.φ b z.2 * Gen y g x z = B.Γ g x a b -/ rfl
    GV := fun a ha j hj p _ q _ => integral_congr_ae (ae2.mono fun z h => by simp only [B.Gej F ha hj h.1 h.2.1])
    GU := fun b hb p _ q _ => (B.VH M (ub y b) p q).2.symm.trans (integral_congr_ae (ae2.mono fun z h => ?_))
    B0 := fun c => ?_
    B1 := B.B1 F
    Pa := fun k hk x hx g hg z hz => ?_
    Xw := fun _ _ _ => rfl
    X1 := fun k hk x hx => ?_
    X2 := fun k hk x hx => ?_ }, rfl, rfl, rfl, rfl⟩
  --> v : ℕ → ℝ
  --> ⊢ ∑ a ∈ Ico 5 B.n, MB.La y a * v a ^ 2 ≤ ∑ a ∈ Ico 5 B.n, v a * ∑ b ∈ Ico 5 B.n, B.h 31 a b * v b
  · let w p := if 5 ≤ p then v p else 0
    refine le_of_eq_of_le ?_ ((lehm F.A F.O F.y (B.l1t w)).trans_eq ?_)
    --> ⊢ … = (-31 * ∫ (x : Space), B.l1 w x * B.l1 w x) + ∑ p ∈ range M, (lam y p + 31) * (∫ (x : Space), orb y p x * B.l1 w x) ^ 2
    · rw [B.l1i w (L2t (B.l1t w)), rc (n := B.n) fun p hp => by rw [B.l1c w hp], rc (n := M) fun p hp => by rw [← B.ob p hp, B.l1c w (hp.trans_le B.mn)], ← cutm B.mn, mul_sum, ← sum_add_distrib, ← cut5]
      --> ⊢ (∑ p ∈ range B.n, if 5 ≤ p then MB.La y p * v p ^ 2 else 0) = ∑ x ∈ range B.n, (-31 * (w x * w x) + if x < M then (lam y x + 31) * w x ^ 2 else 0)
      refine rc fun p _ => ?_; simp only [w, MB.La, lout]; /-> p : ℕ;  x✝ : p < B.n  ⊢ (if 5 ≤ p then (if p < M then lam y p else -31) * v p ^ 2 else 0) = -31 * ((if 5 ≤ p then v p else 0) * if 5 ≤ p then v p else 0) + if p < M then (lam y p + 31) * (if 5 ≤ p then v p else 0) ^ 2 else 0 -/ split_ifs <;> ring
    --> ⊢ form₁ (vz 31) (B.l1 w) (B.l1 w) = ∑ a ∈ Ico 5 B.n, v a * ∑ b ∈ Ico 5 B.n, B.h 31 a b * v b
    · refine (form₁_sum_sum (vz_w 31) _ _ w w (fun p _ => B.t p) fun p _ => B.t p).trans ?_
      --> ⊢ ∑ i ∈ range B.n, ∑ j ∈ range B.n, w i * form₁ (vz 31) (B.φ i) (B.φ j) * w j = …
      simp only [w, mul_ite, mul_zero, cut5]; /-> ⊢ ∑ x ∈ range B.n, ∑ p ∈ Ico 5 B.n, (if 5 ≤ x then v x else 0) * form₁ (vz 31) (B.φ x) (B.φ p) * v p = … -/ simp only [ite_mul, zero_mul, sum_ite_irrel, sum_const_zero, cut5, mul_sum, mul_assoc, Bs.h]
  --> t : ℝ;  h : t > 0;  f : MB.Ar;  p : ℕ;  x✝ : p < B.n
  --> ⊢ (∑ i ∈ range 5, f p i ^ 2) / (2 * t) + t * ∑ i ∈ range 5, ∑ j ∈ range 5, f p i * B.h 0 i j * f p j = (∑ i ∈ range 5, f p i ^ 2) / (2 * t) + t * ∑ i ∈ range 5, ∑ j ∈ range 5, f p i * hz y 0 i j * f p j
  · congr 2; refine rc fun i hi => rc fun j hj => ?_
    --> i : ℕ;  hi : i < 5;  j : ℕ;  hj : j < 5  ⊢ f p i * B.h 0 i j * f p j = f p i * hz y 0 i j * f p j
    have a := hi.trans_le (Bs.m5 F); have b := hj.trans_le (Bs.m5 F)
    --> a : i < M;  b : j < M
    rw [← orb_hz F.A F.O 0 a b, Bs.h, B.ob i a, B.ob j b, Nat.cast_zero]
  --> b : ℕ;  hb : b < nb y;  p : ℕ;  x✝¹ : p < B.n;  q : ℕ;  x✝ : q < B.n;  z : S2
  --> h : z.1 ≠ 0 ∧ z.2 ≠ 0 ∧ z.1 - z.2 ≠ 0
  --> ⊢ (fun z => B.P p q z * ((∑ a ∈ range M, ∑ b_1 ∈ range M, ub y b a b_1 * B.P a b_1 z) / ‖z.1 - z.2‖)) z = (fun z => B.P p q z * Gen y (5 * M + b) 0 z) z
  · dsimp only; rw [genF F (by unfold nF; omega) h.1 h.2.1]; congr 2
    --> ⊢ ∑ a ∈ range M, … = ∑ p ∈ range M, ∑ q ∈ range M, yf y (5 * M + b) p q * (orb y p z.1 * orb y q z.2)
    exact rc fun p hp => rc fun q hq => by rw [ub, if_pos hb, Bs.P, B.ob p hp, B.ob q hq]
  --> c : MB.Ar
  --> ⊢ ∑ p ∈ range B.n, ∑ q ∈ range B.n, { n := B.n, ε := ε, h := B.h 31, V := B.V, Γ := B.Γ, X := fun k x p q => if x = 0 then X k p q else X k q p }.L c p q ^ 2 ≤ MB.Bl y (Gram0 y 0) c c
  · refine le_of_eq_of_le (rc fun p _ => rc fun q _ => ?_) ((B.bes (L2ss c fun g hg x hx => Gen2 F hg hx)).trans_eq ?_)
    --> p : ℕ;  x✝¹ : p < B.n;  q : ℕ;  x✝ : q < B.n
    --> ⊢ … = B.co (fun x => ∑ i ∈ range (nG y), ∑ j ∈ range 2, c i j * Gen y i j x) p q ^ 2
    · congr 1; /-> ⊢ { n := B.n, ε := ε, h := B.h 31, V := B.V, Γ := B.Γ, X := fun k x p q => if x = 0 then X k p q else X k q p }.L c p q = B.co (fun x => ∑ i ∈ range (nG y), ∑ j ∈ range 2, c i j * Gen y i j x) p q -/ exact (HI.lss c fun g hg x hx => B.coH (Gen2 F hg hx) p q).2.symm
    --> ⊢ ∫ (z : S2), (∑ i ∈ range (nG y), ∑ j ∈ range 2, c i j * Gen y i j z) * ∑ i ∈ range (nG y), ∑ j ∈ range 2, c i j * Gen y i j z = MB.Bl y (Gram0 y 0) c c
    · exact (HI.lss c fun g hg x hx => (HI.lss (a := Gen y g x) (u := Gen y) c fun h hh z hz => (gram0 F hg hh hx hz (.inl rfl)).cg (by simp) rfl).cm).2
  --> k : ℕ;  hk : k < nc y;  x : ℕ;  hx : x < 2;  g : ℕ;  hg : g < nG y;  z : ℕ;  hz : z < 2
  --> ⊢ |Gram0 y 0 (nF y + 2 * k) x g z - ∑ p ∈ range B.n, ∑ q ∈ range B.n, B.Γ (nF y + 2 * k) x p q * B.Γ g z p q| ≤ ε
  · rw [← (gram0 F (Bs.gk hk).1 hg hx hz (.inl rfl)).2]; simp only [pow_zero, one_mul]
    --> ⊢ |(∫ (x_1 : S2), Gen y (nF y + 2 * k) x x_1 * Gen y g z x_1) - …| ≤ ε
    interval_cases x
    --> hx : 0 < 2
    --> ⊢ |(∫ (x : S2), Gen y (nF y + 2 * k) 0 x * Gen y g z x) - ∑ p ∈ range B.n, ∑ q ∈ range B.n, B.Γ (nF y + 2 * k) 0 p q * B.Γ g z p q| ≤ ε
    · exact hP k hk g hg z hz
    --> hx : 1 < 2
    --> ⊢ |(∫ (x : S2), Gen y (nF y + 2 * k) 1 x * Gen y g z x) - ∑ p ∈ range B.n, ∑ q ∈ range B.n, B.Γ (nF y + 2 * k) 1 p q * B.Γ g z p q| ≤ ε
    refine le_of_eq_of_le ?_ (hP k hk g hg (1-z) (by omega)); with_reducible congr 2
    --> ⊢ ∫ (x : S2), … = ∫ (z_1 : S2), Gen y (nF y + 2 * k) 0 z_1 * Gen y g (1 - z) z_1
    · refine (integral_prod_swap _).symm.trans ?_; simp only [Gen_sw hz, Gen_sw one_lt_two]; /-> ⊢ ∫ (z_1 : Space × Space), Gen y (nF y + 2 * k) (1 - 1) z_1 * Gen y g (1 - z) z_1 ∂volume.prod volume = … -/ rfl
    --> ⊢ … = B.dt (B.Γ (nF y + 2 * k) 0) (B.co (Gen y g (1 - z)))
    · rw [sum_comm]; /-> ⊢ ∑ y_1 ∈ range B.n, ∑ x ∈ range B.n, B.Γ (nF y + 2 * k) 1 x y_1 * B.Γ g z x y_1 = … -/ interval_cases z <;> exact rc fun p _ => rc fun q _ => by change _ = _ * B.Γ _ _ _ _; simp [B.Gw]
  --> k : ℕ;  hk : k < nc y;  x : ℕ;  hx : x < 2
  --> ⊢ ∑ b ∈ Ico 5 B.n, ∑ c ∈ Ico 5 B.n, ((if x = 0 then X k b c else X k c b) - B.Γ (nF y + 2 * k) x b c) ^ 2 ≤ ε
  · interval_cases x
    --> hx : 0 < 2
    --> ⊢ ∑ b ∈ Ico 5 B.n, ∑ c ∈ Ico 5 B.n, ((if 0 = 0 then X k b c else X k c b) - B.Γ (nF y + 2 * k) 0 b c) ^ 2 ≤ ε
    · exact (hX k hk).1
    --> hx : 1 < 2
    --> ⊢ ∑ b ∈ Ico 5 B.n, ∑ c ∈ Ico 5 B.n, ((if 1 = 0 then X k b c else X k c b) - B.Γ (nF y + 2 * k) 1 b c) ^ 2 ≤ ε
    rw [sum_comm]; simp only [B.Gw]; /-> ⊢ ∑ x ∈ Ico 5 B.n, ∑ x_1 ∈ Ico 5 B.n, ((if 1 = 0 then X k x_1 x else X k x x_1) - B.Γ (nF y + 2 * k) 0 x x_1) ^ 2 ≤ ε -/ exact (hX k hk).1
  --> k : ℕ;  hk : k < nc y;  x : ℕ;  hx : x < 2
  --> ⊢ ∑ b ∈ Ico 5 B.n, ∑ c ∈ Ico 5 B.n, ({ n := B.n, ε := ε, h := B.h 31, V := B.V, Γ := B.Γ, X := fun k x p q => if x = 0 then X k p q else X k q p }.h2 (fun p q => if x = 0 then X k p q else X k q p) b c - (B.Γ (nF y + 2 * k + 1) x b c - { n := B.n, ε := ε, h := B.h 31, V := B.V, Γ := B.Γ, X := fun k x p q => if x = 0 then X k p q else X k q p }.J (B.Γ (nF y + 2 * k) x) b c)) ^ 2 ≤ ε
  · interval_cases x
    --> hx : 0 < 2
    --> ⊢ ∑ b ∈ Ico 5 B.n, ∑ c ∈ Ico 5 B.n, (… (fun p q => if 0 = 0 then X k p q else X k q p) b c - (B.Γ (nF y + 2 * k + 1) 0 b c - … (B.Γ (nF y + 2 * k) 0) b c)) ^ 2 ≤ ε
    · exact (hX k hk).2
    --> hx : 1 < 2
    --> ⊢ ∑ b ∈ Ico 5 B.n, ∑ c ∈ Ico 5 B.n, (… (fun p q => if 1 = 0 then X k p q else X k q p) b c - (B.Γ (nF y + 2 * k + 1) 1 b c - … (B.Γ (nF y + 2 * k) 1) b c)) ^ 2 ≤ ε
    rw [sum_comm]; refine le_of_eq_of_le (B.se_c fun b _ c _ => ?_) (hX k hk).2
    --> b : ℕ;  x✝¹ : b ∈ Ico 5 B.n;  c : ℕ;  x✝ : c ∈ Ico 5 B.n
    --> ⊢ (… … c b - (B.Γ (nF y + 2 * k + 1) 1 c b - … (B.Γ (nF y + 2 * k) 1) c b)) ^ 2 = (B.h2 (X k) b c - (B.Γ (nF y + 2 * k + 1) 0 b c - B.J (B.Γ (nF y + 2 * k) 0) b c)) ^ 2
    simp only [MB.Ctx0.h2, MB.Ctx0.J, Bs.h2, Bs.J, B.Gw, one_ne_zero, if_false, sum_add_distrib]; ring
end G
end
end

-- Module D4
section
noncomputable section
namespace G
open MeasureTheory QM Finset Real Filter Topology Numerics
set_option maxHeartbeats 400000
open FK
variable {N y : ℕ} (B : Bs y)
lemma qE_K (E) (c : (Fin N → ℕ) → ℝ) : qE E (Wv B.φ (range B.n) c) = vl B.n (KKn E (B.h 31) B.V) c c := by
  have t := Pd_t (N := N) B.t
  --> t : ∀ (p : Fin N → ℕ), Trial (Pd B.φ p)
  have m {p} (h : p ∈ Bx N (range B.n)) (i) := mem_range.1 (Fintype.mem_piFinset.1 h i)
  --> m : ∀ {p : Fin N → ℕ}, p ∈ Bx N (range B.n) → ∀ (i : Fin N), p i < B.n
  refine (form_sum_sum (Sh_w (At_w N) E) _ _ c c (fun p _ => t p) fun p _ => t p).trans (sum_congr rfl fun p P => sum_congr rfl fun q Q => congrArg (c p * · * c q) ?_)
  --> p : Fin N → ℕ;  P : p ∈ Bx N (range B.n);  q : Fin N → ℕ;  Q : q ∈ Bx N (range B.n)
  --> ⊢ form (Sh (Atm N) E) (Pd B.φ p) (Pd B.φ q) = KKn E (B.h 31) B.V p q
  have e : form (Atm N) (Pd B.φ p) (Pd B.φ q) = _ := (elements_molecule N _ nuclei).products _ _ (fun i => B.t (p i)) fun i => B.t (q i)
  --> e : form (Atm N) (Pd B.φ p) (Pd B.φ q) = Slater.element (nuclearRepulsion nuclei) (fun i => ∫ (y_1 : Space), B.φ (p i) y_1 * B.φ (q i) y_1) (fun i => form₁ (fun y => -(List.map (fun n => n.1 / ‖y - n.2‖) nuclei).sum) (B.φ (p i)) (B.φ (q i))) fun i j => ∫ (y_1 : Space) (z : Space), (B.φ (p i) * B.φ (q i)) y_1 * (B.φ (p j) * B.φ (q j)) z / ‖y_1 - z‖
  have o (i) : ∫ y, B.φ (p i) y * B.φ (q i) y = dlt (p i) (q i) := B.o _ (m P i) _ (m Q i)
  have v (a b c d) : ∫ y, ∫ z, (B.φ a * B.φ c) y * (B.φ b * B.φ d) z/‖y-z‖ = B.V a b c d := by
    rw [Bs.V, Bs.co, Measure.volume_eq_prod, integral_prod _ (B.coH (B.Pr c d) a b).1]; simp only [Bs.P, Pi.mul_apply]; congr! 4; /-> x✝¹ x✝ : Space  ⊢ B.φ a x✝¹ * B.φ c x✝¹ * (B.φ b x✝ * B.φ d x✝) / ‖x✝¹ - x✝‖ = B.φ a x✝¹ * B.φ b x✝ * (B.φ c x✝¹ * B.φ d x✝ / ‖x✝¹ - x✝‖) -/ ring
  have h : (fun y : Space => -(nuclei.map fun n => n.1/‖y-n.2‖).sum) = vz 31 := by
    have : (!₂[0,0,0] : Space) = 0 := by ext i; fin_cases i <;> rfl
    ext x; /-> x : Space  ⊢ -(List.map (fun n => n.1 / ‖x - n.2‖) nuclei).sum = vz 31 x -/ simp [nuclei, this, vz, neg_div]
  have r (s : Finset (Fin N)) (i) (f : Fin N → ℝ) : ∏ m ∈ s.erase i, f m = ∏ m ∈ s, if m = i then 1 else f m := by rw [← filter_ne', prod_filter]; /-> ⊢ (∏ a ∈ s, if a ≠ i then f a else 1) = ∏ m ∈ s, if m = i then 1 else f m -/ simp only [ite_not]
  rw [Sh_f (At_w N) (t p) (t q), e, Pd_i, h, show nuclearRepulsion nuclei = 0 by simp [nuclei, nuclearRepulsion]]
  --> ⊢ (Slater.element 0 (fun i => ∫ (y_1 : Space), B.φ (p i) y_1 * B.φ (q i) y_1) (fun i => form₁ (vz 31) (B.φ (p i)) (B.φ (q i))) fun i j => ∫ (y_1 : Space) (z : Space), (B.φ (p i) * B.φ (q i)) y_1 * (B.φ (p j) * B.φ (q j)) z / ‖y_1 - z‖) + E * ∏ i, ∫ (y_1 : Space), B.φ (p i) y_1 * B.φ (q i) y_1 = KKn E (B.h 31) B.V p q
  simp only [Slater.element, v, o, r, KKn, kk1, kk2, Bs.h, ite_mul, zero_mul, one_mul, ← ite_or]
  simp only [or_comm]; ring
lemma qE_Q (y3 : y < 3) (C : MB.Ctx y) (n : C.n = B.n) (h : C.h = B.h 31) (V : C.V = B.V) (n5 : 5 ≤ C.n) {F f} (r : Rl F f) (a : AS F) (z : FK.Sp (y+4) F) (d : ℝ) :
    ∃ k > 0, MB.Q C f f - d * MB.NN C.n f = k * qE (-(E0 y + d)) (Wv B.φ (range B.n) (GT' F (sp0 (y+4)))) := by
  obtain ⟨k,k0,e⟩ := WW_s a z C.n (-(E0 y + d)) C.h C.V
  --> k : ℝ;  k0 : k > 0
  --> e : WWn C.n F F (KKn (-(E0 y + d)) C.h C.V) = k * vl C.n (KKn (-(E0 y + d)) C.h C.V) (GT' F (sp0 (y + 4))) (GT' F (sp0 (y + 4)))
  obtain ⟨A,D⟩ := link C n5 y3 r a z
  --> A : MB.NN C.n f = (SA (Al C.n) (y + 4) fun l => F l * F l) / ↑(y + 4).factorial
  --> D : MB.Q C f f + E0 y * MB.NN C.n f = E1 C.n (y + 3) C.h F / ↑(y + 3).factorial + 2⁻¹ * (E2 C.n (y + 2) C.V F / ↑(y + 2).factorial)
  refine ⟨k/(y+4).factorial, by positivity, ?_⟩
  --> ⊢ MB.Q C f f - d * MB.NN C.n f = k / ↑(y + 4).factorial * …
  rw [qE_K, ← n, ← h, ← V, div_mul_eq_mul_div, ← e, WW_K (N := y+2) a, eq_sub_of_add_eq D, A, Nat.factorial_succ (y+3), Nat.factorial_succ (y+2)]
  push_cast; field_simp; /-> ⊢ ((E1 C.n (y + 3) C.h F * 2 + (↑y + 2 + 1) * E2 C.n (y + 2) C.V F) * (↑y + 3 + 1) - 2 * E0 y * SA (Al C.n) (y + 4) fun l => F l ^ 2) - (2 * SA (Al C.n) (y + 4) fun l => F l ^ 2) * d = 2 * (-((SA (Al C.n) (y + 4) fun l => F l ^ 2) * (E0 y + d)) + E1 C.n (y + 3) C.h F * (↑y + 2 + 2)) + (↑y + 2 + 1) * E2 C.n (y + 2) C.V F * (↑y + 2 + 2) -/ ring
lemma orb5 (F : FG y) (d : dg 1 = dg 2) : ∃ ρ : ℕ → ℝ → ℝ, ρ 3 = ρ 2 ∧ ∀ p < 5, ∀ v : Space, B.φ p v = (if p = 2 then v 0 else if p = 3 then v 1 else if p = 4 then v 2 else 1) * ρ p ‖v‖ := by
  have O := F.O.2.2.2.1; have A := F.A.2.2.2.2.1; have := Bs.m5 F
  --> O : (∀ p < 5, oa p = p - 1) ∧ orr 2 = orr 3
  --> A : ∀ a < 4, ∀ k < 3, yn a = 1 ∧ yc a 0 = 1 ∧ ye a 0 k = if a = k + 1 then 1 else 0;  this : 5 ≤ M
  refine ⟨fun p r => ∑ i ∈ range 23, RO y (orr p) i * (ys (p-1) * rex (i-1-dg (p-1)) 28 r), ?_, fun p h v => ?_⟩
  --> ⊢ (fun p r => ∑ i ∈ range 23, RO y (orr p) i * (ys (p - 1) * rex (i - 1 - dg (p - 1)) 28 r)) 3 = (fun p r => ∑ i ∈ range 23, RO y (orr p) i * (ys (p - 1) * rex (i - 1 - dg (p - 1)) 28 r)) 2
  · have : ip 1 1 = ip 2 2 := by first | exact F.A.2.2.2.2.2.1 | exact F.A.2.2.2.2.2
    simp only [Nat.reduceSub, ys, this, d, O.2]
  --> p : ℕ;  h : p < 5;  v : Space
  --> ⊢ B.φ p v = … * (fun p r => ∑ i ∈ range 23, RO y (orr p) i * (ys (p - 1) * rex (i - 1 - dg (p - 1)) 28 r)) p ‖v‖
  have a (k) (l : k < 3) := A (p-1) (by omega) k l
  --> a : ∀ k < 3, yn (p - 1) = 1 ∧ yc (p - 1) 0 = 1 ∧ ye (p - 1) 0 k = if p - 1 = k + 1 then 1 else 0
  rw [B.ob p (by omega), orb, oT, mul_sum, O.1 p h]; refine sum_congr rfl fun i _ => ?_
  --> i : ℕ;  x✝ : i ∈ range 23
  --> ⊢ RO y (orr p) i * (Y (p - 1) v * rex (i - 1 - dg (p - 1)) 28 ‖v‖) = … * (RO y (orr p) i * (ys (p - 1) * rex (i - 1 - dg (p - 1)) 28 ‖v‖))
  rw [Y, YP, (a 0 (by simp)).1, sum_range_one, (a 0 (by simp)).2.1, (a 0 (by simp)).2.2, (a 1 (by simp)).2.2, (a 2 (by simp)).2.2]
  --> ⊢ RO y (orr p) i * (ev (MvPolynomial.C (ys (p - 1) * 1) * mon (if p - 1 = 0 + 1 then 1 else 0) (if p - 1 = 1 + 1 then 1 else 0) (if p - 1 = 2 + 1 then 1 else 0)) v * rex (i - 1 - dg (p - 1)) 28 ‖v‖) = …
  interval_cases p <;> simp [ev, mon] <;> ring
lemma Cf_sy {ψ : Config N → ℝ} {R e} (h : Ev R e ψ) (w r : ℕ → ℕ) (k : ∀ p < 5, ∀ v, B.φ p (R v) = (-1)^(w p) * B.φ (r p) v) : SyC (Cf B.φ ψ) w r e := fun p l => by
  --> ⊢ Cf B.φ ψ p = (-1) ^ (∑ i, w (p i) + e) * Cf B.φ ψ fun i => r (p i)
  rw [Cf, ← ac_i R, Cf, ← integral_const_mul]; congr 1; ext x
  --> x : Config N
  --> ⊢ ac R (fun x => Pd B.φ p x * ψ x) x = (-1) ^ (∑ i, w (p i) + e) * (Pd B.φ (fun i => r (p i)) x * ψ x)
  simp only [ac, Pd]; rw [h x]; simp only [k _ (l _), prod_mul_distrib, prod_pow_eq_pow_sum]; /-> ⊢ (((-1) ^ ∑ i, w (p i)) * ∏ x_1, B.φ (r (p x_1)) (x x_1)) * ((-1) ^ e * ψ x) = (-1) ^ (∑ i, w (p i) + e) * ((∏ x_1, B.φ (r (p x_1)) (x x_1)) * ψ x) -/ ring
def wp (k p : ℕ) := if p = k then 1 else 0
def sw23 (p : ℕ) := if p = 2 then 3 else if p = 3 then 2 else p
lemma bts5 (K m) : ∀ x ∈ bts K m, 2*x.1 < m := by
  induction m with
  --> ⊢ ∀ x ∈ bts K 0, 2 * x.1 < 0
  | zero => simp [bts]
  | succ m ih =>
    --> ih : ∀ x ∈ bts K m, 2 * x.1 < m  ⊢ ∀ x ∈ bts K (m + 1), 2 * x.1 < m + 1
    intro x h; rw [bts, List.mem_append] at h; rcases h with h | h
    --> x : Lt;  h : x ∈ bts K m
    · have := ih x h; /-> this : 2 * x.1 < m -/ omega
    --> x : Lt;  h : x ∈ if bit K m = 0 then [] else [ltr m]
    · split_ifs at h <;> simp [ltr] at h; subst h; /-> h✝ : ¬bit K m = 0  ⊢ 2 * (m / 2, m % 2).1 < m + 1 -/ omega
lemma par5 {F k a K} (s : Sym5 F (wp k) id a) (k5 : k < 5) (n : F (bts K 10) ≠ 0) : (bit K (2*k) + bit K (2*k+1) + a)%2 = 0 := by
  have := s (bts K 10) fun x h => by have := bts5 _ _ x h; /-> x : Lt;  h : x ∈ bts K 10;  this : 2 * x.1 < 10  ⊢ x.1 < 5 -/ omega
  --> this : F (bts K 10) = (-1) ^ ((List.map (fun x => wp k x.1) (bts K 10)).sum + a) * F (List.map (fun x => (id x.1, x.2)) (bts K 10))
  have e : ((bts K 10).map fun x => wp k x.1).sum = bit K (2*k) + bit K (2*k+1) := by rw [bts_s]; /-> ⊢ ∑ i ∈ range 10, bit K i * wp k (ltr i).1 = bit K (2 * k) + bit K (2 * k + 1) -/ interval_cases k <;> simp [sum_range_succ, wp, ltr]
  by_contra o; rw [e, Odd.neg_one_pow (Nat.odd_iff.2 (by omega))] at this; simp at this; /-> o : ¬(bit K (2 * k) + bit K (2 * k + 1) + a) % 2 = 0;  this : F (bts K 10) = -F (bts K 10)  ⊢ False -/ exact n (by linarith)
theorem lowE (F : FG y) (Z : NMb.Facts) (d : dg 1 = dg 2) (S : MB.Sy y) : E0 y ≤ (Atm (y+4)).groundEnergy := by
  have := mkFa F Z; obtain ⟨ε,e0,fi⟩ := MB.fine y
  --> this : MB.Fa y;  ε : ℝ;  e0 : ε > 0;  fi : ∀ (C : MB.Ctx y), C.ε ≤ ε → MB.Fine C
  refine noBad fun ψ h => ?_
  --> ψ : Config (y + 4) → ℝ;  h : Bad (-E0 y) ψ  ⊢ False
  obtain ⟨a,a_,b,b_,e,e_,χ,h,X,Y,Z',W⟩ := h.w
  --> a : ℕ;  a_ : a < 2;  b : ℕ;  b_ : b < 2;  e : ℕ;  e_ : e < 2;  χ : Config (y + 4) → ℝ
  --> h : Bad (-E0 y) χ;  X : Ev (Ax 0) a χ;  Y : Ev (Ax 1) a χ;  Z' : Ev (Ax 2) b χ;  W : Ev (Xc 0 1) e χ
  obtain ⟨B,⟨c,k⟩,C,n,ce,ch,V⟩ := ((FS_B F h.1).and (evC F e0)).exists
  --> B : Bs y;  c : (Fin (y + 4) → ℕ) → ℝ;  k : χ = Wv B.φ (range B.n) c;  C : MB.Ctx y;  n : C.n = B.n
  --> ce : C.ε = ε;  ch : C.h = B.h 31;  V : C.V = B.V
  obtain ⟨G,A,z,⟨κ,κ0,g⟩,s⟩ := exFc (Cf_pau B.φ h.2.1)
  --> G : LF;  A : AS G;  z : Sp (y + 4) G
  --> s : ∀ (w r : ℕ → ℕ) (e : ℕ), SyC (Cf B.φ χ) w r e → Sym5 G w r e;  κ : ℝ;  κ0 : κ > 0
  --> g : ∀ (p : Fin (y + 4) → ℕ), GT' G (sp0 (y + 4)) p = κ * Cf B.φ χ p
  obtain ⟨ρ,r,o⟩ := orb5 B F d
  --> ρ : ℕ → ℝ → ℝ;  r : ρ 3 = ρ 2
  --> o : ∀ p < 5, ∀ (v : Space), B.φ p v = (if p = 2 then v.ofLp 0 else if p = 3 then v.ofLp 1 else if p = 4 then v.ofLp 2 else 1) * ρ p ‖v‖
  replace X := s _ _ _ (Cf_sy B X (wp 2) id fun p l v => by simp only [id, o p l, LinearIsometryEquiv.norm_map]; /-> p : ℕ;  l : p < 5;  v : Space  ⊢ (if p = 2 then ((Ax 0) v).ofLp 0 else if p = 3 then ((Ax 0) v).ofLp 1 else if p = 4 then ((Ax 0) v).ofLp 2 else 1) * ρ p ‖v‖ = (-1) ^ wp 2 p * ((if p = 2 then v.ofLp 0 else if p = 3 then v.ofLp 1 else if p = 4 then v.ofLp 2 else 1) * ρ p ‖v‖) -/ interval_cases p <;> simp [Ax, wp])
  --> X : Sym5 G (wp 2) id a
  replace Y := s _ _ _ (Cf_sy B Y (wp 3) id fun p l v => by simp only [id, o p l, LinearIsometryEquiv.norm_map]; /-> p : ℕ;  l : p < 5;  v : Space  ⊢ (if p = 2 then ((Ax 1) v).ofLp 0 else if p = 3 then ((Ax 1) v).ofLp 1 else if p = 4 then ((Ax 1) v).ofLp 2 else 1) * ρ p ‖v‖ = (-1) ^ wp 3 p * ((if p = 2 then v.ofLp 0 else if p = 3 then v.ofLp 1 else if p = 4 then v.ofLp 2 else 1) * ρ p ‖v‖) -/ interval_cases p <;> simp [Ax, wp])
  --> Y : Sym5 G (wp 3) id a
  replace Z' := s _ _ _ (Cf_sy B Z' (wp 4) id fun p l v => by simp only [id, o p l, LinearIsometryEquiv.norm_map]; /-> p : ℕ;  l : p < 5;  v : Space  ⊢ (if p = 2 then ((Ax 2) v).ofLp 0 else if p = 3 then ((Ax 2) v).ofLp 1 else if p = 4 then ((Ax 2) v).ofLp 2 else 1) * ρ p ‖v‖ = (-1) ^ wp 4 p * ((if p = 2 then v.ofLp 0 else if p = 3 then v.ofLp 1 else if p = 4 then v.ofLp 2 else 1) * ρ p ‖v‖) -/ interval_cases p <;> simp [Ax, wp])
  --> Z' : Sym5 G (wp 4) id b
  replace W := s _ _ _ (Cf_sy B W 0 sw23 fun p l v => by simp only [o p l, o (sw23 p) (by unfold sw23; split_ifs <;> omega), LinearIsometryEquiv.norm_map]; /-> p : ℕ;  l : p < 5;  v : Space  ⊢ (if p = 2 then ((Xc 0 1) v).ofLp 0 else if p = 3 then ((Xc 0 1) v).ofLp 1 else if p = 4 then ((Xc 0 1) v).ofLp 2 else 1) * ρ p ‖v‖ = (-1) ^ 0 p * ((if sw23 p = 2 then v.ofLp 0 else if sw23 p = 3 then v.ofLp 1 else if sw23 p = 4 then v.ofLp 2 else 1) * ρ (sw23 p) ‖v‖) -/ interval_cases p <;> simp [Xc, sw23, r, Equiv.swap_apply_def])
  --> W : Sym5 G 0 sw23 e
  let f : MB.St := fun l K => G (l++bts K 10)
  have gd : MB.Good y f := ⟨fun l m s _ t _ K _ b c => by simp only [f, List.append_assoc, List.cons_append]; exact A _ _ _ _, fun l _ K _ => or_iff_not_imp_left.2 fun n => z _ (mt (bts_ok y K l).2 n)⟩
  have cl : MB.Cls y (a+2*b+4*e) (f []) := by
    refine ⟨fun K l => or_iff_not_imp_right.2 fun n => ?_, ?_⟩
    --> K : ℕ;  l : K < 1024;  n : ¬f [] K = 0  ⊢ bad y (a + 2 * b + 4 * e) K = 0
    · have x := par5 X (by simp) n; have y := par5 Y (by simp) n; have z := par5 Z' (by simp) n; simp only [Nat.reduceMul, Nat.reduceAdd] at x y z
      --> F : FG y✝;  S : MB.Sy y✝;  this : MB.Fa y✝;  fi : ∀ (C : MB.Ctx y✝), C.ε ≤ ε → MB.Fine C
      --> ψ : Config (y✝ + 4) → ℝ;  h✝ : Bad (-E0 y✝) ψ;  χ : Config (y✝ + 4) → ℝ;  h : Bad (-E0 y✝) χ
      --> B : Bs y✝;  c : (Fin (y✝ + 4) → ℕ) → ℝ;  C : MB.Ctx y✝;  z✝ : Sp (y✝ + 4) G
      --> g : ∀ (p : Fin (y✝ + 4) → ℕ), GT' G (sp0 (y✝ + 4)) p = κ * Cf B.φ χ p;  gd : MB.Good y✝ f
      --> x : (bit K 4 + bit K 5 + a) % 2 = 0;  y : (bit K 6 + bit K 7 + a) % 2 = 0
      --> z : (bit K 8 + bit K 9 + b) % 2 = 0  ⊢ bad y✝ (a + 2 * b + 4 * e) K = 0
      rw [bad, if_pos]; /-> ⊢ Numerics.ok y✝ K 0 0 = 1 ∧ (bit K 4 + bit K 5) % 2 = (a + 2 * b + 4 * e) % 2 ∧ (bit K 6 + bit K 7) % 2 = (a + 2 * b + 4 * e) % 2 ∧ (bit K 8 + bit K 9) % 2 = (a + 2 * b + 4 * e) / 2 % 2 -/ exact ⟨(gd.2 [] (by simp) K l).resolve_right n, by omega, by omega, by omega⟩
    --> ⊢ f [] 159 + (-1) ^ ((a + 2 * b + 4 * e) / 4) * f [] 111 = 0
    have u : bts 159 10 = [(0,0),(0,1),(1,0),(1,1),(2,0),(3,1)] := by simp [bts, bit, ltr]
    have v : bts 111 10 = [(0,0),(0,1),(1,0),(1,1),(2,1),(3,0)] := by simp [bts, bit, ltr]
    have := A [(0,0),(0,1),(1,0),(1,1)] [] (2,1) (3,0); simp only [List.cons_append, List.nil_append] at this
    --> this : G [(0, 0), (0, 1), (1, 0), (1, 1), (2, 1), (3, 0)] = -G [(0, 0), (0, 1), (1, 0), (1, 1), (3, 0), (2, 1)]
    simp only [f, List.nil_append, u, v, this]; rw [W _ (by simp), show (a+2*b+4*e)/4 = e by omega]; /-> ⊢ (-1) ^ ((List.map (fun x => 0 x.1) [(0, 0), (0, 1), (1, 0), (1, 1), (2, 0), (3, 1)]).sum + e) * G (List.map (fun x => (sw23 x.1, x.2)) [(0, 0), (0, 1), (1, 0), (1, 1), (2, 0), (3, 1)]) + (-1) ^ e * -G [(0, 0), (0, 1), (1, 0), (1, 1), (3, 0), (2, 1)] = 0 -/ simp [sw23]
  have L := MB.lower C S (fi C ce.le) gd (by omega) cl
  --> L : 0 ≤ MB.Q C f f
  obtain ⟨m,m0,q⟩ := qE_Q B F.y C n ch V (MB.n5 C) (f := f) (fun _ _ _ _ => rfl) A z 0
  --> m : ℝ;  m0 : m > 0
  --> q : MB.Q C f f - 0 * MB.NN C.n f = m * qE (-(E0 y + 0)) (Wv B.φ (range B.n) (GT' G (sp0 (y + 4))))
  have : qE (-E0 y) (Wv B.φ (range B.n) (GT' G (sp0 (y+4)))) = κ^2 * qE (-E0 y) χ := by
    rw [k, ← Wv_Cf B c, ← k, qE_K, qE_K]; simp only [vl, g, mul_sum]; /-> ⊢ ∑ x ∈ Bx (y + 4) (range B.n), ∑ x_1 ∈ Bx (y + 4) (range B.n), κ * Cf B.φ χ x * KKn (-E0 y) (B.h 31) B.V x x_1 * (κ * Cf B.φ χ x_1) = ∑ x ∈ Bx (y + 4) (range B.n), ∑ i ∈ Bx (y + 4) (range B.n), κ ^ 2 * (Cf B.φ χ x * KKn (-E0 y) (B.h 31) B.V x i * Cf B.φ χ i) -/ exact sum_congr rfl fun _ _ => sum_congr rfl fun _ _ => by ring
  rw [add_zero, this] at q
  --> q : MB.Q C f f - 0 * MB.NN C.n f = m * (κ ^ 2 * qE (-E0 y) χ)
  linarith [mul_neg_of_pos_of_neg m0 (mul_neg_of_pos_of_neg (pow_pos κ0 2) h.2.2)]
theorem upE (F : FG y) (Z : NMb.Facts) : (Atm (y+4)).groundEnergy ≤ E0 y + Up y := by
  have := mkFa F Z; obtain ⟨ε,e0,fi⟩ := MB.fine y
  --> this : MB.Fa y;  ε : ℝ;  e0 : ε > 0;  fi : ∀ (C : MB.Ctx y), C.ε ≤ ε → MB.Fine C
  obtain ⟨B,C,n,ce,ch,V⟩ := (evC F e0).exists
  --> B : Bs y;  C : MB.Ctx y;  n : C.n = B.n;  ce : C.ε = ε;  ch : C.h = B.h 31;  V : C.V = B.V
  obtain ⟨f,g,p,u⟩ := MB.upper2 C (fi C ce.le)
  --> f : MB.St;  g : MB.Good y f;  p : 0 < MB.NN C.n f;  u : MB.Q C f f ≤ Up y * MB.NN C.n f
  obtain ⟨G,r,A,z⟩ := exF g
  --> G : LF;  r : Rl G f;  A : AS G;  z : Sp (y + 4) G
  refine le_of_forall_pos_lt_add fun d d0 => ?_
  --> d : ℝ;  d0 : 0 < d  ⊢ (Atm (y + 4)).groundEnergy < E0 y + Up y + d
  obtain ⟨m,m0,q⟩ := qE_Q B F.y C n ch V (MB.n5 C) r A z (Up y + d)
  --> m : ℝ;  m0 : m > 0
  --> q : MB.Q C f f - (Up y + d) * MB.NN C.n f = m * qE (-(E0 y + (Up y + d))) (Wv B.φ (range B.n) (GT' G (sp0 (y + 4))))
  rw [add_assoc]; refine yesBad (Wv_t B.t (range B.n) (GT' G (sp0 (y+4)))) (Wv_pau _ _ fun i j n k p => ?_) (neg_of_mul_neg_right (q ▸ by linarith [mul_pos d0 p]) m0.le)
  --> i j : Fin (y + 4);  n : i ≠ j;  k : ↑i < y + 4 - (y + 4) / 2 ↔ ↑j < y + 4 - (y + 4) / 2
  --> p : Fin (y + 4) → ℕ  ⊢ GT' G (sp0 (y + 4)) (p ∘ ⇑(Equiv.swap i j)) = -GT' G (sp0 (y + 4)) p
  have := as_p A (Equiv.swap i j) fun i => (p i, sp0 _ i)
  --> this : G (List.ofFn ((fun i => (p i, sp0 (y + 4) i)) ∘ ⇑(Equiv.swap i j))) = sgn (Equiv.swap i j) * G (List.ofFn fun i => (p i, sp0 (y + 4) i))
  rw [sgn_s n, neg_one_mul] at this; simp only [Function.comp_def, Equiv.apply_swap_eq_self (show sp0 _ i = sp0 _ j by simp only [sp0, k])] at this; /-> this : G (List.ofFn fun x => (p ((Equiv.swap i j) x), sp0 (y + 4) x)) = -G (List.ofFn fun i => (p i, sp0 (y + 4) i)) -/ exact this
end G
end
end

-- Module Main
def Main.Facts : Prop :=
  ((Numerics.«dg» (1 : ℕ)) = (Numerics.«dg» (2 : ℕ))) ∧
  (∀ «y» : ℕ, «y» < (3 : ℕ) → (∀ «i» : ℕ, «i» < (5 : ℕ) → (∀ «j» : ℕ, «j» < (5 : ℕ) → (∀ «k» : ℕ, «k» < (Numerics.«nc» «y») → ((Numerics.«CU3» «y» (((5 : ℕ) * «j») + «i») «k» (1 : ℕ)) = (Numerics.«CU3» «y» (((5 : ℕ) * «i») + «j») «k» (0 : ℕ))))))) ∧
  ((3.5865 : ℝ) ≤ ((((Numerics.«E0» (0 : ℕ)) + (Numerics.«E0» (2 : ℕ))) - ((2 : ℝ) * ((Numerics.«E0» (1 : ℕ)) + (Numerics.«Up» (1 : ℕ))))))) ∧
  (((((((Numerics.«E0» (0 : ℕ)) + (Numerics.«Up» (0 : ℕ))) + (Numerics.«E0» (2 : ℕ))) + (Numerics.«Up» (2 : ℕ))) - ((2 : ℝ) * (Numerics.«E0» (1 : ℕ))))) < (5.5595 : ℝ)) ∧
  True
theorem Facts.NAng (h : _root_.Facts) : NAng.Facts := …  -- left out, as it's much like another proof
theorem Facts.NRad (h : _root_.Facts) : NRad.Facts :=
  ⟨h.2.2.2.2.2.2.2.2.2.2.2.1, trivial⟩
theorem Facts.NOrb (h : _root_.Facts) : NOrb.Facts :=
  ⟨h.2.2.2.2.2.2.2.2.2.2.2.2.1, h.2.2.2.2.2.2.2.2.2.2.2.2.2.1, h.2.2.2.2.2.2.2.2.2.2.2.2.2.2.1, h.2.2.2.2.2.2.2.2.2.2.2.2.2.2.2.1, h.2.2.2.2.2.2.2.2.2.2.2.2.2.2.2.2.1, h.2.2.2.2.2.2.2.2.2.2.2.2.2.2.2.2.2.1, h.2.2.2.2.2.2.2.2.2.2.2.2.2.2.2.2.2.2.1, h.2.2.2.2.2.2.2.2.2.2.2.2.2.2.2.2.2.2.2.1, trivial⟩
theorem Facts.NGen (h : _root_.Facts) : NGen.Facts := …  -- left out, as it's much like another proof
theorem Facts.NMb (h : _root_.Facts) : NMb.Facts :=
  ⟨h.2.2.2.2.2.2.2.2.2.2.2.2.2.2.2.2.2.2.2.2.2.2.2.2.2.2.2.2.2.1, h.2.2.2.2.2.2.2.2.2.2.2.2.2.2.2.2.2.2.2.2.2.2.2.2.2.2.2.2.2.2.1, h.2.2.2.2.2.2.2.2.2.2.2.2.2.2.2.2.2.2.2.2.2.2.2.2.2.2.2.2.2.2.2.1, h.2.2.2.2.2.2.2.2.2.2.2.2.2.2.2.2.2.2.2.2.2.2.2.2.2.2.2.2.2.2.2.2.1, h.2.2.2.2.2.2.2.2.2.2.2.2.2.2.2.2.2.2.2.2.2.2.2.2.2.2.2.2.2.2.2.2.2.1, h.2.2.2.2.2.2.2.2.2.2.2.2.2.2.2.2.2.2.2.2.2.2.2.2.2.2.2.2.2.2.2.2.2.2.1, h.2.2.2.2.2.2.2.2.2.2.2.2.2.2.2.2.2.2.2.2.2.2.2.2.2.2.2.2.2.2.2.2.2.2.2.1, h.2.2.2.2.2.2.2.2.2.2.2.2.2.2.2.2.2.2.2.2.2.2.2.2.2.2.2.2.2.2.2.2.2.2.2.2.1, h.2.2.2.2.2.2.2.2.2.2.2.2.2.2.2.2.2.2.2.2.2.2.2.2.2.2.2.2.2.2.2.2.2.2.2.2.2.1, h.2.2.2.2.2.2.2.2.2.2.2.2.2.2.2.2.2.2.2.2.2.2.2.2.2.2.2.2.2.2.2.2.2.2.2.2.2.2.1, h.2.2.2.2.2.2.2.2.2.2.2.2.2.2.2.2.2.2.2.2.2.2.2.2.2.2.2.2.2.2.2.2.2.2.2.2.2.2.2.1, h.2.2.2.2.2.2.2.2.2.2.2.2.2.2.2.2.2.2.2.2.2.2.2.2.2.2.2.2.2.2.2.2.2.2.2.2.2.2.2.2.1, h.2.2.2.2.2.2.2.2.2.2.2.2.2.2.2.2.2.2.2.2.2.2.2.2.2.2.2.2.2.2.2.2.2.2.2.2.2.2.2.2.2.1, h.2.2.2.2.2.2.2.2.2.2.2.2.2.2.2.2.2.2.2.2.2.2.2.2.2.2.2.2.2.2.2.2.2.2.2.2.2.2.2.2.2.2.1, h.2.2.2.2.2.2.2.2.2.2.2.2.2.2.2.2.2.2.2.2.2.2.2.2.2.2.2.2.2.2.2.2.2.2.2.2.2.2.2.2.2.2.2.1, h.2.2.2.2.2.2.2.2.2.2.2.2.2.2.2.2.2.2.2.2.2.2.2.2.2.2.2.2.2.2.2.2.2.2.2.2.2.2.2.2.2.2.2.2.1, h.2.2.2.2.2.2.2.2.2.2.2.2.2.2.2.2.2.2.2.2.2.2.2.2.2.2.2.2.2.2.2.2.2.2.2.2.2.2.2.2.2.2.2.2.2.1, h.2.2.2.2.2.2.2.2.2.2.2.2.2.2.2.2.2.2.2.2.2.2.2.2.2.2.2.2.2.2.2.2.2.2.2.2.2.2.2.2.2.2.2.2.2.2.1, trivial⟩
theorem Facts.Main (h : _root_.Facts) : Main.Facts := …  -- left out, as it's much like another proof
section
theorem main : Facts → Claim (3.5865) ∧ ¬Claim (5.5595) := by
  intro h
  --> h : Facts
  obtain ⟨d, S, a, b, -⟩ := h.Main
  --> d : Numerics.dg 1 = Numerics.dg 2
  --> S : ∀ y < 3, ∀ i < 5, ∀ j < 5, ∀ k < Numerics.nc y, Numerics.CU3 y (5 * j + i) k 1 = Numerics.CU3 y (5 * i + j) k 0
  --> a : 3.5865 ≤ Numerics.E0 0 + Numerics.E0 2 - 2 * (Numerics.E0 1 + Numerics.Up 1)
  --> b : Numerics.E0 0 + Numerics.Up 0 + Numerics.E0 2 + Numerics.Up 2 - 2 * Numerics.E0 1 < 5.5595
  have F (y) (k : y < 3) : G.FG y := ⟨h.NAng, h.NRad, h.NOrb, h.NGen, k⟩
  have L (y) (k : y < 3) := G.lowE (F y k) h.NMb d (S y k)
  --> L : ∀ y < 3, Numerics.E0 y ≤ (G.Atm (y + 4)).groundEnergy
  have U (y) (k : y < 3) := G.upE (F y k) h.NMb
  --> U : ∀ y < 3, (G.Atm (y + 4)).groundEnergy ≤ Numerics.E0 y + Numerics.Up y
  have e : quantity = (G.Atm (0+4)).groundEnergy + (G.Atm (2+4)).groundEnergy - 2 * (G.Atm (1+4)).groundEnergy := rfl
  have l0 := L 0 (by omega); have l1 := L 1 (by omega); have l2 := L 2 (by omega)
  --> l0 : Numerics.E0 0 ≤ (G.Atm (0 + 4)).groundEnergy;  l1 : Numerics.E0 1 ≤ (G.Atm (1 + 4)).groundEnergy
  --> l2 : Numerics.E0 2 ≤ (G.Atm (2 + 4)).groundEnergy
  have u0 := U 0 (by omega); have u1 := U 1 (by omega); have u2 := U 2 (by omega)
  --> u0 : (G.Atm (0 + 4)).groundEnergy ≤ Numerics.E0 0 + Numerics.Up 0
  --> u1 : (G.Atm (1 + 4)).groundEnergy ≤ Numerics.E0 1 + Numerics.Up 1
  --> u2 : (G.Atm (2 + 4)).groundEnergy ≤ Numerics.E0 2 + Numerics.Up 2
  unfold Claim; rw [not_le, e]
  --> ⊢ 3.5865 ≤ (G.Atm (0 + 4)).groundEnergy + (G.Atm (2 + 4)).groundEnergy - 2 * (G.Atm (1 + 4)).groundEnergy ∧ (G.Atm (0 + 4)).groundEnergy + (G.Atm (2 + 4)).groundEnergy - 2 * (G.Atm (1 + 4)).groundEnergy < 5.5595
  exact ⟨by linarith only [a, l0, l2, u1], by linarith only [b, u0, u2, l1]⟩
end
```
